# Entropy of tilings of the plane by tetrominoes: bounds proved in Lean

## Problem

A tetromino is a set of four cells of the square grid that is connected through shared sides. There are 19 up to translation. Let N(L) be the number of ways to partition an L by L square into tetrominoes. The number is the entropy per cell: the limit of log N(L) / L² over even L, with the natural logarithm.

## Result

The exact value is between 0.47581132870781806804727527852614753245 and 0.47581132870781806804727527926215486148. The gap is 1.5e-27 of its size. This result is probabilistic: some of the numerical facts use random numbers, and the proof shows that the chance of a false bound passing is at most 10⁻⁹.

## The claim in Lean 4

```lean
import Mathlib

namespace Problem

noncomputable section

abbrev Site := ℤ × ℤ

def square (L : ℕ) : Finset Site := Finset.Ico (0 : ℤ) L ×ˢ Finset.Ico (0 : ℤ) L

def Adjacent (x y : Site) : Prop := |x.1 - y.1| + |x.2 - y.2| = 1

def Connected (P : Finset Site) : Prop :=
  ∀ x ∈ P, ∀ y ∈ P, Relation.ReflTransGen (fun a b => b ∈ P ∧ Adjacent a b) x y

def count (L : ℕ) : ℕ :=
  Nat.card {T : Finpartition (square L) // ∀ P ∈ T.parts, P.card = 4 ∧ Connected P}

end

end Problem

noncomputable def value : ℝ :=
  Filter.limsup (fun n : ℕ => Real.log (Problem.count (2 * n)) / (2 * (n : ℝ)) ^ 2) Filter.atTop

def Lower (b : ℝ) : Prop := b ≤ value

def Upper (b : ℝ) : Prop := value ≤ b
```

## Numerical facts

The proof assumes some finite numerical facts, as the proposition `Facts`, with their definitions in the namespace `Numerics`. They were checked in ball arithmetic by a generated program, which isn't shown.

Some assertions are random. `Passes d` says that those hold for a draw `d` of independent uniform numbers, whose law is `Chance.law`. Of them, `Facts` says only that they hold with probability above 10⁻⁹.

## Proof

These are the proof's source modules, each compiled separately. Generated modules, and some other modules and declarations, are left out, often including the final theorem. Some of these lemmas weren't needed in the end, and some belong to baselines or tests with numerical facts of their own. Only the facts behind the result above were checked. Comments that start with `-->` or `/->` are Lean's own output: what is new in the first goal and its hypotheses before the next tactic, apart from very long entries. In them, … is a subterm that hasn't changed since that goal or hypothesis was last shown.

```lean
section -- Lin.Tac
/-! `linr [h₁, h₂]` is `linarith only [h₁, h₂]` over `ℝ`, several times faster with fractions. It splits conjunctions. -/
namespace TN.Linr
open Lean Meta Elab Tactic Mathlib.Tactic Linarith

theorem add_row (a b s : ℝ) (c : ℕ) (h : a ≤ b) (k : s ≤ 0) : s + c * (a - b) ≤ 0 :=
  _root_.add_nonpos k (mul_nonpos_of_nonneg_of_nonpos c.cast_nonneg (sub_nonpos.2 h))
theorem last_row (a b s : ℝ) (c : ℕ) (h : a < b) (k : s ≤ 0) (e : s + (c + 1) * (a - b) = 0) : False :=
  (add_neg_of_nonpos_of_neg k (mul_neg_of_pos_of_neg c.cast_add_one_pos (sub_neg.2 h))).ne e
theorem no_row : (0 : ℝ) ≤ 0 := le_rfl

/-- A monomial is coded by its exponents in base 1024. -/
abbrev Poly := Std.HashMap ℕ ℚ
def axpy (r : Poly) (m : ℕ) (c : ℚ) (p : Poly) : Poly := p.fold (fun r k d => r.insert (m + k) (r.getD (m + k) 0 + c * d)) r
def times (p q : Poly) : Poly := p.fold (fun r m c => axpy r m c q) {}
def mono (m : ℕ) (c : ℚ) : Poly := .insert {} m c
def atom (e : Expr) : AtomM Poly := return mono (1024 ^ (← AtomM.addAtom e).1) 1
def inv (e : Expr) (p : Poly) : AtomM Poly := do
  if p.size == 1 && p.contains 0 then return mono 0 p[0]!⁻¹ else atom (← mkAppM ``Inv.inv #[e])

partial def parse (e : Expr) : AtomM Poly := do
  let e := e.consumeMData.headBeta
  if let some n := e.nat? then return mono 0 n
  let f := if (e.getArgD 0 e).isConstOf ``Real then e.getAppFn.constName else .anonymous
  let arg := e.getRevArg!
  if f == ``HAdd.hAdd then return axpy (← parse (arg 1)) 0 1 (← parse (arg 0))
  else if f == ``HSub.hSub then return axpy (← parse (arg 1)) 0 (-1) (← parse (arg 0))
  else if f == ``HMul.hMul then return times (← parse (arg 1)) (← parse (arg 0))
  else if f == ``HDiv.hDiv then return times (← parse (arg 1)) (← inv (arg 0) (← parse (arg 0)))
  else if f == ``Inv.inv then inv (arg 0) (← parse (arg 0))
  else if f == ``Neg.neg then return axpy {} 0 (-1) (← parse (arg 0))
  else if f == ``OfScientific.ofScientific then
    let lit (e : Expr) := (e.rawNatLit? <|> e.nat?).get!
    return mono 0 (.ofScientific (lit (arg 2)) ((arg 1).isConstOf ``true) (lit (arg 0)))
  else if f == ``HPow.hPow || f == ``Nat.cast then
    let some n ← (evalNat (arg 0)).run | atom e
    if f == ``Nat.cast then return mono 0 n else return (times (← parse (arg 1)))^[n] (mono 0 1)
  else atom e

partial def rows (h : Expr) : MetaM (List (Expr × Mathlib.Ineq × Expr × Expr)) := do
  let t ← whnfR (← instantiateMVars (← inferType h))
  if let some (a, b) := t.and? then
    return (← rows (mkApp3 (mkConst ``And.left) a b h)) ++ (← rows (mkApp3 (mkConst ``And.right) a b h))
  let some (r, .const ``Real _, a, b) ← try? t.ineq? | return []
  if r != .eq then return [(h, r, a, b)]
  return [(← mkAppM ``le_of_eq #[h], .le, a, b), (← mkAppM ``ge_of_eq #[h], .le, b, a)]

def refute (hs : List Expr) : MetaM Expr := do
  let l ← (mkConst ``Real.zero_lt_one :: hs).flatMapM rows
  let ps ← AtomM.run .reducible <| l.mapM fun (_, r, a, b) =>
    return (r, (axpy (← parse a) 0 (-1) (← parse b)).toList.filter (·.2 != 0))
  let ms := (ps.flatMap (·.2.map (·.1))).eraseDups
  let d : ℕ := (ps.flatMap (·.2)).foldl (·.lcm ·.2.den) 1
  let some w ← try? <| CertificateOracle.simplexAlgorithmSparse.produceCertificate
    (ps.map fun (r, p) => ⟨r, p.map fun (m, x) => (ms.idxOf m, (d * x).num)⟩) ms.length
    | throwError "linr: no contradiction in {← l.tail.mapM (inferType ·.1)}"
  let some ((k, _, x, y), j) := l.zipIdx.find? fun (r, i) => r.2.1 == .lt && w.contains i | failure
  let mut p := mkConst ``no_row
  for ((h, r, a, b), i) in l.zipIdx do
    if i != j && w.contains i then
      p := mkApp6 (mkConst ``add_row) a b ((← inferType p).getRevArg! 1) (mkNatLit w[i]!)
        (← if r == .lt then mkAppM ``le_of_lt #[h] else pure h) p
  p := mkApp6 (mkConst ``last_row) x y ((← inferType p).getRevArg! 1) (mkNatLit (w[j]! - 1)) k p
  let e ← mkFreshExprMVar (← inferType p).bindingDomain!
  AtomM.run .reducible (Ring.proveEq e.mvarId!)
  return p.app e

partial def solve (hs : List Expr) (g : MVarId) : MetaM Unit := g.withContext do
  let t ← whnfR (← instantiateMVars (← g.getType))
  if t.and?.isSome then return ← (← g.applyConst ``And.intro).forM (solve hs)
  let some (r, .const ``Real _, _) ← try? t.ineq? | (← g.exfalso).assign (← refute hs)
  if r == .eq then return ← (← g.applyConst ``le_antisymm).forM (solve hs)
  let (h, g) ← (← g.applyConst (if r == .le then ``le_of_not_gt else ``lt_of_not_ge)).head!.intro1
  g.withContext do g.assign (← refute (.fvar h :: hs))

elab "linr" "[" ts:term,* "]" : tactic => withMainContext do
  let hs ← ts.getElems.toList.mapM (elabTermWithoutNewMVars `linr)
  liftMetaFinishingTactic (solve hs)

end TN.Linr
end

section -- Lin.HS
/-! Euclidean norm `vn`, Hilbert-Schmidt norm `hs` and inner product `ip`, and the algebra of `OpLe`. -/
namespace TN
open Matrix
noncomputable section
variable {l m n o : Type} [Fintype l] [Fintype m] [Fintype n] [Fintype o]

/- Shortcuts. The instances found by default go through etale algebras and regular rings, which take minutes to replay. -/
attribute [instance high] DivisionSemiring.to_moduleIsTorsionFree Module.Finite.self Module.Free.self
  PrincipalIdealRing.isNoetherianRing

def vn (x : m → ℝ) : ℝ := √(x ⬝ᵥ x)
def hs (M : Matrix m n ℝ) : ℝ := √(hs2 M)
def ip (A B : Matrix m n ℝ) : ℝ := ∑ i, ∑ j, A i j * B i j
/-- A matrix as a vector (row index first). -/
def flat (A : Matrix m n ℝ) : m × n → ℝ := fun p => A p.1 p.2

section vec
variable (x y : m → ℝ) (c : ℝ)
theorem dot_self_eq : x ⬝ᵥ x = ∑ i, x i ^ 2 := by simp only [dotProduct, sq]
theorem dot_self_nonneg : 0 ≤ x ⬝ᵥ x := by rw [dot_self_eq]; positivity
theorem vn_nonneg : 0 ≤ vn x := Real.sqrt_nonneg _
theorem vn_sq : vn x ^ 2 = x ⬝ᵥ x := Real.sq_sqrt (dot_self_nonneg x)
theorem vn_eq_norm : vn x = ‖WithLp.toLp 2 x‖ := by
  simp only [vn, dot_self_eq, EuclideanSpace.norm_eq, Real.norm_eq_abs, sq_abs]
theorem vn_eq_zero {x : m → ℝ} : vn x = 0 ↔ x = 0 := by simp [vn_eq_norm]
theorem vn_pos {x : m → ℝ} (h : x ≠ 0) : 0 < vn x := (vn_nonneg x).lt_of_ne' (vn_eq_zero.not.2 h)
@[simp] theorem vn_zero : vn (0 : m → ℝ) = 0 := vn_eq_zero.2 rfl
theorem vn_smul : vn (c • x) = |c| * vn x := by
  rw [vn_eq_norm, vn_eq_norm, WithLp.toLp_smul, norm_smul, Real.norm_eq_abs]
@[simp] theorem vn_neg : vn (-x) = vn x := by rw [vn, vn, neg_dotProduct_neg]
theorem vn_add_le : vn (x + y) ≤ vn x + vn y := by
  simp only [vn_eq_norm, WithLp.toLp_add, norm_add_le]
theorem vn_sub_le : vn (x - y) ≤ vn x + vn y := by
  simp only [vn_eq_norm, WithLp.toLp_sub, norm_sub_le]
theorem vn_sum_le {ι : Type} (s : Finset ι) (x : ι → m → ℝ) : vn (∑ i ∈ s, x i) ≤ ∑ i ∈ s, vn (x i) :=
  Finset.le_sum_of_subadditive vn vn_zero.le vn_add_le s x
theorem abs_dot_le : |x ⬝ᵥ y| ≤ vn x * vn y := by
  refine abs_le_of_sq_le_sq ?_ (mul_nonneg (vn_nonneg x) (vn_nonneg y))
  rw [mul_pow, vn_sq, vn_sq, dot_self_eq, dot_self_eq]
  exact Finset.sum_mul_sq_le_sq_mul_sq _ _ _
end vec

section mat
variable (A B C : Matrix m n ℝ) (c : ℝ)
theorem ip_eq_dot : ip A B = flat A ⬝ᵥ flat B := (Fintype.sum_prod_type' _).symm
theorem ip_eq_trace : ip A B = (A * Bᵀ).trace := rfl
theorem ip_self : ip A A = hs2 A := by simp only [ip, hs2, sq]
theorem hs2_eq_trace : hs2 A = (A * Aᵀ).trace := (ip_self A).symm
theorem hs_eq_vn : hs A = vn (flat A) := by rw [hs, ← ip_self, ip_eq_dot, vn]
theorem ip_comm : ip A B = ip B A := by simp only [ip, mul_comm]
theorem ip_transpose : ip Aᵀ Bᵀ = ip A B := Finset.sum_comm
theorem ip_add_left : ip (A + B) C = ip A C + ip B C := by
  simp only [ip_eq_trace, Matrix.add_mul, trace_add]
theorem ip_sub_left : ip (A - B) C = ip A C - ip B C := by
  simp only [ip_eq_trace, Matrix.sub_mul, trace_sub]
theorem ip_smul_left : ip (c • A) B = c * ip A B := by
  simp only [ip_eq_trace, Matrix.smul_mul, trace_smul, smul_eq_mul]
theorem ip_add_right : ip C (A + B) = ip C A + ip C B := by simp only [ip_comm C, ip_add_left]
theorem ip_sub_right : ip C (A - B) = ip C A - ip C B := by simp only [ip_comm C, ip_sub_left]
theorem ip_smul_right : ip A (c • B) = c * ip A B := by simp only [ip_comm A, ip_smul_left]
theorem hs2_nonneg : 0 ≤ hs2 A := by unfold hs2; /-> ⊢ 0 ≤ ∑ i, ∑ j, A i j ^ 2 -/ positivity
theorem hs2_add : hs2 (A + B) = hs2 A + 2 * ip A B + hs2 B := by
  simp only [← ip_self, ip_add_left, ip_add_right, ip_comm B A]; /-> ⊢ ip A A + ip A B + (ip A B + ip B B) = ip A A + 2 * ip A B + ip B B -/ ring
theorem hs2_sub : hs2 (A - B) = hs2 A - 2 * ip A B + hs2 B := by
  simp only [← ip_self, ip_sub_left, ip_sub_right, ip_comm B A]; /-> ⊢ ip A A - ip A B - (ip A B - ip B B) = ip A A - 2 * ip A B + ip B B -/ ring
theorem hs2_smul : hs2 (c • A) = c ^ 2 * hs2 A := by
  simp only [← ip_self, ip_smul_left, ip_smul_right]; /-> ⊢ c * (c * ip A A) = c ^ 2 * ip A A -/ ring
@[simp] theorem hs2_transpose : hs2 Aᵀ = hs2 A := Finset.sum_comm
@[simp] theorem hs_transpose : hs Aᵀ = hs A := by rw [hs, hs, hs2_transpose]
theorem hs_nonneg : 0 ≤ hs A := Real.sqrt_nonneg _
theorem hs_sq : hs A ^ 2 = hs2 A := Real.sq_sqrt (hs2_nonneg A)
theorem hs_le_iff {A : Matrix m n ℝ} {c : ℝ} (h : 0 ≤ c) : hs A ≤ c ↔ hs2 A ≤ c ^ 2 := Real.sqrt_le_left h
theorem hs_eq_zero {A : Matrix m n ℝ} : hs A = 0 ↔ A = 0 := by
  rw [hs_eq_vn, vn_eq_zero, funext_iff, Prod.forall]; /-> ⊢ (∀ (a : m) (b : n), flat A (a, b) = 0 (a, b)) ↔ A = 0 -/ exact Matrix.ext_iff (N := 0)
@[simp] theorem hs_zero : hs (0 : Matrix m n ℝ) = 0 := hs_eq_zero.2 rfl
theorem hs_smul : hs (c • A) = |c| * hs A := by simp only [hs_eq_vn]; /-> ⊢ vn (flat (c • A)) = |c| * vn (flat A) -/ exact vn_smul (flat A) c
@[simp] theorem hs_neg : hs (-A) = hs A := by simp only [hs_eq_vn]; /-> ⊢ vn (flat (-A)) = vn (flat A) -/ exact vn_neg (flat A)
theorem hs_sub_comm : hs (A - B) = hs (B - A) := by rw [← hs_neg, neg_sub]
theorem hs_add_le : hs (A + B) ≤ hs A + hs B := by simp only [hs_eq_vn]; /-> ⊢ vn (flat (A + B)) ≤ vn (flat A) + vn (flat B) -/ exact vn_add_le (flat A) (flat B)
theorem hs_sub_le : hs (A - B) ≤ hs A + hs B := by simp only [hs_eq_vn]; /-> ⊢ vn (flat (A - B)) ≤ vn (flat A) + vn (flat B) -/ exact vn_sub_le (flat A) (flat B)
theorem hs_sum_le {ι : Type} (s : Finset ι) (A : ι → Matrix m n ℝ) : hs (∑ i ∈ s, A i) ≤ ∑ i ∈ s, hs (A i) :=
  Finset.le_sum_of_subadditive hs hs_zero.le hs_add_le s A
theorem abs_ip_le : |ip A B| ≤ hs A * hs B := by rw [ip_eq_dot, hs_eq_vn, hs_eq_vn]; /-> ⊢ |flat A ⬝ᵥ flat B| ≤ vn (flat A) * vn (flat B) -/ exact abs_dot_le _ _
end mat

open Lean Meta Qq Mathlib.Meta.Positivity in
@[positivity hs _, hs2 _, vn _] def evalNorms : PositivityExt where eval _ p e := match p with
  | none => pure .none
  | some _ => do
    let h ← mkAppOptM (e.getAppFn.constName.appendAfter "_nonneg") (e.getAppArgs.map some)
    pure (.nonnegative h)

theorem abs_trace_mul_le (A : Matrix m n ℝ) (B : Matrix n m ℝ) : |(A * B).trace| ≤ hs A * hs B :=
  hs_transpose B ▸ abs_ip_le A Bᵀ

theorem hs2_submatrix (A : Matrix m n ℝ) (e : l ≃ m) (f : o ≃ n) : hs2 (A.submatrix e f) = hs2 A :=
  Fintype.sum_equiv e _ _ fun _ => Fintype.sum_equiv f _ _ fun _ => rfl

theorem ip_vecMulVec (v : m → ℝ) (u : n → ℝ) (A : Matrix m n ℝ) : ip (vecMulVec v u) A = v ⬝ᵥ A *ᵥ u := by
  rw [ip_eq_trace, vecMulVec_mul, trace_vecMulVec, vecMul_transpose]

omit [Fintype m] in
theorem vecMulVec_mulVec' (v : m → ℝ) (u x : n → ℝ) : vecMulVec v u *ᵥ x = (u ⬝ᵥ x) • v := by
  rw [vecMulVec_mulVec, op_smul_eq_smul]

theorem hs2_vecMulVec (v : m → ℝ) (u : n → ℝ) : hs2 (vecMulVec v u) = (u ⬝ᵥ u) * (v ⬝ᵥ v) := by
  rw [← ip_self, ip_vecMulVec, vecMulVec_mulVec', dotProduct_smul, smul_eq_mul]

theorem hs_vecMulVec (v : m → ℝ) (u : n → ℝ) : hs (vecMulVec v u) = vn v * vn u := by
  rw [hs, hs2_vecMulVec, mul_comm, Real.sqrt_mul (dot_self_nonneg v)]; /-> ⊢ √(v ⬝ᵥ v) * √(u ⬝ᵥ u) = vn v * vn u -/ rfl

open scoped Matrix.Norms.Frobenius in
theorem hs_eq_norm (A : Matrix m n ℝ) : hs A = ‖A‖ := by
  simp only [frobenius_norm_def, hs, hs2, Real.sqrt_eq_rpow, Real.rpow_two, Real.norm_eq_abs, sq_abs]

theorem hs_mul_le (A : Matrix l m ℝ) (B : Matrix m n ℝ) : hs (A * B) ≤ hs A * hs B := by
  simp only [hs_eq_norm, frobenius_norm_mul]

theorem hs_mul_le' {A : Matrix l m ℝ} {B : Matrix m n ℝ} {x y : ℝ} (hA : hs A ≤ x) (hB : hs B ≤ y) :
    hs (A * B) ≤ x * y := (hs_mul_le A B).trans (mul_le_mul hA hB (hs_nonneg B) ((hs_nonneg A).trans hA))

theorem abs_ip_le' {A B : Matrix m n ℝ} {x y : ℝ} (hA : hs A ≤ x) (hB : hs B ≤ y) :
    |ip A B| ≤ x * y := (abs_ip_le A B).trans (mul_le_mul hA hB (hs_nonneg B) ((hs_nonneg A).trans hA))

theorem abs_trace_mul_le' {A : Matrix m n ℝ} {B : Matrix n m ℝ} {x y : ℝ} (hA : hs A ≤ x) (hB : hs B ≤ y) :
    |(A * B).trace| ≤ x * y := abs_ip_le' hA ((hs_transpose B).trans_le hB)

theorem hs_pow_le [DecidableEq m] {A : Matrix m m ℝ} {c : ℝ} (h : hs A ≤ c) {j : ℕ} (hj : 1 ≤ j) :
    hs (A ^ j) ≤ c ^ j := by
  induction j, hj using Nat.le_induction with
  --> ⊢ hs (A ^ 1) ≤ c ^ 1
  | base => rwa [pow_one, pow_one]
  --> ih : hs (A ^ j) ≤ c ^ j  ⊢ hs (A ^ (j + 1)) ≤ c ^ (j + 1)
  | succ j _ ih => rw [pow_succ, pow_succ]; /-> ⊢ hs (A ^ j * A) ≤ c ^ j * c -/ exact hs_mul_le' ih h

theorem abs_trace_pow_le [DecidableEq m] {A : Matrix m m ℝ} {c : ℝ} (h : hs A ≤ c) {j : ℕ} (hj : 2 ≤ j) :
    |(A ^ j).trace| ≤ c ^ j := by
  obtain _ | j := j
  --> hj : 2 ≤ 0  ⊢ |(A ^ 0).trace| ≤ c ^ 0
  · omega
  --> hj : 2 ≤ j + 1  ⊢ |(A ^ (j + 1)).trace| ≤ c ^ (j + 1)
  · rw [pow_succ, pow_succ]; /-> ⊢ |(A ^ j * A).trace| ≤ c ^ j * c -/ exact abs_trace_mul_le' (hs_pow_le h (by omega)) h

theorem tendsto_of_hs_le {A : ℕ → Matrix m n ℝ} {P : Matrix m n ℝ} {C d : ℝ} (h0 : 0 ≤ d) (h1 : d < 1)
    (h : ∀ j, hs (A j - P) ≤ d ^ j * C) : Filter.Tendsto A Filter.atTop (nhds P) := by
  let _ := frobeniusSeminormedAddCommGroup (m := m) (n := n) (α := ℝ)
  simp only [hs_eq_norm] at h
  --> h : ∀ (j : ℕ), ‖A j - P‖ ≤ d ^ j * C
  exact tendsto_iff_norm_sub_tendsto_zero.2 (squeeze_zero (fun _ => norm_nonneg _) h
    (zero_mul C ▸ (tendsto_pow_atTop_nhds_zero_of_lt_one h0 h1).mul_const C))

section op
variable {A B : Matrix m n ℝ} {c d : ℝ}

theorem opLe_iff : OpLe A c ↔ 0 ≤ c ∧ ∀ x, vn (A *ᵥ x) ≤ c * vn x :=
  and_congr_right fun h => forall_congr' fun x => by
    --> ⊢ ∑ i, (A *ᵥ x) i ^ 2 ≤ c ^ 2 * ∑ j, x j ^ 2 ↔ vn (A *ᵥ x) ≤ c * vn x
    rw [← sq_le_sq₀ (vn_nonneg _) (mul_nonneg h (vn_nonneg x)), mul_pow, vn_sq, vn_sq, dot_self_eq, dot_self_eq]

theorem OpLe.vn_le (h : OpLe A c) (x : n → ℝ) : vn (A *ᵥ x) ≤ c * vn x := (opLe_iff.1 h).2 x

theorem OpLe.mono (h : OpLe A c) (hc : c ≤ d) : OpLe A d :=
  opLe_iff.2 ⟨h.1.trans hc, fun x => (h.vn_le x).trans (mul_le_mul_of_nonneg_right hc (vn_nonneg x))⟩

theorem opLe_hs (A : Matrix m n ℝ) : OpLe A (hs A) := ⟨hs_nonneg A, fun x => by
  --> ⊢ ∑ i, (A *ᵥ x) i ^ 2 ≤ hs A ^ 2 * ∑ j, x j ^ 2
  rw [hs_sq, hs2, Finset.sum_mul]
  --> ⊢ ∑ i, (A *ᵥ x) i ^ 2 ≤ ∑ i, (∑ j, A i j ^ 2) * ∑ j, x j ^ 2
  exact Finset.sum_le_sum fun i _ => Finset.sum_mul_sq_le_sq_mul_sq _ _ _⟩

theorem OpLe.of_hs (h : hs A ≤ c) : OpLe A c := (opLe_hs A).mono h

theorem OpLe.one [DecidableEq m] : OpLe (1 : Matrix m m ℝ) 1 := ⟨zero_le_one, fun x => by simp⟩

theorem OpLe.mul {B : Matrix n o ℝ} (h : OpLe A c) (k : OpLe B d) : OpLe (A * B) (c * d) :=
  opLe_iff.2 ⟨mul_nonneg h.1 k.1, fun x => by
    --> ⊢ vn ((A * B) *ᵥ x) ≤ c * d * vn x
    rw [← mulVec_mulVec, mul_assoc]; /-> ⊢ vn (A *ᵥ B *ᵥ x) ≤ c * (d * vn x) -/ exact (h.vn_le _).trans (mul_le_mul_of_nonneg_left (k.vn_le x) h.1)⟩

theorem OpLe.add (h : OpLe A c) (k : OpLe B d) : OpLe (A + B) (c + d) :=
  opLe_iff.2 ⟨add_nonneg h.1 k.1, fun x => by
    --> ⊢ vn ((A + B) *ᵥ x) ≤ (c + d) * vn x
    rw [add_mulVec, add_mul]; /-> ⊢ vn (A *ᵥ x + B *ᵥ x) ≤ c * vn x + d * vn x -/ exact (vn_add_le _ _).trans (add_le_add (h.vn_le x) (k.vn_le x))⟩

theorem OpLe.smul (h : OpLe A c) (r : ℝ) : OpLe (r • A) (|r| * c) :=
  opLe_iff.2 ⟨mul_nonneg (abs_nonneg r) h.1, fun x => by
    --> ⊢ vn ((r • A) *ᵥ x) ≤ |r| * c * vn x
    rw [smul_mulVec, vn_smul, mul_assoc]; /-> ⊢ |r| * vn (A *ᵥ x) ≤ |r| * (c * vn x) -/ exact mul_le_mul_of_nonneg_left (h.vn_le x) (abs_nonneg r)⟩

theorem OpLe.neg (h : OpLe A c) : OpLe (-A) c := by simpa using h.smul (-1)

theorem OpLe.sub (h : OpLe A c) (k : OpLe B d) : OpLe (A - B) (c + d) := sub_eq_add_neg A B ▸ h.add k.neg

theorem OpLe.pow [DecidableEq m] {A : Matrix m m ℝ} (h : OpLe A c) (j : ℕ) : OpLe (A ^ j) (c ^ j) := by
  induction j with
  --> ⊢ OpLe (A ^ 0) (c ^ 0)
  | zero => rw [pow_zero, pow_zero]; /-> ⊢ OpLe 1 1 -/ exact .one
  --> ih : OpLe (A ^ j) (c ^ j)  ⊢ OpLe (A ^ (j + 1)) (c ^ (j + 1))
  | succ j ih => rw [pow_succ, pow_succ]; /-> ⊢ OpLe (A ^ j * A) (c ^ j * c) -/ exact ih.mul h

theorem OpLe.abs_dot (h : OpLe A c) (y : m → ℝ) (x : n → ℝ) : |y ⬝ᵥ A *ᵥ x| ≤ c * vn y * vn x :=
  (abs_dot_le _ _).trans (by linarith [mul_le_mul_of_nonneg_left (h.vn_le x) (vn_nonneg y)])

theorem OpLe.of_dot (h0 : 0 ≤ c) (h : ∀ y x, y ⬝ᵥ A *ᵥ x ≤ c * vn y * vn x) : OpLe A c :=
  opLe_iff.2 ⟨h0, fun x => by
    --> ⊢ vn (A *ᵥ x) ≤ c * vn x
    nlinarith [h (A *ᵥ x) x, vn_sq (A *ᵥ x), vn_nonneg (A *ᵥ x), mul_nonneg h0 (vn_nonneg x)]⟩

theorem OpLe.transpose (h : OpLe A c) : OpLe Aᵀ c := .of_dot h.1 fun y x => by
  --> ⊢ y ⬝ᵥ Aᵀ *ᵥ x ≤ c * vn y * vn x
  rw [dotProduct_mulVec, vecMul_transpose, dotProduct_comm, mul_right_comm]
  --> ⊢ x ⬝ᵥ A *ᵥ y ≤ c * vn x * vn y
  exact le_of_abs_le (h.abs_dot x y)

theorem OpLe.vn_vecMul (h : OpLe A c) (x : m → ℝ) : vn (x ᵥ* A) ≤ c * vn x :=
  mulVec_transpose A x ▸ h.transpose.vn_le x

theorem OpLe.hs_mul_left (h : OpLe A c) (B : Matrix n o ℝ) : hs (A * B) ≤ c * hs B := by
  rw [hs_le_iff (mul_nonneg h.1 (hs_nonneg B)), mul_pow, hs_sq, ← hs2_transpose, ← hs2_transpose B,
    hs2, hs2, Finset.mul_sum]
  --> ⊢ ∑ i, ∑ j, (A * B)ᵀ i j ^ 2 ≤ ∑ i, c ^ 2 * ∑ j, Bᵀ i j ^ 2
  exact Finset.sum_le_sum fun i _ => h.2 (Bᵀ i)

theorem OpLe.hs_mul_right (h : OpLe A c) (B : Matrix l m ℝ) : hs (B * A) ≤ c * hs B := by
  simpa only [← transpose_mul, hs_transpose] using h.transpose.hs_mul_left Bᵀ

theorem OpLe.hs_mul_mul {B : Matrix l o ℝ} (h : OpLe A c) (k : OpLe B d) (X : Matrix n l ℝ) :
    hs (A * X * B) ≤ c * d * hs X :=
  (k.hs_mul_right _).trans (by linarith [mul_le_mul_of_nonneg_left (h.hs_mul_left X) k.1])

theorem OpLe.of_gram (h0 : 0 ≤ c) (h : OpLe (Aᵀ * A) (c ^ 2)) : OpLe A c := ⟨h0, fun x => by
  --> ⊢ ∑ i, (A *ᵥ x) i ^ 2 ≤ c ^ 2 * ∑ j, x j ^ 2
  have := le_of_abs_le (h.abs_dot x x)
  --> this : x ⬝ᵥ (Aᵀ * A) *ᵥ x ≤ c ^ 2 * vn x * vn x
  rwa [← mulVec_mulVec, dotProduct_mulVec, vecMul_transpose, mul_assoc, ← sq, vn_sq, dot_self_eq,
    dot_self_eq] at this⟩

theorem OpLe.abs_eigen {A : Matrix m m ℝ} (h : OpLe A c) {v : m → ℝ} (hv : v ≠ 0) (e : A *ᵥ v = d • v) :
    |d| ≤ c := le_of_mul_le_mul_right (by simpa only [e, vn_smul] using h.vn_le v) (vn_pos hv)

theorem OpLe.diagonal [DecidableEq m] {w : m → ℝ} (h0 : 0 ≤ c) (h : ∀ i, w i ^ 2 ≤ c ^ 2) :
    OpLe (diagonal w) c := ⟨h0, fun x => by
  --> ⊢ ∑ i, (Matrix.diagonal w *ᵥ x) i ^ 2 ≤ c ^ 2 * ∑ j, x j ^ 2
  simp only [mulVec_diagonal, mul_pow, Finset.mul_sum]
  --> ⊢ ∑ x_1, w x_1 ^ 2 * x x_1 ^ 2 ≤ ∑ i, c ^ 2 * x i ^ 2
  exact Finset.sum_le_sum fun i _ => mul_le_mul_of_nonneg_right (h i) (sq_nonneg _)⟩

theorem OpLe.submatrix (h : OpLe A c) (e : l ≃ m) (f : o ≃ n) : OpLe (A.submatrix e f) c := ⟨h.1, fun x => by
  --> ⊢ ∑ i, (A.submatrix ⇑e ⇑f *ᵥ x) i ^ 2 ≤ c ^ 2 * ∑ j, x j ^ 2
  rw [submatrix_mulVec_equiv, ← f.symm.sum_comp]
  --> ⊢ ∑ i, ((A *ᵥ x ∘ ⇑f.symm) ∘ ⇑e) i ^ 2 ≤ c ^ 2 * ∑ i, x (f.symm i) ^ 2
  exact (e.sum_comp fun i => (A *ᵥ x ∘ f.symm) i ^ 2).trans_le (h.2 _)⟩

open scoped Kronecker

omit [Fintype l] [Fintype m] in
theorem kron_mulVec_flat (A : Matrix m n ℝ) (B : Matrix l o ℝ) (X : Matrix n o ℝ) :
    (A ⊗ₖ B) *ᵥ flat X = flat (A * X * Bᵀ) := by
  ext p
  --> p : m × l  ⊢ (kroneckerMap (fun x1 x2 => x1 * x2) A B *ᵥ flat X) p = flat (A * X * Bᵀ) p
  simp only [mulVec, dotProduct, flat, Fintype.sum_prod_type_right, mul_apply, Finset.sum_mul,
    kroneckerMap_apply, transpose_apply, mul_right_comm]

theorem OpLe.kron {B : Matrix l o ℝ} (h : OpLe A c) (k : OpLe B d) : OpLe (A ⊗ₖ B) (c * d) :=
  opLe_iff.2 ⟨mul_nonneg h.1 k.1, fun x => by
    --> ⊢ vn (kroneckerMap (fun x1 x2 => x1 * x2) A B *ᵥ x) ≤ c * d * vn x
    have := h.hs_mul_mul k.transpose (of fun i j => x (i, j))
    --> this : hs ((A * of fun i j => x (i, j)) * Bᵀ) ≤ c * d * hs (of fun i j => x (i, j))
    rwa [hs_eq_vn, hs_eq_vn, ← kron_mulVec_flat] at this⟩

theorem hs2_kron (A : Matrix m n ℝ) (B : Matrix l o ℝ) : hs2 (A ⊗ₖ B) = hs2 A * hs2 B := by
  simp only [hs2_eq_trace, ← kroneckerMap_transpose, ← mul_kronecker_mul, trace_kronecker]
end op

end
end TN
end

section -- Lin.Schur
/-! Eigenvectors and deflation. -/
namespace TN
open Matrix
noncomputable section
variable {m : Type} [Fintype m] [DecidableEq m]

section field
variable {K : Type} [Field K] {A : Matrix m m K} {μ : K}

theorem isUnit_iff_ker : IsUnit A ↔ ∀ x, A *ᵥ x = 0 → x = 0 :=
  mulVec_injective_iff_isUnit.symm.trans (injective_iff_map_eq_zero A.mulVecLin)

theorem mem_spec_right : μ ∈ spectrum K A ↔ ∃ v ≠ 0, A *ᵥ v = μ • v := by
  simp [spectrum.mem_iff, Algebra.algebraMap_eq_smul_one, isUnit_iff_ker, sub_mulVec, smul_mulVec, sub_eq_zero,
    eq_comm (a := A *ᵥ _), and_comm]

theorem mem_spec_left : μ ∈ spectrum K A ↔ ∃ v ≠ 0, v ᵥ* A = μ • v := by
  simp only [← mulVec_transpose, ← mem_spec_right, spectrum.mem_iff, Algebra.algebraMap_eq_smul_one]
  --> ⊢ ¬IsUnit (μ • 1 - A) ↔ ¬IsUnit (μ • 1 - Aᵀ)
  rw [← isUnit_transpose, transpose_sub, transpose_smul, transpose_one]

omit [DecidableEq m] in
@[elab_as_elim] theorem ker_ind {p : Matrix m m K → Prop} (A)
    (h : ∀ A, (∀ B, LinearMap.ker A.mulVecLin < LinearMap.ker B.mulVecLin → p B) → p A) : p A :=
  (InvImage.wf (fun A : Matrix m m K => LinearMap.ker A.mulVecLin) isNoetherian_pi'.wf).induction A h

omit [DecidableEq m] in
theorem ker_lt {B : Matrix m m K} (v) (a : B *ᵥ v = 0) (b : A *ᵥ v ≠ 0) (h : ∀ x, A *ᵥ x = 0 → B *ᵥ x = 0) :
    LinearMap.ker A.mulVecLin < LinearMap.ker B.mulVecLin := SetLike.lt_iff_le_and_exists.2 ⟨h, v, a, b⟩

theorem pow_deflate {P : Matrix m m K} (hP : P * P = P) (hA : A * P = μ • P) (j : ℕ) :
    (A - P * A) ^ (j + 1) = A ^ (j + 1) - P * A ^ (j + 1) ∧ A ^ (j + 1) * P = μ ^ (j + 1) • P := by
  have h0 : (A - P * A) * P = 0 := by rw [sub_mul, mul_assoc, hA, Matrix.mul_smul, hP, sub_self]
  induction j with
  --> ⊢ (A - P * A) ^ (0 + 1) = A ^ (0 + 1) - P * A ^ (0 + 1) ∧ A ^ (0 + 1) * P = μ ^ (0 + 1) • P
  | zero => simpa
  | succ j ih =>
    --> ih : (A - P * A) ^ (j + 1) = A ^ (j + 1) - P * A ^ (j + 1) ∧ A ^ (j + 1) * P = μ ^ (j + 1) • P
    --> ⊢ (A - P * A) ^ (j + 1 + 1) = A ^ (j + 1 + 1) - P * A ^ (j + 1 + 1) ∧ A ^ (j + 1 + 1) * P = μ ^ (j + 1 + 1) • P
    rw [pow_succ' _ (j + 1), pow_succ' _ (j + 1), ih.1, mul_sub, ← mul_assoc _ P, h0, zero_mul, sub_zero,
      sub_mul, mul_assoc, mul_assoc, ih.2, Matrix.mul_smul, hA, smul_smul, ← pow_succ]
    --> ⊢ A * A ^ (j + 1) - P * (A * A ^ (j + 1)) = A * A ^ (j + 1) - P * (A * A ^ (j + 1)) ∧ μ ^ (j + 1 + 1) • P = μ ^ (j + 1 + 1) • P
    exact ⟨rfl, rfl⟩

theorem trace_deflate {P : Matrix m m K} (hP : P * P = P) (h1 : P.trace = 1) (hA : A * P = μ • P) (j : ℕ) :
    (A ^ (j + 1)).trace = μ ^ (j + 1) + ((A - P * A) ^ (j + 1)).trace := by
  have := pow_deflate hP hA j
  --> this : (A - P * A) ^ (j + 1) = A ^ (j + 1) - P * A ^ (j + 1) ∧ A ^ (j + 1) * P = μ ^ (j + 1) • P
  rw [this.1, trace_sub, trace_mul_comm, this.2, trace_smul, h1, smul_eq_mul]; /-> ⊢ (A ^ (j + 1)).trace = μ ^ (j + 1) + ((A ^ (j + 1)).trace - μ ^ (j + 1) * 1) -/ ring
end field

open Polynomial in
/-- D'Alembert's proof. Mathlib's needs complex analysis, which takes minutes to replay. -/
instance (priority := high) algClosedC : IsAlgClosed ℂ := .of_exists_root _ fun p _ hp => by
  --> ⊢ ∃ x, eval x p = 0
  obtain ⟨z, hz⟩ := p.exists_forall_norm_le
  --> z : ℂ;  hz : ∀ (y : ℂ), ‖eval z p‖ ≤ ‖eval y p‖
  refine ⟨z, by_contra fun h => ?_⟩
  --> h : ¬eval z p = 0  ⊢ False
  obtain ⟨q, e, n⟩ := exists_eq_pow_rootMultiplicity_mul_and_not_dvd (p - C (p.eval z))
    (sub_ne_zero.2 fun e => hp.not_isUnit (e ▸ isUnit_C.2 (Ne.isUnit h))) z
  --> q : ℂ[X];  e : p - C (eval z p) = (X - C z) ^ rootMultiplicity z (p - C (eval z p)) * q
  --> n : ¬X - C z ∣ q
  generalize rootMultiplicity z _ = k at e
  --> k : ℕ;  e : p - C (eval z p) = (X - C z) ^ k * q
  rw [dvd_iff_isRoot, IsRoot] at n
  --> n : ¬eval z q = 0
  replace e (x) : p.eval (z + x) = x ^ k * q.eval (z + x) + p.eval z := by
    simpa [sub_eq_iff_eq_add] using congrArg (eval (z + x)) e
  have k0 : (k : ℂ) ≠ 0 := Nat.cast_ne_zero.2 fun k0 => by simpa [k0, n] using e 0
  obtain ⟨w, hw⟩ : ∃ w, w ^ k = -p.eval z / q.eval z := ⟨.exp (.log (-p.eval z / q.eval z) / k),
    by rw [← Complex.exp_nat_mul, mul_div_cancel₀ _ k0, Complex.exp_log (div_ne_zero (neg_ne_zero.2 h) n)]⟩
  have c : Continuous fun t : ℝ => ‖1 - q.eval (z + t * w) / q.eval z‖ := by fun_prop
  obtain ⟨t, t0, a, t1⟩ := (((c.tendsto' 0 0 (by simp [n])).eventually_lt_const one_pos).and
    (eventually_lt_nhds one_pos)).exists_gt
  --> t : ℝ;  t0 : 0 < t;  a : ‖1 - eval (z + ↑t * w) q / eval z q‖ < 1;  t1 : t < 1
  refine (hz (z + t * w)).not_gt ?_
  --> ⊢ ‖eval (z + ↑t * w) p‖ < ‖eval z p‖
  rw [show p.eval (z + t * w) = p.eval z * ((1 - t ^ k : ℝ) + (t ^ k : ℝ) * (1 - q.eval (z + t * w) / q.eval z)) by
    rw [e, mul_pow, hw]; push_cast; ring, norm_mul]
  --> ⊢ ‖eval z p‖ * ‖↑(1 - t ^ k) + ↑(t ^ k) * (1 - eval (z + ↑t * w) q / eval z q)‖ < ‖eval z p‖
  refine mul_lt_of_lt_one_right (norm_pos_iff.2 h) ((norm_add_le _ _).trans_lt ?_)
  --> ⊢ ‖↑(1 - t ^ k)‖ + ‖↑(t ^ k) * (1 - eval (z + ↑t * w) q / eval z q)‖ < 1
  rw [norm_mul, Complex.norm_of_nonneg (pow_pos t0 k).le, Complex.norm_of_nonneg (sub_nonneg.2 (pow_le_one₀ t0.le t1.le))]
  --> ⊢ 1 - t ^ k + t ^ k * ‖1 - eval (z + ↑t * w) q / eval z q‖ < 1
  linr [mul_lt_of_lt_one_right (pow_pos t0 k) a]

def chs2 (A : Matrix m m ℂ) : ℝ := (Aᴴ * A).trace.re

open scoped ComplexOrder

omit [DecidableEq m] in
theorem chs2_nonneg (A : Matrix m m ℂ) : 0 ≤ chs2 A := (posSemidef_conjTranspose_mul_self A).trace_nonneg.1

omit [DecidableEq m] in
theorem chs2_split {P : Matrix m m ℂ} (hP : P * P = P) (hs : Pᴴ = P) (A : Matrix m m ℂ) :
    chs2 A = chs2 (P * A) + chs2 (A - P * A) := by
  rw [chs2, chs2, chs2, ← Complex.add_re, ← trace_add]
  --> ⊢ (Aᴴ * A).trace.re = ((P * A)ᴴ * (P * A) + (A - P * A)ᴴ * (A - P * A)).trace.re
  simp only [conjTranspose_sub, conjTranspose_mul, hs, sub_mul, mul_sub, mul_assoc Aᴴ, ← mul_assoc P, hP,
    sub_self, sub_zero, add_sub_cancel]

end
end TN
end

section -- Lin.Gap
/-! Splitting off one eigenvalue. `Gap` is `Split` with `y = 0` and bounds. -/
namespace TN
open Matrix
variable {m : Type} [Fintype m] {M Y P : Matrix m m ℝ} {v u : m → ℝ} {lam y K d ε r : ℝ}

structure Split (M : Matrix m m ℝ) (lam : ℝ) (v u : m → ℝ) (Y : Matrix m m ℝ) (y : ℝ) : Prop where
  eq : M = lam • ((1 - y) • vecMulVec v u + Y)
  dot : u ⬝ᵥ v = 1
  right : Y *ᵥ v = y • v
  left : u ᵥ* Y = y • u

namespace Split

theorem ne (h : Split M lam v u Y y) : v ≠ 0 := by rintro rfl; /-> h : Split M lam 0 u Y y  ⊢ False -/ simpa using h.dot

theorem one_le (h : Split M lam v u Y y) : 1 ≤ vn v * vn u := by
  simpa only [dotProduct_comm v, h.dot, abs_one] using abs_dot_le v u

theorem abs_y (h : Split M lam v u Y y) : |y| ≤ hs Y := (opLe_hs Y).abs_eigen h.ne h.right

theorem transpose (h : Split M lam v u Y y) : Split Mᵀ lam u v Yᵀ y :=
  ⟨by simp only [h.eq, transpose_smul, transpose_add, transpose_vecMulVec], (dotProduct_comm v u).trans h.dot,
    (mulVec_transpose Y u).trans h.left, (vecMul_transpose Y v).trans h.right⟩

theorem mulVec (h : Split M lam v u Y y) : M *ᵥ v = lam • v := by
  rw [h.eq, smul_mulVec, add_mulVec, smul_mulVec, vecMulVec_mulVec', h.dot, h.right]; /-> ⊢ lam • ((1 - y) • 1 • v + y • v) = lam • v -/ module

theorem vecMul (h : Split M lam v u Y y) : u ᵥ* M = lam • u := mulVec_transpose M u ▸ h.transpose.mulVec

theorem of_inv_smul {c : ℝ} (hc : c ≠ 0) (h : Split (c⁻¹ • M) lam v u Y y) : Split M (c * lam) v u Y y :=
  { h with eq := by rw [mul_smul, ← h.eq, smul_inv_smul₀ hc] }

theorem pow [DecidableEq m] (h : Split M lam v u Y y) (j : ℕ) : Split (M ^ j) (lam ^ j) v u (Y ^ j) (y ^ j) := by
  induction j with
  --> ⊢ Split (M ^ 0) (lam ^ 0) v u (Y ^ 0) (y ^ 0)
  | zero => exact ⟨by simp, h.dot, by simp, by simp⟩
  | succ j k =>
    --> k : Split (M ^ j) (lam ^ j) v u (Y ^ j) (y ^ j)
    --> ⊢ Split (M ^ (j + 1)) (lam ^ (j + 1)) v u (Y ^ (j + 1)) (y ^ (j + 1))
    simp only [pow_succ]
    --> ⊢ Split (M ^ j * M) (lam ^ j * lam) v u (Y ^ j * Y) (y ^ j * y)
    refine ⟨?_, h.dot, by rw [← mulVec_mulVec, h.right, mulVec_smul, k.right, smul_smul, mul_comm],
      by rw [← vecMul_vecMul, k.left, smul_vecMul, h.left, smul_smul]⟩
    --> ⊢ M ^ j * M = (lam ^ j * lam) • ((1 - y ^ j * y) • vecMulVec v u + Y ^ j * Y)
    rw [k.eq, h.eq]
    --> ⊢ lam ^ j • ((1 - y ^ j) • vecMulVec v u + Y ^ j) * lam • ((1 - y) • vecMulVec v u + Y) = …
    simp only [Matrix.smul_mul, Matrix.mul_smul, Matrix.add_mul, Matrix.mul_add]
    --> ⊢ lam • ((1 - y) • lam ^ j • ((1 - y ^ j) • (vecMulVec v u * vecMulVec v u) + Y ^ j * vecMulVec v u) + lam ^ j • ((1 - y ^ j) • (vecMulVec v u * Y) + Y ^ j * Y)) = …
    rw [vecMulVec_mul_vecMulVec, mul_vecMulVec, vecMulVec_mul, h.dot, one_smul, k.right, h.left,
      smul_vecMulVec, vecMulVec_smul]
    --> ⊢ lam • ((1 - y) • lam ^ j • ((1 - y ^ j) • vecMulVec v u + y ^ j • vecMulVec v u) + lam ^ j • ((1 - y ^ j) • y • vecMulVec v u + Y ^ j * Y)) = …
    module

theorem trace (h : Split M lam v u Y y) : M.trace = lam * (1 - y + Y.trace) := by
  simp only [h.eq, trace_smul, trace_add, trace_vecMulVec, h.transpose.dot, smul_eq_mul, mul_one]

theorem conj {n : Type} [Fintype n] [DecidableEq m] (h : Split M lam v u Y y) {G : Matrix n m ℝ}
    {G' : Matrix m n ℝ} (e : G' * G = 1) : Split (G * M * G') lam (G *ᵥ v) (u ᵥ* G') (G * Y * G') y where
  eq := by simp only [h.eq, Matrix.smul_mul, Matrix.mul_smul, Matrix.add_mul, Matrix.mul_add, mul_vecMulVec,
    vecMulVec_mul]
  dot := by rw [← dotProduct_mulVec, mulVec_mulVec, e, one_mulVec, h.dot]
  right := by rw [mulVec_mulVec, Matrix.mul_assoc, e, Matrix.mul_one, ← mulVec_mulVec, h.right, mulVec_smul]
  left := by rw [vecMul_vecMul, Matrix.mul_assoc, ← Matrix.mul_assoc, e, Matrix.one_mul, ← vecMul_vecMul,
    h.left, smul_vecMul]

theorem tendsto [DecidableEq m] (h : Split M lam v u Y y) (h0 : lam ≠ 0) (h1 : hs Y < 1) :
    Filter.Tendsto (fun j => (lam ^ (j + 1))⁻¹ • M ^ (j + 1)) Filter.atTop (nhds (vecMulVec v u)) := by
  refine tendsto_of_hs_le (C := hs Y * (1 + hs (vecMulVec v u))) (hs_nonneg Y) h1 fun j => ?_
  --> j : ℕ
  --> ⊢ hs ((lam ^ (j + 1))⁻¹ • M ^ (j + 1) - vecMulVec v u) ≤ hs Y ^ j * (hs Y * (1 + hs (vecMulVec v u)))
  have := hs_nonneg (vecMulVec v u)
  --> this : 0 ≤ hs (vecMulVec v u)
  rw [(h.pow _).eq, inv_smul_smul₀ (pow_ne_zero _ h0), sub_smul, one_smul, sub_add_eq_add_sub, add_sub_assoc,
    add_sub_cancel_left]
  --> ⊢ hs (Y ^ (j + 1) - y ^ (j + 1) • vecMulVec v u) ≤ hs Y ^ j * (hs Y * (1 + hs (vecMulVec v u)))
  grw [hs_sub_le, hs_smul, abs_pow, h.abs_y, hs_pow_le le_rfl (by omega)]
  --> ⊢ hs Y ^ (j + 1) + hs Y ^ (j + 1) * hs (vecMulVec v u) ≤ hs Y ^ j * (hs Y * (1 + hs (vecMulVec v u)))
  exact le_of_eq (by ring)

/-- The overlap of the projector with the remainder is small if the projector is nearly orthogonal. -/
theorem cross' (h : Split M lam v u Y y) (hd : OpLe Y d) :
    |v ⬝ᵥ Y *ᵥ u - y * (2 - (vn v * vn u)⁻¹ ^ 2)| ≤ (vn v * vn u - (vn v * vn u)⁻¹) * d := by
  have key (v u : m → ℝ) (e : u ⬝ᵥ v = 1) (p : 0 < vn u) :
      vn (v - (vn u ^ 2)⁻¹ • u) ^ 2 = vn v ^ 2 - (vn u ^ 2)⁻¹ := by
    rw [vn_sq]
    --> ⊢ (v - (vn u ^ 2)⁻¹ • u) ⬝ᵥ (v - (vn u ^ 2)⁻¹ • u) = vn v ^ 2 - (vn u ^ 2)⁻¹
    simp only [sub_dotProduct, dotProduct_sub, smul_dotProduct, dotProduct_smul, dotProduct_comm v u, e, smul_eq_mul]
    --> ⊢ v ⬝ᵥ v - (vn u ^ 2)⁻¹ * 1 - (vn u ^ 2)⁻¹ * (1 - (vn u ^ 2)⁻¹ * u ⬝ᵥ u) = vn v ^ 2 - (vn u ^ 2)⁻¹
    rw [← vn_sq, ← vn_sq]; /-> ⊢ vn v ^ 2 - (vn u ^ 2)⁻¹ * 1 - (vn u ^ 2)⁻¹ * (1 - (vn u ^ 2)⁻¹ * vn u ^ 2) = vn v ^ 2 - (vn u ^ 2)⁻¹ -/ field
  have p := vn_pos h.ne
  --> p : 0 < vn v
  have q := vn_pos h.transpose.ne
  --> q : 0 < vn u
  have k := h.one_le
  --> k : 1 ≤ vn v * vn u
  have e : vn (v - (vn u ^ 2)⁻¹ • u) * vn (u - (vn v ^ 2)⁻¹ • v) ≤ vn v * vn u - (vn v * vn u)⁻¹ :=
    le_of_sq_le_sq (by rw [mul_pow, key v u h.dot q, key u v h.transpose.dot p]; /-> ⊢ (vn v ^ 2 - (vn u ^ 2)⁻¹) * (vn u ^ 2 - (vn v ^ 2)⁻¹) ≤ (vn v * vn u - (vn v * vn u)⁻¹) ^ 2 -/ exact le_of_eq (by field))
      (by linr [k, inv_le_one_of_one_le₀ k])
  have a := hd.abs_dot (v - (vn u ^ 2)⁻¹ • u) (u - (vn v ^ 2)⁻¹ • v)
  --> a : |(v - (vn u ^ 2)⁻¹ • u) ⬝ᵥ Y *ᵥ (u - (vn v ^ 2)⁻¹ • v)| ≤ d * vn (v - (vn u ^ 2)⁻¹ • u) * vn (u - (vn v ^ 2)⁻¹ • v)
  grw [← mul_le_mul_of_nonneg_right e hd.1, mul_comm _ d, ← mul_assoc, ← a]
  --> ⊢ |v ⬝ᵥ Y *ᵥ u - y * (2 - (vn v * vn u)⁻¹ ^ 2)| ≤ |(v - (vn u ^ 2)⁻¹ • u) ⬝ᵥ Y *ᵥ (u - (vn v ^ 2)⁻¹ • v)|
  simp only [mulVec_sub, mulVec_smul, h.right, sub_dotProduct, dotProduct_sub, smul_dotProduct, dotProduct_smul,
    dotProduct_mulVec u, h.left, h.dot, smul_eq_mul]
  --> ⊢ … ≤ |v ⬝ᵥ Y *ᵥ u - (vn u ^ 2)⁻¹ * (y * u ⬝ᵥ u) - (vn v ^ 2)⁻¹ * (y * (v ⬝ᵥ v - (vn u ^ 2)⁻¹ * 1))|
  rw [← vn_sq, ← vn_sq]
  --> ⊢ … ≤ |v ⬝ᵥ Y *ᵥ u - (vn u ^ 2)⁻¹ * (y * vn u ^ 2) - (vn v ^ 2)⁻¹ * (y * (vn v ^ 2 - (vn u ^ 2)⁻¹ * 1))|
  exact le_of_eq (congrArg _ (by field))

theorem cross (h : Split M lam v u Y 0) (hK : vn v * vn u ≤ K) (hd : OpLe Y d) :
    |v ⬝ᵥ Y *ᵥ u| ≤ (K - K⁻¹) * d := by
  have a := h.cross' hd
  --> a : |v ⬝ᵥ Y *ᵥ u - 0 * (2 - (vn v * vn u)⁻¹ ^ 2)| ≤ (vn v * vn u - (vn v * vn u)⁻¹) * d
  have k := h.one_le
  --> k : 1 ≤ vn v * vn u
  rw [zero_mul, sub_zero] at a
  --> a : |v ⬝ᵥ Y *ᵥ u| ≤ (vn v * vn u - (vn v * vn u)⁻¹) * d
  exact a.trans (mul_le_mul_of_nonneg_right (by gcongr) hd.1)

theorem hs2_le (h : Split M lam v u Y 0) (hK : vn v * vn u ≤ K) (hd : hs Y ≤ d) :
    hs2 M ≤ lam ^ 2 * (K ^ 2 + 2 * ((K - K⁻¹) * d) + d ^ 2) := by
  rw [h.eq, sub_zero, one_smul, hs2_smul, hs2_add, ip_vecMulVec, ← hs_sq, ← hs_sq, hs_vecMulVec]
  --> ⊢ lam ^ 2 * ((vn v * vn u) ^ 2 + 2 * v ⬝ᵥ Y *ᵥ u + hs Y ^ 2) ≤ lam ^ 2 * (K ^ 2 + 2 * ((K - K⁻¹) * d) + d ^ 2)
  have := h.one_le
  --> this : 1 ≤ vn v * vn u
  have := hs_nonneg Y
  --> this : 0 ≤ hs Y
  gcongr
  --> ⊢ v ⬝ᵥ Y *ᵥ u ≤ (K - K⁻¹) * d
  exact le_of_abs_le (h.cross hK (.of_hs hd))

end Split

theorem gap_iff : Gap M lam K d ↔ 0 < lam ∧ ∃ v u R, Split M lam v u R 0 ∧ vn v * vn u ≤ K ∧ hs R ≤ d := by
  simp only [Gap, ← hs_vecMulVec, ← hs2_vecMulVec]
  --> ⊢ (0 < lam ∧ 0 ≤ K ∧ 0 ≤ d ∧ ∃ v u R, M = lam • (vecMulVec v u + R) ∧ u ⬝ᵥ v = 1 ∧ R *ᵥ v = 0 ∧ u ᵥ* R = 0 ∧ hs2 (vecMulVec v u) ≤ K ^ 2 ∧ hs2 R ≤ d ^ 2) ↔ 0 < lam ∧ ∃ v u R, Split M lam v u R 0 ∧ hs (vecMulVec v u) ≤ K ∧ hs R ≤ d
  refine and_congr_right fun _ => ⟨fun ⟨hK, hd, v, u, R, a, b, c, e, f, g⟩ => ?_, fun ⟨v, u, R, ⟨a, b, c, e⟩, f, g⟩ => ?_⟩
  --> x✝¹ : 0 < lam
  --> x✝ : 0 ≤ K ∧ 0 ≤ d ∧ ∃ v u R, M = lam • (vecMulVec v u + R) ∧ u ⬝ᵥ v = 1 ∧ R *ᵥ v = 0 ∧ u ᵥ* R = 0 ∧ hs2 (vecMulVec v u) ≤ K ^ 2 ∧ hs2 R ≤ d ^ 2
  --> hK : 0 ≤ K;  hd : 0 ≤ d;  v u : m → ℝ;  R : Matrix m m ℝ;  a : M = lam • (vecMulVec v u + R)
  --> b : u ⬝ᵥ v = 1;  c : R *ᵥ v = 0;  e : u ᵥ* R = 0;  f : hs2 (vecMulVec v u) ≤ K ^ 2;  g : hs2 R ≤ d ^ 2
  --> ⊢ ∃ v u R, Split M lam v u R 0 ∧ hs (vecMulVec v u) ≤ K ∧ hs R ≤ d
  · exact ⟨v, u, R, ⟨by rwa [sub_zero, one_smul], b, by rwa [zero_smul], by rwa [zero_smul]⟩,
      (hs_le_iff hK).2 f, (hs_le_iff hd).2 g⟩
  --> x✝¹ : 0 < lam;  x✝ : ∃ v u R, Split M lam v u R 0 ∧ hs (vecMulVec v u) ≤ K ∧ hs R ≤ d;  v u : m → ℝ
  --> R : Matrix m m ℝ;  a : M = lam • ((1 - 0) • vecMulVec v u + R);  b : u ⬝ᵥ v = 1;  c : R *ᵥ v = 0 • v
  --> e : u ᵥ* R = 0 • u;  f : hs (vecMulVec v u) ≤ K;  g : hs R ≤ d
  --> ⊢ 0 ≤ K ∧ 0 ≤ d ∧ ∃ v u R, M = lam • (vecMulVec v u + R) ∧ u ⬝ᵥ v = 1 ∧ R *ᵥ v = 0 ∧ u ᵥ* R = 0 ∧ hs2 (vecMulVec v u) ≤ K ^ 2 ∧ hs2 R ≤ d ^ 2
  · have hK := (hs_nonneg _).trans f
    --> hK : 0 ≤ K
    have hd := (hs_nonneg _).trans g
    --> hd : 0 ≤ d
    simp only [sub_zero, one_smul, zero_smul] at a c e
    --> a : M = lam • (vecMulVec v u + R);  c : R *ᵥ v = 0;  e : u ᵥ* R = 0
    exact ⟨hK, hd, v, u, R, a, b, c, e, (hs_le_iff hK).1 f, (hs_le_iff hd).1 g⟩

namespace Gap

theorem mono {K' d' : ℝ} (h : Gap M lam K d) (hK : K ≤ K') (hd : d ≤ d') : Gap M lam K' d' :=
  have ⟨p, v, u, R, s, a, b⟩ := gap_iff.1 h
  gap_iff.2 ⟨p, v, u, R, s, a.trans hK, b.trans hd⟩

theorem one_le (h : Gap M lam K d) : 1 ≤ K := have ⟨_, _, _, _, s, a, _⟩ := gap_iff.1 h; s.one_le.trans a

theorem transpose (h : Gap M lam K d) : Gap Mᵀ lam K d :=
  have ⟨p, v, u, R, s, a, b⟩ := gap_iff.1 h
  gap_iff.2 ⟨p, u, v, Rᵀ, s.transpose, by rwa [mul_comm], by rwa [hs_transpose]⟩

theorem smul {c : ℝ} (h : Gap M lam K d) (hc : 0 < c) : Gap (c • M) (c * lam) K d :=
  have ⟨p, hK, hd, v, u, R, e, a⟩ := h
  ⟨mul_pos hc p, hK, hd, v, u, R, by rw [e, mul_smul], a⟩

theorem pow [DecidableEq m] (h : Gap M lam K d) {j : ℕ} (hj : 1 ≤ j) : Gap (M ^ j) (lam ^ j) K (d ^ j) :=
  have ⟨p, v, u, R, s, a, b⟩ := gap_iff.1 h
  gap_iff.2 ⟨pow_pos p j, v, u, R ^ j, zero_pow (M₀ := ℝ) (Nat.ne_of_gt hj) ▸ s.pow j, a, hs_pow_le b hj⟩

theorem trace_pow [DecidableEq m] (h : Gap M lam K d) {j : ℕ} (hj : 2 ≤ j) :
    |(M ^ j).trace - lam ^ j| ≤ lam ^ j * d ^ j := by
  obtain ⟨p, v, u, R, s, -, b⟩ := gap_iff.1 h
  --> p : 0 < lam;  v u : m → ℝ;  R : Matrix m m ℝ;  s : Split M lam v u R 0;  b : hs R ≤ d
  rw [(s.pow j).trace, zero_pow (by omega), sub_zero, mul_one_add, add_sub_cancel_left, abs_mul,
    abs_of_pos (pow_pos p j)]
  --> ⊢ lam ^ j * |(R ^ j).trace| ≤ lam ^ j * d ^ j
  grw [abs_trace_pow_le b hj]

theorem hs2_le (h : Gap M lam K d) : hs2 M ≤ lam ^ 2 * (K ^ 2 + 2 * ((K - K⁻¹) * d) + d ^ 2) :=
  have ⟨_, _, _, _, s, a, b⟩ := gap_iff.1 h; s.hs2_le a b

theorem hs_le (h : Gap M lam K d) : hs M ≤ lam * (K + d) := by
  obtain ⟨p, v, u, R, s, a, b⟩ := gap_iff.1 h
  --> p : 0 < lam;  v u : m → ℝ;  R : Matrix m m ℝ;  s : Split M lam v u R 0;  a : vn v * vn u ≤ K
  --> b : hs R ≤ d
  grw [s.eq, sub_zero, one_smul, hs_smul, abs_of_pos p, hs_add_le, hs_vecMulVec, a, b]

end Gap

theorem unit_eigen (hv : v ≠ 0) (e : M *ᵥ v = lam • v) : ∃ v, v ⬝ᵥ v = 1 ∧ M *ᵥ v = lam • v ∧
    hs2 (M - vecMulVec v (v ᵥ* M)) ≤ hs2 M - lam ^ 2 := by
  have p := vn_pos hv
  --> p : 0 < vn v
  obtain ⟨v, a, e⟩ : ∃ v, vn v = 1 ∧ M *ᵥ v = lam • v := ⟨(vn v)⁻¹ • v,
    by rw [vn_smul, abs_inv, abs_of_pos p, inv_mul_cancel₀ p.ne'], by rw [mulVec_smul, e, smul_comm]⟩
  have b : v ⬝ᵥ v = 1 := by rw [← vn_sq, a, one_pow]
  have c := pow_le_pow_left₀ (abs_nonneg _) (abs_dot_le (v ᵥ* M) v) 2
  --> c : |v ᵥ* M ⬝ᵥ v| ^ 2 ≤ (vn (v ᵥ* M) * vn v) ^ 2
  rw [← dotProduct_mulVec, e, dotProduct_smul, a, b, smul_eq_mul, mul_one, mul_one, sq_abs, vn_sq] at c
  --> c : lam ^ 2 ≤ v ᵥ* M ⬝ᵥ v ᵥ* M
  refine ⟨v, b, e, ?_⟩
  --> ⊢ hs2 (M - vecMulVec v (v ᵥ* M)) ≤ hs2 M - lam ^ 2
  rw [hs2_sub, ip_comm, ip_vecMulVec, hs2_vecMulVec, dotProduct_mulVec, b]
  --> ⊢ hs2 M - 2 * v ᵥ* M ⬝ᵥ v ᵥ* M + v ᵥ* M ⬝ᵥ v ᵥ* M * 1 ≤ hs2 M - lam ^ 2
  linr [c]

variable [DecidableEq m]

/-- An eigenvalue that nearly exhausts the Hilbert-Schmidt norm dominates all traces. -/
theorem trace_pow_of_eigen (hv : v ≠ 0) (e : M *ᵥ v = lam • v) (hr : 0 ≤ r) (h : hs2 M ≤ lam ^ 2 + r ^ 2)
    {j : ℕ} (hj : 2 ≤ j) : |(M ^ j).trace - lam ^ j| ≤ r ^ j := by
  obtain ⟨v, b, e, c⟩ := unit_eigen hv e
  --> hv : v✝ ≠ 0;  e✝ : M *ᵥ v✝ = lam • v✝;  b : v ⬝ᵥ v = 1
  --> c : hs2 (M - vecMulVec v (v ᵥ* M)) ≤ hs2 M - lam ^ 2
  obtain _ | j := j
  --> hj : 2 ≤ 0  ⊢ |(M ^ 0).trace - lam ^ 0| ≤ r ^ 0
  · omega
  --> hj : 2 ≤ j + 1  ⊢ |(M ^ (j + 1)).trace - lam ^ (j + 1)| ≤ r ^ (j + 1)
  rw [trace_deflate (P := vecMulVec v v) (μ := lam) (by rw [vecMulVec_mul_vecMulVec, b, one_smul])
    (by rw [trace_vecMulVec, b]) (by rw [mul_vecMulVec, e, smul_vecMulVec]), add_sub_cancel_left, vecMulVec_mul]
  --> ⊢ |((M - vecMulVec v (v ᵥ* M)) ^ (j + 1)).trace| ≤ r ^ (j + 1)
  exact abs_trace_pow_le ((hs_le_iff hr).2 (by linarith)) hj

theorem split_of_eigen (hv : v ≠ 0) (e : M *ᵥ v = lam • v) (h0 : lam ≠ 0) (h : hs2 M ≤ lam ^ 2 * (1 + ε))
    (hε : ε ≤ 1 / 4) : ∃ v u R, Split M lam v u R 0 ∧ (1 - ε) * (vn v * vn u) ^ 2 ≤ 1 ∧ hs2 R ≤ ε := by
  wlog h1 : lam = 1
  --> this : ∀ {m : Type} [inst : Fintype m] {M : Matrix m m ℝ} {v : m → ℝ} {lam ε : ℝ} [DecidableEq m], v ≠ 0 → M *ᵥ v = lam • v → lam ≠ 0 → hs2 M ≤ lam ^ 2 * (1 + ε) → ε ≤ 1 / 4 → lam = 1 → ∃ v u R, Split M lam v u R 0 ∧ (1 - ε) * (vn v * vn u) ^ 2 ≤ 1 ∧ hs2 R ≤ ε
  --> h1 : ¬lam = 1
  · obtain ⟨v, u, R, s, a⟩ := this (M := lam⁻¹ • M) hv (by rw [smul_mulVec, e, smul_smul, inv_mul_cancel₀ h0])
      one_ne_zero (by rwa [hs2_smul, inv_pow, one_pow, one_mul, inv_mul_le_iff₀ (by positivity)]) hε rfl
    --> hv : v✝ ≠ 0;  e : M *ᵥ v✝ = lam • v✝;  u : m → ℝ;  R : Matrix m m ℝ;  s : Split (lam⁻¹ • M) 1 v u R 0
    --> a : (1 - ε) * (vn v * vn u) ^ 2 ≤ 1 ∧ hs2 R ≤ ε
    exact ⟨v, u, R, mul_one lam ▸ s.of_inv_smul h0, a⟩
  --> M✝ : Matrix m✝ m✝ ℝ;  v✝ : m✝ → ℝ;  h1 : lam = 1
  subst h1
  --> e : M *ᵥ v = 1 • v;  h0 : 1 ≠ 0;  h : hs2 M ≤ 1 ^ 2 * (1 + ε)
  --> ⊢ ∃ v u R, Split M 1 v u R 0 ∧ (1 - ε) * (vn v * vn u) ^ 2 ≤ 1 ∧ hs2 R ≤ ε
  obtain ⟨u, hu, f⟩ := mem_spec_left.1 (mem_spec_right.2 ⟨v, hv, e⟩)
  --> u : m → ℝ;  hu : u ≠ 0;  f : u ᵥ* M = 1 • u
  obtain ⟨v, b, e, c⟩ := unit_eigen hv e
  --> hv : v✝ ≠ 0;  e✝ : M *ᵥ v✝ = 1 • v✝;  b : v ⬝ᵥ v = 1
  --> c : hs2 (M - vecMulVec v (v ᵥ* M)) ≤ hs2 M - 1 ^ 2
  rw [one_smul] at e f
  --> f : u ᵥ* M = u;  e : M *ᵥ v = v
  have bd {A : Matrix m m ℝ} {c : ℝ} (h : hs2 A ≤ c) (x) : x ᵥ* A ⬝ᵥ x ᵥ* A ≤ c * (x ⬝ᵥ x) := by
    have := vn_nonneg (x ᵥ* A)
    --> this : 0 ≤ vn (x ᵥ* A)
    grw [← vn_sq, ← vn_sq, (opLe_hs A).vn_vecMul x, mul_pow, hs_sq, h]
  have key (u) (f : u ᵥ* M = u) : (1 - ε) * (u ⬝ᵥ u) ≤ (u ⬝ᵥ v) ^ 2 := by
    have := @bd (M - vecMulVec v v) ε (by rw [hs2_sub, ip_comm, ip_vecMulVec, hs2_vecMulVec, e, b]; linarith) u
    --> this : u ᵥ* (M - vecMulVec v v) ⬝ᵥ u ᵥ* (M - vecMulVec v v) ≤ ε * u ⬝ᵥ u
    simp only [vecMul_sub, f, vecMul_vecMulVec, sub_dotProduct, dotProduct_sub, smul_dotProduct, dotProduct_smul,
      dotProduct_comm v u, b, smul_eq_mul] at this
    --> this : u ⬝ᵥ u - u ⬝ᵥ v * u ⬝ᵥ v - u ⬝ᵥ v * (u ⬝ᵥ v - u ⬝ᵥ v * 1) ≤ ε * u ⬝ᵥ u
    linr [this]
  have n : u ⬝ᵥ v ≠ 0 := sq_pos_iff.1 ((mul_pos (by linarith) (vn_sq u ▸ pow_pos (vn_pos hu) 2)).trans_le (key u f))
  obtain ⟨u, n, f⟩ : ∃ u, u ⬝ᵥ v = 1 ∧ u ᵥ* M = u := ⟨(u ⬝ᵥ v)⁻¹ • u,
    by rw [smul_dotProduct]; exact inv_mul_cancel₀ n, by rw [smul_vecMul, f]⟩
  refine ⟨v, u, M - vecMulVec v u, ⟨by simp, n, by simp [sub_mulVec, vecMulVec_mulVec', e, n],
    by simp [vecMul_sub, vecMul_vecMulVec, f, n]⟩, by simpa [mul_pow, vn_sq, b, n] using key u f, ?_⟩
  --> ⊢ hs2 (M - vecMulVec v u) ≤ ε
  have p := bd (c.trans (c := 1 / 4) (by linarith)) (u - v)
  --> p : (u - v) ᵥ* (M - vecMulVec v (v ᵥ* M)) ⬝ᵥ (u - v) ᵥ* (M - vecMulVec v (v ᵥ* M)) ≤ 1 / 4 * (u - v) ⬝ᵥ (u - v)
  have q := dot_self_nonneg (u - v ᵥ* M - (v ᵥ* M - v))
  --> q : 0 ≤ (u - v ᵥ* M - (v ᵥ* M - v)) ⬝ᵥ (u - v ᵥ* M - (v ᵥ* M - v))
  have s : v ᵥ* M ⬝ᵥ v = 1 := by rw [← dotProduct_mulVec, e, b]
  rw [vecMul_sub, vecMul_vecMulVec, sub_dotProduct u v v, n, b, sub_self, zero_smul, sub_zero, sub_vecMul, f] at p
  --> p : (u - v ᵥ* M) ⬝ᵥ (u - v ᵥ* M) ≤ 1 / 4 * (u - v) ⬝ᵥ (u - v)
  simp only [sub_dotProduct, dotProduct_sub, dotProduct_comm v u, dotProduct_comm v (v ᵥ* M),
    dotProduct_comm u (v ᵥ* M), n, b, s] at p q
  --> p : u ⬝ᵥ u - v ᵥ* M ⬝ᵥ u - (v ᵥ* M ⬝ᵥ u - v ᵥ* M ⬝ᵥ v ᵥ* M) ≤ 1 / 4 * (u ⬝ᵥ u - 1 - (1 - 1))
  --> q : 0 ≤ u ⬝ᵥ u - v ᵥ* M ⬝ᵥ u - (v ᵥ* M ⬝ᵥ u - 1) - (v ᵥ* M ⬝ᵥ u - v ᵥ* M ⬝ᵥ v ᵥ* M - (v ᵥ* M ⬝ᵥ v ᵥ* M - 1)) - (v ᵥ* M ⬝ᵥ u - v ᵥ* M ⬝ᵥ v ᵥ* M - (v ᵥ* M ⬝ᵥ v ᵥ* M - 1) - (1 - 1 - (1 - 1)))
  rw [hs2_sub, ip_comm, ip_vecMulVec, hs2_vecMulVec, dotProduct_mulVec, b]
  --> ⊢ hs2 M - 2 * v ᵥ* M ⬝ᵥ u + u ⬝ᵥ u * 1 ≤ ε
  linr [p, q, h]

theorem Gap.of_eigen (hv : v ≠ 0) (e : M *ᵥ v = lam • v) (h0 : 0 < lam) (h : hs2 M ≤ lam ^ 2 * (1 + d ^ 2))
    (hd : 0 ≤ d) (h2 : d ≤ 1 / 2) (hK : 0 ≤ K) (h1 : 1 ≤ (1 - d ^ 2) * K ^ 2) : Gap M lam K d :=
  have p : d ^ 2 ≤ 1 / 4 := by nlinarith only [hd, h2]
  have ⟨v, u, R, s, a, b⟩ := split_of_eigen hv e h0.ne' h p
  gap_iff.2 ⟨h0, v, u, R, s, le_of_sq_le_sq (le_of_mul_le_mul_left (a.trans h1) (by linarith)) hK,
    (hs_le_iff hd).2 b⟩

end TN
end

section -- Lin.Idem
/-! Idempotents, almost idempotents, and traces over an invariant subspace. -/
namespace TN
open Matrix
variable {m : Type} [Fintype m] {M Y P E : Matrix m m ℝ} {v u : m → ℝ} {lam y r : ℝ}

theorem OpLe.proj (h1 : Eᵀ = E) (h2 : E * E = E) : OpLe E 1 := opLe_iff.2 ⟨zero_le_one, fun x => by
  --> ⊢ vn (E *ᵥ x) ≤ 1 * vn x
  have a := vn_sq (E *ᵥ x)
  --> a : vn (E *ᵥ x) ^ 2 = E *ᵥ x ⬝ᵥ E *ᵥ x
  rw [dotProduct_mulVec, ← mulVec_transpose, h1, mulVec_mulVec, h2] at a
  --> a : vn (E *ᵥ x) ^ 2 = E *ᵥ x ⬝ᵥ x
  nlinarith [le_of_abs_le (abs_dot_le (E *ᵥ x) x), vn_nonneg x]⟩

variable [DecidableEq m]

theorem isUnit_of_ker (h : ∀ x, M *ᵥ x = 0 → x = 0) : IsUnit M := isUnit_iff_ker.2 h

theorem OpLe.isUnit_one_sub (h : OpLe Y r) (hr : r < 1) : IsUnit (1 - Y) := isUnit_of_ker fun x e => by
  --> ⊢ x = 0
  by_contra k
  --> k : ¬x = 0  ⊢ False
  rw [sub_mulVec, one_mulVec, sub_eq_zero] at e
  --> e : x = Y *ᵥ x
  exact hr.not_ge (le_of_abs_le (h.abs_eigen k (by rw [← e, one_smul])))

omit [DecidableEq m] in
theorem idem_step (h : P * P = P) (t : P.trace ≠ 0) : ∃ v u Q, P - vecMulVec v u = Q ∧ Q * Q = Q ∧
    Q.trace = P.trace - 1 ∧ LinearMap.ker P.mulVecLin < LinearMap.ker Q.mulVecLin := by
  obtain ⟨i, -, hi : P i i ≠ 0⟩ := Finset.exists_ne_zero_of_sum_ne_zero t
  --> i : m;  hi : P i i ≠ 0
  obtain ⟨v, u, a, b, c⟩ : ∃ v u, P *ᵥ v = v ∧ u ᵥ* P = u ∧ u ⬝ᵥ v = 1 :=
    ⟨Pᵀ i, (P i i)⁻¹ • P i, funext fun j => congrFun₂ h j i, by rw [smul_vecMul]; /-> ⊢ (P i i)⁻¹ • P i ᵥ* P = (P i i)⁻¹ • P i -/ exact congrArg _ (congrFun h i),
      by rw [smul_dotProduct]; /-> ⊢ (P i i)⁻¹ • (P i ⬝ᵥ Pᵀ i) = 1 -/ exact (inv_mul_eq_one₀ hi).2 (congrFun₂ h i i).symm⟩
  refine ⟨v, u, _, rfl, ?_, by rw [trace_sub, trace_vecMulVec, dotProduct_comm, c],
    ker_lt v (by simp [sub_mulVec, vecMulVec_mulVec', a, c]) (by rw [a]; rintro rfl; simp at c) fun x k => ?_⟩
  --> ⊢ (P - vecMulVec v u) * (P - vecMulVec v u) = P - vecMulVec v u
  · rw [sub_mul, mul_sub, mul_sub, vecMulVec_mul_vecMulVec, vecMulVec_mul, mul_vecMulVec, h, a, b, c, one_smul,
      sub_self, sub_zero]
  --> x : m → ℝ;  k : P *ᵥ x = 0  ⊢ (P - vecMulVec v u) *ᵥ x = 0
  · rw [sub_mulVec, vecMulVec_mulVec', ← b, ← dotProduct_mulVec, k]; /-> ⊢ 0 - (u ⬝ᵥ 0) • v = 0 -/ simp

omit [DecidableEq m] in
theorem idem_trace (h : P * P = P) : ∃ n : ℕ, P.trace = n := by
  induction P using ker_ind with | _ P ih
  --> ih : ∀ (B : Matrix m m ℝ), P.mulVecLin.ker < B.mulVecLin.ker → B * B = B → ∃ n, B.trace = ↑n
  by_cases t : P.trace = 0
  --> t : P.trace = 0
  · exact ⟨0, mod_cast t⟩
  --> t : ¬P.trace = 0
  obtain ⟨_, _, Q, -, a, b, c⟩ := idem_step h t
  --> w✝¹ w✝ : m → ℝ;  Q : Matrix m m ℝ;  a : Q * Q = Q;  b : Q.trace = P.trace - 1
  --> c : P.mulVecLin.ker < Q.mulVecLin.ker
  obtain ⟨n, e⟩ := ih Q c a
  --> n : ℕ;  e : Q.trace = ↑n
  exact ⟨n + 1, by simp [← e, b]⟩

/-- The orthogonal projector with the same range. -/
theorem exists_orth (h : P * P = P) : ∃ E, Eᵀ = E ∧ E * E = E ∧ E * P = P ∧
    ∀ Y, P * Y * P = Y * P → E * Y * E = Y * E ∧ (Y * P).trace = (Y * E).trace := by
  have h' : Pᵀ * Pᵀ = Pᵀ := by rw [← transpose_mul, h]
  have k (A : Matrix m m ℝ) (x) : (Aᵀ * A) *ᵥ x = 0 → A *ᵥ x = 0 := (conjTranspose_mul_self_mulVec_eq_zero A x).1
  obtain ⟨W, e⟩ : ∃ W, W = P + Pᵀ - 1 := ⟨_, rfl⟩
  have a : P * W = P * Pᵀ := by simp [e, mul_sub, mul_add, h]
  have b : Pᵀ * W = Pᵀ * P := by simp [e, mul_sub, mul_add, h']
  have c : W * P = Pᵀ * P := by simp [e, sub_mul, add_mul, h]
  have t : Wᵀ = W := by simp [e, add_comm]
  have _ : Invertible W := IsUnit.invertible <| isUnit_of_ker fun x w => by
    --> x : m → ℝ;  w : W *ᵥ x = 0  ⊢ x = 0
    have p := k P x (by rw [← b, ← mulVec_mulVec, w, mulVec_zero])
    --> p : P *ᵥ x = 0
    have q := k Pᵀ x (by rw [transpose_transpose, ← a, ← mulVec_mulVec, w, mulVec_zero])
    --> q : Pᵀ *ᵥ x = 0
    simpa [e, sub_mulVec, add_mulVec, p, q] using w
  have s : P * W⁻¹ = W⁻¹ * Pᵀ := by
    rw [mul_inv_eq_iff_eq_mul_of_invertible, mul_assoc, b, ← c, inv_mul_cancel_left_of_invertible]
  obtain ⟨E, e1, e2, e3⟩ : ∃ E, Eᵀ = E ∧ P * E = E ∧ E * P = P :=
    ⟨P * W⁻¹, by rw [transpose_mul, transpose_nonsing_inv, t, s], by rw [← mul_assoc, h],
      by rw [s, mul_assoc, ← c, inv_mul_cancel_left_of_invertible]⟩
  refine ⟨E, e1, by nth_rw 2 [← e2]; rw [← mul_assoc, e3, e2], e3, fun Y y => ?_⟩
  --> Y : Matrix m m ℝ;  y : P * Y * P = Y * P
  have y : P * Y * E = Y * E := by rw [← e2, ← mul_assoc, y, mul_assoc]
  exact ⟨by rw [mul_assoc, ← y, ← mul_assoc, ← mul_assoc, e3], by rw [← y, ← trace_mul_cycle, mul_assoc, e3]⟩

theorem exists_orth' (h : P * P = P) : ∃ E : Matrix m m ℝ, hs E ^ 2 = P.trace ∧ E * P = P ∧
    ∀ Y, P * Y * P = Y * P → (Y * P).trace = (Y * E).trace :=
  have ⟨E, a, b, c, d⟩ := exists_orth h
  ⟨E, by simpa [hs_sq, hs2_eq_trace, a, b] using (d 1 (by simpa)).2.symm, c, fun Y y => (d Y y).2⟩

theorem idem_eq_zero (h : P * P = P) (t : P.trace = 0) : P = 0 := by
  obtain ⟨E, a, b, -⟩ := exists_orth' h
  --> E : Matrix m m ℝ;  a : hs E ^ 2 = P.trace;  b : E * P = P
  rw [← b, hs_eq_zero.1 (sq_eq_zero_iff.1 (a.trans t)), zero_mul]

theorem idem_rank_one (h : P * P = P) (t : P.trace = 1) : ∃ v u, P = vecMulVec v u := by
  obtain ⟨v, u, _, rfl, a, b, -⟩ := idem_step h (t.trans_ne one_ne_zero)
  --> v u : m → ℝ;  a : (P - vecMulVec v u) * (P - vecMulVec v u) = P - vecMulVec v u
  --> b : (P - vecMulVec v u).trace = P.trace - 1
  exact ⟨v, u, sub_eq_zero.1 (idem_eq_zero a (by rw [b, t, sub_self]))⟩

theorem exists_quad_root {A : Type} [NormedRing A] [CompleteSpace A] {M : A} (h : ‖M * M - M‖ ≤ r - r * r)
    (h0 : 0 ≤ r) (h1 : r + r < 1) : ∃ Y, ‖Y‖ ≤ r ∧ M * Y = Y * M ∧ Y * Y - (M * M - M) = Y := by
  let s := {Y : A | ‖Y‖ ≤ r ∧ Commute M Y}
  have c : IsClosed s := (isClosed_le continuous_norm continuous_const).inter
    (isClosed_eq (continuous_const.mul continuous_id) (continuous_id.mul continuous_const))
  have k := Commute.refl M
  --> k : Commute M M
  have f : Set.MapsTo (fun Y => Y * Y - (M * M - M)) s s := fun Y ⟨a, b⟩ =>
    ⟨(norm_sub_le_of_le (norm_mul_le_of_le a a) h).trans_eq (by ring),
      (b.mul_right b).sub_right ((k.mul_right k).sub_right k)⟩
  obtain ⟨Y, ⟨a, b⟩, e, -⟩ := ContractingWith.exists_fixedPoint' (K := ⟨r + r, by positivity⟩) c.isComplete f
    ⟨h1, .of_dist_le_mul fun ⟨X, a, _⟩ ⟨Y, b, _⟩ => by
      --> x✝¹ x✝ : ↑s;  X : A;  a : ‖X‖ ≤ r;  right✝¹ : Commute M X;  Y : A;  b : ‖Y‖ ≤ r;  right✝ : Commute M Y
      --> ⊢ dist (Set.MapsTo.restrict (fun Y => Y * Y - (M * M - M)) s s f ⟨X, ⋯⟩) (Set.MapsTo.restrict (fun Y => Y * Y - (M * M - M)) s s f ⟨Y, ⋯⟩) ≤ ↑⟨r + r, ⋯⟩ * dist ⟨X, ⋯⟩ ⟨Y, ⋯⟩
      show dist (X * X - _) (Y * Y - _) ≤ (r + r) * dist X Y
      --> ⊢ dist (X * X - (M * M - M)) (Y * Y - (M * M - M)) ≤ (r + r) * dist X Y
      rw [dist_sub_right, dist_eq_norm, dist_eq_norm, ← sub_add_sub_cancel _ (X * Y), ← mul_sub, ← sub_mul]
      --> ⊢ ‖X * (X - Y) + (X - Y) * Y‖ ≤ (r + r) * ‖X - Y‖
      exact (norm_add_le_of_le (norm_mul_le_of_le a le_rfl) (norm_mul_le_of_le le_rfl b)).trans_eq (by ring)⟩
    (x := 0) ⟨by simpa, .zero_right M⟩ (edist_ne_top _ _)
  --> Y : A;  a : ‖Y‖ ≤ r;  b : Commute M Y;  e : Function.IsFixedPt (fun Y => Y * Y - (M * M - M)) Y
  exact ⟨Y, a, b, e⟩

theorem exists_idem (h : hs (M * M - M) ≤ r - r * r) (h0 : 0 ≤ r) (h1 : r + r < 1) :
    ∃ P Y : Matrix m m ℝ, hs Y ≤ r ∧ P * P = P ∧ P * Y = Y * P ∧ M = Y + P * (1 - (Y + Y)) ∧
      M * M = Y * Y + P * (1 - (Y + Y)) := by
  obtain ⟨Y, a, b, c⟩ : ∃ Y, hs Y ≤ r ∧ M * Y = Y * M ∧ Y * Y - (M * M - M) = Y := by
    simp only [hs_eq_norm] at h ⊢
    --> h : ‖M * M - M‖ ≤ r - r * r  ⊢ ∃ Y, ‖Y‖ ≤ r ∧ M * Y = Y * M ∧ Y * Y - (M * M - M) = Y
    exact @exists_quad_root r _ frobeniusNormedRing (inferInstanceAs (CompleteSpace (m → m → ℝ))) M h h0 h1
  obtain ⟨U, e⟩ := ((OpLe.of_hs a).add (.of_hs a)).isUnit_one_sub h1
  --> U : (Matrix m m ℝ)ˣ;  e : ↑U = 1 - (Y + Y)
  have k {X} (h : Commute X Y) : Commute X U := e ▸ (Commute.one_right X).sub_right (h.add_right h)
  have w : Commute (M - Y) Y := .sub_left b (.refl Y)
  have c : M * M = Y * Y + (M - Y) := by nth_rw 3 [← c]; /-> ⊢ M * M = Y * Y + (M - (Y * Y - (M * M - M))) -/ abel
  have s : (M - Y) * (M - Y) = (M - Y) * U := by
    simp only [e, mul_sub, sub_mul, mul_add, mul_one, b, c]; /-> ⊢ Y * Y + (M - Y) - Y * M - (Y * M - Y * Y) = M - Y - (Y * M - Y * Y + (Y * M - Y * Y)) -/ abel
  refine ⟨(M - Y) * (U⁻¹).1, Y, a, ?_, w.mul_left (k (.refl Y)).units_inv_right.symm, ?_⟩
  --> ⊢ (M - Y) * ↑U⁻¹ * ((M - Y) * ↑U⁻¹) = (M - Y) * ↑U⁻¹
  · nth_rw 1 [(k w).units_inv_right.eq]
    --> ⊢ ↑U⁻¹ * (M - Y) * ((M - Y) * ↑U⁻¹) = (M - Y) * ↑U⁻¹
    rw [mul_assoc, ← mul_assoc (M - Y), s, U.mul_inv_cancel_right, (k w).units_inv_right.eq]
  --> ⊢ M = Y + (M - Y) * ↑U⁻¹ * (1 - (Y + Y)) ∧ M * M = Y * Y + (M - Y) * ↑U⁻¹ * (1 - (Y + Y))
  · rw [← e, U.inv_mul_cancel_right]; /-> ⊢ M = Y + (M - Y) ∧ M * M = Y * Y + (M - Y) -/ exact ⟨by abel, c⟩

/-- An almost idempotent matrix whose square has trace near one. -/
theorem split_of_idem (h : hs (M * M - M) ≤ r * (1 - r)) (h1 : r ≤ 1 / 8)
    (t0 : 0.1 ≤ |(M * M).trace|) (t1 : |(M * M).trace| ≤ 1.45) : ∃ lam v u Y y, lam ≠ 0 ∧ Split M lam v u Y y ∧
      hs Y * (1 - r) * (1 - r) ≤ hs (M * M - M) ∧ hs (M * M) ≤ (1 + r) ^ 2 * (vn v * vn u) := by
  have p : 0 < 1 - r := by linarith
  obtain ⟨s, s0, s1, s2⟩ : ∃ s, 0 ≤ s ∧ s ≤ r ∧ s * (1 - r) = hs (M * M - M) :=
    ⟨_, div_nonneg (hs_nonneg _) p.le, (div_le_iff₀ p).2 h, div_mul_cancel₀ _ p.ne'⟩
  obtain ⟨P, Y, a, b, c, e, f⟩ := exists_idem (M := M) (by linarith [mul_le_mul_of_nonneg_left s1 s0]) s0 (by linarith)
  --> P Y : Matrix m m ℝ;  a : hs Y ≤ s;  b : P * P = P;  c : P * Y = Y * P;  e : M = Y + P * (1 - (Y + Y))
  --> f : M * M = Y * Y + P * (1 - (Y + Y))
  obtain ⟨E, e1, -, e2⟩ := exists_orth' b
  --> E : Matrix m m ℝ;  e1 : hs E ^ 2 = P.trace
  --> e2 : ∀ (Y : Matrix m m ℝ), P * Y * P = Y * P → (Y * P).trace = (Y * E).trace
  obtain ⟨n, hn⟩ := idem_trace b
  --> n : ℕ;  hn : P.trace = ↑n
  have a' := a.trans (s1.trans h1)
  --> a' : hs Y ≤ 1 / 8
  have t : P.trace = 1 := by
    have x := abs_le.1 (abs_trace_mul_le' a' (le_refl (hs E)))
    --> x : -(1 / 8 * hs E) ≤ (Y * E).trace ∧ (Y * E).trace ≤ 1 / 8 * hs E
    have y := abs_le.1 (abs_trace_mul_le' a' a')
    --> y : -(1 / 8 * (1 / 8)) ≤ (Y * Y).trace ∧ (Y * Y).trace ≤ 1 / 8 * (1 / 8)
    simp only [f, mul_sub, mul_add, mul_one, c, trace_add, trace_sub, e2 Y (by rw [c, mul_assoc, b])] at t0 t1
    --> t0 : 0.1 ≤ |(Y * Y).trace + (P.trace - ((Y * E).trace + (Y * E).trace))|
    --> t1 : |(Y * Y).trace + (P.trace - ((Y * E).trace + (Y * E).trace))| ≤ 1.45
    obtain _ | _ | n := n <;> push_cast at hn
    --> hn : P.trace = 0
    · have := sq_eq_zero_iff.1 (e1.trans hn)
      --> this : hs E = 0
      rcases le_abs.1 t0 with k | k <;> linr [k, x.1, x.2, y.1, y.2, this, hn]
    --> hn : P.trace = 1
    · exact hn
    --> hn : P.trace = ↑n + 1 + 1
    · linr [le_of_abs_le t1, x.2, y.1, hn, e1, sq_nonneg (hs E - 1), n.cast_nonneg (α := ℝ)]
  obtain ⟨v, u, rfl⟩ := idem_rank_one b t
  --> v u : m → ℝ;  b : vecMulVec v u * vecMulVec v u = vecMulVec v u
  --> c : vecMulVec v u * Y = Y * vecMulVec v u;  e : M = Y + vecMulVec v u * (1 - (Y + Y))
  --> f : M * M = Y * Y + vecMulVec v u * (1 - (Y + Y));  e1 : hs E ^ 2 = (vecMulVec v u).trace
  --> e2 : ∀ (Y : Matrix m m ℝ), vecMulVec v u * Y * vecMulVec v u = Y * vecMulVec v u → (Y * vecMulVec v u).trace = (Y * E).trace
  --> hn : (vecMulVec v u).trace = ↑n;  t : (vecMulVec v u).trace = 1
  rw [trace_vecMulVec, dotProduct_comm] at t
  --> t : u ⬝ᵥ v = 1
  have x := congrArg (· *ᵥ v) c
  --> x : (vecMulVec v u * Y) *ᵥ v = (Y * vecMulVec v u) *ᵥ v
  have z := congrArg (u ᵥ* ·) c
  --> z : u ᵥ* (vecMulVec v u * Y) = u ᵥ* (Y * vecMulVec v u)
  simp only [vecMulVec_mul, mul_vecMulVec, vecMulVec_mulVec', vecMul_vecMulVec, t, one_smul, dotProduct_mulVec] at x z
  --> x : (u ᵥ* Y ⬝ᵥ v) • v = Y *ᵥ v;  z : u ᵥ* Y = (u ᵥ* Y ⬝ᵥ v) • u
  generalize u ᵥ* Y ⬝ᵥ v = y at x z
  --> y : ℝ;  x : y • v = Y *ᵥ v;  z : u ᵥ* Y = y • u
  have S : Split _ 1 v u Y y := ⟨rfl, t, x.symm, z⟩
  --> S : Split (1 • ((1 - y) • vecMulVec v u + Y)) 1 v u Y y
  have ay := S.abs_y.trans (a.trans s1)
  --> ay : |y| ≤ r
  have q : 1 - r ≤ 1 - y := by linr [le_of_abs_le ay]
  have q0 := p.trans_le q
  --> q0 : 0 < 1 - y
  rw [add_comm, show vecMulVec v u * (1 - (Y + Y)) = (1 - 2 * y) • vecMulVec v u by
    rw [mul_sub, mul_add, mul_one, vecMulVec_mul, z, vecMulVec_smul]; module] at e f
  --> f : M * M = (1 - 2 * y) • vecMulVec v u + Y * Y;  e : M = (1 - 2 * y) • vecMulVec v u + Y
  refine ⟨1 - y, v, u, (1 - y)⁻¹ • Y, (1 - y)⁻¹ * y, q0.ne', ⟨?_, t, by rw [smul_mulVec, ← x, smul_smul],
    by rw [vecMul_smul, z, smul_smul]⟩, ?_, ?_⟩
  --> ⊢ M = (1 - y) • ((1 - (1 - y)⁻¹ * y) • vecMulVec v u + (1 - y)⁻¹ • Y)
  · rw [smul_add, smul_inv_smul₀ q0.ne', smul_smul, mul_one_sub, mul_inv_cancel_left₀ q0.ne', sub_sub, e, two_mul]
  --> ⊢ hs ((1 - y)⁻¹ • Y) * (1 - r) * (1 - r) ≤ hs (M * M - M)
  · rw [← s2, hs_smul, abs_inv, abs_of_pos q0, mul_assoc _ (hs Y)]
    --> ⊢ (1 - y)⁻¹ * (hs Y * (1 - r)) * (1 - r) ≤ s * (1 - r)
    gcongr
    --> ⊢ (1 - y)⁻¹ * (hs Y * (1 - r)) ≤ s
    rw [inv_mul_le_iff₀' q0]; /-> ⊢ hs Y * (1 - r) ≤ s * (1 - y) -/ gcongr
  --> ⊢ hs (M * M) ≤ (1 + r) ^ 2 * (vn v * vn u)
  · have k := S.one_le
    --> k : 1 ≤ vn v * vn u
    grw [f, hs_add_le, hs_smul, hs_vecMulVec, abs_sub, abs_mul, ay, hs_mul_le' (a.trans s1) (a.trans s1),
      abs_one, abs_two]
    --> ⊢ (1 + 2 * r) * (vn v * vn u) + r * r ≤ (1 + r) ^ 2 * (vn v * vn u)
    linr [mul_le_mul_of_nonneg_left k (sq_nonneg r)]

theorem sector_pow (h : P * P = P) (k : P * M * P = M * P) (j : ℕ) : P * M ^ j * P = M ^ j * P := by
  induction j with
  --> ⊢ P * M ^ 0 * P = M ^ 0 * P
  | zero => simpa
  --> ih : P * M ^ j * P = M ^ j * P  ⊢ P * M ^ (j + 1) * P = M ^ (j + 1) * P
  | succ j ih => rw [pow_succ, mul_assoc, mul_assoc, ← k]; /-> ⊢ P * (M ^ j * (P * M * P)) = M ^ j * (P * M * P) -/ simp only [← mul_assoc, ih]

/-- An invariant subspace contains the leading eigenvalue entirely or not at all. -/
theorem Split.sector (S : Split M lam v u Y y) (h0 : lam ≠ 0) (hY : hs Y ≤ r) (h1 : r < 1) (h : P * P = P)
    (k : P * M * P = M * P) : ∃ t : ℝ, (t = 0 ∨ t = 1) ∧ ∀ j ≥ 2, |(M ^ j * P).trace / lam ^ j - t| ≤ 2 * r ^ j := by
  obtain ⟨E, a, b, -, c⟩ := exists_orth h
  --> E : Matrix m m ℝ;  a : Eᵀ = E;  b : E * E = E
  --> c : ∀ (Y : Matrix m m ℝ), P * Y * P = Y * P → E * Y * E = Y * E ∧ (Y * P).trace = (Y * E).trace
  replace c j := c _ (sector_pow h k j)
  --> c : ∀ (j : ℕ), E * M ^ j * E = M ^ j * E ∧ (M ^ j * P).trace = (M ^ j * E).trace
  have e : E * vecMulVec v u * E = vecMulVec v u * E :=
    (isClosed_eq ((continuous_const.mul continuous_id).mul continuous_const)
      (continuous_id.mul continuous_const) : IsClosed {X | E * X * E = X * E}).mem_of_tendsto
      (S.tendsto h0 (hY.trans_lt h1)) (.of_forall fun j => by simp [(c _).1])
  have t : IsIdempotentElem (vecMulVec v u * E).trace := by
    rw [mul_assoc, vecMulVec_mul, mul_vecMulVec] at e
    --> e : vecMulVec (E *ᵥ v) (u ᵥ* E) = vecMulVec v (u ᵥ* E)
    simpa only [IsIdempotentElem, vecMulVec_mul, trace_vecMulVec, vecMul_vecMulVec, S.dot, dotProduct_smul,
      dotProduct_mulVec, dotProduct_comm (u ᵥ* E), smul_eq_mul, one_mul] using congrArg (v ⬝ᵥ u ᵥ* ·) e
  rw [IsIdempotentElem.iff_eq_zero_or_one] at t
  --> t : (vecMulVec v u * E).trace = 0 ∨ (vecMulVec v u * E).trace = 1
  refine ⟨_, t, fun j hj => ?_⟩
  --> j : ℕ;  hj : j ≥ 2  ⊢ |(M ^ j * P).trace / lam ^ j - (vecMulVec v u * E).trace| ≤ 2 * r ^ j
  have x : |(Y ^ j * E).trace| ≤ r ^ j := by
    obtain _ | j := j
    --> hj : 0 ≥ 2  ⊢ |(Y ^ 0 * E).trace| ≤ r ^ 0
    · omega
    --> hj : j + 1 ≥ 2  ⊢ |(Y ^ (j + 1) * E).trace| ≤ r ^ (j + 1)
    rw [pow_succ, pow_succ, mul_assoc]
    --> ⊢ |(Y ^ j * (Y * E)).trace| ≤ r ^ j * r
    exact abs_trace_mul_le' (hs_pow_le hY (by omega)) (((OpLe.proj a b).hs_mul_right Y).trans (by rwa [one_mul]))
  have z := (S.pow j).abs_y.trans (hs_pow_le hY (by omega))
  --> z : |y ^ j| ≤ r ^ j
  simp only [(c j).2]
  --> ⊢ |(M ^ j * E).trace / lam ^ j - (vecMulVec v u * E).trace| ≤ 2 * r ^ j
  simp only [(S.pow j).eq, Matrix.smul_mul, add_mul, trace_smul, trace_add, smul_eq_mul, mul_div_cancel_left₀ _ (pow_ne_zero j h0)]
  --> ⊢ |(1 - y ^ j) * (vecMulVec v u * E).trace + (Y ^ j * E).trace - (vecMulVec v u * E).trace| ≤ 2 * r ^ j
  rw [abs_le] at x z ⊢
  --> x : -r ^ j ≤ (Y ^ j * E).trace ∧ (Y ^ j * E).trace ≤ r ^ j;  z : -r ^ j ≤ y ^ j ∧ y ^ j ≤ r ^ j
  --> ⊢ -(2 * r ^ j) ≤ … ∧ (1 - y ^ j) * (vecMulVec v u * E).trace + (Y ^ j * E).trace - (vecMulVec v u * E).trace ≤ 2 * r ^ j
  rcases t with t | t <;> rw [t] <;> constructor <;> linr [x.1, x.2, z.1, z.2]

end TN
end

section -- Lin.Ring
/-! Rings and tori of tensors: the two ways of contracting a torus, gauges, and Hoelder's inequality. -/
namespace TN
open Matrix
open scoped Kronecker
noncomputable section
variable {H V L D R U L' R' : Type}

/-- Reflection in the diagonal. -/
def rot (B : Ten L D R U) : Ten D L U R := fun d l u r => B l d r u
def flipH (B : Ten L D R U) : Ten R D L U := fun r d l u => B l d r u
def flipV (B : Ten L D R U) : Ten L U R D := fun l u r d => B l d r u
/-- The left-right matrix with the vertical legs fixed. -/
def slice (B : Ten L D R U) (d : D) (u : U) : Matrix L R ℝ := of fun l r => B l d r u
/-- `g B h`, acting on the horizontal legs. -/
def conjH [Fintype L] [Fintype R] (g : Matrix L' L ℝ) (B : Ten L D R U) (h : Matrix R R' ℝ) : Ten L' D R' U :=
  fun l d r u => (g * slice B d u * h) l r
/-- Transfer matrix of a vertical ring of `m` copies of `B`. -/
def colM [Fintype V] (B : Ten L V R V) (m : ℕ) : Matrix (Fin m → L) (Fin m → R) ℝ := ring fun _ => rot B
/-- Kronecker product of `n` matrices. -/
def piK {n : ℕ} (g : Fin n → Matrix L R ℝ) : Matrix (Fin n → L) (Fin n → R) ℝ :=
  of fun x y => ∏ i, g i (x i) (y i)

def torus [Fintype H] [Fintype V] {n m : ℕ} (t : Fin n → Fin m → Ten H V H V) : ℝ :=
  ∑ h : Fin n → Fin m → H, ∑ v : Fin n → Fin m → V,
    ∏ i, ∏ j, t i j (h i j) (v i j) (h (finRotate n i) j) (v i (finRotate m j))

theorem sum_pi_succ [AddCommMonoid R] [Fintype H] {n : ℕ} (f : (Fin (n + 1) → H) → R) :
    ∑ h, f h = ∑ x, ∑ h : Fin n → H, f (Fin.cons x h) := by
  rw [← (Fin.consEquiv fun _ => H).sum_comp, Fintype.sum_prod_type]; /-> ⊢ ∑ x, ∑ y, f ((Fin.consEquiv fun x => H) (x, y)) = ∑ x, ∑ h, f (Fin.cons x h) -/ rfl

theorem prod_ofFn_apply [CommSemiring R] [Fintype H] [DecidableEq H] {n : ℕ} (A : Fin (n + 1) → Matrix H H R) (x y : H) :
    (List.ofFn A).prod x y =
      ∑ h : Fin n → H, ∏ i, A i ((Fin.cons x h : _ → H) i) ((Fin.snoc h y : _ → H) i) := by
  induction n generalizing x with
  --> A : Fin (0 + 1) → Matrix H H R
  | zero => simp [Fin.snoc]
  | succ n ih =>
    --> ih : ∀ (A : Fin (n + 1) → Matrix H H R) (x : H), (List.ofFn A).prod x y = ∑ h, ∏ i, A i (Fin.cons x h i) (Fin.snoc h y i)
    --> A : Fin (n + 1 + 1) → Matrix H H R
    rw [List.ofFn_succ, List.prod_cons, mul_apply, sum_pi_succ]
    --> ⊢ ∑ j, A 0 x j * (List.ofFn fun i => A i.succ).prod j y = ∑ x_1, ∑ h, ∏ i, A i (Fin.cons x (Fin.cons x_1 h) i) (Fin.snoc (Fin.cons x_1 h) y i)
    simp only [ih, Finset.mul_sum, Fin.prod_univ_succ (n := n + 1), ← Fin.cons_snoc_eq_snoc_cons,
      Fin.cons_zero, Fin.cons_succ]

theorem trace_prod_ofFn [Fintype H] [DecidableEq H] {n : ℕ} (hn : 0 < n) (A : Fin n → Matrix H H ℝ) :
    (List.ofFn A).prod.trace = ∑ h : Fin n → H, ∏ i, A i (h i) (h (finRotate n i)) := by
  obtain _ | n := n
  --> hn : 0 < 0;  A : Fin 0 → Matrix H H ℝ
  --> ⊢ (List.ofFn A).prod.trace = ∑ h, ∏ i, A i (h i) (h ((finRotate 0) i))
  · omega
  --> hn : 0 < n + 1;  A : Fin (n + 1) → Matrix H H ℝ
  --> ⊢ (List.ofFn A).prod.trace = ∑ h, ∏ i, A i (h i) (h ((finRotate (n + 1)) i))
  simp only [trace, diag, prod_ofFn_apply, sum_pi_succ, Fin.snoc_eq_cons_rotate]

theorem ring_eq_trace [Fintype H] [DecidableEq H] {n : ℕ} (hn : 0 < n) (t : Fin n → Ten H D H U) (d u) :
    ring t d u = (List.ofFn fun i => slice (t i) (d i) (u i)).prod.trace := by
  rw [trace_prod_ofFn hn]; /-> ⊢ ring t d u = ∑ h, ∏ i, slice (t i) (d i) (u i) (h i) (h ((finRotate n) i)) -/ rfl

theorem ring_transpose [Fintype H] {n : ℕ} (t : Fin n → Ten H D H U) :
    (ring t)ᵀ = ring fun i => flipV (t i) := rfl

section torus
variable [Fintype H] [Fintype V] {n m : ℕ} (t : Fin n → Fin m → Ten H V H V)

theorem torus_rot : torus (fun j i => rot (t i j)) = torus t := by
  rw [torus, Finset.sum_comm]
  --> ⊢ ∑ y, ∑ x, ∏ i, ∏ j, rot (t j i) (x i j) (y i j) (x ((finRotate m) i) j) (y i ((finRotate n) j)) = torus t
  exact Fintype.sum_equiv (Equiv.piComm _) _ _ fun _ =>
    Fintype.sum_equiv (Equiv.piComm _) _ _ fun _ => Finset.prod_comm

theorem trace_cols [DecidableEq H] (hn : 0 < n) :
    (List.ofFn fun i => ring fun j => rot (t i j)).prod.trace = torus t := by
  simp only [trace_prod_ofFn hn, ring, of_apply, Fintype.prod_sum]; /-> ⊢ ∑ h, ∑ x, ∏ i, ∏ x_1, rot (t i x_1) (x i x_1) (h i x_1) (x i ((finRotate m) x_1)) (h ((finRotate n) i) x_1) = torus t -/ rfl

theorem trace_rows [DecidableEq V] (hm : 0 < m) :
    (List.ofFn fun j => ring fun i => t i j).prod.trace = torus t := by
  rw [← torus_rot, ← trace_cols _ hm]; /-> ⊢ … = (List.ofFn fun i => ring fun j => rot (rot (t j i))).prod.trace -/ rfl

theorem trace_ring_pow [DecidableEq H] [DecidableEq V] (B : Ten H V H V) (hn : 0 < n) (hm : 0 < m) :
    ((ring fun _ : Fin n => B) ^ m).trace = (colM B m ^ n).trace := by
  simpa only [List.ofFn_const, List.prod_replicate, colM] using
    (trace_rows (fun _ _ => B) hm).trans (trace_cols _ hn).symm
end torus

section chan
variable [Fintype D] [Fintype U]

/-- The mixed channel. `chan B = mchan B B` by `rfl`. -/
def mchan (B : Ten L D R U) (C : Ten L' D R' U) : Matrix (L × L') (R × R') ℝ :=
  of fun l r => ∑ d, ∑ u, B l.1 d r.1 u * C l.2 d r.2 u

theorem mchan_eq_sum (B : Ten L D R U) (C : Ten L' D R' U) :
    mchan B C = ∑ d, ∑ u, slice B d u ⊗ₖ slice C d u := by
  ext; simp only [Matrix.sum_apply]; /-> i✝ : L × L';  j✝ : R × R'  ⊢ mchan B C i✝ j✝ = ∑ x, ∑ c, kroneckerMap (fun x1 x2 => x1 * x2) (slice B x c) (slice C x c) i✝ j✝ -/ rfl

theorem chan_eq_sum (B : Ten L D R U) : chan B = ∑ d, ∑ u, slice B d u ⊗ₖ slice B d u := mchan_eq_sum B B

theorem chan_flipH (B : Ten L D R U) : chan (flipH B) = (chan B)ᵀ := rfl

theorem chan_flipV (B : Ten L D R U) : chan (flipV B) = chan B := by ext; /-> i✝ : L × L;  j✝ : R × R  ⊢ chan (flipV B) i✝ j✝ = chan B i✝ j✝ -/ exact Finset.sum_comm

theorem chan_conjH [Fintype L] [Fintype R] (g : Matrix L' L ℝ) (B : Ten L D R U) (h : Matrix R R' ℝ) :
    chan (conjH g B h) = g ⊗ₖ g * chan B * h ⊗ₖ h := by
  simp only [chan_eq_sum, Matrix.mul_sum, Matrix.sum_mul, ← mul_kronecker_mul]; /-> ⊢ ∑ d, ∑ u, kroneckerMap (fun x1 x2 => x1 * x2) (slice (conjH g B h) d u) (slice (conjH g B h) d u) = ∑ x, ∑ x_1, kroneckerMap (fun x1 x2 => x1 * x2) (g * slice B x x_1 * h) (g * slice B x x_1 * h) -/ rfl

theorem ip_ring [Fintype H] [DecidableEq H] [Fintype L] [DecidableEq L] {n : ℕ} (hn : 0 < n)
    (s : Fin n → Ten H D H U) (t : Fin n → Ten L D L U) :
    ip (ring s) (ring t) = (List.ofFn fun i => mchan (s i) (t i)).prod.trace := by
  simp only [trace_prod_ofFn hn, ring, mchan, of_apply, Fintype.prod_sum, ip, Finset.sum_mul_sum]
  --> ⊢ ∑ x, ∑ j, ∑ i, ∑ j_1, (∏ i_1, s i_1 (i i_1) (x i_1) (i ((finRotate n) i_1)) (j i_1)) * ∏ i, t i (j_1 i) (x i) (j_1 ((finRotate n) i)) (j i) = ∑ h, ∑ x, ∑ x_1, ∏ i, s i (h i).1 (x i) (h ((finRotate n) i)).1 (x_1 i) * t i (h i).2 (x i) (h ((finRotate n) i)).2 (x_1 i)
  conv_rhs => rw [Finset.sum_comm]; enter [2, d]; rw [Finset.sum_comm]
  --> ⊢ … = ∑ d, ∑ y, ∑ x, ∏ i, s i (x i).1 (d i) (x ((finRotate n) i)).1 (y i) * t i (x i).2 (d i) (x ((finRotate n) i)).2 (y i)
  refine Finset.sum_congr rfl fun d _ => Finset.sum_congr rfl fun u _ => ?_
  --> d : Fin n → D;  x✝¹ : d ∈ Finset.univ;  u : Fin n → U;  x✝ : u ∈ Finset.univ
  --> ⊢ ∑ i, ∑ j, (∏ i_1, s i_1 (i i_1) (d i_1) (i ((finRotate n) i_1)) (u i_1)) * ∏ i, t i (j i) (d i) (j ((finRotate n) i)) (u i) = ∑ x, ∏ i, s i (x i).1 (d i) (x ((finRotate n) i)).1 (u i) * t i (x i).2 (d i) (x ((finRotate n) i)).2 (u i)
  rw [← Fintype.sum_prod_type']
  --> ⊢ ∑ x, (∏ i, s i (x.1 i) (d i) (x.1 ((finRotate n) i)) (u i)) * ∏ i, t i (x.2 i) (d i) (x.2 ((finRotate n) i)) (u i) = …
  exact Fintype.sum_equiv (Equiv.arrowProdEquivProdArrow _ (fun _ => H) fun _ => L).symm _ _
    fun _ => Finset.prod_mul_distrib.symm

theorem hs2_ring [Fintype H] [DecidableEq H] {n : ℕ} (hn : 0 < n) (t : Fin n → Ten H D H U) :
    hs2 (ring t) = (List.ofFn fun i => chan (t i)).prod.trace := (ip_self _).symm.trans (ip_ring hn t t)

theorem hs2_ring_const [Fintype H] [DecidableEq H] {n : ℕ} (hn : 0 < n) (B : Ten H D H U) :
    hs2 (ring fun _ : Fin n => B) = (chan B ^ n).trace := by
  rw [hs2_ring hn, List.ofFn_const, List.prod_replicate]

theorem hs_prod_le [Fintype H] [DecidableEq H] (A : Matrix H H ℝ) (s : List (Matrix H H ℝ)) :
    hs (A :: s).prod ≤ ((A :: s).map hs).prod := by
  induction s generalizing A with
  --> ⊢ hs [A].prod ≤ (List.map hs [A]).prod
  | nil => simp
  --> B : Matrix H H ℝ;  ih : ∀ (A : Matrix H H ℝ), hs (A :: s).prod ≤ (List.map hs (A :: s)).prod
  --> ⊢ hs (A :: B :: s).prod ≤ (List.map hs (A :: B :: s)).prod
  | cons B s ih => exact hs_mul_le' le_rfl (ih B)

theorem abs_trace_prod_le [Fintype H] [DecidableEq H] :
    ∀ s : List (Matrix H H ℝ), 2 ≤ s.length → |s.prod.trace| ≤ (s.map hs).prod
  | _ :: B :: s, _ => abs_trace_mul_le' le_rfl (hs_prod_le B s)

/-- Hoelder's inequality for rings. -/
theorem hs2_ring_le [Fintype H] {n : ℕ} (hn : 2 ≤ n) (t : Fin n → Ten H D H U) :
    hs2 (ring t) ≤ ∏ i, hs (chan (t i)) := by
  classical
  rw [hs2_ring (by omega)]
  --> ⊢ (List.ofFn fun i => chan (t i)).prod.trace ≤ ∏ i, hs (chan (t i))
  refine (le_of_abs_le (abs_trace_prod_le _ (by simpa))).trans_eq ?_
  --> ⊢ (List.map hs (List.ofFn fun i => chan (t i))).prod = ∏ i, hs (chan (t i))
  rw [List.map_ofFn, List.prod_ofFn]; /-> ⊢ ∏ i, (hs ∘ fun i => chan (t i)) i = ∏ i, hs (chan (t i)) -/ rfl
end chan

theorem piK_mul [Fintype H] {n : ℕ} (g : Fin n → Matrix L H ℝ) (h : Fin n → Matrix H R ℝ) :
    piK g * piK h = piK fun i => g i * h i := by
  ext; /-> i✝ : Fin n → L;  j✝ : Fin n → R  ⊢ (piK g * piK h) i✝ j✝ = piK (fun i => g i * h i) i✝ j✝ -/ simp only [piK, of_apply, mul_apply, Fintype.prod_sum, Finset.prod_mul_distrib]

theorem piK_one [DecidableEq H] {n : ℕ} : piK (fun _ : Fin n => (1 : Matrix H H ℝ)) = 1 := by
  ext; /-> i✝ j✝ : Fin n → H  ⊢ piK (fun x => 1) i✝ j✝ = 1 i✝ j✝ -/ simp only [piK, of_apply, one_apply, Fintype.prod_boole, ← funext_iff]

theorem ring_eq_sum_piK [Fintype H] {n : ℕ} (t : Fin n → Ten H D H U) :
    ring t = ∑ h : Fin n → H, piK fun i => slice (rot (t i)) (h i) (h (finRotate n i)) := by
  ext; rw [Matrix.sum_apply]; /-> i✝ : Fin n → D;  j✝ : Fin n → U  ⊢ ring t i✝ j✝ = ∑ c, piK (fun i => slice (rot (t i)) (c i) (c ((finRotate n) i))) i✝ j✝ -/ rfl

/-- Matrices on the open legs of a ring. -/
theorem piK_mul_ring_mul [Fintype H] [Fintype L] [Fintype R] {n : ℕ} (g : Fin n → Matrix L' L ℝ)
    (t : Fin n → Ten H L H R) (h : Fin n → Matrix R R' ℝ) :
    piK g * ring t * piK h = ring fun i => rot (conjH (g i) (rot (t i)) (h i)) := by
  simp only [ring_eq_sum_piK, Matrix.mul_sum, Matrix.sum_mul, piK_mul]; /-> ⊢ (∑ x, piK fun i => g i * slice (rot (t i)) (x i) (x ((finRotate n) i)) * h i) = ∑ h_1, piK fun i => slice (rot (rot (conjH (g i) (rot (t i)) (h i)))) (h_1 i) (h_1 ((finRotate n) i)) -/ rfl

theorem colM_conjH [Fintype V] [Fintype L] [Fintype R] (g : Matrix L' L ℝ) (B : Ten L V R V)
    (h : Matrix R R' ℝ) (m : ℕ) :
    colM (conjH g B h) m = (piK fun _ : Fin m => g) * colM B m * piK fun _ : Fin m => h :=
  (piK_mul_ring_mul (fun _ => g) (fun _ => rot B) fun _ => h).symm

end
end TN
end

section -- Big.Basic
/-! Families of matrices, their channels, and domination of quadratic forms. -/
namespace Big
open TN Matrix
open scoped Kronecker
noncomputable section
variable {σ σ' ι ι' k k' m m' n n' : Type} [Fintype σ] [Fintype σ'] [Fintype ι] [Fintype ι'] [Fintype k] [Fintype k']
  [Fintype m] [Fintype m'] [Fintype n] [Fintype n']

def tp (M : σ → Matrix m n ℝ) (w : σ) : Matrix n m ℝ := (M w)ᵀ
def mix (g : Matrix σ' σ ℝ) (M : σ → Matrix m n ℝ) (w : σ') : Matrix m n ℝ := ∑ s, g w s • M s
/-- The matrices `M w * x` side by side. -/
def app (M : σ → Matrix m n ℝ) (x : Matrix n ι ℝ) : Matrix m (σ × ι) ℝ := of fun i p => (M p.1 * x) i p.2
/-- The matrices `U * M w` on top of each other. -/
def lapp (U : Matrix ι m ℝ) (M : σ → Matrix m n ℝ) : Matrix (σ × ι) n ℝ := of fun p => (U * M p.1) p.2

def ch (M : σ → Matrix m n ℝ) (M' : σ → Matrix m' n' ℝ) : Matrix n n' ℝ →ₗ[ℝ] Matrix m m' ℝ where
  toFun ψ := ∑ w, M w * ψ * (M' w)ᵀ
  map_add' _ _ := by simp only [Matrix.mul_add, Matrix.add_mul, Finset.sum_add_distrib]
  map_smul' _ _ := by simp only [Matrix.mul_smul, Matrix.smul_mul, Finset.smul_sum, RingHom.id_apply]

/-- The matrix of `ch M M'`. -/
def kr (M : σ → Matrix m n ℝ) (M' : σ → Matrix m' n' ℝ) : Matrix (m × m') (n × n') ℝ := ∑ w, M w ⊗ₖ M' w

def qf (P : Matrix n n ℝ) (v : n → ℝ) : ℝ := v ⬝ᵥ P *ᵥ v

theorem ip_mul_left (A : Matrix k m ℝ) (X : Matrix m n ℝ) (Y) : ip (A * X) Y = ip X (Aᵀ * Y) := by
  rw [ip_eq_trace, ip_eq_trace, transpose_mul, Matrix.mul_assoc, trace_mul_comm, Matrix.mul_assoc]; /-> ⊢ (X * (Yᵀ * A)).trace = (X * (Yᵀ * Aᵀᵀ)).trace -/ rfl
theorem ip_mul_right (X : Matrix k m ℝ) (A : Matrix m n ℝ) (Y) : ip (X * A) Y = ip X (Y * Aᵀ) := by
  rw [ip_eq_trace, ip_eq_trace, transpose_mul, Matrix.mul_assoc]; /-> ⊢ (X * (A * Yᵀ)).trace = (X * (Aᵀᵀ * Yᵀ)).trace -/ rfl
theorem ip_sum (X : Matrix m n ℝ) (Y : σ → Matrix m n ℝ) : ip X (∑ w, Y w) = ∑ w, ip X (Y w) := by
  simp only [ip_eq_trace, transpose_sum, Matrix.mul_sum, trace_sum]
theorem ip_conj (A : Matrix k m ℝ) (X : Matrix m n ℝ) (B : Matrix k' n ℝ) (Y) :
    ip (A * X * Bᵀ) Y = ip X (Aᵀ * Y * B) := by rw [ip_mul_right, ip_mul_left, Matrix.mul_assoc]; /-> ⊢ ip X (Aᵀ * (Y * Bᵀᵀ)) = ip X (Aᵀ * (Y * B)) -/ rfl
theorem ip_le (A B : Matrix m n ℝ) : ip A B ≤ hs A * hs B := le_of_abs_le (abs_ip_le A B)
theorem hs2_le {A : Matrix m n ℝ} {c : ℝ} (h : hs A ≤ c) : hs2 A ≤ c ^ 2 := (hs_le_iff ((hs_nonneg A).trans h)).1 h
theorem hs2_fromRows (A : Matrix m n ℝ) (B : Matrix k n ℝ) : hs2 (fromRows A B) = hs2 A + hs2 B := Fintype.sum_sum_type _
theorem hs2_fromCols (A : Matrix n m ℝ) (B : Matrix n k ℝ) : hs2 (fromCols A B) = hs2 A + hs2 B := by
  rw [← hs2_transpose, transpose_fromCols, hs2_fromRows, hs2_transpose, hs2_transpose]
theorem hs2_row (v : n → ℝ) : hs2 (of fun _ : Unit => v) = vn v ^ 2 := by rw [vn_sq, dot_self_eq]; /-> ⊢ hs2 (of fun x => v) = ∑ i, v i ^ 2 -/ exact Fintype.sum_unique _

section
variable (M : σ → Matrix m n ℝ) (M' : σ → Matrix m' n' ℝ)
@[simp] theorem tp_tp : tp (tp M) = M := rfl
theorem ch_apply (ψ) : ch M M' ψ = ∑ w, M w * ψ * (M' w)ᵀ := rfl
theorem ch_tp (L) : ch (tp M) (tp M') L = ∑ w, (M w)ᵀ * L * M' w := rfl

theorem ip_ch (L ψ) : ip L (ch M M' ψ) = ip (ch (tp M) (tp M') L) ψ := by
  rw [ip_comm _ ψ, ch_tp, ch_apply, ip_sum, ip_sum]
  --> ⊢ ∑ w, ip L (M w * ψ * (M' w)ᵀ) = ∑ w, ip ψ ((M w)ᵀ * L * M' w)
  simp only [ip_comm L, ip_conj]

theorem kr_mulVec (ψ) : kr M M' *ᵥ flat ψ = flat (ch M M' ψ) := by
  ext p; /-> p : m × m'  ⊢ (kr M M' *ᵥ flat ψ) p = flat ((ch M M') ψ) p -/ simp only [kr, sum_mulVec, kron_mulVec_flat, ch_apply, Finset.sum_apply, flat, Matrix.sum_apply]

theorem app_mul_app (x : Matrix n ι ℝ) (x' : Matrix n' ι ℝ) : app M x * (app M' x')ᵀ = ch M M' (x * x'ᵀ) := by
  trans ∑ w, M w * x * (M' w * x')ᵀ
  --> ⊢ app M x * (app M' x')ᵀ = ∑ w, M w * x * (M' w * x')ᵀ
  · ext i j; rw [mul_apply, Fintype.sum_prod_type, Matrix.sum_apply]; /-> i : m;  j : m'  ⊢ ∑ x_1, ∑ y, app M x i (x_1, y) * (app M' x')ᵀ (x_1, y) j = ∑ c, (M c * x * (M' c * x')ᵀ) i j -/ rfl
  --> ⊢ ∑ w, M w * x * (M' w * x')ᵀ = (ch M M') (x * x'ᵀ)
  · simp only [ch_apply, transpose_mul, Matrix.mul_assoc]

theorem lapp_eq (U : Matrix ι m ℝ) : lapp U M = (app (tp M) Uᵀ)ᵀ := by
  simp only [app, tp, ← transpose_mul]; /-> ⊢ lapp U M = (of fun i p => (U * M p.1)ᵀ i p.2)ᵀ -/ rfl

theorem lapp_mul_lapp (U : Matrix ι m ℝ) (U' : Matrix ι m' ℝ) :
    (lapp U M)ᵀ * lapp U' M' = ch (tp M) (tp M') (Uᵀ * U') := by
  rw [lapp_eq, lapp_eq]; /-> ⊢ (app (tp M) Uᵀ)ᵀᵀ * (app (tp M') U'ᵀ)ᵀ = (ch (tp M) (tp M')) (Uᵀ * U') -/ exact app_mul_app ..

theorem mul_app (U : Matrix k m ℝ) (x : Matrix n ι ℝ) : U * app M x = of fun i p => (U * (M p.1 * x)) i p.2 := rfl

theorem lapp_mul (U : Matrix k m ℝ) (x : Matrix n ι ℝ) : lapp U M * x = lapp U fun w => M w * x := by
  simp only [lapp, ← Matrix.mul_assoc]; /-> ⊢ (of fun p => (U * M p.1) p.2) * x = of fun p => (U * M p.1 * x) p.2 -/ rfl

theorem hs2_app (U : Matrix k m ℝ) (x : Matrix n ι ℝ) : hs2 (U * app M x) = ∑ w, hs2 (U * (M w * x)) := by
  simp only [hs2, Fintype.sum_prod_type]; /-> ⊢ ∑ x_1, ∑ x_2, ∑ y, (U * app M x) x_1 (x_2, y) ^ 2 = ∑ w, ∑ i, ∑ j, (U * (M w * x)) i j ^ 2 -/ exact Finset.sum_comm

theorem ip_lapp (M' : σ → Matrix m' n ℝ) (U : Matrix k m ℝ) (U' : Matrix k m' ℝ) :
    ip (lapp U M) (lapp U' M') = ∑ w, ip (U * M w) (U' * M' w) := Fintype.sum_prod_type _

theorem hs2_lapp (U : Matrix k m ℝ) : hs2 (lapp U M) = ∑ w, hs2 (U * M w) := Fintype.sum_prod_type _

theorem hs_lapp (U : Matrix k m ℝ) (x : Matrix n ι ℝ) : hs (lapp U M * x) = hs (U * app M x) := by
  rw [hs, hs, lapp_mul, hs2_lapp, hs2_app]

theorem sum_hs_mul (U : Matrix k m ℝ) (x : Matrix n ι ℝ) (U' : Matrix k' m' ℝ) (x' : Matrix n' ι' ℝ) :
    ∑ w, hs (U * (M w * x)) * hs (U' * (M' w * x')) ≤ hs (U * app M x) * hs (U' * app M' x') := by
  simp only [hs, hs2_app]
  --> ⊢ ∑ w, √(hs2 (U * (M w * x))) * √(hs2 (U' * (M' w * x'))) ≤ √(∑ w, hs2 (U * (M w * x))) * √(∑ w, hs2 (U' * (M' w * x')))
  exact Real.sum_sqrt_mul_sqrt_le _ (fun _ => hs2_nonneg _) fun _ => hs2_nonneg _
end

section qf
variable (P Q : Matrix n n ℝ) (v : n → ℝ)
theorem qf_add : qf (P + Q) v = qf P v + qf Q v := by simp only [qf, add_mulVec, dotProduct_add]
theorem qf_sub : qf (P - Q) v = qf P v - qf Q v := by simp only [qf, sub_mulVec, dotProduct_sub]
theorem qf_smul (c : ℝ) : qf (c • P) v = c * qf P v := by simp only [qf, smul_mulVec, dotProduct_smul, smul_eq_mul]
theorem qf_conj (A : Matrix n m ℝ) (v) : qf (Aᵀ * P * A) v = qf P (A *ᵥ v) := by
  rw [qf, ← mulVec_mulVec, ← mulVec_mulVec, dotProduct_mulVec, vecMul_transpose, qf]
theorem qf_gram (A : Matrix m n ℝ) : qf (Aᵀ * A) v = vn (A *ᵥ v) ^ 2 := by
  rw [qf, ← mulVec_mulVec, dotProduct_mulVec, vecMul_transpose, vn_sq]
theorem qf_outer (l : n → ℝ) : qf (vecMulVec l l) v = (l ⬝ᵥ v) ^ 2 := by
  rw [qf, vecMulVec_mulVec', dotProduct_smul, dotProduct_comm v, sq]; /-> ⊢ (l ⬝ᵥ v) • (l ⬝ᵥ v) = l ⬝ᵥ v * l ⬝ᵥ v -/ rfl
theorem qf_ch (M : σ → Matrix n m ℝ) (v) : qf (ch (tp M) (tp M) P) v = ∑ w, qf P (M w *ᵥ v) := by
  simp only [← qf_conj]; /-> ⊢ qf ((ch (tp M) (tp M)) P) v = ∑ x, qf ((M x)ᵀ * P * M x) v -/ simp only [qf, ch_tp, sum_mulVec, dotProduct_sum]

theorem qf_le [DecidableEq n] {P : Matrix n n ℝ} {S T : Matrix k n ℝ} {c : ℝ} (h : OpLe (S * P * Sᵀ) c) (e : Sᵀ * T = 1) (v) :
    qf P v ≤ c * vn (T *ᵥ v) ^ 2 := by
  have := qf_conj P Sᵀ (T *ᵥ v)
  --> this : qf (Sᵀᵀ * P * Sᵀ) (T *ᵥ v) = qf P (Sᵀ *ᵥ T *ᵥ v)
  rw [mulVec_mulVec, e, one_mulVec] at this
  --> this : qf (Sᵀᵀ * P * Sᵀ) (T *ᵥ v) = qf P v
  rw [← this, sq, ← mul_assoc]
  --> ⊢ qf (Sᵀᵀ * P * Sᵀ) (T *ᵥ v) ≤ c * vn (T *ᵥ v) * vn (T *ᵥ v)
  exact le_of_abs_le (h.abs_dot _ _)
end qf

theorem hs2_mul (A : Matrix k n ℝ) (x : Matrix n ι ℝ) : hs2 (A * x) = ∑ j, vn (A *ᵥ xᵀ j) ^ 2 := by
  simp only [vn_sq, dot_self_eq]; /-> ⊢ hs2 (A * x) = ∑ x_1, ∑ i, (A *ᵥ xᵀ x_1) i ^ 2 -/ exact Finset.sum_comm

/-- `|A M v| ≤ o |B v|`. -/
def Dom (M : σ → Matrix m n ℝ) (A : Matrix k m ℝ) (o : ℝ) (B : Matrix k' n ℝ) : Prop :=
  0 ≤ o ∧ ∀ v, ∑ w, vn (A *ᵥ M w *ᵥ v) ^ 2 ≤ o ^ 2 * vn (B *ᵥ v) ^ 2

variable {M : σ → Matrix m n ℝ} {A : Matrix k m ℝ} {B : Matrix k' n ℝ} {o : ℝ}

theorem Dom.hs_le (h : Dom M A o B) (x : Matrix n ι ℝ) : hs (A * app M x) ≤ o * hs (B * x) := by
  rw [hs_le_iff (mul_nonneg h.1 (hs_nonneg _)), mul_pow, hs_sq, hs2_app]
  --> ⊢ ∑ w, hs2 (A * (M w * x)) ≤ o ^ 2 * hs2 (B * x)
  simp only [hs2_mul]
  --> ⊢ ∑ x_1, ∑ j, vn (A *ᵥ (M x_1 * x)ᵀ j) ^ 2 ≤ o ^ 2 * ∑ j, vn (B *ᵥ xᵀ j) ^ 2
  rw [Finset.sum_comm, Finset.mul_sum]
  --> ⊢ ∑ y, ∑ x_1, vn (A *ᵥ (M x_1 * x)ᵀ y) ^ 2 ≤ ∑ i, o ^ 2 * vn (B *ᵥ xᵀ i) ^ 2
  exact Finset.sum_le_sum fun j _ => h.2 (xᵀ j)

theorem Dom.mix {Ω : Matrix σ' σ ℝ} (h : Dom M A 1 B) (k : OpLe Ω o) : Dom (mix Ω M) A o B := ⟨k.1, fun v => by
  --> ⊢ ∑ w, vn (A *ᵥ Big.mix Ω M w *ᵥ v) ^ 2 ≤ o ^ 2 * vn (B *ᵥ v) ^ 2
  have a := h.2 v
  --> a : ∑ w, vn (A *ᵥ M w *ᵥ v) ^ 2 ≤ 1 ^ 2 * vn (B *ᵥ v) ^ 2
  rw [one_pow, one_mul] at a
  --> a : ∑ w, vn (A *ᵥ M w *ᵥ v) ^ 2 ≤ vn (B *ᵥ v) ^ 2
  grw [← a]
  --> ⊢ ∑ w, vn (A *ᵥ Big.mix Ω M w *ᵥ v) ^ 2 ≤ o ^ 2 * ∑ w, vn (A *ᵥ M w *ᵥ v) ^ 2
  simp only [Big.mix, sum_mulVec, mulVec_sum, smul_mulVec, mulVec_smul, vn_sq, dot_self_eq, Finset.sum_apply]
  --> ⊢ ∑ x, ∑ x_1, (∑ c, (Ω x c • A *ᵥ M c *ᵥ v) x_1) ^ 2 ≤ o ^ 2 * ∑ x, ∑ i, (A *ᵥ M x *ᵥ v) i ^ 2
  rw [Finset.sum_comm, Finset.sum_comm (s := .univ (α := σ)), Finset.mul_sum]
  --> ⊢ ∑ y, ∑ x, (∑ c, (Ω x c • A *ᵥ M c *ᵥ v) y) ^ 2 ≤ ∑ i, o ^ 2 * ∑ x, (A *ᵥ M x *ᵥ v) i ^ 2
  exact Finset.sum_le_sum fun i _ => k.2 _⟩

theorem hs_mono {A : Matrix k n ℝ} (h : ∀ v, vn (A *ᵥ v) ^ 2 ≤ vn (B *ᵥ v) ^ 2) (x : Matrix n ι ℝ) :
    hs (A * x) ≤ hs (B * x) := by
  simp only [hs, hs2_mul]; /-> ⊢ √(∑ j, vn (A *ᵥ xᵀ j) ^ 2) ≤ √(∑ j, vn (B *ᵥ xᵀ j) ^ 2) -/ exact Real.sqrt_le_sqrt (Finset.sum_le_sum fun _ _ => h _)

end
end Big
end

section -- Big.Mix
/-! A map that contracts a norm on the kernel of an approximate left eigenvector has a spectral gap. -/
namespace Big
open TN Matrix

section
variable {E : Type} [AddCommGroup E] [Module ℝ E] {N : Seminorm ℝ E} {Φ : Module.End ℝ E} {L : E →ₗ[ℝ] ℝ} {v : E}
  {lam μ K B ε : ℝ}

/-- The eigenvalue `lam` is simple, and the rest of the spectrum is at most `μ`. -/
structure Mixing (N : Seminorm ℝ E) (Φ : Module.End ℝ E) (L : E →ₗ[ℝ] ℝ) (v : E) (lam μ K : ℝ) : Prop where
  one : L v = 1
  eig : Φ v = lam • v
  pos : 0 < μ
  le : ∀ ψ, N (ψ - L ψ • v) ≤ K * N ψ
  con : ∀ ψ, L ψ = 0 → N (Φ ψ) + N (L (Φ ψ) • v) ≤ μ * N ψ

theorem exists_fix [Module.Finite ℝ E] (hN : ∀ x, N x = 0 → x = 0) {f : E → E} (h0 : 0 ≤ μ) (h1 : μ < 1)
    {s : Set E} (e : s = {x | L x = 1 ∧ N x ≤ B}) (hv : v ∈ s) (hf : Set.MapsTo f s s)
    (h : ∀ x ∈ s, ∀ y ∈ s, N (f x - f y) ≤ μ * N (x - y)) : ∃ x ∈ s, f x = x := by
  let _ := AddGroupNorm.toNormedAddCommGroup ⟨N.toAddGroupSeminorm, hN⟩
  let _ : NormedSpace ℝ E := ⟨fun c x => (map_smul_eq_mul N c x).le⟩
  have := FiniteDimensional.complete ℝ E
  --> this : CompleteSpace E
  have c : IsClosed s := e ▸ (isClosed_eq L.continuous_of_finiteDimensional continuous_const).inter
    (isClosed_le continuous_norm continuous_const)
  obtain ⟨x, a, b, -⟩ := ContractingWith.exists_fixedPoint' (K := ⟨μ, h0⟩) c.isComplete hf
    ⟨h1, .of_dist_le_mul fun x y => by simp only [Subtype.dist_eq, dist_eq_norm]; exact h x x.2 y y.2⟩ hv (edist_ne_top _ _)
  --> x : E;  a : x ∈ s;  b : Function.IsFixedPt f x
  exact ⟨x, a, b⟩

theorem exists_mixing [Module.Finite ℝ E] (hN : ∀ x, N x = 0 → x = 0) (h0 : 0 < μ) (hε : 0 ≤ ε) (hμ : μ < lam - B * ε)
    (h1 : ∀ ψ, N (Φ ψ) ≤ (μ - B * ε) * N ψ + B * (lam - μ) * |L ψ|) (hB : B * ε ≤ μ)
    (h2 : ∀ ψ, |L (Φ ψ) - lam * L ψ| ≤ ε * N ψ) (h3 : ∀ ψ, N ψ + |L ψ| * B ≤ K * N ψ) (h4 : L v = 1 ∧ N v ≤ B) :
    ∃ v l, |l - lam| ≤ B * ε ∧ Mixing N Φ L v l μ K ∧ ∀ ψ, L ψ = 0 → N (L (Φ ψ) • v) ≤ B * ε * N ψ := by
  have B0 := (apply_nonneg N v).trans h4.2
  --> B0 : 0 ≤ B
  have a x (h : L x = 1 ∧ N x ≤ B) : |L (Φ x) - lam| ≤ B * ε := by
    grw [← h.2, mul_comm, ← h2, h.1, mul_one]
  have b x (h : L x = 1 ∧ N x ≤ B) : lam - B * ε ≤ L (Φ x) := by linarith only [(abs_le.1 (a x h)).1]
  have p := h0.trans hμ
  --> p : 0 < lam - B * ε
  have q x h := p.trans_le (b x h)
  --> q : ∀ (x : E), L x = 1 ∧ N x ≤ B → 0 < L (Φ x)
  have f x (h : L x = 1 ∧ N x ≤ B) : L ((L (Φ x))⁻¹ • Φ x) = 1 ∧ N ((L (Φ x))⁻¹ • Φ x) ≤ B := by
    rw [map_smul, map_smul_eq_mul, norm_inv, Real.norm_of_nonneg (q x h).le, inv_mul_le_iff₀ (q x h)]
    --> ⊢ (L (Φ x))⁻¹ • L (Φ x) = 1 ∧ N (Φ x) ≤ L (Φ x) * B
    refine ⟨inv_mul_cancel₀ (q x h).ne', ?_⟩
    --> ⊢ N (Φ x) ≤ L (Φ x) * B
    have := sub_nonneg.2 hB
    --> this : 0 ≤ μ - B * ε
    grw [h1, h.2, ← b x h, h.1, abs_one]; /-> ⊢ (μ - B * ε) * B + B * (lam - μ) * 1 ≤ (lam - B * ε) * B -/ exact le_of_eq (by ring)
  have d x (h : N x ≤ B) ψ (e : L ψ = 0) : N (L (Φ ψ) • x) ≤ B * ε * N ψ := by
    have := h2 ψ
    --> this : |L (Φ ψ) - lam * L ψ| ≤ ε * N ψ
    rw [e, mul_zero, sub_zero] at this
    --> this : |L (Φ ψ)| ≤ ε * N ψ
    grw [map_smul_eq_mul, h, Real.norm_eq_abs, this, mul_rotate B]
  have c x (h : N x ≤ B) ψ (e : L ψ = 0) : N (Φ ψ) + N (L (Φ ψ) • x) ≤ μ * N ψ := by
    grw [h1, d x h ψ e, e, abs_zero]; /-> ⊢ (μ - B * ε) * N ψ + B * (lam - μ) * 0 + B * ε * N ψ ≤ μ * N ψ -/ exact le_of_eq (by ring)
  obtain ⟨x, h, e⟩ := exists_fix hN (div_pos h0 p).le ((div_lt_one p).2 hμ) rfl h4 f fun x hx y hy => by
    --> x : E;  hx : x ∈ {x | L x = 1 ∧ N x ≤ B};  y : E;  hy : y ∈ {x | L x = 1 ∧ N x ≤ B}
    --> ⊢ N ((L (Φ x))⁻¹ • Φ x - (L (Φ y))⁻¹ • Φ y) ≤ μ / (lam - B * ε) * N (x - y)
    rw [div_mul_eq_mul_div, le_div_iff₀' p]
    --> ⊢ (lam - B * ε) * N ((L (Φ x))⁻¹ • Φ x - (L (Φ y))⁻¹ • Φ y) ≤ μ * N (x - y)
    grw [← c _ (f y hy).2 _ (by rw [map_sub, hx.1, hy.1, sub_self]), ← map_sub_le_add, b x hx]
    --> ⊢ L (Φ x) * N ((L (Φ x))⁻¹ • Φ x - (L (Φ y))⁻¹ • Φ y) ≤ N (Φ (x - y) - L (Φ (x - y)) • (L (Φ y))⁻¹ • Φ y)
    nth_rw 1 [← Real.norm_of_nonneg (q x hx).le, ← map_smul_eq_mul]
    --> ⊢ N (L (Φ x) • ((L (Φ x))⁻¹ • Φ x - (L (Φ y))⁻¹ • Φ y)) ≤ N (Φ (x - y) - L (Φ (x - y)) • (L (Φ y))⁻¹ • Φ y)
    simp only [map_sub, smul_sub, sub_smul, smul_inv_smul₀ (q x hx).ne', smul_inv_smul₀ (q y hy).ne',
      sub_sub_sub_cancel_right, le_refl]
  --> x : E;  h : x ∈ {x | L x = 1 ∧ N x ≤ B};  e : (L (Φ x))⁻¹ • Φ x = x
  refine ⟨x, _, a x h, ⟨h.1, (inv_smul_eq_iff₀ (q x h).ne').1 e, h0, fun ψ => ?_, c x h.2⟩, d x h.2⟩
  --> ψ : E  ⊢ N (ψ - L ψ • x) ≤ K * N ψ
  grw [map_sub_le_add, map_smul_eq_mul, h.2]; /-> ⊢ N ψ + ‖L ψ‖ * B ≤ K * N ψ -/ exact h3 ψ

theorem pow_eig (h : Φ v = lam • v) (j : ℕ) : (Φ ^ j) v = lam ^ j • v := by
  induction j <;> simp [*, pow_succ, smul_smul, mul_comm]

namespace Mixing
variable (h : Mixing N Φ L v lam μ K)
include h

theorem con' (ψ) : N (Φ (ψ - L ψ • v)) + N (L (Φ (ψ - L ψ • v)) • v) ≤ μ * N (ψ - L ψ • v) :=
  h.con _ (by simp [h.one])

theorem step (ψ) : N (Φ ψ - L (Φ ψ) • v) ≤ μ * N (ψ - L ψ • v) := by
  grw [← h.con', ← map_sub_le_add]
  --> ⊢ N (Φ ψ - L (Φ ψ) • v) ≤ N (Φ (ψ - L ψ • v) - L (Φ (ψ - L ψ • v)) • v)
  refine (congrArg N ?_).le
  --> ⊢ Φ ψ - L (Φ ψ) • v = Φ (ψ - L ψ • v) - L (Φ (ψ - L ψ • v)) • v
  simp only [map_sub, map_smul, h.eig, h.one, smul_eq_mul]; /-> ⊢ Φ ψ - L (Φ ψ) • v = Φ ψ - L ψ • lam • v - (L (Φ ψ) - L ψ * (lam * 1)) • v -/ module

theorem pow (ψ) (j : ℕ) : N ((Φ ^ j) ψ - L ((Φ ^ j) ψ) • v) ≤ K * N ψ * μ ^ j := by
  have := h.pos
  --> this : 0 < μ
  induction j with
  --> ⊢ N ((Φ ^ 0) ψ - L ((Φ ^ 0) ψ) • v) ≤ K * N ψ * μ ^ 0
  | zero => simpa using h.le ψ
  --> ih : N ((Φ ^ j) ψ - L ((Φ ^ j) ψ) • v) ≤ K * N ψ * μ ^ j
  --> ⊢ N ((Φ ^ (j + 1)) ψ - L ((Φ ^ (j + 1)) ψ) • v) ≤ K * N ψ * μ ^ (j + 1)
  | succ j ih => grw [pow_succ', Module.End.mul_apply, h.step, ih]; /-> ⊢ μ * (K * N ψ * μ ^ j) ≤ K * N ψ * μ ^ (j + 1) -/ exact le_of_eq (by ring)

theorem diff (hl : 0 ≤ lam) (ψ) : N (Φ ψ - lam • ψ) ≤ (μ + lam) * N (ψ - L ψ • v) := by
  have e : Φ ψ - lam • ψ = Φ (ψ - L ψ • v) - lam • (ψ - L ψ • v) := by rw [map_sub, map_smul, h.eig]; /-> ⊢ Φ ψ - lam • ψ = Φ ψ - L ψ • lam • v - lam • (ψ - L ψ • v) -/ module
  grw [e, map_sub_le_add N (Φ _), map_smul_eq_mul, Real.norm_of_nonneg hl, add_mul, ← h.con']
  --> ⊢ N (Φ (ψ - L ψ • v)) + lam * N (ψ - L ψ • v) ≤ N (Φ (ψ - L ψ • v)) + N (L (Φ (ψ - L ψ • v)) • v) + lam * N (ψ - L ψ • v)
  simp only [add_le_add_iff_right, le_add_iff_nonneg_right, apply_nonneg]

theorem res (ψ) {t : ℝ} (ht : 0 ≤ t) : (t - μ) * N (ψ - L ψ • v) ≤ K * N (Φ ψ - t • ψ) := by
  have e : t • (ψ - L ψ • v) = Φ ψ - L (Φ ψ) • v - (Φ ψ - t • ψ - L (Φ ψ - t • ψ) • v) := by
    rw [map_sub, map_smul, smul_eq_mul]; /-> ⊢ t • (ψ - L ψ • v) = Φ ψ - L (Φ ψ) • v - (Φ ψ - t • ψ - (L (Φ ψ) - t * L ψ) • v) -/ module
  have := (congrArg N e).trans_le (map_sub_le_add N _ _)
  --> this : N (t • (ψ - L ψ • v)) ≤ N (Φ ψ - L (Φ ψ) • v) + N (Φ ψ - t • ψ - L (Φ ψ - t • ψ) • v)
  rw [map_smul_eq_mul, Real.norm_of_nonneg ht] at this
  --> this : t * N (ψ - L ψ • v) ≤ N (Φ ψ - L (Φ ψ) • v) + N (Φ ψ - t • ψ - L (Φ ψ - t • ψ) • v)
  linarith only [this, h.step ψ, h.le (Φ ψ - t • ψ)]

end Mixing

theorem exists_geom {s : ℕ → ℝ} {C : ℝ} (h0 : 0 < lam) (h1 : μ < lam) (h : ∀ j, |s (j + 1) - lam * s j| ≤ C * μ ^ j) :
    ∃ a, ∀ j, |s j - a * lam ^ j| ≤ C / (lam - μ) * μ ^ j := by
  have r := (div_lt_one h0).2 h1
  --> r : μ / lam < 1
  have p := sub_pos.2 h1
  --> p : 0 < lam - μ
  have e (x y j) : dist (x / lam ^ j) y = |x - y * lam ^ j| / lam ^ j := by
    rw [Real.dist_eq, div_sub' (by positivity), abs_div, abs_of_pos (pow_pos h0 j), mul_comm]
  have k j : dist (s j / lam ^ j) (s (j + 1) / lam ^ (j + 1)) ≤ C / lam * (μ / lam) ^ j := by
    grw [dist_comm, e, show s j / lam ^ j * lam ^ (j + 1) = lam * s j by field, h, div_pow]; /-> ⊢ C * μ ^ j / lam ^ (j + 1) ≤ C / lam * (μ ^ j / lam ^ j) -/ exact le_of_eq (by field)
  obtain ⟨a, t⟩ := cauchySeq_tendsto_of_complete (cauchySeq_of_le_geometric _ _ r k)
  --> a : ℝ;  t : Filter.Tendsto (fun n => s n / lam ^ n) Filter.atTop (nhds a)
  refine ⟨a, fun j => ?_⟩
  --> j : ℕ
  have := dist_le_of_le_geometric_of_tendsto _ _ r k t j
  --> this : dist (s j / lam ^ j) a ≤ C / lam * (μ / lam) ^ j / (1 - μ / lam)
  rw [e, div_le_iff₀ (pow_pos h0 j), div_pow] at this
  --> this : |s j - a * lam ^ j| ≤ C / lam * (μ ^ j / lam ^ j) / (1 - μ / lam) * lam ^ j
  exact this.trans_eq (by field)
end

end Big
end

section -- Big.Trace
/-! Traces of powers. Only a few singular values are large, so the Hilbert-Schmidt norm approaches the operator norm. -/
namespace Big
open TN Matrix
noncomputable section
variable {E k : Type} [AddCommGroup E] [Module ℝ E] [Fintype k] [DecidableEq k] {N : Seminorm ℝ E} {Φ : Module.End ℝ E}
  {L : E →ₗ[ℝ] ℝ} {v : E} {S : E →ₗ[ℝ] k → ℝ} {T : (k → ℝ) →ₗ[ℝ] E} {lam μ K ε a b a' b' : ℝ}

/-- On the kernel of `L`, the squared singular values of `Φ` exceed `a` by at most `b` in total. -/
def Step (N : Seminorm ℝ E) (Φ : E → E) (L : E → ℝ) (S : E → k → ℝ) (a b : ℝ) : Prop :=
  0 ≤ a ∧ ∀ (x : k → E) r, (∀ j, L (x j) = 0) → OpLe (of fun j => S (x j)) r →
    ∑ j, N (Φ (x j)) ^ 2 ≤ a * ∑ j, N (x j) ^ 2 + b * r ^ 2

def grow (a b ε μ u : ℝ) : ℝ := (√(a * u ^ 2 + b) + ε * u) / μ

theorem trace_le {P B : Matrix k k ℝ} (hP : P * P = P) (hB : P * B * P = P * B) (h0 : 0 < μ) {f g : ℝ → ℝ}
    (h1 : ∀ y, P *ᵥ y = y → vn ((P * B) *ᵥ y) ≤ μ * vn y)
    (h2 : ∀ F, F = f ∨ F = g → ∀ X r u, P * X = X → OpLe X r → hs X ≤ u * r → hs (P * B * X) ≤ F u * (μ * r)) (i j l : ℕ) :
    |(P * B ^ (l + (i + j) + (i + j))).trace| ≤ g^[j] (f^[i] √(Fintype.card k)) ^ 2 * μ ^ (l + (i + j) + (i + j)) := by
  obtain ⟨E, e1, e2, e3, e4⟩ := exists_orth hP
  --> E : Matrix k k ℝ;  e1 : Eᵀ = E;  e2 : E * E = E;  e3 : E * P = P
  --> e4 : ∀ (Y : Matrix k k ℝ), P * Y * P = Y * P → E * Y * E = Y * E ∧ (Y * P).trace = (Y * E).trace
  have e5 : P * E = E := ext_iff_trace_mul_left.2 fun Y => by
    --> Y : Matrix k k ℝ  ⊢ (Y * (P * E)).trace = (Y * E).trace
    simpa [sub_mul, mul_assoc, hP, sub_eq_zero] using (e4 (Y * P - Y) (by simp [sub_mul, mul_assoc, hP])).2.symm
  have c n : P * B ^ (n + 1) * E = P * B * (P * B ^ n * E) := by simp only [pow_succ', ← mul_assoc, hB]
  have d n : P * (P * B ^ n * E) = P * B ^ n * E := by simp only [← mul_assoc, hP]
  have m p n : P * B ^ (n + p) * E = P * B ^ n * E * (P * B ^ p * E) := by
    induction n with
    --> ⊢ P * B ^ (0 + p) * E = P * B ^ 0 * E * (P * B ^ p * E)
    | zero => simp [e5, ← mul_assoc, e3]
    --> ih : P * B ^ (n + p) * E = P * B ^ n * E * (P * B ^ p * E)
    --> ⊢ P * B ^ (n + 1 + p) * E = P * B ^ (n + 1) * E * (P * B ^ p * E)
    | succ n ih => rw [add_right_comm, c, c, ih, ← mul_assoc]
  have o n : OpLe (P * B ^ n * E) (μ ^ n) := by
    induction n with
    --> ⊢ OpLe (P * B ^ 0 * E) (μ ^ 0)
    | zero => simpa [e5] using OpLe.proj e1 e2
    --> ih : OpLe (P * B ^ n * E) (μ ^ n)  ⊢ OpLe (P * B ^ (n + 1) * E) (μ ^ (n + 1))
    | succ n ih => exact opLe_iff.2 ⟨by positivity, fun y => by
        --> y : k → ℝ  ⊢ vn ((P * B ^ (n + 1) * E) *ᵥ y) ≤ μ ^ (n + 1) * vn y
        grw [c, ← mulVec_mulVec, h1 _ (by rw [mulVec_mulVec, d]), ih.vn_le, pow_succ', mul_assoc]⟩
  have s F (hF : F = f ∨ F = g) {n u} (h : hs (P * B ^ n * E) ≤ u * μ ^ n) j :
      hs (P * B ^ (n + j) * E) ≤ F^[j] u * μ ^ (n + j) := by
    induction j with
    --> ⊢ hs (P * B ^ (n + 0) * E) ≤ F^[0] u * μ ^ (n + 0)
    | zero => exact h
    --> ih : hs (P * B ^ (n + j) * E) ≤ F^[j] u * μ ^ (n + j)
    --> ⊢ hs (P * B ^ (n + (j + 1)) * E) ≤ F^[j + 1] u * μ ^ (n + (j + 1))
    | succ j ih => rw [← add_assoc, c, F.iterate_succ_apply', pow_succ']; /-> ⊢ hs (P * B * (P * B ^ (n + j) * E)) ≤ F (F^[j] u) * (μ * μ ^ (n + j)) -/ exact h2 F hF _ _ _ (d _) (o _) ih
  replace s := s g (.inr rfl) (s f (.inl rfl) (n := 0) (u := √(Fintype.card k))
    (by simpa [hs, hs2_eq_trace] using (o 0).hs_mul_left (1 : Matrix k k ℝ)) i) j
  --> s : hs (P * B ^ (0 + i + j) * E) ≤ g^[j] (f^[i] √↑(Fintype.card k)) * μ ^ (0 + i + j)
  rw [zero_add] at s
  --> s : hs (P * B ^ (i + j) * E) ≤ g^[j] (f^[i] √↑(Fintype.card k)) * μ ^ (i + j)
  rw [← e3, mul_assoc, trace_mul_comm, m, m]
  --> ⊢ |(P * B ^ l * E * (P * B ^ (i + j) * E) * (P * B ^ (i + j) * E)).trace| ≤ …
  exact (abs_trace_mul_le' (((o l).hs_mul_left _).trans (by grw [s])) s).trans_eq (by ring)

theorem hs2_rows {m n : Type} [Fintype m] [Fintype n] (X : Matrix m n ℝ) : hs2 X = ∑ j, vn (X j) ^ 2 := by
  simp only [vn_sq, dot_self_eq, hs2]

theorem Mixing.trace (h : Mixing N Φ L v lam μ K) (e0 : 0 ≤ ε) (hε : ∀ ψ, L ψ = 0 → N (L (Φ ψ) • v) ≤ ε * N ψ)
    (hT : ∀ ψ, T (S ψ) = ψ) (hN : ∀ ψ, vn (S ψ) = N ψ) (h1 : Step N Φ L S a b) (h2 : Step N Φ L S a' b') {i j n : ℕ}
    (hn : 2 * (i + j) ≤ n) : |(S ∘ₗ (Φ ^ n) ∘ₗ T).toMatrix'.trace - lam ^ n| ≤
      (grow a' b' ε μ)^[j] ((grow a b ε μ)^[i] √(Fintype.card k)) ^ 2 * μ ^ n := by
  obtain ⟨l, e⟩ : ∃ l, l + (i + j) + (i + j) = n := ⟨n - 2 * (i + j), by omega⟩
  have m (f : Module.End ℝ E) : ∃ B : Matrix k k ℝ, ∀ y, B *ᵥ y = S (f (T y)) := ⟨_, (S ∘ₗ f ∘ₗ T).toMatrix'_mulVec⟩
  obtain ⟨B, hB⟩ := m Φ
  --> B : Matrix k k ℝ;  hB : ∀ (y : k → ℝ), B *ᵥ y = S (Φ (T y))
  obtain ⟨P, hP : ∀ y, _ = S (T y - L (T y) • v)⟩ := m (1 - L.smulRight v)
  --> P : Matrix k k ℝ;  hP : ∀ (y : k → ℝ), P *ᵥ y = S (T y - L (T y) • v)
  have k {y} (e : P *ᵥ y = y) : ∃ x, L x = 0 ∧ S x = y := ⟨_, by simp [h.one], (hP y).symm.trans e⟩
  --> ⊢ … ≤ (grow a' b' ε μ)^[j] ((grow a b ε μ)^[i] √↑(Fintype.card k✝)) ^ 2 * μ ^ n
  have := h.pos
  --> this : 0 < μ
  refine le_of_eq_of_le (congrArg _ ?_) (e ▸ trace_le (P := P) (B := B) (ext_iff_mulVec.2 fun y => ?_)
    (ext_iff_mulVec.2 fun y => ?_) h.pos (fun y e => ?_) (fun F hF X r u e o s => ?_) i j l)
  --> ⊢ (LinearMap.toMatrix' (S ∘ₗ (Φ ^ n) ∘ₗ T)).trace - lam ^ n = (P * B ^ n).trace
  · have a n y : T ((B ^ n) *ᵥ y) = (Φ ^ n) (T y) := by
      induction n generalizing y with
      --> hn : 2 * (i + j) ≤ n;  e : l + (i + j) + (i + j) = n  ⊢ T (B ^ 0 *ᵥ y) = (Φ ^ 0) (T y)
      | zero => simp
      --> ih : ∀ (y : k✝ → ℝ), T (B ^ n *ᵥ y) = (Φ ^ n) (T y)  ⊢ T (B ^ (n + 1) *ᵥ y) = (Φ ^ (n + 1)) (T y)
      | succ n ih => rw [pow_succ, ← mulVec_mulVec, ih, hB, hT]; /-> ⊢ (Φ ^ n) (Φ (T y)) = (Φ ^ (n + 1)) (T y) -/ rfl
    obtain ⟨u, hu⟩ : ∃ u, ∀ y, u ⬝ᵥ y = L ((Φ ^ n) (T y)) :=
      ⟨_, fun y => congrFun ((LinearMap.pi fun _ : Unit => L ∘ₗ (Φ ^ n) ∘ₗ T).toMatrix'_mulVec y) ()⟩
    rw [show P * B ^ n = (S ∘ₗ (Φ ^ n) ∘ₗ T).toMatrix' - vecMulVec (S v) u from ext_iff_mulVec.2 fun y => by
      --> y : k✝ → ℝ  ⊢ (P * B ^ n) *ᵥ y = (LinearMap.toMatrix' (S ∘ₗ (Φ ^ n) ∘ₗ T) - vecMulVec (S v) u) *ᵥ y
      simp [← mulVec_mulVec, hP, a, sub_mulVec, vecMulVec_mulVec', hu]]
    --> ⊢ … = (LinearMap.toMatrix' (S ∘ₗ (Φ ^ n) ∘ₗ T) - vecMulVec (S v) u).trace
    simp [dotProduct_comm _ u, hu, hT, pow_eig h.eig, h.one]
  --> y : k✝ → ℝ  ⊢ (P * P) *ᵥ y = P *ᵥ y
  · simp [← mulVec_mulVec, hP, hT, h.one]
  --> y : k✝ → ℝ  ⊢ (P * B * P) *ᵥ y = (P * B) *ᵥ y
  · simp only [← mulVec_mulVec, hP, hB, hT, h.one, h.eig, map_sub, map_smul]; /-> ⊢ S (Φ (T y)) - L (T y) • lam • S v - (L (Φ (T y)) - L (T y) • lam • 1) • S v = S (Φ (T y)) - L (Φ (T y)) • S v -/ module
  --> y : k✝ → ℝ;  e : P *ᵥ y = y  ⊢ vn ((P * B) *ᵥ y) ≤ μ * vn y
  · obtain ⟨x, a, rfl⟩ := k e
    --> h1 : Step N (⇑Φ) (⇑L) (⇑S) a✝ b;  x : E;  a : L x = 0;  e : P *ᵥ S x = S x
    --> ⊢ vn ((P * B) *ᵥ S x) ≤ μ * vn (S x)
    simpa only [← mulVec_mulVec, hP, hB, hT, hN, a, zero_smul, sub_zero] using h.step x
  --> F : ℝ → ℝ;  hF : F = grow a b ε μ ∨ F = grow a' b' ε μ;  X : Matrix k✝ k✝ ℝ;  r u : ℝ;  e : P * X = X
  --> o : OpLe X r;  s : hs X ≤ u * r  ⊢ hs (P * B * X) ≤ F u * (μ * r)
  obtain ⟨a, b, ⟨a0, c⟩, rfl⟩ : ∃ a b, Step N Φ L S a b ∧ F = grow a b ε μ := hF.elim (⟨_, _, h1, ·⟩) (⟨_, _, h2, ·⟩)
  --> ⊢ hs (P * B * X) ≤ grow a b ε μ u * (μ * r)
  choose x x0 x1 using fun j => k (y := Xᵀ j) (congrArg (·ᵀ j) e)
  --> x : k✝ → E;  x0 : ∀ (j : k✝), L (x j) = 0;  x1 : ∀ (j : k✝), S (x j) = Xᵀ j
  replace c := c x r x0 (funext x1 ▸ o.transpose)
  --> c : ∑ j, N (Φ (x j)) ^ 2 ≤ a * ∑ j, N (x j) ^ 2 + b * r ^ 2
  have t := hs2_le s
  --> t : hs2 X ≤ (u * r) ^ 2
  have r0 := o.1
  --> r0 : 0 ≤ r
  rw [← hs2_transpose, hs2_rows] at t
  --> t : ∑ j, vn (Xᵀ j) ^ 2 ≤ (u * r) ^ 2
  simp only [← x1, hN] at t
  --> t : ∑ x_1, N (x x_1) ^ 2 ≤ (u * r) ^ 2
  have p : hs (B * X) ≤ √((a * u ^ 2 + b) * r ^ 2) := Real.sqrt_le_sqrt <| by
    --> ⊢ hs2 (B * X) ≤ (a * u ^ 2 + b) * r ^ 2
    simp only [hs2_mul, ← x1, hB, hT, hN]; /-> ⊢ ∑ x_1, N (Φ (x x_1)) ^ 2 ≤ (a * u ^ 2 + b) * r ^ 2 -/ linear_combination c + a * t
  have q : hs ((B - P * B) * X) ≤ ε * (u * r) := by
    grw [hs_le_iff (mul_nonneg e0 ((hs_nonneg _).trans s)), mul_pow, ← t, hs2_mul, Finset.mul_sum]
    --> ⊢ ∑ j, vn ((B - P * B) *ᵥ Xᵀ j) ^ 2 ≤ ∑ i, ε ^ 2 * N (x i) ^ 2
    gcongr with j
    --> h1 : Step N (⇑Φ) (⇑L) (⇑S) a✝¹ b✝;  hn : 2 * (i + j✝) ≤ n;  e✝ : l + (i + j✝) + (i + j✝) = n
    --> hF : grow a b ε μ = grow a✝¹ b✝ ε μ ∨ grow a b ε μ = grow a' b' ε μ;  j : k✝;  a✝ : j ∈ Finset.univ
    --> ⊢ vn ((B - P * B) *ᵥ Xᵀ j) ^ 2 ≤ ε ^ 2 * N (x j) ^ 2
    grw [← x1, sub_mulVec, ← mulVec_mulVec, hB, hP, hT, hT, ← map_sub, sub_sub_cancel, hN, hε _ (x0 j), mul_pow]
  rw [Real.sqrt_mul' _ (sq_nonneg r), Real.sqrt_sq r0] at p
  --> p : hs (B * X) ≤ √(a * u ^ 2 + b) * r
  grw [← sub_sub_cancel B (P * B), sub_mul, hs_sub_le, p, q, grow]
  --> ⊢ √(a * u ^ 2 + b) * r + ε * (u * r) ≤ (√(a * u ^ 2 + b) + ε * u) / μ * (μ * r)
  exact le_of_eq (by field)

end
end Big
end

section -- Big.Gap
/-! SPEC T0: two drift inequalities give the gap of a channel. -/
namespace Big
open TN Matrix
open scoped Kronecker
noncomputable section
variable {σ ι k k' n n' : Type} [Fintype σ] [Fintype ι] [Fintype k] [Fintype k'] [Fintype n] [Fintype n']
  [DecidableEq n] [DecidableEq n']

theorem split_le {X Y : Matrix k k' ℝ} {a : k → ℝ} {b : k' → ℝ} {r r' m : ℝ} (hr : 0 ≤ r) (hd : 0 < a ⬝ᵥ a)
    (h1 : r * (r' + b ⬝ᵥ b) ≤ m) (h2 : r' * (r + a ⬝ᵥ a) ≤ m) (hY : Y = r • X + vecMulVec a (a ᵥ* X)) :
    r' * hs2 Y + vn (Y *ᵥ b) ^ 2 ≤ m * (r * hs2 X + vn (a ᵥ* X) ^ 2) + (a ⬝ᵥ Y *ᵥ b) ^ 2 / (a ⬝ᵥ a) := by
  obtain ⟨P, y, rfl, e⟩ : ∃ P y, X = P + vecMulVec a y ∧ a ᵥ* P = 0 :=
    ⟨_, (a ⬝ᵥ a)⁻¹ • a ᵥ* X, (sub_add_cancel _ _).symm, by rw [vecMul_sub, vecMul_vecMulVec, smul_inv_smul₀ hd.ne', sub_self]⟩
  --> ⊢ r' * hs2 Y + vn (Y *ᵥ b) ^ 2 ≤ m * (r * hs2 (P + vecMulVec a y) + vn (a ᵥ* (P + vecMulVec a y)) ^ 2) + (a ⬝ᵥ Y *ᵥ b) ^ 2 / a ⬝ᵥ a
  replace hY : Y = r • P + (r + a ⬝ᵥ a) • vecMulVec a y := by
    rw [hY, vecMul_add, e, zero_add, vecMul_vecMulVec, vecMulVec_smul]; /-> ⊢ r • (P + vecMulVec a y) + (a ⬝ᵥ a) • vecMulVec a y = r • P + (r + a ⬝ᵥ a) • vecMulVec a y -/ module
  have p := (opLe_hs P).2 b
  --> p : ∑ i, (P *ᵥ b) i ^ 2 ≤ hs P ^ 2 * ∑ j, b j ^ 2
  have f x : a ⬝ᵥ P *ᵥ x = 0 := by rw [dotProduct_mulVec, e, zero_dotProduct]
  rw [← dot_self_eq, ← dot_self_eq, hs_sq] at p
  --> p : P *ᵥ b ⬝ᵥ P *ᵥ b ≤ hs2 P * b ⬝ᵥ b
  have q (x z : ℝ) : (x * (z * (a ⬝ᵥ a))) ^ 2 / (a ⬝ᵥ a) = x ^ 2 * z ^ 2 * (a ⬝ᵥ a) := by field
  simp only [hY, vn_sq, hs2_add, hs2_smul, ip_smul_left, ip_smul_right, ip_comm P, ip_vecMulVec, hs2_vecMulVec, add_mulVec,
    smul_mulVec, vecMulVec_mulVec', vecMul_add, vecMul_vecMulVec, e, add_dotProduct, dotProduct_add, smul_dotProduct,
    dotProduct_smul, dotProduct_comm (P *ᵥ b) a, f, smul_eq_mul, mul_zero, zero_add, q]
  --> ⊢ r' * (r ^ 2 * hs2 P + 0 + (r + a ⬝ᵥ a) ^ 2 * (y ⬝ᵥ y * a ⬝ᵥ a)) + (r * (r * P *ᵥ b ⬝ᵥ P *ᵥ b + 0) + (r + a ⬝ᵥ a) * (y ⬝ᵥ b * ((r + a ⬝ᵥ a) * (y ⬝ᵥ b * a ⬝ᵥ a)))) ≤ m * (r * (hs2 P + 0 + y ⬝ᵥ y * a ⬝ᵥ a) + a ⬝ᵥ a * (a ⬝ᵥ a * y ⬝ᵥ y)) + (r + a ⬝ᵥ a) ^ 2 * (y ⬝ᵥ b) ^ 2 * a ⬝ᵥ a
  have := hs2_nonneg P
  --> this : 0 ≤ hs2 P
  have := dot_self_nonneg y
  --> this : 0 ≤ y ⬝ᵥ y
  linear_combination r ^ 2 * p + r * hs2 P * h1 + (r + a ⬝ᵥ a) * (a ⬝ᵥ a) * (y ⬝ᵥ y) * h2

structure Met (k n : Type) where
  (W Wi : Matrix k n ℝ)
  z : n → ℝ
  ρ : ℝ

namespace Met
variable (H : Met k n)
def l : n → ℝ := (H.W *ᵥ H.z) ᵥ* H.W
def d : ℝ := H.W *ᵥ H.z ⬝ᵥ H.W *ᵥ H.z
def D : ℝ := H.ρ ^ 2 + H.d
def card (_ : Met k n) : ℝ := Fintype.card k
def Wt : Matrix (k ⊕ Unit) n ℝ := fromRows (H.ρ • H.W) (of fun _ => H.l)

structure Ok : Prop where
  pos : 0 < H.ρ
  inv : H.Wiᵀ * H.W = 1

theorem gram : H.Wtᵀ * H.Wt = H.ρ ^ 2 • (H.Wᵀ * H.W) + vecMulVec H.l H.l := by
  rw [Wt, transpose_fromRows, fromCols_mul_fromRows, transpose_smul, Matrix.smul_mul, Matrix.mul_smul, smul_smul, sq,
    vecMulVec_eq Unit]; /-> ⊢ ((H.ρ * H.ρ) • (H.Wᵀ * H.W) + (of fun x => H.l)ᵀ * of fun x => H.l) = (H.ρ * H.ρ) • (H.Wᵀ * H.W) + replicateCol Unit H.l * replicateRow Unit H.l -/ rfl

theorem vn_Wt (v) : vn (H.Wt *ᵥ v) ^ 2 = H.ρ ^ 2 * vn (H.W *ᵥ v) ^ 2 + (H.l ⬝ᵥ v) ^ 2 := by
  rw [← qf_gram, gram, qf_add, qf_smul, qf_gram, qf_outer]

theorem hs2_Wt (x : Matrix n ι ℝ) : hs2 (H.Wt * x) = H.ρ ^ 2 * hs2 (H.W * x) + vn (H.l ᵥ* x) ^ 2 := by
  simp only [hs2_mul, vn_Wt, Finset.sum_add_distrib, Finset.mul_sum, vn_sq (_ ᵥ* _), dot_self_eq]; /-> ⊢ ∑ x_1, H.ρ ^ 2 * vn (H.W *ᵥ xᵀ x_1) ^ 2 + ∑ x_1, (H.l ⬝ᵥ xᵀ x_1) ^ 2 = ∑ i, H.ρ ^ 2 * vn (H.W *ᵥ xᵀ i) ^ 2 + ∑ i, (H.l ᵥ* x) i ^ 2 -/ rfl

variable {H}
theorem Ok.unit (h : H.Ok) : IsUnit (H.Wtᵀ * H.Wt) := isUnit_of_ker fun x e => by
  --> ⊢ x = 0
  have a : (H.ρ • H.W) *ᵥ x = 0 := congrArg (· ∘ Sum.inl) ((conjTranspose_mul_self_mulVec_eq_zero H.Wt x).1 e)
  rw [smul_mulVec, smul_eq_zero_iff_right h.pos.ne'] at a
  --> a : H.W *ᵥ x = 0
  rw [← one_mulVec x, ← h.inv, ← mulVec_mulVec, a, mulVec_zero]
end Met

def bulk (ρ d ρ' d' : ℝ) : ℝ := max (ρ ^ 2 * (ρ' ^ 2 + d')) (ρ' ^ 2 * (ρ ^ 2 + d))

def coord (V : Met k n) (H : Met k' n') (ψ : Matrix n n' ℝ) : Matrix (k ⊕ Unit) k' ℝ := V.Wt * ((V.Wtᵀ * V.Wt)⁻¹ * ψ * H.Wᵀ)

def nrm (V : Met k n) (H : Met k' n') : Seminorm ℝ (Matrix n n' ℝ) :=
  .of (fun ψ => hs (coord V H ψ)) (fun _ _ => by simp only [coord, Matrix.mul_add, Matrix.add_mul, hs_add_le])
    fun _ _ => by simp only [coord, Matrix.mul_smul, Matrix.smul_mul, hs_smul, Real.norm_eq_abs]

variable {V : Met k n} {H : Met k' n'} {M : σ → Matrix n n ℝ} {M' : σ → Matrix n' n' ℝ} {ψ L : Matrix n n' ℝ} {c o : ℝ}

theorem nrm_sq : nrm V H ψ ^ 2 = hs2 (coord V H ψ) := hs_sq _

theorem frame {X : ι → Matrix k k' ℝ} (h : OpLe (of fun j => flat (X j)) c) (G) : ∑ j, ip G (X j) ^ 2 ≤ c ^ 2 * hs2 G := by
  simp only [← ip_self, ip_comm G, ip_eq_dot, dot_self_eq]; /-> ⊢ ∑ x, (flat (X x) ⬝ᵥ flat G) ^ 2 ≤ c ^ 2 * ∑ i, flat G i ^ 2 -/ exact h.2 _

section
variable (hV : V.Ok)
include hV

theorem nrm_spec (H : Met k' n') (ψ) : ∃ φ : Matrix n n' ℝ, ψ = V.Wtᵀ * V.Wt * φ ∧ coord V H ψ = V.Wt * (φ * H.Wᵀ) ∧
    ∀ G, ip G (ψ * H.Wᵀ) = ip (V.Wt * G) (V.Wt * (φ * H.Wᵀ)) := by
  have _ := hV.unit.invertible
  --> x✝ : Invertible (V.Wtᵀ * V.Wt)
  have e := mul_inv_cancel_left_of_invertible (V.Wtᵀ * V.Wt) ψ
  --> e : V.Wtᵀ * V.Wt * ((V.Wtᵀ * V.Wt)⁻¹ * ψ) = ψ
  exact ⟨_, e.symm, rfl, fun G => by rw [ip_mul_left, ← Matrix.mul_assoc, ← Matrix.mul_assoc, e]⟩

theorem le_nrm (G ψ) : |ip G (ψ * H.Wᵀ)| ≤ hs (V.Wt * G) * nrm V H ψ := by
  obtain ⟨φ, -, a, b⟩ := nrm_spec hV H ψ
  --> φ : Matrix n n' ℝ;  a : coord V H ψ = V.Wt * (φ * H.Wᵀ)
  --> b : ∀ (G : Matrix n k' ℝ), ip G (ψ * H.Wᵀ) = ip (V.Wt * G) (V.Wt * (φ * H.Wᵀ))
  rw [b, ← a]; /-> ⊢ |ip (V.Wt * G) (coord V H ψ)| ≤ hs (V.Wt * G) * (nrm V H) ψ -/ exact abs_ip_le _ _

theorem nrm_le (h0 : 0 ≤ c) (h : ∀ G, ip G (ψ * H.Wᵀ) ≤ hs (V.Wt * G) * c) : nrm V H ψ ≤ c := by
  obtain ⟨φ, -, a, b⟩ := nrm_spec hV H ψ
  --> φ : Matrix n n' ℝ;  a : coord V H ψ = V.Wt * (φ * H.Wᵀ)
  --> b : ∀ (G : Matrix n k' ℝ), ip G (ψ * H.Wᵀ) = ip (V.Wt * G) (V.Wt * (φ * H.Wᵀ))
  have := h (φ * H.Wᵀ)
  --> this : ip (φ * H.Wᵀ) (ψ * H.Wᵀ) ≤ hs (V.Wt * (φ * H.Wᵀ)) * c
  rw [b, ip_self, ← hs_sq, ← a] at this
  --> this : hs (coord V H ψ) ^ 2 ≤ hs (coord V H ψ) * c
  show hs _ ≤ c
  --> ⊢ hs (coord V H ψ) ≤ c
  nlinarith only [this, h0]

theorem n1 (h : hs (V.Wi * ψ * H.Wᵀ) ≤ c) : nrm V H ψ ≤ c / V.ρ := by
  have p := hV.pos
  --> p : 0 < V.ρ
  have q := (hs_nonneg _).trans h
  --> q : 0 ≤ c
  refine nrm_le hV (by positivity) fun G => ?_
  --> G : Matrix n k' ℝ  ⊢ ip G (ψ * H.Wᵀ) ≤ hs (V.Wt * G) * (c / V.ρ)
  have a := le_of_abs_le (abs_ip_le' h (le_refl (hs (V.W * G))))
  --> a : ip (V.Wi * ψ * H.Wᵀ) (V.W * G) ≤ c * hs (V.W * G)
  have b : V.ρ * hs (V.W * G) ≤ hs (V.Wt * G) :=
    Real.le_sqrt_of_sq_le (by rw [mul_pow, hs_sq, Met.hs2_Wt]; /-> ⊢ V.ρ ^ 2 * hs2 (V.W * G) ≤ V.ρ ^ 2 * hs2 (V.W * G) + vn (V.l ᵥ* G) ^ 2 -/ exact le_add_of_nonneg_right (sq_nonneg _))
  rw [Matrix.mul_assoc, ip_mul_left, ← Matrix.mul_assoc, hV.inv, Matrix.one_mul, ip_comm] at a
  --> a : ip G (ψ * H.Wᵀ) ≤ c * hs (V.W * G)
  grw [a, ← b]; /-> ⊢ c * hs (V.W * G) ≤ V.ρ * hs (V.W * G) * (c / V.ρ) -/ exact le_of_eq (by field)

theorem n2 (hH : H.Ok) (h : hs (V.Wt * L * H.Wiᵀ) ≤ c) (ψ) : |ip L ψ| ≤ c * nrm V H ψ := by
  grw [← h, Matrix.mul_assoc, ← le_nrm hV, ip_comm _ (_ * _), ip_mul_right, transpose_transpose, Matrix.mul_assoc, hH.inv,
    Matrix.mul_one, ip_comm]

theorem nrm_eq_zero (hH : H.Ok) (h : nrm V H ψ ≤ 0) : ψ = 0 := by
  simpa [h.antisymm (apply_nonneg ..), ip_self, ← hs_sq, hs_eq_zero] using n2 (L := ψ) hV hH le_rfl ψ

theorem nrm_ch (hM : Dom (tp M) V.W 1 V.Wt) (hM' : Dom M' H.W o H.Wt) (G : Matrix k n' ℝ) :
    nrm V H (ch M M' (V.Wᵀ * G)) ≤ o * hs (H.Wt * Gᵀ) := nrm_le hV (mul_nonneg hM'.1 (hs_nonneg _)) fun F => by
  --> ⊢ ip F ((ch M M') (V.Wᵀ * G) * H.Wᵀ) ≤ hs (V.Wt * F) * (o * hs (H.Wt * Gᵀ))
  refine le_trans ?_ ((sum_hs_mul ..).trans (mul_le_mul ((hM.hs_le F).trans_eq (one_mul _)) (hM'.hs_le Gᵀ)
    (hs_nonneg _) (hs_nonneg _)))
  --> ⊢ ip F ((ch M M') (V.Wᵀ * G) * H.Wᵀ) ≤ ∑ w, hs (V.W * (tp M w * F)) * hs (H.W * (M' w * Gᵀ))
  rw [ch_apply, Matrix.sum_mul, ip_sum]
  --> ⊢ ∑ w, ip F (M w * (V.Wᵀ * G) * (M' w)ᵀ * H.Wᵀ) ≤ ∑ w, hs (V.W * (tp M w * F)) * hs (H.W * (M' w * Gᵀ))
  gcongr with w
  --> w : σ;  a✝ : w ∈ Finset.univ
  --> ⊢ ip F (M w * (V.Wᵀ * G) * (M' w)ᵀ * H.Wᵀ) ≤ hs (V.W * (tp M w * F)) * hs (H.W * (M' w * Gᵀ))
  grw [← hs_transpose (H.W * _), ← ip_le]
  --> ⊢ ip F (M w * (V.Wᵀ * G) * (M' w)ᵀ * H.Wᵀ) ≤ ip (V.W * (tp M w * F)) (H.W * (M' w * Gᵀ))ᵀ
  simp only [ip_mul_left, tp, transpose_mul, transpose_transpose, Matrix.mul_assoc, le_refl]

theorem nrm_ch_sq (hM : Dom (tp M) V.W 1 V.Wt) (hM' : Dom M' H.W o H.Wt) (ψ) : ∃ X Y : Matrix k k' ℝ,
    Y = V.ρ ^ 2 • X + vecMulVec (V.W *ᵥ V.z) ((V.W *ᵥ V.z) ᵥ* X) ∧
    coord V H ψ = fromRows (V.ρ • X) (of fun _ => (V.W *ᵥ V.z) ᵥ* X) ∧ V.z ⬝ᵥ ψ *ᵥ H.l = V.W *ᵥ V.z ⬝ᵥ Y *ᵥ H.W *ᵥ H.z ∧
    nrm V H (ch M M' ψ) ^ 2 ≤ o ^ 2 * (H.ρ ^ 2 * hs2 Y + vn (Y *ᵥ H.W *ᵥ H.z) ^ 2) := by
  obtain ⟨φ, e, a, -⟩ := nrm_spec hV H ψ
  --> φ : Matrix n n' ℝ;  e : ψ = V.Wtᵀ * V.Wt * φ;  a : coord V H ψ = V.Wt * (φ * H.Wᵀ)
  obtain ⟨G, g⟩ : ∃ G, G = V.ρ ^ 2 • (V.W * φ) + vecMulVec (V.W *ᵥ V.z) (V.l ᵥ* φ) := ⟨_, rfl⟩
  replace e : ψ = V.Wᵀ * G := by
    simp only [e, g, Met.gram, Matrix.add_mul, Matrix.mul_add, Matrix.smul_mul, Matrix.mul_smul, Matrix.mul_assoc,
      vecMulVec_mul, mul_vecMulVec, mulVec_transpose, Met.l]
  refine ⟨V.W * (φ * H.Wᵀ), G * H.Wᵀ, ?_, ?_, ?_, ?_⟩
  --> ⊢ G * H.Wᵀ = V.ρ ^ 2 • (V.W * (φ * H.Wᵀ)) + vecMulVec (V.W *ᵥ V.z) ((V.W *ᵥ V.z) ᵥ* (V.W * (φ * H.Wᵀ)))
  · simp only [g, Matrix.add_mul, Matrix.smul_mul, Matrix.mul_assoc, vecMulVec_mul, Met.l, vecMul_vecMul]
  --> ⊢ coord V H ψ = (V.ρ • (V.W * (φ * H.Wᵀ))).fromRows (of fun x => (V.W *ᵥ V.z) ᵥ* (V.W * (φ * H.Wᵀ)))
  · rw [a, Met.Wt, fromRows_mul, Matrix.smul_mul, ← vecMul_vecMul]; /-> ⊢ (V.ρ • (V.W * (φ * H.Wᵀ))).fromRows ((of fun x => V.l) * (φ * H.Wᵀ)) = (V.ρ • (V.W * (φ * H.Wᵀ))).fromRows (of fun x => (V.W *ᵥ V.z) ᵥ* V.W ᵥ* (φ * H.Wᵀ)) -/ rfl
  --> ⊢ V.z ⬝ᵥ ψ *ᵥ H.l = V.W *ᵥ V.z ⬝ᵥ (G * H.Wᵀ) *ᵥ H.W *ᵥ H.z
  · simp only [e, Met.l, ← mulVec_mulVec, dotProduct_mulVec V.z, vecMul_transpose, mulVec_transpose H.W]
  --> ⊢ (nrm V H) ((ch M M') ψ) ^ 2 ≤ o ^ 2 * (H.ρ ^ 2 * hs2 (G * H.Wᵀ) + vn ((G * H.Wᵀ) *ᵥ H.W *ᵥ H.z) ^ 2)
  · grw [e, nrm_ch hV hM hM', mul_pow, hs_sq, Met.hs2_Wt, ← hs2_transpose]
    --> ⊢ o ^ 2 * (H.ρ ^ 2 * hs2 (H.W * Gᵀ)ᵀ + vn (H.l ᵥ* Gᵀ) ^ 2) ≤ …
    simp only [transpose_mul, transpose_transpose, Met.l, ← mulVec_mulVec, vecMul_transpose, mulVec_transpose, le_refl]

theorem step_many (hM : Dom (tp M) V.W 1 V.Wt) (hM' : Dom M' H.W o H.Wt) (L) : Step (nrm V H) (ch M M') L (flat <| coord V H ·)
    ((o * V.ρ * H.ρ) ^ 2) (o ^ 2 * (H.ρ ^ 2 * V.D * H.card + (V.ρ ^ 2 * (V.card + 1) + V.D) * H.d)) := ⟨sq_nonneg _, fun x r _ h => by
  --> ⊢ ∑ j, (nrm V H) ((ch M M') (x j)) ^ 2 ≤ (o * V.ρ * H.ρ) ^ 2 * ∑ j, (nrm V H) (x j) ^ 2 + o ^ 2 * (H.ρ ^ 2 * V.D * H.card + (V.ρ ^ 2 * (V.card + 1) + V.D) * H.d) * r ^ 2
  classical
  have a ψ : nrm V H (ch M M' ψ) ^ 2 ≤ o ^ 2 * (H.ρ ^ 2 * (V.ρ ^ 2 * nrm V H ψ ^ 2 + V.D * ∑ i, coord V H ψ (.inr ()) i ^ 2) +
      (V.ρ ^ 2 * ∑ i, (coord V H ψ *ᵥ H.W *ᵥ H.z) i ^ 2 + V.D * (coord V H ψ *ᵥ H.W *ᵥ H.z) (.inr ()) ^ 2)) := by
    obtain ⟨X, _, rfl, a, -, b⟩ := nrm_ch_sq hV hM hM' ψ
    --> X : Matrix k k' ℝ;  a : coord V H ψ = (V.ρ • X).fromRows (of fun x => (V.W *ᵥ V.z) ᵥ* X)
    --> b : (nrm V H) ((ch M M') ψ) ^ 2 ≤ o ^ 2 * (H.ρ ^ 2 * hs2 (V.ρ ^ 2 • X + vecMulVec (V.W *ᵥ V.z) ((V.W *ᵥ V.z) ᵥ* X)) + vn ((V.ρ ^ 2 • X + vecMulVec (V.W *ᵥ V.z) ((V.W *ᵥ V.z) ᵥ* X)) *ᵥ H.W *ᵥ H.z) ^ 2)
    grw [b, nrm_sq, a, Met.D, Met.d]
    generalize V.W *ᵥ V.z = a, H.W *ᵥ H.z = b
    --> a : k → ℝ;  b : k' → ℝ  ⊢ (long)
    simp only [hs2_fromRows, hs2_row, fromRows_mulVec, fromRows_apply_inr, Fintype.sum_sum_type, Sum.elim_inl, Sum.elim_inr,
      Fintype.sum_unique, of_apply, show ∀ i, (of (fun _ : Unit => a ᵥ* X) *ᵥ b) i = a ᵥ* X ⬝ᵥ b from fun _ => rfl]
    --> ⊢ o ^ 2 * (H.ρ ^ 2 * hs2 (V.ρ ^ 2 • X + vecMulVec a (a ᵥ* X)) + vn ((V.ρ ^ 2 • X + vecMulVec a (a ᵥ* X)) *ᵥ b) ^ 2) ≤ o ^ 2 * (H.ρ ^ 2 * (V.ρ ^ 2 * (hs2 (V.ρ • X) + vn (a ᵥ* X) ^ 2) + (V.ρ ^ 2 + a ⬝ᵥ a) * ∑ i, (a ᵥ* X) i ^ 2) + (V.ρ ^ 2 * (∑ a₁, ((V.ρ • X) *ᵥ b) a₁ ^ 2 + (a ᵥ* X ⬝ᵥ b) ^ 2) + (V.ρ ^ 2 + a ⬝ᵥ a) * (a ᵥ* X ⬝ᵥ b) ^ 2))
    simp only [← dot_self_eq, vn_sq, hs2_add, hs2_smul, ip_smul_left, ip_comm X, ip_vecMulVec, hs2_vecMulVec, add_mulVec,
      smul_mulVec, vecMulVec_mulVec', add_dotProduct, dotProduct_add, smul_dotProduct, dotProduct_smul,
      dotProduct_comm (X *ᵥ b) a, dotProduct_mulVec a, smul_eq_mul]
    exact le_of_eq (by ring)
  have f i w := frame h (vecMulVec (Pi.single i 1) w)
  --> f : ∀ (i : k ⊕ Unit) (w : k' → ℝ), ∑ j, ip (vecMulVec (Pi.single i 1) w) (coord V H (x j)) ^ 2 ≤ r ^ 2 * hs2 (vecMulVec (Pi.single i 1) w)
  simp only [ip_vecMulVec, hs2_vecMulVec, single_one_dotProduct, Pi.single_eq_same] at f
  --> f : ∀ (i : k ⊕ Unit) (w : k' → ℝ), ∑ x_1, (coord V H (x x_1) *ᵥ w) i ^ 2 ≤ r ^ 2 * (w ⬝ᵥ w * 1)
  have s {k : Type} [Fintype k] {f g : k → ℝ} (h : ∀ i, f i ≤ g i) := Finset.sum_le_sum (s := .univ) fun i _ => h i
  --> s : ∀ {k : Type} [inst : Fintype k] {f g : k → ℝ}, (∀ (i : k), f i ≤ g i) → ∑ i, f i ≤ ∑ i, g i
  have g := And.intro (s fun j => a (x j)) (And.intro (s fun i => f (.inr ()) (Pi.single i 1)) (s fun i => f i (H.W *ᵥ H.z)))
  simp only [Finset.sum_const, Finset.sum_add_distrib, ← Finset.mul_sum, mulVec_single_one, col_apply, single_one_dotProduct,
    Pi.single_eq_same, Finset.sum_comm (γ := _ × k'), Finset.card_univ, Fintype.card_sum, Fintype.card_unit, nsmul_eq_mul, Nat.cast_succ] at g
  have : 0 ≤ V.D := add_nonneg (sq_nonneg _) (dot_self_nonneg _)
  unfold Met.card Met.d
  --> ⊢ … ≤ … + o ^ 2 * (H.ρ ^ 2 * V.D * ↑(Fintype.card k') + (V.ρ ^ 2 * (↑(Fintype.card k) + 1) + V.D) * H.W *ᵥ H.z ⬝ᵥ H.W *ᵥ H.z) * r ^ 2
  linear_combination g.1 + o ^ 2 * (H.ρ ^ 2 * V.D * g.2.1 + V.ρ ^ 2 * g.2.2 + V.D * f (.inr ()) (H.W *ᵥ H.z))⟩

theorem nrm_ch_one (hM : Dom (tp M) V.W 1 V.Wt) (hM' : Dom M' H.W o H.Wt) (hd : 0 < V.d) (ψ) :
    nrm V H (ch M M' ψ) ^ 2 ≤ o ^ 2 * (bulk V.ρ V.d H.ρ H.d * nrm V H ψ ^ 2 + (V.z ⬝ᵥ ψ *ᵥ H.l) ^ 2 / V.d) := by
  obtain ⟨X, Y, e, a, b, c⟩ := nrm_ch_sq hV hM hM' ψ
  --> X Y : Matrix k k' ℝ;  e : Y = V.ρ ^ 2 • X + vecMulVec (V.W *ᵥ V.z) ((V.W *ᵥ V.z) ᵥ* X)
  --> a : coord V H ψ = (V.ρ • X).fromRows (of fun x => (V.W *ᵥ V.z) ᵥ* X)
  --> b : V.z ⬝ᵥ ψ *ᵥ H.l = V.W *ᵥ V.z ⬝ᵥ Y *ᵥ H.W *ᵥ H.z
  --> c : (nrm V H) ((ch M M') ψ) ^ 2 ≤ o ^ 2 * (H.ρ ^ 2 * hs2 Y + vn (Y *ᵥ H.W *ᵥ H.z) ^ 2)
  grw [c, split_le (sq_nonneg _) hd (le_max_left (_ * H.D) (H.ρ ^ 2 * V.D)) (le_max_right ..) e, nrm_sq, a, b, hs2_fromRows,
    hs2_smul, hs2_row, ← Met.d]
  --> ⊢ o ^ 2 * (max (V.ρ ^ 2 * H.D) (H.ρ ^ 2 * V.D) * (V.ρ ^ 2 * hs2 X + vn ((V.W *ᵥ V.z) ᵥ* X) ^ 2) + (V.W *ᵥ V.z ⬝ᵥ Y *ᵥ H.W *ᵥ H.z) ^ 2 / V.d) ≤ o ^ 2 * (bulk V.ρ V.d H.ρ H.d * (V.ρ ^ 2 * hs2 X + vn ((V.W *ᵥ V.z) ᵥ* X) ^ 2) + (V.W *ᵥ V.z ⬝ᵥ Y *ᵥ H.W *ᵥ H.z) ^ 2 / V.d)
  rfl

theorem step_one (hH : H.Ok) (hM : Dom (tp M) V.W 1 V.Wt) (hM' : Dom M' H.W o H.Wt) (hd : 0 < V.d) {t : ℝ} (t0 : 0 < t)
    (h : hs (V.Wt * (t • vecMulVec V.z H.l - L) * H.Wiᵀ) ≤ c) : Step (nrm V H) (ch M M') (ip L) (flat <| coord V H ·)
      (o ^ 2 * bulk V.ρ V.d H.ρ H.d) ((o * c / t) ^ 2 / V.d) := ⟨by unfold bulk; positivity, fun x r e f => by
  --> ⊢ ∑ j, (nrm V H) ((ch M M') (x j)) ^ 2 ≤ o ^ 2 * bulk V.ρ V.d H.ρ H.d * ∑ j, (nrm V H) (x j) ^ 2 + (o * c / t) ^ 2 / V.d * r ^ 2
  have a L ψ : ip (V.Wt * (L : Matrix n n' ℝ) * H.Wiᵀ) (coord V H ψ) = ip L ψ := by
    obtain ⟨φ, -, a, b⟩ := nrm_spec hV H ψ
    --> φ : Matrix n n' ℝ;  a : coord V H ψ = V.Wt * (φ * H.Wᵀ)
    --> b : ∀ (G : Matrix n k' ℝ), ip G (ψ * H.Wᵀ) = ip (V.Wt * G) (V.Wt * (φ * H.Wᵀ))
    rw [a, Matrix.mul_assoc, ← b, ← ip_mul_right, Matrix.mul_assoc, hH.inv, Matrix.mul_one]
  replace f := (frame f _).trans (mul_le_mul_of_nonneg_left (hs2_le h) (sq_nonneg r))
  --> f : ∑ j, ip (V.Wt * (t • vecMulVec V.z H.l - L) * H.Wiᵀ) (coord V H (x j)) ^ 2 ≤ r ^ 2 * c ^ 2
  simp only [a, ip_sub_left, e, sub_zero, ip_smul_left, ip_vecMulVec, mul_pow, ← Finset.mul_sum] at f
  --> f : t ^ 2 * ∑ i, (V.z ⬝ᵥ x i *ᵥ H.l) ^ 2 ≤ r ^ 2 * c ^ 2
  grw [show (o * c / t) ^ 2 / V.d * r ^ 2 = (o / t) ^ 2 / V.d * (r ^ 2 * c ^ 2) by ring, ← f]
  --> ⊢ … ≤ … + (o / t) ^ 2 / V.d * (t ^ 2 * ∑ i, (V.z ⬝ᵥ x i *ᵥ H.l) ^ 2)
  simp only [Finset.mul_sum, ← Finset.sum_add_distrib]
  --> ⊢ … ≤ ∑ x_1, (o ^ 2 * bulk V.ρ V.d H.ρ H.d * (nrm V H) (x x_1) ^ 2 + (o / t) ^ 2 / V.d * (t ^ 2 * (V.z ⬝ᵥ x x_1 *ᵥ H.l) ^ 2))
  exact Finset.sum_le_sum fun j _ => (nrm_ch_one hV hM hM' hd _).trans_eq (by field)⟩
end

section
variable {L : Matrix n n' ℝ →ₗ[ℝ] ℝ} {v P Q : Matrix n n' ℝ} {lam μ K p q : ℝ}
  (h : Mixing (nrm V H) (ch M M') L v lam μ K) (hV : V.Ok) (hH : H.Ok)
include h hV hH

theorem Mixing.trace_kr {ε a b a' b' : ℝ} (e0 : 0 ≤ ε) (hε : ∀ ψ, L ψ = 0 → nrm V H (L (ch M M' ψ) • v) ≤ ε * nrm V H ψ)
    (h1 : Step (nrm V H) (ch M M') L (flat <| coord V H ·) a b) (h2 : Step (nrm V H) (ch M M') L (flat <| coord V H ·) a' b')
    (N : ℕ) (hN : 6 ≤ N) : |(kr M M' ^ N).trace - lam ^ N| ≤
      (grow a' b' ε μ)^[N / 2 - 3] ((grow a b ε μ)^[3] √((V.card + 1) * H.card)) ^ 2 * μ ^ N := by
  classical
  have _ := hV.unit.invertible
  --> x✝ : Invertible (V.Wtᵀ * V.Wt)
  obtain ⟨S, T, e, s⟩ : ∃ (S : Matrix _ (n × n') ℝ) (T : Matrix (n × n') _ ℝ), T * S = 1 ∧ ∀ ψ, flat (coord V H ψ) = S *ᵥ flat ψ :=
    ⟨(V.Wt * (V.Wtᵀ * V.Wt)⁻¹) ⊗ₖ H.W, V.Wtᵀ ⊗ₖ H.Wiᵀ,
      by rw [← mul_kronecker_mul, hH.inv, ← Matrix.mul_assoc, mul_inv_of_invertible, one_kronecker_one],
      by simp only [kron_mulVec_flat, coord, Matrix.mul_assoc, implies_true]⟩
  --> S : Matrix ((k ⊕ Unit) × k') (n × n') ℝ;  T : Matrix (n × n') ((k ⊕ Unit) × k') ℝ;  e : T * S = 1
  --> s : ∀ (ψ : Matrix n n' ℝ), flat (coord V H ψ) = S *ᵥ flat ψ
  simp only [s] at h1 h2
  --> h1 : Step (nrm V H) (⇑(ch M M')) (⇑L) (fun x => S *ᵥ flat x) a b
  --> h2 : Step (nrm V H) (⇑(ch M M')) (⇑L) (fun x => S *ᵥ flat x) a' b'
  have a ψ j : (kr M M' ^ j) *ᵥ flat ψ = flat ((ch M M' ^ j) ψ) := by
    induction j with
    --> ⊢ kr M M' ^ 0 *ᵥ flat ψ = flat ((ch M M' ^ 0) ψ)
    | zero => simp
    --> ih : kr M M' ^ j *ᵥ flat ψ = flat ((ch M M' ^ j) ψ)
    --> ⊢ kr M M' ^ (j + 1) *ᵥ flat ψ = flat ((ch M M' ^ (j + 1)) ψ)
    | succ j ih => rw [pow_succ', pow_succ', ← mulVec_mulVec, ih, kr_mulVec]; /-> ⊢ flat ((ch M M') ((ch M M' ^ j) ψ)) = flat ((ch M M' * ch M M' ^ j) ψ) -/ rfl
  --> ⊢ |(kr M M' ^ N).trace - lam ^ N| ≤ (grow a' b' ε μ)^[N / 2 - 3] ((grow a✝ b ε μ)^[3] √((V.card + 1) * H.card)) ^ 2 * μ ^ N
  refine le_of_eq_of_le (congrArg (|· - _|) ?_) ((h.trace (S := S.mulVecLin ∘ₗ ⟨⟨flat, fun _ _ => rfl⟩, fun _ _ => rfl⟩)
    (T := .comp ⟨⟨fun y => of y.curry, fun _ _ => rfl⟩, fun _ _ => rfl⟩ T.mulVecLin (σ₂₃ := .id ℝ)) e0 hε (fun ψ => by simp [e]; /-> ψ : Matrix n n' ℝ  ⊢ { toFun := fun y => of (Function.curry y), map_add' := ⋯, map_smul' := ⋯ } ({ toFun := flat, map_add' := ⋯, map_smul' := ⋯ } ψ) = ψ -/ rfl)
    (fun ψ => ((hs_eq_vn _).trans (congrArg vn (s ψ))).symm) h1 h2 (i := 3) (j := N / 2 - 3) (n := N) (by omega)).trans_eq
    (by simp [Met.card]))
  --> ⊢ (kr M M' ^ N).trace = (LinearMap.toMatrix' ((S.mulVecLin ∘ₗ { toFun := flat, map_add' := ⋯, map_smul' := ⋯ }) ∘ₗ (ch M M' ^ N) ∘ₗ { toFun := fun y => of (Function.curry y), map_add' := ⋯, map_smul' := ⋯ } ∘ₗ T.mulVecLin)).trace
  rw [← one_mul (_ ^ N), ← e, ← trace_mul_cycle]
  --> ⊢ (S * kr M M' ^ N * T).trace = …
  refine congrArg _ (ext_iff_mulVec.2 fun y => ?_)
  --> y : (k ⊕ Unit) × k' → ℝ  ⊢ (S * kr M M' ^ N * T) *ᵥ y = LinearMap.toMatrix' … *ᵥ y
  rw [LinearMap.toMatrix'_mulVec, ← mulVec_mulVec, ← mulVec_mulVec]
  --> ⊢ S *ᵥ kr M M' ^ N *ᵥ T *ᵥ y = … y
  exact congrArg (S *ᵥ ·) (a (T *ᵥ y).curry N)

theorem Mixing.geom (hl : 0.9 ≤ lam) (hμ : μ ≤ 0.7) (hK : 0 ≤ K) (hp : hs (V.Wi * P * H.Wᵀ) ≤ p)
    (hq : hs (V.Wt * Q * H.Wiᵀ) ≤ q) {m : ℕ} (hc : 8 * K * p * q / V.ρ * μ ^ m ≤ c) :
    ∃ a, ∀ j ≥ m, |ip Q ((ch M M' ^ j) P) - a * lam ^ j| ≤ c := by
  have := h.pos
  --> this : 0 < μ
  have := hV.pos
  --> this : 0 < V.ρ
  have := (hs_nonneg _).trans hp
  --> this : 0 ≤ p
  have := (hs_nonneg _).trans hq
  --> this : 0 ≤ q
  have l0 : 0 < lam := by linarith only [hl]
  have l1 : 0 < lam - μ := by linarith only [hl, hμ]
  obtain ⟨a, b⟩ := exists_geom (s := fun j => ip Q ((ch M M' ^ j) P)) (C := 8 * K * p * q / V.ρ * (lam - μ)) l0
    (sub_pos.1 l1) fun j => by
      --> j : ℕ
      --> ⊢ |ip Q ((ch M M' ^ (j + 1)) P) - lam * ip Q ((ch M M' ^ j) P)| ≤ 8 * K * p * q / V.ρ * (lam - μ) * μ ^ j
      grw [pow_succ', Module.End.mul_apply, ← ip_smul_right, ← ip_sub_right, n2 hV hH hq, h.diff l0.le, h.pow, n1 hV hp,
        show μ + lam ≤ 8 * (lam - μ) by linarith only [hl, hμ]]
      --> ⊢ q * (8 * (lam - μ) * (K * (p / V.ρ) * μ ^ j)) ≤ 8 * K * p * q / V.ρ * (lam - μ) * μ ^ j
      exact le_of_eq (by ring)
  --> a : ℝ
  --> b : ∀ (j : ℕ), |ip Q ((ch M M' ^ j) P) - a * lam ^ j| ≤ 8 * K * p * q / V.ρ * (lam - μ) / (lam - μ) * μ ^ j
  refine ⟨a, fun j hj => ?_⟩
  --> j : ℕ;  hj : j ≥ m
  grw [b, mul_div_cancel_right₀ _ l1.ne', pow_le_pow_of_le_one h.pos.le (by linarith only [hμ]) hj, hc]
end

/-- The data of one channel: approximate left eigenvector `L` and eigenvalue `lam`. `B` bounds the right eigenvector,
`K` the projector and `μ` the rest of the spectrum. -/
structure Chan (n n' : Type) where
  L : Matrix n n' ℝ
  (lam t th ep B K μ : ℝ)

def Chan.Num (C : Chan n n') (o ρ d ρ' d' : ℝ) : Prop :=
  0 < C.t ∧ 0 < C.B ∧ 0 < d ∧ C.B * C.ep < C.μ ∧ C.μ ≤ 0.7 ∧ 0.9 ≤ C.lam - C.B * C.ep ∧
    o ^ 2 * (bulk ρ d ρ' d' + (C.th / C.t) ^ 2 / d) ≤ (C.μ - C.B * C.ep) ^ 2 ∧ o / (C.t * √d) ≤ C.B * (C.lam - C.μ) ∧
    1 ≤ C.B * (C.t * √(d * (ρ ^ 2 + d) * d') - C.th) ∧ 1 + C.B * (C.t * √(d * (ρ ^ 2 + d) * d') + C.th) ≤ C.K

/-- The contribution of the subleading eigenvalues to a trace. -/
def Chan.tail (C : Chan n n') (o ρ d ρ' d' k k' : ℝ) (N : ℕ) : ℝ :=
  (grow (o ^ 2 * bulk ρ d ρ' d') ((o * C.th / C.t) ^ 2 / d) (C.B * C.ep) C.μ)^[N / 2 - 3]
    ((grow ((o * ρ * ρ') ^ 2) (o ^ 2 * (ρ' ^ 2 * (ρ ^ 2 + d) * k' + (ρ ^ 2 * (k + 1) + (ρ ^ 2 + d)) * d')) (C.B * C.ep) C.μ)^[3]
      √((k + 1) * k')) ^ 2 * C.μ ^ N

theorem minkowski {x y z N K θ μ : ℝ} (h : x ^ 2 ≤ c * N ^ 2 + K ^ 2 * y ^ 2) (hy : |y - z| ≤ θ * N)
    (hμ : c + K ^ 2 * θ ^ 2 ≤ μ ^ 2) (c0 : 0 ≤ c) (N0 : 0 ≤ N) (K0 : 0 ≤ K) (μ0 : 0 ≤ μ) : x ≤ μ * N + K * |z| := by
  have a : K * θ ≤ μ := le_of_sq_le_sq (by linarith only [hμ, c0]) μ0
  have b : y ^ 2 ≤ (|z| + θ * N) ^ 2 := by rw [← sq_abs y]; gcongr; /-> ⊢ |y| ≤ |z| + θ * N -/ linarith only [abs_sub_abs_le_abs_sub y z, hy]
  refine le_of_sq_le_sq ?_ (by positivity)
  --> ⊢ x ^ 2 ≤ (μ * N + K * |z|) ^ 2
  linear_combination h + K ^ 2 * b + N ^ 2 * hμ + 2 * K * |z| * N * a

theorem Chan.mixing (C : Chan n n') (hV : V.Ok) (hH : H.Ok) (hM : Dom (tp M) V.W 1 V.Wt)
    (hM' : Dom M' H.W o H.Wt) (TH : hs (V.Wt * (C.t • vecMulVec V.z H.l - C.L) * H.Wiᵀ) ≤ C.th)
    (EP : hs (V.Wt * (ch (tp M) (tp M') C.L - C.lam • C.L) * H.Wiᵀ) ≤ C.ep) (h : C.Num o V.ρ V.d H.ρ H.d) {N} (hN : 6 ≤ N)
    (hc : C.tail o V.ρ V.d H.ρ H.d V.card H.card N ≤ c) : ∃ L v l, l ≤ C.lam + C.B * C.ep ∧ 0.9 ≤ l ∧ C.μ ≤ 0.7 ∧ 0 ≤ C.K ∧
      Mixing (nrm V H) (ch M M') L v l C.μ C.K ∧ |(kr M M' ^ N).trace - l ^ N| ≤ c := by
  obtain ⟨t0, B0, d0, c1, c2, c3, c4, c5, c6, c7⟩ := h
  --> t0 : 0 < C.t;  B0 : 0 < C.B;  d0 : 0 < V.d;  c1 : C.B * C.ep < C.μ;  c2 : C.μ ≤ 0.7
  --> c3 : 0.9 ≤ C.lam - C.B * C.ep
  --> c4 : o ^ 2 * (bulk V.ρ V.d H.ρ H.d + (C.th / C.t) ^ 2 / V.d) ≤ (C.μ - C.B * C.ep) ^ 2
  --> c5 : o / (C.t * √V.d) ≤ C.B * (C.lam - C.μ)
  --> c6 : 1 ≤ C.B * (C.t * √(V.d * (V.ρ ^ 2 + V.d) * H.d) - C.th)
  --> c7 : 1 + C.B * (C.t * √(V.d * (V.ρ ^ 2 + V.d) * H.d) + C.th) ≤ C.K
  rw [← Met.D] at c6 c7
  --> c6 : 1 ≤ C.B * (C.t * √(V.d * V.D * H.d) - C.th)
  --> c7 : 1 + C.B * (C.t * √(V.d * V.D * H.d) + C.th) ≤ C.K
  have th0 := (hs_nonneg _).trans TH
  --> th0 : 0 ≤ C.th
  have e0 := mul_nonneg B0.le ((hs_nonneg _).trans EP)
  --> e0 : 0 ≤ C.B * C.ep
  have th := n2 hV hH TH
  --> th : ∀ (ψ : Matrix n n' ℝ), |ip (C.t • vecMulVec V.z H.l - C.L) ψ| ≤ C.th * (nrm V H) ψ
  simp only [ip_sub_left, ip_smul_left, ip_vecMulVec] at th
  --> th : ∀ (ψ : Matrix n n' ℝ), |C.t * V.z ⬝ᵥ ψ *ᵥ H.l - ip C.L ψ| ≤ C.th * (nrm V H) ψ
  have ld {k n} [Fintype k] [Fintype n] (H : Met k n) : H.l ⬝ᵥ H.z = H.d := (dotProduct_mulVec ..).symm
  have e : vn (V.Wt *ᵥ V.z) * vn (H.W *ᵥ H.z) = √(V.d * V.D * H.d) := by
    rw [← hs_vecMulVec, hs, hs2_vecMulVec, ← vn_sq (V.Wt *ᵥ _), Met.vn_Wt, ld, vn_sq, Met.D]
    --> ⊢ √(H.W *ᵥ H.z ⬝ᵥ H.W *ᵥ H.z * (V.ρ ^ 2 * V.W *ᵥ V.z ⬝ᵥ V.W *ᵥ V.z + V.d ^ 2)) = √(V.d * (V.ρ ^ 2 + V.d) * H.d)
    unfold Met.d; congr 1; /-> ⊢ H.W *ᵥ H.z ⬝ᵥ H.W *ᵥ H.z * (V.ρ ^ 2 * V.W *ᵥ V.z ⬝ᵥ V.W *ᵥ V.z + (V.W *ᵥ V.z ⬝ᵥ V.W *ᵥ V.z) ^ 2) = V.W *ᵥ V.z ⬝ᵥ V.W *ᵥ V.z * (V.ρ ^ 2 + V.W *ᵥ V.z ⬝ᵥ V.W *ᵥ V.z) * H.W *ᵥ H.z ⬝ᵥ H.W *ᵥ H.z -/ ring
  have s0 := Real.sqrt_nonneg (V.d * V.D * H.d)
  --> s0 : 0 ≤ √(V.d * V.D * H.d)
  generalize √(V.d * V.D * H.d) = s at *
  --> s : ℝ;  c6 : 1 ≤ C.B * (C.t * s - C.th);  c7 : 1 + C.B * (C.t * s + C.th) ≤ C.K
  --> e : vn (V.Wt *ᵥ V.z) * vn (H.W *ᵥ H.z) = s;  s0 : 0 ≤ s
  replace s0 : 0 < s := s0.lt_of_ne (by rintro rfl; /-> c6 : 1 ≤ C.B * (C.t * 0 - C.th);  c7 : 1 + C.B * (C.t * 0 + C.th) ≤ C.K;  e : vn (V.Wt *ᵥ V.z) * vn (H.W *ᵥ H.z) = 0;  s0 : 0 ≤ 0  ⊢ False -/ nlinarith only [c6, B0, th0])
  obtain ⟨v, v1, v2⟩ : ∃ v, nrm V H v ≤ s ∧ V.z ⬝ᵥ v *ᵥ H.l = s ^ 2 := by
    refine ⟨V.Wtᵀ * vecMulVec (V.Wt *ᵥ V.z) H.z, nrm_le hV s0.le fun G => ?_, ?_⟩
    --> G : Matrix n k' ℝ  ⊢ ip G (V.Wtᵀ * vecMulVec (V.Wt *ᵥ V.z) H.z * H.Wᵀ) ≤ hs (V.Wt * G) * s
    · grw [Matrix.mul_assoc, ← ip_mul_left, ip_le, vecMulVec_mul, vecMul_transpose, hs_vecMulVec, e]
    --> ⊢ V.z ⬝ᵥ (V.Wtᵀ * vecMulVec (V.Wt *ᵥ V.z) H.z) *ᵥ H.l = s ^ 2
    · rw [← mulVec_mulVec, dotProduct_mulVec, vecMul_transpose, vecMulVec_mulVec', dotProduct_comm H.z, ld, dotProduct_smul,
        ← e, mul_pow, vn_sq, vn_sq, mul_comm]; /-> ⊢ H.d • (V.Wt *ᵥ V.z ⬝ᵥ V.Wt *ᵥ V.z) = H.W *ᵥ H.z ⬝ᵥ H.W *ᵥ H.z * V.Wt *ᵥ V.z ⬝ᵥ V.Wt *ᵥ V.z -/ rfl
  have v3 : s ≤ ip C.L v * C.B := by
    have := le_of_abs_le (th v)
    --> this : C.t * V.z ⬝ᵥ v *ᵥ H.l - ip C.L v ≤ C.th * (nrm V H) v
    grw [v1, v2] at this
    --> this : C.t * s ^ 2 - ip C.L v ≤ C.th * s
    linear_combination C.B * this + s * c6
  have v4 := pos_of_mul_pos_left (s0.trans_le v3) B0.le
  --> v4 : 0 < ip C.L v
  let L : Matrix n n' ℝ →ₗ[ℝ] ℝ := ⟨⟨ip C.L, fun _ _ => ip_add_right ..⟩, fun _ _ => ip_smul_right ..⟩
  refine (exists_mixing (N := nrm V H) (Φ := ch M M') (L := L) (v := (ip C.L v)⁻¹ • v) (lam := C.lam) (K := C.K)
    (fun x e => nrm_eq_zero hV hH e.le) (e0.trans_lt c1) ((hs_nonneg _).trans EP)
    (by linarith only [c2, c3]) (fun ψ => ?_) c1.le (fun ψ => ?_) (fun ψ => ?_) ⟨?_, ?_⟩).elim fun v ⟨l, a, b, c⟩ =>
    ⟨L, v, l, by linarith only [le_of_abs_le a], by linarith only [(abs_le.1 a).1, c3], c2, le_trans (by positivity) c7, b,
      (b.trace_kr hV hH e0 c (step_many hV hM hM' _) (step_one hV hH hM hM' d0 t0 TH) N hN).trans hc⟩
  --> ψ : Matrix n n' ℝ
  --> ⊢ (nrm V H) ((ch M M') ψ) ≤ (C.μ - C.B * C.ep) * (nrm V H) ψ + C.B * (C.lam - C.μ) * |L ψ|
  · have := hM'.1
    --> this : 0 ≤ o
    have k : (o / (C.t * √V.d)) ^ 2 = o ^ 2 / (C.t ^ 2 * V.d) := by rw [div_pow, mul_pow, Real.sq_sqrt d0.le]
    grw [← c5]
    --> ⊢ (nrm V H) ((ch M M') ψ) ≤ (C.μ - C.B * C.ep) * (nrm V H) ψ + o / (C.t * √V.d) * |L ψ|
    exact minkowski (c := o ^ 2 * bulk V.ρ V.d H.ρ H.d)
      ((nrm_ch_one hV hM hM' d0 ψ).trans_eq (by rw [k]; field)) (th ψ)
      (c4.trans_eq' (by rw [k]; field)) (by unfold bulk; positivity) (apply_nonneg ..) (by positivity) (sub_pos.2 c1).le
  --> ψ : Matrix n n' ℝ  ⊢ |L ((ch M M') ψ) - C.lam * L ψ| ≤ C.ep * (nrm V H) ψ
  · have := n2 hV hH EP ψ
    --> this : |ip ((ch (tp M) (tp M')) C.L - C.lam • C.L) ψ| ≤ C.ep * (nrm V H) ψ
    rwa [ip_sub_left, ← ip_ch, ip_smul_left] at this
  --> ψ : Matrix n n' ℝ  ⊢ (nrm V H) ψ + |L ψ| * C.B ≤ C.K * (nrm V H) ψ
  · have a := le_nrm (H := H) hV (vecMulVec V.z (H.W *ᵥ H.z)) ψ
    --> a : |ip (vecMulVec V.z (H.W *ᵥ H.z)) (ψ * H.Wᵀ)| ≤ hs (V.Wt * vecMulVec V.z (H.W *ᵥ H.z)) * (nrm V H) ψ
    rw [ip_vecMulVec, mul_vecMulVec, hs_vecMulVec, e, ← mulVec_mulVec, mulVec_transpose, ← Met.l] at a
    --> a : |V.z ⬝ᵥ ψ *ᵥ H.l| ≤ s * (nrm V H) ψ
    have b := (abs_sub_abs_le_abs_sub ..).trans ((abs_sub_comm ..).trans_le (th ψ))
    --> b : |ip C.L ψ| - |C.t * V.z ⬝ᵥ ψ *ᵥ H.l| ≤ C.th * (nrm V H) ψ
    rw [abs_mul, abs_of_pos t0] at b
    --> b : |ip C.L ψ| - C.t * |V.z ⬝ᵥ ψ *ᵥ H.l| ≤ C.th * (nrm V H) ψ
    show _ + |ip C.L ψ| * _ ≤ _
    --> ⊢ (nrm V H) ψ + |ip C.L ψ| * C.B ≤ C.K * (nrm V H) ψ
    linear_combination C.B * b + C.B * C.t * a + nrm V H ψ * c7
  --> ⊢ L ((ip C.L v)⁻¹ • v) = 1
  · rw [map_smul]; /-> ⊢ (ip C.L v)⁻¹ • L v = 1 -/ exact inv_mul_cancel₀ v4.ne'
  --> ⊢ (nrm V H) ((ip C.L v)⁻¹ • v) ≤ C.B
  · rw [map_smul_eq_mul, norm_inv, Real.norm_of_nonneg v4.le, inv_mul_le_iff₀ v4]; /-> ⊢ (nrm V H) v ≤ ip C.L v * C.B -/ exact v1.trans v3

end
end Big
end

section -- Big.Res
/-! SPEC T1.2-5: the zipper errors at different sites are almost orthogonal. -/
namespace Big
open TN Matrix Finset
noncomputable section
variable {σ ι k k' n b : Type} [Fintype σ] [Fintype ι] [Fintype k] [Fintype k'] [Fintype n] [Fintype b]
  {X : σ → Matrix b b ℝ} {A : σ → Matrix n n ℝ} {P Q C : Matrix n n ℝ} {Z ψ : Matrix b n ℝ} {G : Matrix k b ℝ}
  {G' : Matrix k' b ℝ} {e r : ℝ}

def Le (P Q : Matrix n n ℝ) : Prop := ∀ v, qf P v ≤ qf Q v

theorem Le.pow (h : Le P Q) (A : σ → Matrix n n ℝ) (j : ℕ) : Le ((ch A A ^ j) P) ((ch A A ^ j) Q) := by
  induction j with
  --> ⊢ Le ((ch A A ^ 0) P) ((ch A A ^ 0) Q)
  | zero => exact h
  | succ j ih =>
    --> ih : Le ((ch A A ^ j) P) ((ch A A ^ j) Q)  ⊢ Le ((ch A A ^ (j + 1)) P) ((ch A A ^ (j + 1)) Q)
    rw [pow_succ']
    --> ⊢ Le ((ch A A * ch A A ^ j) P) ((ch A A * ch A A ^ j) Q)
    exact fun v => (qf_ch _ (tp A) v).trans_le ((sum_le_sum fun _ _ => ih _).trans (qf_ch _ (tp A) v).ge)

theorem Le.iter (h : Le (ch A A P) P) (j : ℕ) : Le ((ch A A ^ j) P) P := by
  induction j with
  --> ⊢ Le ((ch A A ^ 0) P) P
  | zero => exact fun _ => le_rfl
  --> ih : Le ((ch A A ^ j) P) P  ⊢ Le ((ch A A ^ (j + 1)) P) P
  | succ j ih => rw [pow_succ]; /-> ⊢ Le ((ch A A ^ j * ch A A) P) P -/ exact fun v => (h.pow A j v).trans (ih v)

theorem Le.hs_le {a : Matrix n ι ℝ} (h : Le (a * aᵀ) (C * Cᵀ)) (U : Matrix k n ℝ) : hs (U * a) ≤ hs (U * C) := by
  simpa only [← transpose_mul, hs_transpose] using hs_mono (A := aᵀ) (B := Cᵀ) (fun v => by simp only [← qf_gram]; exact h v) Uᵀ

theorem ip_ch_pow (L ψ) (j : ℕ) : ip L ((ch X A ^ j) ψ) = ip ((ch (tp X) (tp A) ^ j) L) ψ := by
  induction j generalizing ψ with
  --> ⊢ ip L ((ch X A ^ 0) ψ) = ip ((ch (tp X) (tp A) ^ 0) L) ψ
  | zero => rfl
  --> ih : ∀ (ψ : Matrix b n ℝ), ip L ((ch X A ^ j) ψ) = ip ((ch (tp X) (tp A) ^ j) L) ψ
  --> ⊢ ip L ((ch X A ^ (j + 1)) ψ) = ip ((ch (tp X) (tp A) ^ (j + 1)) L) ψ
  | succ j ih => rw [pow_succ, pow_succ', Module.End.mul_apply, ih, ip_ch]; /-> ⊢ ip ((ch (tp X) (tp A)) ((ch (tp X) (tp A) ^ j) L)) ψ = ip ((ch (tp X) (tp A) * ch (tp X) (tp A) ^ j) L) ψ -/ rfl

def err {b n : Type} [Fintype b] [Fintype n] (X : σ → Matrix b b ℝ) (A : σ → Matrix n n ℝ) (Z : Matrix b n ℝ) (w : σ) :
    Matrix b n ℝ := X w * Z - Z * A w
def st (G : Matrix k b ℝ) (G' : Matrix k' b ℝ) (x : Matrix b ι ℝ) : ℝ := hs (G * x) + hs (G' * x)

theorem st_nonneg (x : Matrix b ι ℝ) : 0 ≤ st G G' x := add_nonneg (hs_nonneg _) (hs_nonneg _)

variable (X G G') in
def Rel (ψ : Matrix b n ℝ) (Q : Matrix n n ℝ) (r : ℝ) : Prop :=
  ∃ (ι : Type) (_ : Fintype ι) (x : Matrix b ι ℝ) (a : Matrix n ι ℝ), x * aᵀ = ψ ∧ a * aᵀ = Q ∧ st G G' (app X x) ≤ r

variable (X G G') in
def Contr : Prop := ∀ {ι : Type} [Fintype ι] (x : Matrix b ι ℝ), st G G' (app X x) ≤ st G G' x

variable (X G G' C) in
def Fine (ψ : Matrix b n ℝ) (r : ℝ) : Prop := ∃ Q, Rel X G G' ψ Q r ∧ Le Q (C * Cᵀ)

theorem Rel.pow (h : Rel X G G' ψ Q r) (hX : Contr X G G') (A : σ → Matrix n n ℝ) (j : ℕ) :
    Rel X G G' ((ch X A ^ j) ψ) ((ch A A ^ j) Q) r := by
  induction j with
  --> ⊢ Rel X G G' ((ch X A ^ 0) ψ) ((ch A A ^ 0) Q) r
  | zero => exact h
  | succ j ih =>
    --> ih : Rel X G G' ((ch X A ^ j) ψ) ((ch A A ^ j) Q) r
    --> ⊢ Rel X G G' ((ch X A ^ (j + 1)) ψ) ((ch A A ^ (j + 1)) Q) r
    obtain ⟨ι, _, x, a, p, q, s⟩ := ih
    --> ι : Type;  w✝ : Fintype ι;  x : Matrix b ι ℝ;  a : Matrix n ι ℝ;  p : x * aᵀ = (ch X A ^ j) ψ
    --> q : a * aᵀ = (ch A A ^ j) Q;  s : st G G' (app X x) ≤ r
    rw [pow_succ', pow_succ', Module.End.mul_apply, Module.End.mul_apply, ← p, ← q]
    --> ⊢ Rel X G G' ((ch X A) (x * aᵀ)) ((ch A A) (a * aᵀ)) r
    exact ⟨_, _, _, _, app_mul_app .., app_mul_app .., (hX _).trans s⟩

theorem ip_mul_mul (U : Matrix ι b ℝ) (U' : Matrix ι n ℝ) (x : Matrix b k ℝ) (a : Matrix n k ℝ) :
    ip (U * x) (U' * a) = ip (Uᵀ * U') (x * aᵀ) := by
  rw [ip_comm, ip_mul_right, ip_mul_left, Matrix.mul_assoc]; /-> ⊢ ip U' (U * (x * aᵀ)) = ip U' (Uᵀᵀ * (x * aᵀ)) -/ rfl

theorem ip_lapp_mul (X : σ → Matrix b k ℝ) (U : Matrix ι b ℝ) (D ψ) : ip (lapp U X * ψ) (lapp D A) = ip (U * ch X A ψ) D := by
  rw [ip_mul_left, lapp_mul_lapp, ip_ch, ip_mul_left]; /-> ⊢ ip ((ch (tp (tp X)) (tp (tp A))) ψ) (Uᵀ * D) = ip ((ch X A) ψ) (Uᵀ * D) -/ rfl

theorem zip_step (hC : Le (ch A A (C * Cᵀ)) (C * Cᵀ)) {U : Matrix ι b ℝ} (U' : Matrix ι n ℝ)
    (h : ∀ {ι} [Fintype ι] (x : Matrix b ι ℝ), hs (U * x) ≤ st G G' x) (he : hs (U * app (err X A Z) C) ≤ e) :
    (∀ {ι} [Fintype ι] (x : Matrix b ι ℝ), hs (lapp U X * x) ≤ st G G' (app X x)) ∧
    (∀ {ψ r}, Fine X C G G' ψ r → ip (lapp U X * ψ) (lapp U X * Z - lapp U' A) ≤ r * e + ip (U * ch X A ψ) (U * Z - U')) ∧
    hs2 ((lapp U X * Z - lapp U' A) * C) ≤
      e ^ 2 + 2 * ip (U * ch (err X A Z) A (C * Cᵀ)) (U * Z - U') + hs2 ((U * Z - U') * C) := by
  have d : lapp U X * Z - lapp U' A = lapp U (err X A Z) + lapp (U * Z - U') A := by
    rw [lapp_mul]; ext; /-> i✝ : σ × ι;  j✝ : n  ⊢ ((lapp U fun w => X w * Z) - lapp U' A) i✝ j✝ = (lapp U (err X A Z) + lapp (U * Z - U') A) i✝ j✝ -/ simp [lapp, err, Matrix.mul_sub, Matrix.sub_mul, Matrix.mul_assoc]
  rw [← hs_lapp] at he
  --> he : hs (lapp U (err X A Z) * C) ≤ e
  rw [d]
  --> ⊢ … ∧ (∀ {ψ : Matrix b n ℝ} {r : ℝ}, Fine X C G G' ψ r → ip (lapp U X * ψ) (lapp U (err X A Z) + lapp (U * Z - U') A) ≤ …) ∧ hs2 ((lapp U (err X A Z) + lapp (U * Z - U') A) * C) ≤ …
  refine ⟨fun x => (hs_lapp ..).trans_le (h _), ?_, ?_⟩
  --> ⊢ ∀ {ψ : Matrix b n ℝ} {r : ℝ}, …
  · rintro _ r ⟨_, ⟨_, _, x, a, rfl, rfl, p⟩, q⟩
    --> r : ℝ;  w✝ : Fintype w✝¹;  x : Matrix b w✝¹ ℝ;  a : Matrix n w✝¹ ℝ;  p : st G G' (app X x) ≤ r
    --> q : Le (a * aᵀ) (C * Cᵀ)
    --> ⊢ ip (lapp U X * (x * aᵀ)) … ≤ r * e + ip (U * (ch X A) (x * aᵀ)) (U * Z - U')
    rw [ip_add_right, ip_lapp_mul, ← Matrix.mul_assoc, ip_mul_right]
    --> ⊢ ip (lapp U X * x) (lapp U (err X A Z) * aᵀᵀ) + … ≤ r * e + ip (U * (ch X A) (x * aᵀ)) (U * Z - U')
    gcongr
    --> ⊢ ip (lapp U X * x) (lapp U (err X A Z) * aᵀᵀ) ≤ r * e
    exact le_of_abs_le (abs_ip_le' ((hs_lapp ..).trans_le ((h _).trans p)) ((q.hs_le _).trans he))
  --> ⊢ hs2 ((lapp U (err X A Z) + lapp (U * Z - U') A) * C) ≤ e ^ 2 + 2 * ip (U * (ch (err X A Z) A) (C * Cᵀ)) (U * Z - U') + hs2 ((U * Z - U') * C)
  · rw [← app_mul_app] at hC
    --> hC : Le (app A C * (app A C)ᵀ) (C * Cᵀ)
    grw [Matrix.add_mul, hs2_add, hs2_le he, hs2_le ((hs_lapp ..).trans_le (hC.hs_le _)), hs_sq, ← ip_lapp_mul,
      ip_comm, ip_mul_right, ip_comm, Matrix.mul_assoc]

/-- `⟨Q Mᵐ P, Q' M'ᵐ P'⟩`, summed over words. -/
def gram (M : σ → Matrix b b ℝ) (M' : σ → Matrix n n ℝ) (Q : Matrix k b ℝ) (Q' : Matrix k n ℝ) (P : Matrix b ι ℝ)
    (P' : Matrix n ι ℝ) (m : ℕ) : ℝ := ip (Qᵀ * Q') ((ch M M' ^ m) (P * P'ᵀ))

theorem zip {y : ℕ → ℝ} {M : ℕ} {e0 : ℝ} (hX : Contr X G G') (hC : Le (ch A A (C * Cᵀ)) (C * Cᵀ))
    (h0 : hs (G * app (err X A Z) C) ≤ e0) (he : st G G' (app X (app (err X A Z) C)) ≤ e)
    (hy : ∀ j < M, Fine X C G G' ((ch X A ^ j) (ch (err X A Z) A (C * Cᵀ))) (y j)) (hr : ∀ m < M, ∑ j ∈ range m, y j ≤ r)
    {m : ℕ} (hm : m < M) :
    gram X A G (G * Z) (Z * C) C (m + 1) ^ 2 ≤ gram X X G G (Z * C) (Z * C) (m + 1) * gram A A (G * Z) (G * Z) C C (m + 1) ∧
    gram X X G G (Z * C) (Z * C) (m + 1) - 2 * gram X A G (G * Z) (Z * C) C (m + 1) + gram A A (G * Z) (G * Z) C C (m + 1) ≤
      e0 ^ 2 + 2 * e0 * r + m * (e ^ 2 + 2 * e * r) := by
  have p0 := (hs_nonneg _).trans h0
  --> p0 : 0 ≤ e0
  have pe := (st_nonneg _).trans he
  --> pe : 0 ≤ e
  suffices ∃ (ι : Type) (_ : Fintype ι) (U : Matrix ι b ℝ) (U' : Matrix ι n ℝ),
      ((ch (tp X) (tp X) ^ (m + 1)) (Gᵀ * G) = Uᵀ * U ∧ (ch (tp X) (tp A) ^ (m + 1)) (Gᵀ * (G * Z)) = Uᵀ * U' ∧
      (ch (tp A) (tp A) ^ (m + 1)) ((G * Z)ᵀ * (G * Z)) = U'ᵀ * U') ∧
      (∀ {ι} [Fintype ι] (x : Matrix b ι ℝ), hs (U * x) ≤ st G G' (app X x)) ∧
      (∀ ψ (y : ℕ → ℝ), (∀ j ≤ m, Fine X C G G' ((ch X A ^ j) ψ) (y j)) →
        ip (U * ψ) (U * Z - U') ≤ e * ∑ j ∈ range m, y j + y m * e0) ∧
      hs2 ((U * Z - U') * C) ≤ e0 ^ 2 + 2 * e0 * ∑ j ∈ range m, y j + m * (e ^ 2 + 2 * e * r) by
    obtain ⟨_, _, U, U', g, -, -, h⟩ := this
    --> w✝ : Fintype w✝¹;  U : Matrix w✝¹ b ℝ;  U' : Matrix w✝¹ n ℝ
    --> g : (ch (tp X) (tp X) ^ (m + 1)) (Gᵀ * G) = Uᵀ * U ∧ (ch (tp X) (tp A) ^ (m + 1)) (Gᵀ * (G * Z)) = Uᵀ * U' ∧ (ch (tp A) (tp A) ^ (m + 1)) ((G * Z)ᵀ * (G * Z)) = U'ᵀ * U'
    --> h : hs2 ((U * Z - U') * C) ≤ e0 ^ 2 + 2 * e0 * ∑ j ∈ range m, y j + ↑m * (e ^ 2 + 2 * e * r)
    simp only [gram, ip_ch_pow, g, ← ip_mul_mul]
    --> ⊢ ip (U * (Z * C)) (U' * C) ^ 2 ≤ ip (U * (Z * C)) (U * (Z * C)) * ip (U' * C) (U' * C) ∧ ip (U * (Z * C)) (U * (Z * C)) - 2 * ip (U * (Z * C)) (U' * C) + ip (U' * C) (U' * C) ≤ …
    rw [ip_self, ip_self, ← hs2_sub]
    --> ⊢ ip (U * (Z * C)) (U' * C) ^ 2 ≤ hs2 (U * (Z * C)) * hs2 (U' * C) ∧ hs2 (U * (Z * C) - U' * C) ≤ …
    exact ⟨by grw [← sq_abs, abs_ip_le, mul_pow, hs_sq, hs_sq], by grw [← Matrix.mul_assoc, ← Matrix.sub_mul, h, hr m hm]⟩
  induction m with
  | zero =>
    --> hm : 0 < M  ⊢ (long)
    obtain ⟨a, b, c⟩ := zip_step (G := G) (G' := G') hC (G * Z) (fun x => le_add_of_nonneg_right (hs_nonneg _)) h0
    --> X : σ → Matrix b✝ b✝ ℝ;  Z : Matrix b✝ n ℝ;  G : Matrix k b✝ ℝ;  G' : Matrix k' b✝ ℝ
    --> a : ∀ {ι : Type} [inst : Fintype ι] (x : Matrix b✝ ι ℝ), hs (lapp G X * x) ≤ st G G' (app X x)
    --> b : ∀ {ψ : Matrix b✝ n ℝ} {r : ℝ}, Fine X C G G' ψ r → ip (lapp G X * ψ) (lapp G X * Z - lapp (G * Z) A) ≤ r * e0 + ip (G * (ch X A) ψ) (G * Z - G * Z)
    --> c : hs2 ((lapp G X * Z - lapp (G * Z) A) * C) ≤ e0 ^ 2 + 2 * ip (G * (ch (err X A Z) A) (C * Cᵀ)) (G * Z - G * Z) + hs2 ((G * Z - G * Z) * C)
    --> ⊢ (long)
    have z (x : Matrix k n ℝ) : ip x 0 = 0 := by simp [ip]
    simp only [sub_self, z, Matrix.zero_mul, ← ip_self 0] at b c
    --> b : ∀ {ψ : Matrix b✝ n ℝ} {r : ℝ}, Fine X C G G' ψ r → … ≤ r * e0 + 0
    --> c : hs2 ((lapp G X * Z - lapp (G * Z) A) * C) ≤ e0 ^ 2 + 2 * 0 + 0  ⊢ (long)
    exact ⟨_, inferInstance, lapp G X, lapp (G * Z) A, by simp only [lapp_mul_lapp, zero_add, pow_one, and_self], a,
      fun ψ y h => by simpa using b (h 0 le_rfl), by simpa using c⟩
  | succ m ih =>
    --> hm : m + 1 < M  ⊢ (long)
    obtain ⟨_, _, U, U', g, a', b', c'⟩ := ih (by omega)
    --> w✝ : Fintype w✝¹;  U : Matrix w✝¹ b ℝ;  U' : Matrix w✝¹ n ℝ
    --> g : (ch (tp X) (tp X) ^ (m + 1)) (Gᵀ * G) = Uᵀ * U ∧ (ch (tp X) (tp A) ^ (m + 1)) (Gᵀ * (G * Z)) = Uᵀ * U' ∧ (ch (tp A) (tp A) ^ (m + 1)) ((G * Z)ᵀ * (G * Z)) = U'ᵀ * U'
    --> a' : ∀ {ι : Type} [inst : Fintype ι] (x : Matrix b ι ℝ), hs (U * x) ≤ st G G' (app X x)
    --> b' : ∀ (ψ : Matrix b n ℝ) (y : ℕ → ℝ), (∀ j ≤ m, Fine X C G G' ((ch X A ^ j) ψ) (y j)) → ip (U * ψ) (U * Z - U') ≤ e * ∑ j ∈ range m, y j + y m * e0
    --> c' : hs2 ((U * Z - U') * C) ≤ e0 ^ 2 + 2 * e0 * ∑ j ∈ range m, y j + ↑m * (e ^ 2 + 2 * e * r)
    --> ⊢ (long)
    obtain ⟨a, b, c⟩ := zip_step hC U' (fun x => (a' x).trans (hX x)) ((a' _).trans he)
    --> X : σ → Matrix b✝ b✝ ℝ;  Z : Matrix b✝ n ℝ;  G : Matrix k b✝ ℝ;  G' : Matrix k' b✝ ℝ
    --> U : Matrix w✝¹ b✝ ℝ
    --> a' : ∀ {ι : Type} [inst : Fintype ι] (x : Matrix b✝ ι ℝ), hs (U * x) ≤ st G G' (app X x)
    --> b' : ∀ (ψ : Matrix b✝ n ℝ) (y : ℕ → ℝ), …
    --> a : ∀ {ι : Type} [inst : Fintype ι] (x : Matrix b✝ ι ℝ), hs (lapp U X * x) ≤ st G G' (app X x)
    --> b : ∀ {ψ : Matrix b✝ n ℝ} {r : ℝ}, Fine X C G G' ψ r → ip (lapp U X * ψ) (lapp U X * Z - lapp U' A) ≤ r * e + ip (U * (ch X A) ψ) (U * Z - U')
    --> c : hs2 ((lapp U X * Z - lapp U' A) * C) ≤ e ^ 2 + 2 * ip (U * (ch (err X A Z) A) (C * Cᵀ)) (U * Z - U') + hs2 ((U * Z - U') * C)
    --> ⊢ (long)
    refine ⟨_, inferInstance, lapp U X, lapp U' A, ?_, a, fun ψ y h => (b (h 0 (by omega))).trans ?_, ?_⟩
    --> ⊢ (ch (tp X) (tp X) ^ (m + 1 + 1)) (Gᵀ * G) = (lapp U X)ᵀ * lapp U X ∧ (ch (tp X) (tp A) ^ (m + 1 + 1)) (Gᵀ * (G * Z)) = (lapp U X)ᵀ * lapp U' A ∧ (ch (tp A) (tp A) ^ (m + 1 + 1)) ((G * Z)ᵀ * (G * Z)) = (lapp U' A)ᵀ * lapp U' A
    · simp only [lapp_mul_lapp, pow_succ' _ (m + 1), Module.End.mul_apply, g, and_self]
    --> hy : ∀ j < M, Fine X C G G' ((ch X A ^ j) ((ch (err X A Z) A) (C * Cᵀ))) (y✝ j)
    --> hr : ∀ m < M, ∑ j ∈ range m, y✝ j ≤ r
    --> c' : hs2 ((U * Z - U') * C) ≤ e0 ^ 2 + 2 * e0 * ∑ j ∈ range m, y✝ j + ↑m * (e ^ 2 + 2 * e * r)
    --> ψ : Matrix b✝ n ℝ;  h : ∀ j ≤ m + 1, Fine X C G G' ((ch X A ^ j) ψ) (y j)
    --> ⊢ y 0 * e + ip (U * (ch X A) ((ch X A ^ 0) ψ)) (U * Z - U') ≤ e * ∑ j ∈ range (m + 1), y j + y (m + 1) * e0
    · rw [sum_range_succ', pow_zero, Module.End.one_apply]
      --> ⊢ y 0 * e + ip (U * (ch X A) ψ) (U * Z - U') ≤ e * (∑ k ∈ range m, y (k + 1) + y 0) + y (m + 1) * e0
      linear_combination b' (ch X A ψ) (fun j => y (j + 1)) fun j hj => h (j + 1) (by omega)
    --> ⊢ hs2 ((lapp U X * Z - lapp U' A) * C) ≤ e0 ^ 2 + 2 * e0 * ∑ j ∈ range (m + 1), y j + ↑(m + 1) * (e ^ 2 + 2 * e * r)
    · rw [sum_range_succ, Nat.cast_succ]
      --> ⊢ … ≤ e0 ^ 2 + 2 * e0 * (∑ x ∈ range m, y x + y m) + (↑m + 1) * (e ^ 2 + 2 * e * r)
      linear_combination c + c' + 2 * b' _ y (fun j hj => hy j (by omega)) + 2 * e * hr m (by omega)

variable [DecidableEq n]

theorem sum_weights {p : ℕ → ℝ} {u : ℕ → n → ℝ} {om : n → ℝ} {M : ℕ} (hp : ∀ j < M, 0 < p j) (h1 : ∑ j ∈ range M, p j ≤ 1)
    (h : ∀ i, ∑ j ∈ range M, u j i ^ 2 / p j ≤ om i ^ 2) (U : Matrix k n ℝ) :
    ∑ j ∈ range M, hs (U * diagonal (u j)) ≤ hs (U * diagonal om) := by
  have e u : hs2 (U * diagonal u) = ∑ i, (∑ l, U l i ^ 2) * u i ^ 2 := by
    simp only [hs2, mul_diagonal, mul_pow, Finset.sum_mul]; /-> ⊢ ∑ x, ∑ x_1, U x x_1 ^ 2 * u x_1 ^ 2 = ∑ x, ∑ i, U i x ^ 2 * u x ^ 2 -/ exact sum_comm
  simp only [← mem_range] at hp
  --> hp : ∀ j ∈ range M, 0 < p j
  have q j (hj : j ∈ range M) := div_nonneg (hs2_nonneg (U * diagonal (u j))) (hp j hj).le
  --> q : ∀ j ∈ range M, 0 ≤ hs2 (U * diagonal (u j)) / p j
  refine Real.le_sqrt_of_sq_le ((sum_sq_le_sum_mul_sum_of_sq_le_mul _ (fun j hj => (hp j hj).le) q
    fun j hj => by rw [hs_sq, mul_div_cancel₀ _ (hp j hj).ne']).trans ((mul_le_of_le_one_left (sum_nonneg q) h1).trans ?_))
  --> ⊢ ∑ i ∈ range M, hs2 (U * diagonal (u i)) / p i ≤ hs2 (U * diagonal om)
  simp only [e, sum_div, mul_div_assoc]
  --> ⊢ ∑ x ∈ range M, ∑ x_1, (∑ l, U l x_1 ^ 2) * (u x x_1 ^ 2 / p x) ≤ ∑ i, (∑ l, U l i ^ 2) * om i ^ 2
  rw [sum_comm]
  --> ⊢ ∑ y, ∑ x ∈ range M, (∑ l, U l y ^ 2) * (u x y ^ 2 / p x) ≤ ∑ i, (∑ l, U l i ^ 2) * om i ^ 2
  gcongr with i
  --> i : n;  a✝ : i ∈ univ
  --> ⊢ ∑ x ∈ range M, (∑ l, U l i ^ 2) * (u x i ^ 2 / p x) ≤ (∑ l, U l i ^ 2) * om i ^ 2
  grw [← Finset.mul_sum, h]

theorem Le.decay {V : Met k n} {f kr : ℝ} (hC : Le (ch A A P) P) (hV : Dom (tp A) V.W 1 V.Wt) (P0 : ∀ v, 0 ≤ qf P v)
    (hf : ∀ v, vn (V.W *ᵥ v) ^ 2 ≤ f * qf P v) (hk : ∀ v, (V.l ⬝ᵥ v) ^ 2 ≤ (1 - V.ρ ^ 2) * kr * qf P v) (k0 : 0 ≤ kr)
    (r1 : 0 ≤ 1 - V.ρ ^ 2) (j : ℕ) (v) : qf ((ch A A ^ j) (V.Wᵀ * V.W)) v ≤ ((V.ρ ^ 2) ^ j * f + kr) * qf P v := by
  have a : Le (ch (tp (tp A)) (tp (tp A)) (V.Wᵀ * V.W)) (V.ρ ^ 2 • (V.Wᵀ * V.W) + ((1 - V.ρ ^ 2) * kr) • P) := fun v => by
    --> ⊢ qf ((ch (tp (tp A)) (tp (tp A))) (V.Wᵀ * V.W)) v ≤ qf (V.ρ ^ 2 • (V.Wᵀ * V.W) + ((1 - V.ρ ^ 2) * kr) • P) v
    simp only [qf_ch, qf_add, qf_smul, qf_gram]
    --> ⊢ ∑ x, vn (V.W *ᵥ tp A x *ᵥ v) ^ 2 ≤ V.ρ ^ 2 * vn (V.W *ᵥ v) ^ 2 + (1 - V.ρ ^ 2) * kr * qf P v
    linear_combination hV.2 v + V.vn_Wt v + hk v
  induction j with
  --> ⊢ qf ((ch A A ^ 0) (V.Wᵀ * V.W)) v ≤ ((V.ρ ^ 2) ^ 0 * f + kr) * qf P v
  | zero => rw [pow_zero, Module.End.one_apply, qf_gram]; /-> ⊢ vn (V.W *ᵥ v) ^ 2 ≤ ((V.ρ ^ 2) ^ 0 * f + kr) * qf P v -/ linear_combination hf v + kr * P0 v
  | succ j ih =>
    --> ih : qf ((ch A A ^ j) (V.Wᵀ * V.W)) v ≤ ((V.ρ ^ 2) ^ j * f + kr) * qf P v
    --> ⊢ qf ((ch A A ^ (j + 1)) (V.Wᵀ * V.W)) v ≤ ((V.ρ ^ 2) ^ (j + 1) * f + kr) * qf P v
    refine (a.pow A j v).trans ?_
    --> ⊢ qf ((ch A A ^ j) (V.ρ ^ 2 • (V.Wᵀ * V.W) + ((1 - V.ρ ^ 2) * kr) • P)) v ≤ …
    simp only [map_add, map_smul, qf_add, qf_smul]
    --> ⊢ V.ρ ^ 2 * qf ((ch A A ^ j) (V.Wᵀ * V.W)) v + (1 - V.ρ ^ 2) * kr * qf ((ch A A ^ j) P) v ≤ …
    linear_combination V.ρ ^ 2 * ih + (1 - V.ρ ^ 2) * kr * hC.iter j v

theorem Le.lower {L : Matrix n n ℝ} {lam e1 e2 ν : ℝ} {M : ℕ} (hC : Le (ch A A (C * Cᵀ)) (C * Cᵀ))
    (h1 : hs (ch (tp A) (tp A) L - lam • L) ≤ e1) (h2 : hs (Q - L) ≤ e2) (l0 : 0 ≤ lam) (l1 : lam ≤ 1) (n0 : 0 < ν)
    (h : ν + (M * e1 + e2) * hs2 C ≤ lam ^ M * ip L (C * Cᵀ)) (m) (hm : m ≤ M) : ν ≤ ip Q ((ch A A ^ m) (C * Cᵀ)) := by
  have a m : hs ((ch A A ^ m) (C * Cᵀ)) ≤ hs2 C := by
    obtain ⟨_, _, -, a, -, e, -⟩ := Rel.pow (X := A) (G := (0 : Matrix n n ℝ)) (G' := (0 : Matrix n n ℝ))
      ⟨_, _, C, C, rfl, rfl, le_rfl⟩ (fun _ => by simp [st]) A m
    --> w✝ : Fintype w✝¹;  a : Matrix n w✝¹ ℝ;  e : a * aᵀ = (ch A A ^ m) (C * Cᵀ)
    have c := hC.iter m
    --> c : Le ((ch A A ^ m) (C * Cᵀ)) (C * Cᵀ)
    rw [← e] at c ⊢
    --> c : Le (a * aᵀ) (C * Cᵀ)  ⊢ hs (a * aᵀ) ≤ hs2 C
    grw [hs_mul_le, hs_transpose, ← sq, hs_sq, hs2_eq_trace, hs2_eq_trace]
    --> ⊢ (a * aᵀ).trace ≤ (C * Cᵀ).trace
    exact sum_le_sum fun i _ => by simpa [qf] using c (Pi.single i 1)
  have := (hs_nonneg _).trans h1
  --> this : 0 ≤ e1
  have := (hs_nonneg _).trans h2
  --> this : 0 ≤ e2
  have := hs2_nonneg C
  --> this : 0 ≤ hs2 C
  have p := pos_of_mul_pos_right (lt_of_lt_of_le (by positivity) h) (by positivity)
  --> p : 0 < ip L (C * Cᵀ)
  have b (m : ℕ) : lam ^ m * ip L (C * Cᵀ) ≤ ip L ((ch A A ^ m) (C * Cᵀ)) + m * e1 * hs2 C := by
    induction m with
    --> hm : m ≤ M  ⊢ lam ^ 0 * ip L (C * Cᵀ) ≤ ip L ((ch A A ^ 0) (C * Cᵀ)) + ↑0 * e1 * hs2 C
    | zero => simp
    | succ m ih =>
      --> ih : lam ^ m * ip L (C * Cᵀ) ≤ ip L ((ch A A ^ m) (C * Cᵀ)) + ↑m * e1 * hs2 C
      --> ⊢ lam ^ (m + 1) * ip L (C * Cᵀ) ≤ ip L ((ch A A ^ (m + 1)) (C * Cᵀ)) + ↑(m + 1) * e1 * hs2 C
      have c := (abs_le.1 (abs_ip_le' h1 (a m))).1
      --> c : -(e1 * hs2 C) ≤ ip ((ch (tp A) (tp A)) L - lam • L) ((ch A A ^ m) (C * Cᵀ))
      rw [ip_sub_left, ← ip_ch, ip_smul_left] at c
      --> c : -(e1 * hs2 C) ≤ ip L ((ch A A) ((ch A A ^ m) (C * Cᵀ))) - lam * ip L ((ch A A ^ m) (C * Cᵀ))
      rw [pow_succ' (ch A A), Module.End.mul_apply, Nat.cast_succ]
      --> ⊢ lam ^ (m + 1) * ip L (C * Cᵀ) ≤ ip L ((ch A A) ((ch A A ^ m) (C * Cᵀ))) + (↑m + 1) * e1 * hs2 C
      linear_combination c + lam * ih + m * e1 * hs2 C * l1
  have c := (abs_le.1 (abs_ip_le' h2 (a m))).1
  --> c : -(e2 * hs2 C) ≤ ip (Q - L) ((ch A A ^ m) (C * Cᵀ))
  rw [ip_sub_left] at c
  --> c : -(e2 * hs2 C) ≤ ip Q ((ch A A ^ m) (C * Cᵀ)) - ip L ((ch A A ^ m) (C * Cᵀ))
  linear_combination c + b m + h + ip L (C * Cᵀ) * pow_le_pow_of_le_one l0 l1 hm + e1 * hs2 C * (Nat.cast_le (α := ℝ)).2 hm

end
end Big
end

section -- Big.Ratio
/-! SPEC T1.6: the growth rates of a Gram matrix whose two vectors stay close. -/
namespace Big
open Real
variable {x y z x' y' z' ν e η : ℝ}

theorem log_sub_le (hx : 0 < x) (hy : 0 < y) (h : x - y ≤ y * e) : log x - log y ≤ e := by
  rw [← log_div hx.ne' hy.ne']
  --> ⊢ log (x / y) ≤ e
  exact (log_le_sub_one_of_pos (div_pos hx hy)).trans (by rwa [div_sub_one hy.ne', div_le_iff₀' hy])

theorem log_near (hν : 0 < ν) (h1 : η ≤ 1e-6) (h : |x - x'| ≤ ν * η) (hx : 0.99 * ν ≤ x) :
    0 < x' ∧ |log x' - log x| ≤ 1.1 * η := by
  have h0 := nonneg_of_mul_nonneg_right ((abs_nonneg _).trans h) hν
  --> h0 : 0 ≤ η
  obtain ⟨a, b⟩ := abs_le.1 h
  --> a : -(ν * η) ≤ x - x';  b : x - x' ≤ ν * η
  have c : 0.98 * ν ≤ x' := by linear_combination b + hx + ν * h1 + (0.01 - 1e-6) * hν
  have p : 0 < x' := lt_of_lt_of_le (by positivity) c
  have q : 0 < x := lt_of_lt_of_le (by positivity) hx
  exact ⟨p, abs_sub_le_iff.2 ⟨log_sub_le p q (by linear_combination a + 1.1 * η * hx + 0.089 * ν * h0),
    log_sub_le q p (by linear_combination b + 1.1 * η * c + 0.078 * ν * h0)⟩⟩

theorem log_gram (hν : 0 < ν) (h1 : η ≤ 1e-6) (he : e ≤ 1e-6) (hx : |x - x'| ≤ ν * η) (hy : |y - y'| ≤ ν * η)
    (hz : |z - z'| ≤ ν * η) (h : ν ≤ z) (g : y ^ 2 ≤ x * z) (d : x - 2 * y + z ≤ ν * e) :
    0 < x' ∧ 0 < y' ∧ 0 < z' ∧ 0 ≤ log x' - 2 * log y' + log z' + 4.4 * η ∧
      (log y' - log z') ^ 2 + (log x' - 2 * log y' + log z' + 4.4 * η) ≤ 1.005 * (e + 9 * η) := by
  have h0 := nonneg_of_mul_nonneg_right ((abs_nonneg _).trans hx) hν
  --> h0 : 0 ≤ η
  have z0 := hν.trans_le h
  --> z0 : 0 < z
  obtain ⟨s, p, ey, ex⟩ : ∃ s p, y = (1 + s) * z ∧ x = ((1 + s) ^ 2 + p) * z :=
    ⟨y / z - 1, x / z - (y / z) ^ 2, by field, by field⟩
  rw [ex, ey] at g d
  --> d : ((1 + s) ^ 2 + p) * z - 2 * ((1 + s) * z) + z ≤ ν * e
  --> g : ((1 + s) * z) ^ 2 ≤ ((1 + s) ^ 2 + p) * z * z
  have p0 : 0 ≤ p := nonneg_of_mul_nonneg_right (by linear_combination g) (mul_pos z0 z0)
  replace d : s ^ 2 + p ≤ e := le_of_mul_le_mul_left (by linear_combination d + (s ^ 2 + p) * h) hν
  have s1 : |s| ≤ 1e-3 := abs_le_of_sq_le_sq (by linear_combination d + p0 + he) (by norm_num)
  have s2 : 0.999 ≤ 1 + s := by linear_combination (abs_le.1 s1).1
  have s3 : 0.998 ≤ (1 + s) ^ 2 := by grw [← s2]; /-> ⊢ 0.998 ≤ 0.999 ^ 2 -/ norm_num
  have s0 : 0 < 1 + s := lt_of_lt_of_le (by norm_num) s2
  have x0 : 0 < x := by rw [ex]; /-> ⊢ 0 < ((1 + s) ^ 2 + p) * z -/ positivity
  have y0 : 0 < y := by rw [ey]; /-> ⊢ 0 < (1 + s) * z -/ positivity
  obtain ⟨a, ax⟩ := log_near hν h1 hx (by rw [ex]; gcongr; /-> ⊢ 0.99 ≤ (1 + s) ^ 2 + p -/ linear_combination s3 + p0)
  --> a : 0 < x';  ax : |log x' - log x| ≤ 1.1 * η
  obtain ⟨b, ay⟩ := log_near hν h1 hy (by rw [ey]; gcongr; /-> ⊢ 0.99 ≤ 1 + s -/ linear_combination s2)
  --> b : 0 < y';  ay : |log y' - log y| ≤ 1.1 * η
  obtain ⟨c, az⟩ := log_near hν h1 hz (by linear_combination h + 0.01 * hν)
  --> c : 0 < z';  az : |log z' - log z| ≤ 1.1 * η
  have a1 : |log y - log z| ≤ 1.002 * |s| := abs_sub_le_iff.2
    ⟨log_sub_le y0 z0 (by linear_combination ey + z * le_abs_self s + 0.002 * z * abs_nonneg s),
    log_sub_le z0 y0 (by rw [ey]; /-> ⊢ z - (1 + s) * z ≤ (1 + s) * z * (1.002 * |s|) -/ linear_combination z * (neg_le_abs s + 1.002 * |s| * s2 + 0.000998 * abs_nonneg s))⟩
  have a2 : |log y' - log z'| ≤ 1.002 * |s| + 2.2 * η := by
    grw [abs_sub_le _ (log y), abs_sub_le (log y) (log z), abs_sub_comm (log z)]; /-> ⊢ |log y' - log y| + (|log y - log z| + |log z' - log z|) ≤ 1.002 * |s| + 2.2 * η -/ linear_combination ay + a1 + az
  have b1 := log_le_log (y := x * z) (mul_pos y0 y0) (by rw [ex, ey, ← sq]; /-> ⊢ ((1 + s) * z) ^ 2 ≤ ((1 + s) ^ 2 + p) * z * z -/ exact g)
  --> b1 : log (y * y) ≤ log (x * z)
  have b2 := log_sub_le (e := 1.005 * p) (mul_pos x0 z0) (mul_pos y0 y0)
    (by rw [ex, ey]; /-> ⊢ ((1 + s) ^ 2 + p) * z * z - (1 + s) * z * ((1 + s) * z) ≤ (1 + s) * z * ((1 + s) * z) * (1.005 * p) -/ linear_combination z ^ 2 * (1.005 * p * s3 + 0.00299 * p0))
  --> b2 : log (x * z) - log (y * y) ≤ 1.005 * p
  rw [log_mul y0.ne' y0.ne', log_mul x0.ne' z0.ne'] at b1 b2
  --> b1 : log y + log y ≤ log x + log z;  b2 : log x + log z - (log y + log y) ≤ 1.005 * p
  rw [abs_le] at ax ay az
  --> ax : -(1.1 * η) ≤ log x' - log x ∧ log x' - log x ≤ 1.1 * η
  --> ay : -(1.1 * η) ≤ log y' - log y ∧ log y' - log y ≤ 1.1 * η
  --> az : -(1.1 * η) ≤ log z' - log z ∧ log z' - log z ≤ 1.1 * η
  refine ⟨a, b, c, by linear_combination b1 + ax.1 + 2 * ay.2 + az.1, ?_⟩
  --> ⊢ (log y' - log z') ^ 2 + (log x' - 2 * log y' + log z' + 4.4 * η) ≤ 1.005 * (e + 9 * η)
  grw [← sq_abs, a2]
  --> ⊢ (1.002 * |s| + 2.2 * η) ^ 2 + (log x' - 2 * log y' + log z' + 4.4 * η) ≤ 1.005 * (e + 9 * η)
  linear_combination b2 + ax.2 + 2 * ay.1 + az.2 + 1.005 * d + 1.002 ^ 2 * sq_abs s + 0.000996 * sq_nonneg s +
    4.4088 * η * s1 + 4.84 * η * h1 + (0.245 - 4.4088e-3 - 4.84e-6) * h0

theorem exp_quad {u w T : ℝ} (h : u ^ 2 + w ≤ T) (hw : -T ≤ w) (hT : T ≤ 1e-6) :
    exp u ^ 2 * exp w - 2 * exp u + 1 ≤ 1.01 * T := by
  have a : |u| ≤ 1.5e-3 := abs_le_of_sq_le_sq (by linear_combination h + hw + 2 * hT) (by norm_num)
  have b : |w| ≤ T := abs_le.2 ⟨hw, by linear_combination h + sq_nonneg u⟩
  have c := abs_exp_sub_one_sub_id_le (a.trans (by norm_num))
  --> c : |rexp u - 1 - u| ≤ u ^ 2
  have d := le_of_abs_le (abs_exp_sub_one_sub_id_le ((b.trans hT).trans (by norm_num)))
  --> d : rexp w - 1 - w ≤ w ^ 2
  obtain ⟨v, e⟩ : ∃ v, exp u = v + 1 := ⟨_, (sub_add_cancel _ _).symm⟩
  rw [e, add_sub_cancel_right, ← sq_abs] at c
  --> c : |v - u| ≤ |u| ^ 2
  replace c : |v| ≤ 1.0015 * |u| := by linear_combination c + abs_sub_abs_le_abs_sub v u + |u| * a
  have T0 := (abs_nonneg w).trans b
  --> T0 : 0 ≤ T
  have v1 : |v| ≤ 1.6e-3 := by linear_combination c + 1.0015 * a
  have v2 : v ^ 2 ≤ 1.0015 ^ 2 * u ^ 2 := by grw [← sq_abs, c, mul_pow, sq_abs]
  have v3 : v * (v + 2) * w + (v + 1) ^ 2 * w * w ≤ 1.6e-3 * (1.6e-3 + 2) * T + (1.6e-3 + 1) ^ 2 * 1e-6 * T := by
    refine le_of_abs_le ((abs_add_le _ _).trans ?_)
    --> ⊢ |v * (v + 2) * w| + |(v + 1) ^ 2 * w * w| ≤ 16e-4 * (16e-4 + 2) * T + (16e-4 + 1) ^ 2 * 1e-6 * T
    simp only [abs_mul, abs_pow]
    --> ⊢ |v| * |v + 2| * |w| + |v + 1| ^ 2 * |w| * |w| ≤ 16e-4 * (16e-4 + 2) * T + (16e-4 + 1) ^ 2 * 1e-6 * T
    gcongr <;> first | exact b.trans hT | exact (abs_add_le _ _).trans (by simpa)
  rw [e]
  --> ⊢ (v + 1) ^ 2 * rexp w - 2 * (v + 1) + 1 ≤ 1.01 * T
  linear_combination (v + 1) ^ 2 * d + v3 + v2 + h + 0.00300225 * (h + hw) + (0.00079294 - 1.0016 ^ 2 * 1e-6) * T0

theorem two_times {a a' b b' u w k F G : ℝ} (hk : 1 ≤ k) (hb : 0 ≤ b) (hb' : 0 ≤ b') (h : a ^ 2 + b ≤ k * F)
    (h' : a' ^ 2 + b' ≤ k * F + (k + 1) * G) (hG : 0 ≤ G) (hT : k * F + (k + 1) * G ≤ 1e-6) (eu : a' = a + (k + 1) * u)
    (ew : b' = b + (k + 1) * w) : exp u ^ 2 * exp w - 2 * exp u + 1 ≤ 1.01 * (G + F) := by
  subst eu ew
  --> hb' : 0 ≤ b + (k + 1) * w;  h' : (a + (k + 1) * u) ^ 2 + (b + (k + 1) * w) ≤ k * F + (k + 1) * G
  have k0 : 0 < k := by positivity
  have k1 : 0 < k + 1 := by positivity
  have F0 := nonneg_of_mul_nonneg_right (le_trans (by positivity) h) k0
  --> F0 : 0 ≤ F
  refine exp_quad (le_of_mul_le_mul_left ?_ (mul_pos k0 k1)) (le_of_mul_le_mul_left ?_ k1) ?_
  --> ⊢ k * (k + 1) * (u ^ 2 + w) ≤ k * (k + 1) * (G + F)
  · linear_combination k * h' + h + (k + 1) * (hb + sq_nonneg (a + k * u))
  --> ⊢ (k + 1) * -(G + F) ≤ (k + 1) * w
  · linear_combination h + hb' + sq_nonneg a + F0 + (k + 1) * hG
  --> ⊢ G + F ≤ 1e-6
  · linear_combination hT + F * hk + k * hG

theorem ratio {x y z : ℕ → ℝ} {lx ly lz δ S S0 : ℝ} {m M N : ℕ} (px : 0 < lx) (py : 0 < ly) (pz : 0 < lz) (h1 : lz ≤ 1)
    (hx : ∃ a, ∀ j ≥ m, |x j - a * lx ^ j| ≤ δ) (hy : ∃ a, ∀ j ≥ m, |y j - a * ly ^ j| ≤ δ)
    (hz : ∃ a, ∀ j ≥ m, |z j - a * lz ^ j| ≤ δ) (hl : ∀ j ≤ M, ν ≤ z j)
    (h : ∀ j ≥ m, j ≤ M → y j ^ 2 ≤ x j * z j ∧ x j - 2 * y j + z j ≤ S0 + j * S) (hν : 0 < ν) (hS : 0 ≤ S) (hN : 0 < N)
    (hM : m + 2 * N ≤ M) (hT : S0 + M * S + 9 * δ ≤ 9e-7 * ν) :
    lx ^ N - 2 * ly ^ N + lz ^ N ≤ 1.016 * N * (S + (S0 + m * S + 9 * δ) / (M - m - N)) / ν := by
  obtain ⟨⟨ax, hx⟩, ⟨ay, hy⟩, az, hz⟩ := And.intro hx (And.intro hy hz)
  --> ax : ℝ;  hx : ∀ j ≥ m, |x j - ax * lx ^ j| ≤ δ;  ay : ℝ;  hy : ∀ j ≥ m, |y j - ay * ly ^ j| ≤ δ
  --> az : ℝ;  hz : ∀ j ≥ m, |z j - az * lz ^ j| ≤ δ
  have s (x) : ∃ y, x = ν * y := ⟨x / ν, by field⟩
  obtain ⟨⟨η, rfl⟩, ⟨S, rfl⟩, S0, rfl⟩ := And.intro (s δ) (And.intro (s S) (s S0))
  --> η : ℝ;  hx✝ : ∃ a, ∀ j ≥ m, |x j - a * lx ^ j| ≤ ν * η
  --> hy✝ : ∃ a, ∀ j ≥ m, |y j - a * ly ^ j| ≤ ν * η;  hz✝ : ∃ a, ∀ j ≥ m, |z j - a * lz ^ j| ≤ ν * η
  --> hx : ∀ j ≥ m, |x j - ax * lx ^ j| ≤ ν * η;  hy : ∀ j ≥ m, |y j - ay * ly ^ j| ≤ ν * η
  --> hz : ∀ j ≥ m, |z j - az * lz ^ j| ≤ ν * η;  hS : 0 ≤ ν * S
  --> h : ∀ j ≥ m, j ≤ M → y j ^ 2 ≤ x j * z j ∧ x j - 2 * y j + z j ≤ ν * S0 + ↑j * (ν * S)
  --> hT : ν * S0 + ↑M * (ν * S) + 9 * (ν * η) ≤ 9e-7 * ν
  --> ⊢ lx ^ N - 2 * ly ^ N + lz ^ N ≤ 1.016 * ↑N * (ν * S + (ν * S0 + ↑m * (ν * S) + 9 * (ν * η)) / (↑M - ↑m - ↑N)) / ν
  have η0 := nonneg_of_mul_nonneg_right ((abs_nonneg _).trans (hx m le_rfl)) hν
  --> η0 : 0 ≤ η
  replace hS := nonneg_of_mul_nonneg_right hS hν
  --> hS : 0 ≤ S
  replace hT : S0 + M * S + 9 * η ≤ 9e-7 := le_of_mul_le_mul_left (by linear_combination hT) hν
  have g j (a : m ≤ j) (b : j ≤ M) := log_gram (e := S0 + j * S) hν (η := η) (by
      --> j : ℕ;  a : m ≤ j;  b : j ≤ M  ⊢ η ≤ 1e-6
      have c := h M (by omega) le_rfl
      --> c : y M ^ 2 ≤ x M * z M ∧ x M - 2 * y M + z M ≤ ν * S0 + ↑M * (ν * S)
      have d := hν.trans_le (hl M le_rfl)
      --> d : 0 < z M
      have : 0 ≤ S0 + M * S := nonneg_of_mul_nonneg_right
        (by linear_combination c.1 + z M * c.2 + sq_nonneg (y M - z M)) (mul_pos hν d)
      linear_combination (hT + this) / 9)
    (by grw [b]; linear_combination hT + 9 * η0) (hx j a) (hy j a) (hz j a) (hl j b) (h j a b).1
    (by linear_combination (h j a b).2)
  --> g : ∀ (j : ℕ), m ≤ j → j ≤ M → 0 < ax * lx ^ j ∧ 0 < ay * ly ^ j ∧ 0 < az * lz ^ j ∧ 0 ≤ log (ax * lx ^ j) - 2 * log (ay * ly ^ j) + log (az * lz ^ j) + 4.4 * η ∧ (log (ay * ly ^ j) - log (az * lz ^ j)) ^ 2 + (log (ax * lx ^ j) - 2 * log (ay * ly ^ j) + log (az * lz ^ j) + 4.4 * η) ≤ 1.005 * (S0 + ↑j * S + 9 * η)
  obtain ⟨x0, y0, z0, b0, b1⟩ := g m le_rfl (by omega)
  --> x0 : 0 < ax * lx ^ m;  y0 : 0 < ay * ly ^ m;  z0 : 0 < az * lz ^ m
  --> b0 : 0 ≤ log (ax * lx ^ m) - 2 * log (ay * ly ^ m) + log (az * lz ^ m) + 4.4 * η
  --> b1 : (log (ay * ly ^ m) - log (az * lz ^ m)) ^ 2 + (log (ax * lx ^ m) - 2 * log (ay * ly ^ m) + log (az * lz ^ m) + 4.4 * η) ≤ 1.005 * (S0 + ↑m * S + 9 * η)
  obtain ⟨-, -, -, b2, b3⟩ := g M (by omega) le_rfl
  --> b2 : 0 ≤ log (ax * lx ^ M) - 2 * log (ay * ly ^ M) + log (az * lz ^ M) + 4.4 * η
  --> b3 : (log (ay * ly ^ M) - log (az * lz ^ M)) ^ 2 + (log (ax * lx ^ M) - 2 * log (ay * ly ^ M) + log (az * lz ^ M) + 4.4 * η) ≤ 1.005 * (S0 + ↑M * S + 9 * η)
  obtain ⟨k, e⟩ : ∃ k : ℝ, (M : ℝ) = m + (k + 1) * N := ⟨(M - m) / N - 1, by field⟩
  have k1 : 1 ≤ k := le_of_mul_le_mul_left (by rify at hM; linear_combination hM + e) (Nat.cast_pos.2 hN)
  have f {a l : ℝ} (p : 0 < l) (q : 0 < a * l ^ m) : log (a * l ^ M) = log (a * l ^ m) + (k + 1) * log (l ^ N) := by
    simp only [log_mul (left_ne_zero_of_mul q.ne') (pow_pos p _).ne', log_pow, e]; /-> ⊢ log a + (↑m + (k + 1) * ↑N) * log l = log a + ↑m * log l + (k + 1) * (↑N * log l) -/ ring
  have p := nonneg_of_mul_nonneg_right (le_trans (by positivity) b1) (by norm_num)
  --> p : 0 ≤ S0 + ↑m * S + 9 * η
  rw [e] at b3 hT
  --> hT : S0 + (↑m + (k + 1) * ↑N) * S + 9 * η ≤ 9e-7
  --> b3 : … ≤ 1.005 * (S0 + (↑m + (k + 1) * ↑N) * S + 9 * η)
  have t := two_times (F := 1.005 * (S0 + m * S + 9 * η) / k) (G := 1.005 * N * S) (u := log (ly ^ N) - log (lz ^ N))
    (w := log (lx ^ N) - log (ly ^ N) - log (ly ^ N) + log (lz ^ N)) k1 b0 b2 (b1.trans_eq (by field))
    (b3.trans_eq (by field)) (by positivity) (by rw [mul_div_cancel₀ _ (by positivity)]; /-> ⊢ 1.005 * (S0 + ↑m * S + 9 * η) + (k + 1) * (1.005 * ↑N * S) ≤ 1e-6 -/ linear_combination 1.005 * hT)
    (by rw [f py y0, f pz z0]; ring) (by rw [f px x0, f py y0, f pz z0]; /-> ⊢ log (ax * lx ^ m) + (k + 1) * log (lx ^ N) - 2 * (log (ay * ly ^ m) + (k + 1) * log (ly ^ N)) + (log (az * lz ^ m) + (k + 1) * log (lz ^ N)) + 4.4 * η = log (ax * lx ^ m) - 2 * log (ay * ly ^ m) + log (az * lz ^ m) + 4.4 * η + (k + 1) * (log (lx ^ N) - log (ly ^ N) - log (ly ^ N) + log (lz ^ N)) -/ ring)
  --> t : rexp (log (ly ^ N) - log (lz ^ N)) ^ 2 * rexp (log (lx ^ N) - log (ly ^ N) - log (ly ^ N) + log (lz ^ N)) - 2 * rexp (log (ly ^ N) - log (lz ^ N)) + 1 ≤ 1.01 * (1.005 * ↑N * S + 1.005 * (S0 + ↑m * S + 9 * η) / k)
  simp only [exp_sub, exp_add, exp_log, pow_pos, px, py, pz] at t
  --> t : (ly ^ N / lz ^ N) ^ 2 * (lx ^ N / ly ^ N / ly ^ N * lz ^ N) - 2 * (ly ^ N / lz ^ N) + 1 ≤ …
  refine le_trans (le_of_eq (by field)) ((mul_le_mul t ((pow_le_one₀ (n := N) pz.le h1).trans
    (by norm_num : (1 : ℝ) ≤ 1.016 / 1.01505)) (by positivity) (by positivity)).trans_eq ?_)
  --> ⊢ 1.01 * (1.005 * ↑N * S + 1.005 * (S0 + ↑m * S + 9 * η) / k) * (1.016 / 1.01505) = …
  rw [show (M : ℝ) - m - N = k * N by rw [e]; ring]; /-> ⊢ … = 1.016 * ↑N * (ν * S + … / (k * ↑N)) / ν -/ field

end Big
end

section -- Big.Sym
/-! Operator bounds from powers, and families that are their own mirror images. -/
namespace Big
open TN Matrix
noncomputable section
variable {σ ι k k' m n n' : Type} [Fintype σ] [Fintype ι] [Fintype k] [Fintype k'] [Fintype m] [Fintype n] [Fintype n']
  [DecidableEq n] [DecidableEq n'] {M : σ → Matrix n n ℝ} {M' : σ → Matrix n' n' ℝ} {F P : Matrix n n ℝ} {π : σ → σ} {c : ℝ} {j : ℕ}

theorem opLe_of_pow (e : Pᵀ = P) (h0 : 0 ≤ c) (hj : j ≠ 0) (h : hs2 (P ^ j) ≤ (c ^ j) ^ 2) : OpLe P c := opLe_iff.2 ⟨h0, fun x => by
  --> ⊢ vn (P *ᵥ x) ≤ c * vn x
  obtain rfl | x0 := eq_or_ne x 0
  --> ⊢ vn (P *ᵥ 0) ≤ c * vn 0
  · simp
  --> x0 : x ≠ 0
  replace x0 := vn_pos x0
  --> x0 : 0 < vn x
  obtain ⟨r, hr⟩ : ∃ r, vn (P *ᵥ x) = r * vn x := ⟨_, (div_mul_cancel₀ _ x0.ne').symm⟩
  refine hr ▸ mul_le_mul_of_nonneg_right (not_lt.1 fun k => ?_) x0.le
  --> k : c < r  ⊢ False
  have r0 := h0.trans_lt k
  --> r0 : 0 < r
  have a j : r ^ j * vn x ≤ vn ((P ^ j) *ᵥ x) ∧ r * vn ((P ^ j) *ᵥ x) ≤ vn (P *ᵥ (P ^ j) *ᵥ x) := by
    induction j with
    --> hj : j ≠ 0;  h : hs2 (P ^ j) ≤ (c ^ j) ^ 2
    --> ⊢ r ^ 0 * vn x ≤ vn (P ^ 0 *ᵥ x) ∧ r * vn (P ^ 0 *ᵥ x) ≤ vn (P *ᵥ P ^ 0 *ᵥ x)
    | zero => simp [hr]
    | succ j ih =>
      --> ih : r ^ j * vn x ≤ vn (P ^ j *ᵥ x) ∧ r * vn (P ^ j *ᵥ x) ≤ vn (P *ᵥ P ^ j *ᵥ x)
      --> ⊢ r ^ (j + 1) * vn x ≤ vn (P ^ (j + 1) *ᵥ x) ∧ r * vn (P ^ (j + 1) *ᵥ x) ≤ vn (P *ᵥ P ^ (j + 1) *ᵥ x)
      rw [pow_succ' P, ← mulVec_mulVec]
      --> ⊢ r ^ (j + 1) * vn x ≤ vn (P *ᵥ P ^ j *ᵥ x) ∧ r * vn (P *ᵥ P ^ j *ᵥ x) ≤ vn (P *ᵥ P *ᵥ P ^ j *ᵥ x)
      generalize (P ^ j) *ᵥ x = y at ih ⊢
      --> y : n → ℝ;  ih : r ^ j * vn x ≤ vn y ∧ r * vn y ≤ vn (P *ᵥ y)
      --> ⊢ r ^ (j + 1) * vn x ≤ vn (P *ᵥ y) ∧ r * vn (P *ᵥ y) ≤ vn (P *ᵥ P *ᵥ y)
      have := le_of_abs_le (abs_dot_le y (Pᵀ *ᵥ P *ᵥ y))
      --> this : y ⬝ᵥ Pᵀ *ᵥ P *ᵥ y ≤ vn y * vn (Pᵀ *ᵥ P *ᵥ y)
      rw [dotProduct_mulVec, vecMul_transpose, ← vn_sq, e] at this
      --> this : vn (P *ᵥ y) ^ 2 ≤ vn y * vn (P *ᵥ P *ᵥ y)
      have _ := vn_nonneg (P *ᵥ y)
      --> x✝ : 0 ≤ vn (P *ᵥ y)
      exact ⟨by linear_combination r * ih.1 + ih.2,
        le_of_mul_le_mul_left (by linear_combination this + vn (P *ᵥ y) * ih.2) (ih.1.trans_lt' (by positivity))⟩
  exact (((a j).1.trans ((OpLe.of_hs ((hs_le_iff (by positivity)).2 h)).vn_le x)).not_gt (by gcongr))⟩

theorem opLe_of_gram {U : Matrix k n ℝ} {b : ℝ} (h : hs2 ((Uᵀ * U) ^ j) ≤ b) (k : 0 ≤ c ∧ j ≠ 0 ∧ b ≤ ((c ^ 2) ^ j) ^ 2) : OpLe U c :=
  .of_gram k.1 (opLe_of_pow (transpose_mul ..) (sq_nonneg _) k.2.1 (h.trans k.2.2))

theorem dom_lapp (W : Matrix k m ℝ) (M : σ → Matrix m n ℝ) : Dom M W 1 (lapp W M) := ⟨zero_le_one, fun v => by
  --> ⊢ ∑ w, vn (W *ᵥ M w *ᵥ v) ^ 2 ≤ 1 ^ 2 * vn (lapp W M *ᵥ v) ^ 2
  simp only [← qf_gram, lapp_mul_lapp, qf_ch, one_pow, one_mul, le_refl]⟩

theorem Dom.of_pow {W : Matrix k n ℝ} {U : Matrix ι n ℝ} {V : Matrix k' n ℝ} {p : n → ℝ} (h : Dom M W 1 U)
    (k : hs2 ((diagonal p * (Uᵀ * U - Vᵀ * V) * diagonal p + 1) ^ j) ≤ c) (hc : j ≠ 0 ∧ c ≤ 1) (hp : ∀ i, p i ≠ 0) :
    Dom M W 1 V := ⟨h.1, fun v => by
  --> ⊢ ∑ w, vn (W *ᵥ M w *ᵥ v) ^ 2 ≤ 1 ^ 2 * vn (V *ᵥ v) ^ 2
  have := le_of_abs_le ((opLe_of_pow (by simp [mul_assoc]) h.1 hc.1 (k.trans (by simp [hc]))).abs_dot
    (diagonal p⁻¹ *ᵥ v) (diagonal p⁻¹ *ᵥ v))
  --> this : diagonal p⁻¹ *ᵥ v ⬝ᵥ (diagonal p * (Uᵀ * U - Vᵀ * V) * diagonal p + 1) *ᵥ diagonal p⁻¹ *ᵥ v ≤ 1 * vn (diagonal p⁻¹ *ᵥ v) * vn (diagonal p⁻¹ *ᵥ v)
  nth_rw 1 [← qf, ← diagonal_transpose p] at this
  --> this : qf ((diagonal p)ᵀ * (Uᵀ * U - Vᵀ * V) * diagonal p + 1) (diagonal p⁻¹ *ᵥ v) ≤ …
  rw [qf_add, qf_conj, mulVec_mulVec, show diagonal p * diagonal p⁻¹ = 1 by simp [hp], qf_sub, qf_gram, qf_gram, qf, one_mulVec,
    one_mulVec, ← vn_sq] at this
  --> this : vn (U *ᵥ v) ^ 2 - vn (V *ᵥ v) ^ 2 + vn (diagonal p⁻¹ *ᵥ v) ^ 2 ≤ …
  linear_combination this + h.2 v⟩

structure Sym (M : σ → Matrix n n ℝ) (F : Matrix n n ℝ) (π : σ → σ) : Prop where
  tr : Fᵀ = F
  sq : F * F = 1
  inv : π.Involutive
  eq : ∀ w, M (π w) = F * (M w)ᵀ * F

namespace Sym
variable (h : Sym M F π)
include h
theorem cancel (x : Matrix k n ℝ) : x * F * F = x := by rw [Matrix.mul_assoc, h.sq, Matrix.mul_one]
theorem vn_eq (v) : vn (F *ᵥ v) = vn v := by rw [vn, dotProduct_mulVec, vecMul_mulVec, h.tr, h.sq, vecMul_one, vn]
theorem hs2_eq (x : Matrix k n ℝ) : hs2 (x * F) = hs2 x := by rw [← ip_self, ip_mul_right, h.tr, h.cancel, ip_self]

theorem ch_eq {F'} (h' : Sym M' F' π) (L : Matrix n n' ℝ) : ch M M' (F * L * F') = F * ch (tp M) (tp M') L * F' := by
  rw [ch_apply, ← h.inv.bijective.sum_comp]
  --> ⊢ ∑ i, M (π i) * (F * L * F') * (M' (π i))ᵀ = F * (ch (tp M) (tp M')) L * F'
  simp [ch_tp, h.eq, h'.eq, Matrix.mul_sum, Matrix.sum_mul, ← Matrix.mul_assoc, h'.tr, h.cancel, h'.cancel]
end Sym

theorem Met.Ok.cancel {H : Met k n} (h : H.Ok) (x : Matrix m n ℝ) : x * H.Wiᵀ * H.W = x := by
  rw [Matrix.mul_assoc, h.inv, Matrix.mul_one]
theorem Met.Ok.cancel' {H : Met k n} (h : H.Ok) (x : Matrix m n ℝ) : x * H.Wᵀ * H.Wi = x := by
  rw [Matrix.mul_assoc, ← transpose_transpose H.Wi, ← transpose_mul, h.inv, transpose_one, Matrix.mul_one]

def colv (v : n → ℝ) : Matrix n Unit ℝ := of fun i _ => v i

/-- A metric for a family, and its reflection. -/
structure Fam (k n : Type) where
  H : Met k n
  F : Matrix n n ℝ

namespace Fam
variable (G : Fam k n)
def V : Met k n := ⟨G.H.W * G.F, G.H.Wi * G.F, G.F *ᵥ G.H.z, G.H.ρ⟩
def l : Matrix Unit n ℝ := (G.H.W * colv G.H.z)ᵀ * G.H.W
def Wt : Matrix (k ⊕ Unit) n ℝ := fromRows (G.H.ρ • G.H.W) G.l
theorem d_eq : G.H.d = hs2 (G.H.W * colv G.H.z) := by rw [Met.d, ← vn_sq, ← hs2_row, ← hs2_transpose]; /-> ⊢ hs2 (of fun x => G.H.W *ᵥ G.H.z)ᵀ = hs2 (G.H.W * colv G.H.z) -/ rfl

structure Ok (M : σ → Matrix n n ℝ) (π : σ → σ) : Prop extends Sym M G.F π where
  ok : G.H.Ok
  dom : Dom M G.H.W 1 G.Wt

variable {G} (h : G.Ok M π)
include h
theorem Ok.Wz : G.V.W *ᵥ G.V.z = G.H.W *ᵥ G.H.z := by rw [V, mulVec_mulVec, h.cancel]
theorem Ok.d : G.V.d = G.H.d := by rw [Met.d, h.Wz, Met.d]
theorem Ok.l : G.V.l = G.H.l ᵥ* G.F := by rw [Met.l, h.Wz, Met.l, vecMul_vecMul, V]
theorem Ok.Wt : G.V.Wt = G.Wt * G.F := by rw [Fam.Wt, fromRows_mul, Matrix.smul_mul, Met.Wt, h.l]; /-> ⊢ (G.V.ρ • G.V.W).fromRows (of fun x => G.H.l ᵥ* G.F) = (G.H.ρ • (G.H.W * G.F)).fromRows (G.l * G.F) -/ rfl

theorem Ok.ok' : G.V.Ok := ⟨h.ok.pos, by
  --> ⊢ G.V.Wiᵀ * G.V.W = 1
  rw [V, transpose_mul, ← Matrix.mul_assoc, h.ok.cancel, h.tr, h.sq]⟩

theorem Ok.dom' : Dom (tp M) G.V.W 1 G.V.Wt := ⟨zero_le_one, fun v => by
  --> ⊢ ∑ w, vn (G.V.W *ᵥ tp M w *ᵥ v) ^ 2 ≤ 1 ^ 2 * vn (G.V.Wt *ᵥ v) ^ 2
  rw [← h.inv.bijective.sum_comp, h.Wt]
  --> ⊢ ∑ i, vn (G.V.W *ᵥ tp M (π i) *ᵥ v) ^ 2 ≤ 1 ^ 2 * vn ((G.Wt * G.F) *ᵥ v) ^ 2
  simpa [tp, V, h.eq, h.tr, ← Matrix.mul_assoc, h.cancel] using h.dom.2 (G.F *ᵥ v)⟩
end Fam

theorem Met.ok {Q} {B C : Matrix k n ℝ} {z} (h : 0 < c) (e : Qᵀ * P = 1) : Met.Ok ⟨fromRows P B, fromRows (Q * (1 - Bᵀ * C)) C, z, c⟩ :=
  ⟨h, by simp [transpose_fromRows, fromCols_mul_fromRows, mul_assoc, e, -mul_fromCols, -fromRows_mul]⟩

/-- `Chan.Ok` without the fact EP, in the form that is checked. -/
structure Chan.Pre (C : Chan n n') (G : Fam k n) (G' : Fam k' n') (o : ℝ) (N : ℕ) (dt : ℝ) : Prop where
  TH : hs (G.Wt * G.F * (C.t • (G.F * colv G.H.z * G'.l) - C.L) * G'.H.Wiᵀ) ≤ C.th
  num : C.Num o G.H.ρ G.H.d G'.H.ρ G'.H.d
  tail : C.tail o G.H.ρ G.H.d G'.H.ρ G'.H.d G.H.card G'.H.card N ≤ dt

theorem Chan.Pre.mixing {C : Chan n n'} {G : Fam k n} {G' : Fam k' n'} {o N dt} (h : C.Pre G G' o N dt) (hN : 6 ≤ N) (hG : G.Ok M π)
    (h1 : G'.H.Ok) (h2 : Dom M' G'.H.W o G'.Wt) (EP : hs (G.Wt * G.F * (ch (tp M) (tp M') C.L - C.lam • C.L) * G'.H.Wiᵀ) ≤ C.ep) :
    ∃ L v l, l ≤ C.lam + C.B * C.ep ∧ 0.9 ≤ l ∧ C.μ ≤ 0.7 ∧ 0 ≤ C.K ∧ Mixing (nrm G.V G'.H) (ch M M') L v l C.μ C.K ∧
      |(kr M M' ^ N).trace - l ^ N| ≤ dt :=
  C.mixing hG.ok' h1 hG.dom' h2 (by rw [hG.Wt, vecMulVec_eq Unit]; exact h.TH) (hG.Wt ▸ EP) (hG.d ▸ h.num) hN (hG.d ▸ h.tail)

end
end Big
end

section -- Big.Facts
/-! The facts of py/big/SPEC.md, for arbitrary families, and what they give for the traces of the five channels. -/
namespace Big
open TN Matrix Finset
set_option maxHeartbeats 200000
noncomputable section
variable {σ τ k k' n b r : Type} [Fintype σ] [Fintype τ] [Fintype k] [Fintype k'] [Fintype n] [Fintype b] [Fintype r]
  [DecidableEq σ] [DecidableEq n] [DecidableEq b] {X : σ → Matrix b b ℝ} {A : σ → Matrix n n ℝ} {π : σ → σ}

theorem diag_inv {c : n → ℝ} (h : ∀ i, c i ≠ 0) : diagonal c⁻¹ * diagonal c = 1 := by simp [h]
theorem diag_sq (c : n → ℝ) : diagonal (c ^ 2) = diagonal c * (diagonal c)ᵀ := by simp [sq]
theorem qf_diag (c v : n → ℝ) : qf (diagonal (c ^ 2)) v = vn (diagonal c *ᵥ v) ^ 2 := by
  rw [← qf_gram, diag_sq, diagonal_transpose]

def Fam.Bd (G : Fam k b) (P : Matrix b r ℝ) (Q : Matrix r b ℝ) (c : ℝ) : Prop :=
  hs2 (fromRows (fromRows (G.H.Wi * G.F) G.H.W * P) (fromRows (G.Wt * G.F) G.H.Wi * Qᵀ)) ≤ c

theorem Fam.Bd.le {G : Fam k b} {P : Matrix b r ℝ} {Q c} (h : G.Bd P Q c) :
    hs (G.V.Wi * P) ≤ √c ∧ hs (G.H.W * P) ≤ √c ∧ hs (G.Wt * G.F * Qᵀ) ≤ √c ∧ hs (G.H.Wi * Qᵀ) ≤ √c := by
  simp only [Bd, fromRows_mul, hs2_fromRows] at h
  --> h : hs2 (G.H.Wi * G.F * P) + hs2 (G.H.W * P) + (hs2 (G.Wt * G.F * Qᵀ) + hs2 (G.H.Wi * Qᵀ)) ≤ c
  simp only [← hs_sq] at h
  --> h : hs (G.H.Wi * G.F * P) ^ 2 + hs (G.H.W * P) ^ 2 + (hs (G.Wt * G.F * Qᵀ) ^ 2 + hs (G.H.Wi * Qᵀ) ^ 2) ≤ c
  refine ⟨?_, ?_, ?_, ?_⟩ <;> refine Real.le_sqrt_of_sq_le (h.trans' (sub_nonneg.1 ?_)) <;> (try dsimp only [V]) <;> ring_nf <;> positivity

structure Zip (b n : Type) where
  Y : Matrix n b ℝ
  (c om s k : n → ℝ)
  (th p : ℕ → ℝ)
  (Lam e' eta ka nk f1 fb fl a0 a1 q t S1 lam e1 e2 nu : ℝ)
  (m0 M : ℕ)

namespace Zip
variable (z : Zip b n)
abbrev C : Matrix n n ℝ := diagonal z.c
abbrev C2 : Matrix n n ℝ := diagonal (z.c ^ 2)
abbrev G : Matrix n b ℝ := z.C * z.Y
def Z (FX : Fam k b) (FA : Fam k' n) : Matrix b n ℝ := FX.F * z.Yᵀ * FA.F
def U (X : σ → Matrix b b ℝ) (A : σ → Matrix n n ℝ) : Matrix (σ × n) b ℝ := lapp z.G X - lapp z.C A * z.Y
def ga (ρ : ℝ) (j : ℕ) : ℝ := (ρ ^ 2) ^ j * (z.f1 + z.fb) + z.fl / (1 - ρ ^ 2)
def S : ℝ := (1 + z.t) * ((1 / z.a1 ^ 2 + z.ka ^ 2) * z.S1)

structure Ok (X : σ → Matrix b b ℝ) (A : σ → Matrix n n ℝ) (FX : Fam k b) (FA : Fam (n ⊕ r) n) (WX : Matrix k' b ℝ) : Prop where
  F : ∃ e, FA.F = diagonal e
  W : Dom X FX.H.W 1 WX
  C : Dom A z.C 1 (z.Lam • z.C)
  EY : OpLe (z.U X A * FX.H.Wiᵀ) z.e'
  KA : hs (FX.H.Wi * (FX.lᵀ - z.Gᵀ * colv z.k)) ≤ z.eta
  OB : ∃ B, FA.H.W = fromRows 1 B ∧ hs2 (B * diagonal (1 / z.c)) ≤ z.fb
  OL : hs2 (diagonal (1 / z.c) * FA.lᵀ) ≤ z.fl
  S : hs2 (fromRows (z.a1 • fromRows (lapp z.G X) (z.a0 • z.G)) WX *
    (FX.F * (z.U X A)ᵀ * fromCols (1 : Matrix (σ × n) (σ × n) ℝ) (lapp z.C A * diagonal z.om))) ≤ z.S1
  E1 : hs ((lapp (1 : Matrix n n ℝ) A)ᵀ * lapp (diagonal z.s) A - z.lam • diagonal z.s) ≤ z.e1
  E2 : hs ((z.G * z.Z FX FA)ᵀ * (z.G * z.Z FX FA) - diagonal z.s) ≤ z.e2
  OMj : ∀ j < z.M, 0 < z.p j ∧ 0 < z.th j ∧ z.th j ≤ 1 ∧ 0 < z.ga FA.H.ρ j
  OMi : ∀ i, z.c i ≠ 0 ∧ (1 / z.c i) ^ 2 ≤ z.f1 ∧
    ∑ j ∈ range z.M, 1 / (z.th j * z.c i ^ 2 + (1 - z.th j) / z.ga FA.H.ρ j) / z.p j ≤ (z.q * z.om i) ^ 2
  NU : ∑ i, z.k i ^ 2 ≤ z.nk ^ 2 ∧ z.nu + (z.M * z.e1 + z.e2) * ∑ i, z.c i ^ 2 ≤ z.lam ^ z.M * ∑ i, z.s i * z.c i ^ 2
  num : z.e' + z.ka * (FX.H.ρ + z.eta) ≤ z.ka ∧ |z.Lam| + z.ka * z.nk ≤ 1 ∧ ∑ j ∈ range z.M, z.p j ≤ 1 ∧
    z.q ^ 2 ≤ z.t * (1 + z.t) ∧ 1 ≤ z.m0 * z.a0 ^ 2
  pos : 0 ≤ z.nk ∧ 0 ≤ z.ka ∧ 0 < 1 - FA.H.ρ ^ 2 ∧ 0 < z.a1 ∧ 0 < z.t ∧ 0 ≤ z.lam ∧ z.lam ≤ 1 ∧ 0 < z.nu

variable {z} {FX : Fam k b} {FA : Fam (n ⊕ r) n} {WX : Matrix k' b ℝ}
variable (h : z.Ok X A FX FA WX)
include h

theorem Ok.comm : FA.F * z.C = z.C * FA.F := h.F.elim fun _ e => by simp [e, mul_comm]

theorem Ok.le (hA : FA.Ok A π) : Le (ch A A (z.C * z.Cᵀ)) (z.C * z.Cᵀ) := fun v => by
  --> ⊢ qf ((ch A A) (z.C * z.Cᵀ)) v ≤ qf (z.C * z.Cᵀ) v
  have e : z.C * z.Cᵀ = FA.F * z.C2 * FA.F := by
    rw [Zip.C2, diag_sq, diagonal_transpose, (Commute.mul_right h.comm h.comm).eq, hA.cancel]
  have k P := qf_conj P FA.F v
  --> FX : Fam k✝ b;  k : ∀ (P : Matrix n n ℝ), qf (FA.Fᵀ * P * FA.F) v = qf P (FA.F *ᵥ v)
  rw [hA.tr] at k
  --> k : ∀ (P : Matrix n n ℝ), qf (FA.F * P * FA.F) v = qf P (FA.F *ᵥ v)
  simp only [e, hA.ch_eq hA.toSym, k, qf_ch, qf_diag]
  --> ⊢ ∑ x, vn (diagonal z.c *ᵥ A x *ᵥ FA.F *ᵥ v) ^ 2 ≤ vn (diagonal z.c *ᵥ FA.F *ᵥ v) ^ 2
  have := vn_nonneg (z.C *ᵥ FA.F *ᵥ v)
  --> this : 0 ≤ vn (z.C *ᵥ FA.F *ᵥ v)
  grw [h.C.2, smul_mulVec, vn_smul, le_of_add_le_of_nonneg_left h.num.2.1 (mul_nonneg h.pos.2.1 h.pos.1), one_pow, one_mul, one_mul]

theorem Ok.contr (hX : FX.Ok X π) : Contr X z.G (z.ka • FX.H.W) := fun x => by
  --> ⊢ st z.G (z.ka • FX.H.W) (app X x) ≤ st z.G (z.ka • FX.H.W) x
  obtain ⟨p1, p3, -⟩ := h.pos
  --> p1 : 0 ≤ z.nk;  p3 : 0 ≤ z.ka
  obtain ⟨k2, k3, -⟩ := h.num
  --> k2 : z.e' + z.ka * (FX.H.ρ + z.eta) ≤ z.ka;  k3 : |z.Lam| + z.ka * z.nk ≤ 1
  have b := hs_add_le (z.U X A * FX.H.Wiᵀ * (FX.H.W * x)) (lapp z.C A * (z.Y * x))
  --> X : σ → Matrix b✝ b✝ ℝ;  z : Zip b✝ n;  FX : Fam k b✝;  WX : Matrix k' b✝ ℝ;  x : Matrix b✝ ι✝ ℝ
  --> b : hs (z.U X A * FX.H.Wiᵀ * (FX.H.W * x) + lapp z.C A * (z.Y * x)) ≤ hs (z.U X A * FX.H.Wiᵀ * (FX.H.W * x)) + hs (lapp z.C A * (z.Y * x))
  grw [h.EY.hs_mul_left, hs_lapp, h.C.hs_le] at b
  --> b : … ≤ z.e' * hs (FX.H.W * x) + 1 * hs (z.Lam • z.C * (z.Y * x))
  have c := hs_add_le ((FX.H.Wi * (FX.lᵀ - z.Gᵀ * colv z.k))ᵀ * (FX.H.W * x)) ((colv z.k)ᵀ * (z.G * x))
  --> c : hs ((FX.H.Wi * (FX.lᵀ - z.Gᵀ * colv z.k))ᵀ * (FX.H.W * x) + (colv z.k)ᵀ * (z.G * x)) ≤ hs ((FX.H.Wi * (FX.lᵀ - z.Gᵀ * colv z.k))ᵀ * (FX.H.W * x)) + hs ((colv z.k)ᵀ * (z.G * x))
  grw [(OpLe.of_hs h.KA).transpose.hs_mul_left,
    (OpLe.of_hs (A := colv z.k) ((hs_le_iff p1).2 (by simpa [hs2, colv] using h.NU.1))).transpose.hs_mul_left] at c
  --> c : … ≤ z.eta * hs (FX.H.W * x) + z.nk * hs (z.G * x)
  rw [transpose_mul] at c
  --> c : hs ((FX.lᵀ - z.Gᵀ * colv z.k)ᵀ * FX.H.Wiᵀ * (FX.H.W * x) + (colv z.k)ᵀ * (z.G * x)) ≤ …
  simp only [← Matrix.mul_assoc, hX.ok.cancel, ← Matrix.add_mul, U, transpose_sub, transpose_mul _ (colv _), transpose_transpose,
    sub_add_cancel, hs_lapp, Matrix.smul_mul, hs_smul] at b c
  --> b : hs (z.G * app X x) ≤ z.e' * hs (FX.H.W * x) + 1 * (|z.Lam| * hs (z.C * z.Y * x))
  --> c : hs (FX.l * x) ≤ z.eta * hs (FX.H.W * x) + z.nk * hs (z.G * x)
  have w := hs_nonneg (FX.H.W * x)
  --> w : 0 ≤ hs (FX.H.W * x)
  have g := hs_nonneg (z.G * x)
  --> g : 0 ≤ hs (z.G * x)
  have d : hs (FX.Wt * x) ≤ FX.H.ρ * hs (FX.H.W * x) + hs (FX.l * x) := by
    have := hX.ok.pos
    --> this : 0 < FX.H.ρ
    have := hs_nonneg (FX.l * x)
    --> this : 0 ≤ hs (FX.l * x)
    rw [hs_le_iff (by positivity), Fam.Wt, fromRows_mul, hs2_fromRows, Matrix.smul_mul, hs2_smul, ← hs_sq, ← hs_sq]
    --> ⊢ FX.H.ρ ^ 2 * hs (FX.H.W * x) ^ 2 + hs (FX.l * x) ^ 2 ≤ (FX.H.ρ * hs (FX.H.W * x) + hs (FX.l * x)) ^ 2
    linear_combination 2 * FX.H.ρ * hs (FX.H.W * x) * this
  simp only [st, Matrix.smul_mul, hs_smul, abs_of_nonneg p3]
  --> ⊢ hs (z.G * app X x) + z.ka * hs (FX.H.W * app X x) ≤ hs (z.G * x) + z.ka * hs (FX.H.W * x)
  linear_combination b + z.ka * (hX.dom.hs_le x + d + c) + hs (FX.H.W * x) * k2 + hs (z.G * x) * k3

theorem Ok.st_le (x : Matrix b τ ℝ) : st z.G (z.ka • FX.H.W) (app X x) ^ 2 + z.a0 ^ 2 * hs (z.G * x) ^ 2 ≤
    (1 / z.a1 ^ 2 + z.ka ^ 2) * hs2 (fromRows (z.a1 • fromRows (lapp z.G X) (z.a0 • z.G)) WX * x) := by
  obtain ⟨-, p, -, t, -⟩ := h.pos
  --> p : 0 ≤ z.ka;  t : 0 < z.a1
  have := st_nonneg (G := z.G) (G' := z.ka • FX.H.W) (app X x)
  --> this : 0 ≤ st z.G (z.ka • FX.H.W) (app X x)
  simp only [st, Matrix.smul_mul, hs_smul, abs_of_nonneg p, fromRows_mul, hs2_fromRows, hs2_smul] at this ⊢
  --> this : 0 ≤ hs (z.G * app X x) + z.ka * hs (FX.H.W * app X x)
  --> ⊢ (hs (z.G * app X x) + z.ka * hs (FX.H.W * app X x)) ^ 2 + z.a0 ^ 2 * hs (z.G * x) ^ 2 ≤ (1 / z.a1 ^ 2 + z.ka ^ 2) * (z.a1 ^ 2 * (hs2 (lapp z.G X * x) + z.a0 ^ 2 * hs2 (z.G * x)) + hs2 (WX * x))
  grw [h.W.hs_le]
  --> ⊢ (hs (z.G * app X x) + z.ka * (1 * hs (WX * x))) ^ 2 + z.a0 ^ 2 * hs (z.G * x) ^ 2 ≤ …
  simp only [← hs_sq, hs_lapp]
  --> ⊢ … ≤ (1 / z.a1 ^ 2 + z.ka ^ 2) * (z.a1 ^ 2 * (hs (z.G * app X x) ^ 2 + z.a0 ^ 2 * hs (z.G * x) ^ 2) + hs (WX * x) ^ 2)
  exact (le_add_of_nonneg_right (b := (z.a1 * z.ka * hs (z.G * app X x) - hs (WX * x) / z.a1) ^ 2 +
    (z.a1 * z.ka * z.a0 * hs (z.G * x)) ^ 2) (by positivity)).trans_eq (by field)

theorem Ok.split (hX : FX.Ok X π) (hA : FA.Ok A π) (O : Matrix τ b ℝ) :
    hs2 (O * (FX.F * (z.U X A)ᵀ * fromCols (1 : Matrix (σ × n) (σ × n) ℝ) (lapp z.C A * diagonal z.om))) =
      hs2 (O * app (err X A (z.Z FX FA)) z.C) + hs2 (O * (ch (err X A (z.Z FX FA)) A (z.C * z.Cᵀ) * diagonal z.om)) := by
  obtain ⟨E, a, e⟩ : ∃ E, z.U X A = lapp z.C E ∧ ∀ w, err X A (z.Z FX FA) (π w) = FX.F * (E w)ᵀ * FA.F :=
    ⟨fun w => z.Y * X w - A w * z.Y, by rw [U, lapp_mul]; simp only [lapp, Matrix.mul_sub, Matrix.mul_assoc]; rfl, by
      --> ⊢ ∀ (w : σ), err X A (z.Z FX FA) (π w) = FX.F * ((fun w => z.Y * X w - A w * z.Y) w)ᵀ * FA.F
      simp [err, Z, hX.eq, hA.eq, ← Matrix.mul_assoc, hX.cancel, hA.cancel, Matrix.mul_sub, Matrix.sub_mul]⟩
  have c (x : Matrix τ n ℝ) (c : n → ℝ) : x * FA.F * diagonal c = x * diagonal c * FA.F :=
    h.F.elim fun _ e => by simp [e, Matrix.mul_assoc, mul_comm]
  rw [mul_fromCols, mul_fromCols, hs2_fromCols, a, Matrix.mul_one, ← Matrix.mul_assoc _ (lapp _ A), Matrix.mul_assoc FX.F,
    lapp_mul_lapp, lapp_eq, transpose_transpose, ← Matrix.mul_assoc, hs2_app, hs2_app, ch_tp, ch_apply]
  --> ⊢ ∑ w, hs2 (O * FX.F * (tp E w * z.Cᵀ)) + hs2 (O * ((FX.F * ∑ w, (E w)ᵀ * (z.Cᵀ * z.C) * A w) * diagonal z.om)) = ∑ w, hs2 (O * (err X A (z.Z FX FA) w * z.C)) + hs2 (O * ((∑ w, err X A (z.Z FX FA) w * (z.C * z.Cᵀ) * (A w)ᵀ) * diagonal z.om))
  congr 1 <;> rw [eq_comm, ← hA.inv.bijective.sum_comp] <;>
    simp only [Matrix.mul_sum, Matrix.sum_mul, e, hA.eq, transpose_mul, hA.tr, diagonal_transpose, ← Matrix.mul_assoc, c, hA.cancel,
      transpose_transpose, tp] <;> simp only [← Matrix.sum_mul, hA.hs2_eq]

theorem Ok.decay (hV : FA.Ok A π) (j v) : qf ((ch A A ^ j) 1) v ≤ z.ga FA.H.ρ j * qf z.C2 v := by
  obtain ⟨-, -, p, -⟩ := h.pos
  --> p : 0 < 1 - FA.H.ρ ^ 2
  obtain ⟨B, e, k⟩ := h.OB
  --> FX : Fam k✝ b;  B : Matrix r n ℝ;  e : FA.H.W = fromRows 1 B;  k : hs2 (B * diagonal (1 / z.c)) ≤ z.fb
  have c v : ∃ u, qf z.C2 v = vn u ^ 2 ∧ FA.F *ᵥ v = diagonal (1 / z.c) *ᵥ u :=
    ⟨(z.C * FA.F) *ᵥ v, by rw [qf_diag, ← h.comm, ← mulVec_mulVec, hV.vn_eq], by simp [← mul_assoc, (h.OMi _).1]⟩
  have w v : vn (FA.V.W *ᵥ v) ^ 2 = vn (FA.F *ᵥ v) ^ 2 + vn (B *ᵥ FA.F *ᵥ v) ^ 2 := by
    simp only [Fam.V, e, ← mulVec_mulVec, fromRows_mulVec, vn_sq, sumElim_dotProduct_sumElim, one_mulVec]
  refine (Le.pow (fun v => ?_) A j v).trans (Le.decay (by rw [diag_sq]; exact h.le hV) hV.dom'
    (fun _ => (sq_nonneg _).trans (qf_diag ..).ge) (fun v => ?_) (fun v => ?_) (div_nonneg ((hs2_nonneg _).trans h.OL) p.le) p.le j v)
  --> ⊢ qf 1 v ≤ qf (FA.V.Wᵀ * FA.V.W) v
  · rw [qf_gram, w, hV.vn_eq, qf, one_mulVec, vn_sq]; /-> ⊢ v ⬝ᵥ v ≤ v ⬝ᵥ v + vn (B *ᵥ FA.F *ᵥ v) ^ 2 -/ exact le_add_of_nonneg_right (sq_nonneg _)
  --> ⊢ vn (FA.V.W *ᵥ v) ^ 2 ≤ (z.f1 + z.fb) * qf (diagonal (z.c ^ 2)) v
  all_goals obtain ⟨u, a, b⟩ := c v
  --> X : σ → Matrix b✝ b✝ ℝ;  z : Zip b✝ n;  FX : Fam k✝ b✝;  WX : Matrix k' b✝ ℝ;  u : n → ℝ
  --> a : qf z.C2 v = vn u ^ 2;  b : FA.F *ᵥ v = diagonal (1 / z.c) *ᵥ u
  · grw [w, a, b, ← k, add_mul]
    --> ⊢ vn (diagonal (1 / z.c) *ᵥ u) ^ 2 + vn (B *ᵥ diagonal (1 / z.c) *ᵥ u) ^ 2 ≤ z.f1 * vn u ^ 2 + hs2 (B * diagonal (1 / z.c)) * vn u ^ 2
    simp only [vn_sq, dot_self_eq]
    --> ⊢ ∑ i, (diagonal (1 / z.c) *ᵥ u) i ^ 2 + ∑ i, (B *ᵥ diagonal (1 / z.c) *ᵥ u) i ^ 2 ≤ z.f1 * ∑ i, u i ^ 2 + hs2 (B * diagonal (1 / z.c)) * ∑ i, u i ^ 2
    refine add_le_add ?_ (by simpa only [hs_sq, mulVec_mulVec] using (opLe_hs (B * diagonal (1 / z.c))).2 u)
    --> ⊢ ∑ i, (diagonal (1 / z.c) *ᵥ u) i ^ 2 ≤ z.f1 * ∑ i, u i ^ 2
    simp only [mulVec_diagonal, mul_pow, Finset.mul_sum]; gcongr with i; /-> i : n;  a✝ : i ∈ univ  ⊢ (1 / z.c) i ^ 2 ≤ z.f1 -/ exact (h.OMi i).2.1
  --> X : σ → Matrix b✝ b✝ ℝ;  z : Zip b✝ n;  FX : Fam k✝ b✝;  WX : Matrix k' b✝ ℝ;  u : n → ℝ
  --> a : qf z.C2 v = vn u ^ 2;  b : FA.F *ᵥ v = diagonal (1 / z.c) *ᵥ u
  --> ⊢ (FA.V.l ⬝ᵥ v) ^ 2 ≤ (1 - FA.V.ρ ^ 2) * (z.fl / (1 - FA.H.ρ ^ 2)) * qf (diagonal (z.c ^ 2)) v
  · grw [a, hV.l, ← dotProduct_mulVec, b, Fam.V, mul_div_cancel₀ _ p.ne', ← h.OL, vn_sq, dot_self_eq, ← hs_sq,
      ← (opLe_hs _).transpose.2 u, transpose_mul, ← mulVec_mulVec, diagonal_transpose, Fintype.sum_unique]
    --> ⊢ (FA.H.l ⬝ᵥ diagonal (1 / z.c) *ᵥ u) ^ 2 ≤ (FA.lᵀᵀ *ᵥ diagonal (1 / z.c) *ᵥ u) default ^ 2
    rfl

theorem Ok.fine (hV : FA.Ok A π) {G : Matrix k b ℝ} (hX : Contr X z.G G) (ψ : Matrix b n ℝ) : ∃ y : ℕ → ℝ,
    (∀ j < z.M, Fine X z.C z.G G ((ch X A ^ j) ψ) (y j)) ∧
    ∀ m < z.M, ∑ j ∈ range m, y j ≤ |z.q| * st z.G G (app X (ψ * diagonal z.om)) := by
  let w j i := z.th j * z.c i ^ 2 + (1 - z.th j) / z.ga FA.H.ρ j
  have w0 {j} (hj : j < z.M) i : 0 < w j i := by
    obtain ⟨-, _, a, _⟩ := h.OMj j hj
    --> left✝ : 0 < z.th j;  a : z.th j ≤ 1;  right✝ : 0 < z.ga FA.H.ρ j
    have := sub_nonneg.2 a
    --> this : 0 ≤ 1 - z.th j
    have := (h.OMi i).1
    --> this : z.c i ≠ 0
    positivity
  refine ⟨fun j => st z.G G (app X (ψ * diagonal (fun i => √(w j i))⁻¹)), fun j hj =>
    ⟨_, Rel.pow (Q := z.th j • z.C2 + ((1 - z.th j) / z.ga FA.H.ρ j) • 1)
      ⟨_, _, _, diagonal fun i => √(w j i), ?_, ?_, le_rfl⟩ hX A j, fun v => ?_⟩, fun m hm => ?_⟩
  --> j : ℕ;  hj : j < z.M  ⊢ ψ * diagonal (fun i => √(w j i))⁻¹ * (diagonal fun i => √(w j i))ᵀ = ψ
  · rw [diagonal_transpose, Matrix.mul_assoc, diag_inv fun i => Real.sqrt_ne_zero'.2 (w0 hj i), Matrix.mul_one]
  --> j : ℕ;  hj : j < z.M
  --> ⊢ (diagonal fun i => √(w j i)) * (diagonal fun i => √(w j i))ᵀ = z.th j • z.C2 + ((1 - z.th j) / z.ga FA.H.ρ j) • 1
  · rw [← diag_sq, ← diagonal_smul, smul_one_eq_diagonal, diagonal_add]
    --> ⊢ diagonal ((fun i => √(w j i)) ^ 2) = diagonal fun i => (z.th j • z.c ^ 2) i + (1 - z.th j) / z.ga FA.H.ρ j
    exact congrArg _ (funext fun i => Real.sq_sqrt (w0 hj i).le)
  --> j : ℕ;  hj : j < z.M;  v : n → ℝ
  --> ⊢ qf ((ch A A ^ j) (z.th j • z.C2 + ((1 - z.th j) / z.ga FA.H.ρ j) • 1)) v ≤ qf (z.C * z.Cᵀ) v
  · obtain ⟨-, _, a, _⟩ := h.OMj j hj
    --> left✝ : 0 < z.th j;  a : z.th j ≤ 1;  right✝ : 0 < z.ga FA.H.ρ j
    have := sub_nonneg.2 a
    --> this : 0 ≤ 1 - z.th j
    have c := (h.le hV).iter j v
    --> c : qf ((ch A A ^ j) (z.C * z.Cᵀ)) v ≤ qf (z.C * z.Cᵀ) v
    simp only [map_add, map_smul, qf_add, qf_smul, ← diag_sq] at c ⊢
    --> c : qf ((ch A A ^ j) (diagonal (z.c ^ 2))) v ≤ qf (diagonal (z.c ^ 2)) v
    --> ⊢ z.th j * qf ((ch A A ^ j) z.C2) v + (1 - z.th j) / z.ga FA.H.ρ j * qf ((ch A A ^ j) 1) v ≤ qf (diagonal (z.c ^ 2)) v
    grw [c, h.decay hV]; /-> ⊢ z.th j * qf (diagonal (z.c ^ 2)) v + (1 - z.th j) / z.ga FA.H.ρ j * (z.ga FA.H.ρ j * qf z.C2 v) ≤ qf (diagonal (z.c ^ 2)) v -/ exact le_of_eq (by field)
  --> m : ℕ;  hm : m < z.M
  --> ⊢ ∑ j ∈ range m, (fun j => st z.G G (app X (ψ * diagonal (fun i => √(w j i))⁻¹))) j ≤ …
  · have s {k} [Fintype k] (G : Matrix k b ℝ) := sum_weights (u := fun j => (fun i => √(w j i))⁻¹)
      (fun j hj => (h.OMj j hj).1) (om := z.q • z.om) h.num.2.2.1 (fun i => (h.OMi i).2.2.trans_eq' (sum_congr rfl fun j hj => by
        --> FX : Fam k✝ b;  G✝ : Matrix k✝ b ℝ;  hX : Contr X z.G G✝;  i : n;  j : ℕ;  hj : j ∈ range z.M
        --> ⊢ 1 / (z.th j * z.c i ^ 2 + (1 - z.th j) / z.ga FA.H.ρ j) / z.p j = (fun i => √(w j i))⁻¹ i ^ 2 / z.p j
        rw [Pi.inv_apply, inv_pow, Real.sq_sqrt (w0 (mem_range.1 hj) i).le, one_div])) (lapp G X * ψ)
    --> s : ∀ {k : Type} [inst : Fintype k] (G : Matrix k b ℝ), ∑ j ∈ range z.M, hs (lapp G X * ψ * diagonal (fun i => √(w j i))⁻¹) ≤ hs (lapp G X * ψ * diagonal (z.q • z.om))
    simp only [diagonal_smul, Matrix.mul_smul, hs_smul, Matrix.mul_assoc, hs_lapp] at s
    --> s : ∀ {k : Type} [inst : Fintype k] (G : Matrix k b ℝ), ∑ x ∈ range z.M, hs (G * app X (ψ * diagonal (fun i => √(w x i))⁻¹)) ≤ |z.q| * hs (G * app X (ψ * diagonal z.om))
    rw [st, mul_add]
    --> ⊢ … ≤ |z.q| * hs (z.G * app X (ψ * diagonal z.om)) + |z.q| * hs (G * app X (ψ * diagonal z.om))
    exact (sum_le_sum_of_subset_of_nonneg (range_mono hm.le) fun _ _ _ => st_nonneg _).trans
      (sum_add_distrib.trans_le (add_le_add (s _) (s _)))

theorem Ok.close (hX : FX.Ok X π) (hA : FA.Ok A π) : 0 ≤ z.S ∧ ∀ j ≥ z.m0, j ≤ z.M →
    let Z := z.Z FX FA
    let x := gram X X z.G z.G (Z * z.C) (Z * z.C) j
    let y := gram X A z.G (z.G * Z) (Z * z.C) z.C j
    let w := gram A A (z.G * Z) (z.G * Z) z.C z.C j
    y ^ 2 ≤ x * w ∧ x - 2 * y + w ≤ 0 + j * z.S := by
  obtain ⟨-, -, -, -, t, -⟩ := h.pos
  --> t : 0 < z.t
  obtain ⟨-, -, -, q, k⟩ := h.num
  --> FX : Fam k✝ b;  q : z.q ^ 2 ≤ z.t * (1 + z.t);  k : 1 ≤ ↑z.m0 * z.a0 ^ 2
  have := (hs2_nonneg _).trans h.S
  --> this : 0 ≤ z.S1
  refine ⟨by unfold Zip.S; positivity, fun m h0 hm => ?_⟩
  --> m : ℕ;  h0 : m ≥ z.m0;  hm : m ≤ z.M
  --> ⊢ let Z := z.Z FX FA; let x := gram X X z.G z.G (Z * z.C) (Z * z.C) m; let y := gram X A z.G (z.G * Z) (Z * z.C) z.C m; let w := gram A A (z.G * Z) (z.G * Z) z.C z.C m; y ^ 2 ≤ x * w ∧ x - 2 * y + w ≤ 0 + ↑m * z.S
  grw [h0.le] at k
  --> k : 1 ≤ ↑m * z.a0 ^ 2
  obtain _ | m := m
  --> k : 1 ≤ ↑0 * z.a0 ^ 2;  h0 : 0 ≥ z.m0;  hm : 0 ≤ z.M
  --> ⊢ let Z := z.Z FX FA; let x := gram X X z.G z.G (Z * z.C) (Z * z.C) 0; let y := gram X A z.G (z.G * Z) (Z * z.C) z.C 0; let w := gram A A (z.G * Z) (z.G * Z) z.C z.C 0; y ^ 2 ≤ x * w ∧ x - 2 * y + w ≤ 0 + ↑0 * z.S
  · norm_num at k
  --> k : 1 ≤ ↑(m + 1) * z.a0 ^ 2;  h0 : m + 1 ≥ z.m0;  hm : m + 1 ≤ z.M
  --> ⊢ let Z := z.Z FX FA; let x := gram X X z.G z.G (Z * z.C) (Z * z.C) (m + 1); let y := gram X A z.G (z.G * Z) (Z * z.C) z.C (m + 1); let w := gram A A (z.G * Z) (z.G * Z) z.C z.C (m + 1); y ^ 2 ≤ x * w ∧ x - 2 * y + w ≤ 0 + ↑(m + 1) * z.S
  obtain ⟨y, a, b⟩ := h.fine hA (h.contr hX) (ch (err X A (z.Z FX FA)) A (z.C * z.Cᵀ))
  --> X : σ → Matrix b✝ b✝ ℝ;  z : Zip b✝ n;  FX : Fam k✝ b✝;  WX : Matrix k' b✝ ℝ;  y : ℕ → ℝ
  --> a : ∀ j < z.M, Fine X z.C z.G (z.ka • FX.H.W) ((ch X A ^ j) ((ch (err X A (z.Z FX FA)) A) (z.C * z.Cᵀ))) (y j)
  --> b : ∀ m < z.M, ∑ j ∈ range m, y j ≤ |z.q| * st z.G (z.ka • FX.H.W) (app X ((ch (err X A (z.Z FX FA)) A) (z.C * z.Cᵀ) * diagonal z.om))
  refine (zip (h.contr hX) (h.le hA) le_rfl le_rfl a b hm).imp_right fun c => c.trans ?_
  grw [Zip.S, ← h.S, h.split hX hA, mul_add (_ + _), ← h.st_le, ← h.st_le]
  have p (e r : ℝ) : 2 * e * (|z.q| * r) ≤ z.t * e ^ 2 + (1 + z.t) * r ^ 2 :=
    le_of_mul_le_mul_left (by linear_combination sq_nonneg (z.t * e - |z.q| * r) + r ^ 2 * (q + sq_abs z.q)) t
  generalize app (err X A _) z.C = x, ch (err X A _) A _ * diagonal z.om = y
  --> a : ∀ j < z.M, Fine X z.C z.G (z.ka • FX.H.W) ((ch X A ^ j) ((ch (err X A (z.Z FX FA)) A) (z.C * z.Cᵀ))) (y✝ j)
  --> b : ∀ m < z.M, ∑ j ∈ range m, y✝ j ≤ …;  x : Matrix b✝ (σ × n) ℝ;  y : Matrix b✝ n ℝ
  --> ⊢ hs (z.G * x) ^ 2 + 2 * hs (z.G * x) * (|z.q| * st z.G (z.ka • FX.H.W) (app X y)) + ↑m * (st z.G (z.ka • FX.H.W) (app X x) ^ 2 + 2 * st z.G (z.ka • FX.H.W) (app X x) * (|z.q| * st z.G (z.ka • FX.H.W) (app X y))) ≤ 0 + ↑(m + 1) * ((1 + z.t) * (st z.G (z.ka • FX.H.W) (app X x) ^ 2 + z.a0 ^ 2 * hs (z.G * x) ^ 2 + (st z.G (z.ka • FX.H.W) (app X y) ^ 2 + z.a0 ^ 2 * hs (z.G * y) ^ 2)))
  generalize hs (z.G * x) = e0, hs (z.G * y) = r0, st z.G (z.ka • FX.H.W) (app X x) = e, st z.G (z.ka • FX.H.W) (app X y) = r
  --> FA : Fam (n ⊕ r✝) n;  e0 r0 e r : ℝ
  --> ⊢ e0 ^ 2 + 2 * e0 * (|z.q| * r) + ↑m * (e ^ 2 + 2 * e * (|z.q| * r)) ≤ 0 + ↑(m + 1) * ((1 + z.t) * (e ^ 2 + z.a0 ^ 2 * e0 ^ 2 + (r ^ 2 + z.a0 ^ 2 * r0 ^ 2)))
  push_cast at k ⊢
  --> k : 1 ≤ (↑m + 1) * z.a0 ^ 2  ⊢ … ≤ 0 + (↑m + 1) * …
  linear_combination p e0 r + (m : ℝ) * p e r + (1 + z.t) * (e0 ^ 2 * k + sq_nonneg e + (m + 1 : ℝ) * sq_nonneg (z.a0 * r0))
end Zip

variable {FX : Fam k b} {FA : Fam k' n} {C : Chan b n} {N : ℕ}

structure Chan.Ok (C : Chan b n) (X : σ → Matrix b b ℝ) (A : σ → Matrix n n ℝ) (FX : Fam k b) (FA : Fam k' n) (N m : ℕ)
    (dt be δ : ℝ) : Prop where
  pre : C.Pre FX FA 1 N dt
  EP : hs (FX.Wt * FX.F * (ch (tp X) (tp A) C.L - C.lam • C.L) * FA.H.Wiᵀ) ≤ C.ep
  del : 8 * C.K * √be ^ 4 / FX.H.ρ * C.μ ^ m ≤ δ

theorem Chan.Ok.flat {m dt be δ} (h : C.Ok X A FX FA N m dt be δ) (hX : FX.Ok X π) (hA : FA.Ok A π) (hN : 6 ≤ N)
    {P : Matrix b r ℝ} {P' : Matrix n r ℝ} {Q Q'} (bX : FX.Bd P Q be) (bA : FA.Bd P' Q' be) :
    ∃ l, 0 < l ∧ l ≤ C.lam + C.B * C.ep ∧ |(kr X A ^ N).trace - l ^ N| ≤ dt ∧
      ∃ a, ∀ j ≥ m, |gram X A Q Q' P P' j - a * l ^ j| ≤ δ := by
  obtain ⟨L, v, l, a, b, c, d, e, t⟩ := h.pre.mixing hN hX hA.ok hA.dom h.EP
  --> X : σ → Matrix b✝ b✝ ℝ;  FX : Fam k b✝;  C : Chan b✝ n;  P : Matrix b✝ r ℝ;  Q : Matrix r b✝ ℝ
  --> L : Matrix b✝ n ℝ →ₗ[ℝ] ℝ;  v : Matrix b✝ n ℝ;  l : ℝ;  a : l ≤ C.lam + C.B * C.ep;  b : 0.9 ≤ l
  --> c : C.μ ≤ 0.7;  d : 0 ≤ C.K;  e : Mixing (nrm FX.V FA.H) (ch X A) L v l C.μ C.K
  --> t : |(kr X A ^ N).trace - l ^ N| ≤ dt
  obtain ⟨bX, bA⟩ := And.intro (hX.Wt ▸ bX.le) bA.le
  --> bX : hs (FX.V.Wi * P) ≤ √be ∧ hs (FX.H.W * P) ≤ √be ∧ hs (FX.V.Wt * Qᵀ) ≤ √be ∧ hs (FX.H.Wi * Qᵀ) ≤ √be
  --> bA : hs (FA.V.Wi * P') ≤ √be ∧ hs (FA.H.W * P') ≤ √be ∧ hs (FA.Wt * FA.F * Q'ᵀ) ≤ √be ∧ hs (FA.H.Wi * Q'ᵀ) ≤ √be
  have p := hs_mul_le' bX.1 ((hs_transpose _).trans_le bA.2.1)
  --> p : hs (FX.V.Wi * P * (FA.H.W * P')ᵀ) ≤ √be * √be
  have q := hs_mul_le' bX.2.2.1 ((hs_transpose _).trans_le bA.2.2.2)
  --> q : hs (FX.V.Wt * Qᵀ * (FA.H.Wi * Q'ᵀ)ᵀ) ≤ √be * √be
  rw [transpose_mul, ← Matrix.mul_assoc, Matrix.mul_assoc _ _ P'ᵀ] at p
  --> p : hs (FX.V.Wi * (P * P'ᵀ) * FA.H.Wᵀ) ≤ √be * √be
  rw [transpose_mul, ← Matrix.mul_assoc, Matrix.mul_assoc _ Qᵀ] at q
  --> q : hs (FX.V.Wt * (Qᵀ * Q'ᵀᵀ) * FA.H.Wiᵀ) ≤ √be * √be
  exact ⟨l, lt_of_lt_of_le (by norm_num) b, a, t, e.geom hX.ok' hA.ok b c d p q (h.del.trans_eq' (by rw [Fam.V]; /-> ⊢ 8 * C.K * √be ^ 4 / FX.H.ρ * C.μ ^ m = 8 * C.K * (√be * √be) * (√be * √be) / { W := FX.H.W * FX.F, Wi := FX.H.Wi * FX.F, z := FX.F *ᵥ FX.H.z, ρ := FX.H.ρ }.ρ * C.μ ^ m -/ ring))⟩

/-- SPEC T1. -/
theorem Zip.Ok.trace {z : Zip b n} {FA : Fam (n ⊕ r) n} {WX : Matrix k' b ℝ} {XX XA AA tx ty tz bX bA δ} {nv er : ℝ}
    (h : z.Ok X A FX FA WX) (hX : FX.Ok X π) (hA : FA.Ok A π) (cx : Chan.Ok XX X X FX FX N z.m0 tx (max bX bA) δ)
    (cy : Chan.Ok XA X A FX FA N z.m0 ty (max bX bA) δ) (cz : Chan.Ok AA A A FA FA N z.m0 tz (max bX bA) δ)
    (BX : FX.Bd (z.Z FX FA * z.C) z.G bX) (BA : FA.Bd z.C (z.G * z.Z FX FA) bA)
    (num : 6 ≤ N ∧ z.m0 + 2 * N ≤ z.M ∧ AA.lam + AA.B * AA.ep ≤ 1 ∧ z.M * z.S + 9 * δ ≤ 9e-7 * z.nu ∧ 1 + tz ≤ nv ∧
      1.016 * N * (z.S + (z.m0 * z.S + 9 * δ) / (z.M - z.m0 - N)) / z.nu + tx + 2 * ty + tz ≤ er) :
    (kr A A ^ N).trace ≤ nv ∧ (kr X X ^ N).trace - 2 * (kr X A ^ N).trace + (kr A A ^ N).trace ≤ er := by
  obtain ⟨n1, n3, c1, c2, c3, c4⟩ := num
  --> n1 : 6 ≤ N;  n3 : z.m0 + 2 * N ≤ z.M;  c1 : AA.lam + AA.B * AA.ep ≤ 1
  --> c2 : ↑z.M * z.S + 9 * δ ≤ 9e-7 * z.nu;  c3 : 1 + tz ≤ nv
  --> c4 : 1.016 * ↑N * (z.S + (↑z.m0 * z.S + 9 * δ) / (↑z.M - ↑z.m0 - ↑N)) / z.nu + tx + 2 * ty + tz ≤ er
  obtain ⟨BX, BA⟩ := And.intro (BX.trans (le_max_left _ bA)) (BA.trans (le_max_right bX _))
  --> BX : hs2 (((FX.H.Wi * FX.F).fromRows FX.H.W * (z.Z FX FA * z.C)).fromRows ((FX.Wt * FX.F).fromRows FX.H.Wi * z.Gᵀ)) ≤ max bX bA
  --> BA : hs2 (((FA.H.Wi * FA.F).fromRows FA.H.W * z.C).fromRows ((FA.Wt * FA.F).fromRows FA.H.Wi * (z.G * z.Z FX FA)ᵀ)) ≤ max bX bA
  obtain ⟨x, x0, -, x1, x2⟩ := cx.flat hX hX n1 BX BX
  --> x : ℝ;  x0 : 0 < x;  x1 : |(kr X X ^ N).trace - x ^ N| ≤ tx
  --> x2 : ∃ a, ∀ j ≥ z.m0, |gram X X z.G z.G (z.Z FX FA * z.C) (z.Z FX FA * z.C) j - a * x ^ j| ≤ δ
  obtain ⟨y, y0, -, y1, y2⟩ := cy.flat hX hA n1 BX BA
  --> y : ℝ;  y0 : 0 < y;  y1 : |(kr X A ^ N).trace - y ^ N| ≤ ty
  --> y2 : ∃ a, ∀ j ≥ z.m0, |gram X A z.G (z.G * z.Z FX FA) (z.Z FX FA * z.C) z.C j - a * y ^ j| ≤ δ
  obtain ⟨w, w0, w3, w1, w2⟩ := cz.flat hA hA n1 BA BA
  --> w : ℝ;  w0 : 0 < w;  w3 : w ≤ AA.lam + AA.B * AA.ep;  w1 : |(kr A A ^ N).trace - w ^ N| ≤ tz
  --> w2 : ∃ a, ∀ j ≥ z.m0, |gram A A (z.G * z.Z FX FA) (z.G * z.Z FX FA) z.C z.C j - a * w ^ j| ≤ δ
  obtain ⟨s, c⟩ := h.close hX hA
  --> s : 0 ≤ z.S
  --> c : ∀ j ≥ z.m0, j ≤ z.M → have Z := z.Z FX FA; have x := gram X X z.G z.G (Z * z.C) (Z * z.C) j; have y := gram X A z.G (z.G * Z) (Z * z.C) z.C j; have w := gram A A (z.G * Z) (z.G * Z) z.C z.C j; y ^ 2 ≤ x * w ∧ x - 2 * y + w ≤ 0 + ↑j * z.S
  obtain ⟨-, -, -, -, -, p1, p2, p3⟩ := h.pos
  --> p1 : 0 ≤ z.lam;  p2 : z.lam ≤ 1;  p3 : 0 < z.nu
  have := ratio x0 y0 w0 (w3.trans c1) x2 y2 w2 ((h.le hA).lower (by simpa [lapp_mul_lapp] using h.E1) h.E2 p1 p2 p3
    (by simpa [hs2_eq_trace, ip_eq_trace, sq] using h.NU.2)) c p3 s (by omega) n3 (by rwa [zero_add])
  --> this : x ^ N - 2 * y ^ N + w ^ N ≤ 1.016 * ↑N * (z.S + (0 + ↑z.m0 * z.S + 9 * δ) / (↑z.M - ↑z.m0 - ↑N)) / z.nu
  rw [abs_le] at x1 y1 w1
  --> x1 : -tx ≤ (kr X X ^ N).trace - x ^ N ∧ (kr X X ^ N).trace - x ^ N ≤ tx
  --> y1 : -ty ≤ (kr X A ^ N).trace - y ^ N ∧ (kr X A ^ N).trace - y ^ N ≤ ty
  --> w1 : -tz ≤ (kr A A ^ N).trace - w ^ N ∧ (kr A A ^ N).trace - w ^ N ≤ tz
  exact ⟨by linear_combination w1.2 + c3 + pow_le_one₀ (n := N) w0.le (w3.trans c1),
    by linear_combination this + c4 + x1.2 + 2 * y1.1 + w1.2⟩

/-- `L` and `L'` are approximate left eigenvectors, and the mirror image of `L` is an approximate right one. -/
structure Eig (b n : Type) extends Chan b n where
  L' : Matrix b n ℝ
  (lt eR eL nL t0 n0 dR dl bX bA : ℝ)

/-- `X`, `A` are the families on two sites, and `X1`, `A1` those on one site. -/
structure Eig.Ok (E : Eig b n) (X : σ → Matrix b b ℝ) (A : σ → Matrix n n ℝ) (X1 : τ → Matrix b b ℝ) (A1 : τ → Matrix n n ℝ)
    (FX : Fam k b) (FA : Fam k' n) : Prop where
  BX : FX.Bd FX.H.Wiᵀ FX.H.W E.bX
  BA : FA.Bd FA.H.Wiᵀ FA.H.W E.bA
  ER : hs (FX.H.Wi * (ch (tp X) (tp A) E.L - E.lt • E.lt • E.L) * FA.F * FA.H.Wᵀ) ≤ E.eR
  EM : hs (FX.Wt * FX.F * (ch (tp X1) (tp A1) E.L' - E.lt • E.L') * FA.H.Wiᵀ) ≤ E.eL
  TL : hs (FX.Wt * FX.F * E.L' * FA.H.Wiᵀ) ≤ E.nL
  TX : |ip (FX.F * E.L * FA.F) (ch (tp X1) (tp A1) E.L' - E.lt • E.L')| ≤ E.t0
  TN : E.n0 ≤ ip (FX.F * E.L * FA.F) E.L'
  lam : E.lam = E.lt ^ 2
  num : √E.bX * E.eR * √E.bA ≤ E.ep ∧ E.μ < E.lam ∧ E.K * (E.eR / FX.H.ρ) ≤ (E.lam - E.μ) * E.dR ∧ 0 < E.n0 - E.nL * E.dR ∧
    E.t0 + E.eL * E.dR ≤ E.dl * (E.n0 - E.nL * E.dR)

variable {E : Eig b n} {X1 : τ → Matrix b b ℝ} {A1 : τ → Matrix n n ℝ} {π : r → r} {X' A'} (h : E.Ok X A X1 A1 FX FA)
  (hX : FX.Ok X' π) (hA : FA.Ok A' π)
include h hX hA

theorem Eig.Ok.EP : hs (FX.Wt * FX.F * (ch (tp X) (tp A) E.L - E.lam • E.L) * FA.H.Wiᵀ) ≤ E.ep := by
  simpa only [← Matrix.mul_assoc, Fam.V, hX.ok.cancel', hA.ok.cancel', hA.cancel, h.lam, sq, smul_smul]
    using (hs_mul_le' (hs_mul_le' h.BX.le.2.2.1 h.ER) h.BA.le.1).trans h.num.1

/-- SPEC T2. -/
theorem Eig.Ok.root {L v lam} (m : Mixing (nrm FX.V FA.H) (ch X A) L v lam E.μ E.K) (e : ch X A = ch X1 A1 ^ 2)
    (s : ∀ L : Matrix b n ℝ, ch X A (FX.F * L * FA.F) = FX.F * ch (tp X) (tp A) L * FA.F)
    (hl : E.μ < lam) (hK : 0 ≤ E.K) : ∃ l, |l - E.lt| ≤ E.dl ∧ l ^ 2 = lam := by
  obtain ⟨hV, hH, -, c1, c2, c3, c4⟩ := And.intro hX.ok' (And.intro hA.ok h.num)
  --> hV : FX.V.Ok;  hH : FA.H.Ok;  c1 : E.μ < E.lam;  c2 : E.K * (E.eR / FX.H.ρ) ≤ (E.lam - E.μ) * E.dR
  --> c3 : 0 < E.n0 - E.nL * E.dR;  c4 : E.t0 + E.eL * E.dR ≤ E.dl * (E.n0 - E.nL * E.dR)
  obtain ⟨l, f⟩ : ∃ l : ℝ, ch X1 A1 v = l • v := by
    have := m.res (ch X1 A1 v) (m.pos.trans hl).le
    --> this : (lam - E.μ) * (nrm FX.V FA.H) ((ch X1 A1) v - L ((ch X1 A1) v) • v) ≤ E.K * (nrm FX.V FA.H) ((ch X A) ((ch X1 A1) v) - lam • (ch X1 A1) v)
    rw [e, ← Module.End.mul_apply, pow_mul_comm', ← e, Module.End.mul_apply, m.eig, map_smul, sub_self, map_zero, mul_zero] at this
    --> this : (lam - E.μ) * (nrm FX.V FA.H) ((ch X1 A1) v - L ((ch X1 A1) v) • v) ≤ 0
    exact ⟨_, sub_eq_zero.1 (nrm_eq_zero hV hH (nonpos_of_mul_nonpos_right this (sub_pos.2 hl)))⟩
  refine ⟨l, le_of_mul_le_mul_right (le_trans ?_ c4) c3, ?_⟩
  --> ⊢ |l - E.lt| * (E.n0 - E.nL * E.dR) ≤ E.t0 + E.eL * E.dR
  · have a := m.res (FX.F * E.L * FA.F) (m.pos.trans c1).le
    --> a : (E.lam - E.μ) * (nrm FX.V FA.H) (FX.F * E.L * FA.F - L (FX.F * E.L * FA.F) • v) ≤ E.K * (nrm FX.V FA.H) ((ch X A) (FX.F * E.L * FA.F) - E.lam • (FX.F * E.L * FA.F))
    have r : hs (FX.V.Wi * (ch X A (FX.F * E.L * FA.F) - E.lam • (FX.F * E.L * FA.F)) * FA.H.Wᵀ) ≤ E.eR := by
      simpa only [s, Fam.V, Matrix.mul_sub, Matrix.sub_mul, Matrix.mul_smul, Matrix.smul_mul, ← Matrix.mul_assoc, hX.cancel, h.lam, sq,
        smul_smul] using h.ER
    grw [n1 hV r, show FX.V.ρ = FX.H.ρ from rfl, c2, mul_le_mul_iff_right₀ (sub_pos.2 c1)] at a
    --> a : (nrm FX.V FA.H) (FX.F * E.L * FA.F - L (FX.F * E.L * FA.F) • v) ≤ E.dR
    have b {G c} (h : hs (FX.Wt * FX.F * (G : Matrix b n ℝ) * FA.H.Wiᵀ) ≤ c) :=
      (n2 (L := G) hV hH (hX.Wt ▸ h) _).trans (mul_le_mul_of_nonneg_left a ((hs_nonneg _).trans h))
    --> X : σ → Matrix b✝ b✝ ℝ;  FX : Fam k b✝;  E : Eig b✝ n;  X1 : τ → Matrix b✝ b✝ ℝ
    --> X' : r✝ → Matrix b✝ b✝ ℝ;  L : Matrix b✝ n ℝ →ₗ[ℝ] ℝ;  v : Matrix b✝ n ℝ
    --> s : ∀ (L : Matrix b✝ n ℝ), (ch X A) (FX.F * L * FA.F) = FX.F * (ch (tp X) (tp A)) L * FA.F
    --> b : ∀ {G : Matrix b✝ n ℝ} {c : ℝ}, hs (FX.Wt * FX.F * G * FA.H.Wiᵀ) ≤ c → |ip G (FX.F * E.L * FA.F - L (FX.F * E.L * FA.F) • v)| ≤ c * E.dR
    obtain ⟨⟨x, y⟩, z, w⟩ := And.intro (And.intro (b h.EM) (le_of_abs_le (b h.TL))) (And.intro h.TX h.TN)
    --> x : |ip ((ch (tp X1) (tp A1)) E.L' - E.lt • E.L') (FX.F * E.L * FA.F - L (FX.F * E.L * FA.F) • v)| ≤ E.eL * E.dR
    --> y : ip E.L' (FX.F * E.L * FA.F - L (FX.F * E.L * FA.F) • v) ≤ E.nL * E.dR
    --> z : |ip (FX.F * E.L * FA.F) ((ch (tp X1) (tp A1)) E.L' - E.lt • E.L')| ≤ E.t0
    --> w : E.n0 ≤ ip (FX.F * E.L * FA.F) E.L'
    generalize FX.F * E.L * FA.F = R at x y z w
    --> R : Matrix b✝ n ℝ;  x : |ip ((ch (tp X1) (tp A1)) E.L' - E.lt • E.L') (R - L R • v)| ≤ E.eL * E.dR
    --> y : ip E.L' (R - L R • v) ≤ E.nL * E.dR;  z : |ip R ((ch (tp X1) (tp A1)) E.L' - E.lt • E.L')| ≤ E.t0
    --> w : E.n0 ≤ ip R E.L'
    simp only [ip_comm R, ip_sub_left, ← ip_ch, f, ip_smul_left, ip_sub_right, ip_smul_right, abs_le] at x y z w
    --> x : -(E.eL * E.dR) ≤ ip E.L' ((ch X1 A1) R) - E.lt * ip E.L' R - L R * (l * ip E.L' v - E.lt * ip E.L' v) ∧ ip E.L' ((ch X1 A1) R) - E.lt * ip E.L' R - L R * (l * ip E.L' v - E.lt * ip E.L' v) ≤ E.eL * E.dR
    --> y : ip E.L' R - L R * ip E.L' v ≤ E.nL * E.dR
    --> z : -E.t0 ≤ ip E.L' ((ch X1 A1) R) - E.lt * ip E.L' R ∧ ip E.L' ((ch X1 A1) R) - E.lt * ip E.L' R ≤ E.t0
    --> w : E.n0 ≤ ip E.L' R
    trans |(l - E.lt) * (L R * ip E.L' v)|
    --> ⊢ |l - E.lt| * (E.n0 - E.nL * E.dR) ≤ |(l - E.lt) * (L R * ip E.L' v)|
    · grw [abs_mul, ← le_abs_self (_ * _)]; /-> ⊢ |l - E.lt| * (E.n0 - E.nL * E.dR) ≤ |l - E.lt| * (L R * ip E.L' v) -/ linear_combination |l - E.lt| * (y + w)
    --> ⊢ |(l - E.lt) * (L R * ip E.L' v)| ≤ E.t0 + E.eL * E.dR
    · exact abs_le.2 ⟨by linear_combination x.2 + z.1, by linear_combination x.1 + z.2⟩
  --> ⊢ l ^ 2 = lam
  · simpa [e, pow_eig f, m.one] using congrArg L m.eig

end
end Big
end

section -- Big.Main
/-! Periodic matrix product states, and the RESULT of py/big/SPEC.md. -/
namespace Big
open TN Matrix Finset
open scoped Kronecker
set_option maxHeartbeats 200000
noncomputable section
variable {σ τ ι H n b r r' : Type} [Fintype σ] [Fintype τ] [Fintype ι] [Fintype H] [Fintype n] [Fintype b] [Fintype r] [Fintype r']

def mps (M : σ → Matrix n n ℝ) (N : ℕ) (w : Fin N → σ) : ℝ := ∑ h : Fin N → n, ∏ i, M (w i) (h i) (h (finRotate N i))
/-- One layer of `a` below `A`. -/
def lay (a : Ten H τ H σ) (A : σ → Matrix n n ℝ) (d : τ) : Matrix (H × n) (H × n) ℝ := ∑ u, TN.slice a d u ⊗ₖ A u
def pair (M : σ → Matrix n n ℝ) (s : σ × σ) : Matrix n n ℝ := M s.1 * M s.2
def two (a : Ten H τ H σ) : Ten H (τ × τ) H (σ × σ) := fun l d r u => ∑ m, a l d.1 m u.1 * a m d.2 r u.2

section
variable (X : σ → Matrix b b ℝ) (A : σ → Matrix n n ℝ) (g : Matrix τ σ ℝ) (a : Ten H τ H σ) {N : ℕ}

theorem sum_arrow (f : (Fin N → b × n) → ℝ) : ∑ h, f h = ∑ x : Fin N → b, ∑ y : Fin N → n, f fun i => (x i, y i) :=
  (Fintype.sum_equiv (Equiv.arrowProdEquivProdArrow ..) _ _ fun _ => by rfl).trans (Fintype.sum_prod_type' _)

theorem mps_dot [DecidableEq n] [DecidableEq b] (h : 0 < N) : mps X N ⬝ᵥ mps A N = (kr X A ^ N).trace := by
  rw [← List.prod_replicate, ← List.ofFn_const, trace_prod_ofFn h, sum_arrow]
  --> ⊢ mps X N ⬝ᵥ mps A N = ∑ x, ∑ y, ∏ i, kr X A ((fun i => (x i, y i)) i) ((fun i => (x i, y i)) ((finRotate N) i))
  simp only [dotProduct, mps, sum_mul_sum, kr, Matrix.sum_apply, Fintype.prod_sum, ← prod_mul_distrib]
  --> ⊢ ∑ i, ∑ x, ∑ x_1, ∏ x_2, X (i x_2) (x x_2) (x ((finRotate N) x_2)) * A (i x_2) (x_1 x_2) (x_1 ((finRotate N) x_2)) = ∑ x, ∑ x_1, ∑ x_2, ∏ i, kroneckerMap (fun x1 x2 => x1 * x2) (X (x_2 i)) (A (x_2 i)) (x i, x_1 i) (x ((finRotate N) i), x_1 ((finRotate N) i))
  exact sum_comm_cycle.symm

theorem piK_mps : piK (fun _ => g) *ᵥ mps A N = mps (mix g A) N := by
  ext
  --> x✝ : Fin N → τ  ⊢ ((piK fun x => g) *ᵥ mps A N) x✝ = mps (mix g A) N x✝
  simp only [mulVec, dotProduct, piK, of_apply, mps, Finset.mul_sum, mix, Matrix.sum_apply, Fintype.prod_sum, ← prod_mul_distrib]
  --> ⊢ ∑ i, ∑ x, ∏ x_1, g (x✝ x_1) (i x_1) * A (i x_1) (x x_1) (x ((finRotate N) x_1)) = ∑ x, ∑ x_1, ∏ i, (g (x✝ i) (x_1 i) • A (x_1 i)) (x i) (x ((finRotate N) i))
  exact sum_comm

theorem ring_mps : ring (fun _ => a) *ᵥ mps A N = mps (lay a A) N := by
  ext
  --> x✝ : Fin N → τ  ⊢ ((ring fun x => a) *ᵥ mps A N) x✝ = mps (lay a A) N x✝
  simp only [mulVec, dotProduct, ring, of_apply, mps, sum_arrow, sum_mul_sum, lay, Matrix.sum_apply, Fintype.prod_sum,
    ← prod_mul_distrib]
  --> ⊢ ∑ i, ∑ x, ∑ x_1, ∏ x_2, a (x x_2) (x✝ x_2) (x ((finRotate N) x_2)) (i x_2) * A (i x_2) (x_1 x_2) (x_1 ((finRotate N) x_2)) = ∑ x, ∑ x_1, ∑ x_2, ∏ x_3, kroneckerMap (fun x1 x2 => x1 * x2) (TN.slice a (x✝ x_3) (x_2 x_3)) (A (x_2 x_3)) (x x_3, x_1 x_3) (x ((finRotate N) x_3), x_1 ((finRotate N) x_3))
  exact sum_comm_cycle.symm

theorem lay_two : lay (two a) (pair A) = pair (lay a A) := funext fun d => by
  --> ⊢ lay (two a) (pair A) d = pair (lay a A) d
  simp only [lay, pair, sum_mul_sum, ← mul_kronecker_mul, Fintype.sum_prod_type]; /-> ⊢ ∑ x, ∑ x_1, kroneckerMap (fun x1 x2 => x1 * x2) (TN.slice (two a) d (x, x_1)) (A x * A x_1) = ∑ x, ∑ x_1, kroneckerMap (fun x1 x2 => x1 * x2) (TN.slice a d.1 x * TN.slice a d.2 x_1) (A x * A x_1) -/ rfl

theorem ch_pair : ch (pair X) (pair A) = ch X A ^ 2 := LinearMap.ext fun ψ => by
  --> ⊢ (ch (pair X) (pair A)) ψ = (ch X A ^ 2) ψ
  simp only [sq, Module.End.mul_apply, ch_apply, pair, Fintype.sum_prod_type, Matrix.mul_sum, Matrix.sum_mul, transpose_mul,
    Matrix.mul_assoc]

theorem ch_mix (A : τ → Matrix n n ℝ) : ch (mix g X) A = ch X (mix gᵀ A) := LinearMap.ext fun ψ => by
  --> ⊢ (ch (mix g X) A) ψ = (ch X (mix gᵀ A)) ψ
  simp only [ch_apply, mix, transpose_sum, transpose_smul, Matrix.mul_sum, Matrix.sum_mul, Matrix.mul_smul, Matrix.smul_mul]
  --> ⊢ ∑ x, ∑ x_1, g x x_1 • (X x_1 * ψ * (A x)ᵀ) = ∑ x, ∑ x_1, gᵀ x x_1 • (X x * ψ * (A x_1)ᵀ)
  exact sum_comm

theorem kr_mix (A : τ → Matrix n n ℝ) : kr (mix g X) A = kr X (mix gᵀ A) := by
  ext
  --> i✝ j✝ : b × n  ⊢ kr (mix g X) A i✝ j✝ = kr X (mix gᵀ A) i✝ j✝
  simp only [kr, mix, Matrix.sum_apply, kroneckerMap_apply, Matrix.smul_apply, Finset.sum_mul, Finset.mul_sum, smul_mul_assoc,
    mul_smul_comm]
  --> ⊢ ∑ c, ∑ x, g c x • (X x i✝.1 j✝.1 * A c i✝.2 j✝.2) = ∑ c, ∑ x, gᵀ c x • (X c i✝.1 j✝.1 * A x i✝.2 j✝.2)
  exact sum_comm

theorem mix_mix (f : Matrix ι τ ℝ) : mix f (mix g A) = mix (f * g) A := funext fun w => by
  --> ⊢ mix f (mix g A) w = mix (f * g) A w
  simp only [mix, mul_apply, Finset.sum_smul, smul_sum, smul_smul]; /-> ⊢ ∑ s, ∑ x, (f w s * g s x) • A x = ∑ x, ∑ i, (f w i * g i x) • A x -/ exact sum_comm

theorem tp_mix : tp (mix g A) = mix g (tp A) := funext fun _ => transpose_sum ..
end

variable [DecidableEq σ] [DecidableEq H] [DecidableEq n] [DecidableEq b] {X : σ → Matrix b b ℝ} {A : σ → Matrix n n ℝ}
  {J : σ → σ} {o : ℝ} {N : ℕ}

def perm (J : σ → σ) : Matrix σ σ ℝ := (1 : Matrix σ σ ℝ).submatrix J id

theorem mix_perm : mix (perm J) A = A ∘ J := by ext1; /-> x✝ : σ  ⊢ mix (perm J) A x✝ = (A ∘ J) x✝ -/ simp [perm, mix, one_apply]

namespace Sym
variable {F : Matrix n n ℝ} {π : σ → σ} (h : Sym A F π)
include h
theorem pair : Sym (pair A) F fun s => (π s.2, π s.1) :=
  ⟨h.tr, h.sq, fun _ => by simp [h.inv _], by simp [Big.pair, h.eq, ← mul_assoc, h.cancel]⟩

theorem mix {g : Matrix σ σ ℝ} (e : ∀ w s, g (π w) (π s) = g w s) : Sym (mix g A) F π := ⟨h.tr, h.sq, h.inv, fun w => by
  --> ⊢ Big.mix g A (π w) = F * (Big.mix g A w)ᵀ * F
  rw [Big.mix, ← h.inv.bijective.sum_comp]; /-> ⊢ ∑ i, g (π w) (π i) • A (π i) = F * (Big.mix g A w)ᵀ * F -/ simp [Big.mix, e, h.eq, transpose_sum, Finset.mul_sum, Finset.sum_mul]⟩

theorem comp (e : ∀ s, J (π s) = π (J s)) : Sym (A ∘ J) F π := ⟨h.tr, h.sq, h.inv, by simp [e, h.eq]⟩

theorem lay {a : Ten H σ H σ} {J : H → H} (hJ : J.Involutive) (e : ∀ l d r u, a l (π d) r (π u) = a (J r) d (J l) u) :
    Sym (lay a A) (perm J ⊗ₖ F) π := by
  have t : (perm J)ᵀ = perm J := by ext; /-> i✝ j✝ : H  ⊢ (perm J)ᵀ i✝ j✝ = perm J i✝ j✝ -/ exact if_congr (hJ.eq_iff.trans eq_comm) rfl rfl
  have p (M : Matrix H H ℝ) : perm J * M = M.submatrix J id := congrArg (submatrix · J id) (one_mul M)
  refine ⟨by rw [← kroneckerMap_transpose, t, h.tr], ?_, h.inv, fun d => ?_⟩
  --> ⊢ kroneckerMap (fun x1 x2 => x1 * x2) (perm J) F * kroneckerMap (fun x1 x2 => x1 * x2) (perm J) F = 1
  · rw [← mul_kronecker_mul, h.sq, ← one_kronecker_one, p]; congr; ext; /-> i✝ j✝ : H  ⊢ (perm J).submatrix J id i✝ j✝ = 1 i✝ j✝ -/ simp [perm, one_apply, hJ _]
  --> d : σ
  --> ⊢ Big.lay a A (π d) = kroneckerMap (fun x1 x2 => x1 * x2) (perm J) F * (Big.lay a A d)ᵀ * kroneckerMap (fun x1 x2 => x1 * x2) (perm J) F
  rw [Big.lay, ← h.inv.bijective.sum_comp]
  --> ⊢ ∑ i, kroneckerMap (fun x1 x2 => x1 * x2) (TN.slice a (π d) (π i)) (A (π i)) = …
  simp only [Big.lay, transpose_sum, Finset.mul_sum, Finset.sum_mul, ← kroneckerMap_transpose, ← mul_kronecker_mul, h.eq, p]
  --> ⊢ ∑ x, kroneckerMap (fun x1 x2 => x1 * x2) (TN.slice a (π d) (π x)) (F * (A x)ᵀ * F) = ∑ x, kroneckerMap (fun x1 x2 => x1 * x2) ((TN.slice a d x)ᵀ.submatrix J id * perm J) (F * (A x)ᵀ * F)
  congr! 2
  --> a✝ : x✝ ∈ univ  ⊢ TN.slice a (π d) (π x✝) = (TN.slice a d x✝)ᵀ.submatrix J id * perm J
  ext; /-> i✝ j✝ : H  ⊢ TN.slice a (π d) (π x✝) i✝ j✝ = ((TN.slice a d x✝)ᵀ.submatrix J id * perm J) i✝ j✝ -/ simp [perm, mul_apply, one_apply, hJ.eq_iff, TN.slice, e]
end Sym

/-- The bilinear form of the permutation `J` has norm at most `o` in the metric `g`. -/
def Form (g : Matrix τ σ ℝ) (J : σ → σ) (o : ℝ) : Prop :=
  ∃ Ω : Matrix τ τ ℝ, OpLe Ω o ∧ gᵀ * Ω * g = perm J

theorem Form.of_abs {g : Matrix σ σ ℝ} (hJ : J.Involutive) (h0 : 0 < o) (h : ∀ x, |x ⬝ᵥ x ∘ J| ≤ o * (g *ᵥ x ⬝ᵥ g *ᵥ x)) :
    Form g J o := by
  have a x y : 2 * (x ⬝ᵥ y ∘ J) ≤ o * (g *ᵥ x ⬝ᵥ g *ᵥ x + g *ᵥ y ⬝ᵥ g *ᵥ y) := by
    have e : y ⬝ᵥ x ∘ J = x ⬝ᵥ y ∘ J := Fintype.sum_bijective J hJ.bijective _ _ fun i => by simp [hJ i, mul_comm]
    have := add_le_add (le_of_abs_le (h (x + y))) (abs_le.1 (h (x - y))).1
    --> this : (x + y) ⬝ᵥ (x + y) ∘ J + -(o * g *ᵥ (x - y) ⬝ᵥ g *ᵥ (x - y)) ≤ o * g *ᵥ (x + y) ⬝ᵥ g *ᵥ (x + y) + (x - y) ⬝ᵥ (x - y) ∘ J
    simp only [Pi.add_comp, Pi.sub_comp, mulVec_add, mulVec_sub, dotProduct_add, add_dotProduct, dotProduct_sub, sub_dotProduct] at this
    --> this : x ⬝ᵥ x ∘ J + y ⬝ᵥ x ∘ J + (x ⬝ᵥ y ∘ J + y ⬝ᵥ y ∘ J) + -(o * (g *ᵥ x ⬝ᵥ g *ᵥ x - g *ᵥ y ⬝ᵥ g *ᵥ x - (g *ᵥ x ⬝ᵥ g *ᵥ y - g *ᵥ y ⬝ᵥ g *ᵥ y))) ≤ o * (g *ᵥ x ⬝ᵥ g *ᵥ x + g *ᵥ y ⬝ᵥ g *ᵥ x + (g *ᵥ x ⬝ᵥ g *ᵥ y + g *ᵥ y ⬝ᵥ g *ᵥ y)) + (x ⬝ᵥ x ∘ J - y ⬝ᵥ x ∘ J - (x ⬝ᵥ y ∘ J - y ⬝ᵥ y ∘ J))
    linear_combination this / 2 - e
  have _ : Invertible g := IsUnit.invertible <| isUnit_of_ker fun x e => dotProduct_self_eq_zero.1 <| by_contra fun k => by
    --> x : σ → ℝ;  e : g *ᵥ x = 0;  k : ¬x ⬝ᵥ x = 0  ⊢ False
    have := a (((o * (g *ᵥ x ∘ J ⬝ᵥ g *ᵥ x ∘ J) / 2 + 1) / (x ⬝ᵥ x)) • x) (x ∘ J)
    --> this : 2 * ((o * g *ᵥ x ∘ J ⬝ᵥ g *ᵥ x ∘ J / 2 + 1) / x ⬝ᵥ x) • x ⬝ᵥ (x ∘ J) ∘ J ≤ o * (g *ᵥ ((o * g *ᵥ x ∘ J ⬝ᵥ g *ᵥ x ∘ J / 2 + 1) / x ⬝ᵥ x) • x ⬝ᵥ g *ᵥ ((o * g *ᵥ x ∘ J ⬝ᵥ g *ᵥ x ∘ J / 2 + 1) / x ⬝ᵥ x) • x + g *ᵥ x ∘ J ⬝ᵥ g *ᵥ x ∘ J)
    rw [mulVec_smul, e, smul_zero, zero_dotProduct, Function.comp_assoc, hJ.comp_self, Function.comp_id, smul_dotProduct,
      smul_eq_mul, div_mul_cancel₀ _ k] at this
    --> this : 2 * (o * g *ᵥ x ∘ J ⬝ᵥ g *ᵥ x ∘ J / 2 + 1) ≤ o * (0 + g *ᵥ x ∘ J ⬝ᵥ g *ᵥ x ∘ J)
    linarith only [this]
  obtain ⟨Ω, e⟩ : ∃ Ω, Ω = g⁻¹ᵀ * (1 : Matrix σ σ ℝ).submatrix J id * g⁻¹ := ⟨_, rfl⟩
  have b x y : g⁻¹ *ᵥ x ⬝ᵥ (g⁻¹ *ᵥ y) ∘ J = x ⬝ᵥ Ω *ᵥ y := by
    rw [e, ← mulVec_mulVec, ← mulVec_mulVec, dotProduct_mulVec, vecMul_transpose]
    --> ⊢ g⁻¹ *ᵥ x ⬝ᵥ (g⁻¹ *ᵥ y) ∘ J = g⁻¹ *ᵥ x ⬝ᵥ submatrix 1 J id *ᵥ g⁻¹ *ᵥ y
    exact congrArg (g⁻¹ *ᵥ x ⬝ᵥ · ∘ J) (one_mulVec (g⁻¹ *ᵥ y)).symm
  refine ⟨Ω, ⟨h0.le, fun y => le_of_mul_le_mul_left ?_ h0⟩, by simp [e, perm, mul_assoc, transpose_nonsing_inv]⟩
  --> y : σ → ℝ  ⊢ o * ∑ i, (Ω *ᵥ y) i ^ 2 ≤ o * (o ^ 2 * ∑ j, y j ^ 2)
  have := a (g⁻¹ *ᵥ Ω *ᵥ y) (g⁻¹ *ᵥ (o • y))
  --> this : 2 * g⁻¹ *ᵥ Ω *ᵥ y ⬝ᵥ (g⁻¹ *ᵥ o • y) ∘ J ≤ o * (g *ᵥ g⁻¹ *ᵥ Ω *ᵥ y ⬝ᵥ g *ᵥ g⁻¹ *ᵥ Ω *ᵥ y + g *ᵥ g⁻¹ *ᵥ o • y ⬝ᵥ g *ᵥ g⁻¹ *ᵥ o • y)
  rw [b] at this
  --> this : 2 * Ω *ᵥ y ⬝ᵥ Ω *ᵥ o • y ≤ …
  simp only [mulVec_mulVec _ g, mul_inv_of_invertible, one_mulVec, mulVec_smul, dotProduct_smul, smul_dotProduct, smul_eq_mul,
    dot_self_eq] at this
  --> this : 2 * (o * ∑ i, (Ω *ᵥ y) i ^ 2) ≤ o * (∑ i, (Ω *ᵥ y) i ^ 2 + o * (o * ∑ i, y i ^ 2))
  linear_combination this

theorem Eig.Ok.dot {E : Eig b n} {FX : Fam r' b} {FA : Fam r n} {g : Matrix τ (σ × σ) ℝ} {π π' dt}
    (h : E.Ok (pair X) (pair (A ∘ J)) X (A ∘ J) FX FA) (hp : E.Pre FX FA o N dt) (hX : FX.Ok (mix g (pair X)) π)
    (hA : FA.Ok (mix g (pair A)) π) (sX : Sym X FX.F π') (sA : Sym (A ∘ J) FA.F π') (hg : Form g (Prod.map J J) o) (hN : 6 ≤ N) :
    ∃ l, |l - E.lt| ≤ E.dl ∧ |mps (pair (A ∘ J)) N ⬝ᵥ mps (pair X) N - l ^ (2 * N)| ≤ dt := by
  classical
  obtain ⟨Ω, k, e⟩ := hg
  --> Ω : Matrix τ τ ℝ;  k : OpLe Ω o;  e : gᵀ * Ω * g = perm (Prod.map J J)
  have f : mix gᵀ (mix Ω (mix g (pair A))) = pair (A ∘ J) := by
    rw [mix_mix, mix_mix, e]; /-> ⊢ mix (perm (Prod.map J J)) (pair A) = pair (A ∘ J) -/ exact mix_perm
  obtain ⟨L, v, l, -, a, b, c, m, t⟩ := hp.mixing hN hX hA.ok (hA.dom.mix k) (by rw [tp_mix, ch_mix, ← tp_mix, f]; /-> ⊢ hs (FX.Wt * FX.F * ((ch (tp (pair X)) (tp (pair (A ∘ J)))) E.L - E.lam • E.L) * FA.H.Wiᵀ) ≤ E.ep -/ exact h.EP hX hA)
  --> X : σ → Matrix b✝ b✝ ℝ;  E : Eig b✝ n;  FX : Fam r' b✝;  L : Matrix b✝ n ℝ →ₗ[ℝ] ℝ;  v : Matrix b✝ n ℝ
  --> l : ℝ;  a : 0.9 ≤ l;  b : E.μ ≤ 0.7;  c : 0 ≤ E.K
  --> m : Mixing (nrm FX.V FA.H) (ch (mix g (pair X)) (mix Ω (mix g (pair A)))) L v l E.μ E.K
  --> t : |(kr (mix g (pair X)) (mix Ω (mix g (pair A))) ^ N).trace - l ^ N| ≤ dt
  rw [ch_mix, f] at m
  --> m : Mixing (nrm FX.V FA.H) (ch (pair X) (pair (A ∘ J))) L v l E.μ E.K
  obtain ⟨l, d, rfl⟩ := h.root hX hA m (ch_pair ..) (sX.pair.ch_eq sA.pair) (by linarith only [a, b]) c
  --> d : |l - E.lt| ≤ E.dl;  a : 0.9 ≤ l ^ 2
  --> m : Mixing (nrm FX.V FA.H) (ch (pair X) (pair (A ∘ J))) L v (l ^ 2) E.μ E.K
  --> t : |(kr (mix g (pair X)) (mix Ω (mix g (pair A))) ^ N).trace - (l ^ 2) ^ N| ≤ dt
  rw [kr_mix, f, ← mps_dot _ _ (by omega), dotProduct_comm, ← pow_mul] at t
  --> t : |mps (pair (A ∘ J)) N ⬝ᵥ mps (pair X) N - l ^ (2 * N)| ≤ dt
  exact ⟨l, d, t⟩

/-- `v` is a vector on a ring of `N` pairs of sites, `T = ring (two a)`, and `u = fun w => v (Prod.map J J ∘ w)`. -/
structure Result (a : Ten H σ H σ) (g : Matrix τ (σ × σ) ℝ) (J : σ → σ) (v : (Fin N → σ × σ) → ℝ)
    (nv er lA dA lX dX dt : ℝ) : Prop where
  norm : vn (piK (fun _ => g) *ᵥ v) ^ 2 ≤ nv
  res : vn (piK (fun _ => g) *ᵥ (ring (fun _ => two a) *ᵥ v - v)) ^ 2 ≤ er
  uv : ∃ l, |l - lA| ≤ dA ∧ |(fun w => v (Prod.map J J ∘ w)) ⬝ᵥ v - l ^ (2 * N)| ≤ dt
  uTv : ∃ l, |l - lX| ≤ dX ∧ |(fun w => v (Prod.map J J ∘ w)) ⬝ᵥ ring (fun _ => two a) *ᵥ v - l ^ (2 * N)| ≤ dt

def turn (J : H → H) (a : Ten H σ H σ) : Ten H σ H σ := fun l d r u => a (J l) d (J r) u

theorem result {a : Ten H σ H σ} {g : Matrix τ (σ × σ) ℝ} {K : H → H} {nv er lA dA lX dX dt : ℝ} (hK : K.Involutive) (n : 6 ≤ N)
    (h : letI X := mix g (pair (lay (turn K a) A)); letI A := mix g (pair A)
      (kr A A ^ N).trace ≤ nv ∧ (kr X X ^ N).trace - 2 * (kr X A ^ N).trace + (kr A A ^ N).trace ≤ er)
    (eA : ∃ l, |l - lA| ≤ dA ∧ |mps (pair (A ∘ J)) N ⬝ᵥ mps (pair A) N - l ^ (2 * N)| ≤ dt)
    (eX : ∃ l, |l - lX| ≤ dX ∧ |mps (pair (A ∘ J)) N ⬝ᵥ mps (pair (lay (turn K a) A)) N - l ^ (2 * N)| ≤ dt) :
    Result a g J (mps (pair A) N) nv er lA dA lX dX dt := by
  obtain ⟨p, q⟩ := h
  --> p : (kr (mix g (pair A)) (mix g (pair A)) ^ N).trace ≤ nv
  --> q : (kr (mix g (pair (lay (turn K a) A))) (mix g (pair (lay (turn K a) A))) ^ N).trace - 2 * (kr (mix g (pair (lay (turn K a) A))) (mix g (pair A)) ^ N).trace + (kr (mix g (pair A)) (mix g (pair A)) ^ N).trace ≤ er
  simp only [← mps_dot _ _ (Nat.zero_lt_of_lt n)] at p q
  --> p : mps (mix g (pair A)) N ⬝ᵥ mps (mix g (pair A)) N ≤ nv
  --> q : mps (mix g (pair (lay (turn K a) A))) N ⬝ᵥ mps (mix g (pair (lay (turn K a) A))) N - 2 * mps (mix g (pair (lay (turn K a) A))) N ⬝ᵥ mps (mix g (pair A)) N + mps (mix g (pair A)) N ⬝ᵥ mps (mix g (pair A)) N ≤ er
  have e : ring (fun _ : Fin N => two (turn K a)) = ring fun _ => two a := ext fun _ _ =>
    Fintype.sum_bijective _ hK.bijective.comp_left _ _ fun _ => prod_congr rfl fun _ _ => Fintype.sum_bijective _ hK.bijective _ _ fun _ => rfl
  --> e : (ring fun x => two (turn K a)) = ring fun x => two a
  constructor
  --> ⊢ vn ((piK fun x => g) *ᵥ mps (pair A) N) ^ 2 ≤ nv
  · rwa [piK_mps, vn_sq]
  --> ⊢ vn ((piK fun x => g) *ᵥ ((ring fun x => two a) *ᵥ mps (pair A) N - mps (pair A) N)) ^ 2 ≤ er
  · simp only [← e, ring_mps, lay_two, mulVec_sub, piK_mps, vn_sq, sub_dotProduct, dotProduct_sub]
    --> ⊢ mps (mix g (pair (lay (turn K a) A))) N ⬝ᵥ mps (mix g (pair (lay (turn K a) A))) N - mps (mix g (pair A)) N ⬝ᵥ mps (mix g (pair (lay (turn K a) A))) N - (mps (mix g (pair (lay (turn K a) A))) N ⬝ᵥ mps (mix g (pair A)) N - mps (mix g (pair A)) N ⬝ᵥ mps (mix g (pair A)) N) ≤ er
    linear_combination q - dotProduct_comm (mps (mix g (pair A)) N) (mps (mix g (pair (lay (turn K a) A))) N)
  --> ⊢ ∃ l, |l - lA| ≤ dA ∧ |(fun w => mps (pair A) N (Prod.map J J ∘ w)) ⬝ᵥ mps (pair A) N - l ^ (2 * N)| ≤ dt
  · exact eA
  --> ⊢ ∃ l, |l - lX| ≤ dX ∧ |(fun w => mps (pair A) N (Prod.map J J ∘ w)) ⬝ᵥ (ring fun x => two a) *ᵥ mps (pair A) N - l ^ (2 * N)| ≤ dt
  · rwa [← e, ring_mps, lay_two]

def J6 : Fin 6 → Fin 6 := ![5, 3, 4, 1, 2, 0]
def R6 : Fin 6 → Fin 6 := ![0, 2, 1, 4, 3, 5]
theorem J6_inv : J6.Involutive := fun s => by decide +revert
theorem R6_inv : R6.Involutive := fun s => by decide +revert
theorem a_flip (l d r u) : a l (R6 d) r (R6 u) = a (J6 r) d (J6 l) u := by
  rw [a, a, (by decide +kernel : ∀ l d r u, a16 l (R6 d) r (R6 u) = a16 (J6 r) d (J6 l) u)]

end
end Big
end

section -- Eng.Defs
/-! What users of the engine see. -/
namespace Eng
open Matrix
noncomputable section
variable {ι k m n o r : Type}

/-- An einsum step: `T` applied to the legs `k` of the rows of `P`, with spectators `r`. -/
def act [Fintype k] (T : Matrix o k ℝ) (f : m → o × r) (g : k × r → n) (P : Matrix n ι ℝ) : Matrix m ι ℝ :=
  of fun i c => ∑ j, T (f i).1 j * P (g (j, (f i).2)) c

/-- A block diagonal matrix. -/
def blocks [DecidableEq k] (P : k → Matrix m n ℝ) : Matrix (k × m) (k × n) ℝ :=
  of fun i j => if i.1 = j.1 then P i.1 i.2 j.2 else 0

/-- A noise word is `2 ^ 15 * (4096 + noise) + dither`. -/
def eta (w : ℕ) : ℝ := (w / 32768 : ℕ) - 4096

/-- The rounding error, in ulps, of a site with the noise word `w` and the fraction `y / 2 ^ 15`. -/
def dither (y w : ℕ) : ℝ := ((w % 32768 : ℕ) - ((y + w) % 32768 : ℕ)) / 32768

/-- `run x ρ`, the result of a job with the input words `x` and the noise words `ρ`, is `|M x + G noise|²`
for ONE matrix `G`, unless it reports a failure. -/
def Sim [Fintype m] [Fintype n] (M : Matrix m n ℝ) (e : n → ℕ) (N amp : ℕ) (run : (ℕ → ℕ) → (ℕ → ℕ) → ℝ) : Prop :=
  e.Injective ∧ (∀ x ρ, 0 ≤ run x ρ) ∧ ∃ (G : Matrix m (Fin N) ℝ) (y : (ℕ → ℕ) → (ℕ → ℕ) → ℕ → ℕ),
    (∀ x x' ρ ρ' p, (∀ j, x (e j) = x' (e j)) → (∀ q < p, ρ q = ρ' q) → y x ρ p = y x' ρ' p) ∧
    ∀ x ρ, run x ρ < 1e30 → ∃ δ : Fin N → ℝ, (∀ p, |δ p| ≤ 8e-5) ∧
      run x ρ = ∑ i, ((M *ᵥ fun j => eta (x (e j))) i +
        (G *ᵥ fun p => eta (ρ p) + (dither (y x ρ p) (ρ p) + δ p) / amp) i) ^ 2

/-- `job a` is such a run, on the words `noise a (2 * j)` and `noise a (2 * p + 1)`. -/
def Runs [Fintype m] [Fintype n] (M : Matrix m n ℝ) (N amp : ℕ) (noise : ι → ℕ → ℕ → ℕ) (job : ι → ℕ → ℝ) : Prop :=
  ∃ e run, Sim M e N amp run ∧
    ∀ d mode, job d mode = run (fun j => noise d mode (2 * j)) fun p => noise d mode (2 * p + 1)

end
end Eng
end

section -- Big.Chain
/-! The cheap contraction orders of py/big/net.py. -/
namespace Big
open TN Matrix Finset Eng
open scoped Kronecker
set_option maxHeartbeats 200000
noncomputable section
variable {σ τ ι H k k' l m n b : Type} [Fintype σ] [Fintype τ] [Fintype ι] [Fintype H] [Fintype k] [Fintype k'] [Fintype l]
  [Fintype m] [Fintype n] [Fintype b] [DecidableEq σ] [DecidableEq H] [DecidableEq k] [DecidableEq k'] [DecidableEq l]
  [DecidableEq m] [DecidableEq n]

theorem kron_lapp (g : Matrix ι τ ℝ) (P : Matrix k m ℝ) (U : Matrix m n ℝ) (M : τ → Matrix n b ℝ) :
    g ⊗ₖ P * lapp U M = lapp (P * U) (mix g M) := by
  ext
  --> i✝ : ι × k;  j✝ : b
  --> ⊢ (kroneckerMap (fun x1 x2 => x1 * x2) g P * lapp U M) i✝ j✝ = lapp (P * U) (mix g M) i✝ j✝
  simp only [lapp, mix, Matrix.mul_assoc, Matrix.mul_sum, Matrix.mul_smul, of_apply, Matrix.sum_apply, Matrix.smul_apply]
  --> ⊢ (… * of fun p => (U * M p.1) p.2) i✝ j✝ = ∑ x, g i✝.1 x • (P * (U * M x)) i✝.2 j✝
  simp [mul_apply (M := P), mul_apply (M := g ⊗ₖ P), Fintype.sum_prod_type, Finset.mul_sum, mul_assoc]

theorem mix_one (M : σ → Matrix m n ℝ) : mix 1 M = M := by ext1; /-> x✝ : σ  ⊢ mix 1 M x✝ = M x✝ -/ simp [mix, one_apply]

theorem lapp_pair (U : Matrix k n ℝ) (A : σ → Matrix n n ℝ) :
    (lapp (lapp U A) A).submatrix (fun i => (i.1.2, i.1.1, i.2)) id = lapp U (pair A) := by
  simp only [lapp, pair, ← Matrix.mul_assoc]; /-> ⊢ (of fun p => ((of fun p => (U * A p.1) p.2) * A p.1) p.2).submatrix (fun i => (i.1.2, i.1.1, i.2)) id = of fun p => (U * A p.1.1 * A p.1.2) p.2 -/ rfl

def hcat (U : H → Matrix m n ℝ) : Matrix m (H × n) ℝ := of fun i j => U j.1 i j.2

theorem hcat_eq {o : H → ℝ} (e : ∀ s, o s = 1) (U : H → Matrix m n ℝ) :
    ((of fun (_ : Unit) => o) ⊗ₖ (1 : Matrix m m ℝ)).submatrix (fun i => ((), i)) id * blocks U = hcat U := by
  ext; /-> i✝ : m;  j✝ : H × n  ⊢ (… * blocks U) i✝ j✝ = hcat U i✝ j✝ -/ simp [mul_apply, Fintype.sum_prod_type, blocks, one_apply, hcat, e]

theorem vcat_eq {o : σ → ℝ} (e : ∀ s, o s = 1) (A : σ → Matrix n n ℝ) : blocks A *
    (((of fun (_ : Unit) => o) ⊗ₖ (1 : Matrix n n ℝ)).submatrix (fun i => ((), i)) id)ᵀ = lapp (1 : Matrix n n ℝ) A := by
  ext; /-> i✝ : σ × n;  j✝ : n  ⊢ (blocks A * …) i✝ j✝ = lapp 1 A i✝ j✝ -/ simp [mul_apply, Fintype.sum_prod_type, blocks, one_apply, lapp, e]

def part {q : ℕ} (u : k → Fin q) (C : Matrix k ι ℝ) (s : Fin q) : Matrix k ι ℝ := of fun i j => if (u i).1 = s then C i j else 0

theorem layer {q} (u : k → Fin q) (C : Matrix k ι ℝ) (M : Fin q → Matrix m n ℝ) :
    blocks (fun e => M (u e)) * C ⊗ₖ (1 : Matrix n n ℝ) = kr (part u C) M := by
  ext; /-> i✝ : k × m;  j✝ : ι × n  ⊢ ((blocks fun e => M (u e)) * kroneckerMap (fun x1 x2 => x1 * x2) C 1) i✝ j✝ = kr (part u C) M i✝ j✝ -/ simp [mul_apply, Fintype.sum_prod_type, blocks, one_apply, kr, Matrix.sum_apply, part, Fin.val_inj, mul_comm]

theorem layers {q} (u : k → Fin q) (v : l → Fin q) (C : Matrix k l ℝ) (D : Matrix l H ℝ) (A : Fin q → Matrix n n ℝ) :
    blocks (fun e => A (u e)) * C ⊗ₖ (1 : Matrix n n ℝ) * (blocks (fun e => A (v e)) * D ⊗ₖ (1 : Matrix n n ℝ)) =
      kr (fun s : _ × _ => part u C s.1 * part v D s.2) (pair A) := by
  simp only [layer, kr, Matrix.sum_mul, Matrix.mul_sum, pair, mul_kronecker_mul, Fintype.sum_prod_type_right]

/-- The tensor `t`, cut along the corner between its letters. -/
def Cut (t : Ten H τ H σ) (h : H → Matrix τ k ℝ) (b : σ → Matrix k H ℝ) : Prop := ∀ l d r u, (h l * b u) d r = t l d r u

theorem Cut.kr_eq {t : Ten H τ H σ} {h} {b : σ → Matrix k H ℝ} (e : Cut t h b) (U : H → Matrix ι n ℝ) (M : σ → Matrix n n ℝ) :
    kr h U * kr b M = lapp (hcat U) (lay t M) := by
  ext
  --> i✝ : τ × ι;  j✝ : H × n  ⊢ (kr h U * kr b M) i✝ j✝ = lapp (hcat U) (lay t M) i✝ j✝
  simp only [kr, lapp, lay, Matrix.sum_mul, Matrix.mul_sum, ← mul_kronecker_mul, of_apply, Matrix.sum_apply, kroneckerMap_apply, e _]
  --> ⊢ ∑ x, ∑ c, t c i✝.1 j✝.1 x * (U c * M x) i✝.2 j✝.2 = ∑ c, (hcat U * kroneckerMap (fun x1 x2 => x1 * x2) (TN.slice t i✝.1 c) (M c)) i✝.2 j✝
  simp only [mul_apply, Fintype.sum_prod_type, Finset.mul_sum, mul_left_comm (t _ _ _ _)]; /-> ⊢ ∑ x, ∑ x_1, ∑ x_2, U x_1 i✝.2 x_2 * (t x_1 i✝.1 j✝.1 x * M x x_2 j✝.2) = ∑ x, ∑ x_1, ∑ y, hcat U i✝.2 (x_1, y) * kroneckerMap (fun x1 x2 => x1 * x2) (TN.slice t i✝.1 x) (M x) (x_1, y) j✝ -/ rfl

theorem Cut.head {q} {t : Ten (Fin q) τ (Fin q) σ} {u : l → Fin q} {C : Matrix τ l ℝ} {D} {b : σ → Matrix k (Fin q) ℝ}
    (e : Cut t (C * part u D ·) b) {M : σ → Matrix n n ℝ} {B} (hB : B = kr b M) (U : Fin q → Matrix m k' ℝ) (P : Matrix k' n ℝ) :
    C ⊗ₖ (1 : Matrix m m ℝ) * (blocks (fun e => U (u e)) * D ⊗ₖ (1 : Matrix k' k' ℝ)) * (1 : Matrix k k ℝ) ⊗ₖ P * B =
      lapp (hcat U * (1 : Matrix (Fin q) (Fin q) ℝ) ⊗ₖ P) (lay t M) := by
  rw [show hcat U * (1 : Matrix (Fin q) (Fin q) ℝ) ⊗ₖ P = hcat (U · * P) by
    ext; simp [mul_apply, Fintype.sum_prod_type, one_apply, hcat], ← e.kr_eq, ← hB, layer]
  --> ⊢ … * kr (part u D) U * … * B = (kr (fun x => C * part u D x) fun x => U x * P) * B
  simp only [kr, Matrix.sum_mul, Matrix.mul_sum, ← mul_kronecker_mul, Matrix.mul_one, Matrix.one_mul]

theorem Cut.dom {t : Ten H τ H σ} {h} {b : σ → Matrix k H ℝ} (e : Cut t h b) {M : σ → Matrix n n ℝ} {B} (hB : B = kr b M)
    {g : Matrix ι τ ℝ} {p : H → ℝ} (q : n → ℝ) {C : Matrix l k ℝ}
    (hC : ∀ x, 0 ≤ qf (of fun i j => (Cᵀ * C) i j - ∑ l, p l ^ 2 * ((g * h l)ᵀ * (g * h l)) i j) x) :
    Dom (mix g (lay t M)) (diagonal fun i => p i.1 * q i.2) 1 (C ⊗ₖ diagonal q * B) := ⟨zero_le_one, fun v => by
  --> ⊢ ∑ w, vn ((diagonal fun i => p i.1 * q i.2) *ᵥ mix g (lay t M) w *ᵥ v) ^ 2 ≤ 1 ^ 2 * vn ((kroneckerMap (fun x1 x2 => x1 * x2) C (diagonal q) * B) *ᵥ v) ^ 2
  have a := e.kr_eq (fun l => of fun i j => diagonal (fun i : H × n => p i.1 * q i.2) i (l, j)) M
  --> a : (kr h fun l => of fun i j => diagonal (fun i => p i.1 * q i.2) i (l, j)) * kr b M = lapp (hcat fun l => of fun i j => diagonal (fun i => p i.1 * q i.2) i (l, j)) (lay t M)
  replace a := (congrArg (g ⊗ₖ (1 : Matrix (H × n) (H × n) ℝ) * ·) a).trans (kron_lapp ..)
  --> a : kroneckerMap (fun x1 x2 => x1 * x2) g 1 * (… * kr b M) = lapp (1 * hcat …) (mix g (lay t M))
  refine ((dom_lapp _ _).2 v).trans (mul_le_mul_of_nonneg_left ?_ (sq_nonneg _))
  --> ⊢ vn (lapp (diagonal fun i => p i.1 * q i.2) (mix g (lay t M)) *ᵥ v) ^ 2 ≤ …
  erw [← Matrix.one_mul (diagonal _), ← a]
  --> ⊢ vn ((kroneckerMap (fun x1 x2 => x1 * x2) g 1 * ((kr h fun l => of fun i j => diagonal (fun i => p i.1 * q i.2) i (l, j)) * kr b M)) *ᵥ v) ^ 2 ≤ …
  simp only [← mulVec_mulVec, ← hB]
  --> ⊢ vn (… *ᵥ … *ᵥ B *ᵥ v) ^ 2 ≤ vn (… *ᵥ B *ᵥ v) ^ 2
  generalize B *ᵥ v = y
  --> y : k × n → ℝ  ⊢ vn (… *ᵥ … *ᵥ y) ^ 2 ≤ vn (… *ᵥ y) ^ 2
  simp only [vn_sq, dot_self_eq, Fintype.sum_prod_type_right]
  --> ⊢ ∑ y_1, ∑ x, ∑ x_1, … (x_1, x, y_1) ^ 2 ≤ ∑ y_1, ∑ x, … (x, y_1) ^ 2
  gcongr with i
  --> i : n;  a✝ : i ∈ univ  ⊢ ∑ x, ∑ x_1, … (x_1, x, i) ^ 2 ≤ ∑ x, … (x, i) ^ 2
  have c := hC (y ⟨·, i⟩)
  --> c : 0 ≤ qf (of fun i j => (Cᵀ * C) i j - ∑ l, p l ^ 2 * ((g * h l)ᵀ * (g * h l)) i j) fun x => y (x, i)
  rw [show (of fun i j => _) = Cᵀ * C - ∑ l, p l ^ 2 • ((g * h l)ᵀ * (g * h l)) by ext; simp [Matrix.sum_apply], qf_sub, sub_nonneg,
    qf, sum_mulVec, dotProduct_sum] at c
  --> c : (∑ i_1, (fun x => y (x, i)) ⬝ᵥ (p i_1 ^ 2 • ((g * h i_1)ᵀ * (g * h i_1))) *ᵥ fun x => y (x, i)) ≤ qf (Cᵀ * C) fun x => y (x, i)
  simp only [← qf.eq_1, qf_smul, qf_gram, vn_sq, dot_self_eq, ← mulVec_mulVec, Finset.mul_sum, ← mul_pow] at c
  --> c : ∑ x, ∑ x_1, (p x * (g *ᵥ h x *ᵥ fun x => y (x, i)) x_1) ^ 2 ≤ ∑ i_1, (C *ᵥ fun x => y (x, i)) i_1 ^ 2
  replace c := mul_le_mul_of_nonneg_left c (sq_nonneg (q i))
  --> c : q i ^ 2 * … ≤ q i ^ 2 * …
  simp only [Finset.mul_sum, ← mul_pow] at c
  --> c : ∑ x, ∑ x_1, (q i * …) ^ 2 ≤ ∑ x, (q i * (C *ᵥ fun x => y (x, i)) x) ^ 2
  simpa [mulVec, dotProduct, Fintype.sum_prod_type, one_apply, diagonal_apply, kr, Matrix.sum_apply, ite_and, Finset.mul_sum,
    mul_assoc, mul_left_comm] using c⟩

theorem Dom.rows {M : σ → Matrix m n ℝ} {P : Matrix k m ℝ} {Q : Matrix l m ℝ} {U : Matrix ι b ℝ} {V : Matrix _ b ℝ} {B : Matrix b n ℝ}
    (h : Dom M P 1 (U * B)) (e : V * B = lapp Q M) : Dom M (fromRows P Q) 1 (fromRows U V * B) := ⟨h.1, fun v => by
  --> ⊢ ∑ w, vn (P.fromRows Q *ᵥ M w *ᵥ v) ^ 2 ≤ 1 ^ 2 * vn ((U.fromRows V * B) *ᵥ v) ^ 2
  simpa only [fromRows_mul, e, fromRows_mulVec, vn_sq, sumElim_dotProduct_sumElim, mul_add, sum_add_distrib]
    using add_le_add (h.2 v) ((dom_lapp Q M).2 v)⟩

end
end Big
end

section -- Lin.Spec
/-! The eigenvalues of a complex matrix as a family, with Schur's inequality for all powers. -/
namespace TN
open Matrix
open scoped ComplexOrder
variable {m : Type} [Fintype m] [DecidableEq m]

def cx : Matrix m m ℝ →+* Matrix m m ℂ := Complex.ofRealHom.mapMatrix
theorem cx_apply (M : Matrix m m ℝ) (i j) : cx M i j = M i j := rfl
theorem trace_cx (M : Matrix m m ℝ) : (cx M).trace = M.trace := (Complex.ofReal_sum ..).symm
theorem star_cx (M : Matrix m m ℝ) : (cx M)ᴴ = cx Mᵀ := by ext; /-> i✝ j✝ : m  ⊢ (cx M)ᴴ i✝ j✝ = cx Mᵀ i✝ j✝ -/ exact Complex.conj_ofReal _

omit [DecidableEq m] in
theorem chs2_eq (A : Matrix m m ℂ) : chs2 A = ∑ i, ∑ j, ‖A i j‖ ^ 2 := by
  rw [Finset.sum_comm]; /-> ⊢ chs2 A = ∑ y, ∑ x, ‖A x y‖ ^ 2 -/ simp [chs2, trace, mul_apply, Complex.sq_norm, Complex.normSq_apply]

theorem chs2_cx (M : Matrix m m ℝ) : chs2 (cx M) = hs2 M := by simp [chs2_eq, cx_apply, hs2]

omit [DecidableEq m] in
theorem chs2_mul_le (A B : Matrix m m ℂ) : chs2 (A * B) ≤ chs2 A * chs2 B := by
  have := frobenius_norm_mul A B
  --> this : ‖A * B‖ ≤ ‖A‖ * ‖B‖
  simp only [frobenius_norm_def, ← Real.sqrt_eq_rpow, Real.rpow_two, ← chs2_eq] at this
  --> this : √(chs2 (A * B)) ≤ √(chs2 A) * √(chs2 B)
  rwa [← Real.sqrt_mul (chs2_nonneg A), Real.sqrt_le_sqrt_iff (mul_nonneg (chs2_nonneg A) (chs2_nonneg B))] at this

theorem spec_map {K : Type} [Field K] (f : K →+* ℂ) (X : Matrix m m K) (μ : K) :
    f μ ∈ spectrum ℂ (f.mapMatrix X) ↔ μ ∈ spectrum K X := by
  rw [mem_spectrum_iff_isRoot_charpoly, mem_spectrum_iff_isRoot_charpoly, RingHom.mapMatrix_apply,
    charpoly_map, Polynomial.isRoot_map_iff f.injective]

theorem spec_comm {K n : Type} [Field K] [Fintype n] [DecidableEq n] {A : Matrix m n K} {B : Matrix n m K} {μ : K}
    (h0 : μ ≠ 0) (h : μ ∈ spectrum K (A * B)) : μ ∈ spectrum K (B * A) := by
  simp only [mem_spec_right, ← mulVec_mulVec] at h ⊢
  --> h : ∃ v, v ≠ 0 ∧ A *ᵥ B *ᵥ v = μ • v  ⊢ ∃ v, v ≠ 0 ∧ B *ᵥ A *ᵥ v = μ • v
  obtain ⟨v, a, e⟩ := h
  --> v : m → K;  a : v ≠ 0;  e : A *ᵥ B *ᵥ v = μ • v
  exact ⟨B *ᵥ v, fun k => smul_ne_zero h0 a (by rw [← e, k, mulVec_zero]), by rw [e, mulVec_smul]⟩

theorem exists_spec (A : Matrix m m ℂ) : ∃ (n : ℕ) (μ : Fin n → ℂ), (∀ ν ≠ 0, ν ∈ spectrum ℂ A ↔ ∃ i, μ i = ν) ∧
    (1 - A).det = ∏ i, (1 - μ i) ∧
    ∀ j ≥ 1, (A ^ j).trace = ∑ i, μ i ^ j ∧ ∑ i, ‖μ i ^ j‖ ^ 2 ≤ chs2 (A ^ j) := by
  induction A using ker_ind with | _ A ih
  --> ih : ∀ (B : Matrix m m ℂ), A.mulVecLin.ker < B.mulVecLin.ker → ∃ n μ, (∀ (ν : ℂ), ν ≠ 0 → (ν ∈ spectrum ℂ B ↔ ∃ i, μ i = ν)) ∧ (1 - B).det = ∏ i, (1 - μ i) ∧ ∀ j ≥ 1, (B ^ j).trace = ∑ i, μ i ^ j ∧ ∑ i, ‖μ i ^ j‖ ^ 2 ≤ chs2 (B ^ j)
  by_cases! k : ∀ μ ∈ spectrum ℂ A, μ = 0
  --> k : ∀ μ ∈ spectrum ℂ A, μ = 0
  · refine ⟨0, 0, fun ν a => by simp [mt (k ν) a], ?_, fun j hj => ⟨?_, chs2_nonneg _⟩⟩
    --> ⊢ (1 - A).det = ∏ i, (1 - 0 i)
    · rw [← map_one (scalar m), ← eval_charpoly, (IsAlgClosed.splits _).eval_eq_prod_roots_of_monic A.charpoly_monic]
      --> ⊢ (Multiset.map (fun x => 1 - x) A.charpoly.roots).prod = ∏ i, (1 - 0 i)
      exact Multiset.prod_eq_one (Multiset.forall_mem_map_iff.2 fun ν a => by
        --> ν : ℂ;  a : ν ∈ A.charpoly.roots  ⊢ 1 - ν = 1
        rw [k ν (mem_spectrum_iff_isRoot_charpoly.2 (Polynomial.isRoot_of_mem_roots a)), sub_zero])
    --> j : ℕ;  hj : j ≥ 1  ⊢ (A ^ j).trace = ∑ i, 0 i ^ j
    refine (trace_eq_sum_roots_charpoly _).trans (Multiset.sum_eq_zero fun ν a => ?_)
    --> ν : ℂ;  a : ν ∈ (A ^ j).charpoly.roots  ⊢ ν = 0
    replace a := mem_spectrum_iff_isRoot_charpoly.2 (Polynomial.isRoot_of_mem_roots a)
    --> a : ν ∈ spectrum ℂ (A ^ j)
    rw [spectrum.map_pow_of_pos A (by omega)] at a
    --> a : ν ∈ (fun x => x ^ j) '' spectrum ℂ A
    obtain ⟨μ, a, rfl⟩ := a
    --> μ : ℂ;  a : μ ∈ spectrum ℂ A  ⊢ (fun x => x ^ j) μ = 0
    simp [k μ a]; /-> ⊢ ¬j = 0 -/ omega
  --> k : ∃ μ ∈ spectrum ℂ A, μ ≠ 0
  obtain ⟨μ, h, h0⟩ := k
  --> μ : ℂ;  h : μ ∈ spectrum ℂ A;  h0 : μ ≠ 0
  obtain ⟨v, hv, e⟩ := mem_spec_right.1 h
  --> v : m → ℂ;  hv : v ≠ 0;  e : A *ᵥ v = μ • v
  obtain ⟨u, hu, hs⟩ : ∃ u, u ⬝ᵥ v = 1 ∧ (vecMulVec v u)ᴴ = vecMulVec v u :=
    ⟨(star v ⬝ᵥ v)⁻¹ • star v, by rw [smul_dotProduct]; /-> ⊢ (star v ⬝ᵥ v)⁻¹ • (star v ⬝ᵥ v) = 1 -/ exact inv_mul_cancel₀ (dotProduct_star_self_eq_zero.not.2 hv),
      by rw [vecMulVec_smul, conjTranspose_smul, star_inv₀, ← star_dotProduct, conjTranspose_vecMulVec, star_star]⟩
  set P := vecMulVec v u
  have hP : P * P = P := by rw [vecMulVec_mul_vecMulVec, hu, one_smul]
  have h1 : P.trace = 1 := by rw [trace_vecMulVec, dotProduct_comm, hu]
  have hA : A * P = μ • P := by rw [mul_vecMulVec, e, smul_vecMulVec]
  have hB : (A - P * A) *ᵥ v = 0 := by
    rw [sub_mulVec, ← mulVec_mulVec, e, mulVec_smul, vecMulVec_mulVec, hu, op_smul_eq_smul, one_smul, sub_self]
  obtain ⟨n, s, s1, s3, s2⟩ := ih _ (ker_lt v hB (e ▸ smul_ne_zero h0 hv) fun x k => by
    --> x : m → ℂ;  k : A *ᵥ x = 0  ⊢ (A - P * A) *ᵥ x = 0
    rw [sub_mulVec, ← mulVec_mulVec, k, mulVec_zero, sub_self])
  --> n : ℕ;  s : Fin n → ℂ;  s1 : ∀ (ν : ℂ), ν ≠ 0 → (ν ∈ spectrum ℂ (A - P * A) ↔ ∃ i, s i = ν)
  --> s3 : (1 - (A - P * A)).det = ∏ i, (1 - s i)
  --> s2 : ∀ j ≥ 1, ((A - P * A) ^ j).trace = ∑ i, s i ^ j ∧ ∑ i, ‖s i ^ j‖ ^ 2 ≤ chs2 ((A - P * A) ^ j)
  refine ⟨n + 1, Fin.cons μ s, fun ν n0 => ?_, ?_, fun | j + 1, _ => ?_⟩
  --> ν : ℂ;  n0 : ν ≠ 0  ⊢ ν ∈ spectrum ℂ A ↔ ∃ i, Fin.cons μ s i = ν
  · simp only [Fin.exists_fin_succ, Fin.cons_zero, Fin.cons_succ, ← s1 ν n0]
    --> ⊢ ν ∈ spectrum ℂ A ↔ μ = ν ∨ ν ∈ spectrum ℂ (A - P * A)
    obtain rfl | n1 := eq_or_ne μ ν
    --> n0 : μ ≠ 0  ⊢ μ ∈ spectrum ℂ A ↔ μ = μ ∨ μ ∈ spectrum ℂ (A - P * A)
    · simp [h]
    --> n1 : μ ≠ ν
    simp only [mem_spec_left, n1, false_or]
    --> ⊢ (∃ v, v ≠ 0 ∧ v ᵥ* A = ν • v) ↔ ∃ v, v ≠ 0 ∧ v ᵥ* (A - P * A) = ν • v
    refine exists_congr fun w => and_congr_right fun _ => ?_
    --> w : m → ℂ;  x✝ : w ≠ 0  ⊢ w ᵥ* A = ν • w ↔ w ᵥ* (A - P * A) = ν • w
    by_cases k : w ⬝ᵥ v = 0
    --> k : w ⬝ᵥ v = 0
    · rw [vecMul_sub, ← vecMul_vecMul, vecMul_vecMulVec, k, zero_smul, zero_vecMul, sub_zero]
    --> k : ¬w ⬝ᵥ v = 0
    · refine iff_of_false (fun a => ?_) fun a => ?_ <;> have a := congrArg (· ⬝ᵥ v) a <;>
        simp [← dotProduct_mulVec, hB, e, k, n0, n1] at a
  --> ⊢ (1 - A).det = ∏ i, (1 - Fin.cons μ s i)
  · rw [show 1 - A = (1 - (A - P * A)) * (1 + vecMulVec v (-(u ᵥ* A))) by
      rw [vecMulVec_neg, ← vecMulVec_mul, mul_add, mul_neg, ← mul_assoc, mul_vecMulVec, sub_mulVec 1, hB]; simp [P]; /-> ⊢ 1 - A = 1 - (A - vecMulVec v u * A) + -(vecMulVec v u * A) -/ abel,
      det_mul, s3, vecMulVec_eq Unit, det_one_add_replicateCol_mul_replicateRow]
    --> ⊢ (∏ i, (1 - s i)) * (1 + -(u ᵥ* A) ⬝ᵥ v) = ∏ i, (1 - Fin.cons μ s i)
    simp [Fin.prod_univ_succ, ← dotProduct_mulVec, e, hu, mul_comm, sub_eq_add_neg]
  --> j : ℕ;  x✝ : j + 1 ≥ 1
  --> ⊢ (A ^ (j + 1)).trace = ∑ i, Fin.cons μ s i ^ (j + 1) ∧ ∑ i, ‖Fin.cons μ s i ^ (j + 1)‖ ^ 2 ≤ chs2 (A ^ (j + 1))
  simp only [Fin.sum_univ_succ, Fin.cons_zero, Fin.cons_succ]
  --> ⊢ (A ^ (j + 1)).trace = μ ^ (j + 1) + ∑ x, s x ^ (j + 1) ∧ ‖μ ^ (j + 1)‖ ^ 2 + ∑ x, ‖s x ^ (j + 1)‖ ^ 2 ≤ chs2 (A ^ (j + 1))
  obtain ⟨t, s2⟩ := s2 (j + 1) (by omega)
  --> t : ((A - P * A) ^ (j + 1)).trace = ∑ i, s i ^ (j + 1)
  --> s2 : ∑ i, ‖s i ^ (j + 1)‖ ^ 2 ≤ chs2 ((A - P * A) ^ (j + 1))
  refine ⟨t ▸ trace_deflate hP h1 hA j, ?_⟩
  --> ⊢ ‖μ ^ (j + 1)‖ ^ 2 + ∑ x, ‖s x ^ (j + 1)‖ ^ 2 ≤ chs2 (A ^ (j + 1))
  obtain ⟨e, hA⟩ := pow_deflate hP hA j
  --> e : (A - P * A) ^ (j + 1) = A ^ (j + 1) - P * A ^ (j + 1);  hA : A ^ (j + 1) * P = μ ^ (j + 1) • P
  rw [e] at s2
  --> s2 : ∑ i, ‖s i ^ (j + 1)‖ ^ 2 ≤ chs2 (A ^ (j + 1) - P * A ^ (j + 1))
  generalize A ^ (j + 1) = A, μ ^ (j + 1) = μ at hA s2 ⊢
  --> ih : ∀ (B : Matrix m m ℂ), A✝.mulVecLin.ker < B.mulVecLin.ker → …;  h : μ✝ ∈ spectrum ℂ A✝
  --> h0 : μ✝ ≠ 0;  e✝ : A✝ *ᵥ v = μ✝ • v;  hA✝ : A✝ * P = μ✝ • P;  hB : (A✝ - P * A✝) *ᵥ v = 0
  --> s1 : ∀ (ν : ℂ), ν ≠ 0 → (ν ∈ spectrum ℂ (A✝ - P * A✝) ↔ ∃ i, s i = ν)
  --> s3 : (1 - (A✝ - P * A✝)).det = ∏ i, (1 - s i)
  --> s2✝ : ∀ j ≥ 1, ((A✝ - P * A✝) ^ j).trace = ∑ i, s i ^ j ∧ ∑ i, ‖s i ^ j‖ ^ 2 ≤ chs2 ((A✝ - P * A✝) ^ j)
  --> t : ((A✝ - P * A✝) ^ (j + 1)).trace = ∑ i, s i ^ (j + 1)
  --> e : (A✝ - P * A✝) ^ (j + 1) = A✝ ^ (j + 1) - P * A✝ ^ (j + 1);  hA : A * P = μ • P
  --> s2 : ∑ i, ‖s i ^ (j + 1)‖ ^ 2 ≤ chs2 (A - P * A)  ⊢ ‖μ‖ ^ 2 + ∑ x, ‖s x ^ (j + 1)‖ ^ 2 ≤ chs2 A
  have a : chs2 (P * A)ᴴ = chs2 (P * A) := by rw [chs2, chs2, conjTranspose_conjTranspose, trace_mul_comm]
  have b : P * (P * A)ᴴ = star μ • P := conjTranspose_injective (by simp [hs, mul_assoc, hA, hP])
  have c : chs2 (P * (P * A)ᴴ) = ‖μ‖ ^ 2 := by
    rw [b]; /-> ⊢ chs2 (star μ • P) = ‖μ‖ ^ 2 -/ simp [chs2, hs, hP, h1, Complex.sq_norm, Complex.normSq_apply]
  linarith [chs2_split hP hs A, chs2_split hP hs (P * A)ᴴ, chs2_nonneg ((P * A)ᴴ - P * (P * A)ᴴ)]

theorem norm_sum_pow_le {ι : Type} {s : Finset ι} {c μ : ι → ℂ} {y : ℝ} (hc : ∀ i, ‖c i‖ = 1) (h : ∀ i ∈ s, ‖μ i‖ ≤ y)
    (j k : ℕ) : ‖∑ i ∈ s, c i * μ i ^ (j + k)‖ ≤ y ^ j * ∑ i ∈ s, ‖μ i‖ ^ k := by
  rw [Finset.mul_sum]
  --> ⊢ ‖∑ i ∈ s, c i * μ i ^ (j + k)‖ ≤ ∑ i ∈ s, y ^ j * ‖μ i‖ ^ k
  exact norm_sum_le_of_le _ fun i a => by grw [norm_mul, hc, one_mul, norm_pow, pow_add, ← h i a]

theorem real_eigen' {M : Matrix m m ℝ} {x : ℝ} {ν : ℂ} (hM : hs2 M ≤ 2 * x ^ 2) (hx : 0 ≤ x) (p : ν ∈ spectrum ℂ (cx M))
    (b : x < ‖ν‖) : ∃ lam : ℝ, ν = lam ∧ ∃ v ≠ 0, M *ᵥ v = lam • v := by
  obtain ⟨n, μ, s, -, t⟩ := exists_spec (cx M)
  --> n : ℕ;  μ : Fin n → ℂ;  s : ∀ (ν : ℂ), ν ≠ 0 → (ν ∈ spectrum ℂ (cx M) ↔ ∃ i, μ i = ν)
  --> t : ∀ j ≥ 1, (cx M ^ j).trace = ∑ i, μ i ^ j ∧ ∑ i, ‖μ i ^ j‖ ^ 2 ≤ chs2 (cx M ^ j)
  have a := (t 1 le_rfl).2
  --> a : ∑ i, ‖μ i ^ 1‖ ^ 2 ≤ chs2 (cx M ^ 1)
  simp only [pow_one, chs2_cx] at a
  --> a : ∑ x, ‖μ x‖ ^ 2 ≤ hs2 M
  have h0 := norm_pos_iff.1 (hx.trans_lt b)
  --> h0 : ν ≠ 0
  obtain ⟨i, rfl⟩ := (s _ h0).1 p
  --> i : Fin n;  p : μ i ∈ spectrum ℂ (cx M);  b : x < ‖μ i‖;  h0 : μ i ≠ 0
  --> ⊢ ∃ lam, μ i = ↑lam ∧ ∃ v, v ≠ 0 ∧ M *ᵥ v = lam • v
  have e : (starRingEnd ℂ).mapMatrix (cx M) = cx M := star_cx Mᵀ
  obtain ⟨k, e⟩ := (s _ (by simpa)).1 (e ▸ (spec_map _ _ _).2 p)
  --> k : Fin n;  e : μ k = (starRingEnd ℂ) (μ i)
  obtain rfl | ik := eq_or_ne i k
  --> e : μ i = (starRingEnd ℂ) (μ i)
  · obtain ⟨lam, e⟩ := Complex.conj_eq_iff_real.1 e.symm
    --> lam : ℝ;  e : μ i = ↑lam
    rw [e] at p
    --> p : ↑lam ∈ spectrum ℂ (cx M)
    exact ⟨lam, e, mem_spec_right.1 ((spec_map _ M lam).1 p)⟩
  --> ik : i ≠ k
  · have := a.trans' (Finset.add_le_sum (fun _ _ => sq_nonneg _) (Finset.mem_univ i) (Finset.mem_univ k) ik)
    --> this : ‖μ i‖ ^ 2 + ‖μ k‖ ^ 2 ≤ hs2 M
    rw [e, Complex.norm_conj] at this
    --> this : ‖μ i‖ ^ 2 + ‖μ i‖ ^ 2 ≤ hs2 M
    linr [this, hM, pow_lt_pow_left₀ b hx two_ne_zero]

theorem real_eigen {M : Matrix m m ℝ} {x : ℝ} {ν : ℂ} (hM : hs2 M ≤ 2 * x ^ 2) (hx : 0 ≤ x) (p : ν ∈ spectrum ℂ (cx M))
    (b : x < ‖ν‖) : ∃ lam, x < |lam| ∧ ∃ v ≠ 0, M *ᵥ v = lam • v :=
  (real_eigen' hM hx p b).imp fun _ h => ⟨by simpa [h.1] using b, h.2⟩

end TN
end

section -- Lin.Ein
/-! `einsum [defs]` proves that two contractions of the same tensor network agree. It unfolds, removes Kronecker deltas
`if _ = _ then 1 else 0`, and matches the summation indices. `ein_nf [defs]` is the first half. -/
namespace TN.Ein
open Lean Meta Elab Tactic Matrix
variable {α β R : Type} [AddCommMonoid R] {s : Finset α} {t : Finset β} {g : α → β → R}

theorem sum_pull {f : α → R} (h : ∀ x, f x = ∑ y ∈ t, g x y) (s) : ∑ x ∈ s, f x = ∑ y ∈ t, ∑ x ∈ s, g x y :=
  (Finset.sum_congr rfl fun x _ => h x).trans Finset.sum_comm
theorem sum_push {f : β → R} (h : ∀ y, ∑ x ∈ s, g x y = f y) (t) : ∑ x ∈ s, ∑ y ∈ t, g x y = ∑ y ∈ t, f y :=
  Finset.sum_comm.trans (Finset.sum_congr rfl fun x _ => h x)
theorem sum_step {e : R} {f : α → R} (h : e = s.sum f) (f' : α → R) (k : ∀ x, f x = f' x) : e = s.sum f' := funext k ▸ h
theorem delta_pair [DecidableEq α] [DecidableEq β] (x y : α × β) :
    (if x = y then 1 else 0 : ℝ) = (if x.1 = y.1 then 1 else 0) * if x.2 = y.2 then 1 else 0 := by
  simp only [ite_zero_mul_ite_zero, Prod.ext_iff, mul_one]
theorem sum_unit (f : Unit → R) : ∑ x, f x = f () := Fintype.sum_unique f

def inside {γ : Type} (e : Expr) (k : Expr → Expr → MetaM γ) : MetaM γ :=
  withLocalDeclD `x (e.getArg! 0) fun x => k x (e.appArg!.beta #[x])
def isSum (e : Expr) : Bool := e.isAppOfArity ``Finset.sum 5

/-- If the product `e` has a factor `δ x t`, returns `t` and a proof of `x ≠ t → e = 0`. -/
partial def delta (x e : Expr) : MetaM (Expr × (Expr → MetaM Expr)) := do
  match_expr e with
  | HMul.hMul _ _ _ _ a b =>
    try let (t, p) ← delta x a; return (t, fun h => do mkAppM ``mul_eq_zero_of_left #[← p h, b])
    catch _ => let (t, p) ← delta x b; return (t, fun h => do mkAppM ``mul_eq_zero_of_right #[a, ← p h])
  | ite T p i a b =>
    let some (_, l, r) := p.eq? | failure
    let t := if l == x then r else l
    guard ((l == x || r == x) && !t.containsFVar x.fvarId! && b.nat? == some 0)
    return (t, fun h => do mkAppOptM ``if_neg #[p, i, ← if l == x then pure h else mkAppM ``Ne.symm #[h], T, a, b])
  | _ => failure

partial def elim (e : Expr) : MetaM Expr := inside e fun x b => do
  if isSum b then inside b fun y c => do
    mkAppM ``sum_push #[← mkLambdaFVars #[y] (← elim (e.appFn!.app (← mkLambdaFVars #[x] c))), b.getArg! 3]
  else
    let (t, p) ← delta x b
    withLocalDeclD `h (← mkAppM ``Ne #[x, t]) fun h => do
      mkAppOptM ``Fintype.sum_eq_single #[e.getArg! 0, e.getArg! 1, (e.getArg! 3).appArg!, e.getArg! 2, e.appArg!, t,
        ← mkLambdaFVars #[x, h] (← p h)]

simproc_decl sumDelta (Finset.sum Finset.univ _) := fun e => do
  let some p ← try? (elim e) | return .continue
  return .visit { expr := ← Core.betaReduce (← inferType p).appArg!, proof? := p }

partial def pull (e : Expr) : ℕ → MetaM Expr
  | 0 => mkEqRefl e
  | k + 1 => inside e fun x b => do mkAppM ``sum_pull #[← mkLambdaFVars #[x] (← pull b k), e.getArg! 3]

partial def factors (e : Expr) : List Expr :=
  if e.isAppOfArity ``HMul.hMul 6 then factors (e.getArg! 4) ++ factors e.appArg! else [e]

partial def pairUp (l : List Expr) : List Expr → MetaM Bool
  | [] => pure l.isEmpty
  | b :: r => l.anyM fun a => commitWhen (isDefEq a b <&&> pairUp (l.erase a) r)

partial def order (l r : Expr) (xs ms : Array Expr) : MetaM (List ℕ) := do
  if isSum l && isSum r then
    inside l fun x b => order b r (xs.push x) ms
  else if isSum r then
    let m ← mkFreshExprMVar (r.getArg! 0)
    order l (r.appArg!.beta #[m]) xs (ms.push m)
  else if xs.size == ms.size && (← pairUp (factors l) (factors r)) then ms.toList.mapM fun m => xs.idxOf <$> instantiateMVars m
  else throwError "einsum: different networks {xs.size} {l}\n{ms.size} {r}"

partial def reorder (g : MVarId) : List ℕ → MetaM MVarId
  | [] => pure g
  | k :: ks => g.withContext do
    let t ← Core.betaReduce (← g.getType')
    let p ← mkAppM ``sum_step #[← pull (t.getArg! 1) k, t.appArg!.appArg!]
    let m ← mkFreshExprSyntheticOpaqueMVar (← Core.betaReduce (← inferType p).bindingDomain!)
    g.assign (p.app m)
    reorder (← m.mvarId!.intro1).2 (ks.map fun j => if k < j then j - 1 else j)

elab "ein_match" : tactic => liftMetaTactic1 fun g => withReducibleAndInstances do
  let t ← g.getType'
  reorder g (← order (t.getArg! 1) t.appArg! #[] #[])

/-- `simp_once simp ..` omits `Finset.sum_congr`, with which `simp` takes `2 ^ n` steps under `n` sums. -/
elab "simp_once " t:tactic : tactic => withMainContext do
  let r ← mkSimpContext t false
  discard <| simpLocation (← Simp.mkContext r.ctx.config r.ctx.simpTheorems ⟨r.ctx.congrTheorems.lemmas.insert ``Finset.sum []⟩)
    r.simprocs none (expandOptLocation t.raw[5])

macro "ein_nf" "[" ts:Parser.Tactic.simpLemma,* "]" : tactic => `(tactic|
  simp_once simp -failIfUnchanged only [mul_apply, of_apply, transpose_apply, kroneckerMap_apply, submatrix_apply, Matrix.one_apply,
    vecMulVec_apply, mulVec, vecMul, dotProduct, Matrix.smul_apply, Pi.smul_apply, smul_eq_mul, id, flat, rot, flipH, flipV,
    slice, conjH, Fintype.sum_prod_type, Finset.sum_mul, Finset.mul_sum, sum_unit, delta_pair, sumDelta, ↓reduceIte,
    mul_one, one_mul, $ts,*])

macro "einsum" "[" ts:Parser.Tactic.simpLemma,* "]" : tactic => `(tactic| ein_nf [$ts,*] <;> ein_match <;> ring1)

end TN.Ein
end

section -- Lin.Cat
/-! Joining tensors, the torus `Zt` of one tensor, and the Schatten 4-norm `n4`. -/
namespace TN
open Matrix
open scoped Kronecker
noncomputable section
variable {L D R U L' D' R' U' M : Type} [Fintype L] [Fintype D] [Fintype R] [Fintype U] [Fintype L'] [Fintype D']
  [Fintype R'] [Fintype U'] [Fintype M] {n m : ℕ} {c : ℝ}

def hcat (X : Ten L D M U) (Y : Ten M D' R U') : Ten L (D × D') R (U × U') :=
  fun l d r u => ∑ m, X l d.1 m u.1 * Y m d.2 r u.2
def vcat (X : Ten L D R M) (Y : Ten L' M R' U) : Ten (L × L') D (R × R') U :=
  fun l d r u => ∑ m, X l.1 d r.1 m * Y l.2 m r.2 u
def conjV (g : Matrix D' D ℝ) (X : Ten L D R U) (h : Matrix U U' ℝ) : Ten L D' R U' := rot (conjH g (rot X) h)

theorem mchan_hcat {M' : Type} [Fintype M'] (X : Ten L D M U) (Y : Ten M D' R U') (X' : Ten L' D M' U)
    (Y' : Ten M' D' R' U') : mchan (hcat X Y) (hcat X' Y') = mchan X X' * mchan Y Y' := by
  ext; /-> i✝ : L × L';  j✝ : R × R'  ⊢ mchan (hcat X Y) (hcat X' Y') i✝ j✝ = (mchan X X' * mchan Y Y') i✝ j✝ -/ einsum [mchan, hcat]

theorem chan_hcat (X : Ten L D M U) (Y : Ten M D' R U') : chan (hcat X Y) = chan X * chan Y := mchan_hcat X Y X Y

theorem hs2_mchan (X : Ten L D R U) (Y : Ten L' D R' U) : hs2 (mchan X Y) = ip (chan (rot X)) (chan (rot Y)) := by
  einsum [hs2, sq, ip, chan, mchan]

theorem hs_chan_rot (X : Ten L D R U) : hs (chan (rot X)) = hs (chan X) := by rw [hs, ← ip_self, ← hs2_mchan]; /-> ⊢ √(hs2 (mchan X X)) = hs (chan X) -/ rfl

theorem ring_vcat (X : Fin n → Ten L D L M) (Y : Fin n → Ten R M R U) :
    (ring fun i => vcat (X i) (Y i)) = ring X * ring Y := by
  ext
  --> i✝ : Fin n → D;  j✝ : Fin n → U  ⊢ ring (fun i => vcat (X i) (Y i)) i✝ j✝ = (ring X * ring Y) i✝ j✝
  rw [ring, of_apply, ← (Equiv.arrowProdEquivProdArrow _ (fun _ => L) fun _ => R).symm.sum_comp]
  --> ⊢ ∑ i, ∏ i_1, vcat (X i_1) (Y i_1) ((Equiv.arrowProdEquivProdArrow (Fin n) (fun x => L) fun x => R).symm i i_1) (i✝ i_1) ((Equiv.arrowProdEquivProdArrow (Fin n) (fun x => L) fun x => R).symm i ((finRotate n) i_1)) (j✝ i_1) = (ring X * ring Y) i✝ j✝
  einsum [ring, vcat, Fintype.prod_sum, Finset.prod_mul_distrib, Equiv.arrowProdEquivProdArrow_symm_apply]

theorem trace_mul_pow_comm [DecidableEq L] [DecidableEq R] (A : Matrix L R ℝ) (B : Matrix R L ℝ) (hn : 0 < n) :
    ((A * B) ^ n).trace = ((B * A) ^ n).trace := by
  have k (n : ℕ) : B * (A * B) ^ n = (B * A) ^ n * B := by
    induction n with
    --> hn : 0 < n  ⊢ B * (A * B) ^ 0 = (B * A) ^ 0 * B
    | zero => simp
    --> ih : B * (A * B) ^ n = (B * A) ^ n * B  ⊢ B * (A * B) ^ (n + 1) = (B * A) ^ (n + 1) * B
    | succ n ih => simp only [pow_succ, ← Matrix.mul_assoc, ih]
  obtain _ | n := n
  --> hn : 0 < 0  ⊢ ((A * B) ^ 0).trace = ((B * A) ^ 0).trace
  · omega
  --> hn : 0 < n + 1  ⊢ ((A * B) ^ (n + 1)).trace = ((B * A) ^ (n + 1)).trace
  rw [pow_succ, pow_succ, ← Matrix.mul_assoc, trace_mul_cycle, k, Matrix.mul_assoc]

def Zt (X : Ten L D L D) (n m : ℕ) : ℝ := torus fun (_ : Fin n) (_ : Fin m) => X

theorem Zt_rot (X : Ten L D L D) : Zt (rot X) n m = Zt X m n := torus_rot fun _ _ => X

theorem Zt_eq [DecidableEq D] (X : Ten L D L D) (hm : 0 < m) : Zt X n m = ((ring fun _ : Fin n => X) ^ m).trace := by
  rw [Zt, ← trace_rows _ hm, List.ofFn_const, List.prod_replicate]

theorem Zt_hcat (X : Ten L D M D) (Y : Ten M U L U) (hn : 0 < n) : Zt (hcat X Y) n m = Zt (hcat Y X) n m := by
  classical
  refine (Zt_rot (vcat (rot X) (rot Y))).trans (.symm ((Zt_rot (vcat (rot Y) (rot X))).trans ?_))
  --> ⊢ Zt (vcat (rot Y) (rot X)) m n = Zt (vcat (rot X) (rot Y)) m n
  rw [Zt_eq _ hn, Zt_eq _ hn, ring_vcat, ring_vcat, trace_mul_pow_comm _ _ hn]

theorem Zt_conjV [DecidableEq D] {g : Matrix U D ℝ} {h : Matrix D U ℝ} (i : h * g = 1) (X : Ten L D L D) (hm : 0 < m) :
    Zt (conjV g X h) n m = Zt X n m := by
  classical
  rw [Zt_eq _ hm, Zt_eq _ hm, conjV, ← piK_mul_ring_mul, trace_mul_pow_comm _ _ hm, ← Matrix.mul_assoc, piK_mul, i,
    piK_one, one_mul]

theorem Zt_smul (c : ℝ) (X : Ten L D L D) : Zt (c • X) n m = c ^ (m * n) * Zt X n m := by
  simp [Zt, torus, Finset.prod_mul_distrib, Finset.mul_sum, pow_mul]

/-- Proves that a rearrangement of a tuple is injective. -/
macro "tuple_inj" : tactic => `(tactic| simp +contextual [Function.Injective, Prod.ext_iff, -Prod.forall])

theorem sum_inj_le {f : L → R} (hf : f.Injective) (g : R → ℝ) (h : ∀ i, 0 ≤ g i) : ∑ i, g (f i) ≤ ∑ i, g i :=
  (Finset.sum_map _ ⟨f, hf⟩ g).ge.trans (Finset.sum_le_univ_sum_of_nonneg h)

theorem OpLe.pick {A : Matrix L R ℝ} (h : OpLe A c) {f : L' → L} (hf : f.Injective) : OpLe (A.submatrix f id) c :=
  ⟨h.1, fun x => (sum_inj_le hf (fun i => (A *ᵥ x) i ^ 2) fun _ => sq_nonneg _).trans (h.2 x)⟩

theorem hs2_rows (A : Matrix L R ℝ) (B : Matrix D R ℝ) : hs2 (fromRows A B) = hs2 A + hs2 B := Fintype.sum_sum_type _

theorem hs2_cols (A : Matrix L R ℝ) (B : Matrix L D ℝ) : hs2 (fromCols A B) = hs2 A + hs2 B := by
  rw [← hs2_transpose, transpose_fromCols, hs2_rows, hs2_transpose, hs2_transpose]

theorem OpLe.rows {A : Matrix L R ℝ} {B : Matrix D R ℝ} {d} (h : OpLe A c) (k : OpLe B d) : OpLe (fromRows A B) (c + d) :=
  ⟨add_nonneg h.1 k.1, fun x => (Fintype.sum_sum_type _).trans_le ((add_le_add (h.2 x) (k.2 x)).trans
    (by linr [mul_nonneg (mul_nonneg h.1 k.1) (dot_self_eq x ▸ dot_self_nonneg x)]))⟩

def n4 (F : Matrix L R ℝ) : ℝ := √(hs (Fᵀ * F))

variable (F G : Matrix L R ℝ)
theorem n4_nonneg : 0 ≤ n4 F := Real.sqrt_nonneg _
theorem n4_sq : n4 F ^ 2 = hs (Fᵀ * F) := Real.sq_sqrt (hs_nonneg _)

@[positivity n4 _] def evalN4 := evalNorms

theorem hs2_gram (G : Matrix L D ℝ) : hs2 (Fᵀ * G) = ip (F * Fᵀ) (G * Gᵀ) := by einsum [hs2, ip, sq]

theorem n4_sq' : n4 F ^ 2 = hs (F * Fᵀ) := by rw [n4_sq, hs, hs2_gram, ip_self, hs]

theorem n4_transpose : n4 Fᵀ = n4 F := congrArg _ ((n4_sq' F).symm.trans (n4_sq F))

theorem hs_gram_le (G : Matrix L D ℝ) : hs (Fᵀ * G) ≤ n4 F * n4 G := by
  rw [hs_le_iff (by positivity), mul_pow, n4_sq', n4_sq', hs2_gram]; /-> ⊢ ip (F * Fᵀ) (G * Gᵀ) ≤ hs (F * Fᵀ) * hs (G * Gᵀ) -/ exact le_of_abs_le (abs_ip_le _ _)

theorem n4_add_le : n4 (F + G) ≤ n4 F + n4 G := le_of_sq_le_sq (by
  --> ⊢ n4 (F + G) ^ 2 ≤ (n4 F + n4 G) ^ 2
  grw [n4_sq, transpose_add, Matrix.add_mul, Matrix.mul_add, Matrix.mul_add, hs_add_le, hs_add_le, hs_add_le]
  --> ⊢ hs (Fᵀ * F) + hs (Fᵀ * G) + (hs (Gᵀ * F) + hs (Gᵀ * G)) ≤ (n4 F + n4 G) ^ 2
  linr [hs_gram_le F F, hs_gram_le F G, hs_gram_le G F, hs_gram_le G G]) (by positivity)

theorem n4_sub_comm : n4 (F - G) = n4 (G - F) := by rw [← neg_sub, n4, transpose_neg, Matrix.neg_mul, Matrix.mul_neg, neg_neg, n4]

theorem n4_mono {G : Matrix D R ℝ} (c0 : 0 ≤ c) (h : ∀ x, ∑ i, (F *ᵥ x) i ^ 2 ≤ c ^ 2 * ∑ i, (G *ᵥ x) i ^ 2) :
    n4 F ≤ c * n4 G := by
  have k {U : Type} [Fintype U] (X : Matrix U R ℝ) : hs2 (F * Xᵀ) ≤ c ^ 2 * hs2 (X * Gᵀ) := by
    rw [← hs2_transpose, show X * Gᵀ = (G * Xᵀ)ᵀ by simp, hs2, hs2, Finset.mul_sum]
    --> ⊢ ∑ i, ∑ j, (F * Xᵀ)ᵀ i j ^ 2 ≤ ∑ i, c ^ 2 * ∑ j, (G * Xᵀ)ᵀ i j ^ 2
    exact Finset.sum_le_sum fun i _ => h (X i)
  refine le_of_sq_le_sq (le_of_sq_le_sq ?_ (sq_nonneg _)) (by positivity)
  --> ⊢ (n4 F ^ 2) ^ 2 ≤ ((c * n4 G) ^ 2) ^ 2
  grw [mul_pow, mul_pow, n4_sq', n4_sq', hs_sq, hs_sq, k, k]; /-> ⊢ c ^ 2 * (c ^ 2 * hs2 (G * Gᵀ)) ≤ (c ^ 2) ^ 2 * hs2 (G * Gᵀ) -/ linr []

theorem OpLe.n4_mul {A : Matrix D L ℝ} (h : OpLe A c) (F : Matrix L R ℝ) : n4 (A * F) ≤ c * n4 F :=
  n4_mono _ h.1 fun x => mulVec_mulVec x A F ▸ h.2 _

theorem n4_pick {f : D → L} (hf : f.Injective) : n4 (F.submatrix f id) ≤ n4 F :=
  (n4_mono _ zero_le_one fun x => by
    --> ⊢ ∑ i, (F.submatrix f id *ᵥ x) i ^ 2 ≤ 1 ^ 2 * ∑ i, (F *ᵥ x) i ^ 2
    rw [one_pow, one_mul]; exact sum_inj_le hf (fun i => (F *ᵥ x) i ^ 2) fun _ => sq_nonneg _).trans_eq (one_mul _)

/-- Bending a leg from the rows to the columns through `A`. -/
theorem n4_bend (X : Matrix L' R' ℝ) (A : Matrix D U ℝ) (f : L' × D → L) (g : R' → R × U)
    (e : ∀ s x, X s x = ∑ l, F (f (s, l)) (g x).1 * A l (g x).2) (hf : f.Injective := by tuple_inj)
    (hg : g.Injective := by tuple_inj) : n4 X ≤ n4 F * n4 A := by
  have k (W : Matrix (L' × D) R ℝ) : n4 (of fun (x : R × U) s => ∑ l, W (s, l) x.1 * A l x.2) ≤ n4 W * n4 A := by
    let w (s t) : Matrix D D ℝ := of fun i j => (W * Wᵀ) (s, i) (t, j)
    refine le_of_sq_le_sq (le_of_sq_le_sq ?_ (sq_nonneg _)) (by positivity)
    --> ⊢ (n4 (of fun x s => ∑ l, W (s, l) x.1 * A l x.2) ^ 2) ^ 2 ≤ ((n4 W * n4 A) ^ 2) ^ 2
    rw [mul_pow, mul_pow, n4_sq, n4_sq', n4_sq', hs_sq, hs_sq]
    --> ⊢ hs2 (…ᵀ * of fun x s => ∑ l, W (s, l) x.1 * A l x.2) ≤ hs2 (W * Wᵀ) * hs (A * Aᵀ) ^ 2
    calc _ = ∑ s, ∑ t, |ip (w s t) (A * Aᵀ)| ^ 2 := by simp only [sq_abs, hs2]; congr! 3; /-> x✝¹ : L';  a✝¹ : x✝¹ ∈ Finset.univ;  x✝ : L';  a✝ : x✝ ∈ Finset.univ  ⊢ … x✝¹ x✝ = ip (w x✝¹ x✝) (A * Aᵀ) -/ einsum [ip, w]
      _ ≤ ∑ s, ∑ t, (hs (w s t) * hs (A * Aᵀ)) ^ 2 := by gcongr; /-> s : L';  a✝¹ : s ∈ Finset.univ;  t : L';  a✝ : t ∈ Finset.univ  ⊢ |ip (w s t) (A * Aᵀ)| ≤ hs (w s t) * hs (A * Aᵀ) -/ exact abs_ip_le _ _
      _ = _ := by simp only [mul_pow, hs_sq (w _ _)]; /-> ⊢ ∑ x, ∑ x_1, hs2 (w x x_1) * hs (A * Aᵀ) ^ 2 = hs2 (W * Wᵀ) * hs (A * Aᵀ) ^ 2 -/ einsum [hs2, w]
  grw [← n4_pick F hf, ← k, ← n4_pick _ hg, ← n4_transpose X]
  --> ⊢ n4 Xᵀ ≤ n4 ((of fun x s => ∑ l, F.submatrix f id (s, l) x.1 * A l x.2).submatrix g id)
  exact (congrArg n4 (Matrix.ext fun _ _ => e _ _)).le

end
end TN
end

section -- Clo.Gauge
/-! The Perron vectors of a channel are psd, and a regularised geometric mean makes them nearly parallel. -/
namespace Clo
open Matrix TN
open scoped Kronecker
variable {H : Type} [Fintype H] [DecidableEq H] {U V g h : Matrix H H ℝ} {c e K t : ℝ}

omit [DecidableEq H] in
/-- Proved by hand because Mathlib's spectral theorem is slow to replay. -/
theorem top_eigen [Nonempty H] (s : g.IsHermitian) : ∃ μ, OpLe g |μ| ∧ ∃ x ≠ 0, g *ᵥ x = μ • x := by
  have c : Continuous (vn (m := H)) := (continuous_id.dotProduct continuous_id).sqrt
  have p {x : H → ℝ} (h : x ∈ Metric.sphere 0 1) := Metric.ne_of_mem_sphere h one_ne_zero
  --> p : ∀ {x : H → ℝ}, x ∈ Metric.sphere 0 1 → x ≠ 0
  obtain ⟨x, a, b⟩ := (isCompact_sphere 0 1).exists_isMaxOn (f := fun x => vn (g *ᵥ x) / vn x) ⟨fun _ => 1, by simp⟩
    ((c.comp (continuous_const.matrix_mulVec continuous_id)).continuousOn.div c.continuousOn
      fun _ h => (vn_pos (p h)).ne')
  --> x : H → ℝ;  a : x ∈ Metric.sphere 0 1
  --> b : IsMaxOn (fun x => vn (g *ᵥ x) / vn x) (Metric.sphere 0 1) x
  have x0 := vn_pos (p a)
  --> x0 : 0 < vn x
  obtain ⟨μ, e⟩ : ∃ μ, vn (g *ᵥ x) / vn x = μ := ⟨_, rfl⟩
  have o : OpLe g μ := opLe_iff.2 ⟨e ▸ div_nonneg (vn_nonneg _) x0.le, fun y => by
    --> y : H → ℝ  ⊢ vn (g *ᵥ y) ≤ μ * vn y
    obtain rfl | y0 := eq_or_ne y 0
    --> ⊢ vn (g *ᵥ 0) ≤ μ * vn 0
    · simp
    --> y0 : y ≠ 0
    have k := isMaxOn_iff.1 b (‖y‖⁻¹ • y) (by simp [norm_smul, y0])
    --> k : vn (g *ᵥ ‖y‖⁻¹ • y) / vn (‖y‖⁻¹ • y) ≤ vn (g *ᵥ x) / vn x
    rwa [e, mulVec_smul, vn_smul, vn_smul, mul_div_mul_left _ _ (by simpa), div_le_iff₀ (vn_pos y0)] at k⟩
  have k : g *ᵥ g *ᵥ x = μ • μ • x := by
    have t : x ⬝ᵥ g *ᵥ g *ᵥ x = vn (g *ᵥ x) ^ 2 := by
      rw [vn_sq, dotProduct_mulVec, ← mulVec_transpose, show gᵀ = g from s]
    have u := pow_le_pow_left₀ (vn_nonneg _) (o.vn_le (g *ᵥ x)) 2
    --> u : vn (g *ᵥ g *ᵥ x) ^ 2 ≤ (μ * vn (g *ᵥ x)) ^ 2
    rw [(div_eq_iff x0.ne').1 e] at t u
    --> t : x ⬝ᵥ g *ᵥ g *ᵥ x = (μ * vn x) ^ 2;  u : vn (g *ᵥ g *ᵥ x) ^ 2 ≤ (μ * (μ * vn x)) ^ 2
    refine sub_eq_zero.1 (dotProduct_self_eq_zero.1 ((dot_self_nonneg _).antisymm' ?_))
    --> ⊢ (g *ᵥ g *ᵥ x - μ • μ • x) ⬝ᵥ (g *ᵥ g *ᵥ x - μ • μ • x) ≤ 0
    simp only [sub_dotProduct, dotProduct_sub, smul_dotProduct, dotProduct_smul, dotProduct_comm _ x, t, smul_eq_mul]
    --> ⊢ g *ᵥ g *ᵥ x ⬝ᵥ g *ᵥ g *ᵥ x - μ * (μ * (μ * vn x) ^ 2) - μ * (μ * ((μ * vn x) ^ 2 - μ * (μ * x ⬝ᵥ x))) ≤ 0
    rw [← vn_sq, ← vn_sq]; /-> ⊢ vn (g *ᵥ g *ᵥ x) ^ 2 - μ * (μ * (μ * vn x) ^ 2) - μ * (μ * ((μ * vn x) ^ 2 - μ * (μ * vn x ^ 2))) ≤ 0 -/ linr [u]
  by_cases y : g *ᵥ x + μ • x = 0
  --> y : g *ᵥ x + μ • x = 0
  · exact ⟨-μ, o.mono (abs_neg μ ▸ le_abs_self μ), x, p a, by rwa [neg_smul, eq_neg_iff_add_eq_zero]⟩
  --> y : ¬g *ᵥ x + μ • x = 0
  · exact ⟨μ, o.mono (le_abs_self μ), _, y, by rw [mulVec_add, k, mulVec_smul, smul_add, add_comm]⟩

omit [DecidableEq H] in
theorem opLe_of_eigen (s : g.IsHermitian) (h0 : 0 ≤ c) (k : ∀ μ, ∀ x ≠ 0, g *ᵥ x = μ • x → μ ^ 2 ≤ c ^ 2) : OpLe g c := by
  cases isEmpty_or_nonempty H
  --> h✝ : IsEmpty H
  · simp [OpLe, h0]
  --> h✝ : Nonempty H
  obtain ⟨μ, o, x, a, b⟩ := top_eigen s
  --> μ : ℝ;  o : OpLe g |μ|;  x : H → ℝ;  a : x ≠ 0;  b : g *ᵥ x = μ • x
  exact o.mono (abs_le_of_sq_le_sq (k μ x a b) h0)

theorem psd_sqrt (p : U.PosSemidef) : ∃ S : Matrix H H ℝ, S.PosSemidef ∧ S * S = U := …  -- left out, as it's proved elsewhere

theorem trace_psd_mul (p : U.PosSemidef) (q : V.PosSemidef) : 0 ≤ (U * V).trace := by
  obtain ⟨S, s, rfl⟩ := psd_sqrt p
  --> S : Matrix H H ℝ;  s : S.PosSemidef;  p : (S * S).PosSemidef  ⊢ 0 ≤ (S * S * V).trace
  have := (q.conjTranspose_mul_mul_same S).trace_nonneg
  --> this : 0 ≤ (Sᴴ * V * S).trace
  rwa [s.1, trace_mul_cycle] at this

theorem psd_comm (p : U.PosSemidef) (h : Commute V (U * U)) : Commute V U := by
  obtain ⟨C, e⟩ : ∃ C, V * U - U * V = C := ⟨_, rfl⟩
  have a : U * C + C * U = 0 := by simp [← e, mul_sub, sub_mul, mul_assoc, h.eq]
  obtain ⟨S, ⟨s : Sᵀ = S, -⟩, rfl⟩ := psd_sqrt p
  --> S : Matrix H H ℝ;  s : Sᵀ = S;  p : (S * S).PosSemidef;  h : Commute V (S * S * (S * S))
  --> e : V * (S * S) - S * S * V = C;  a : S * S * C + C * (S * S) = 0  ⊢ Commute V (S * S)
  have b (X Y : Matrix H H ℝ) : ip (S * X) Y = ip X (Sᵀ * Y) ∧ ip (X * S) Y = ip X (Y * Sᵀ) := by
    constructor <;> einsum [ip]
  replace a := congrArg (ip · C) a
  --> a : ip (S * S * C + C * (S * S)) C = ip 0 C
  rw [ip_add_left, mul_assoc, ← mul_assoc C, (b _ _).1, (b _ _).2, s, ip_self, ip_self, ip_eq_trace, zero_mul, trace_zero,
    ← hs_sq, ← hs_sq, sq, sq, mul_self_add_mul_self_eq_zero, hs_eq_zero, hs_eq_zero] at a
  --> a : S * C = 0 ∧ C * S = 0
  refine sub_eq_zero.1 (e.trans (hs_eq_zero.1 ?_))
  --> ⊢ hs C = 0
  rw [hs, ← ip_self]; nth_rw 1 [← e]
  --> ⊢ √(ip (V * (S * S) - S * S * V) C) = 0
  rw [ip_sub_left, mul_assoc, ← mul_assoc V]; simp only [b, s, a]; /-> ⊢ √(ip V (0 * S) - ip V (S * 0)) = 0 -/ simp [ip]

theorem mean_opLe (p : V.PosDef) (q : (c ^ 4 • V - U).PosSemidef) (h0 : 0 ≤ c) (s : g.IsHermitian)
    (i : g * h = 1) (k : g * V * g = h * U * h) : OpLe g c := opLe_of_eigen s h0 fun μ x hx a => by
  --> ⊢ μ ^ 2 ≤ c ^ 2
  have b : x ᵥ* g = μ • x := by rw [← mulVec_transpose, ← a]; /-> ⊢ gᵀ *ᵥ x = g *ᵥ x -/ exact congrArg (· *ᵥ x) s
  have k : U = g * (g * V * g) * g := by
    rw [k, ← mul_assoc, ← mul_assoc, i, one_mul, mul_assoc, mul_eq_one_comm.1 i, mul_one]
  have p := p.dotProduct_mulVec_pos hx
  --> p : 0 < star x ⬝ᵥ V *ᵥ x
  have q := q.dotProduct_mulVec_nonneg x
  --> q : 0 ≤ star x ⬝ᵥ (c ^ 4 • V - U) *ᵥ x
  simp only [star_trivial, k, sub_mulVec, dotProduct_sub, smul_mulVec, ← mulVec_mulVec, a, mulVec_smul,
    dotProduct_smul, dotProduct_mulVec x g, b, smul_dotProduct, smul_eq_mul] at p q
  --> p : 0 < x ⬝ᵥ V *ᵥ x;  q : 0 ≤ c ^ 4 * x ⬝ᵥ V *ᵥ x - μ * (μ * (μ * (μ * x ⬝ᵥ V *ᵥ x)))
  exact le_of_sq_le_sq (le_of_mul_le_mul_right (by linr [q]) p) (sq_nonneg c)

theorem exists_mean (p : V.PosDef) (q : U.PosDef) :
    ∃ g h : Matrix H H ℝ, g.IsHermitian ∧ h.IsHermitian ∧ g * h = 1 ∧ g * V * g = h * U * h ∧
      ∀ P, Commute P V → Commute P U → Commute P g := by
  obtain ⟨S, s, rfl⟩ := psd_sqrt p.posSemidef
  --> S : Matrix H H ℝ;  s : S.PosSemidef;  p : (S * S).PosDef
  --> ⊢ ∃ g h, g.IsHermitian ∧ h.IsHermitian ∧ g * h = 1 ∧ g * (S * S) * g = h * U * h ∧ ∀ (P : Matrix H H ℝ), Commute P (S * S) → Commute P U → Commute P g
  have _ := (isUnit_of_mul_isUnit_left p.isUnit).invertible
  --> x✝ : Invertible S
  obtain ⟨T, t, a⟩ := psd_sqrt (q.posSemidef.conjTranspose_mul_mul_same S)
  --> T : Matrix H H ℝ;  t : T.PosSemidef;  a : T * T = Sᴴ * U * S
  obtain ⟨g, k, b⟩ := psd_sqrt (t.conjTranspose_mul_mul_same S⁻¹)
  --> g : Matrix H H ℝ;  k : g.PosSemidef;  b : g * g = S⁻¹ᴴ * T * S⁻¹
  have m (P) (x : Commute P (S * S)) (y : Commute P U) : Commute P g := by
    replace x := psd_comm s x
    --> x : Commute P S
    refine psd_comm k ?_
    --> ⊢ Commute P (g * g)
    rw [b, s.inv.1, ← invOf_eq_nonsing_inv]
    --> ⊢ Commute P (⅟S * T * ⅟S)
    exact (x.invOf_right.mul_right (psd_comm t (by rw [a, s.1]; exact (x.mul_right y).mul_right x))).mul_right x.invOf_right
  obtain rfl : U = g * g * (S * S) * (g * g) := by
    rw [b, s.inv.1]
    --> ⊢ U = S⁻¹ * T * S⁻¹ * (S * S) * (S⁻¹ * T * S⁻¹)
    rw [s.1] at a
    --> a : T * T = S * U * S
    simpa [mul_assoc] using congrArg (S⁻¹ * · * S⁻¹) a.symm
  --> ⊢ ∃ g_1 h, g_1.IsHermitian ∧ h.IsHermitian ∧ g_1 * h = 1 ∧ g_1 * (S * S) * g_1 = h * (g * g * (S * S) * (g * g)) * h ∧ ∀ (P : Matrix H H ℝ), Commute P (S * S) → Commute P (g * g * (S * S) * (g * g)) → Commute P g_1
  have _ := (isUnit_of_mul_isUnit_left (isUnit_of_mul_isUnit_right q.isUnit)).invertible
  --> x✝ : Invertible g
  exact ⟨g, g⁻¹, k.1, k.inv.1, by simp, by simp [mul_assoc], m⟩

theorem mean_hs2 {W : Matrix H H ℝ} (p : W.PosSemidef) (q : V.PosSemidef) (s : g.IsHermitian) (i : g * h = 1)
    (k : g * (W + V) * g = h * U * h) : hs2 (g * W * gᵀ) ≤ (W * U).trace := by
  have a := p.mul_mul_conjTranspose_same g
  --> a : (g * W * gᴴ).PosSemidef
  have b := trace_psd_mul a (q.mul_mul_conjTranspose_same g)
  --> b : 0 ≤ (g * W * gᴴ * (g * V * gᴴ)).trace
  have t : (g * W * g * (g * (W + V) * g)).trace = (W * U).trace := by
    rw [k, ← mul_assoc, ← mul_assoc, mul_assoc _ g, i, mul_one, trace_mul_cycle, ← mul_assoc,
      mul_eq_one_comm.1 i, one_mul]
  rw [mul_add, add_mul, mul_add, trace_add] at t
  --> t : (g * W * g * (g * W * g)).trace + (g * W * g * (g * V * g)).trace = (W * U).trace
  rw [hs2_eq_trace, show (g * W * gᵀ)ᵀ = g * W * gᵀ from a.1, show gᵀ = g from s]
  --> ⊢ (g * W * g * (g * W * g)).trace ≤ (W * U).trace
  rw [s] at b
  --> b : 0 ≤ (g * W * g * (g * V * g)).trace
  linr [t, b]

def Bal (g V : Matrix H H ℝ) (c K t : ℝ) : Prop :=
  gᵀ = g ∧ OpLe g c ∧ hs (g * V * g) ≤ √(1 + K * t) ∧ hs (g * g * V * (g * g)) ≤ K + t

theorem balance (p : V.PosSemidef) (q : U.PosSemidef) (n : (V * U).trace = 1) (hV : hs V ≤ K)
    (hU : hs U ≤ K) (e0 : 0 < e) (e1 : e ≤ 1) (h0 : 0 ≤ c) (hc : c ^ 4 = e⁻¹) (ht : e * K < t) :
    ∃ g h, g * h = 1 ∧ (∀ P, Commute P V → Commute P U → Commute P g) ∧ Bal g V c K t ∧ Bal h U c K t := by
  obtain ⟨s, s0, s1⟩ := exists_pos_mul_lt (sub_pos.2 ht) (hs (1 : Matrix H H ℝ))
  --> s : ℝ;  s0 : 0 < s;  s1 : hs 1 * s < t - e * K
  have a {U : Matrix H H ℝ} (q : U.PosSemidef) : (e • U + s • 1).PosDef :=
    .posSemidef_add (q.smul e0.le) (PosDef.one.smul s0)
  obtain ⟨g, h, g1, h1, i, k, m⟩ := exists_mean (.posSemidef_add p (a q)) (.posSemidef_add q (a p))
  --> g h : Matrix H H ℝ;  g1 : g.IsHermitian;  h1 : h.IsHermitian;  i : g * h = 1
  --> k : g * (V + (e • U + s • 1)) * g = h * (U + (e • V + s • 1)) * h
  --> m : ∀ (P : Matrix H H ℝ), Commute P (V + (e • U + s • 1)) → Commute P (U + (e • V + s • 1)) → Commute P g
  have key {U V g h : Matrix H H ℝ} (p : V.PosSemidef) (q : U.PosSemidef) (n : (V * U).trace = 1)
      (hV : hs V ≤ K) (hU : hs U ≤ K) (g1 : gᵀ = g) (i : g * h = 1)
      (k : g * (V + (e • U + s • 1)) * g = h * (U + (e • V + s • 1)) * h) : Bal g V c K t := by
    have b : hs (e • V + s • 1) ≤ t := by grw [hs_add_le, hs_smul, hs_smul, hV, abs_of_pos e0, abs_of_pos s0]; /-> ⊢ e * K + s * hs 1 ≤ t -/ linr [s1]
    refine ⟨g1, mean_opLe (.posSemidef_add p (a q)) ?_ h0 g1 i k, Real.sqrt_le_sqrt ?_, ?_⟩
    --> ⊢ (c ^ 4 • (V + (e • U + s • 1)) - (U + (e • V + s • 1))).PosSemidef
    · have b := (one_le_inv₀ e0).2 e1
      --> b : 1 ≤ e⁻¹
      convert (p.smul (sub_nonneg.2 (e1.trans b))).add ((PosSemidef.one.smul s0.le).smul (sub_nonneg.2 b)) using 1
      --> ⊢ c ^ 4 • (V + (e • U + s • 1)) - (U + (e • V + s • 1)) = (e⁻¹ - e) • V + (e⁻¹ - 1) • s • 1
      simp only [hc, smul_add, inv_smul_smul₀ e0.ne', sub_smul, one_smul]; /-> ⊢ e⁻¹ • V + (U + e⁻¹ • s • 1) - (U + (e • V + s • 1)) = e⁻¹ • V - e • V + (e⁻¹ • s • 1 - s • 1) -/ abel
    --> ⊢ hs2 (g * V * g) ≤ 1 + K * t
    · have := mean_hs2 p (a q).posSemidef g1 i k
      --> this : hs2 (g * V * gᵀ) ≤ (V * (U + (e • V + s • 1))).trace
      grw [g1, mul_add, trace_add, n, le_of_abs_le (abs_trace_mul_le' hV b)] at this; /-> this : hs2 (g * V * g) ≤ 1 + K * t -/ exact this
    --> ⊢ hs (g * g * V * (g * g)) ≤ K + t
    · have x := trace_psd_mul (p.mul_mul_conjTranspose_same (g * g)) ((a q).posSemidef.mul_mul_conjTranspose_same (g * g))
      --> x : 0 ≤ (g * g * V * (g * g)ᴴ * (g * g * (e • U + s • 1) * (g * g)ᴴ)).trace
      rw [conjTranspose_mul, show gᴴ = g from g1] at x
      --> x : 0 ≤ (g * g * V * (g * g) * (g * g * (e • U + s • 1) * (g * g))).trace
      grw [← hU, ← b, ← hs_add_le, show U + (e • V + s • 1) = g * g * (V + (e • U + s • 1)) * (g * g) by
        simpa only [mul_assoc, ← mul_assoc g h, i, mul_eq_one_comm.1 i, mul_one, one_mul] using congrArg (g * · * g) k.symm,
        mul_add, add_mul]
      --> ⊢ hs (g * g * V * (g * g)) ≤ hs (g * g * V * (g * g) + g * g * (e • U + s • 1) * (g * g))
      refine Real.sqrt_le_sqrt ?_
      --> ⊢ hs2 (g * g * V * (g * g)) ≤ hs2 (g * g * V * (g * g) + g * g * (e • U + s • 1) * (g * g))
      rw [hs2_add, ip_eq_trace, transpose_mul, transpose_mul (g * g), transpose_mul, g1, (isHermitian_iff_isSymm.1 (a q).1).eq, ← mul_assoc (g * g)]
      --> ⊢ hs2 (g * g * V * (g * g)) ≤ hs2 (g * g * V * (g * g)) + 2 * (g * g * V * (g * g) * (g * g * (e • U + s • 1) * (g * g))).trace + hs2 (g * g * (e • U + s • 1) * (g * g))
      linr [x, hs2_nonneg (g * g * (e • U + s • 1) * (g * g))]
  have z {P U V : Matrix H H ℝ} (x : Commute P V) (y : Commute P U) :=
    x.add_right ((y.smul_right e).add_right (.smul_right (.one_right P) s))
  --> z : ∀ {P U V : Matrix H H ℝ}, Commute P V → Commute P U → Commute P (V + (e • U + s • 1))
  exact ⟨g, h, i, fun P x y => m P (z x y) (z y x),
    key p q n hV hU g1 i k, key q p (by rwa [trace_mul_comm]) hU hV h1 (mul_eq_one_comm.1 i) k.symm⟩

def choi : Matrix (H × H) (H × H) ℝ →ₗ[ℝ] Matrix (H × H) (H × H) ℝ where
  toFun X p q := X (p.1, q.1) (p.2, q.2)
  map_add' _ _ := rfl
  map_smul' _ _ := rfl

/-- `E` is a channel, and `M` has the same Kraus operators with phases. -/
inductive Dom : Matrix (H × H) (H × H) ℂ → Matrix (H × H) (H × H) ℝ → Prop
  | base {c : ℂ} (h : ‖c‖ = 1) (A : Matrix H H ℝ) : Dom (c • cx (A ⊗ₖ A)) (A ⊗ₖ A)
  | add {M E N F} : Dom M E → Dom N F → Dom (M + N) (E + F)

variable {M N : Matrix (H × H) (H × H) ℂ} {E F : Matrix (H × H) (H × H) ℝ}

namespace Dom
theorem kron (A : Matrix H H ℝ) : Dom (cx (A ⊗ₖ A)) (A ⊗ₖ A) := by simpa using base norm_one A

theorem sum {ι : Type} {s : Finset ι} {M} {E : ι → Matrix (H × H) _ ℝ} (h : ∀ i, Dom ((M : ι → _) i) (E i)) :
    Dom (∑ i ∈ s, M i) (∑ i ∈ s, E i) := by
  induction s using Finset.cons_induction with
  --> ⊢ Dom (∑ i ∈ ∅, M i) (∑ i ∈ ∅, E i)
  | empty => simpa using kron (H := H) 0
  --> i : ι;  h✝ : i ∉ s;  ih : Dom (∑ i ∈ s, M i) (∑ i ∈ s, E i)
  --> ⊢ Dom (∑ i ∈ Finset.cons i s h✝, M i) (∑ i ∈ Finset.cons i s h✝, E i)
  | cons i s _ ih => simpa using (h i).add ih

theorem mul (h : Dom M E) (k : Dom N F) : Dom (M * N) (E * F) := by
  induction h with
  --> a✝¹ : Dom M✝ E✝;  a✝ : Dom N✝ F✝;  a : Dom (M✝ * N) (E✝ * F);  b : Dom (N✝ * N) (F✝ * F)
  --> ⊢ Dom ((M✝ + N✝) * N) ((E✝ + F✝) * F)
  | add _ _ a b => rw [add_mul, add_mul]; /-> ⊢ Dom (M✝ * N + N✝ * N) (E✝ * F + F✝ * F) -/ exact a.add b
  --> c✝ : ℂ;  h : ‖c✝‖ = 1;  A : Matrix H H ℝ
  --> ⊢ Dom (c✝ • cx (kroneckerMap (fun x1 x2 => x1 * x2) A A) * N) (kroneckerMap (fun x1 x2 => x1 * x2) A A * F)
  | base h A => induction k with
    --> a✝¹ : Dom M✝ E✝;  a✝ : Dom N✝ F✝
    --> a : Dom (c✝ • cx (kroneckerMap (fun x1 x2 => x1 * x2) A A) * M✝) (kroneckerMap (fun x1 x2 => x1 * x2) A A * E✝)
    --> b : Dom (c✝ • cx (kroneckerMap (fun x1 x2 => x1 * x2) A A) * N✝) (kroneckerMap (fun x1 x2 => x1 * x2) A A * F✝)
    --> ⊢ Dom (… * (M✝ + N✝)) (… * (E✝ + F✝))
    | add _ _ a b => rw [mul_add, mul_add]; /-> ⊢ Dom (… * M✝ + c✝ • cx (kroneckerMap (fun x1 x2 => x1 * x2) A A) * N✝) (… * E✝ + kroneckerMap (fun x1 x2 => x1 * x2) A A * F✝) -/ exact a.add b
    --> h : ‖c✝¹‖ = 1;  k : ‖c✝‖ = 1;  B : Matrix H H ℝ
    --> ⊢ Dom (c✝¹ • … * c✝ • cx (kroneckerMap (fun x1 x2 => x1 * x2) B B)) (… * kroneckerMap (fun x1 x2 => x1 * x2) B B)
    | base k B => rw [smul_mul_smul_comm, ← map_mul, ← mul_kronecker_mul]; /-> ⊢ Dom ((c✝¹ * c✝) • cx (kroneckerMap (fun x1 x2 => x1 * x2) (A * B) (A * B))) (kroneckerMap (fun x1 x2 => x1 * x2) (A * B) (A * B)) -/ exact base (by simp [h, k]) _

theorem pow (h : Dom M E) : ∀ n : ℕ, Dom (M ^ n) (E ^ n)
  | 0 => by simpa using kron (H := H) 1
  | n + 1 => (h.pow n).mul h

theorem all (h : Dom M E) : Dom Mᴴ Eᵀ ∧ M.trace.re ≤ E.trace ∧ (choi E).PosSemidef := by
  induction h with
  --> a✝¹ : Dom M✝ E✝;  a✝ : Dom N✝ F✝;  a : Dom M✝ᴴ E✝ᵀ ∧ M✝.trace.re ≤ E✝.trace ∧ (choi E✝).PosSemidef
  --> b : Dom N✝ᴴ F✝ᵀ ∧ N✝.trace.re ≤ F✝.trace ∧ (choi F✝).PosSemidef
  --> ⊢ Dom (M✝ + N✝)ᴴ (E✝ + F✝)ᵀ ∧ (M✝ + N✝).trace.re ≤ (E✝ + F✝).trace ∧ (choi (E✝ + F✝)).PosSemidef
  | add _ _ a b => simp [a.1.add b.1, add_le_add a.2.1 b.2.1, a.2.2.add b.2.2]
  | @base c h A =>
    --> c : ℂ;  h : ‖c‖ = 1;  A : Matrix H H ℝ
    --> ⊢ Dom (c • cx (kroneckerMap (fun x1 x2 => x1 * x2) A A))ᴴ (kroneckerMap (fun x1 x2 => x1 * x2) A A)ᵀ ∧ (c • cx (kroneckerMap (fun x1 x2 => x1 * x2) A A)).trace.re ≤ (kroneckerMap (fun x1 x2 => x1 * x2) A A).trace ∧ (choi (kroneckerMap (fun x1 x2 => x1 * x2) A A)).PosSemidef
    rw [conjTranspose_smul, star_cx, trace_smul, trace_cx, trace_kronecker, smul_eq_mul, Complex.re_mul_ofReal]
    --> ⊢ Dom (star c • cx …) …ᵀ ∧ c.re * (A.trace * A.trace) ≤ A.trace * A.trace ∧ …
    exact ⟨base (by simpa) Aᵀ, mul_le_of_le_one_left (mul_self_nonneg _) (h ▸ c.re_le_norm),
      posSemidef_vecMulVec_self_star (flat A)⟩

theorem hs2_le (h : Dom M E) : chs2 M ≤ hs E ^ 2 := by
  rw [hs_sq, hs2_eq_trace, trace_mul_comm]; /-> ⊢ chs2 M ≤ (Eᵀ * E).trace -/ exact (h.all.1.mul h).all.2.1
end Dom

omit [DecidableEq H] in
theorem isClosed_psd : IsClosed {X : Matrix H H ℝ | X.PosSemidef} := by
  simp only [posSemidef_iff_dotProduct_mulVec, Set.ofPred_and, Set.ofPred_forall]
  exact (isClosed_eq continuous_id.matrix_conjTranspose continuous_id).inter (isClosed_iInter fun _ =>
    isClosed_le continuous_const (continuous_const.dotProduct (continuous_id.matrix_mulVec continuous_const)))

/-- Like `Gap`, with `lam ≤ c` and a remainder that need not annihilate the leading eigenvectors. -/
def Spl (E : Matrix H H ℝ) (c K d : ℝ) : Prop :=
  ∃ lam Y y, 0 < lam ∧ lam ≤ c ∧ hs Y ≤ d ∧ ∃ v u, Split E lam v u Y y ∧ vn v * vn u ≤ K

theorem psd_split {lam y : ℝ} {v u R} (D : Dom M E) (S : Split E lam v u R y) (h0 : 0 < lam) (b : hs R < 1)
    (a : vn v * vn u ≤ K) : ∃ V U, Split E lam (flat V) (flat U) R y ∧ V.PosSemidef ∧ U.PosSemidef ∧
      hs2 V ≤ K ∧ hs2 U ≤ K := by
  have K0 := zero_lt_one.trans_le (S.one_le.trans a)
  --> K0 : 0 < K
  obtain ⟨V, rfl⟩ : ∃ V, v = flat V := ⟨v.curry, rfl⟩
  obtain ⟨U, rfl⟩ : ∃ U, u = flat U := ⟨u.curry, rfl⟩
  have p : (V ⊗ₖ U).PosSemidef :=
    (isClosed_psd.preimage (choi (H := H)).continuous_of_finiteDimensional).mem_of_tendsto
      (S.tendsto h0.ne' b) (.of_forall fun j => (D.pow _).all.2.2.smul (a := (lam ^ (j + 1))⁻¹) (by positivity))
  have v0 := vn_pos S.ne
  --> v0 : 0 < vn (flat V)
  have u0 := vn_pos S.transpose.ne
  --> u0 : 0 < vn (flat U)
  simp only [← hs_eq_vn] at v0 u0 a
  --> v0 : 0 < hs V;  u0 : 0 < hs U;  a : hs V * hs U ≤ K
  have t : 0 < V.trace * U.trace := trace_kronecker V U ▸ p.trace_nonneg.lt_of_ne' fun k => by
    --> k : (kroneckerMap (fun x1 x2 => x1 * x2) V U).trace = 0  ⊢ False
    obtain ⟨S, s, e⟩ := psd_sqrt p
    --> S : Matrix (H × H) (H × H) ℝ;  s : S.PosSemidef;  e : S * S = kroneckerMap (fun x1 x2 => x1 * x2) V U
    simpa [← e, (trace_conjTranspose_mul_self_eq_zero_iff (A := S)).1 (by rw [s.1, e, k]), ← hs_sq, v0.ne', u0.ne'] using hs2_kron V U
  have t0 := right_ne_zero_of_mul t.ne'
  --> t0 : U.trace ≠ 0
  have pV : (U.trace • V).PosSemidef := by
    convert posSemidef_sum .univ fun i _ => p.submatrix (·, i)
    --> ⊢ U.trace • V = ∑ i, (kroneckerMap (fun x1 x2 => x1 * x2) V U).submatrix (fun x => (x, i)) fun x => (x, i)
    ext; /-> i✝ j✝ : H  ⊢ (U.trace • V) i✝ j✝ = (∑ i, …) i✝ j✝ -/ simp [Matrix.sum_apply, trace, ← Finset.mul_sum, mul_comm]
  have pU : (V.trace • U).PosSemidef := by
    convert posSemidef_sum .univ fun i _ => p.submatrix (i, ·)
    --> ⊢ V.trace • U = ∑ i, (kroneckerMap (fun x1 x2 => x1 * x2) V U).submatrix (fun x => (i, x)) fun x => (i, x)
    ext; /-> i✝ j✝ : H  ⊢ (V.trace • U) i✝ j✝ = (∑ i, …) i✝ j✝ -/ simp [Matrix.sum_apply, trace, Finset.sum_mul]
  obtain ⟨s, s0, k⟩ : ∃ s > 0, |s * U.trace| * hs V = √K := ⟨√K / hs V / |U.trace|, by positivity,
    by rw [abs_mul, abs_of_pos (by positivity)]; /-> ⊢ √K / hs V / |U.trace| * |U.trace| * hs V = √K -/ field⟩
  have s1 := mul_ne_zero s0.ne' t0
  --> s1 : s * U.trace ≠ 0
  refine ⟨(s * U.trace) • V, (s * U.trace)⁻¹ • U, ?_, mul_smul s _ V ▸ pV.smul s0.le, ?_, ?_, ?_⟩
  --> ⊢ Split E lam (flat ((s * U.trace) • V)) (flat ((s * U.trace)⁻¹ • U)) R y
  · generalize s * U.trace = s at s1
    --> s0 : s✝ > 0;  k : |s✝ * U.trace| * hs V = √K;  s1 : s ≠ 0
    --> ⊢ Split E lam (flat (s • V)) (flat (s⁻¹ • U)) R y
    show Split _ _ (s • flat V) (s⁻¹ • flat U) _ _
    --> ⊢ Split E lam (s • flat V) (s⁻¹ • flat U) R y
    exact ⟨by simp [S.eq, s1], by simp [S.dot, s1], by simp [mulVec_smul, S.right, smul_comm y], by simp [smul_vecMul, S.left, smul_comm y]⟩
  --> ⊢ ((s * U.trace)⁻¹ • U).PosSemidef
  · convert pU.smul (inv_pos.2 (mul_pos s0 t)).le using 1
    --> ⊢ (s * U.trace)⁻¹ • U = (s * (V.trace * U.trace))⁻¹ • V.trace • U
    have := left_ne_zero_of_mul t.ne'
    --> this : V.trace ≠ 0
    rw [smul_smul]; congr 1; /-> ⊢ (s * U.trace)⁻¹ = (s * (V.trace * U.trace))⁻¹ * V.trace -/ field
  --> ⊢ hs2 ((s * U.trace) • V) ≤ K
  · rw [← hs_sq, hs_smul, k, Real.sq_sqrt K0.le]
  --> ⊢ hs2 ((s * U.trace)⁻¹ • U) ≤ K
  · refine (Real.sqrt_le_sqrt_iff K0.le).1 (le_of_mul_le_mul_left (b := hs _) ?_ (Real.sqrt_pos.2 K0))
    --> ⊢ √K * hs ((s * U.trace)⁻¹ • U) ≤ √K * √K
    rw [Real.mul_self_sqrt K0.le, ← k, hs_smul, abs_inv]
    --> ⊢ |s * U.trace| * hs V * (|s * U.trace|⁻¹ * hs U) ≤ K
    exact le_trans (le_of_eq (by field)) a

end Clo
end

section -- Clo.Uhl
/-! Tools for the jump: Uhlmann's theorem in the Schatten 4-norm, nearly idempotent matrices, and the norm `nT` of a tensor. -/
namespace Clo
open Matrix TN
open scoped Kronecker
noncomputable section
variable {H P L D R U L' D' R' U' : Type} [Fintype H] [DecidableEq H] [Fintype P] [Fintype L] [Fintype D] [Fintype R] [Fintype U]
  [Fintype L'] [Fintype D'] [Fintype R'] [Fintype U'] {E E' : Matrix H H ℝ} {c d e C : ℝ}

theorem gram_dot (A : Matrix L R ℝ) (B : Matrix L D ℝ) (x y) : x ⬝ᵥ (Aᵀ * B) *ᵥ y = A *ᵥ x ⬝ᵥ B *ᵥ y := by einsum []

theorem two_dot_le (x y : L → ℝ) : 2 * |x ⬝ᵥ y| ≤ x ⬝ᵥ x + y ⬝ᵥ y := by
  linr [abs_dot_le x y, sq_nonneg (vn x - vn y), vn_sq x, vn_sq y]

theorem jordan (p : E.PosSemidef) (s : E'ᵀ = E') (h : Eᵀ * E = E'ᵀ * E') (x) : x ⬝ᵥ E' *ᵥ x ≤ x ⬝ᵥ E *ᵥ x := by
  have := (opLe_of_eigen (g := hs (E - E') • 1 - (E - E')) (.sub (by simp [IsHermitian]) (p.1.sub s)) (hs_nonneg (E - E'))
    fun μ x a e => ?_).abs_dot x x
  --> this : |x ⬝ᵥ (hs (E - E') • 1 - (E - E')) *ᵥ x| ≤ hs (E - E') * vn x * vn x
  · simp [sub_mulVec, smul_mulVec] at this; /-> this : |hs (E - E') * x ⬝ᵥ x - (x ⬝ᵥ E *ᵥ x - x ⬝ᵥ E' *ᵥ x)| ≤ hs (E - E') * vn x * vn x -/ linr [le_of_abs_le this, congrArg (hs (E - E') * ·) (vn_sq x)]
  --> μ : ℝ;  a : x ≠ 0;  e : (hs (E - E') • 1 - (E - E')) *ᵥ x = μ • x  ⊢ μ ^ 2 ≤ hs (E - E') ^ 2
  obtain ⟨ν, rfl⟩ : ∃ ν, hs (E - E') - ν = μ := ⟨_, sub_sub_cancel _ μ⟩
  --> ⊢ (hs (E - E') - ν) ^ 2 ≤ hs (E - E') ^ 2
  rw [sub_mulVec, smul_mulVec, one_mulVec, sub_smul, sub_right_inj] at e
  --> e : (E - E') *ᵥ x = ν • x
  have l := le_of_abs_le ((opLe_hs _).abs_eigen a e)
  --> l : ν ≤ hs (E - E')
  obtain ⟨x, a, e, -⟩ := unit_eigen a e
  --> a✝ : x✝ ≠ 0;  e✝ : (E - E') *ᵥ x✝ = ν • x✝;  a : x ⬝ᵥ x = 1
  have k := gram_dot E E x x
  --> k : x ⬝ᵥ (Eᵀ * E) *ᵥ x = E *ᵥ x ⬝ᵥ E *ᵥ x
  have q := p.dotProduct_mulVec_nonneg x
  --> q : 0 ≤ star x ⬝ᵥ E *ᵥ x
  rw [h, gram_dot, show E' *ᵥ x = E *ᵥ x - ν • x by simp [← e, sub_mulVec]] at k
  --> k : (E *ᵥ x - ν • x) ⬝ᵥ (E *ᵥ x - ν • x) = E *ᵥ x ⬝ᵥ E *ᵥ x
  simp [a, dotProduct_comm _ x] at k q
  --> k : E *ᵥ x ⬝ᵥ E *ᵥ x - ν * x ⬝ᵥ E *ᵥ x - ν * (x ⬝ᵥ E *ᵥ x - ν) = E *ᵥ x ⬝ᵥ E *ᵥ x
  --> q : 0 ≤ x ⬝ᵥ E *ᵥ x
  have n : 0 ≤ ν := by nlinarith only [k, q]
  gcongr; /-> ⊢ hs (E - E') - ν ≤ hs (E - E') -/ linr [n]

theorem uhlmann [DecidableEq P] (F : Matrix P H ℝ) {N : Matrix L H ℝ} {ι : Matrix L P ℝ} (i1 : ιᵀ * ι = 1) (i2 : ιᵀ * N = 0) (e0 : 0 ≤ e)
    (h : hs (Fᵀ * F - Nᵀ * N) < e ^ 2) : ∃ α : Matrix L P ℝ, αᵀ * α = 1 ∧ n4 (α * F - N) ≤ 3 * e := by
  have p {L} [Fintype L] (F : Matrix (L : Type) H ℝ) : (Fᵀ * F).PosSemidef := posSemidef_conjTranspose_mul_self F
  obtain ⟨C, c1, c2, c3⟩ : ∃ C : Matrix H H ℝ, (Cᵀ * C).PosDef ∧ n4 C ≤ e ∧ ∀ x, |x ⬝ᵥ (Fᵀ * F - Nᵀ * N) *ᵥ x| ≤ x ⬝ᵥ (Cᵀ * C) *ᵥ x := by
    have s := (p F).1.sub (p N).1
    --> s : (Fᵀ * F - Nᵀ * N).IsHermitian
    generalize Fᵀ * F - Nᵀ * N = R at *
    --> R : Matrix H H ℝ;  h : hs R < e ^ 2;  s : R.IsHermitian
    --> ⊢ ∃ C, (Cᵀ * C).PosDef ∧ n4 C ≤ e ∧ ∀ (x : H → ℝ), |x ⬝ᵥ R *ᵥ x| ≤ x ⬝ᵥ (Cᵀ * C) *ᵥ x
    obtain ⟨A, a, k⟩ := psd_sqrt (p R)
    --> A : Matrix H H ℝ;  a : A.PosSemidef;  k : A * A = Rᵀ * R
    replace k : Aᵀ * A = Rᵀ * R := (congrArg (· * A) a.1).trans k
    obtain ⟨t, t0, t1⟩ := exists_pos_mul_lt (sub_pos.2 h) (hs (1 : Matrix H H ℝ))
    --> t : ℝ;  t0 : 0 < t;  t1 : hs 1 * t < e ^ 2 - hs R
    have q := PosDef.posSemidef_add a (PosDef.one.smul t0)
    --> q : (A + t • 1).PosDef
    obtain ⟨C, c, l⟩ := psd_sqrt q.posSemidef
    --> C : Matrix H H ℝ;  c : C.PosSemidef;  l : C * C = A + t • 1
    use C
    --> ⊢ (Cᵀ * C).PosDef ∧ n4 C ≤ e ∧ ∀ (x : H → ℝ), |x ⬝ᵥ R *ᵥ x| ≤ x ⬝ᵥ (Cᵀ * C) *ᵥ x
    rw [n4, show Cᵀ = C from c.1, l]
    --> ⊢ (A + t • 1).PosDef ∧ √(hs (A + t • 1)) ≤ e ∧ ∀ (x : H → ℝ), |x ⬝ᵥ R *ᵥ x| ≤ x ⬝ᵥ (A + t • 1) *ᵥ x
    refine ⟨q, ?_, fun x => ?_⟩
    --> ⊢ √(hs (A + t • 1)) ≤ e
    · grw [Real.sqrt_le_left e0, hs_add_le, hs_smul, abs_of_pos t0]
      --> ⊢ hs A + t * hs 1 ≤ e ^ 2
      linr [t1, show hs A = hs R by simp only [hs, hs2_eq_trace, trace_mul_comm A, trace_mul_comm R, k]]
    --> x : H → ℝ
    · have := jordan (E' := -R) a s.neg (by simpa) x
      --> this : x ⬝ᵥ -R *ᵥ x ≤ x ⬝ᵥ A *ᵥ x
      simp [neg_mulVec, add_mulVec, smul_mulVec, abs_le] at this ⊢
      --> this : -(x ⬝ᵥ R *ᵥ x) ≤ x ⬝ᵥ A *ᵥ x
      --> ⊢ -(t * x ⬝ᵥ x) ≤ x ⬝ᵥ R *ᵥ x + x ⬝ᵥ A *ᵥ x ∧ x ⬝ᵥ R *ᵥ x ≤ x ⬝ᵥ A *ᵥ x + t * x ⬝ᵥ x
      linr [this, jordan (E' := R) a s k x, mul_nonneg t0.le (dot_self_nonneg x)]
  obtain ⟨G, g⟩ := (c1.posSemidef_add (p F)).isUnit.exists_right_inv
  --> G : Matrix H H ℝ;  g : (Fᵀ * F + Cᵀ * C) * G = 1
  simp only [sub_mulVec, dotProduct_sub, gram_dot, abs_le] at c3
  --> c3 : ∀ (x : H → ℝ), -(C *ᵥ x ⬝ᵥ C *ᵥ x) ≤ F *ᵥ x ⬝ᵥ F *ᵥ x - N *ᵥ x ⬝ᵥ N *ᵥ x ∧ F *ᵥ x ⬝ᵥ F *ᵥ x - N *ᵥ x ⬝ᵥ N *ᵥ x ≤ C *ᵥ x ⬝ᵥ C *ᵥ x
  have k (x z) := gram_dot F (1 : Matrix P P ℝ) x z
  --> k : ∀ (x : H → ℝ) (z : P → ℝ), x ⬝ᵥ (Fᵀ * 1) *ᵥ z = F *ᵥ x ⬝ᵥ 1 *ᵥ z
  rw [Matrix.mul_one, ← Matrix.one_mul Fᵀ, ← g, Matrix.mul_assoc] at k
  --> k : ∀ (x : H → ℝ) (z : P → ℝ), x ⬝ᵥ ((Fᵀ * F + Cᵀ * C) * (G * Fᵀ)) *ᵥ z = F *ᵥ x ⬝ᵥ 1 *ᵥ z
  generalize G * Fᵀ = G at k
  --> g : (Fᵀ * F + Cᵀ * C) * G✝ = 1;  G : Matrix H P ℝ
  --> k : ∀ (x : H → ℝ) (z : P → ℝ), x ⬝ᵥ ((Fᵀ * F + Cᵀ * C) * G) *ᵥ z = F *ᵥ x ⬝ᵥ 1 *ᵥ z
  simp only [← mulVec_mulVec _ _ G, add_mulVec, dotProduct_add, gram_dot, one_mulVec] at k
  --> k : ∀ (x : H → ℝ) (z : P → ℝ), F *ᵥ x ⬝ᵥ F *ᵥ G *ᵥ z + C *ᵥ x ⬝ᵥ C *ᵥ G *ᵥ z = F *ᵥ x ⬝ᵥ z
  have t (z) := (two_dot_le (F *ᵥ G *ᵥ z) z).trans' (mul_le_mul_of_nonneg_left (le_abs_self _) zero_le_two)
  --> t : ∀ (z : P → ℝ), 2 * F *ᵥ G *ᵥ z ⬝ᵥ z ≤ F *ᵥ G *ᵥ z ⬝ᵥ F *ᵥ G *ᵥ z + z ⬝ᵥ z
  obtain ⟨S, ⟨s : Sᵀ = S, -⟩, l⟩ := psd_sqrt (U := 1 - (N * G)ᵀ * (N * G)) (.of_dotProduct_mulVec_nonneg (by simp [IsHermitian]) fun z => by
    --> z : P → ℝ  ⊢ 0 ≤ star z ⬝ᵥ (1 - (N * G)ᵀ * (N * G)) *ᵥ z
    rw [star_trivial, sub_mulVec, dotProduct_sub, gram_dot, one_mulVec, ← mulVec_mulVec]
    --> ⊢ 0 ≤ z ⬝ᵥ z - N *ᵥ G *ᵥ z ⬝ᵥ N *ᵥ G *ᵥ z
    linr [k (G *ᵥ z) z, t z, c3 (G *ᵥ z), dot_self_nonneg (C *ᵥ G *ᵥ z)])
  --> S : Matrix P P ℝ;  l : S * S = 1 - (N * G)ᵀ * (N * G);  s : Sᵀ = S
  have i3 : Nᵀ * ι = 0 := by simpa using congrArg transpose i2
  have a : (N * G + ι * S)ᵀ * (N * G + ι * S) = 1 := by
    simp [Matrix.add_mul, Matrix.mul_add, Matrix.mul_assoc, ← Matrix.mul_assoc ιᵀ, ← Matrix.mul_assoc Nᵀ ι, i1, i2, i3, s, l]
  refine ⟨_, a, (n4_mono _ (G := C) zero_le_three fun x => ?_).trans (by gcongr)⟩
  --> x : H → ℝ  ⊢ ∑ i, (((N * G + ι * S) * F - N) *ᵥ x) i ^ 2 ≤ 3 ^ 2 * ∑ i, (C *ᵥ x) i ^ 2
  have b := gram_dot N ι x (S *ᵥ F *ᵥ x)
  --> b : x ⬝ᵥ (Nᵀ * ι) *ᵥ S *ᵥ F *ᵥ x = N *ᵥ x ⬝ᵥ ι *ᵥ S *ᵥ F *ᵥ x
  simp only [← dot_self_eq, sub_mulVec, sub_dotProduct, dotProduct_sub, ← mulVec_mulVec, ← gram_dot (_ + _) (_ + _), a,
    dotProduct_comm _ (N *ᵥ x)]
  --> ⊢ F *ᵥ x ⬝ᵥ 1 *ᵥ F *ᵥ x - N *ᵥ x ⬝ᵥ (N * G + ι * S) *ᵥ F *ᵥ x - (N *ᵥ x ⬝ᵥ (N * G + ι * S) *ᵥ F *ᵥ x - N *ᵥ x ⬝ᵥ N *ᵥ x) ≤ 3 ^ 2 * C *ᵥ x ⬝ᵥ C *ᵥ x
  have y := dot_self_nonneg (F *ᵥ (x - G *ᵥ F *ᵥ x))
  --> y : 0 ≤ F *ᵥ (x - G *ᵥ F *ᵥ x) ⬝ᵥ F *ᵥ (x - G *ᵥ F *ᵥ x)
  have z := (c3 (x + (x - G *ᵥ F *ᵥ x))).1
  --> z : -(C *ᵥ (x + (x - G *ᵥ F *ᵥ x)) ⬝ᵥ C *ᵥ (x + (x - G *ᵥ F *ᵥ x))) ≤ F *ᵥ (x + (x - G *ᵥ F *ᵥ x)) ⬝ᵥ F *ᵥ (x + (x - G *ᵥ F *ᵥ x)) - N *ᵥ (x + (x - G *ᵥ F *ᵥ x)) ⬝ᵥ N *ᵥ (x + (x - G *ᵥ F *ᵥ x))
  have u := dot_self_nonneg (N *ᵥ (x - G *ᵥ F *ᵥ x))
  --> u : 0 ≤ N *ᵥ (x - G *ᵥ F *ᵥ x) ⬝ᵥ N *ᵥ (x - G *ᵥ F *ᵥ x)
  simp only [i3, zero_mulVec, dotProduct_zero, one_mulVec, add_mulVec, ← mulVec_mulVec, mulVec_add, mulVec_sub, dotProduct_add,
    add_dotProduct, sub_dotProduct, dotProduct_sub, dotProduct_comm (_ *ᵥ G *ᵥ _) (_ *ᵥ x)] at b y z u ⊢
  --> b : 0 = N *ᵥ x ⬝ᵥ ι *ᵥ S *ᵥ F *ᵥ x
  --> y : 0 ≤ F *ᵥ x ⬝ᵥ F *ᵥ x - F *ᵥ x ⬝ᵥ F *ᵥ G *ᵥ F *ᵥ x - (F *ᵥ x ⬝ᵥ F *ᵥ G *ᵥ F *ᵥ x - F *ᵥ G *ᵥ F *ᵥ x ⬝ᵥ F *ᵥ G *ᵥ F *ᵥ x)
  --> u : 0 ≤ N *ᵥ x ⬝ᵥ N *ᵥ x - N *ᵥ x ⬝ᵥ N *ᵥ G *ᵥ F *ᵥ x - (N *ᵥ x ⬝ᵥ N *ᵥ G *ᵥ F *ᵥ x - N *ᵥ G *ᵥ F *ᵥ x ⬝ᵥ N *ᵥ G *ᵥ F *ᵥ x)
  --> ⊢ F *ᵥ x ⬝ᵥ F *ᵥ x - (N *ᵥ x ⬝ᵥ N *ᵥ G *ᵥ F *ᵥ x + N *ᵥ x ⬝ᵥ ι *ᵥ S *ᵥ F *ᵥ x) - (N *ᵥ x ⬝ᵥ N *ᵥ G *ᵥ F *ᵥ x + N *ᵥ x ⬝ᵥ ι *ᵥ S *ᵥ F *ᵥ x - N *ᵥ x ⬝ᵥ N *ᵥ x) ≤ 3 ^ 2 * C *ᵥ x ⬝ᵥ C *ᵥ x
  linr [b, y, z, u, k x (F *ᵥ x), (k (G *ᵥ F *ᵥ x) (F *ᵥ x)).trans (dotProduct_comm ..), c3 x, dot_self_nonneg (C *ᵥ G *ᵥ F *ᵥ x)]

/-- `hs E ≤ c` in a gauge with condition number `C`. -/
def Near (E : Matrix H H ℝ) (C c : ℝ) : Prop :=
  ∃ (L : Type) (_ : Fintype L) (T : Matrix L H ℝ) (S : Matrix H L ℝ), S * T = 1 ∧ hs (T * E * S) ≤ c ∧ ∀ X : Matrix H H ℝ, hs (T * X * S) ≤ C * hs X

theorem near_proj {v u : H → ℝ} (h : u ⬝ᵥ v = 1) (k : 9 * (vn v * vn u) ≤ C) : Near (c • vecMulVec v u) C |c| := by
  have a := vn_pos (x := v) (by rintro rfl; /-> h : u ⬝ᵥ 0 = 1;  k : 9 * (vn 0 * vn u) ≤ C  ⊢ False -/ simp at h)
  --> a : 0 < vn v
  have b := vn_pos (x := u) (by rintro rfl; /-> h : 0 ⬝ᵥ v = 1;  k : 9 * (vn v * vn 0) ≤ C  ⊢ False -/ simp at h)
  --> b : 0 < vn u
  have n {v : H → ℝ} (a : 0 < vn v) : vn ((vn v)⁻¹ • v) = 1 := by simp [vn_smul, abs_of_pos a, a.ne']
  obtain ⟨w, e⟩ : ∃ w, w = (vn u)⁻¹ • u - (vn v)⁻¹ • v := ⟨_, rfl⟩
  have w1 : vn w ≤ 1 + 1 := by grw [e, vn_sub_le, n a, n b]
  have w2 : u ⬝ᵥ w = vn u - (vn v)⁻¹ := by simp [e, h, ← vn_sq u]; /-> ⊢ (vn u)⁻¹ * vn u ^ 2 = vn u -/ field
  refine ⟨H, ‹_›, 1 + vn v • vecMulVec w u, 1 - (vn u)⁻¹ • vecMulVec w u, ?_, ?_, fun X => ?_⟩
  --> ⊢ (1 - (vn u)⁻¹ • vecMulVec w u) * (1 + vn v • vecMulVec w u) = 1
  · simp [sub_mul, mul_add, vecMulVec_mul_vecMulVec, w2]; /-> ⊢ 1 - (vn u)⁻¹ • vecMulVec w u + vn v • (vecMulVec w u - (vn u)⁻¹ • (vn u - (vn v)⁻¹) • vecMulVec w u) = 1 -/ match_scalars <;> field
  --> ⊢ hs ((1 + vn v • vecMulVec w u) * c • vecMulVec v u * (1 - (vn u)⁻¹ • vecMulVec w u)) ≤ |c|
  · rw [Matrix.mul_smul, Matrix.smul_mul, mul_vecMulVec, vecMulVec_mul, hs_smul, hs_vecMulVec]
    --> ⊢ |c| * (vn ((1 + vn v • vecMulVec w u) *ᵥ v) * vn (u ᵥ* (1 - (vn u)⁻¹ • vecMulVec w u))) ≤ |c|
    refine le_of_eq_of_le (b := |c| * (vn ((vn v / vn u) • u) * vn ((vn v * vn u)⁻¹ • u))) ?_ (le_of_eq ?_)
    --> ⊢ … = |c| * (vn ((vn v / vn u) • u) * vn ((vn v * vn u)⁻¹ • u))
    · congr 3 <;> simp only [add_mulVec, one_mulVec, smul_mulVec, vecMulVec_mulVec', h, vecMul_sub, vecMul_one, vecMul_smul,
        vecMul_vecMulVec, w2] <;> subst e <;> match_scalars <;> field
    --> ⊢ |c| * (vn ((vn v / vn u) • u) * vn ((vn v * vn u)⁻¹ • u)) = |c|
    · simp (disch := positivity) only [vn_smul, abs_of_pos]; /-> ⊢ |c| * (vn v / vn u * vn u * ((vn v * vn u)⁻¹ * vn u)) = |c| -/ field
  --> X : Matrix H H ℝ  ⊢ hs ((1 + vn v • vecMulVec w u) * X * (1 - (vn u)⁻¹ • vecMulVec w u)) ≤ C * hs X
  · grw [(OpLe.one.add (opLe_hs _)).hs_mul_mul (OpLe.one.sub (opLe_hs _))]
    --> ⊢ (1 + hs (vn v • vecMulVec w u)) * (1 + hs ((vn u)⁻¹ • vecMulVec w u)) * hs X ≤ C * hs X
    simp (disch := positivity) only [hs_smul, hs_vecMulVec, abs_of_pos]
    --> ⊢ (1 + vn v * (vn w * vn u)) * (1 + (vn u)⁻¹ * (vn w * vn u)) * hs X ≤ C * hs X
    gcongr; grw [w1, w1, mul_left_comm _⁻¹, inv_mul_cancel₀ b.ne']; /-> ⊢ (1 + vn v * ((1 + 1) * vn u)) * (1 + (1 + 1) * 1) ≤ C -/ linr [k, h, le_of_abs_le (abs_dot_le u v)]

theorem Near.add (C0 : 0 ≤ C) (k : hs (E' - E) ≤ e) : Near E C c → Near E' C (c + C * e)
  | ⟨_, _, T, S, i, a, b⟩ => ⟨_, _, T, S, i, by grw [← add_sub_cancel E E', Matrix.mul_add, Matrix.add_mul, hs_add_le, a, b, k], b⟩

theorem Near.mono (k : c ≤ e) : Near E C c → Near E C e | ⟨_, _, T, S, i, a, b⟩ => ⟨_, _, T, S, i, a.trans k, b⟩

theorem Near.sq : Near E C c → Near (E * E) C (c * c)
  | ⟨_, _, T, S, i, a, b⟩ => ⟨_, _, T, S, i, by simpa [Matrix.mul_assoc, ← Matrix.mul_assoc S, i] using hs_mul_le' a a, b⟩

theorem Near.equiv [DecidableEq P] (e : P ≃ H) : Near E C c → Near (E.submatrix e e) C c
  | ⟨_, _, T, S, i, a, b⟩ => ⟨_, ‹_›, T.submatrix id e, S.submatrix e id, by simp [← submatrix_mul, i], by simpa, fun X => by
    --> ⊢ hs (T.submatrix id ⇑e * X * S.submatrix (⇑e) id) ≤ C * hs X
    obtain ⟨X, rfl⟩ := (reindex e.symm e.symm).surjective X
    --> X : Matrix H H ℝ
    --> ⊢ hs (T.submatrix id ⇑e * (reindex e.symm e.symm) X * S.submatrix (⇑e) id) ≤ C * hs ((reindex e.symm e.symm) X)
    simpa [hs, hs2_submatrix] using b X⟩

theorem Near.trace {n : ℕ} (h : Near E C c) (hn : 2 ≤ n) : (E ^ n).trace ≤ c ^ n := by
  classical
  obtain ⟨_, _, T, S, i, a, -⟩ := h
  --> w✝ : Fintype w✝¹;  T : Matrix w✝¹ H ℝ;  S : Matrix H w✝¹ ℝ;  i : S * T = 1;  a : hs (T * E * S) ≤ c
  grw [← le_of_abs_le (abs_trace_pow_le a hn), trace_mul_pow_comm _ _ (by omega), ← Matrix.mul_assoc, i, one_mul]

def nT (X : Ten L D R U) : ℝ := √(hs (chan X))
def act (g : Matrix D' D ℝ) (X : Ten L D R U) : Ten L D' R U := fun l d r u => ∑ x, g d x * X l x r u
def ofMat (F : Matrix P (L × R) ℝ) : Ten L P R Unit := fun l d r _ => F d (l, r)
def tens (X : Ten L D R U) (Y : Ten L' D' R' U') : Ten (L × L') (D × D') (R × R') (U × U') :=
  fun l d r u => X l.1 d.1 r.1 u.1 * Y l.2 d.2 r.2 u.2
/-- A bound on the operator norm of the vertical channel. -/
def Bd (X : Ten L D R U) (c : ℝ) : Prop := 0 ≤ c ∧ OpLe (chan (rot X)) (c * c)

variable (X Y : Ten L D R U)
theorem nT_nonneg : 0 ≤ nT X := Real.sqrt_nonneg _
@[positivity nT _] def evalNT := evalNorms
theorem nT_sq : hs (chan X) = nT X * nT X := (Real.mul_self_sqrt (hs_nonneg _)).symm
theorem nT_le {X : Ten L D R U} (h : 0 ≤ c) : nT X ≤ c ↔ hs (chan X) ≤ c ^ 2 := Real.sqrt_le_left h

theorem chan_add : chan (X + Y) = chan X + (mchan X Y + mchan Y X + chan Y) := by
  ext; simp only [chan, mchan, Matrix.add_apply, of_apply, ← Finset.sum_add_distrib, Pi.add_apply]; congr! 2; /-> i✝ : L × L;  j✝ : R × R;  x✝¹ : D;  a✝¹ : x✝¹ ∈ Finset.univ;  x✝ : U;  a✝ : x✝ ∈ Finset.univ  ⊢ (X i✝.1 x✝¹ j✝.1 x✝ + Y i✝.1 x✝¹ j✝.1 x✝) * (X i✝.2 x✝¹ j✝.2 x✝ + Y i✝.2 x✝¹ j✝.2 x✝) = X i✝.1 x✝¹ j✝.1 x✝ * X i✝.2 x✝¹ j✝.2 x✝ + (X i✝.1 x✝¹ j✝.1 x✝ * Y i✝.2 x✝¹ j✝.2 x✝ + Y i✝.1 x✝¹ j✝.1 x✝ * X i✝.2 x✝¹ j✝.2 x✝ + Y i✝.1 x✝¹ j✝.1 x✝ * Y i✝.2 x✝¹ j✝.2 x✝) -/ ring

theorem chan_add_le : hs (chan (X + Y) - chan X) ≤ (2 * nT X + nT Y) * nT Y := by
  have k (X Y : Ten L D R U) : hs (mchan X Y) ≤ nT X * nT Y := by
    grw [hs_le_iff (by positivity), hs2_mchan, le_of_abs_le (abs_ip_le _ _), hs_chan_rot, hs_chan_rot, nT_sq, nT_sq]; /-> ⊢ nT X * nT X * (nT Y * nT Y) ≤ (nT X * nT Y) ^ 2 -/ linr []
  grw [chan_add, add_sub_cancel_left, hs_add_le, hs_add_le]; /-> ⊢ hs (mchan X Y) + hs (mchan Y X) + hs (chan Y) ≤ (2 * nT X + nT Y) * nT Y -/ linr [k X Y, k Y X, nT_sq Y]

theorem nT_add_le : nT (X + Y) ≤ nT X + nT Y := by
  grw [nT_le (by positivity), ← sub_add_cancel (chan _) (chan X), hs_add_le, chan_add_le, nT_sq]; /-> ⊢ (2 * nT X + nT Y) * nT Y + nT X * nT X ≤ (nT X + nT Y) ^ 2 -/ linr []

theorem nT_hcat (Y : Ten R D' R' U') : nT (hcat X Y) ≤ nT X * nT Y := by
  grw [nT_le (by positivity), chan_hcat, hs_mul_le, nT_sq, nT_sq]; linr []

theorem chan_act (g : Matrix D' D ℝ) : chan (rot (act g X)) = g ⊗ₖ g * chan (rot X) := by ext; /-> i✝ : D' × D';  j✝ : U × U  ⊢ chan (rot (act g X)) i✝ j✝ = (kroneckerMap (fun x1 x2 => x1 * x2) g g * chan (rot X)) i✝ j✝ -/ einsum [chan, act]

theorem nT_act {g : Matrix D' D ℝ} (h : OpLe g c) (X : Ten L D R U) : nT (act g X) ≤ c * nT X := by
  grw [nT_le (mul_nonneg h.1 (nT_nonneg X)), ← hs_chan_rot, chan_act, (h.kron h).hs_mul_left, hs_chan_rot, nT_sq]; /-> ⊢ c * c * (nT X * nT X) ≤ (c * nT X) ^ 2 -/ linr []

theorem hs_ofMat (F : Matrix P (L × R) ℝ) (N : Matrix D (L × R) ℝ) : hs (chan (ofMat F) - chan (ofMat N)) = hs (Fᵀ * F - Nᵀ * N) := by
  have k (M : Matrix (L × R) (L × R) ℝ) : hs2 (of fun (l : L × L) (r : R × R) => M (l.1, r.1) (l.2, r.2)) = hs2 M := by einsum [hs2]
  rw [hs, hs, ← k]; congr 2; ext; /-> i✝ : L × L;  j✝ : R × R  ⊢ (chan (ofMat F) - chan (ofMat N)) i✝ j✝ = of (fun l r => (Fᵀ * F - Nᵀ * N) (l.1, r.1) (l.2, r.2)) i✝ j✝ -/ simp [chan, ofMat, mul_apply]

theorem nT_ofMat (F : Matrix P (L × R) ℝ) : nT (ofMat F) = n4 F := congrArg _ <| by
  --> ⊢ ?m.19 = ?m.20
  simpa [show chan (ofMat (0 : Matrix P (L × R) ℝ)) = 0 by ext; simp [chan, ofMat]] using hs_ofMat (D := P) F 0

theorem chan_tens (Y : Ten L' D' R' U') :
    chan (tens X Y) = (chan X ⊗ₖ chan Y).submatrix (Equiv.prodProdProdComm ..) (Equiv.prodProdProdComm ..) := by
  ext; /-> i✝ : (L × L') × L × L';  j✝ : (R × R') × R × R'  ⊢ chan (tens X Y) i✝ j✝ = … (⇑(Equiv.prodProdProdComm L L' L L')) (⇑(Equiv.prodProdProdComm R R' R R')) i✝ j✝ -/ einsum [chan, tens, Equiv.prodProdProdComm_apply]

variable {X}
theorem Bd.vcat (h : Bd X c) (Y : Ten L' D' R' D) : nT (vcat Y X) ≤ c * nT Y := by
  grw [nT_le (mul_nonneg h.1 (nT_nonneg Y)), ← hs_chan_rot, show rot (TN.vcat Y X) = hcat (rot Y) (rot X) from rfl, chan_hcat,
    h.2.hs_mul_right, hs_chan_rot, nT_sq]; /-> ⊢ c * c * (nT Y * nT Y) ≤ (c * nT Y) ^ 2 -/ linr []

theorem Bd.act {g : Matrix D' D ℝ} (h : Bd X c) (k : OpLe g 1) : Bd (act g X) c :=
  ⟨h.1, by simpa [chan_act] using (k.kron k).mul h.2⟩

theorem Bd.hcat {X : Ten L D Unit U} {Y : Ten Unit D' R U'} (h : Bd X c) (k : Bd Y d) : Bd (hcat X Y) (c * d) := by
  refine ⟨mul_nonneg h.1 k.1, ?_⟩
  --> ⊢ OpLe (chan (rot (TN.hcat X Y))) (c * d * (c * d))
  rw [mul_mul_mul_comm, show chan (rot (TN.hcat X Y)) = chan (tens (rot X) (rot Y)) by ext; einsum [chan, tens, TN.hcat], chan_tens]
  --> ⊢ OpLe ((kroneckerMap (fun x1 x2 => x1 * x2) (chan (rot X)) (chan (rot Y))).submatrix ⇑(Equiv.prodProdProdComm D D' D D') ⇑(Equiv.prodProdProdComm U U' U U')) (c * c * (d * d))
  exact (h.2.kron k.2).submatrix _ _

theorem bd_nT (X : Ten L D R U) : Bd X (nT X) := ⟨nT_nonneg X, .of_hs (by rw [hs_chan_rot, nT_sq])⟩

end
end Clo
end

section -- Clo.Model
/-! The logarithms `F a b` of the moments `Tr Mᵃ (Mᵀ)ᵇ` of a gapped matrix are nearly affine. -/
namespace Clo
open Matrix TN Real
noncomputable section

scoped macro:50 x:term:51 " ≈≈ " y:term:51 " ± " e:term:51 : term => `($x ≤ $y + $e ∧ $y ≤ $x + $e)

variable {x y e c ℓ κ r γ S d K : ℝ} {a b n : ℕ}

theorem near_abs (h : |x - y| ≤ e) : x ≈≈ y ± e := by rwa [abs_sub_le_iff, sub_le_iff_le_add', sub_le_iff_le_add'] at h

theorem near_mul (c : ℝ) (h : x ≈≈ y ± e) : c * x ≈≈ c * y ± |c| * e := near_abs (by
  --> ⊢ |c * x - c * y| ≤ |c| * e
  rw [← mul_sub, abs_mul]; gcongr; /-> ⊢ |x - y| ≤ e -/ rwa [abs_sub_le_iff, sub_le_iff_le_add', sub_le_iff_le_add'])

theorem near_log (h : |x / c - y| ≤ e) (S0 : 0 < S) (hy : S⁻¹ + e ≤ y) : x ≠ 0 ∧ log x ≈≈ log c + log y ± S * e := by
  have e0 := (abs_nonneg _).trans h
  --> e0 : 0 ≤ e
  have s := inv_pos.2 S0
  --> s : 0 < S⁻¹
  replace h := near_abs h
  --> h : x / c ≤ y + e ∧ y ≤ x / c + e
  have key {x y : ℝ} (p : S⁻¹ ≤ x) (q : S⁻¹ ≤ y) (h : x ≤ y + e) : log x - log y ≤ S * e := by
    have x0 := s.trans_le p
    --> x0 : 0 < x
    have y0 := s.trans_le q
    --> y0 : 0 < y
    grw [← log_div x0.ne' y0.ne', log_le_sub_one_of_pos (by positivity), h, same_add_div y0.ne', ← q, div_inv_eq_mul]; /-> ⊢ 1 + e * S - 1 ≤ S * e -/ linr []
  have p : S⁻¹ ≤ x / c := by linr [h, hy]
  obtain ⟨a, b⟩ := div_ne_zero_iff.1 (s.trans_le p).ne'
  --> a : x ≠ 0;  b : c ≠ 0
  have q : S⁻¹ ≤ y := by linr [e0, hy]
  exact ⟨a, by linr [key p q h.1, key q p h.2, log_div a b]⟩

structure Mat where
  {ι : Type}
  [fin : Fintype ι]
  [dec : DecidableEq ι]
  M : Matrix ι ι ℝ

attribute [instance] Mat.fin Mat.dec

namespace Mat
variable (X : Mat)
def z (a b : ℕ) : ℝ := ip (X.M ^ a) (X.M ^ b)
def F (a b : ℕ) : ℝ := log (X.z a b)
abbrev pow (u : ℕ) : Mat := ⟨X.M ^ u⟩
def fn (w x y z : ℝ) : ℝ := w * X.F 1 1 + x * X.F 2 1 + y * X.F 2 2 + z * X.F 2 0
/-- Zero if and only if `M²` is proportional to `M`. -/
def Q : ℝ := X.fn 1 (-2) 1 0
def T : ℝ := X.fn 2 (-2) 0 1
/-- Twice the logarithm of the norm of the spectral projector, roughly. -/
def N : ℝ := X.fn 0 0 1 (-2)

theorem z_pow (u : ℕ) : (X.pow u).z a b = X.z (u * a) (u * b) := by simp only [z, pow_mul]
theorem z_zero : X.z a 0 = (X.M ^ a).trace := by simp [z, ip_eq_trace]

theorem cs {X : Mat} (h : X.z a b ≠ 0) : 0 < X.z a a ∧ 0 < X.z b b ∧ 2 * X.F a b ≤ X.F a a + X.F b b := by
  have k : X.z a b ^ 2 ≤ X.z a a * X.z b b := by
    simp only [z, ip_self]; /-> ⊢ ip (X.M ^ a) (X.M ^ b) ^ 2 ≤ hs2 (X.M ^ a) * hs2 (X.M ^ b) -/ grw [← sq_abs, abs_ip_le, mul_pow, hs_sq, hs_sq]
  have p := sq_pos_iff.2 h
  --> p : 0 < X.z a b ^ 2
  have q := pos_of_mul_pos_left (p.trans_le k) ((hs2_nonneg _).trans (ip_self _).ge)
  --> q : 0 < X.z a a
  have r := pos_of_mul_pos_right (p.trans_le k) q.le
  --> r : 0 < X.z b b
  exact ⟨q, r, by simpa [F, log_mul q.ne' r.ne'] using log_le_log p k⟩
end Mat

abbrev Fam := ℕ → ℕ → Mat
def dbl (A : Fam) : Fam := fun a b => (A (2 * a) (2 * b)).pow 2

def err (a b c x y z : ℝ) (i : ℕ) : ℝ := 1.042 * (a * x ^ i + b * y ^ i + c * z ^ i)

/-- Unfold the functionals, then linear arithmetic. -/
scoped macro "lin_of" "[" ts:term,* "]" : tactic => do
  let t ← ts.getElems.foldrM (fun t r => `(And.intro $t $r)) (← `(True.intro))
  `(tactic| (
    have h := $t
    simp -failIfUnchanged only [Mat.Q, Mat.T, Mat.N, Mat.fn, Mat.F, dbl, err, Mat.z_pow, Nat.reduceMul, Nat.reduceAdd,
      Nat.cast_ofNat, Nat.cast_one, Nat.cast_mul, Nat.cast_add] at h ⊢
    linr [h]))

variable {X : Mat}

/-- Leading eigenvalue `±exp ℓ`, projector of norm `exp κ`, remainder at most `r`. -/
def Good (X : Mat) (ℓ κ r : ℝ) : Prop :=
  ∃ lam v u Y y, lam ≠ 0 ∧ Split X.M lam v u Y y ∧ hs Y ≤ r ∧ log lam = ℓ ∧ vn v * vn u = exp κ

theorem Good.r0 : Good X ℓ κ r → 0 ≤ r | ⟨_, _, _, _, _, _, _, h, _⟩ => (hs_nonneg _).trans h
theorem Good.k0 : Good X ℓ κ r → 0 ≤ κ | ⟨_, _, _, _, _, _, S, _, _, k⟩ => one_le_exp_iff.1 (k ▸ S.one_le)
theorem Good.k1 (h : Good X ℓ κ r) : (exp κ)⁻¹ ^ 2 ≤ 1 := pow_le_one₀ (by positivity) (inv_le_one_of_one_le₀ (one_le_exp h.k0))
theorem Good.mono : Good X ℓ κ r → r ≤ x → Good X ℓ κ x
  | ⟨_, _, _, _, _, p, S, h, k⟩, a => ⟨_, _, _, _, _, p, S, h.trans a, k⟩

theorem Good.plain (h : Good X ℓ κ r) (ha : 2 ≤ a) (hx : r ^ a ≤ x) (S0 : 0 < S) (h1 : S⁻¹ + x ≤ 1) :
    X.z a 0 ≠ 0 ∧ X.F a 0 ≈≈ a * ℓ ± S * x := by
  have r0 := h.r0
  --> r0 : 0 ≤ r
  obtain ⟨lam, v, u, Y, y, p, S, h, rfl, -⟩ := h
  --> S0 : 0 < S✝;  h1 : S✝⁻¹ + x ≤ 1;  lam : ℝ;  v u : X.ι → ℝ;  Y : Matrix X.ι X.ι ℝ;  y : ℝ;  p : lam ≠ 0
  --> S : Split X.M lam v u Y y;  h : hs Y ≤ r
  --> ⊢ X.z a 0 ≠ 0 ∧ X.F a 0 ≤ ↑a * log lam + S✝ * x ∧ ↑a * log lam ≤ X.F a 0 + S✝ * x
  have t := (trace_pow_of_eigen S.ne S.right r0 (le_add_of_nonneg_of_le (sq_nonneg y) ((hs_le_iff r0).1 h)) ha).trans hx
  --> t : |(Y ^ a).trace - y ^ a| ≤ x
  have := @near_log (X.z a 0) 1 x (lam ^ a) _ (by
    --> ⊢ |X.z a 0 / lam ^ a - 1| ≤ x
    rw [X.z_zero, (S.pow a).trace]; exact t.trans_eq' (congrArg _ (by field))) S0 h1
  --> this : X.z a 0 ≠ 0 ∧ log (X.z a 0) ≤ log (lam ^ a) + log 1 + S✝ * x ∧ log (lam ^ a) + log 1 ≤ log (X.z a 0) + S✝ * x
  rwa [log_one, add_zero, log_pow] at this

section
variable {m : Type} [Fintype m] {M M' Y Y' : Matrix m m ℝ} {v u : m → ℝ} {lam lam' y' k : ℝ}

theorem split_coef (S : Split M lam v u Y y) (hk : vn v * vn u = k) (h : hs Y ≤ x) :
    |1 - y + v ⬝ᵥ Y *ᵥ u / k ^ 2 - 1| ≤ (1 - k⁻¹ ^ 2) * x := by
  have p := vn_pos S.ne
  --> p : 0 < vn v
  have q := vn_pos S.transpose.ne
  --> q : 0 < vn u
  subst hk
  --> ⊢ |1 - y + v ⬝ᵥ Y *ᵥ u / (vn v * vn u) ^ 2 - 1| ≤ (1 - (vn v * vn u)⁻¹ ^ 2) * x
  have k := sub_nonneg.2 (pow_le_one₀ (n := 2) (by positivity) (inv_le_one_of_one_le₀ S.one_le))
  --> k : 0 ≤ 1 - (vn v * vn u)⁻¹ ^ 2
  refine le_of_eq_of_le (congrArg _ ?_) (abs_ip_le' (A := (vn v * vn u)⁻¹ ^ 2 • vecMulVec (v - (vn u ^ 2)⁻¹ • u) (u - (vn v ^ 2)⁻¹ • v) -
    (1 - (vn v * vn u)⁻¹ ^ 2) ^ 2 • (vn v ^ 2)⁻¹ • vecMulVec v v) ((hs_le_iff k).2 (le_of_eq_of_le ((ip_self _).symm.trans ?_)
    (sub_le_self _ (mul_nonneg (pow_nonneg k 3) (sq_nonneg (vn v * vn u)⁻¹))))) h) <;>
  simp only [ip_sub_left, ip_smul_left, ip_vecMulVec, sub_mulVec, smul_mulVec, vecMulVec_mulVec', mulVec_sub, mulVec_smul, S.right,
    sub_dotProduct, dotProduct_sub, smul_dotProduct, dotProduct_smul, dotProduct_mulVec u, S.left, S.dot, S.transpose.dot,
    smul_eq_mul, ← vn_sq u, ← vn_sq v] <;> field

theorem hs2_perp (h : hs Y = k) (k0 : k ≠ 0) (M) : hs2 (M - (ip Y M / k ^ 2) • Y) = hs2 M - (ip Y M / k) ^ 2 := by
  rw [hs2_sub, ip_smul_right, hs2_smul, ← hs_sq Y, h, ip_comm Y]; /-> ⊢ hs2 M - 2 * (ip M Y / k ^ 2 * ip M Y) + (ip M Y / k ^ 2) ^ 2 * k ^ 2 = hs2 M - (ip M Y / k) ^ 2 -/ field

theorem hs_perp (h : hs Y = k) (k0 : k ≠ 0) (M) : hs (M - (ip Y M / k ^ 2) • Y) ≤ hs M :=
  sqrt_le_sqrt ((hs2_perp h k0 M).trans_le (sub_le_self _ (sq_nonneg _)))

theorem angle (h : (1 - d ^ 2) * (hs2 M * hs2 Y) ≤ ip Y M ^ 2) (d0 : 0 ≤ d) (k0 : hs Y ≠ 0) :
    hs (M - (ip Y M / hs Y ^ 2) • Y) ≤ hs M * d := by
  grw [hs_le_iff (by positivity), hs2_perp rfl k0, div_pow, ← h, ← hs_sq, ← hs_sq]; /-> ⊢ hs M ^ 2 - (1 - d ^ 2) * (hs M ^ 2 * hs Y ^ 2) / hs Y ^ 2 ≤ (hs M * d) ^ 2 -/ exact le_of_eq (by field)

theorem split_sharp [DecidableEq m] (S : Split M lam v u Y y) (p : lam ≠ 0) (hY : hs Y ≤ 0.14) (hk : vn v * vn u = k) (d0 : 0 ≤ d)
    (h : (1 - d ^ 2) * (hs2 M * hs2 (M ^ 2)) ≤ ip (M ^ 2) M ^ 2) :
    ∃ Y y, Split M lam v u Y y ∧ hs Y ≤ 0.14 ∧ hs Y * (1 - 2 * hs Y - 0.3 * hs Y ^ 2) ≤ k * d := by
  have k1 := hk ▸ S.one_le
  --> k1 : 1 ≤ k
  have k0 := one_pos.trans_le k1
  --> k0 : 0 < k
  rw [← hs_vecMulVec] at hk
  --> hk : hs (vecMulVec v u) = k
  obtain ⟨Y, y, S, hY, o⟩ : ∃ Y y, Split M lam v u Y y ∧ hs Y ≤ 0.14 ∧ ip (vecMulVec v u) Y = 0 :=
    ⟨_, y - ip (vecMulVec v u) Y / k ^ 2, ⟨by rw [S.eq]; module, S.dot, by simp [sub_mulVec, smul_mulVec, vecMulVec_mulVec', S.dot,
      S.right, sub_smul], by simp [vecMul_sub, vecMul_smul, vecMul_vecMulVec, S.dot, S.left, sub_smul]⟩, (hs_perp hk k0.ne' Y).trans hY,
      by rw [ip_sub_right, ip_smul_right, ip_self, ← hs_sq, hk]; /-> ⊢ ip (vecMulVec v u) Y - ip (vecMulVec v u) Y / k ^ 2 * k ^ 2 = 0 -/ field⟩
  refine ⟨Y, y, S, hY, ?_⟩
  --> ⊢ hs Y * (1 - 2 * hs Y - 0.3 * hs Y ^ 2) ≤ k * d
  obtain ⟨M, rfl, T⟩ : ∃ N, M = lam • N ∧ Split N 1 v u Y y := ⟨_, S.eq, {S with eq := (one_smul ..).symm}⟩
  simp only [smul_pow, hs2_smul, ip_smul_left, ip_smul_right] at h
  --> h : (1 - d ^ 2) * (lam ^ 2 * hs2 M * ((lam ^ 2) ^ 2 * hs2 (M ^ 2))) ≤ (lam * (lam ^ 2 * ip (M ^ 2) M)) ^ 2
  obtain z | r0 := (hs_nonneg Y).eq_or_lt
  --> z : 0 = hs Y
  · rw [← z, zero_mul]; /-> ⊢ 0 ≤ k * d -/ positivity
  --> r0 : 0 < hs Y
  have r (i : ℕ) : 0 ≤ hs Y ^ i * hs Y ∧ hs Y ^ i * hs Y ≤ hs Y ^ i * 0.14 := ⟨by positivity, by gcongr⟩
  have r1 : 0 < 1 - hs Y := by linr [hY]
  have r2 : 0 < 1 - 2 * hs Y ^ 2 := by linr [hY, r 1]
  have y2 := hs_pow_le (j := 2) (le_refl (hs Y)) one_le_two
  --> y2 : hs (Y ^ 2) ≤ hs Y ^ 2
  have e1 := T.eq
  --> e1 : M = 1 • ((1 - y) • vecMulVec v u + Y)
  have e2 := (T.pow 2).eq
  --> e2 : M ^ 2 = 1 ^ 2 • ((1 - y ^ 2) • vecMulVec v u + Y ^ 2)
  simp only [one_pow, one_smul] at e1 e2
  --> e1 : M = (1 - y) • vecMulVec v u + Y;  e2 : M ^ 2 = (1 - y ^ 2) • vecMulVec v u + Y ^ 2
  have a : hs M * (1 - hs Y) ≤ k := le_of_sq_le_sq (by
    --> ⊢ (hs M * (1 - hs Y)) ^ 2 ≤ k ^ 2
    grw [mul_pow, hs_sq, e1, hs2_add, ip_smul_left, o, ← hs_sq, ← hs_sq, hs_smul, hk, abs_sub, abs_one, S.abs_y,
      le_mul_of_one_le_right (sq_nonneg (hs Y)) (one_le_pow₀ k1 (n := 2))]
    --> ⊢ (((1 + hs Y) * k) ^ 2 + 2 * ((1 - y) * 0) + hs Y ^ 2 * k ^ 2) * (1 - hs Y) ^ 2 ≤ k ^ 2
    linr [mul_nonneg (sq_nonneg (k * hs Y)) r2.le, mul_nonneg (sq_nonneg k) (r 2).1]) k0.le
  have b : k * (1 - 2 * hs Y ^ 2) ≤ hs (M ^ 2) := by
    have := hs_sub_le (M ^ 2) (Y ^ 2)
    --> this : hs (M ^ 2 - Y ^ 2) ≤ hs (M ^ 2) + hs (Y ^ 2)
    grw [sub_eq_of_eq_add e2, hs_smul, hk, ← le_abs_self, le_of_abs_le (S.pow 2).abs_y, y2] at this
    --> this : (1 - hs Y ^ 2) * k ≤ hs (M ^ 2) + hs Y ^ 2
    linr [this, y2, le_mul_of_one_le_right (sq_nonneg (hs Y)) k1]
  have b0 := (mul_pos k0 r2).trans_le b
  --> b0 : 0 < hs (M ^ 2)
  have c := le_of_abs_le (abs_ip_le' (angle (M := M) (le_of_mul_le_mul_left (a := (lam ^ 3) ^ 2) (by linr [h]) (by positivity)) d0 b0.ne')
    (le_refl (hs Y)))
  --> c : ip (M - (ip (M ^ 2) M / hs (M ^ 2) ^ 2) • M ^ 2) Y ≤ hs M * d * hs Y
  have f : |ip (M ^ 2) M / hs (M ^ 2) ^ 2 * (1 - hs Y)| ≤ 1 + 0.3 * hs Y := by
    grw [abs_mul, abs_div, abs_sq, abs_of_pos r1, abs_ip_le, sq (hs _), mul_div_mul_left _ _ b0.ne', div_mul_eq_mul_div, a, ← b,
      div_mul_cancel_left₀ k0.ne', inv_le_iff_one_le_mul₀ r2]
    --> ⊢ 1 ≤ (1 + 0.3 * hs Y) * (1 - 2 * hs Y ^ 2)
    linr [r 1, r 2]
  rw [ip_sub_left, ip_smul_left] at c
  --> c : ip M Y - ip (M ^ 2) M / hs (M ^ 2) ^ 2 * ip (M ^ 2) Y ≤ hs M * d * hs Y
  generalize _ / hs (M ^ 2) ^ 2 = w at c f
  --> w : ℝ;  c : ip M Y - w * ip (M ^ 2) Y ≤ hs M * d * hs Y;  f : |w * (1 - hs Y)| ≤ 1 + 0.3 * hs Y
  rw [congrArg (ip · Y) e1, e2] at c
  --> c : ip ((1 - y) • vecMulVec v u + Y) Y - w * ip ((1 - y ^ 2) • vecMulVec v u + Y ^ 2) Y ≤ hs M * d * hs Y
  simp only [ip_add_left, ip_smul_left, o, ip_self, ← hs_sq] at c
  --> c : (1 - y) * 0 + hs Y ^ 2 - w * ((1 - y ^ 2) * 0 + ip (Y ^ 2) Y) ≤ hs M * d * hs Y
  refine le_of_mul_le_mul_left ?_ r0
  --> ⊢ hs Y * (hs Y * (1 - 2 * hs Y - 0.3 * hs Y ^ 2)) ≤ hs Y * (k * d)
  linr [mul_le_mul_of_nonneg_left c r1.le, mul_le_mul_of_nonneg_left a (mul_nonneg d0 r0.le),
    le_of_abs_le ((abs_mul _ _).trans_le (mul_le_mul f (abs_ip_le' y2 (le_refl (hs Y))) (abs_nonneg _) (by positivity)))]

theorem split_ip (S : Split M lam v u Y y) (S' : Split M' lam' v u Y' y') (hk : vn v * vn u = k) (p : lam ≠ 0)
    (p' : lam' ≠ 0) (h : hs Y ≤ x) (h' : hs Y' ≤ e) : |ip M M' / (lam * lam' * k ^ 2) -
      (1 - y + v ⬝ᵥ Y *ᵥ u / k ^ 2) * (1 - y' + v ⬝ᵥ Y' *ᵥ u / k ^ 2)| ≤ k⁻¹ ^ 2 * (x * e) := by
  have k1 := hk ▸ S.one_le
  --> k1 : 1 ≤ k
  rw [← hs_vecMulVec] at hk
  --> hk : hs (vecMulVec v u) = k
  rw [S.eq, S'.eq, ← ip_vecMulVec, ← ip_vecMulVec]
  --> ⊢ |ip (lam • ((1 - y) • vecMulVec v u + Y)) (lam' • ((1 - y') • vecMulVec v u + Y')) / (lam * lam' * k ^ 2) - (1 - y + ip (vecMulVec v u) Y / k ^ 2) * (1 - y' + ip (vecMulVec v u) Y' / k ^ 2)| ≤ k⁻¹ ^ 2 * (x * e)
  generalize vecMulVec v u = P at hk
  --> P : Matrix m m ℝ;  hk : hs P = k
  --> ⊢ |ip (lam • ((1 - y) • P + Y)) (lam' • ((1 - y') • P + Y')) / (lam * lam' * k ^ 2) - (1 - y + ip P Y / k ^ 2) * (1 - y' + ip P Y' / k ^ 2)| ≤ k⁻¹ ^ 2 * (x * e)
  grw [← abs_ip_le' ((hs_perp hk (by positivity) Y).trans h) h', ← abs_sq k⁻¹, ← abs_mul]
  --> ⊢ … ≤ |k⁻¹ ^ 2 * ip (Y - (ip P Y / k ^ 2) • P) Y'|
  simp only [ip_smul_left, ip_smul_right, ip_add_left, ip_add_right, ip_sub_left, ip_self, ← hs_sq, hk, ip_comm Y P]
  --> ⊢ |lam' * ((1 - y') * (lam * ((1 - y) * k ^ 2 + ip P Y)) + lam * ((1 - y) * ip P Y' + ip Y Y')) / (lam * lam' * k ^ 2) - …| ≤ |k⁻¹ ^ 2 * (ip Y Y' - ip P Y / k ^ 2 * ip P Y')|
  exact le_of_eq (congrArg _ (by field))
end

structure Mod (G : ℕ → ℕ → ℝ) (n : ℕ) (g e : ℕ → ℝ) (c ℓ κ : ℝ) (φ : ℕ → ℝ) : Prop where
  lin (a i : ℕ) (h : n ≤ i ∧ i ≤ a := by omega) : φ a ≈≈ a * ℓ + κ ± g i
  plain (a i : ℕ) (h : n ≤ i ∧ i ≤ a ∧ 2 ≤ a := by omega) : G a 0 ≈≈ a * ℓ ± e i
  fold (a b i : ℕ) (h : n ≤ a ∧ n ≤ b ∧ i ≤ a + b := by omega) : G a b ≈≈ φ a + φ b ± c * e i

abbrev Tiny (x γ S : ℝ) : Prop := 0 < S ∧ S⁻¹ + x ≤ 1 ∧ S⁻¹ + 2 * γ * x + x * x ≤ 1

theorem small_pow (r0 : 0 ≤ r) (h : Tiny (r ^ n) γ S) : 0 < n ∧ ∀ {i a : ℕ}, i ≤ a → r ^ a ≤ r ^ i :=
  have h : r ^ n < 1 := by linr [h, inv_pos.2 h.1]
  have n0 : n ≠ 0 := by rintro rfl; /-> h✝ : Tiny (r ^ 0) γ S;  h : r ^ 0 < 1  ⊢ False -/ norm_num at h
  ⟨by omega, pow_le_pow_of_le_one r0 ((pow_le_one_iff_of_nonneg r0 n0).1 h.le)⟩

theorem Tiny.mono (h : Tiny y γ S) (x0 : 0 ≤ x) (g0 : 0 ≤ γ) (k : x ≤ y) (g : c ≤ γ) : Tiny x c S :=
  have := x0.trans k; ⟨h.1, h.2.1.trans' (by gcongr), h.2.2.trans' (by gcongr)⟩

theorem Good.mod (h : Good X ℓ κ r) {s : ℝ} (hr : Tiny (r ^ n) γ s) (hγ : 1 ≤ γ ∨ 2 * κ ≤ γ)
    (hc : (exp κ)⁻¹ ^ 2 ≤ c) : (∀ a b, n ≤ a → n ≤ b ∨ 2 ≤ a ∧ b = 0 → X.z a b ≠ 0) ∧
      ∃ φ, Mod X.F n (s * γ * r ^ ·) (s * r ^ ·) c ℓ κ φ := by
  have r0 := h.r0
  --> r0 : 0 ≤ r
  obtain ⟨n0, m⟩ := small_pow r0 hr
  --> n0 : 0 < n;  m : ∀ {i a : ℕ}, i ≤ a → r ^ a ≤ r ^ i
  obtain ⟨s0, s1, s2⟩ := hr
  --> s0 : 0 < s;  s1 : s⁻¹ + r ^ n ≤ 1;  s2 : s⁻¹ + 2 * γ * r ^ n + r ^ n * r ^ n ≤ 1
  have k1 := h.k1
  --> k1 : (rexp κ)⁻¹ ^ 2 ≤ 1
  have k3 : 1 - (exp κ)⁻¹ ^ 2 ≤ γ := by
    have := add_one_le_exp (-κ + -κ)
    --> this : -κ + -κ + 1 ≤ rexp (-κ + -κ)
    rw [exp_add, exp_neg] at this
    --> this : -κ + -κ + 1 ≤ (rexp κ)⁻¹ * (rexp κ)⁻¹
    rcases hγ with g | g <;> linr [g, sq_nonneg (exp κ)⁻¹, this]
  have g0 := (sub_nonneg.2 k1).trans k3
  --> g0 : 0 ≤ γ
  have s3 : s⁻¹ + γ * r ^ n ≤ 1 := by linr [s2, sq_nonneg (r ^ n), mul_nonneg g0 (pow_nonneg r0 n)]
  have s4 : 0 < 1 - γ * r ^ n := by linr [s3, inv_pos.2 s0]
  have ⟨lam, v, u, Y, y, p, S, hY, l, k⟩ := h
  --> lam : ℝ;  v u : X.ι → ℝ;  Y : Matrix X.ι X.ι ℝ;  y : ℝ;  p : lam ≠ 0;  S : Split X.M lam v u Y y
  --> hY : hs Y ≤ r;  l : log lam = ℓ;  k : vn v * vn u = rexp κ
  let E (a : ℕ) := 1 - y ^ a + v ⬝ᵥ (Y ^ a) *ᵥ u / exp κ ^ 2
  have e1 {a i} (hi : n ≤ i) (ha : i ≤ a) : |E a - 1| ≤ γ * r ^ i := by grw [split_coef (S.pow a) k (hs_pow_le hY (by omega)), k3, m ha]
  have e3 {a} (ha : n ≤ a) : 1 - γ * r ^ n ≤ E a := by linr [near_abs (e1 le_rfl ha)]
  have f {a b} (ha : n ≤ a) (hb : n ≤ b) := near_log (y := E a * E b) (split_ip (S.pow a) (S.pow b) k
    (pow_ne_zero _ p) (pow_ne_zero _ p) (hs_pow_le hY (by omega)) (hs_pow_le hY (by omega))) s0 (by
      --> a b : ℕ;  ha : n ≤ a;  hb : n ≤ b  ⊢ s⁻¹ + (rexp κ)⁻¹ ^ 2 * (r ^ a * r ^ b) ≤ E a * E b
      have := s4.trans_le (e3 hb)
      --> this : 0 < E b
      grw [k1, m ha, m hb, ← e3 ha, ← e3 hb]; /-> ⊢ s⁻¹ + 1 * (r ^ n * r ^ n) ≤ (1 - γ * r ^ n) * (1 - γ * r ^ n) -/ linr [s2, sq_nonneg (γ * r ^ n)])
  --> f : ∀ {a b : ℕ}, n ≤ a → n ≤ b → ip (X.M ^ a) (X.M ^ b) ≠ 0 ∧ log (ip (X.M ^ a) (X.M ^ b)) ≤ log (lam ^ a * lam ^ b * rexp κ ^ 2) + log (E a * E b) + s * ((rexp κ)⁻¹ ^ 2 * (r ^ a * r ^ b)) ∧ log (lam ^ a * lam ^ b * rexp κ ^ 2) + log (E a * E b) ≤ log (ip (X.M ^ a) (X.M ^ b)) + s * ((rexp κ)⁻¹ ^ 2 * (r ^ a * r ^ b))
  clear_value E
  refine ⟨fun a b ha hb => hb.elim (fun hb => (f ha hb).1) fun hb => hb.2 ▸ (h.plain hb.1 (m ha) s0 s1).1,
    fun a => a * ℓ + κ + log (E a), fun a i ⟨hi, ha⟩ => ?_,
    fun a i ⟨hi, ha, a2⟩ => (h.plain a2 (m ha) s0 (by grw [m hi, s1])).2, fun a b i ⟨ha, hb, hi⟩ => ?_⟩
  --> a i : ℕ;  x✝ : n ≤ i ∧ i ≤ a;  hi : n ≤ i;  ha : i ≤ a
  --> ⊢ ↑a * ℓ + κ + log (E a) ≤ ↑a * ℓ + κ + s * γ * r ^ i ∧ ↑a * ℓ + κ ≤ ↑a * ℓ + κ + log (E a) + s * γ * r ^ i
  · have x := near_log ((div_one (E a)).symm ▸ e1 hi ha) s0 (by grw [m hi, s3])
    --> x : E a ≠ 0 ∧ log (E a) ≤ log 1 + log 1 + s * (γ * r ^ i) ∧ log 1 + log 1 ≤ log (E a) + s * (γ * r ^ i)
    rw [log_one] at x
    --> x : E a ≠ 0 ∧ log (E a) ≤ 0 + 0 + s * (γ * r ^ i) ∧ 0 + 0 ≤ log (E a) + s * (γ * r ^ i)
    linr [x]
  --> a b i : ℕ;  x✝ : n ≤ a ∧ n ≤ b ∧ i ≤ a + b;  ha : n ≤ a;  hb : n ≤ b;  hi : i ≤ a + b
  --> ⊢ X.F a b ≤ ↑a * ℓ + κ + log (E a) + (↑b * ℓ + κ + log (E b)) + c * (s * r ^ i) ∧ ↑a * ℓ + κ + log (E a) + (↑b * ℓ + κ + log (E b)) ≤ X.F a b + c * (s * r ^ i)
  · have x := f ha hb
    --> x : ip (X.M ^ a) (X.M ^ b) ≠ 0 ∧ log (ip (X.M ^ a) (X.M ^ b)) ≤ log (lam ^ a * lam ^ b * rexp κ ^ 2) + log (E a * E b) + s * ((rexp κ)⁻¹ ^ 2 * (r ^ a * r ^ b)) ∧ log (lam ^ a * lam ^ b * rexp κ ^ 2) + log (E a * E b) ≤ log (ip (X.M ^ a) (X.M ^ b)) + s * ((rexp κ)⁻¹ ^ 2 * (r ^ a * r ^ b))
    have z := mul_le_mul_of_nonneg hc (m hi) (by positivity) (by positivity)
    --> z : (rexp κ)⁻¹ ^ 2 * r ^ (a + b) ≤ c * r ^ i
    have := s4.trans_le (e3 ha)
    --> this : 0 < E a
    have := s4.trans_le (e3 hb)
    --> this : 0 < E b
    simp (disch := positivity) only [log_mul, log_pow, log_exp, l, ← pow_add r] at x
    --> x : ip (X.M ^ a) (X.M ^ b) ≠ 0 ∧ log (ip (X.M ^ a) (X.M ^ b)) ≤ ↑a * ℓ + ↑b * ℓ + ↑2 * κ + (log (E a) + log (E b)) + s * ((rexp κ)⁻¹ ^ 2 * r ^ (a + b)) ∧ ↑a * ℓ + ↑b * ℓ + ↑2 * κ + (log (E a) + log (E b)) ≤ log (ip (X.M ^ a) (X.M ^ b)) + s * ((rexp κ)⁻¹ ^ 2 * r ^ (a + b))
    unfold Mat.F Mat.z
    --> ⊢ log (ip (X.M ^ a) (X.M ^ b)) ≤ … ∧ … ≤ log (ip (X.M ^ a) (X.M ^ b)) + c * (s * r ^ i)
    linr [x, mul_le_mul_of_nonneg_left z s0.le]

theorem pow_two_le (r0 : 0 ≤ r) (hr : r ^ 2 ≤ 1 / 24) (c0 : 0 ≤ c) (i : ℕ) :
    0 ≤ c * r ^ i * r ^ 2 ∧ c * r ^ i * r ^ 2 ≤ c * r ^ i * (1 / 24) := ⟨by positivity, by gcongr⟩

theorem Good.Q_le (h : Good X ℓ κ r) (hr : r ^ 2 ≤ 1 / 24) : (X.pow 2).Q ≤ (1 + 4.6 * r ^ 2) * ((exp κ)⁻¹ ^ 2 * r ^ 4) := by
  have p := pow_two_le h.r0 hr zero_le_one
  --> p : ∀ (i : ℕ), 0 ≤ 1 * r ^ i * r ^ 2 ∧ 1 * r ^ i * r ^ 2 ≤ 1 * r ^ i * (1 / 24)
  have s : (1 + 2.25 * r ^ 2)⁻¹ ≤ 1 - 2 * r ^ 2 - r ^ 4 := (inv_le_iff_one_le_mul₀ (by positivity)).2 (by linr [p 2, p 4])
  obtain ⟨-, φ, m⟩ := h.mod (n := 2) (s := 1 + 2.25 * r ^ 2) (by linr [s, p 2]) (.inl le_rfl) le_rfl
  --> φ : ℕ → ℝ
  --> m : Mod X.F 2 (fun x => (1 + 2.25 * r ^ 2) * 1 * r ^ x) (fun x => (1 + 2.25 * r ^ 2) * r ^ x) ((rexp κ)⁻¹ ^ 2) ℓ κ φ
  grw [← show (1 + 2.25 * r ^ 2) * (1 + r ^ 2) ^ 2 ≤ 1 + 4.6 * r ^ 2 by linr [p 2, p 4]]
  --> ⊢ (X.pow 2).Q ≤ (1 + 2.25 * r ^ 2) * (1 + r ^ 2) ^ 2 * ((rexp κ)⁻¹ ^ 2 * r ^ 4)
  lin_of [m.fold 2 2 4, m.fold 4 2 6, m.fold 4 4 8]

def Pre (X : Mat) (q s κ : ℝ) : Prop := (X.z 2 1 ≠ 0 ∧ X.z 2 0 ≠ 0) ∧ X.Q ≤ q ∧ |X.T| ≤ s ∧ X.N ≤ 2 * κ

theorem Pre.mono {q s q' s' κ' : ℝ} (h : Pre X q s κ) (a : q ≤ q') (b : s ≤ s') (c : κ ≤ κ') : Pre X q' s' κ' :=
  ⟨h.1, h.2.1.trans a, h.2.2.1.trans b, by grw [h.2.2.2, c]⟩

/-- Four moments certify a gap. -/
theorem Pre.good (h : Pre X (d ^ 2) 0.2 κ) (d0 : 0 ≤ d) (he : d * exp κ ≤ 0.085) :
    ∃ ℓ k r, Good X ℓ k r ∧ r ≤ 0.14 ∧ r * (1 - 2 * r - 0.3 * r ^ 2) ≤ exp k * d := by
  obtain ⟨⟨n1, n0⟩, q, t, n⟩ := h
  --> n1 : X.z 2 1 ≠ 0;  n0 : X.z 2 0 ≠ 0;  q : X.Q ≤ d ^ 2;  t : |X.T| ≤ 0.2;  n : X.N ≤ 2 * κ
  obtain ⟨p2, p1, -⟩ := X.cs n1
  --> p2 : 0 < X.z 2 2;  p1 : 0 < X.z 1 1
  have n2 := div_ne_zero n1 p1.ne'
  --> n2 : X.z 2 1 / X.z 1 1 ≠ 0
  have n3 := pow_ne_zero 2 (inv_ne_zero n2)
  --> n3 : (X.z 2 1 / X.z 1 1)⁻¹ ^ 2 ≠ 0
  have g : (1 - d ^ 2) * (X.z 1 1 * X.z 2 2) ≤ X.z 2 1 ^ 2 := (le_div_iff₀ (by positivity)).1 <| by
    --> ⊢ 1 - d ^ 2 ≤ X.z 2 1 ^ 2 / (X.z 1 1 * X.z 2 2)
    have := log_le_sub_one_of_pos (x := X.z 2 1 ^ 2 / (X.z 1 1 * X.z 2 2)) (by positivity)
    --> this : log (X.z 2 1 ^ 2 / (X.z 1 1 * X.z 2 2)) ≤ X.z 2 1 ^ 2 / (X.z 1 1 * X.z 2 2) - 1
    simp (disch := positivity) only [log_mul, log_div, log_pow] at this
    --> this : ↑2 * log (X.z 2 1) - (log (X.z 1 1) + log (X.z 2 2)) ≤ X.z 2 1 ^ 2 / (X.z 1 1 * X.z 2 2) - 1
    lin_of [q, this]
  have ex : exp 0.2 ≤ 1.25 := (exp_bound_div_one_sub_of_interval (by norm_num) (by norm_num)).trans (by norm_num)
  obtain ⟨M, hM⟩ : ∃ M, M = (X.z 2 1 / X.z 1 1)⁻¹ • X.M := ⟨_, rfl⟩
  have m : M * M = (X.z 2 1 / X.z 1 1)⁻¹ ^ 2 • X.M ^ 2 := by rw [← sq, hM, smul_pow]
  have a : hs (M * M) ^ 2 = ((X.z 2 1 / X.z 1 1)⁻¹ ^ 2) ^ 2 * X.z 2 2 := by
    rw [hs_sq, m, hs2_smul, ← ip_self]; /-> ⊢ ((X.z 2 1 / X.z 1 1)⁻¹ ^ 2) ^ 2 * ip (X.M ^ 2) (X.M ^ 2) = ((X.z 2 1 / X.z 1 1)⁻¹ ^ 2) ^ 2 * X.z 2 2 -/ rfl
  have b : hs (M * M - M) ≤ hs (M * M) * d := by
    grw [hs_le_iff (by positivity), mul_pow, ← sub_le_comm.1 ((le_div_iff₀ (by positivity)).2 g), hs2_sub,
      ← hs_sq, a, m, hM, ip_smul_left, ip_smul_right, hs2_smul, show ip _ _ = X.z 2 1 by simp [Mat.z],
      show hs2 _ = X.z 1 1 by simp [Mat.z, ip_self]]
    --> ⊢ ((X.z 2 1 / X.z 1 1)⁻¹ ^ 2) ^ 2 * X.z 2 2 - 2 * ((X.z 2 1 / X.z 1 1)⁻¹ ^ 2 * ((X.z 2 1 / X.z 1 1)⁻¹ * X.z 2 1)) + (X.z 2 1 / X.z 1 1)⁻¹ ^ 2 * X.z 1 1 ≤ ((X.z 2 1 / X.z 1 1)⁻¹ ^ 2) ^ 2 * X.z 2 2 * (1 - X.z 2 1 ^ 2 / (X.z 1 1 * X.z 2 2))
    exact le_of_eq (by field)
  have c : hs (M * M - M) ≤ 0.107 := by
    replace a := congrArg log a
    --> a : log (hs (M * M) ^ 2) = log (((X.z 2 1 / X.z 1 1)⁻¹ ^ 2) ^ 2 * X.z 2 2)
    simp [log_mul, log_div, n1, p1.ne', p2.ne'] at a
    --> a : 2 * log (hs (M * M)) = 2 * (2 * (log (X.z 1 1) - log (X.z 2 1))) + log (X.z 2 2)
    grw [b, le_exp_of_log_le (x := hs (M * M)) (y := 0.2 + κ) (by lin_of [a, n, le_of_abs_le t]), exp_add, ex]
    --> ⊢ 1.25 * rexp κ * d ≤ 0.107
    linr [he]
  have f : |(M * M).trace| = exp X.T := by
    rw [m, trace_smul, ← X.z_zero, smul_eq_mul, ← exp_log_eq_abs (mul_ne_zero n3 n0), exp_eq_exp,
      log_mul n3 n0, log_pow, log_inv, log_div n1 p1.ne']
    --> ⊢ ↑2 * -(log (X.z 2 1) - log (X.z 1 1)) + log (X.z 2 0) = X.T
    lin_of []
  obtain ⟨lam, v, u, Y, y, p, S, k, -⟩ := split_of_idem (c.trans (by norm_num)) le_rfl (by linr [f, add_one_le_exp X.T, abs_le.1 t])
    (by grw [f, le_of_abs_le t, ex]; /-> ⊢ 1.25 ≤ 1.45 -/ norm_num)
  --> lam : ℝ;  v u : X.ι → ℝ;  Y : Matrix X.ι X.ι ℝ;  y : ℝ;  p : lam ≠ 0;  S : Split M lam v u Y y
  --> k : hs Y * (1 - 1 / 8) * (1 - 1 / 8) ≤ hs (M * M - M)
  have l := (exp_log (one_pos.trans_le S.one_le)).symm
  --> l : vn v * vn u = rexp (log (vn v * vn u))
  obtain ⟨Y, y, S, k⟩ := split_sharp ((hM ▸ S).of_inv_smul n2) (mul_ne_zero n2 p) (by linr [k, c]) l d0 (by simpa [Mat.z, ip_self] using g)
  --> S✝ : Split M lam v u Y✝ y✝;  k✝ : hs Y✝ * (1 - 1 / 8) * (1 - 1 / 8) ≤ hs (M * M - M)
  --> S : Split X.M (X.z 2 1 / X.z 1 1 * lam) v u Y y
  --> k : hs Y ≤ 0.14 ∧ hs Y * (1 - 2 * hs Y - 0.3 * hs Y ^ 2) ≤ rexp (log (vn v * vn u)) * d
  exact ⟨_, _, _, ⟨_, v, u, Y, y, mul_ne_zero n2 p, S, le_rfl, rfl, l⟩, k⟩

def Post (X : Mat) (r q κ : ℝ) : Prop := (∃ ℓ, ∃ k ≤ κ, Good X ℓ k r) ∧ (X.pow 2).Q ≤ q

theorem Post.mono {q q' κ' : ℝ} : Post X r q κ → r ≤ x → q ≤ q' → κ ≤ κ' → Post X x q' κ'
  | ⟨⟨ℓ, k, h, G⟩, q⟩, a, b, c => ⟨⟨ℓ, k, h.trans c, G.mono a⟩, q.trans b⟩

theorem Pre.post (h : Pre X (d ^ 2) 0.2 κ) (d0 : 0 ≤ d) (y0 : 0 ≤ y) (e1 : e ≤ 0.1) (hy : d ≤ y * (1 - 2 * e - 2.7 * e ^ 2))
    (hK : exp κ ≤ K) (he : y * K ≤ e) : Post X (y * K) ((y * (y * K)) ^ 2) (κ + 2.1 * (y * K) ^ 2) := by
  have K0 := (exp_pos κ).trans_le hK
  --> K0 : 0 < K
  have x0 := mul_nonneg y0 K0.le
  --> x0 : 0 ≤ y * K
  replace hy : d ≤ y * (1 - 2 * (y * K) - 2.7 * (y * K) ^ 2) := hy.trans (by gcongr)
  replace hK := (mul_le_mul_of_nonneg hy hK d0 K0.le).trans_eq (mul_right_comm ..)
  --> hK : d * rexp κ ≤ y * K * (1 - 2 * (y * K) - 2.7 * (y * K) ^ 2)
  replace he := he.trans e1
  --> he : y * K ≤ 0.1
  generalize y * K = x at hy hK he x0
  --> x : ℝ;  hy : d ≤ y * (1 - 2 * x - 2.7 * x ^ 2);  hK : d * rexp κ ≤ x * (1 - 2 * x - 2.7 * x ^ 2)
  --> he : x ≤ 0.1;  x0 : 0 ≤ x  ⊢ Post X x ((y * x) ^ 2) (κ + 2.1 * x ^ 2)
  have p {r} (a : 0 ≤ r) (b : r ≤ (0.14 : ℝ)) (i : ℕ) : 0 ≤ r ^ i * r ∧ r ^ i * r ≤ r ^ i * 0.14 := ⟨by positivity, by gcongr⟩
  have q := p x0 (by linr [he])
  --> q : ∀ (i : ℕ), 0 ≤ x ^ i * x ∧ x ^ i * x ≤ x ^ i * 0.14
  obtain ⟨ℓ, k, r, G, r1, g⟩ := h.good d0 (by linr [hK, he, q 2, sq_nonneg (x - 0.1)])
  --> ℓ k r : ℝ;  G : Good X ℓ k r;  r1 : r ≤ 0.14;  g : r * (1 - 2 * r - 0.3 * r ^ 2) ≤ rexp k * d
  have r0 := G.r0
  --> r0 : 0 ≤ r
  replace p := p r0 r1
  --> p : ∀ (i : ℕ), 0 ≤ r ^ i * r ∧ r ^ i * r ≤ r ^ i * 0.14
  obtain ⟨-, φ, m⟩ := G.mod (n := 2) (s := 1.042) (by linr [p 0, p 1, p 2, p 3]) (.inl le_rfl) G.k1
  --> φ : ℕ → ℝ;  m : Mod X.F 2 (fun x => 1.042 * 1 * r ^ x) (fun x => 1.042 * r ^ x) 1 ℓ k φ
  have a : k ≤ κ + 2.1 * r ^ 2 := by lin_of [h.2.2.2, m.fold 2 2 4, m.lin 2 2, m.plain 2 2, p 2, p 3]
  have b : r ≤ x := by
    grw [← sub_le_iff_le_add.2 a, sub_eq_neg_add k, exp_add, ← add_one_le_exp (-_)] at hK
    --> hK : d * ((-(2.1 * r ^ 2) + 1) * rexp k) ≤ x * (1 - 2 * x - 2.7 * x ^ 2)
    refine le_of_mul_le_mul_right (a := 1 - 2 * (r + x) - 2.7 * (r * r + r * x + x * x)) ?_ (by linr [p 0, p 1, q 0, q 1, sq_nonneg (r - x)])
    --> ⊢ r * (1 - 2 * (r + x) - 2.7 * (r * r + r * x + x * x)) ≤ x * (1 - 2 * (r + x) - 2.7 * (r * r + r * x + x * x))
    linr [hK, p 2, p 3, p 4, mul_le_mul_of_nonneg_left (a := 1 - 2.1 * r ^ 2) g (by linr [p 0, p 1])]
  refine ⟨⟨ℓ, k, a.trans (by gcongr), G.mono b⟩, (G.Q_le (by linr [p 0, p 1])).trans ?_⟩
  --> ⊢ (1 + 4.6 * r ^ 2) * ((rexp k)⁻¹ ^ 2 * r ^ 4) ≤ (y * x) ^ 2
  have c : (1 + 2.3 * r ^ 2) * r / exp k ≤ y := by
    rw [div_le_iff₀' (exp_pos k)]
    --> ⊢ (1 + 2.3 * r ^ 2) * r ≤ rexp k * y
    refine le_of_mul_le_mul_right (a := 1 - 2 * r - 0.3 * r ^ 2) ?_ (by linr [p 0, p 1])
    --> ⊢ (1 + 2.3 * r ^ 2) * r * (1 - 2 * r - 0.3 * r ^ 2) ≤ rexp k * y * (1 - 2 * r - 0.3 * r ^ 2)
    grw [mul_assoc, g, hy.trans (c := y * (1 - 2 * r - 2.7 * r ^ 2)) (by gcongr), ← mul_assoc (exp k), mul_left_comm]
    --> ⊢ rexp k * y * ((1 + 2.3 * r ^ 2) * (1 - 2 * r - 2.7 * r ^ 2)) ≤ rexp k * y * (1 - 2 * r - 0.3 * r ^ 2)
    gcongr; /-> ⊢ (1 + 2.3 * r ^ 2) * (1 - 2 * r - 2.7 * r ^ 2) ≤ 1 - 2 * r - 0.3 * r ^ 2 -/ linr [p 2, p 3]
  grw [← b, ← c, mul_pow, div_pow, mul_pow, ← show 1 + 4.6 * r ^ 2 ≤ (1 + 2.3 * r ^ 2) ^ 2 by linr [p 3]]
  --> ⊢ (1 + 4.6 * r ^ 2) * ((rexp k)⁻¹ ^ 2 * r ^ 4) ≤ (1 + 4.6 * r ^ 2) * r ^ 2 / rexp k ^ 2 * r ^ 2
  exact le_of_eq (by ring)

end
end Clo
end

section -- Clo.Jump
/-! If a ring maps everything close to an MPS `F` without correlations, a depth-2 circuit makes its HS norm nearly one. -/
namespace Clo
open Matrix TN
open scoped Kronecker
noncomputable section
variable {H M P L U : Type} [Fintype H] [Fintype M] [Fintype P] [Fintype L] [Fintype U] [DecidableEq H] [DecidableEq M]
  [DecidableEq P] [DecidableEq L] [DecidableEq U] {n : ℕ} {A B C c e t y : ℝ}

/-- Cauchy-Schwarz separates the gates on even bonds from those on odd bonds. -/
theorem even_odd (X : Ten H L H U) (g : Matrix P L ℝ) (hn : 0 < n) :
    hs2 (ring fun _ : Fin (2 * n) => act g X) ≤ ((chan (act (gᵀ * g) X) * chan X) ^ n).trace := by
  have a : mchan (act (gᵀ * g) X) X = chan (act g X) ∧ mchan X (act (gᵀ * g) X) = chan (act g X) := by
    constructor <;> ext <;> einsum [mchan, chan, act]
  generalize act (gᵀ * g) X = Y at a
  --> Y : Ten H L H U;  a : mchan Y X = chan (act g X) ∧ mchan X Y = chan (act g X)
  --> ⊢ hs2 (ring fun x => act g X) ≤ ((chan Y * chan X) ^ n).trace
  have := hs2_nonneg ((ring fun _ : Fin n => hcat Y X) - ring fun _ => hcat X Y)
  --> this : 0 ≤ hs2 ((ring fun x => hcat Y X) - ring fun x => hcat X Y)
  simp only [hs2_sub, hs2_ring_const hn, ip_ring hn, mchan_hcat, chan_hcat, a, List.ofFn_const, List.prod_replicate, ← sq] at this
  --> this : 0 ≤ ((chan Y * chan X) ^ n).trace - 2 * ((chan (act g X) ^ 2) ^ n).trace + ((chan X * chan Y) ^ n).trace
  rw [hs2_ring_const (by omega), pow_mul]; /-> ⊢ ((chan (act g X) ^ 2) ^ n).trace ≤ ((chan Y * chan X) ^ n).trace -/ linr [this, trace_mul_pow_comm (chan X) (chan Y) hn]

theorem chan_act_eq (X : Ten H L M U) {g : Matrix P L ℝ} {Q : Matrix L L ℝ} (q : gᵀ * g = 1 + c • (Qᵀ * Q)) :
    chan (act g X) = chan X + c • chan (act Q X) := Matrix.ext fun l r =>
  calc _ = ∑ d, ∑ e, ∑ u, (gᵀ * g) d e * X l.1 d r.1 u * X l.2 e r.2 u := by einsum [chan, act]
    _ = _ := by simp only [q, Matrix.add_apply, add_mul, Finset.sum_add_distrib]; /-> ⊢ ∑ x, ∑ x_1, ∑ x_2, 1 x x_1 * X l.1 x r.1 x_2 * X l.2 x_1 r.2 x_2 + ∑ x, ∑ x_1, ∑ x_2, (c • (Qᵀ * Q)) x x_1 * X l.1 x r.1 x_2 * X l.2 x_1 r.2 x_2 = chan X l r + (c • chan (act Q X)) l r -/ congr 1 <;> einsum [chan, act]

/-- Two sites, with the halves next to the bond grouped. -/
def two (α : Matrix (L × L) P ℝ) : Matrix (L × (L × L) × L) (P × P) ℝ := of fun i p => α (i.1, i.2.1.1) p.1 * α (i.2.1.2, i.2.2) p.2
def mid (Q : Matrix (L × L) (L × L) ℝ) := (1 : Matrix L L ℝ) ⊗ₖ (Q ⊗ₖ (1 : Matrix L L ℝ))

theorem mid_two (Q : Matrix (L × L) (L × L) ℝ) (α : Matrix (L × L) P ℝ) (d p) :
    (mid Q * two α) d p = ∑ x, Q d.2.1 x * α (d.1, x.1) p.1 * α (x.2, d.2.2) p.2 := by
  einsum [mid, two]

theorem opLe_two {α : Matrix (L × L) P ℝ} (h : OpLe α 1) : OpLe (two α) 1 := mul_one (1 : ℝ) ▸
  (h.kron h).pick (f := fun i : L × (L × L) × L => ((i.1, i.2.1.1), (i.2.1.2, i.2.2))) (by tuple_inj)

theorem regroup (X : Ten M P M P) {α : Matrix (L × L) P ℝ} (a : Ten H L Unit U) (b : Ten Unit L H U) {g : Matrix (U × U) (L × L) ℝ}
    {Q : Matrix (L × L) (L × L) ℝ} (i : αᵀ * α = 1) (j : slice (rot (hcat b a)) () () * g = 1)
    (q : (gᵀ * g)ᵀ * (gᵀ * g) = 1 + c • (Qᵀ * Q)) (hn : 0 < n) : ∃ Y : Mat, (∀ m > 0, Y.z m 0 = Zt X (2 * n) m) ∧
    hs2 Y.M ≤ ((chan (vcat X (act αᵀ (hcat a b))) ^ 2 +
      c • chan (vcat (act (mid Q * two α) (hcat X X)) (act (two α)ᵀ (hcat a (hcat (hcat b a) b))))) ^ n).trace := by
  let I : Ten M L (M × L × L) L := fun l d r u => if r = (l, d, u) then 1 else 0
  let Z : Ten (M × L × L) L M L := fun l d r u => conjV α X αᵀ l.1 (l.2.1, d) r (l.2.2, u)
  let A : Ten (M × H) L (M × L × L) U := fun l d r => vcat I a l d (r, ())
  let B : Ten (M × L × L) L (M × H) U := fun l => vcat Z b (l, ())
  refine ⟨⟨ring fun _ => act g (hcat B A)⟩, fun m h => ?_, (even_odd (hcat B A) g hn).trans_eq ?_⟩
  --> m : ℕ;  h : m > 0
  --> ⊢ { ι := Fin (2 * n) → U × U, fin := Pi.instFintype, dec := fun a b => Fintype.decidablePiFintype a b, M := ring fun x => act g (hcat B A) }.z m 0 = Zt X (2 * n) m
  · rw [Mat.z_zero, ← Zt_eq _ h, ← Zt_conjV i X h, show conjV α X αᵀ = hcat I Z by ext; einsum [hcat, I, Z], Zt_hcat _ _ (by omega),
      ← Zt_conjV j _ h]
    --> ⊢ Zt (act g (hcat B A)) (2 * n) m = Zt (conjV g (hcat Z I) (slice (rot (hcat b a)) () ())) (2 * n) m
    congr; ext; clear_value I Z; /-> x✝³ : M × L × L;  x✝² : U × U;  x✝¹ : M × L × L;  x✝ : U × U  ⊢ act g (hcat B A) x✝³ x✝² x✝¹ x✝ = conjV g (hcat Z I) (slice (rot (hcat b a)) () ()) x✝³ x✝² x✝¹ x✝ -/ einsum [act, hcat, vcat, A, B, conjV]
  --> ⊢ ((chan (act (gᵀ * g) (hcat B A)) * chan (hcat B A)) ^ n).trace = …
  have x : hcat A B = act α (vcat X (act αᵀ (hcat a b))) := by ext; /-> x✝³ : M × H;  x✝² : L × L;  x✝¹ : M × H;  x✝ : U × U  ⊢ hcat A B x✝³ x✝² x✝¹ x✝ = act α (vcat X (act αᵀ (hcat a b))) x✝³ x✝² x✝¹ x✝ -/ einsum [act, hcat, vcat, A, B, conjV, I, Z]
  have y {H M : Type} [Fintype H] [Fintype M] (A : Ten H L M U) (B : Ten M L H U) (l d r u) : hcat A (hcat (act Q (hcat B A)) B) l d r u =
    ∑ x, ∑ m, Q d.2.1 x * hcat A B l (d.1, x.1) m (u.1, u.2.1.1) * hcat A B m (x.2, d.2.2) r (u.2.1.2, u.2.2) := by
      simp only [hcat, act, Finset.sum_mul, Finset.mul_sum]; ein_match; /-> x✝³ : L × L;  x✝¹ x✝ : M  ⊢ A l d.1 x✝ u.1 * (Q d.2.1 x✝³ * (B x✝ x✝³.1 x✝² u.2.1.1 * A x✝² x✝³.2 x✝¹ u.2.1.2) * B x✝¹ d.2.2 r u.2.2) = Q d.2.1 x✝³ * (A l d.1 x✝ u.1 * B x✝ x✝³.1 x✝² u.2.1.1) * (A x✝² x✝³.2 x✝¹ u.2.1.2 * B x✝¹ d.2.2 r u.2.2) -/ ring
  have k := chan_act_eq (g := α) (c := 0) (Q := 0) (vcat X (act αᵀ (hcat a b))) (by simpa)
  --> k : chan (act α (vcat X (act αᵀ (hcat a b)))) = chan (vcat X (act αᵀ (hcat a b))) + 0 • chan (act 0 (vcat X (act αᵀ (hcat a b))))
  rw [zero_smul, add_zero, ← x] at k
  --> k : chan (hcat A B) = chan (vcat X (act αᵀ (hcat a b)))
  rw [← k, chan_act_eq _ q, show vcat _ _ = hcat A (hcat (act Q (hcat B A)) B) by ext; rw [y, x]; /-> x✝³ : M × H;  x✝² : L × (L × L) × L;  x✝¹ : M × H;  x✝ : U × (U × U) × U  ⊢ vcat (act (mid Q * two α) (hcat X X)) … x✝³ x✝² x✝¹ x✝ = ∑ x, ∑ m, Q x✝².2.1 x * act α (vcat X (act αᵀ (hcat a b))) x✝³ (x✝².1, x.1) m (x✝.1, x✝.2.1.1) * act α (vcat X (act αᵀ (hcat a b))) m (x.2, x✝².2.2) x✝¹ (x✝.2.1.2, x✝.2.2) -/ einsum [act, hcat, vcat, ↓mid_two, two]]
  --> ⊢ (((chan (hcat B A) + c • chan (act Q (hcat B A))) * chan (hcat B A)) ^ n).trace = ((chan (hcat A B) ^ 2 + c • chan (hcat A (hcat (act Q (hcat B A)) B))) ^ n).trace
  simp only [chan_hcat]
  --> ⊢ (((chan B * chan A + c • chan (act Q (hcat B A))) * (chan B * chan A)) ^ n).trace = (((chan A * chan B) ^ 2 + c • (chan A * (chan (act Q (hcat B A)) * chan B))) ^ n).trace
  rw [← Matrix.mul_assoc, trace_mul_pow_comm _ _ hn]
  --> ⊢ ((chan A * (… * chan B)) ^ n).trace = …
  simp only [Matrix.mul_add, Matrix.add_mul, Matrix.mul_smul, Matrix.smul_mul, Matrix.mul_assoc, sq]

def vac (L : Type) : Option L → ℝ := (·.elim 1 0)
def inc (L : Type) [DecidableEq L] : Matrix L (Option L) ℝ := of fun i u => u.elim 0 ((1 : Matrix L L ℝ) i)

/-- Half of a bond gate. It prepares `a`, or passes its input with the small weight `w`. -/
def half (a : Matrix L H ℝ) (w : H → ℝ) : Ten H L Unit (Option L) := fun x i _ u => a i x * vac L u + w x * inc L i u

def gate (b a : Matrix L H ℝ) (w : H → ℝ) := vecMulVec (flat (b * aᵀ)) (flat (vecMulVec (vac L) (vac L))) +
  inc L ⊗ₖ vecMulVec (a *ᵥ w) (vac L) + (vecMulVec (b *ᵥ w) (vac L) ⊗ₖ inc L + (w ⬝ᵥ w) • inc L ⊗ₖ inc L)

variable {a b : Matrix L H ℝ} {w : H → ℝ}

theorem gate_eq (d : L × L) (u : Option L × Option L) : ∑ x, half b w x d.1 () u.1 * half a w x d.2 () u.2 = gate b a w d u := by
  simp only [half, gate, Matrix.add_apply, mul_add]; simp only [add_mul, Finset.sum_add_distrib]; congr 2 <;> einsum []

theorem gate_le (hb : n4 b ≤ A) (ha : n4 a ≤ A) (hw : vn w = t) : OpLe (gate b a w) ((A + t) * (A + t)) := by
  have A0 := (n4_nonneg a).trans ha
  --> A0 : 0 ≤ A
  have i : OpLe (inc L) 1 := by simp [OpLe, inc, mulVec, dotProduct, one_apply, sq_nonneg]
  have v : vn (vac L) = 1 := by simp [vn, vac, dotProduct]
  have k {a : Matrix L H ℝ} (h : n4 a ≤ A) : OpLe (vecMulVec (a *ᵥ w) (vac L)) (A * t) :=
    .of_hs (by grw [hs_vecMulVec, v, (OpLe.of_gram (n4_nonneg a) (.of_hs (n4_sq a).ge)).vn_le, h, hw, mul_one])
  refine (((opLe_hs _).add (i.kron (k ha))).add (((k hb).kron i).add ((i.kron i).smul _))).mono ?_
  --> ⊢ hs (vecMulVec (flat (b * aᵀ)) (flat (vecMulVec (vac L) (vac L)))) + 1 * (A * t) + (A * t * 1 + |w ⬝ᵥ w| * (1 * 1)) ≤ (A + t) * (A + t)
  grw [hs_vecMulVec, ← hs_eq_vn, ← hs_eq_vn, hs_vecMulVec, v, ← transpose_transpose b, hs_gram_le, n4_transpose, n4_transpose, ha, hb,
    ← vn_sq, abs_sq, hw]; /-> ⊢ A * A * (1 * 1) + 1 * (A * t) + (A * t * 1 + t ^ 2 * (1 * 1)) ≤ (A + t) * (A + t) -/ linr []

theorem bd_half (ha : n4 a ≤ A) (hw : vn w = t) : Bd (half a w) (A + t) ∧ Bd (flipH (half a w)) (A + t) := by
  constructor <;> refine ⟨by linr [ha, hw, n4_nonneg a, vn_nonneg w], ?_⟩ <;> convert gate_le ha ha hw <;> ext <;>
    einsum [← gate_eq, chan]

theorem gate_inv (h : hs2 (b * aᵀ) = 1) (hw : vn w = t) (t0 : 0 < t) : ∃ (g : Matrix (Option L × Option L) (L × L) ℝ) (Q : Matrix (L × L) (L × L) ℝ),
    gate b a w * g = 1 ∧ (gᵀ * g)ᵀ * (gᵀ * g) = 1 + (t⁻¹ ^ 8 - 1) • (Qᵀ * Q) ∧ OpLe Q 1 ∧ Q *ᵥ flat (b * aᵀ) = 0 := by
  rw [← ip_self, ip_eq_dot] at h
  --> h : flat (b * aᵀ) ⬝ᵥ flat (b * aᵀ) = 1
  rw [gate, ← vn_sq, hw]
  --> ⊢ ∃ g Q, (vecMulVec (flat (b * aᵀ)) (flat (vecMulVec (vac L) (vac L))) + kroneckerMap (fun x1 x2 => x1 * x2) (inc L) (vecMulVec (a *ᵥ w) (vac L)) + (kroneckerMap (fun x1 x2 => x1 * x2) (vecMulVec (b *ᵥ w) (vac L)) (inc L) + t ^ 2 • kroneckerMap (fun x1 x2 => x1 * x2) (inc L) (inc L))) * g = 1 ∧ …
  generalize flat (b * aᵀ) = v at h
  --> v : L × L → ℝ;  h : v ⬝ᵥ v = 1
  --> ⊢ ∃ g Q, (vecMulVec v (flat (vecMulVec (vac L) (vac L))) + … + …) * g = 1 ∧ … ∧ OpLe Q 1 ∧ Q *ᵥ v = 0
  obtain ⟨Q, q0, q1, q2, q3, q4⟩ : ∃ Q, vecMulVec v v = 1 - Q ∧ Qᵀ = Q ∧ Q * Q = Q ∧ Q *ᵥ v = 0 ∧ v ᵥ* Q = 0 :=
    ⟨1 - vecMulVec v v, by simp [sub_mul, mul_sub, vecMulVec_mul_vecMulVec, h, sub_mulVec, vecMulVec_mulVec', vecMul_sub, vecMul_vecMulVec]⟩
  have i1 : inc L * (inc L)ᵀ = 1 := by ext; /-> i✝ j✝ : L  ⊢ (inc L * (inc L)ᵀ) i✝ j✝ = 1 i✝ j✝ -/ simp [inc, mul_apply, one_apply]
  have i2 : inc L *ᵥ vac L = 0 := by ext; /-> x✝ : L  ⊢ (inc L *ᵥ vac L) x✝ = 0 x✝ -/ simp [inc, mulVec, dotProduct, vac]
  have i3 : vac L ⬝ᵥ vac L = 1 := by simp [vac, dotProduct]
  have e1 := (ip_eq_dot _ _).symm.trans ((ip_self _).trans (hs2_vecMulVec (vac L) (vac L)))
  --> e1 : flat (vecMulVec (vac L) (vac L)) ⬝ᵥ flat (vecMulVec (vac L) (vac L)) = vac L ⬝ᵥ vac L * vac L ⬝ᵥ vac L
  have e2 (A B : Matrix L (Option L) ℝ) (h : A = inc L ∨ B = inc L) : (A ⊗ₖ B) *ᵥ flat (vecMulVec (vac L) (vac L)) = 0 := by
    rw [kron_mulVec_flat, mul_vecMulVec, vecMulVec_mul, vecMul_transpose]; ext; /-> x✝ : L × L  ⊢ flat (vecMulVec (A *ᵥ vac L) (B *ᵥ vac L)) x✝ = 0 x✝ -/ rcases h with h | h <;> simp [h, i2, flat]
  generalize flat (vecMulVec (vac L) (vac L)) = e at e1 e2
  --> e : Option L × Option L → ℝ;  e1 : e ⬝ᵥ e = vac L ⬝ᵥ vac L * vac L ⬝ᵥ vac L
  --> e2 : ∀ (A B : Matrix L (Option L) ℝ), A = inc L ∨ B = inc L → kroneckerMap (fun x1 x2 => x1 * x2) A B *ᵥ e = 0
  --> ⊢ ∃ g Q, (vecMulVec v e + … + …) * g = 1 ∧ …
  have k (g) (h : g = 1 + (t⁻¹ ^ 4 - 1) • Q) : gᵀ * g = 1 + (t⁻¹ ^ 8 - 1) • (Qᵀ * Q) := by simp [h, mul_add, add_mul, q1, q2]; /-> ⊢ 1 + ((t ^ 4)⁻¹ - 1) • Q + (((t ^ 4)⁻¹ - 1) • Q + ((t ^ 4)⁻¹ - 1) • ((t ^ 4)⁻¹ - 1) • Q) = 1 + ((t ^ 8)⁻¹ - 1) • Q -/ module
  refine ⟨vecMulVec e v + (t ^ 2)⁻¹ • ((inc L ⊗ₖ inc L)ᵀ * Q), Q, ?_, k _ ?_, .proj q1 q2, q3⟩
  --> ⊢ … * (vecMulVec e v + (t ^ 2)⁻¹ • ((kroneckerMap (fun x1 x2 => x1 * x2) (inc L) (inc L))ᵀ * Q)) = 1
  all_goals
    simp [Matrix.mul_add, Matrix.add_mul, mul_vecMulVec, vecMulVec_mul, ← mulVec_mulVec, ← vecMul_vecMul, vecMul_transpose, add_mulVec,
      smul_mulVec, vecMulVec_mulVec', e1, e2, i3, q0, q1, Matrix.mul_assoc]
    simp [← Matrix.mul_assoc (_ ⊗ₖ _), ← kroneckerMap_transpose, ← mul_kronecker_mul, i1, vecMulVec_mul, vecMul_transpose, i2, t0.ne', q2]
  --> ⊢ 1 - Q + (t ^ 2)⁻¹ • (t ^ 2)⁻¹ • Q = 1 + ((t ^ 4)⁻¹ - 1) • Q
  module

theorem jump_core (X : Ten M P M P) (F : Matrix P (H × H) ℝ) {ι : Matrix (L × L) P ℝ} (i1 : ιᵀ * ι = 1) (i2 : ιᵀ * a ⊗ₖ b = 0)
    (h : hs2 (b * aᵀ) = 1) (ha : n4 a ≤ A) (hb : n4 b ≤ A) (hF : nT (ofMat F) ≤ A ^ 2) (hX : nT X ≤ B) (e0 : 0 ≤ e) (C0 : 0 ≤ C)
    (h1 : hs (chan (ofMat F) - chan (ofMat (a ⊗ₖ b))) < e ^ 2) (h2 : Near (chan (vcat X (ofMat F))) C c)
    (h3 : ∀ T : Matrix (L × (L × L) × L) (P × P) ℝ, OpLe T 1 → nT (act T (hcat (ofMat F) (ofMat F))) ≤ (2 * A ^ 2 + 3 * e) * (3 * e) →
      nT (act T (hcat X X)) ≤ y) (t0 : 0 < t) (hn : 2 ≤ n) : ∃ Y : Mat, (∀ m > 0, Y.z m 0 = Zt X (2 * n) m) ∧
    hs2 Y.M ≤ ((c + C * B ^ 2 * ((2 * A ^ 2 + 3 * e) * (3 * e) + (t * (2 * A + t)) ^ 2)) ^ 2 + C * (t⁻¹ ^ 8 + 1) * (A + t) ^ 8 * y ^ 2) ^ n := by
  have A0 := (n4_nonneg a).trans ha
  --> A0 : 0 ≤ A
  obtain ⟨x⟩ : Nonempty H := by by_contra! k; /-> k : IsEmpty H  ⊢ False -/ simp [hs2, mul_apply] at h
  obtain ⟨w, hw⟩ : ∃ w : H → ℝ, vn w = t := ⟨Pi.single x t, by simp [vn, t0.le]⟩
  obtain ⟨α, i, d⟩ := uhlmann F i1 i2 e0 (hs_ofMat F (a ⊗ₖ b) ▸ h1)
  --> α : Matrix (L × L) P ℝ;  i : αᵀ * α = 1
  --> d : n4 (α * F - kroneckerMap (fun x1 x2 => x1 * x2) a b) ≤ 3 * e
  have o : OpLe α 1 := .of_gram zero_le_one (by simpa [i] using OpLe.one)
  obtain ⟨g, Q, g1, g2, q1, q2⟩ := gate_inv h hw t0
  --> g : Matrix (Option L × Option L) (L × L) ℝ;  Q : Matrix (L × L) (L × L) ℝ;  g1 : gate b a w * g = 1
  --> g2 : (gᵀ * g)ᵀ * (gᵀ * g) = 1 + (t⁻¹ ^ 8 - 1) • (Qᵀ * Q);  q1 : OpLe Q 1;  q2 : Q *ᵥ flat (b * aᵀ) = 0
  obtain ⟨Y, z, k⟩ := regroup X (half a w) (flipH (half b w)) i (.trans (congrArg (· * g) (by ext; einsum [hcat, ← gate_eq])) g1) g2
    (two_pos.trans_le hn)
  --> Y : Mat;  z : ∀ m > 0, Y.z m 0 = Zt X (2 * n) m
  --> k : hs2 Y.M ≤ ((chan (vcat X (act αᵀ (hcat (half a w) (flipH (half b w))))) ^ 2 + (t⁻¹ ^ 8 - 1) • chan (vcat (act (mid Q * two α) (hcat X X)) (act (two α)ᵀ (hcat (half a w) (hcat (hcat (flipH (half b w)) (half a w)) (flipH (half b w))))))) ^ n).trace
  have q : OpLe (mid Q) 1 := by simpa [mid] using (OpLe.one (m := L)).kron (q1.kron (.one (m := L)))
  have d' := (n4_sub_comm _ _).trans_le d
  --> d' : n4 (kroneckerMap (fun x1 x2 => x1 * x2) a b - α * F) ≤ 3 * e
  rw [← nT_ofMat] at d d'
  --> d : nT (ofMat (α * F - kroneckerMap (fun x1 x2 => x1 * x2) a b)) ≤ 3 * e
  --> d' : nT (ofMat (kroneckerMap (fun x1 x2 => x1 * x2) a b - α * F)) ≤ 3 * e
  replace h3 := h3 _ (mul_one (1 : ℝ) ▸ q.mul (opLe_two o)) (by
    --> ⊢ nT (act (mid Q * two α) (hcat (ofMat F) (ofMat F))) ≤ (2 * A ^ 2 + 3 * e) * (3 * e)
    have k (l d r u) : act (mid Q * two (1 : Matrix (L × L) _ ℝ)) (hcat (ofMat (a ⊗ₖ b)) (ofMat (a ⊗ₖ b))) l d r u =
      a d.1 l * b d.2.2 r * (Q *ᵥ flat (b * aᵀ)) d.2.1 := by einsum [act, ↓mid_two, hcat, ofMat]
    --> k : ∀ (l : H) (d : L × (L × L) × L) (r : H) (u : Unit × Unit), act (mid Q * two 1) (hcat (ofMat (kroneckerMap (fun x1 x2 => x1 * x2) a b)) (ofMat (kroneckerMap (fun x1 x2 => x1 * x2) a b))) l d r u = a d.1 l * b d.2.2 r * (Q *ᵥ flat (b * aᵀ)) d.2.1
    generalize a ⊗ₖ b = N at k d d'
    --> N : Matrix (L × L) (H × H) ℝ
    --> k : ∀ (l : H) (d : L × (L × L) × L) (r : H) (u : Unit × Unit), act (mid Q * two 1) (hcat (ofMat N) (ofMat N)) l d r u = …
    --> d : nT (ofMat (α * F - N)) ≤ 3 * e;  d' : nT (ofMat (N - α * F)) ≤ 3 * e
    have f : nT (ofMat (α * F)) ≤ 1 * A ^ 2 := (nT_act o (ofMat F)).trans (by gcongr)
    rw [show act _ _ = act (mid Q * two (1 : Matrix (L × L) _ ℝ)) (hcat (ofMat (α * F)) (ofMat (α * F))) by
      ext; /-> x✝² : L × (L × L) × L;  x✝ : Unit × Unit  ⊢ act (mid Q * two α) (hcat (ofMat F) (ofMat F)) x✝³ x✝² x✝¹ x✝ = act (mid Q * two 1) … x✝³ x✝² x✝¹ x✝ -/ einsum [act, ↓mid_two, hcat, ofMat]]
    --> ⊢ nT (act (mid Q * two 1) (hcat (ofMat (α * F)) (ofMat (α * F)))) ≤ (2 * A ^ 2 + 3 * e) * (3 * e)
    generalize α * F = F at f d d'
    --> hF : nT (ofMat F✝) ≤ A ^ 2
    --> h1 : hs (chan (ofMat F✝) - chan (ofMat (kroneckerMap (fun x1 x2 => x1 * x2) a b))) < e ^ 2
    --> h2 : Near (chan (vcat X (ofMat F✝))) C c
    --> h3 : ∀ (T : Matrix (L × (L × L) × L) (P × P) ℝ), OpLe T 1 → nT (act T (hcat (ofMat F✝) (ofMat F✝))) ≤ (2 * A ^ 2 + 3 * e) * (3 * e) → nT (act T (hcat X X)) ≤ y
    --> F : Matrix (L × L) (H × H) ℝ;  f : nT (ofMat F) ≤ 1 * A ^ 2;  d : nT (ofMat (F - N)) ≤ 3 * e
    --> d' : nT (ofMat (N - F)) ≤ 3 * e
    --> ⊢ nT (act (mid Q * two 1) (hcat (ofMat F) (ofMat F))) ≤ (2 * A ^ 2 + 3 * e) * (3 * e)
    grw [show act _ _ = act (mid Q * two (1 : Matrix (L × L) _ ℝ)) (hcat (ofMat F) (ofMat (F - N)) + hcat (ofMat (F - N)) (ofMat F + ofMat (N - F))) by
      ext l d r u
      --> l : H;  d : L × (L × L) × L;  r : H;  u : Unit × Unit
      --> ⊢ act (mid Q * two 1) (hcat (ofMat F) (ofMat F)) l d r u = act (mid Q * two 1) … l d r u
      rw [← sub_eq_zero]; refine .trans ?_ ((k l d r u).trans (by simp [q2]))
      --> ⊢ … - … = act (mid Q * two 1) (hcat (ofMat N) (ofMat N)) l d r u
      simp only [act, hcat, ← Finset.sum_sub_distrib, ← Finset.sum_add_distrib, ← mul_sub, ofMat, Pi.add_apply, Matrix.sub_apply]; congr! 3; /-> x✝¹ : (L × L) × L × L;  a✝¹ : x✝¹ ∈ Finset.univ;  a✝ : x✝ ∈ Finset.univ  ⊢ F x✝¹.1 (l, x✝) * F x✝¹.2 (x✝, r) - (F x✝¹.1 (l, x✝) * (F x✝¹.2 (x✝, r) - N x✝¹.2 (x✝, r)) + (F x✝¹.1 (l, x✝) - N x✝¹.1 (l, x✝)) * (F x✝¹.2 (x✝, r) + (N x✝¹.2 (x✝, r) - F x✝¹.2 (x✝, r)))) = N x✝¹.1 (l, x✝) * N x✝¹.2 (x✝, r) -/ ring,
      nT_act (q.mul (opLe_two .one)), nT_add_le, nT_hcat, nT_hcat, nT_add_le, d, d', f]
    --> ⊢ 1 * 1 * (1 * A ^ 2 * (3 * e) + 3 * e * (1 * A ^ 2 + 3 * e)) ≤ (2 * A ^ 2 + 3 * e) * (3 * e)
    linr [])
  --> h3 : nT (act (mid Q * two α) (hcat X X)) ≤ y
  have v (Z : Ten (M × H) P (M × H) Unit) (W : Ten (M × H) P (M × H) (Option L × Option L)) (h : ∀ l d r, W l d r (none, none) = 0) :
      chan (fun l d r u => Z l d r () * vac L u.1 * vac L u.2 + W l d r u) - chan Z = chan W := by
    ext; /-> i✝ j✝ : (M × H) × M × H  ⊢ ((chan fun l d r u => Z l d r () * vac L u.1 * vac L u.2 + W l d r u) - chan Z) i✝ j✝ = chan W i✝ j✝ -/ simp [chan, Fintype.sum_prod_type, vac, h, Finset.sum_add_distrib, add_assoc]
  have a0 := (bd_half ha (vn_zero (m := H))).1
  --> a0 : Bd (half a 0) (A + 0)
  have n0 := bd_half (a := (0 : Matrix L H ℝ)) (A := 0) (by simp [n4]) hw
  --> n0 : Bd (half 0 w) (0 + t) ∧ Bd (flipH (half 0 w)) (0 + t)
  have b1 := (bd_half hb hw).2
  --> b1 : Bd (flipH (half b w)) (A + t)
  have b2 : Bd (hcat (flipH (half b w)) (half a w)) _ := ⟨(gate_le hb ha hw).1, by
    --> ⊢ OpLe (chan (rot (hcat (flipH (half b w)) (half a w)))) ((A + t) * (A + t) * ((A + t) * (A + t)))
    convert (gate_le hb ha hw).kron (gate_le hb ha hw); ext; /-> i✝ : (L × L) × L × L;  j✝ : (Option L × Option L) × Option L × Option L  ⊢ chan … i✝ j✝ = kroneckerMap (fun x1 x2 => x1 * x2) (gate b a w) (gate b a w) i✝ j✝ -/ einsum [← gate_eq, chan, hcat]⟩
  --> b2 : Bd (hcat (flipH (half b w)) (half a w)) ((A + t) * (A + t))
  have B0 := (nT_nonneg X).trans hX
  --> B0 : 0 ≤ B
  refine ⟨Y, z, k.trans (Near.trace (.mono ?_ (.add (e := (t⁻¹ ^ 8 + 1) * (A + t) ^ 8 * y ^ 2) C0 ?_
    (.sq (E := chan (vcat X (act αᵀ (hcat (half a w) (flipH (half b w)))))) (.add (e := (t * (2 * A + t) * B) ^ 2) C0 ?_
    (h2.add (e := B ^ 2 * (2 * A ^ 2 + 3 * e) * (3 * e)) C0 ((chan_add_le _ (vcat X (act αᵀ (ofMat (a ⊗ₖ b - α * F))))).trans ?_)))))) hn)⟩
  --> ⊢ (c + C * (B ^ 2 * (2 * A ^ 2 + 3 * e) * (3 * e)) + C * (t * (2 * A + t) * B) ^ 2) * (c + C * (B ^ 2 * (2 * A ^ 2 + 3 * e) * (3 * e)) + C * (t * (2 * A + t) * B) ^ 2) + C * ((t⁻¹ ^ 8 + 1) * (A + t) ^ 8 * y ^ 2) ≤ … + …
  · linr []
  --> ⊢ hs (chan (vcat X (act αᵀ (hcat (half a w) (flipH (half b w))))) ^ 2 + (t⁻¹ ^ 8 - 1) • chan (vcat (act (mid Q * two α) (hcat X X)) (act (two α)ᵀ (hcat (half a w) (hcat (hcat (flipH (half b w)) (half a w)) (flipH (half b w)))))) - chan (vcat X (act αᵀ (hcat (half a w) (flipH (half b w))))) * chan (vcat X (act αᵀ (hcat (half a w) (flipH (half b w)))))) ≤ (t⁻¹ ^ 8 + 1) * (A + t) ^ 8 * y ^ 2
  · grw [sq, add_sub_cancel_left, hs_smul, abs_sub, abs_one, abs_of_pos (by positivity), nT_sq, ← sq,
      (((bd_half ha hw).1.hcat (b2.hcat b1)).act (opLe_two o).transpose).vcat, h3]; /-> ⊢ (t⁻¹ ^ 8 + 1) * ((A + t) * ((A + t) * (A + t) * (A + t)) * y) ^ 2 ≤ (t⁻¹ ^ 8 + 1) * (A + t) ^ 8 * y ^ 2 -/ linr []
  --> ⊢ hs (chan (vcat X (act αᵀ (hcat (half a w) (flipH (half b w))))) - chan (vcat X (ofMat F) + vcat X (act αᵀ (ofMat (kroneckerMap (fun x1 x2 => x1 * x2) a b - α * F))))) ≤ (t * (2 * A + t) * B) ^ 2
  · rw [show vcat X (ofMat F) + _ = vcat X (ofMat (F + αᵀ * (a ⊗ₖ b - α * F))) by
      ext; simp only [vcat, Pi.add_apply, ← Finset.sum_add_distrib, ← mul_add]; rfl, Matrix.mul_sub, ← Matrix.mul_assoc, i,
      Matrix.one_mul, add_sub_cancel]
    --> ⊢ hs (… - chan (vcat X (ofMat (αᵀ * …)))) ≤ (t * (2 * A + t) * B) ^ 2
    refine le_of_eq_of_le (congrArg hs (.trans ?_ (v (vcat X (ofMat (αᵀ * a ⊗ₖ b)))
      (vcat X (act αᵀ (hcat (half a 0) (flipH (half 0 w)))) + vcat X (act αᵀ (hcat (half 0 w) (flipH (half b w)))))
      (by simp [vcat, act, hcat, flipH, half, inc])))) ?_
    --> ⊢ … - … = (chan fun l d r u => vcat X (ofMat (αᵀ * kroneckerMap (fun x1 x2 => x1 * x2) a b)) l d r () * vac L u.1 * vac L u.2 + (vcat X (act αᵀ (hcat (half a 0) (flipH (half 0 w)))) + vcat X (act αᵀ (hcat (half 0 w) (flipH (half b w))))) l d r u) - chan (vcat X (ofMat (αᵀ * kroneckerMap (fun x1 x2 => x1 * x2) a b)))
    · congr; ext
      --> x✝³ : M × H;  x✝² : P;  x✝¹ : M × H;  x✝ : Option L × Option L
      --> ⊢ vcat X … x✝³ x✝² x✝¹ x✝ = vcat X … x✝³ x✝² x✝¹ () * vac L x✝.1 * vac L x✝.2 + … x✝³ x✝² x✝¹ x✝
      ein_nf [vcat, act, hcat, half, ofMat, Pi.add_apply, ← Finset.sum_add_distrib, Pi.zero_apply, Matrix.zero_apply]
      congr! 3; /-> a✝² : x✝² ∈ Finset.univ;  x✝¹ : L;  a✝¹ : x✝¹ ∈ Finset.univ;  x✝ : L;  a✝ : x✝ ∈ Finset.univ  ⊢ (long) -/ ring
    --> ⊢ hs (chan (vcat X (act αᵀ (hcat (half a 0) (flipH (half 0 w)))) + vcat X (act αᵀ (hcat (half 0 w) (flipH (half b w)))))) ≤ (t * (2 * A + t) * B) ^ 2
    · grw [nT_sq, ← sq, nT_add_le, ((a0.hcat n0.2).act o.transpose).vcat, ((n0.1.hcat b1).act o.transpose).vcat, hX]; /-> ⊢ ((A + 0) * (0 + t) * B + (0 + t) * (A + t) * B) ^ 2 ≤ (t * (2 * A + t) * B) ^ 2 -/ linr []
  --> ⊢ (2 * nT (vcat X (ofMat F)) + nT (vcat X (act αᵀ (ofMat (kroneckerMap (fun x1 x2 => x1 * x2) a b - α * F))))) * nT (vcat X (act αᵀ (ofMat (kroneckerMap (fun x1 x2 => x1 * x2) a b - α * F)))) ≤ B ^ 2 * (2 * A ^ 2 + 3 * e) * (3 * e)
  · have k := ((bd_nT (ofMat (a ⊗ₖ b - α * F))).act o.transpose).vcat X
    --> k : nT (vcat X (act αᵀ (ofMat (kroneckerMap (fun x1 x2 => x1 * x2) a b - α * F)))) ≤ nT (ofMat (kroneckerMap (fun x1 x2 => x1 * x2) a b - α * F)) * nT X
    grw [d', hX] at k; grw [(bd_nT (ofMat F)).vcat, k, k, hF, hX]; /-> k : nT (vcat X (act αᵀ (ofMat (kroneckerMap (fun x1 x2 => x1 * x2) a b - α * F)))) ≤ 3 * e * B  ⊢ (2 * (A ^ 2 * B) + 3 * e * B) * (3 * e * B) ≤ B ^ 2 * (2 * A ^ 2 + 3 * e) * (3 * e) -/ linr []

end
end Clo
end

section -- Lin.Pow
/-! A row of tensors as one tensor. -/
namespace TN
open Matrix List
open scoped Kronecker
noncomputable section
variable {H L D U M A A' : Type} [Fintype H] [DecidableEq H] [Fintype L] [DecidableEq L] [Fintype D] [Fintype U] [Fintype M]
  {n m p : ℕ}

theorem prod_ofFn_sum [Semiring A] (f : Fin n → D → A) :
    (ofFn fun i => ∑ d, f i d).prod = ∑ d : Fin n → D, (ofFn fun i => f i (d i)).prod := by
  induction n with
  --> f : Fin 0 → D → A
  | zero => simp
  --> ih : ∀ (f : Fin n → D → A), (ofFn fun i => ∑ d, f i d).prod = ∑ d, (ofFn fun i => f i (d i)).prod
  --> f : Fin (n + 1) → D → A
  | succ n ih => simp only [ofFn_succ, prod_cons, ih, Finset.sum_mul_sum, sum_pi_succ, Fin.cons_zero, Fin.cons_succ]

theorem prod_ofFn_kron (f : Fin n → Matrix H H ℝ) (g : Fin n → Matrix L L ℝ) :
    (ofFn fun i => f i ⊗ₖ g i).prod = (ofFn f).prod ⊗ₖ (ofFn g).prod := by
  induction n <;> simp [*, mul_kronecker_mul]

theorem prod_ofFn_const [Monoid A] (x : A) : (ofFn fun _ : Fin n => x).prod = x ^ n := by simp

theorem diag_prod_ofFn [CommSemiring A] [NeZero n] (ψ : H → A) (f : Fin n → Matrix H H A) :
    ∑ x, ψ x * (ofFn f).prod x x = ∑ h : Fin n → H, ψ (h 0) * ∏ i, f i (h i) (h (i + 1)) := by
  obtain ⟨n, rfl⟩ := n.exists_eq_succ_of_ne_zero NeZero.out
  --> f : Fin n.succ → Matrix H H A
  simp only [prod_ofFn_apply, sum_pi_succ, Fin.snoc_eq_cons_rotate, finRotate_apply, Finset.mul_sum]; /-> ⊢ ∑ x, ∑ i, ψ x * ∏ x_1, f x_1 (Fin.cons x i x_1) (Fin.cons x i (x_1 + 1)) = ∑ x, ∑ h, ψ (Fin.cons x h 0) * ∏ i, f i (Fin.cons x h i) (Fin.cons x h (i + 1)) -/ rfl

def hprod (t : Fin n → Ten H D H U) : Ten H (Fin n → D) H (Fin n → U) :=
  fun l d r u => (ofFn fun i => slice (t i) (d i) (u i)).prod l r
abbrev hpow (X : Ten H D H U) (n : ℕ) : Ten H (Fin n → D) H (Fin n → U) := hprod fun _ => X

theorem slice_ext {X Y : Ten A D A' U} (h : ∀ d u, slice X d u = slice Y d u) : X = Y := by
  ext l d r u; /-> l : A;  d : D;  r : A';  u : U  ⊢ X l d r u = Y l d r u -/ exact congrFun₂ (h d u) l r

theorem slice_hprod (t : Fin n → Ten H D H U) (d u) : slice (hprod t) d u = (ofFn fun i => slice (t i) (d i) (u i)).prod := rfl

theorem slice_vcat (X : Ten H D A M) (Y : Ten L M A' U) (d u) : slice (vcat X Y) d u = ∑ m, slice X d m ⊗ₖ slice Y m u := by
  ext; rw [Matrix.sum_apply]; /-> i✝ : H × L;  j✝ : A × A'  ⊢ slice (vcat X Y) d u i✝ j✝ = ∑ c, kroneckerMap (fun x1 x2 => x1 * x2) (slice X d c) (slice Y c u) i✝ j✝ -/ rfl

theorem slice_conjH (g : Matrix A H ℝ) (X : Ten H D L U) (h : Matrix L A' ℝ) (d u) :
    slice (conjH g X h) d u = g * slice X d u * h := rfl

theorem hprod_vcat (X : Fin n → Ten H D H M) (Y : Fin n → Ten L M L U) :
    (hprod fun i => vcat (X i) (Y i)) = vcat (hprod X) (hprod Y) := slice_ext fun d u => by
  --> ⊢ slice (hprod fun i => vcat (X i) (Y i)) d u = slice (vcat (hprod X) (hprod Y)) d u
  simp only [slice_hprod, slice_vcat, prod_ofFn_sum, prod_ofFn_kron]

theorem hprod_conjH {g : Matrix L H ℝ} {h : Matrix H L ℝ} (i : h * g = 1) (hn : 0 < n) (X : Fin n → Ten H D H U) :
    (hprod fun i => conjH g (X i) h) = conjH g (hprod X) h := slice_ext fun d u => by
  --> ⊢ slice (hprod fun i => conjH g (X i) h) d u = slice (conjH g (hprod X) h) d u
  have k {n} (f : Fin n → Matrix H H ℝ) : h * (ofFn fun i => g * f i * h).prod = (ofFn f).prod * h := by
    induction n with
    --> hn : 0 < n;  X : Fin n → Ten H D H U;  d : Fin n → D;  u : Fin n → U;  f : Fin 0 → Matrix H H ℝ
    | zero => simp
    --> ih : ∀ (f : Fin n → Matrix H H ℝ), h * (ofFn fun i => g * f i * h).prod = (ofFn f).prod * h
    --> f : Fin (n + 1) → Matrix H H ℝ
    | succ n ih => rw [ofFn_succ, prod_cons, Matrix.mul_assoc, ih]; /-> ⊢ h * (g * f 0 * ((ofFn fun i => f i.succ).prod * h)) = (ofFn f).prod * h -/ simp [← Matrix.mul_assoc, i]
  obtain _ | n := n
  --> hn : 0 < 0;  X : Fin 0 → Ten H D H U;  d : Fin 0 → D;  u : Fin 0 → U
  · omega
  --> hn : 0 < n + 1;  X : Fin (n + 1) → Ten H D H U;  d : Fin (n + 1) → D;  u : Fin (n + 1) → U
  simp only [slice_hprod, slice_conjH, ofFn_succ, prod_cons]
  --> ⊢ g * slice (X 0) (d 0) (u 0) * h * (ofFn fun i => g * slice (X i.succ) (d i.succ) (u i.succ) * h).prod = g * (slice (X 0) (d 0) (u 0) * (ofFn fun i => slice (X i.succ) (d i.succ) (u i.succ)).prod) * h
  rw [Matrix.mul_assoc, k]; /-> ⊢ g * slice (X 0) (d 0) (u 0) * (… * h) = g * (slice (X 0) (d 0) (u 0) * (ofFn fun i => slice (X i.succ) (d i.succ) (u i.succ)).prod) * h -/ simp only [Matrix.mul_assoc]

theorem chan_hpow (X : Ten H D H U) (n) : chan (hpow X n) = chan X ^ n := by
  simp only [← prod_ofFn_const, chan_eq_sum, slice_hprod, prod_ofFn_sum, prod_ofFn_kron]

/-- `chunks h w i j = w (j + p * i)` -/
def chunks (h : m * p = n) : (Fin n → D) ≃ (Fin m → Fin p → D) :=
  ((finProdFinEquiv.trans (finCongr h)).symm.arrowCongr (.refl D)).trans (Equiv.curry ..)

@[to_additive] theorem prod_chunks [Monoid A] (h : m * p = n) (f : Fin n → A) :
    (ofFn fun i => (ofFn (chunks h f i)).prod).prod = (ofFn f).prod := by
  subst h
  --> f : Fin (m * p) → A  ⊢ (ofFn fun i => (ofFn ((chunks ⋯) f i)).prod).prod = (ofFn f).prod
  simp only [ofFn_mul f, prod_flatten, map_ofFn, show ∀ i j, i * p + j = j + p * i from fun _ _ => by ring]; /-> ⊢ … = (ofFn (prod ∘ fun i => ofFn fun j => f ⟨↑j + p * ↑i, ⋯⟩)).prod -/ rfl

theorem hpow_hpow (h : m * p = n) (X : Ten H D H U) (l d r u) :
    hpow (hpow X p) m l (chunks h d) r (chunks h u) = hpow X n l d r u :=
  congrFun₂ (prod_chunks h fun i => slice X (d i) (u i)) l r

end
end TN
end

section -- Small.Flux
/-! Charges in `ZMod 4`, twisted transfer matrices, tori with fluxes, and the lift to heights. -/
namespace Small
open TN Matrix Finset
noncomputable section

class Chg (α : Type) where cg : α → ZMod 4
export Chg (cg)

variable {H V L D R U K : Type} [Chg H] [Chg V] [Chg L] [Chg D] [Chg R] [Chg U] [Fintype H] [Fintype V] [Fintype L]
  [Fintype D] [Fintype R] [Fintype U] [DecidableEq H] [DecidableEq V] [Field K] {n m p : ℕ} {o o' Q F z : ZMod 4}

instance : Chg (Fin 6) := ⟨q⟩
instance : Chg (L × R) := ⟨fun x => cg x.1 + cg x.2⟩
instance : Chg (Fin n → D) := ⟨fun x => ∑ i, cg (x i)⟩
theorem cg_pair (x : L × R) : cg x = cg x.1 + cg x.2 := rfl
theorem cg_pi (x : Fin n → D) : cg x = ∑ i, cg (x i) := rfl
theorem cg_chunks (h : m * p = n) (x : Fin n → D) : cg (chunks h x) = cg x := by
  simp only [cg_pi, ← List.sum_ofFn]; /-> ⊢ (List.ofFn fun i => (List.ofFn fun i_1 => cg ((chunks h) x i i_1)).sum).sum = (List.ofFn fun i => cg (x i)).sum -/ exact sum_chunks h fun i => cg (x i)

def chi (z : ZMod 4) : ℂ := .I ^ z.val
theorem chi_add : chi (z + F) = chi z * chi F := (pow_eq_pow_mod _ Complex.I_pow_four).symm.trans (pow_add ..)
@[simp] theorem chi_zero : chi 0 = 1 := pow_zero _
@[simp] theorem norm_chi : ‖chi z‖ = 1 := by simp [chi]
theorem conj_chi : starRingEnd ℂ (chi z) = chi (-z) := by
  rw [← Complex.inv_eq_conj norm_chi]; /-> ⊢ (chi z)⁻¹ = chi (-z) -/ exact inv_eq_of_mul_eq_one_left (by simp [← chi_add])
theorem prod_chi (f : Fin n → ZMod 4) : ∏ i, chi (f i) = chi (∑ i, f i) := by
  induction n <;> simp [Fin.prod_univ_succ, Fin.sum_univ_succ, chi_add, *]
theorem sum_chi (Q F) : ∑ z, chi (-(z * F)) * chi (z * Q) = if Q = F then 4 else 0 := by
  simp only [← chi_add, neg_add_eq_sub, ← mul_sub, ← sub_eq_zero (a := Q)]
  --> ⊢ ∑ x, chi (x * (Q - F)) = if Q - F = 0 then 4 else 0
  generalize Q - F = Q
  --> ⊢ ∑ x, chi (x * Q) = if Q = 0 then 4 else 0
  simp only [chi, ZMod.val_mul, ← ZMod.val_eq_zero]
  --> ⊢ ∑ x, Complex.I ^ (x.val * Q.val % 4) = if Q.val = 0 then 4 else 0
  refine (Fin.sum_univ_eq_sum_range (fun z => Complex.I ^ (z * Q.val % 4)) 4).trans ?_
  --> ⊢ ∑ i ∈ range 4, Complex.I ^ (i * Q.val % 4) = if Q.val = 0 then 4 else 0
  have := Q.val_lt
  --> this : Q.val < 4
  interval_cases Q.val <;> simp [sum_range_succ, pow_succ]

def Deg (M : Matrix L R K) (o : ZMod 4) : Prop := ∀ i j, M i j ≠ 0 → cg i + o = cg j
def sec (F : ZMod 4) : Matrix H H K := diagonal fun i => if cg i = F then 1 else 0

theorem deg_iff {M : Matrix H V K} : Deg M o ↔ ∀ F, (sec F : Matrix H H K) * M = M * (sec (F + o) : Matrix V V K) := by
  simp only [sec, ← Matrix.ext_iff, diagonal_mul, mul_diagonal]
  --> ⊢ Deg M o ↔ ∀ (F : ZMod 4) (i : H) (j : V), (if cg i = F then 1 else 0) * M i j = M i j * if cg j = F + o then 1 else 0
  refine ⟨fun h F i j => ?_, fun h i j a => Eq.symm (by_contra fun k => a (by simpa [k] using h (cg i) i j))⟩
  --> h : Deg M o;  F : ZMod 4;  i : H;  j : V
  by_cases a : M i j = 0
  --> a : M i j = 0
  · simp [a]
  --> a : ¬M i j = 0
  · simp [← h i j a]

theorem Deg.comm {M : Matrix H V K} (h : Deg M 0) (F) : (sec F : Matrix H H K) * M = M * (sec F : Matrix V V K) := by
  rw [deg_iff.1 h, add_zero]

theorem Deg.mul {M : Matrix L R K} {N : Matrix R U K} (h : Deg M o) (k : Deg N o') : Deg (M * N) (o + o') := fun i j a => by
  --> ⊢ cg i + (o + o') = cg j
  obtain ⟨x, -, a⟩ := exists_ne_zero_of_sum_ne_zero a
  --> x : R;  a : (fun j => M i j) x * (fun j_1 => N j_1 j) x ≠ 0
  rw [← add_assoc, h i x (left_ne_zero_of_mul a), k x j (right_ne_zero_of_mul a)]

theorem Deg.one : Deg (1 : Matrix H H K) 0 := by simp [deg_iff]

theorem Deg.inv {M : Matrix H V K} {N : Matrix V H K} (h : Deg M 0) (a : M * N = 1) (b : N * M = 1) : Deg N 0 :=
  deg_iff.2 fun F => by simpa [Matrix.mul_assoc, a, ← Matrix.mul_assoc N M, b] using congrArg (N * · * N) (h.comm F).symm

def Cons (X : Ten L D R U) (o : ZMod 4) : Prop := ∀ l d r u, X l d r u ≠ 0 → cg l + cg d + o = cg r + cg u

theorem cons_iff {X : Ten L D R U} : Cons X o ↔ ∀ d u, Deg (TN.slice X d u) (cg d + o - cg u) :=
  ⟨fun h d u l r a => by linear_combination h l d r u a, fun h l d r u a => by linear_combination h d u l r a⟩

theorem Cons.hpow {X : Ten H D H U} (h : Cons X o) (n : ℕ) : Cons (hpow X n) (n * o) := cons_iff.2 fun d u => by
  --> ⊢ Deg (TN.slice (TN.hpow X n) d u) (cg d + ↑n * o - cg u)
  simp only [slice_hprod, cg_pi]
  --> ⊢ Deg (List.ofFn fun i => TN.slice X (d i) (u i)).prod (∑ i, cg (d i) + ↑n * o - ∑ i, cg (u i))
  induction n with
  --> d : Fin 0 → D;  u : Fin 0 → U
  --> ⊢ Deg (List.ofFn fun i => TN.slice X (d i) (u i)).prod (∑ i, cg (d i) + ↑0 * o - ∑ i, cg (u i))
  | zero => simpa using Deg.one
  | succ n ih =>
    --> ih : ∀ (d : Fin n → D) (u : Fin n → U), Deg (List.ofFn fun i => TN.slice X (d i) (u i)).prod (∑ i, cg (d i) + ↑n * o - ∑ i, cg (u i))
    --> d : Fin (n + 1) → D;  u : Fin (n + 1) → U
    --> ⊢ Deg (List.ofFn fun i => TN.slice X (d i) (u i)).prod (∑ i, cg (d i) + ↑(n + 1) * o - ∑ i, cg (u i))
    simp only [List.ofFn_succ, List.prod_cons, Fin.sum_univ_succ, Nat.cast_succ]
    --> ⊢ Deg (TN.slice X (d 0) (u 0) * (List.ofFn fun i => TN.slice X (d i.succ) (u i.succ)).prod) (cg (d 0) + ∑ i, cg (d i.succ) + (↑n + 1) * o - (cg (u 0) + ∑ i, cg (u i.succ)))
    convert (cons_iff.1 h _ _).mul (ih _ _) using 1; /-> ⊢ … - (cg (u 0) + ∑ i, cg (u i.succ)) = cg (d 0) + o - cg (u 0) + (∑ i, cg (d i.succ) + ↑n * o - ∑ i, cg (u i.succ)) -/ ring

theorem Cons.conjH {X : Ten L D R U} {g : Matrix H L ℝ} {h : Matrix R V ℝ} (c : Cons X o) (a : Deg g 0) (b : Deg h 0) :
    Cons (conjH g X h) o := cons_iff.2 fun d u l r k => by
  --> ⊢ cg l + (cg d + o - cg u) = cg r
  linear_combination (a.mul (cons_iff.1 c d u)).mul b l r k

theorem Cons.vcat {X : Ten L D L V} {Y : Ten R V R U} (h : Cons X o) (k : Cons Y o') : Cons (vcat X Y) (o + o') :=
  fun l d r u a => by
  --> ⊢ cg l + cg d + (o + o') = cg r + cg u
  obtain ⟨x, -, a⟩ := exists_ne_zero_of_sum_ne_zero a
  --> x : V;  a : X l.1 d r.1 x * Y l.2 x r.2 u ≠ 0
  rw [cg_pair, cg_pair]; /-> ⊢ cg l.1 + cg l.2 + cg d + (o + o') = cg r.1 + cg r.2 + cg u -/ linear_combination h _ _ _ _ (left_ne_zero_of_mul a) + k _ _ _ _ (right_ne_zero_of_mul a)

/-- The left leg joined to the right leg with the twist `z`. -/
def tw (z : ZMod 4) (X : Ten L D L U) : Matrix D U ℂ := of fun d u => ∑ x, chi (z * cg x) * X x d x u

theorem Cons.tw {X : Ten L D L U} (h : Cons X o) (z) : Deg (tw z X) o := fun d u a => by
  --> ⊢ cg d + o = cg u
  obtain ⟨x, -, a⟩ := exists_ne_zero_of_sum_ne_zero a
  --> x : L;  a : chi (z * cg x) * ↑(X x d x u) ≠ 0
  linear_combination h x d x u (Complex.ofReal_ne_zero.1 (right_ne_zero_of_mul a))

theorem tw_vcat (X : Ten L D L V) (Y : Ten R V R U) : tw z (vcat X Y) = tw z X * tw z Y := by
  ext; /-> i✝ : D;  j✝ : U  ⊢ tw z (vcat X Y) i✝ j✝ = (tw z X * tw z Y) i✝ j✝ -/ einsum [tw, vcat, cg_pair, mul_add, chi_add, Complex.ofReal_sum, Complex.ofReal_mul]

theorem tw_conjH {g : Matrix L H ℝ} {h : Matrix H L ℝ} (i : h * g = 1) (a : Deg g 0) (X : Ten H D H U) :
    tw z (conjH g X h) = tw z X := by
  have k (x y) : chi (z * cg x) * g x y = chi (z * cg y) * g x y :=
    mul_eq_mul_right_iff.2 (or_iff_not_imp_right.2 fun k => by rw [← a x y (mod_cast k), add_zero])
  ext d u
  --> d : D;  u : U  ⊢ tw z (conjH g X h) d u = tw z X d u
  refine Eq.trans ?_ (show ∑ x, chi (z * cg x) * (TN.slice X d u * (h * g)) x x = _ by rw [i, mul_one]; /-> ⊢ ∑ x, chi (z * cg x) * ↑(TN.slice X d u x x) = tw z X d u -/ rfl)
  --> ⊢ tw z (conjH g X h) d u = ∑ x, chi (z * cg x) * ↑((TN.slice X d u * (h * g)) x x)
  einsum [tw, Complex.ofReal_sum, Complex.ofReal_mul, ← mul_assoc, k]

theorem tw_hpow [NeZero n] (X : Ten H D H U) (d u) :
    tw z (hpow X n) d u = ∑ h : Fin n → H, chi (z * cg (h 0)) * ∏ i, (X (h i) (d i) (h (i + 1)) (u i) : ℂ) := by
  refine .trans ?_ (diag_prod_ofFn (fun x => chi (z * cg x)) (cx ∘ fun i => TN.slice X (d i) (u i)))
  --> ⊢ tw z (hpow X n) d u = ∑ x, chi (z * cg x) * (List.ofFn (⇑cx ∘ fun i => TN.slice X (d i) (u i))).prod x x
  rw [← List.map_ofFn, ← map_list_prod]; /-> ⊢ tw z (hpow X n) d u = ∑ x, chi (z * cg x) * cx (List.ofFn fun i => TN.slice X (d i) (u i)).prod x x -/ rfl

theorem tw_zero (hn : 0 < n) (X : Ten H D H U) : tw 0 (hpow X n) = (ring fun _ => X).map Complex.ofRealHom := by
  have := NeZero.of_pos hn
  --> this : NeZero n
  ext; /-> i✝ : Fin n → D;  j✝ : Fin n → U  ⊢ tw 0 (hpow X n) i✝ j✝ = (ring fun x => X).map (⇑Complex.ofRealHom) i✝ j✝ -/ simp [tw_hpow, ring]

/-- `Z0 n m = ZF a n m 0 0` -/
def ZF (X : Ten H V H V) (n m : ℕ) [NeZero n] [NeZero m] (Q F : ZMod 4) : ℝ :=
  ∑ h : Fin n → Fin m → H, ∑ v : Fin n → Fin m → V, if ∑ j, cg (h 0 j) = F ∧ ∑ i, cg (v i 0) = Q then
    ∏ i, ∏ j, X (h i j) (v i j) (h (i + 1) j) (v i (j + 1)) else 0

def ZC (T : ZMod 4 → Matrix V V ℂ) (m : ℕ) (Q F : ZMod 4) : ℂ := ∑ z, chi (-(z * F)) * (sec Q * T z ^ m).trace

variable [NeZero n] [NeZero m] (X : Ten H V H V)

theorem ZF_rot : ZF (rot X) m n F Q = ZF X n m Q F := sum_comm.trans <| Fintype.sum_equiv (Equiv.piComm _) _ _ fun _ =>
  Fintype.sum_equiv (Equiv.piComm _) _ _ fun _ => if_congr and_comm prod_comm rfl

theorem ZC_eq : ZC (tw · (hpow X n)) m Q F = (4 * ZF X n m Q F : ℝ) := by
  rw [← ZF_rot]
  --> ⊢ ZC (fun x => tw x (hpow X n)) m Q F = ↑(4 * ZF (rot X) m n F Q)
  simp only [ZC, trace, Matrix.diag, sec, diagonal_mul, ← prod_ofFn_const, diag_prod_ofFn, tw_hpow, Fintype.prod_sum,
    prod_mul_distrib, prod_chi, ← Finset.mul_sum]
  --> ⊢ ∑ x, chi (-(x * F)) * ∑ x_1, (if cg (x_1 0) = Q then 1 else 0) * ∑ x_2, chi (x * ∑ i, cg (x_2 i 0)) * ∏ x, ∏ i, ↑(X (x_2 x i) (x_1 x i) (x_2 x (i + 1)) (x_1 (x + 1) i)) = ↑(4 * ZF (rot X) m n F Q)
  simp only [ZF, Finset.mul_sum, Complex.ofReal_sum]
  --> ⊢ ∑ x, ∑ x_1, ∑ i, chi (-(x * F)) * ((if cg (x_1 0) = Q then 1 else 0) * (chi (∑ i_1, x * cg (i i_1 0)) * ∏ x, ∏ i_1, ↑(X (i x i_1) (x_1 x i_1) (i x (i_1 + 1)) (x_1 (x + 1) i_1)))) = ∑ x, ∑ i, ↑(4 * if ∑ j, cg (x 0 j) = Q ∧ ∑ i_1, cg (i i_1 0) = F then ∏ i_1, ∏ j, rot X (x i_1 j) (i i_1 j) (x (i_1 + 1) j) (i i_1 (j + 1)) else 0)
  rw [← sum_comm_cycle]
  --> ⊢ ∑ x, ∑ y, ∑ z, chi (-(z * F)) * ((if cg (x 0) = Q then 1 else 0) * (chi (∑ i, z * cg (y i 0)) * ∏ x_1, ∏ i, ↑(X (y x_1 i) (x x_1 i) (y x_1 (i + 1)) (x (x_1 + 1) i)))) = …
  refine sum_congr rfl fun v _ => sum_congr rfl fun h _ => ?_
  --> v : Fin m → Fin n → V;  x✝¹ : v ∈ univ;  h : Fin m → Fin n → H;  x✝ : h ∈ univ
  --> ⊢ ∑ z, chi (-(z * F)) * ((if cg (v 0) = Q then 1 else 0) * (chi (∑ i, z * cg (h i 0)) * ∏ x, ∏ i, ↑(X (h x i) (v x i) (h x (i + 1)) (v (x + 1) i)))) = ↑(4 * if ∑ j, cg (v 0 j) = Q ∧ ∑ i, cg (h i 0) = F then ∏ i, ∏ j, rot X (v i j) (h i j) (v (i + 1) j) (h i (j + 1)) else 0)
  have k (a b Q) : ∑ z, chi (-(z * F)) * (a * (chi (z * Q) * b)) = a * (if Q = F then 4 else 0) * b := by
    rw [← sum_chi]; /-> ⊢ ∑ z, chi (-(z * F)) * (a * (chi (z * Q) * b)) = (a * ∑ z, chi (-(z * F)) * chi (z * Q)) * b -/ einsum []
  simp only [← Finset.mul_sum, k, cg_pi, ite_and]
  --> ⊢ ((if ∑ i, cg (v 0 i) = Q then 1 else 0) * if ∑ i, cg (h i 0) = F then 4 else 0) * … = ↑(4 * if ∑ j, cg (v 0 j) = Q then if ∑ i, cg (h i 0) = F then … else 0 else 0)
  split_ifs <;> simp [rot]

def lift (X : Ten L D R U) : Ten (ZMod 4 × L) (ZMod 4 × D) (ZMod 4 × R) (ZMod 4 × U) := fun l d r u =>
  (if d.1 = l.1 then 1 else 0) * (if r.1 = l.1 + cg d.2 then 1 else 0) * (if u.1 = l.1 + -cg l.2 then 1 else 0) *
    X l.2 d.2 r.2 u.2

theorem cyc_ind {p : Fin n → Prop} (h : ∀ i, p i → p (i + 1)) : (∀ i, p i) ↔ p 0 := by
  obtain ⟨n, rfl⟩ := n.exists_eq_succ_of_ne_zero NeZero.out
  --> p : Fin n.succ → Prop;  h : ∀ (i : Fin n.succ), p i → p (i + 1)  ⊢ (∀ (i : Fin n.succ), p i) ↔ p 0
  exact ⟨(· 0), fun a => Fin.induction a fun i b => Fin.coeSucc_eq_succ ▸ h _ b⟩

theorem sum_heights {G : Type} [AddCommGroup G] [Fintype G] [DecidableEq G] (c : Fin n → G) (f : G → ℝ) :
    ∑ η : Fin n → G, f (η 0) * ∏ i, (if η (i + 1) = η i + c i then 1 else 0) = if ∑ i, c i = 0 then ∑ x, f x else 0 := by
  have k {n} (c : Fin n → G) (x y) : (List.ofFn fun i => of fun x y => if y = x + c i then (1 : ℝ) else 0).prod x y =
      if y = x + ∑ i, c i then 1 else 0 := by
    induction n generalizing x with
    --> c : Fin 0 → G
    | zero => simp [one_apply, eq_comm]
    --> ih : ∀ (c : Fin n → G) (x : G), (List.ofFn fun i => of fun x y => if y = x + c i then 1 else 0).prod x y = if y = x + ∑ i, c i then 1 else 0
    --> c : Fin (n + 1) → G
    | succ n ih => ein_nf [List.ofFn_succ, List.prod_cons, ih, Fin.sum_univ_succ, add_assoc]
  exact (diag_prod_ofFn f fun i => of fun x y => if y = x + c i then 1 else 0).symm.trans (by simp [k])

theorem prod_ind {p : Fin n → Prop} [DecidablePred p] : ∏ i, (if p i then 1 else 0 : ℝ) = if ∀ i, p i then 1 else 0 := by
  rw [Fintype.prod_boole]; /-> ⊢ (if ∀ (i : Fin n), p i then 1 else 0) = if ∀ (i : Fin n), p i then 1 else 0 -/ congr

theorem sum_pi_pair {α β : Type} [Fintype α] [Fintype β] (f : (Fin n → Fin m → α × β) → ℝ) :
    ∑ x, f x = ∑ y : Fin n → Fin m → β, ∑ x : Fin n → Fin m → α, f fun i j => (x i j, y i j) := by
  rw [← Fintype.sum_prod_type']
  --> ⊢ ∑ x, f x = ∑ x, f fun i j => (x.2 i j, x.1 i j)
  exact Fintype.sum_equiv ⟨fun x => (fun i j => (x i j).2, fun i j => (x i j).1), fun x i j => (x.2 i j, x.1 i j),
    fun _ => rfl, fun _ => rfl⟩ _ _ fun _ => rfl

theorem Zt_lift (c : Cons X 0) : Zt (lift X) n m = 4 * ZF X n m 0 0 := by
  simp only [Zt, torus, ZF, sum_pi_pair, Finset.mul_sum, finRotate_apply, lift, prod_mul_distrib]
  refine sum_congr rfl fun h _ => sum_comm.trans (sum_congr rfl fun v _ => ?_)
  --> h : Fin n → Fin m → H;  x✝¹ : h ∈ univ;  v : Fin n → Fin m → V;  x✝ : v ∈ univ
  --> ⊢ ∑ x, ∑ x_1, (((∏ x_2, ∏ x_3, if x_1 x_2 x_3 = x x_2 x_3 then 1 else 0) * ∏ x_2, ∏ x_3, if x (x_2 + 1) x_3 = x x_2 x_3 + cg (v x_2 x_3) then 1 else 0) * ∏ x_2, ∏ x_3, if x_1 x_2 (x_3 + 1) = x x_2 x_3 + -cg (h x_2 x_3) then 1 else 0) * ∏ x, ∏ x_2, X (h x x_2) (v x x_2) (h (x + 1) x_2) (v x (x_2 + 1)) = 4 * if ∑ j, cg (h 0 j) = 0 ∧ ∑ i, cg (v i 0) = 0 then ∏ i, ∏ j, X (h i j) (v i j) (h (i + 1) j) (v i (j + 1)) else 0
  generalize e : ∏ i, ∏ j, X (h i j) (v i j) (h (i + 1) j) (v i (j + 1)) = w
  --> w : ℝ;  e : ∏ i, ∏ j, X (h i j) (v i j) (h (i + 1) j) (v i (j + 1)) = w
  --> ⊢ ∑ x, ∑ x_1, … * w = 4 * if … then w else 0
  by_cases w0 : w = 0
  --> w0 : w = 0
  · simp [w0]
  --> w0 : ¬w = 0
  simp only [← e, prod_eq_zero_iff, mem_univ, true_and, not_exists] at w0
  --> w0 : ∀ (x : Fin n) (x_1 : Fin m), ¬X (h x x_1) (v x x_1) (h (x + 1) x_1) (v x (x_1 + 1)) = 0
  replace c i j := c _ _ _ _ (w0 i j)
  --> c : ∀ (i : Fin n) (j : Fin m), cg (h i j) + cg (v i j) + 0 = cg (h (i + 1) j) + cg (v i (j + 1))
  have k := sum_heights (fun i j => cg (v i j)) fun η => w * ∏ j, if η (j + 1) = η j + -cg (h 0 j) then 1 else 0
  --> k : (∑ η, (w * ∏ j, if η 0 (j + 1) = η 0 j + -cg (h 0 j) then 1 else 0) * ∏ i, if η (i + 1) = η i + fun j => cg (v i j) then 1 else 0) = if (∑ i, fun j => cg (v i j)) = 0 then ∑ x, w * ∏ j, if x (j + 1) = x j + -cg (h 0 j) then 1 else 0 else 0
  rw [sum_heights _ fun _ => w] at k
  --> k : … = if (∑ i, fun j => cg (v i j)) = 0 then if ∑ i, -cg (h 0 i) = 0 then ∑ x, w else 0 else 0
  convert k using 2 with η
  --> η : Fin n → Fin m → ZMod 4;  a✝ : η ∈ univ
  --> ⊢ ∑ x, (((∏ x_1, ∏ x_2, if x x_1 x_2 = η x_1 x_2 then 1 else 0) * ∏ x_1, ∏ x_2, if η (x_1 + 1) x_2 = η x_1 x_2 + cg (v x_1 x_2) then 1 else 0) * ∏ x_1, ∏ x_2, if x x_1 (x_2 + 1) = η x_1 x_2 + -cg (h x_1 x_2) then 1 else 0) * w = (w * ∏ j, if η 0 (j + 1) = η 0 j + -cg (h 0 j) then 1 else 0) * ∏ i, if η (i + 1) = η i + fun j => cg (v i j) then 1 else 0
  · rw [Fintype.sum_eq_single η fun η' a => by simp [prod_ind, ← funext_iff (f := η' _), ← funext_iff (f := η'), a]]
    --> ⊢ (((∏ x, ∏ x_1, if η x x_1 = η x x_1 then 1 else 0) * ∏ x, ∏ x_1, if η (x + 1) x_1 = η x x_1 + cg (v x x_1) then 1 else 0) * ∏ x, ∏ x_1, if η x (x_1 + 1) = η x x_1 + -cg (h x x_1) then 1 else 0) * w = …
    simp only [prod_ind, funext_iff, Pi.add_apply]
    --> ⊢ (((if ∀ (i : Fin n) (i : Fin m), True then 1 else 0) * if ∀ (i : Fin n) (i_1 : Fin m), η (i + 1) i_1 = η i i_1 + cg (v i i_1) then 1 else 0) * if ∀ (i : Fin n) (i_1 : Fin m), η i (i_1 + 1) = η i i_1 + -cg (h i i_1) then 1 else 0) * w = (w * if ∀ (i : Fin m), η 0 (i + 1) = η 0 i + -cg (h 0 i) then 1 else 0) * if ∀ (i : Fin n) (x : Fin m), η (i + 1) x = η i x + cg (v i x) then 1 else 0
    by_cases a : ∀ i j, η (i + 1) j = η i j + cg (v i j)
    --> a : ∀ (i : Fin n) (j : Fin m), η (i + 1) j = η i j + cg (v i j)
    · simp [a, @cyc_ind n _ (fun i => ∀ j, η i (j + 1) = η i j + -cg (h i j)) fun i b j => by
        --> i : Fin n;  b : ∀ (j : Fin m), η i (j + 1) = η i j + -cg (h i j);  j : Fin m
        --> ⊢ η (i + 1) (j + 1) = η (i + 1) j + -cg (h (i + 1) j)
        rw [a, a, b]; /-> ⊢ η i j + -cg (h i j) + cg (v i (j + 1)) = η i j + cg (v i j) + -cg (h (i + 1) j) -/ linear_combination -c i j]
    --> a : ¬∀ (i : Fin n) (j : Fin m), η (i + 1) j = η i j + cg (v i j)
    · simp [a]
  --> ⊢ (4 * …) = if (∑ i, fun j => cg (v i j)) = 0 then if ∑ i, -cg (h 0 i) = 0 then ∑ x, w else 0 else 0
  · simp [funext_iff, ← ite_and, and_comm, @cyc_ind m _ (fun j => ∑ i, cg (v i j) = 0) fun j b => by
      --> j : Fin m;  b : ∑ i, cg (v i j) = 0  ⊢ ∑ i, cg (v i (j + 1)) = 0
      have := Fintype.sum_congr _ _ (c · j)
      --> this : ∑ a, (cg (h a j) + cg (v a j) + 0) = ∑ a, (cg (h (a + 1) j) + cg (v a (j + 1)))
      simpa [sum_add_distrib, b, ← Equiv.sum_comp (.addRight 1) fun i => cg (h i j)] using this]

end
end Small
end

section -- Clo.Far
/-! A tensor whose channels are very nearly of rank one satisfies the hypotheses of `jump_core`, once doubled and gauged. -/
namespace Clo
open Matrix TN Real
open scoped Kronecker
noncomputable section
variable {H V I J : Type} [Fintype H] [Fintype V] [Fintype I] [Fintype J] [DecidableEq H] [DecidableEq V] {n : ℕ} {X : Ten H V H V}
  {μ ρ c k L lam lam' y y' ℓ₁ ℓ₂ ℓ₃ κ₁ κ₂ κ₃ : ℝ} {g h : Matrix H H ℝ}

def mat (X : Ten H V H V) : Matrix (V × V) (H × H) ℝ := of fun d l => X l.1 d.1 l.2 d.2
def twin (X : Ten H V H V) := tens X (flipV X)
def cube (X : Ten H V H V) := vcat X (vcat X X)
def seen (T : Matrix I (V × V) ℝ) (X : Ten H V H J) := hs (chan (act T (hcat X X)))

theorem Zt_twin {m} (h : 0 < m) (k : 0 < n) : Zt (twin X) n m = Zt X n m ^ 2 := by
  have := NeZero.of_pos h; have := NeZero.of_pos k
  --> this✝ : NeZero m;  this : NeZero n
  have : Zt (flipV X) n m = Zt X n m := by rw [Zt_eq _ h, Zt_eq _ h, ← ring_transpose, ← transpose_pow, trace_transpose]
  rw [sq]; nth_rw 1 [← this]; /-> ⊢ Zt (twin X) n m = Zt (flipV X) n m * Zt X n m -/ einsum [Zt, torus, twin, tens, Small.sum_pi_pair, Finset.prod_mul_distrib]

/-- What annihilates the MPS `mat X` annihilates the range of `twin X`. -/
def Supp (X : Ten H V H V) (μ ρ : ℝ) : Prop :=
  ∀ {I : Type} [Fintype I] (T : Matrix I _ ℝ), OpLe T 1 → seen T (twin X) ≤ μ * seen T (ofMat (mat X)) + ρ

theorem supp_abs (e : I ≃ V × V) {T : Matrix J I ℝ} (o : OpLe T 1) {M R : Matrix V V ℝ} {v u} (h : M = vecMulVec v u + R)
    (a : hs (vecMulVec v u) ≤ μ) (b : hs R ≤ ρ) : hs (T * (M ⊗ₖ Mᵀ).submatrix e e) ≤ μ * vn (T *ᵥ flat M ∘ e) + ρ * (3 * μ + ρ) := by
  have k {A B : Matrix V V ℝ} {x y} (a : hs A ≤ x) (b : hs B ≤ y) : hs (T * (A ⊗ₖ Bᵀ).submatrix e e) ≤ x * y := by
    grw [o.hs_mul_left, hs, hs2_submatrix, hs2_kron, hs2_transpose, sqrt_mul (hs2_nonneg A), one_mul]
    --> ⊢ √(hs2 A) * √(hs2 B) ≤ x * y
    exact mul_le_mul a b (hs_nonneg B) ((hs_nonneg A).trans a)
  have l (A : Matrix V V ℝ) : vn (flat A ∘ e) = hs A := by rw [vn, comp_equiv_dotProduct_comp_equiv, hs_eq_vn, vn]
  have p : ((vecMulVec v u) ⊗ₖ (vecMulVec v u)ᵀ).submatrix e e = vecMulVec (flat M ∘ e - flat R ∘ e) (flat (vecMulVec v u)ᵀ ∘ e) := by
    ext; simp [h, flat, vecMulVec_apply]; /-> i✝ j✝ : I  ⊢ v (e i✝).1 * u (e j✝).1 * (u (e i✝).2 * v (e j✝).2) = v (e i✝).1 * u (e i✝).2 * (u (e j✝).1 * v (e j✝).2) -/ ring
  have q := vn_sub_le (T *ᵥ flat M ∘ e) (T *ᵥ flat R ∘ e)
  --> q : vn (T *ᵥ flat M ∘ ⇑e - T *ᵥ flat R ∘ ⇑e) ≤ vn (T *ᵥ flat M ∘ ⇑e) + vn (T *ᵥ flat R ∘ ⇑e)
  grw [o.vn_le (flat R ∘ e), l, b] at q
  --> q : vn (T *ᵥ flat M ∘ ⇑e - T *ᵥ flat R ∘ ⇑e) ≤ vn (T *ᵥ flat M ∘ ⇑e) + 1 * ρ
  conv_lhs => simp only [h, transpose_add, add_kronecker, kronecker_add, submatrix_add, Pi.add_apply, Matrix.mul_add]
  --> ⊢ hs (T * (kroneckerMap (fun x1 x2 => x1 * x2) (vecMulVec v u) (vecMulVec v u)ᵀ).submatrix ⇑e ⇑e + T * (kroneckerMap (fun x1 x2 => x1 * x2) R (vecMulVec v u)ᵀ).submatrix ⇑e ⇑e + (T * (kroneckerMap (fun x1 x2 => x1 * x2) (vecMulVec v u) Rᵀ).submatrix ⇑e ⇑e + T * (kroneckerMap (fun x1 x2 => x1 * x2) R Rᵀ).submatrix ⇑e ⇑e)) ≤ …
  grw [hs_add_le, hs_add_le, hs_add_le, p, mul_vecMulVec, hs_vecMulVec, l, hs_transpose, mulVec_sub]
  --> ⊢ vn (T *ᵥ flat M ∘ ⇑e - T *ᵥ flat R ∘ ⇑e) * hs (vecMulVec v u) + hs (T * …) + (hs (T * …) + hs (T * …)) ≤ …
  linr [k a b, k b a, k b b, mul_le_mul q a (hs_nonneg _) ((vn_nonneg _).trans q)]

theorem supp_of {v u R} (h : chan (rot (hcat X X)) = vecMulVec v u + R) (a : hs (vecMulVec v u) ≤ μ) (b : hs R ≤ ρ) :
    Supp X μ (ρ * (3 * μ + ρ)) := fun T o => by
  --> ⊢ seen T (twin X) ≤ μ * seen T (ofMat (mat X)) + ρ * (3 * μ + ρ)
  rw [seen, seen, ← hs_chan_rot, ← hs_chan_rot (act _ _), chan_act, chan_act]
  --> ⊢ hs (kroneckerMap (fun x1 x2 => x1 * x2) T T * chan (rot (hcat (twin X) (twin X)))) ≤ μ * hs (kroneckerMap (fun x1 x2 => x1 * x2) T T * chan (rot (hcat (ofMat (mat X)) (ofMat (mat X))))) + ρ * (3 * μ + ρ)
  let p (V : Type) := Equiv.prodProdProdComm V V V V
  have k {I J : Type} [Fintype I] [Fintype J] (T : Matrix I J ℝ) (M : Matrix J ((Unit × Unit) × Unit × Unit) ℝ) :
      hs (T * M) = vn (T *ᵥ (M · (((), ()), (), ()))) :=
    congrArg sqrt (by einsum [hs2, sq])
  rw [k]
  --> ⊢ … ≤ μ * vn (… *ᵥ fun x => chan … x (((), ()), (), ())) + ρ * (3 * μ + ρ)
  convert supp_abs (((p V).prodCongr (p V)).trans (p _)) (mul_one (1 : ℝ) ▸ o.kron o) h a b <;> (try ext) <;>
    einsum [chan, hcat, twin, tens, ofMat, mat, p, Function.comp, Equiv.trans_apply, Equiv.prodCongr_apply, Prod.map, Equiv.prodProdProdComm_apply]

theorem seen_conj (T : Matrix I (V × V) ℝ) {X Y : Ten H V H J} (i : h * g = 1) (a : OpLe g c) (b : OpLe h c) (e : Y = conjH g X h) :
    seen T Y ≤ c ^ 4 * seen T X := by
  grw [seen, e, show hcat _ _ = conjH g (hcat X X) h from slice_ext fun d u => show g * _ * h * (g * _ * h) = g * (TN.slice X _ _ * TN.slice X _ _) * h by
    simp only [mul_assoc, ← mul_assoc h, i, one_mul], show act _ _ = conjH g (act T (hcat X X)) h by ext; einsum [act], chan_conjH,
    (a.kron a).hs_mul_mul (b.kron b), seen]
  --> ⊢ c * c * (c * c) * hs (chan (act T (hcat X X))) ≤ c ^ 4 * hs (chan (act T (hcat X X)))
  linr []

theorem kron_inv {g' h' : Matrix V V ℝ} (i : h * g = 1) (j : h' * g' = 1) : h ⊗ₖ h' * g ⊗ₖ g' = 1 := by
  rw [← mul_kronecker_mul, i, j, one_kronecker_one]

theorem Supp.conj (S : Supp X μ ρ) (i : h * g = 1) (a : OpLe g c) (b : OpLe h c) (m0 : 0 ≤ μ) (x : c ^ 12 * μ = y) (z : c ^ 8 * ρ ≤ y') :
    Supp (conjH g X h) y y' := fun T o => by
  --> ⊢ seen T (twin (conjH g X h)) ≤ y * seen T (ofMat (mat (conjH g X h))) + y'
  grw [seen_conj T (X := twin X) (kron_inv i i) (a.kron a) (b.kron b) (by ext; einsum [twin, tens]), S T o,
    seen_conj T (X := conjH g (ofMat (mat X)) h) (mul_eq_one_comm.1 i) b a (slice_ext fun _ _ => by
      --> x✝¹ : V × V;  x✝ : Unit
      --> ⊢ slice (ofMat (mat X)) x✝¹ x✝ = slice (conjH h (conjH g (ofMat (mat X)) h) g) x✝¹ x✝
      simp only [slice_conjH, mul_assoc, ← mul_assoc h g, i, one_mul, mul_one]), ← x, ← z,
    show conjH g (ofMat _) h = ofMat (mat (conjH g X h)) from rfl]
  --> ⊢ (c * c) ^ 4 * (μ * (c ^ 4 * seen T (ofMat (mat (conjH g X h)))) + ρ) ≤ c ^ 12 * μ * seen T (ofMat (mat (conjH g X h))) + c ^ 8 * ρ
  linr []

def Jumps (X : Ten H V H V) (n : ℕ) : Prop := ∃ Y : Mat, (∀ m > 0, Y.z m 0 = Zt X (2 * n) m ^ 2) ∧ hs2 Y.M ≤ (1 + 2e-32) ^ n

theorem near_cube {v u Y} (S : Split (chan (cube X)) lam' v u Y y) (L1 : 1 ≤ L) (l0 : 0 < lam) (l1 : lam ≤ L) (hX : hs (chan X) ≤ 16 * lam)
    (hY : hs Y ≤ 1e-40 / L ^ 2) (hl : 0.5 ≤ |lam⁻¹ * lam'| ∧ |lam⁻¹ * lam'| ≤ 1 + 1e-34) :
    Near (lam⁻¹ • chan (cube X)) (2e5 * L ^ 2) (1 + 2e-34) := by
  have a : hs (lam⁻¹ • chan (cube X)) ≤ 4096 * L ^ 2 := by
    rw [← hs_chan_rot] at hX
    --> hX : hs (chan (rot X)) ≤ 16 * lam
    grw [hs_smul, ← hs_chan_rot, show rot (cube X) = hcat (rot X) (hcat (rot X) (rot X)) from rfl, chan_hcat, chan_hcat,
      hs_mul_le' hX (hs_mul_le' hX hX), abs_inv, abs_of_pos l0, ← pow_le_pow_left₀ l0.le l1]
    --> ⊢ lam⁻¹ * (16 * lam * (16 * lam * (16 * lam))) ≤ 4096 * lam ^ 2
    exact le_of_eq (by field)
  rw [S.eq, smul_smul, smul_add, smul_smul] at a ⊢
  --> a : hs ((lam⁻¹ * lam' * (1 - y)) • vecMulVec v u + (lam⁻¹ * lam') • Y) ≤ 4096 * L ^ 2
  --> ⊢ Near ((lam⁻¹ * lam' * (1 - y)) • vecMulVec v u + (lam⁻¹ * lam') • Y) (2e5 * L ^ 2) (1 + 2e-34)
  generalize lam⁻¹ * lam' = c at *
  --> c : ℝ;  hl : 0.5 ≤ |c| ∧ |c| ≤ 1 + 1e-34
  --> a : hs ((c * (1 - y)) • vecMulVec v u + c • Y) ≤ 4096 * L ^ 2
  --> ⊢ Near ((c * (1 - y)) • vecMulVec v u + c • Y) (2e5 * L ^ 2) (1 + 2e-34)
  have b : hs Y ≤ 1e-40 := by grw [hY, ← L1]; /-> ⊢ 1e-40 / 1 ^ 2 ≤ 1e-40 -/ norm_num
  refine .mono ?_ ((near_proj (c := c * (1 - y)) S.dot ?_).add (e := (1 + 1e-34) * (1e-40 / L ^ 2)) (by positivity)
    (by grw [add_sub_cancel_left, hs_smul, hl.2, hY]))
  --> ⊢ |c * (1 - y)| + 2e5 * L ^ 2 * ((1 + 1e-34) * (1e-40 / L ^ 2)) ≤ 1 + 2e-34
  · grw [abs_mul, hl.2, abs_sub, S.abs_y, b]; field_simp; /-> ⊢ (1 + 1e-34) * (|1| + 1e-40 + 1e-40 * 2e5) ≤ 1 + 2e-34 -/ norm_num
  --> ⊢ 9 * (vn v * vn u) ≤ 2e5 * L ^ 2
  · replace a := (hs_sub_le _ (c • Y)).trans (add_le_add a (hs_smul ..).le)
    --> a : hs ((c * (1 - y)) • vecMulVec v u + c • Y - c • Y) ≤ 4096 * L ^ 2 + |c| * hs Y
    grw [hl.2, b, add_sub_cancel_right, hs_smul, abs_mul, ← hl.1, ← le_abs_self, le_of_abs_le S.abs_y, b, hs_vecMulVec] at a
    --> a : 0.5 * (1 - 1e-40) * (vn v * vn u) ≤ 4096 * L ^ 2 + (1 + 1e-34) * 1e-40
    linr [a, one_le_pow₀ (n := 2) L1]

theorem jump_gauged {W U Y v u Y'} (S : Split (chan X) lam (flat W) (flat U) Y y) (p : W.PosSemidef) (q : U.PosSemidef)
    (hW : hs W ≤ 2) (hU : hs U ≤ 2) (L1 : 1 ≤ L) (l0 : 0 < lam) (l1 : lam ≤ L) (S' : Split (chan (cube X)) lam' v u Y' y')
    (hY : hs Y ≤ (1e-107 / L ^ 13) ^ 2) (hY' : hs Y' ≤ 1e-40 / L ^ 2) (hl : 0.5 ≤ |lam⁻¹ * lam'| ∧ |lam⁻¹ * lam'| ≤ 1 + 1e-34)
    (s : Supp X (2 * L ^ 6) (7e-214 / L ^ 18)) (hn : 2 ≤ n) : Jumps X n := by
  have k {W : Matrix H H ℝ} (p : W.PosSemidef) (h : hs W ≤ 2) : ∃ a : Matrix (H ⊕ V × V) H ℝ, aᵀ * a = W ∧ n4 a ≤ 2 ∧ ∀ i, a (.inr i) = 0 := by
    obtain ⟨a, ⟨s : aᵀ = a, -⟩, e⟩ := psd_sqrt p
    --> a : Matrix H H ℝ;  e : a * a = W;  s : aᵀ = a
    exact ⟨fromRows a 0, by simp [n4, transpose_fromRows, fromCols_mul_fromRows, s, e, sqrt_le_left, funext_iff]; /-> ⊢ hs W ≤ 2 ^ 2 -/ linr [h]⟩
  obtain ⟨a, a1, a2, a3⟩ := k p hW
  --> a : Matrix (H ⊕ V × V) H ℝ;  a1 : aᵀ * a = W;  a2 : n4 a ≤ 2;  a3 : ∀ (i : V × V), a (Sum.inr i) = 0
  obtain ⟨b, b1, b2, -⟩ := k q hU
  --> b : Matrix (H ⊕ V × V) H ℝ;  b1 : bᵀ * b = U;  b2 : n4 b ≤ 2
  obtain ⟨w, hw⟩ : ∃ w, lam⁻¹ = w * w := ⟨_, (mul_self_sqrt (by positivity)).symm⟩
  have f : chan (ofMat (w • mat X)) = lam⁻¹ • chan X := by ext; /-> i✝ j✝ : H × H  ⊢ chan (ofMat (w • mat X)) i✝ j✝ = (lam⁻¹ • chan X) i✝ j✝ -/ einsum [hw, chan, ofMat, mat]
  have e : chan (ofMat (a ⊗ₖ b)) = vecMulVec (flat W) (flat U) := by ext; /-> i✝ j✝ : H × H  ⊢ chan (ofMat (kroneckerMap (fun x1 x2 => x1 * x2) a b)) i✝ j✝ = vecMulVec (flat W) (flat U) i✝ j✝ -/ einsum [← a1, ← b1, chan, ofMat]
  have v : hs (chan (ofMat (a ⊗ₖ b))) ≤ 2 * 2 := by grw [e, hs_vecMulVec, ← hs_eq_vn, ← hs_eq_vn, hW, hU]
  have d : hs (chan (ofMat (w • mat X)) - chan (ofMat (a ⊗ₖ b))) < (3e-107 / L ^ 13) ^ 2 := by
    grw [f, S.eq, inv_smul_smul₀ l0.ne', ← e, add_sub_right_comm, sub_smul, one_smul, sub_sub_cancel_left, hs_add_le, hs_neg, hs_smul, v, S.abs_y]
    --> ⊢ hs Y * (2 * 2) + hs Y < (3e-107 / L ^ 13) ^ 2
    linr [hY, show 0 < (L ^ 13)⁻¹ ^ 2 by positivity]
  have x : hs (chan (ofMat (w • mat X))) ≤ 16 := by grw [← sub_add_cancel (chan _) (chan (ofMat (a ⊗ₖ b))), hs_add_le, d, v, ← L1]; /-> ⊢ (3e-107 / 1 ^ 13) ^ 2 + 2 * 2 ≤ 16 -/ norm_num
  have z := f ▸ x
  --> z : hs (lam⁻¹ • chan X) ≤ 16
  rw [hs_smul, abs_inv, abs_of_pos l0, inv_mul_le_iff₀' l0] at z
  --> z : hs (chan X) ≤ 16 * lam
  let o : (H × H) × H ≃ H × H × H := ⟨fun x => (x.1.1, x.2, x.1.2), fun x => ((x.1, x.2.2), x.2.1), fun _ => rfl, fun _ => rfl⟩
  refine (jump_core (twin X) _ (a := a) (ι := of fun i p => if i = (.inr p, .inr p) then 1 else 0) (B := 16 * L) (t := 1e-21 / L ^ 2) (y := 1.5e-105 / L ^ 9)
    (by ext; simp [mul_apply, one_apply, eq_comm]) (by ext; simp [mul_apply, a3]) (.trans (by einsum [← a1, ← b1, hs2, sq]) S.dot)
    a2 b2 ((nT_le (sq_nonneg _)).2 (by linr [x])) ?_ (by positivity) (by positivity) d
    (cast (congrArg (Near · _ _) ?_) ((near_cube S' L1 l0 l1 z hY' hl).equiv (o.prodCongr o))) (fun T o h => ?_) (by positivity) hn).imp
    fun Y h => ⟨fun m m0 => (h.1 m m0).trans (Zt_twin m0 (by omega)), h.2.trans (pow_le_pow_left₀ (by positivity) ?_ n)⟩
  --> ⊢ nT (twin X) ≤ 16 * L
  · grw [nT_le (by positivity), twin, chan_tens, chan_flipV, hs, hs2_submatrix, hs2_kron, sqrt_mul_self (hs2_nonneg _), ← hs_sq, z, l1]
  --> ⊢ (lam⁻¹ • chan (cube X)).submatrix ⇑(o.prodCongr o) ⇑(o.prodCongr o) = chan (vcat (twin X) (ofMat (w • mat X)))
  · ext; /-> i✝ j✝ : ((H × H) × H) × (H × H) × H  ⊢ (lam⁻¹ • chan (cube X)).submatrix (⇑(o.prodCongr o)) (⇑(o.prodCongr o)) i✝ j✝ = chan (vcat (twin X) (ofMat (w • mat X))) i✝ j✝ -/ einsum [hw, chan, cube, vcat, twin, tens, ofMat, mat, o, Equiv.prodCongr_apply, Prod.map, Equiv.coe_fn_mk]
  --> T : Matrix ((H ⊕ V × V) × ((H ⊕ V × V) × (H ⊕ V × V)) × (H ⊕ V × V)) ((V × V) × V × V) ℝ
  --> o : OpLe T 1
  --> h : nT (act T (hcat (ofMat (w • mat X)) (ofMat (w • mat X)))) ≤ (2 * 2 ^ 2 + 3 * (3e-107 / L ^ 13)) * (3 * (3e-107 / L ^ 13))
  --> ⊢ nT (act T (hcat (twin X) (twin X))) ≤ 15e-106 / L ^ 9
  · have e {I : Type} [Fintype I] (T : Matrix I _ ℝ) : chan (act T (hcat (ofMat (w • mat X)) (ofMat (w • mat X)))) =
      (lam * lam)⁻¹ • chan (act T (hcat (ofMat (mat X)) (ofMat (mat X)))) := by ext; /-> i✝ j✝ : H × H  ⊢ chan … i✝ j✝ = ((lam * lam)⁻¹ • …) i✝ j✝ -/ einsum [mul_inv, hw, chan, act, hcat, ofMat]
    grw [show 2 * 2 ^ 2 + 3 * (3e-107 / L ^ 13) ≤ 11 by grw [← L1]; norm_num, nT_le (by positivity), e, hs_smul, abs_inv, abs_mul_self,
      inv_mul_le_iff₀ (by positivity), ← sq, l1, ← seen] at h
    --> h : seen T (ofMat (mat X)) ≤ L ^ 2 * (11 * (3 * (3e-107 / L ^ 13))) ^ 2
    grw [nT_le (by positivity), ← seen, s T o, h]; field_simp; /-> ⊢ 2 * 11 ^ 2 * 3 ^ 2 * 3e-107 ^ 2 + 7e-214 ≤ 15e-106 ^ 2 -/ norm_num
  --> S : Split (chan X) lam (flat W) (flat U) Y✝ y;  hY : hs Y✝ ≤ (1e-107 / L ^ 13) ^ 2;  Y : Mat
  --> h : (∀ m > 0, Y.z m 0 = Zt (twin X) (2 * n) m) ∧ hs2 Y.M ≤ ((1 + 2e-34 + 2e5 * L ^ 2 * (16 * L) ^ 2 * ((2 * 2 ^ 2 + 3 * (3e-107 / L ^ 13)) * (3 * (3e-107 / L ^ 13)) + (1e-21 / L ^ 2 * (2 * 2 + 1e-21 / L ^ 2)) ^ 2)) ^ 2 + 2e5 * L ^ 2 * ((1e-21 / L ^ 2)⁻¹ ^ 8 + 1) * (2 + 1e-21 / L ^ 2) ^ 8 * (15e-106 / L ^ 9) ^ 2) ^ n
  --> ⊢ (1 + 2e-34 + 2e5 * L ^ 2 * (16 * L) ^ 2 * ((2 * 2 ^ 2 + 3 * (3e-107 / L ^ 13)) * (3 * (3e-107 / L ^ 13)) + (1e-21 / L ^ 2 * (2 * 2 + 1e-21 / L ^ 2)) ^ 2)) ^ 2 + 2e5 * L ^ 2 * ((1e-21 / L ^ 2)⁻¹ ^ 8 + 1) * (2 + 1e-21 / L ^ 2) ^ 8 * (15e-106 / L ^ 9) ^ 2 ≤ 1 + 2e-32
  have t1 : 1e-21 / L ^ 2 ≤ 1 := by grw [← L1]; /-> ⊢ 1e-21 / 1 ^ 2 ≤ 1 -/ norm_num
  have e1 : 3e-107 / L ^ 13 ≤ (1e-21 / L ^ 2) ^ 2 := by rw [div_pow, ← pow_mul]; /-> ⊢ 3e-107 / L ^ 13 ≤ 1e-21 ^ 2 / L ^ (2 * 2) -/ gcongr <;> norm_num
  have t0 : 0 < 1e-21 / L ^ 2 := by positivity
  generalize ht : 1e-21 / L ^ 2 = t at t0 t1 e1
  --> t : ℝ;  ht : 1e-21 / L ^ 2 = t;  t0 : 0 < t;  t1 : t ≤ 1;  e1 : 3e-107 / L ^ 13 ≤ t ^ 2
  --> ⊢ (1 + 2e-34 + 2e5 * L ^ 2 * (16 * L) ^ 2 * (… + (t * (2 * 2 + t)) ^ 2)) ^ 2 + 2e5 * L ^ 2 * (t⁻¹ ^ 8 + 1) * (2 + t) ^ 8 * (15e-106 / L ^ 9) ^ 2 ≤ 1 + 2e-32
  grw [show 2 * 2 ^ 2 + 3 * (3e-107 / L ^ 13) ≤ 11 by grw [← L1]; norm_num, e1, add_le_add_right t1, add_le_add_right t1,
    add_le_add_right (one_le_pow₀ (n := 8) ((one_le_inv₀ t0).2 t1)) (t⁻¹ ^ 8), ← ht]
  --> ⊢ (1 + 2e-34 + 2e5 * L ^ 2 * (16 * L) ^ 2 * (11 * (3 * (1e-21 / L ^ 2) ^ 2) + (1e-21 / L ^ 2 * (2 * 2 + 1)) ^ 2)) ^ 2 + 2e5 * L ^ 2 * ((1e-21 / L ^ 2)⁻¹ ^ 8 + (1e-21 / L ^ 2)⁻¹ ^ 8) * (2 + 1) ^ 8 * (15e-106 / L ^ 9) ^ 2 ≤ 1 + 2e-32
  field_simp; /-> ⊢ 1e-21 ^ 8 * (1 + 2e-34 + 2e5 * 16 ^ 2 * 1e-21 ^ 2 * (11 * 3 + (2 ^ 2 + 1) ^ 2)) ^ 2 + 2e5 * (1 + 1) * (2 + 1) ^ 8 * 15e-106 ^ 2 ≤ 1e-21 ^ 8 * (1 + 2e-32) -/ norm_num

theorem split_pos {v u Y} (S : Split (chan X) lam v u Y y) (h : hs Y ≤ 0.5) : 0 ≤ lam := by
  have a := hs2_nonneg (ring fun _ : Fin 3 => X)
  --> a : 0 ≤ hs2 (ring fun x => X)
  rw [hs2_ring_const (by omega), (S.pow 3).trace] at a
  --> a : 0 ≤ lam ^ 3 * (1 - y ^ 3 + (Y ^ 3).trace)
  refine (Odd.pow_nonneg_iff (by decide)).1 (nonneg_of_mul_nonneg_left a ?_)
  --> ⊢ 0 < 1 - y ^ 3 + (Y ^ 3).trace
  linr [abs_le.1 (S.pow 3).abs_y, hs_pow_le (j := 3) h (by omega), abs_le.1 (abs_trace_pow_le (j := 3) h (by omega))]

theorem jump (G1 : Good ⟨chan X⟩ ℓ₁ κ₁ (1e-214 / exp k ^ 27)) (G2 : Good ⟨chan (rot (hcat X X))⟩ ℓ₂ κ₂ (1e-214 / exp k ^ 24))
    (G3 : Good ⟨chan (cube X)⟩ ℓ₃ κ₃ (1e-214 / exp k ^ 5)) (N : ℓ₁ ≤ k ∧ κ₁ ≤ k ∧ ℓ₂ ≤ k ∧ κ₂ ≤ k + k ∧ ℓ₃ ≈≈ ℓ₁ ± 1e-35) (hn : 2 ≤ n) :
    Jumps X n := by
  obtain ⟨c, c1, hc⟩ : ∃ c : ℝ, 1 ≤ c ∧ exp k = c ^ 4 := ⟨exp (k / 4), one_le_exp (by linr [G1.k0, N]), by rw [← exp_nat_mul]; congr; /-> ⊢ k = ↑4 * (k / 4) -/ ring⟩
  obtain ⟨l, v, u, Y, y, p, S, r, rfl, k1⟩ := G1
  --> l : ℝ
  --> v u : { ι := H × H, fin := instFintypeProd H H, dec := fun a b => instDecidableEqProd a b, M := chan X }.ι → ℝ
  --> Y : Matrix { ι := H × H, fin := instFintypeProd H H, dec := fun a b => instDecidableEqProd a b, M := chan X }.ι { ι := H × H, fin := instFintypeProd H H, dec := fun a b => instDecidableEqProd a b, M := chan X }.ι ℝ
  --> y : ℝ;  p : l ≠ 0
  --> S : Split { ι := H × H, fin := instFintypeProd H H, dec := fun a b => instDecidableEqProd a b, M := chan X }.M l v u Y y
  --> r : hs Y ≤ 1e-214 / rexp k ^ 27;  k1 : vn v * vn u = rexp κ₁
  --> N : log l ≤ k ∧ κ₁ ≤ k ∧ ℓ₂ ≤ k ∧ κ₂ ≤ k + k ∧ ℓ₃ ≤ log l + 1e-35 ∧ log l ≤ ℓ₃ + 1e-35
  obtain ⟨l2, v2, u2, Y2, y2, p2, S2, r2, rfl, k2⟩ := G2
  --> l2 : ℝ
  --> v2 u2 : { ι := (V × V) × V × V, fin := instFintypeProd (V × V) (V × V), dec := fun a b => instDecidableEqProd a b, M := chan (rot (hcat X X)) }.ι → ℝ
  --> Y2 : Matrix { ι := (V × V) × V × V, fin := instFintypeProd (V × V) (V × V), dec := fun a b => instDecidableEqProd a b, M := chan (rot (hcat X X)) }.ι { ι := (V × V) × V × V, fin := instFintypeProd (V × V) (V × V), dec := fun a b => instDecidableEqProd a b, M := chan (rot (hcat X X)) }.ι ℝ
  --> y2 : ℝ;  p2 : l2 ≠ 0
  --> S2 : Split { ι := (V × V) × V × V, fin := instFintypeProd (V × V) (V × V), dec := fun a b => instDecidableEqProd a b, M := chan (rot (hcat X X)) }.M l2 v2 u2 Y2 y2
  --> r2 : hs Y2 ≤ 1e-214 / rexp k ^ 24;  k2 : vn v2 * vn u2 = rexp κ₂
  --> N : log l ≤ k ∧ κ₁ ≤ k ∧ log l2 ≤ k ∧ κ₂ ≤ k + k ∧ ℓ₃ ≤ log l + 1e-35 ∧ log l ≤ ℓ₃ + 1e-35
  obtain ⟨l3, _, _, Y3, _, p3, S3, r3, rfl, -⟩ := G3
  --> l3 : ℝ
  --> w✝² w✝¹ : { ι := (H × H × H) × H × H × H, fin := instFintypeProd (H × H × H) (H × H × H), dec := fun a b => instDecidableEqProd a b, M := chan (cube X) }.ι → ℝ
  --> Y3 : Matrix { ι := (H × H × H) × H × H × H, fin := instFintypeProd (H × H × H) (H × H × H), dec := fun a b => instDecidableEqProd a b, M := chan (cube X) }.ι { ι := (H × H × H) × H × H × H, fin := instFintypeProd (H × H × H) (H × H × H), dec := fun a b => instDecidableEqProd a b, M := chan (cube X) }.ι ℝ
  --> p3 : l3 ≠ 0
  --> S3 : Split { ι := (H × H × H) × H × H × H, fin := instFintypeProd (H × H × H) (H × H × H), dec := fun a b => instDecidableEqProd a b, M := chan (cube X) }.M l3 w✝² w✝¹ Y3 w✝
  --> r3 : hs Y3 ≤ 1e-214 / rexp k ^ 5
  --> N : log l ≤ k ∧ κ₁ ≤ k ∧ log l2 ≤ k ∧ κ₂ ≤ k + k ∧ log l3 ≤ log l + 1e-35 ∧ log l ≤ log l3 + 1e-35
  obtain ⟨n1, n2, n3, n4, N⟩ := N
  --> n1 : log l ≤ k;  n2 : κ₁ ≤ k;  n3 : log l2 ≤ k;  n4 : κ₂ ≤ k + k
  --> N : log l3 ≤ log l + 1e-35 ∧ log l ≤ log l3 + 1e-35
  simp only [← exp_le_exp (y := k), ← exp_le_exp (y := k + k), exp_add, hc, ← k1, ← k2, exp_log_eq_abs p, exp_log_eq_abs p2] at n1 n2 n3 n4 r r2 r3
  --> n1 : |l| ≤ c ^ 4;  n2 : vn v * vn u ≤ c ^ 4;  n3 : |l2| ≤ c ^ 4;  n4 : vn v2 * vn u2 ≤ c ^ 4 * c ^ 4
  --> r : hs Y ≤ 1e-214 / (c ^ 4) ^ 27;  r2 : hs Y2 ≤ 1e-214 / (c ^ 4) ^ 24
  --> r3 : hs Y3 ≤ 1e-214 / (c ^ 4) ^ 5
  have r1 : hs Y ≤ 0.5 := by grw [r, ← c1]; /-> ⊢ 1e-214 / (1 ^ 4) ^ 27 ≤ 0.5 -/ norm_num
  have r4 : 1e-214 / (c ^ 4) ^ 24 ≤ 1 := by grw [← c1]; /-> ⊢ 1e-214 / (1 ^ 4) ^ 24 ≤ 1 -/ norm_num
  have l0 := (split_pos S r1).lt_of_ne' p
  --> l0 : 0 < l
  have D := Dom.sum (s := .univ) fun d => Dom.sum (s := .univ) fun u => .kron (TN.slice X d u)
  --> D : Dom (∑ i, ∑ i_1, cx (kroneckerMap (fun x1 x2 => x1 * x2) (slice X i i_1) (slice X i i_1))) (∑ i, ∑ i_1, kroneckerMap (fun x1 x2 => x1 * x2) (slice X i i_1) (slice X i i_1))
  rw [← chan_eq_sum] at D
  --> D : Dom (∑ i, ∑ i_1, cx (kroneckerMap (fun x1 x2 => x1 * x2) (slice X i i_1) (slice X i i_1))) (chan X)
  obtain ⟨W, U, S, w, u, hW, hU⟩ := psd_split D S l0 (by linr [r1]) n2
  --> S✝ : Split { ι := H × H, fin := instFintypeProd H H, dec := fun a b => instDecidableEqProd a b, M := chan X }.M l v u✝ Y y
  --> k1 : vn v * vn u✝ = rexp κ₁;  n2 : vn v * vn u✝ ≤ c ^ 4;  W U : Matrix H H ℝ
  --> S : Split (chan X) l (flat W) (flat U) Y y;  w : W.PosSemidef;  u : U.PosSemidef;  hW : hs2 W ≤ c ^ 4
  --> hU : hs2 U ≤ c ^ 4
  obtain ⟨g, h, i, -, ⟨g1, g2, g3, -⟩, h1, h2, h3, -⟩ := balance (K := c ^ 2) (t := 3 / c ^ 2) (c := c) w u
    (by rw [← S.transpose.dot, ← ip_eq_dot, ip_eq_trace, show Uᵀ = U from u.1]) ((hs_le_iff (sq_nonneg c)).2 (by linr [hW]))
    ((hs_le_iff (sq_nonneg c)).2 (by linr [hU])) (by positivity) (inv_le_one_of_one_le₀ (one_le_pow₀ c1)) (by positivity) (inv_inv _).symm
    (by field_simp; /-> ⊢ 1 < 3 -/ norm_num)
  --> g h : Matrix H H ℝ;  i : g * h = 1;  g1 : gᵀ = g;  g2 : OpLe g c
  --> g3 : hs (g * W * g) ≤ √(1 + c ^ 2 * (3 / c ^ 2));  h1 : hᵀ = h;  h2 : OpLe h c
  --> h3 : hs (h * U * h) ≤ √(1 + c ^ 2 * (3 / c ^ 2))
  rw [mul_eq_one_comm] at i
  --> i : h * g = 1
  have t : √(1 + c ^ 2 * (3 / c ^ 2)) ≤ 2 := by rw [sqrt_le_left zero_le_two]; field_simp; /-> ⊢ 1 + 3 ≤ 2 ^ 2 -/ norm_num
  have T := S.conj (kron_inv i i)
  --> T : Split (kroneckerMap (fun x1 x2 => x1 * x2) g g * chan X * kroneckerMap (fun x1 x2 => x1 * x2) h h) l (kroneckerMap (fun x1 x2 => x1 * x2) g g *ᵥ flat W) (flat U ᵥ* kroneckerMap (fun x1 x2 => x1 * x2) h h) (kroneckerMap (fun x1 x2 => x1 * x2) g g * Y * kroneckerMap (fun x1 x2 => x1 * x2) h h) y
  have j := kron_inv i (kron_inv i i)
  --> j : kroneckerMap (fun x1 x2 => x1 * x2) h (kroneckerMap (fun x1 x2 => x1 * x2) h h) * kroneckerMap (fun x1 x2 => x1 * x2) g (kroneckerMap (fun x1 x2 => x1 * x2) g g) = 1
  have T3 := S3.conj (kron_inv j j)
  rw [← chan_conjH] at T T3
  --> T : Split (chan (conjH g X h)) l … … … y
  rw [← mulVec_transpose, ← kroneckerMap_transpose, kron_mulVec_flat, kron_mulVec_flat, g1, h1, h1] at T
  --> T : Split (chan (conjH g X h)) l (flat (g * W * g)) (flat (h * U * h)) … y
  rw [show conjH _ (cube X) _ = cube (conjH g X h) by ext; einsum [cube, vcat]] at T3
  have o {g : Matrix H H ℝ} (a : OpLe g c) := (a.kron (a.kron a)).kron (a.kron (a.kron a))
  --> o : ∀ {g : Matrix H H ℝ}, OpLe g c → OpLe (kroneckerMap (fun x1 x2 => x1 * x2) (kroneckerMap (fun x1 x2 => x1 * x2) g (kroneckerMap (fun x1 x2 => x1 * x2) g g)) (kroneckerMap (fun x1 x2 => x1 * x2) g (kroneckerMap (fun x1 x2 => x1 * x2) g g))) (c * (c * c) * (c * (c * c)))
  have P {g W : Matrix H H ℝ} (a : gᵀ = g) (w : W.PosSemidef) : (g * W * g).PosSemidef := by simpa [a] using w.mul_mul_conjTranspose_same g
  refine (jump_gauged T (P g1 w) (P h1 u) (g3.trans t) (h3.trans t) (one_le_pow₀ c1) l0 (le_of_abs_le n1) T3 ?_ ?_ ?_
    (Supp.conj (supp_of (μ := c ^ 4 * (1 + 1) * (c ^ 4 * c ^ 4)) (ρ := c ^ 4 * (1e-214 / (c ^ 4) ^ 24)) (v := (l2 * (1 - y2)) • v2) (u := u2) (R := l2 • Y2)
      (S2.eq.trans (by simp [mul_smul])) (by grw [smul_vecMulVec, hs_smul, hs_vecMulVec, n4, abs_mul, n3, abs_sub, S2.abs_y, r2, r4, abs_one])
      (by grw [hs_smul, n3, r2])) i g2 h2 (by positivity) (by ring) ?_) hn).imp fun Y h => ⟨fun m m0 => ?_, h.2⟩
  --> ⊢ hs (kroneckerMap (fun x1 x2 => x1 * x2) g g * Y * kroneckerMap (fun x1 x2 => x1 * x2) h h) ≤ (1e-107 / (c ^ 4) ^ 13) ^ 2
  · grw [(g2.kron g2).hs_mul_mul (h2.kron h2), r]; field_simp; /-> ⊢ 1e-214 ≤ 1e-107 ^ 2 -/ norm_num
  · grw [(o g2).hs_mul_mul (o h2), r3]; field_simp; /-> ⊢ 1e-214 ≤ 1e-40 -/ norm_num
  --> ⊢ 0.5 ≤ |l⁻¹ * l3| ∧ |l⁻¹ * l3| ≤ 1 + 1e-34
  · rw [← exp_log_eq_abs (by positivity), log_mul (by positivity) p3, log_inv]
    --> ⊢ 0.5 ≤ rexp (-log l + log l3) ∧ rexp (-log l + log l3) ≤ 1 + 1e-34
    exact ⟨by grw [← add_one_le_exp]; linr [N], (exp_le_exp.2 (by linr [N])).trans
      ((exp_bound_div_one_sub_of_interval (x := 1e-35) (by norm_num) (by norm_num)).trans (by norm_num))⟩
  --> ⊢ c ^ 8 * (c ^ 4 * (1e-214 / (c ^ 4) ^ 24) * (3 * (c ^ 4 * (1 + 1) * (c ^ 4 * c ^ 4)) + c ^ 4 * (1e-214 / (c ^ 4) ^ 24))) ≤ 7e-214 / (c ^ 4) ^ 18
  · nth_grw 2 [r4.trans (one_le_pow₀ (n := 8) c1)]; field_simp; /-> ⊢ 1e-214 * (3 * (1 + 1) + 1) ≤ 7e-214 -/ norm_num
  --> S✝ : Split … l v u✝ Y✝ y;  r : hs Y✝ ≤ 1e-214 / (c ^ 4) ^ 27;  r1 : hs Y✝ ≤ 0.5
  --> S : Split (chan X) l (flat W) (flat U) Y✝ y;  i : h✝ * g = 1;  h1 : h✝ᵀ = h✝;  h2 : OpLe h✝ c
  --> h3 : hs (h✝ * U * h✝) ≤ √(1 + c ^ 2 * (3 / c ^ 2))
  --> T : Split (chan (conjH g X h✝)) l (flat (g * W * g)) (flat (h✝ * U * h✝)) (… * Y✝ * kroneckerMap (fun x1 x2 => x1 * x2) h✝ h✝) y
  --> j : kroneckerMap (fun x1 x2 => x1 * x2) h✝ (kroneckerMap (fun x1 x2 => x1 * x2) h✝ h✝) * … = 1
  --> Y : Mat;  h : (∀ m > 0, Y.z m 0 = Zt (conjH g X h✝) (2 * n) m ^ 2) ∧ hs2 Y.M ≤ (1 + 2e-32) ^ n;  m : ℕ
  --> m0 : m > 0  ⊢ Y.z m 0 = Zt X (2 * n) m ^ 2
  · rw [h.1 m m0, ← Zt_rot (X := X), ← Zt_conjV i _ (by omega), ← Zt_rot]; /-> ⊢ Zt (rot (conjH g X h✝)) m (2 * n) ^ 2 = Zt (conjV g (rot X) h✝) m (2 * n) ^ 2 -/ rfl

end
end Clo
end

section -- Clo.Step
/-! One doubling: gaps of short rings in both directions give gaps of rings twice as long and twice as high. -/
namespace Clo
open Real
variable {A B : Fam} {X : Mat} {G : ℕ → ℕ → ℝ} {φ g e : ℕ → ℝ} {n : ℕ}
  {r r₁ r₂ γ γ₁ γ₂ ℓ κ κ₂ κp κf t q δ τ σ δ' τ' σ' x x' y P K C : ℝ}

/-- `A a b` is a horizontal ring of `a` blocks and `b` mirror images, `B c d` a vertical one. -/
def Dual (A B : Fam) : Prop := ∀ {a c}, 0 < a → 0 < c → ∀ b d, (A a b).z c d = (B c d).z a b

theorem Dual.symm (D : Dual A B) : Dual B A := fun a c _ _ => (D c a _ _).symm

theorem Dual.dbl (D : Dual A B) : Dual (dbl A) (dbl B) := fun a c _ _ => by
  --> ⊢ (Clo.dbl A a✝ x✝¹).z c✝ x✝ = (Clo.dbl B c✝ x✝).z a✝ x✝¹
  simp only [Clo.dbl, Mat.z_pow]; /-> ⊢ (A (2 * a✝) (2 * x✝¹)).z (2 * c✝) (2 * x✝) = (B (2 * c✝) (2 * x✝)).z (2 * a✝) (2 * x✝¹) -/ exact D (by omega) (by omega) _ _

def Ok (X : Mat) (n : ℕ) (r γ κ : ℝ) : Prop := (n ≤ 2 ∧ Tiny (r ^ n) γ 1.042) ∧ ∃ ℓ, ∃ k ≤ κ, (1 ≤ γ ∨ 2 * k ≤ γ) ∧ Good X ℓ k r

theorem Post.ok : Post X r q κ → ∀ n γ, (n ≤ 2 ∧ Tiny (r ^ n) γ 1.042) ∧ (1 ≤ γ ∨ 2 * κ ≤ γ) → Ok X n r γ κ
  | ⟨⟨ℓ, k, h, G⟩, _⟩, _, _, ⟨a, b⟩ => ⟨a, ℓ, k, h, b.imp id fun b => by grw [h, b], G⟩

theorem Ok.mod : Ok X n r γ κ → (∀ a b, n ≤ a → n ≤ b ∨ 2 ≤ a ∧ b = 0 → X.z a b ≠ 0) ∧
    ∃ ℓ k φ, k ≤ κ ∧ Mod X.F n (1.042 * γ * r ^ ·) (1.042 * r ^ ·) 1 ℓ k φ
  | ⟨t, ℓ, k, h, g, G⟩ => have ⟨a, φ, m⟩ := G.mod t.2 g G.k1; ⟨a, ℓ, k, φ, h, m⟩

theorem Ok.pos : Ok X n r γ κ → 0 ≤ γ ∧ 0 < n ∧ ∀ {c : ℝ}, 0 ≤ c → ∀ i : ℕ, 0 ≤ c * r ^ i * r ^ 2 ∧ c * r ^ i * r ^ 2 ≤ c * r ^ i * (1 / 24)
  | ⟨t, _, _, _, g, G⟩ => have k := small_pow G.r0 t.2
    ⟨by rcases g with g | g <;> linr [g, G.k0], k.1, pow_two_le G.r0 (by linr [t.2, k.2 t.1])⟩

theorem Ok.base (h : Ok X n r γ κ) : ((X.pow 2).T ≈≈ 0 ± 2.2 * γ * r ^ 2 + 3.3 * r ^ 4) ∧
    (X.pow 2).N ≤ 2 * κ + 2.1 * (γ + 1) * r ^ 4 := by
  obtain ⟨-, ℓ, k, φ, a, m⟩ := h.mod
  --> ℓ k : ℝ;  φ : ℕ → ℝ;  a : k ≤ κ
  --> m : Mod X.F n (fun x => 1.042 * γ * r ^ x) (fun x => 1.042 * r ^ x) 1 ℓ k φ
  obtain ⟨g, -, p⟩ := h.pos
  --> g : 0 ≤ γ
  --> p : ∀ {c : ℝ}, 0 ≤ c → ∀ (i : ℕ), 0 ≤ c * r ^ i * r ^ 2 ∧ c * r ^ i * r ^ 2 ≤ c * r ^ i * (1 / 24)
  have := h.1.1
  --> this : n ≤ 2
  constructor
  --> ⊢ (X.pow 2).T ≤ 0 + (2.2 * γ * r ^ 2 + 3.3 * r ^ 4) ∧ 0 ≤ (X.pow 2).T + (2.2 * γ * r ^ 2 + 3.3 * r ^ 4)
  · lin_of [m.fold 2 2 4, m.fold 4 2 6, m.plain 4 4, m.lin 2 2, m.lin 4 4, p zero_le_one 4, p g 2]
  --> ⊢ (X.pow 2).N ≤ 2 * κ + 2.1 * (γ + 1) * r ^ 4
  · lin_of [m.fold 4 4 8, m.plain 4 4, m.lin 4 4, p zero_le_one 4, p zero_le_one 6, p g 2, a]

structure Oks (B : Fam) (n : ℕ) (r₁ r₂ r γ₁ γ₂ γ κp κf κ₂ κ : ℝ) : Prop where
  (f : Ok (B 2 2) n r₁ γ₁ κf) (a : Ok (B 4 2) n r₂ γ₂ κ₂) (b : Ok (B 4 4) n r γ κ) (p : Ok (B 4 0) n r₁ γ₁ κp)

def Dec (e : ℕ → ℝ) : Prop := ∀ i, 0 ≤ e (i + 2) ∧ 24 * e (i + 2) ≤ e i

def Aff (G : ℕ → ℕ → ℝ) (n : ℕ) (g e : ℕ → ℝ) : Prop := n ≤ 2 ∧ Dec g ∧ Dec e ∧ ∃ ℓ κ φ, Mod G n g e 1 ℓ κ φ

theorem Dual.aff (D : Dual A B) (H : Oks B n r₁ r₂ r γ₁ γ₂ γ κp κf κ₂ κ) (w x y z a b c : ℝ) (h : |w| + |z| = a ∧ |x| = b ∧ |y| = c) :
    Aff (fun a b => ((A a b).pow 2).fn w x y z) n (err (a * γ₁) (b * γ₂) (c * γ) r₁ r₂ r) (err a b c r₁ r₂ r) := by
  obtain ⟨rfl, rfl, rfl⟩ := h
  --> ⊢ Aff … n (err ((|w| + |z|) * γ₁) (|x| * γ₂) (|y| * γ) r₁ r₂ r) (err (|w| + |z|) |x| |y| r₁ r₂ r)
  obtain ⟨h1, h2, h3, h4⟩ := H
  --> h1 : Ok (B 2 2) n r₁ γ₁ κf;  h2 : Ok (B 4 2) n r₂ γ₂ κ₂;  h3 : Ok (B 4 4) n r γ κ
  --> h4 : Ok (B 4 0) n r₁ γ₁ κp
  have k {a b c} (x : 0 ≤ a) (y : 0 ≤ b) (z : 0 ≤ c) : Dec (err a b c r₁ r₂ r) := fun i => by
    --> x : 0 ≤ a;  y : 0 ≤ b;  z : 0 ≤ c;  i : ℕ
    --> ⊢ 0 ≤ err a b c r₁ r₂ r (i + 2) ∧ 24 * err a b c r₁ r₂ r (i + 2) ≤ err a b c r₁ r₂ r i
    simp only [err, pow_add]; /-> ⊢ 0 ≤ 1.042 * (a * (r₁ ^ i * r₁ ^ 2) + b * (r₂ ^ i * r₂ ^ 2) + c * (r ^ i * r ^ 2)) ∧ 24 * (1.042 * (a * (r₁ ^ i * r₁ ^ 2) + b * (r₂ ^ i * r₂ ^ 2) + c * (r ^ i * r ^ 2))) ≤ 1.042 * (a * r₁ ^ i + b * r₂ ^ i + c * r ^ i) -/ linr [h1.pos.2.2 x i, h2.pos.2.2 y i, h3.pos.2.2 z i]
  have := h1.pos.1; have := h2.pos.1; have := h3.pos.1
  --> this✝¹ : 0 ≤ γ₁;  this✝ : 0 ≤ γ₂;  this : 0 ≤ γ
  refine ⟨h1.1.1, by apply k <;> positivity, by apply k <;> positivity, ?_⟩
  --> ⊢ ∃ ℓ κ φ, Mod … n … (err (|w| + |z|) |x| |y| r₁ r₂ r) 1 ℓ κ φ
  have d {a} (h : n ≤ a) (b) : ((A a b).pow 2).fn w x y z =
      w * (B 2 2).F a b + x * (B 4 2).F a b + y * (B 4 4).F a b + z * (B 4 0).F a b := by
    simp [Mat.fn, Mat.F, Mat.z_pow, D (h1.pos.2.1.trans_le h)]
  obtain ⟨-, l1, k1, f1, -, m1⟩ := h1.mod
  --> l1 k1 : ℝ;  f1 : ℕ → ℝ
  --> m1 : Mod (B 2 2).F n (fun x => 1.042 * γ₁ * r₁ ^ x) (fun x => 1.042 * r₁ ^ x) 1 l1 k1 f1
  obtain ⟨-, l2, k2, f2, -, m2⟩ := h2.mod
  --> l2 k2 : ℝ;  f2 : ℕ → ℝ
  --> m2 : Mod (B 4 2).F n (fun x => 1.042 * γ₂ * r₂ ^ x) (fun x => 1.042 * r₂ ^ x) 1 l2 k2 f2
  obtain ⟨-, l3, k3, f3, -, m3⟩ := h3.mod
  --> l3 k3 : ℝ;  f3 : ℕ → ℝ
  --> m3 : Mod (B 4 4).F n (fun x => 1.042 * γ * r ^ x) (fun x => 1.042 * r ^ x) 1 l3 k3 f3
  obtain ⟨-, l4, k4, f4, -, m4⟩ := h4.mod
  --> l4 k4 : ℝ;  f4 : ℕ → ℝ
  --> m4 : Mod (B 4 0).F n (fun x => 1.042 * γ₁ * r₁ ^ x) (fun x => 1.042 * r₁ ^ x) 1 l4 k4 f4
  have add {a b c d e f : ℝ} (h : a ≈≈ b ± e) (x) (k : c ≈≈ d ± f) : a + x * c ≈≈ b + x * d ± e + |x| * f := by
    lin_of [h, near_mul x k]
  refine ⟨w * l1 + x * l2 + y * l3 + z * l4, w * k1 + x * k2 + y * k3 + z * k4,
    fun a => w * f1 a + x * f2 a + y * f3 a + z * f4 a, fun a i h => ?_, fun a i h => ?_, fun a b i h => ?_⟩
  --> a i : ℕ;  h : n ≤ i ∧ i ≤ a
  --> ⊢ w * f1 a + x * f2 a + y * f3 a + z * f4 a ≤ ↑a * (w * l1 + x * l2 + y * l3 + z * l4) + (w * k1 + x * k2 + y * k3 + z * k4) + err ((|w| + |z|) * γ₁) (|x| * γ₂) (|y| * γ) r₁ r₂ r i ∧ ↑a * (w * l1 + x * l2 + y * l3 + z * l4) + (w * k1 + x * k2 + y * k3 + z * k4) ≤ w * f1 a + x * f2 a + y * f3 a + z * f4 a + err ((|w| + |z|) * γ₁) (|x| * γ₂) (|y| * γ) r₁ r₂ r i
  · convert add (add (add (near_mul w (m1.lin a i h)) x (m2.lin a i h)) y (m3.lin a i h)) z (m4.lin a i h)
      using 2 <;> (try rw [err]) <;> ring
  --> a i : ℕ;  h : n ≤ i ∧ i ≤ a ∧ 2 ≤ a
  --> ⊢ ((A a 0).pow 2).fn w x y z ≤ ↑a * (w * l1 + x * l2 + y * l3 + z * l4) + err (|w| + |z|) |x| |y| r₁ r₂ r i ∧ ↑a * (w * l1 + x * l2 + y * l3 + z * l4) ≤ ((A a 0).pow 2).fn w x y z + err (|w| + |z|) |x| |y| r₁ r₂ r i
  · rw [d (h.1.trans h.2.1)]
    --> ⊢ w * (B 2 2).F a 0 + x * (B 4 2).F a 0 + y * (B 4 4).F a 0 + z * (B 4 0).F a 0 ≤ … ∧ … ≤ w * (B 2 2).F a 0 + x * (B 4 2).F a 0 + y * (B 4 4).F a 0 + z * (B 4 0).F a 0 + err (|w| + |z|) |x| |y| r₁ r₂ r i
    convert add (add (add (near_mul w (m1.plain a i h)) x (m2.plain a i h)) y (m3.plain a i h)) z (m4.plain a i h)
      using 2 <;> (try rw [err]) <;> ring
  --> a b i : ℕ;  h : n ≤ a ∧ n ≤ b ∧ i ≤ a + b
  --> ⊢ ((A a b).pow 2).fn w x y z ≤ w * f1 a + x * f2 a + y * f3 a + z * f4 a + (w * f1 b + x * f2 b + y * f3 b + z * f4 b) + 1 * err (|w| + |z|) |x| |y| r₁ r₂ r i ∧ w * f1 a + x * f2 a + y * f3 a + z * f4 a + (w * f1 b + x * f2 b + y * f3 b + z * f4 b) ≤ ((A a b).pow 2).fn w x y z + 1 * err (|w| + |z|) |x| |y| r₁ r₂ r i
  · rw [d h.1]
    --> ⊢ w * (B 2 2).F a b + x * (B 4 2).F a b + y * (B 4 4).F a b + z * (B 4 0).F a b ≤ … ∧ … ≤ w * (B 2 2).F a b + x * (B 4 2).F a b + y * (B 4 4).F a b + z * (B 4 0).F a b + …
    convert add (add (add (near_mul w (m1.fold a b i h)) x (m2.fold a b i h)) y (m3.fold a b i h)) z (m4.fold a b i h)
      using 2 <;> (try rw [err]) <;> ring

theorem Aff.linear (m : Aff G n g e) (h : G 4 0 + 1.01 * e 4 ≤ 4 * t) : (∀ a ≥ 4, G (2 * a) 0 ≤ 2 * a * t) ∧ ∀ a ≥ 1, ∀ b ≥ 1,
    G (2 * a) (2 * b) ≤ G 2 2 + 2 * (a + b - 2) * t + 4 * g 2 + 2 * e 4 := by
  obtain ⟨hn, -, p, ℓ, κ, φ, m⟩ := m
  --> hn : n ≤ 2;  p : Dec e;  ℓ κ : ℝ;  φ : ℕ → ℝ;  m : Mod G n g e 1 ℓ κ φ
  have l : ℓ + e 8 ≤ t := by lin_of [h, m.plain 4 4, p 4, p 6]
  refine ⟨fun a ha => ?_, fun a ha b hb => ?_⟩
  --> a : ℕ;  ha : a ≥ 4  ⊢ G (2 * a) 0 ≤ 2 * ↑a * t
  · lin_of [m.plain (2 * a) 8, mul_le_mul_of_nonneg_left l a.cast_nonneg, p 6,
      mul_le_mul_of_nonneg_left (Nat.one_le_cast (α := ℝ) (n := a).2 (by omega)) (p 6).1]
  --> a : ℕ;  ha : a ≥ 1;  b : ℕ;  hb : b ≥ 1
  · have : (0 : ℝ) ≤ a + b - 2 := sub_nonneg.2 (mod_cast Nat.add_le_add ha hb)
    lin_of [m.fold 2 2 4, m.fold (2 * a) (2 * b) 4, m.lin 2 2, m.lin (2 * a) 2, m.lin (2 * b) 2,
      mul_le_mul_of_nonneg_left (le_of_add_le_of_nonneg_left l (p 6).1) this]

/-- Three ways to bound the impurity of a fold. -/
def Base (G : ℕ → ℕ → ℝ) (n : ℕ) (g e : ℕ → ℝ) (δ : ℝ) : Prop := ∃ w q : ℝ, (G 2 2 ≤ δ ^ 2 ∧ G 6 0 + 1.04 * e 6 ≤ 6 * w ∧
  40 * w ≤ δ ^ 2 ∧ q + 10 * w + 2 * g 6 + e 6 / 12 ≤ δ ^ 2 ∧ G 4 2 ≤ δ ^ 2) ∧ (G 4 4 + 2 * g 4 + 2 * w ≤ q ∨
  G 4 4 ≤ q ∧ G 5 5 + 2 * g 5 ≤ q ∨ n = 1 ∧ 2 * G 5 1 + 2 * G 4 2 + G 3 3 + 9 * e 5 + 2 * g 5 ≤ q)

theorem Aff.pure (m : Aff G n g e) (G0 : ∀ a b (_ : n ≤ a ∧ (n ≤ b ∨ 2 ≤ a ∧ b = 0) := by omega), 0 ≤ G a b) (h : Base G n g e δ) :
    (∀ a ≥ 4, G (2 * a) 0 ≤ a * δ ^ 2 / 20) ∧ G 10 2 ≤ (1.3 * δ) ^ 2 ∧ G 2 2 ≤ δ ^ 2 ∧
      ∀ a b, 2 ≤ a ∧ a ≤ 5 → 2 ≤ b ∧ b ≤ 5 → G (2 * a) (2 * b) ≤ δ ^ 2 := by
  obtain ⟨hn, u, p, ℓ, κ, φ, m⟩ := m
  --> hn : n ≤ 2;  u : Dec g;  p : Dec e;  ℓ κ : ℝ;  φ : ℕ → ℝ;  m : Mod G n g e 1 ℓ κ φ
  obtain ⟨w, q, ⟨h0, h1, h2, h3, h4⟩, h⟩ := h
  --> w q : ℝ
  --> h : G 4 4 + 2 * g 4 + 2 * w ≤ q ∨ G 4 4 ≤ q ∧ G 5 5 + 2 * g 5 ≤ q ∨ n = 1 ∧ 2 * G 5 1 + 2 * G 4 2 + G 3 3 + 9 * e 5 + 2 * g 5 ≤ q
  --> h0 : G 2 2 ≤ δ ^ 2;  h1 : G 6 0 + 1.04 * e 6 ≤ 6 * w;  h2 : 40 * w ≤ δ ^ 2
  --> h3 : q + 10 * w + 2 * g 6 + e 6 / 12 ≤ δ ^ 2;  h4 : G 4 2 ≤ δ ^ 2
  have l : ℓ + e 8 / 8 ≤ w := by lin_of [h1, m.plain 6 6, p 6]
  have w0 : e 6 ≤ 6 * w := by lin_of [h1, G0 6 0, p 6]
  have k : 2 * φ 4 ≤ q + e 8 ∧ 10 * ℓ + 2 * κ ≤ q + e 8 := by
    rcases h with h | h | ⟨n1, h⟩
    --> h : G 4 4 + 2 * g 4 + 2 * w ≤ q
    · lin_of [h, m.fold 4 4 8, m.lin 4 4, l, p 6, w0, u 4]
    --> h : G 4 4 ≤ q ∧ G 5 5 + 2 * g 5 ≤ q
    · lin_of [h, m.fold 4 4 8, m.fold 5 5 8, m.lin 5 5]
    --> n1 : n = 1;  h : 2 * G 5 1 + 2 * G 4 2 + G 3 3 + 9 * e 5 + 2 * g 5 ≤ q
    · lin_of [h, (m.fold 5 1 5).2, (m.fold 4 1 5).1, (m.fold 4 2 5).2, (m.fold 3 2 5).1, (m.fold 3 3 5).2,
        (m.lin 5 5).2, G0 5 1, G0 4 1, G0 3 2, (p 6).1, p 5, u 5]
  have f (a) (h : 2 ≤ a ∧ a ≤ 5) : 2 * φ (2 * a) + e 8 ≤ δ ^ 2 := by
    obtain rfl | a3 := h.1.eq_or_lt
    --> h : 2 ≤ 2 ∧ 2 ≤ 5  ⊢ 2 * φ (2 * 2) + e 8 ≤ δ ^ 2
    · lin_of [k.1, h3, w0, p 6, u 6]
    --> a3 : 2 < a
    have : (3 : ℝ) ≤ a ∧ (a : ℝ) ≤ 5 := by norm_cast; /-> ⊢ 3 ≤ a ∧ a ≤ 5 -/ omega
    lin_of [k.2, m.lin (2 * a) 6, h3, p 6, (mul_le_mul_of_nonneg (by lin_of [this]) (by lin_of [l, p 6])
      (by lin_of [this]) (by lin_of [w0, p 6]) : (2 * a - 5) * ℓ ≤ 5 * w)]
  refine ⟨fun a ha => ?_, ?_, h0, fun a b ha hb => ?_⟩
  --> a : ℕ;  ha : a ≥ 4  ⊢ G (2 * a) 0 ≤ ↑a * δ ^ 2 / 20
  · lin_of [m.plain (2 * a) 8, mul_le_mul_of_nonneg_left l a.cast_nonneg, mul_le_mul_of_nonneg_left h2 a.cast_nonneg,
      mul_le_mul_of_nonneg_left (Nat.cast_le.2 ha) (p 6).1, p 6]
  --> ⊢ G 10 2 ≤ (1.3 * δ) ^ 2
  · lin_of [f 5 (by omega), m.fold 10 2 8, m.fold 4 2 6, m.fold 4 4 8, G0 4 4, h2, h4, w0, p 6]
  --> a b : ℕ;  ha : 2 ≤ a ∧ a ≤ 5;  hb : 2 ≤ b ∧ b ≤ 5
  · lin_of [f a ha, f b hb, m.fold (2 * a) (2 * b) 8]

structure Lev (A : Fam) (δ τ σ : ℝ) : Prop where
  pos : 0 ≤ δ ∧ 0 ≤ τ ∧ 0 ≤ σ
  plain : ∀ a ≥ 4, a ≤ 20 → Pre (A a 0) (a * δ ^ 2 / 20) 0.2 (a * τ)
  fold : ∀ a b, (2 ≤ a ∧ a ≤ 5) ∧ (2 ≤ b ∧ b ≤ 5) ∨ a = 1 ∧ b = 1 → Pre (A a b) (δ ^ 2) 0.2 (σ + (a + b : ℕ) * τ)
  odd : Pre (A 5 1) ((1.3 * δ) ^ 2) 0.2 (σ + (6 : ℕ) * τ)

theorem Dual.transport (D : Dual A B) (hA : Oks A n r₁ r₂ r γ₁ γ₂ γ κp κf κ₂ κ) (hB : Oks B n r₁ r₂ r γ₁ γ₂ γ κp κf κ₂ κ)
    (pos : 0 ≤ δ ∧ 0 ≤ τ ∧ 0 ≤ σ) (N : 1.1 * γ₁ * r₁ ^ 2 + 3.3 * r₁ ^ 4 + γ₂ * r₂ ^ 2 / 2 + 1.1 * r₂ ^ 4 ≤ 0.007 ∧
      κp / 2 + (0.53 * γ₁ + 1.06) * r₁ ^ 4 + 0.27 * r ^ 4 ≤ τ ∧
      κf + 4.3 * γ₁ * r₁ ^ 2 + 3.2 * r₁ ^ 4 + 2.1 * γ * r ^ 2 + 1.1 * r ^ 4 ≤ σ + 2 * τ)
    (hQ : Base (fun a b => ((A a b).pow 2).Q) n (err (1 * γ₁) (2 * γ₂) (1 * γ) r₁ r₂ r) (err 1 2 1 r₁ r₂ r) δ) :
    Lev (Clo.dbl A) δ τ σ := by
  obtain ⟨hs, hτ, hσ⟩ := N
  --> hs : 1.1 * γ₁ * r₁ ^ 2 + 3.3 * r₁ ^ 4 + γ₂ * r₂ ^ 2 / 2 + 1.1 * r₂ ^ 4 ≤ 7e-3
  --> hτ : κp / 2 + (0.53 * γ₁ + 1.06) * r₁ ^ 4 + 0.27 * r ^ 4 ≤ τ
  --> hσ : κf + 4.3 * γ₁ * r₁ ^ 2 + 3.2 * r₁ ^ 4 + 2.1 * γ * r ^ 2 + 1.1 * r ^ 4 ≤ σ + 2 * τ
  have g {X r γ κ} (h : Ok X n r γ κ) : 0 ≤ γ * r ^ 2 ∧ 0 ≤ r ^ 4 := by have := h.pos.1; /-> this : 0 ≤ γ -/ constructor <;> positivity
  have ⟨g0, n0, p⟩ := hA.f.pos
  --> g0 : 0 ≤ γ₁;  n0 : 0 < n
  --> p : ∀ {c : ℝ}, 0 ≤ c → ∀ (i : ℕ), 0 ≤ c * r₁ ^ i * r₁ ^ 2 ∧ c * r₁ ^ i * r₁ ^ 2 ≤ c * r₁ ^ i * (1 / 24)
  have ne (a b) (ha : n ≤ a) (hb : n ≤ b ∨ 2 ≤ a ∧ b = 0) : ((A a b).pow 2).z 2 1 ≠ 0 ∧ ((A a b).pow 2).z 2 0 ≠ 0 := by
    simp [Mat.z_pow, D (n0.trans_le ha), hB.a.mod.1 a b ha hb, hB.p.mod.1 a b ha hb]
  have hn := hA.f.1.1
  --> hn : n ≤ 2
  have M := D.aff hB
  --> M : ∀ (w x y z a b c : ℝ), |w| + |z| = a ∧ |x| = b ∧ |y| = c → Aff (fun a b => ((A a b).pow 2).fn w x y z) n (err (a * γ₁) (b * γ₂) (c * γ) r₁ r₂ r) (err a b c r₁ r₂ r)
  obtain ⟨q1, q2, q3, q4⟩ := (M 1 (-2) 1 0 1 2 1 (by norm_num)).pure (fun a b h => by lin_of [(Mat.cs (ne a b h.1 h.2).1).2.2]) hQ
  --> q1 : ∀ a ≥ 4, ((A (2 * a) 0).pow 2).fn 1 (-2) 1 0 ≤ ↑a * δ ^ 2 / 20
  --> q2 : ((A 10 2).pow 2).fn 1 (-2) 1 0 ≤ (1.3 * δ) ^ 2;  q3 : ((A 2 2).pow 2).fn 1 (-2) 1 0 ≤ δ ^ 2
  --> q4 : ∀ (a b : ℕ), 2 ≤ a ∧ a ≤ 5 → 2 ≤ b ∧ b ≤ 5 → ((A (2 * a) (2 * b)).pow 2).fn 1 (-2) 1 0 ≤ δ ^ 2
  have T := (M 2 (-2) 0 1 3 2 0 (by norm_num)).linear (t := 0.0035) (by lin_of [hA.p.base.1, hs, g hA.p, g hA.a])
  --> T : (∀ a ≥ 4, ((A (2 * a) 0).pow 2).fn 2 (-2) 0 1 ≤ 2 * ↑a * 35e-4) ∧ ∀ a ≥ 1, ∀ b ≥ 1, ((A (2 * a) (2 * b)).pow 2).fn 2 (-2) 0 1 ≤ ((A 2 2).pow 2).fn 2 (-2) 0 1 + 2 * (↑a + ↑b - 2) * 35e-4 + 4 * err (3 * γ₁) (2 * γ₂) (0 * γ) r₁ r₂ r 2 + 2 * err 3 2 0 r₁ r₂ r 4
  have U := (M (-2) 2 0 (-1) 3 2 0 (by norm_num)).linear (t := 0.0035) (by lin_of [hA.p.base.1, hs, g hA.p, g hA.a])
  --> U : (∀ a ≥ 4, ((A (2 * a) 0).pow 2).fn (-2) 2 0 (-1) ≤ 2 * ↑a * 35e-4) ∧ ∀ a ≥ 1, ∀ b ≥ 1, ((A (2 * a) (2 * b)).pow 2).fn (-2) 2 0 (-1) ≤ ((A 2 2).pow 2).fn (-2) 2 0 (-1) + 2 * (↑a + ↑b - 2) * 35e-4 + 4 * err (3 * γ₁) (2 * γ₂) (0 * γ) r₁ r₂ r 2 + 2 * err 3 2 0 r₁ r₂ r 4
  have N := (M 0 0 1 (-2) 2 0 1 (by norm_num)).linear (t := τ) (by lin_of [hA.p.base.2, hτ, g hA.p, g hA.b, p g0 2])
  --> N : (∀ a ≥ 4, ((A (2 * a) 0).pow 2).fn 0 0 1 (-2) ≤ 2 * ↑a * τ) ∧ ∀ a ≥ 1, ∀ b ≥ 1, ((A (2 * a) (2 * b)).pow 2).fn 0 0 1 (-2) ≤ ((A 2 2).pow 2).fn 0 0 1 (-2) + 2 * (↑a + ↑b - 2) * τ + 4 * err (2 * γ₁) (0 * γ₂) (1 * γ) r₁ r₂ r 2 + 2 * err 2 0 1 r₁ r₂ r 4
  have k (a b q) (ha : 1 ≤ a) (hb : 1 ≤ b) (h : a + b ≤ 10) (hq : (Clo.dbl A a b).Q ≤ q) :
      Pre (Clo.dbl A a b) q 0.2 (σ + (a + b : ℕ) * τ) := by
    rify at h
    --> h : ↑a + ↑b ≤ 10
    refine ⟨ne _ _ (by omega) (by omega), hq, abs_le.2 ?_, ?_⟩
    --> ⊢ -0.2 ≤ (Clo.dbl A a b).T ∧ (Clo.dbl A a b).T ≤ 0.2
    · lin_of [U.2 a ha b hb, T.2 a ha b hb, hA.f.base.1, h, hs, g hA.p, g hA.a]
    --> ⊢ (Clo.dbl A a b).N ≤ 2 * (σ + ↑(a + b) * τ)
    · lin_of [N.2 a ha b hb, hA.f.base.2, hσ, g hA.p, g hA.b, p g0 2]
  refine ⟨pos, fun a h h' => ⟨ne _ _ (by omega) (by omega), q1 a h, abs_le.2 ?_, by lin_of [N.1 a h]⟩,
    fun a b h => k a b _ (by omega) (by omega) (by omega) ?_, k 5 1 _ (by omega) le_rfl (by omega) q2⟩
  --> a : ℕ;  h : a ≥ 4;  h' : a ≤ 20  ⊢ -0.2 ≤ (Clo.dbl A a 0).T ∧ (Clo.dbl A a 0).T ≤ 0.2
  · rify at h'; /-> h' : ↑a ≤ 20 -/ lin_of [T.1 a h, U.1 a h, h']
  --> a b : ℕ;  h : (2 ≤ a ∧ a ≤ 5) ∧ 2 ≤ b ∧ b ≤ 5 ∨ a = 1 ∧ b = 1  ⊢ (Clo.dbl A a b).Q ≤ δ ^ 2
  · rcases h with h | ⟨rfl, rfl⟩; /-> h : (2 ≤ a ∧ a ≤ 5) ∧ 2 ≤ b ∧ b ≤ 5 -/ exacts [q4 a b h.1 h.2, q3]

abbrev Next (τ σ x γ τ' σ' : ℝ) : Prop := x ≤ 0.1 ∧ 0 ≤ σ' ∧ γ ≤ 1 ∧ (1 ≤ γ ∨ 2 * (σ + 8 * τ + 2.1 * x ^ 2) ≤ γ) ∧
  γ * x ^ 2 ≤ 0.004 ∧ 2 * τ + 0.24 * x ^ 2 ≤ τ' ∧ σ + 4 * τ + (2.2 + 6.4 * γ) * x ^ 2 ≤ σ' + 2 * τ'

theorem Dual.step (D : Dual A B) (hA : Lev A δ τ σ) (hB : Lev B δ τ σ) (y0 : 0 ≤ y) (hP : exp σ ≤ P) (hK : exp τ ≤ K)
    (hy : δ ≤ y * (1 - 2 * x - 2.7 * x ^ 2)) (hx : y * (P * K ^ 10) ≤ x) (hx' : y * P ^ 3 * K ^ (40 - 2 * n) ≤ x')
    (hδ : C * (y * (y * (P * K ^ n))) ≤ δ')
    (hn : n = 10 ∧ C = 1.074 + (3.9 * γ + 7.5 * x) * x' ∧ x' ≤ 0.2 ∨ n = 6 ∧ C = 3 ∧ 1.3 * x' ≤ x ∧ x ≤ 0.001)
    (h : Next τ σ x γ τ' σ') : Lev (Clo.dbl A) δ' τ' σ' := by
  obtain ⟨x1, s1, g1, hγ, h⟩ := h
  --> x1 : x ≤ 0.1;  s1 : 0 ≤ σ';  g1 : γ ≤ 1;  hγ : 1 ≤ γ ∨ 2 * (σ + 8 * τ + 2.1 * x ^ 2) ≤ γ
  --> h : γ * x ^ 2 ≤ 4e-3 ∧ 2 * τ + 0.24 * x ^ 2 ≤ τ' ∧ σ + 4 * τ + (2.2 + 6.4 * γ) * x ^ 2 ≤ σ' + 2 * τ'
  obtain ⟨d0, t0, s0⟩ := hA.pos
  --> d0 : 0 ≤ δ;  t0 : 0 ≤ τ;  s0 : 0 ≤ σ
  have K1 := (one_le_exp t0).trans hK
  --> K1 : 1 ≤ K
  have P1 := (one_le_exp s0).trans hP
  --> P1 : 1 ≤ P
  have x0 : 0 ≤ x := hx.trans' (by positivity)
  have x2 : 0 ≤ x' := hx'.trans' (by positivity)
  have g0 : 0 ≤ γ := by rcases hγ with h | h <;> exact h.trans' (by positivity)
  obtain ⟨n6, C0⟩ : (6 ≤ n ∧ n ≤ 10) ∧ 0 ≤ C := by rcases hn with ⟨h, rfl, -⟩ | ⟨h, rfl, -⟩ <;> exact ⟨by omega, by positivity⟩
  have k (j) (h : j ≤ 10) : y * (P * K ^ j) ≤ x := hx.trans' (by gcongr)
  have l {a j : ℕ} (h : a ≤ j) : exp (σ + a * τ) ≤ P * K ^ j := by grw [h, exp_add, exp_nat_mul, hK, hP]
  have o {X κ K} (c : ℝ) (c0 : 0 ≤ c) (h : Pre X ((c * δ) ^ 2) 0.2 κ) :=
    h.post (y := c * y) (K := K) (by positivity) (by positivity) x1 (by grw [hy, mul_assoc])
  --> o : ∀ {X : Mat} {κ K : ℝ} (c : ℝ), 0 ≤ c → Pre X ((c * δ) ^ 2) 0.2 κ → rexp κ ≤ K → c * y * K ≤ x → Post X (c * y * K) ((c * y * (c * y * K)) ^ 2) (κ + 2.1 * (c * y * K) ^ 2)
  have f {A} (h : Lev A δ τ σ) (a b j) (H : ((2 ≤ a ∧ a ≤ 5) ∧ 2 ≤ b ∧ b ≤ 5) ∧ a + b ≤ j ∧ j ≤ 10 := by omega) :=
    (h.fold a b (.inl H.1)).post d0 y0 x1 hy (l H.2.1) (k j H.2.2)
  --> f : ∀ {A : Fam}, Lev A δ τ σ → ∀ (a b j : ℕ), autoParam (((2 ≤ a ∧ a ≤ 5) ∧ 2 ≤ b ∧ b ≤ 5) ∧ a + b ≤ j ∧ j ≤ 10) step._auto_1_3 → Post (A a b) (y * (P * K ^ j)) ((y * (y * (P * K ^ j))) ^ 2) (σ + ↑(a + b) * τ + 2.1 * (y * (P * K ^ j)) ^ 2)
  have p {A} (h : Lev A δ τ σ) (a j : ℕ) (c : ℝ) (N : 0 ≤ c ∧ c ≤ 1 ∧ a ≤ 20 * c ^ 2 := by norm_num) (H : 4 ≤ a ∧ a ≤ j ∧ j ≤ 10 := by omega) :=
    o c N.1 ((h.plain a H.1 (by have := H.2; omega)).mono (by grw [N.2.2]; linr []) le_rfl le_rfl)
      ((l H.2.1).trans' (by grw [← s0, zero_add])) (by grw [N.2.1, one_mul, k j H.2.2])
  --> p : ∀ {A : Fam}, Lev A δ τ σ → ∀ (a j : ℕ) (c : ℝ), autoParam (0 ≤ c ∧ c ≤ 1 ∧ ↑a ≤ 20 * c ^ 2) step._auto_1_5 → autoParam (4 ≤ a ∧ a ≤ j ∧ j ≤ 10) step._auto_1_7 → Post (A a 0) (c * y * (P * K ^ j)) ((c * y * (c * y * (P * K ^ j))) ^ 2) (↑a * τ + 2.1 * (c * y * (P * K ^ j)) ^ 2)
  have r1 := k 8 (by omega)
  --> r1 : y * (P * K ^ 8) ≤ x
  have r2 := pow_le_pow_left₀ (by positivity) r1 2
  --> r2 : (y * (P * K ^ 8)) ^ 2 ≤ x ^ 2
  have r4 : (y * (P * K ^ 8)) ^ 2 * (y * (P * K ^ 8)) ^ 2 ≤ x ^ 2 * 0.1 ^ 2 := by gcongr; /-> ⊢ y * (P * K ^ 8) ≤ 0.1 -/ exact r1.trans x1
  have r5 : (y * (P * K ^ 8)) ^ 5 ≤ (y * (y * (P * K ^ n))) ^ 2 * x' := by
    grw [← hx']; /-> ⊢ (y * (P * K ^ 8)) ^ 5 ≤ (y * (y * (P * K ^ n))) ^ 2 * (y * P ^ 3 * K ^ (40 - 2 * n)) -/ rcases hn with ⟨rfl, -⟩ | ⟨rfl, -⟩ <;> exact le_of_eq (by ring)
  have r6 := mul_le_mul r5 r1 (by positivity) (by positivity)
  --> r6 : (y * (P * K ^ 8)) ^ 5 * (y * (P * K ^ 8)) ≤ (y * (y * (P * K ^ n))) ^ 2 * x' * x
  have g (i : ℕ) := mul_le_of_le_one_left (b := (y * (P * K ^ 8)) ^ i) (by positivity) g1
  --> g : ∀ (i : ℕ), γ * (y * (P * K ^ 8)) ^ i ≤ (y * (P * K ^ 8)) ^ i
  have u {a b} (h : a ≤ b) := mul_le_mul_of_nonneg_left h (sq_nonneg (y * (y * (P * K ^ n))))
  --> u : ∀ {a b : ℝ}, a ≤ b → (y * (y * (P * K ^ n))) ^ 2 * a ≤ (y * (y * (P * K ^ n))) ^ 2 * b
  have d := pow_le_pow_left₀ (by positivity) hδ 2
  --> d : (C * (y * (y * (P * K ^ n)))) ^ 2 ≤ δ' ^ 2
  have O {A} (h : Lev A δ τ σ) {m} (T : m ≤ 2 ∧ Tiny (x ^ m) 1 1.042) :=
    have c {X r q κ} (h : Post X r q κ) (N : 0 ≤ r ∧ r ≤ x ∧ κ ≤ σ + 8 * τ + 2.1 * x ^ 2) :=
      h.ok m γ ⟨⟨T.1, T.2.mono (pow_nonneg N.1 m) zero_le_one (pow_le_pow_left₀ N.1 N.2.1 m) g1⟩, hγ.imp id fun h => by linr [h, N]⟩
    have r := And.intro (And.intro (by positivity : 0 ≤ y * (P * K ^ 8)) r1) (And.intro hA.pos (And.intro r2 (sq_nonneg x)))
    Oks.mk (c (f h 2 2 8) (by lin_of [r])) (c (f h 4 2 8) (by lin_of [r])) (c (f h 4 4 8) (by lin_of [r]))
      (c ((p h 4 8 0.45).mono (by lin_of [r]) le_rfl le_rfl) (by lin_of [r]))
  --> O : ∀ {A : Fam}, Lev A δ τ σ → ∀ {m : ℕ}, m ≤ 2 ∧ Tiny (x ^ m) 1 1.042 → Oks A m (y * (P * K ^ 8)) (y * (P * K ^ 8)) (y * (P * K ^ 8)) γ γ γ (↑4 * τ + 2.1 * (0.45 * y * (P * K ^ 8)) ^ 2) (σ + ↑(2 + 2) * τ + 2.1 * (y * (P * K ^ 8)) ^ 2) (σ + ↑(4 + 2) * τ + 2.1 * (y * (P * K ^ 8)) ^ 2) (σ + ↑(4 + 4) * τ + 2.1 * (y * (P * K ^ 8)) ^ 2)
  have T (m : ℕ) (T) := D.transport (n := m) (δ := δ') (τ := τ') (O hA T) (O hB T) ⟨hδ.trans' (by positivity), h.2.1.trans' (by positivity), s1⟩
    (by lin_of [h, r2, r4, g 4, mul_le_mul_of_nonneg_left r2 g0, sq_nonneg x, pow_le_pow_left₀ x0 x1 2])
  --> T : ∀ (m : ℕ), m ≤ 2 ∧ Tiny (x ^ m) 1 1.042 → Base (fun a b => ((A a b).pow 2).Q) m (err (1 * γ) (2 * γ) (1 * γ) (y * (P * K ^ 8)) (y * (P * K ^ 8)) (y * (P * K ^ 8))) (err 1 2 1 (y * (P * K ^ 8)) (y * (P * K ^ 8)) (y * (P * K ^ 8))) δ' → Lev (Clo.dbl A) δ' τ' σ'
  have q := And.intro (p hA 6 n 0.55).2 (And.intro (f hA 4 2 n).2 (f hA 2 2 n).2)
  --> q : ((A 6 0).pow 2).Q ≤ (0.55 * y * (0.55 * y * (P * K ^ n))) ^ 2 ∧ ((A 4 2).pow 2).Q ≤ (y * (y * (P * K ^ n))) ^ 2 ∧ ((A 2 2).pow 2).Q ≤ (y * (y * (P * K ^ n))) ^ 2
  have v := u (mul_nonneg x0 x2)
  --> v : (y * (y * (P * K ^ n))) ^ 2 * 0 ≤ (y * (y * (P * K ^ n))) ^ 2 * (x * x')
  rcases hn with ⟨hn, rfl, x3⟩ | ⟨hn, rfl, x3, x4⟩
  --> hn : n = 10;  x3 : x' ≤ 0.2;  hδ : (1.074 + (3.9 * γ + 7.5 * x) * x') * (y * (y * (P * K ^ n))) ≤ δ'
  --> C0 : 0 ≤ 1.074 + (3.9 * γ + 7.5 * x) * x'
  --> d : ((1.074 + (3.9 * γ + 7.5 * x) * x') * (y * (y * (P * K ^ n)))) ^ 2 ≤ δ' ^ 2
  · refine T 2 ⟨le_rfl, .mono (y := 0.1 ^ 2) (by norm_num [Tiny]) (sq_nonneg x) zero_le_one (by gcongr) le_rfl⟩
      ⟨(y * (y * (P * K ^ n))) ^ 2 * (0.0153 + 0.73 * x * x'), (y * (y * (P * K ^ n))) ^ 2 * (1 + 8.34 * γ * x'), ?_, .inr (.inl ?_)⟩
    · lin_of [q, r6, d, g 6, v, u zero_le_one, u (mul_nonneg g0 x2), u (sq_nonneg ((3.9 * γ + 7.5 * x) * x')), u (mul_le_mul x1 x3 x2 (x0.trans x1))]
    --> ⊢ (fun a b => ((A a b).pow 2).Q) 4 4 ≤ (y * (y * (P * K ^ n))) ^ 2 * (1 + 8.34 * γ * x') ∧ (fun a b => ((A a b).pow 2).Q) 5 5 + 2 * err (1 * γ) (2 * γ) (1 * γ) (y * (P * K ^ 8)) (y * (P * K ^ 8)) (y * (P * K ^ 8)) 5 ≤ (y * (y * (P * K ^ n))) ^ 2 * (1 + 8.34 * γ * x')
    · lin_of [(f hA 4 4 n).2, (f hA 5 5 n).2, mul_le_mul_of_nonneg_left r5 g0, u (mul_nonneg g0 x2)]
  --> hn : n = 6;  hδ : 3 * (y * (y * (P * K ^ n))) ≤ δ';  C0 : 0 ≤ 3
  --> d : (3 * (y * (y * (P * K ^ n)))) ^ 2 ≤ δ' ^ 2;  x3 : 1.3 * x' ≤ x;  x4 : x ≤ 1e-3
  · refine T 1 ⟨one_le_two, .mono (by norm_num [Tiny]) (by positivity) zero_le_one ((pow_one x).trans_le x4) le_rfl⟩
      ⟨(y * (y * (P * K ^ n))) ^ 2 / 60, (y * (y * (P * K ^ n))) ^ 2 * 8.8, ?_, .inr (.inr ⟨rfl, ?_⟩)⟩
    · lin_of [q, r6, d, g 6, u x2, u x3, u x4, u (mul_le_mul_of_nonneg_left x4 x2)]
    --> ⊢ 2 * (fun a b => ((A a b).pow 2).Q) 5 1 + 2 * (fun a b => ((A a b).pow 2).Q) 4 2 + (fun a b => ((A a b).pow 2).Q) 3 3 + 9 * err 1 2 1 (y * (P * K ^ 8)) (y * (P * K ^ 8)) (y * (P * K ^ 8)) 5 + 2 * err (1 * γ) (2 * γ) (1 * γ) (y * (P * K ^ 8)) (y * (P * K ^ 8)) (y * (P * K ^ 8)) 5 ≤ (y * (y * (P * K ^ n))) ^ 2 * 8.8
    subst hn
    --> hx' : y * P ^ 3 * K ^ (40 - 2 * 6) ≤ x';  n6 : 6 ≤ 6 ∧ 6 ≤ 10
    --> r5 : (y * (P * K ^ 8)) ^ 5 ≤ (y * (y * (P * K ^ 6))) ^ 2 * x'
    --> r6 : (y * (P * K ^ 8)) ^ 5 * (y * (P * K ^ 8)) ≤ (y * (y * (P * K ^ 6))) ^ 2 * x' * x
    --> u : ∀ {a b : ℝ}, a ≤ b → (y * (y * (P * K ^ 6))) ^ 2 * a ≤ (y * (y * (P * K ^ 6))) ^ 2 * b
    --> q : ((A 6 0).pow 2).Q ≤ (0.55 * y * (0.55 * y * (P * K ^ 6))) ^ 2 ∧ ((A 4 2).pow 2).Q ≤ (y * (y * (P * K ^ 6))) ^ 2 ∧ ((A 2 2).pow 2).Q ≤ (y * (y * (P * K ^ 6))) ^ 2
    --> v : (y * (y * (P * K ^ 6))) ^ 2 * 0 ≤ (y * (y * (P * K ^ 6))) ^ 2 * (x * x')
    --> hδ : 3 * (y * (y * (P * K ^ 6))) ≤ δ';  d : (3 * (y * (y * (P * K ^ 6)))) ^ 2 ≤ δ' ^ 2
    --> ⊢ … ≤ (y * (y * (P * K ^ 6))) ^ 2 * 8.8
    lin_of [q.2.1, (f hA 3 3 6).2, r5, g 5, u x2, u x3, u x4, (o 1.3 (by norm_num) hA.odd (l le_rfl)
      (by grw [← x3, ← hx', mul_assoc, mul_assoc, ← le_self_pow₀ P1 (by omega)]; gcongr; omega)).2]

end Clo
end

section -- Clo.Start
/-! The crude criterion (one eigenvalue nearly exhausts the Hilbert-Schmidt norm). -/
namespace Clo
open Real TN Matrix
variable {A B : Fam} {X : Mat} {ι n : Type} [Fintype ι] [Fintype n] [DecidableEq n] {M : ι → Matrix n n ℂ} {z : ℕ → ℝ} {j m t : ℕ}
  {r r' κ ε b c e e' s w f δ τ σ δ' τ' σ' : ℝ}

def Low (X : Mat) (w : ℝ) : Prop := ∃ lam ≠ 0, -w ≤ log lam ∧ ∃ v ≠ 0, X.M *ᵥ v = lam • v

theorem Low.mono (h : w ≤ s) : Low X w → Low X s | ⟨_, a, b, c⟩ => ⟨_, a, (neg_le_neg h).trans b, c⟩

theorem sq_ge_of_log (h0 : b ≠ 0) (h : -w ≤ log b) (e0 : 0 ≤ ε) : (1 - 2 * w) * (1 + ε) ≤ b ^ 2 * (1 + ε) :=
  mul_le_mul_of_nonneg_right (by lin_of [h, log_le_sub_one_of_pos (sq_pos_iff.2 h0), log_pow b 2]) (by positivity)

/-- `z j` is the modulus of the trace of the `j`-th power of the direct sum of the `M k`. -/
def Sums (M : ι → Matrix n n ℂ) (z : ℕ → ℝ) (c : ℝ) : Prop := ∑ k, chs2 (M k) ≤ c ∧ ∀ j ≥ 1, |z j| = ‖∑ k, (M k ^ j).trace‖

theorem Sums.fam (h : Sums M z c) : ∃ (κ : Type) (_ : Fintype κ) (μ : κ → ℂ),
    (∀ ν ≠ 0, (∃ k, ν ∈ spectrum ℂ (M k)) ↔ ∃ i, μ i = ν) ∧ ∑ i, ‖μ i‖ ^ 2 ≤ c ∧ ∀ j, |z (j + 2)| = ‖∑ i, 1 * μ i ^ (j + 2)‖ := by
  choose n μ a _ t using fun k => exists_spec (M k)
  --> M : ι → Matrix n✝ n✝ ℂ;  n : ι → ℕ;  μ : (k : ι) → Fin (n k) → ℂ
  --> a : ∀ (k : ι) (ν : ℂ), ν ≠ 0 → (ν ∈ spectrum ℂ (M k) ↔ ∃ i, μ k i = ν)
  --> h✝ : ∀ (k : ι), (1 - M k).det = ∏ i, (1 - μ k i)
  --> t : ∀ (k : ι), ∀ j ≥ 1, (M k ^ j).trace = ∑ i, μ k i ^ j ∧ ∑ i, ‖μ k i ^ j‖ ^ 2 ≤ chs2 (M k ^ j)
  refine ⟨Σ k, Fin (n k), inferInstance, fun i => μ i.1 i.2, fun ν p => by simp [a _ ν p], ?_, fun j => ?_⟩
  --> ⊢ ∑ i, ‖(fun i => μ i.fst i.snd) i‖ ^ 2 ≤ c
  · grw [Fintype.sum_sigma, ← h.1]; gcongr with k; /-> k : ι;  a✝ : k ∈ Finset.univ  ⊢ ∑ y, ‖(fun i => μ i.fst i.snd) ⟨k, y⟩‖ ^ 2 ≤ chs2 (M k) -/ simpa using (t k 1 le_rfl).2
  --> j : ℕ  ⊢ |z (j + 2)| = ‖∑ i, 1 * (fun i => μ i.fst i.snd) i ^ (j + 2)‖
  · simp [h.2, (t _ _ _).1, Fintype.sum_sigma]

theorem Sums.rate {ν} (h : Sums M z c) (e : ∃ k, ν ∈ spectrum ℂ (M k)) (p : 0.97 < ‖ν‖) (hc : c ≤ ‖ν‖ ^ 2 * (1 + r ^ 2))
    (r0 : 0 ≤ r) (r1 : r ≤ 0.58) (j) (hj : 12 ≤ j) : z j ≠ 0 ∧ log (z j) ≈≈ j * log ‖ν‖ ± 1.055 * r ^ j := by
  classical
  replace p : 0 < ‖ν‖ := by linr [p]
  obtain ⟨κ, _, μ, a, b, t⟩ := h.fam
  --> κ : Type;  w✝ : Fintype κ;  μ : κ → ℂ
  --> a : ∀ (ν : ℂ), ν ≠ 0 → ((∃ k, ν ∈ spectrum ℂ (M k)) ↔ ∃ i, μ i = ν);  b : ∑ i, ‖μ i‖ ^ 2 ≤ c
  --> t : ∀ (j : ℕ), |z (j + 2)| = ‖∑ i, 1 * μ i ^ (j + 2)‖
  obtain ⟨i, rfl⟩ := (a ν (norm_pos_iff.1 p)).1 e
  --> i : κ;  e : ∃ k, μ i ∈ spectrum ℂ (M k);  hc : c ≤ ‖μ i‖ ^ 2 * (1 + r ^ 2);  p : 0 < ‖μ i‖
  --> ⊢ z j ≠ 0 ∧ log (z j) ≤ ↑j * log ‖μ i‖ + 1.055 * r ^ j ∧ ↑j * log ‖μ i‖ ≤ log (z j) + 1.055 * r ^ j
  have := @near_log |z j| 1 (r ^ j) (‖μ i‖ ^ j) 1.055 ?_ (by norm_num) (by grw [pow_le_pow_of_le_one r0 (by lin_of [r1]) hj, r1]; /-> ⊢ 1.055⁻¹ + 0.58 ^ 12 ≤ 1 -/ norm_num)
  --> this : |z j| ≠ 0 ∧ log |z j| ≤ log (‖μ i‖ ^ j) + log 1 + 1.055 * r ^ j ∧ log (‖μ i‖ ^ j) + log 1 ≤ log |z j| + 1.055 * r ^ j
  · rwa [log_one, add_zero, log_pow, log_abs, abs_ne_zero] at this
  --> ⊢ ||z j| / ‖μ i‖ ^ j - 1| ≤ r ^ j
  obtain ⟨j, rfl⟩ := Nat.exists_eq_add_of_le' (show 2 ≤ j by omega)
  --> hj : 12 ≤ j + 2  ⊢ ||z (j + 2)| / ‖μ i‖ ^ (j + 2) - 1| ≤ r ^ (j + 2)
  simp only [← Finset.add_sum_erase _ _ (Finset.mem_univ i)] at b t
  --> b : ‖μ i‖ ^ 2 + ∑ i ∈ Finset.univ.erase i, ‖μ i‖ ^ 2 ≤ c
  --> t : ∀ (j : ℕ), |z (j + 2)| = ‖1 * μ i ^ (j + 2) + ∑ i ∈ Finset.univ.erase i, 1 * μ i ^ (j + 2)‖
  replace b := (le_sub_left_of_add_le b).trans (c := (r * ‖μ i‖) ^ 2) (by linr [hc])
  --> b : ∑ i ∈ Finset.univ.erase i, ‖μ i‖ ^ 2 ≤ (r * ‖μ i‖) ^ 2
  grw [div_sub_one (by positivity), abs_div, abs_pow, abs_norm, div_le_iff₀ (by positivity), ← mul_pow, ← norm_pow, t,
    abs_norm_sub_norm_le, one_mul, add_sub_cancel_left, pow_add, ← b]
  --> ⊢ ‖∑ i ∈ Finset.univ.erase i, 1 * μ i ^ (j + 2)‖ ≤ (r * ‖μ i‖) ^ j * ∑ i ∈ Finset.univ.erase i, ‖μ i‖ ^ 2
  exact norm_sum_pow_le (fun _ => norm_one) (fun i k =>
    le_of_sq_le_sq (b.trans' (Finset.single_le_sum (fun i _ => sq_nonneg ‖μ i‖) k)) (by positivity)) j 2

theorem Sums.low (S : Sums M z c) (hc : c ≤ 1.25) (hj : 12 ≤ j) (h0 : z j ≠ 0) (h : -s ≤ log (z j)) (hs : s ≤ 0.07)
    (hw : s + 1.055 * 0.58 ^ j ≤ j * w) : ∃ ν, (∃ k, ν ∈ spectrum ℂ (M k)) ∧ 0.97 < ‖ν‖ ∧ -w ≤ log ‖ν‖ := by
  obtain ⟨κ, _, μ, a, b, t⟩ := S.fam
  --> κ : Type;  w✝ : Fintype κ;  μ : κ → ℂ
  --> a : ∀ (ν : ℂ), ν ≠ 0 → ((∃ k, ν ∈ spectrum ℂ (M k)) ↔ ∃ i, μ i = ν);  b : ∑ i, ‖μ i‖ ^ 2 ≤ c
  --> t : ∀ (j : ℕ), |z (j + 2)| = ‖∑ i, 1 * μ i ^ (j + 2)‖
  obtain ⟨i, -, p⟩ : ∃ i ∈ Finset.univ, 0.97 < ‖μ i‖ := by
    by_contra! k
    --> k : ∀ i ∈ Finset.univ, ‖μ i‖ ≤ 0.97  ⊢ False
    have k := norm_sum_pow_le (fun _ => norm_one) k (j - 2) 2
    --> k : ‖∑ i, 1 * μ i ^ (j - 2 + 2)‖ ≤ 0.97 ^ (j - 2) * ∑ i, ‖μ i‖ ^ 2
    grw [← t, b, hc, Nat.sub_add_cancel (by omega), ← exp_log_eq_abs h0, ← add_one_le_exp,
      pow_le_pow_of_le_one (m := 10) (by norm_num) (by norm_num) (by omega)] at k
    --> k : log (z j) + 1 ≤ 0.97 ^ 10 * 1.25
    linr [h, hs, k]
  have e := (a (μ i) (norm_pos_iff.1 (by linr [p]))).2 ⟨i, rfl⟩
  --> e : ∃ k, μ i ∈ spectrum ℂ (M k)
  exact ⟨_, e, p, le_of_mul_le_mul_left (a := (j : ℝ))
    (by linr [(S.rate e p (by grw [hc, ← p]; norm_num) (by norm_num) le_rfl j hj).2, h, hw]) (by positivity)⟩

theorem low_of_trace (hX : hs2 X.M ≤ 1.25) (hj : 12 ≤ j) (h0 : X.z j 0 ≠ 0) (h : -s ≤ X.F j 0) (hs : s ≤ 0.07)
    (hw : s + 1.055 * 0.58 ^ j ≤ j * w) : Low X w := by
  have S : Sums (fun _ : Unit => cx X.M) (X.z · 0) 1.25 := by simpa [Sums, chs2_cx, ← map_pow, trace_cx, X.z_zero]
  --> S : Sums (fun x => cx X.M) (fun x => X.z x 0) 1.25
  obtain ⟨ν, ⟨_, a⟩, b, c⟩ := S.low le_rfl hj h0 h hs hw
  --> ν : ℂ;  w✝ : Unit;  a : ν ∈ spectrum ℂ (cx X.M);  b : 0.97 < ‖ν‖;  c : -w ≤ log ‖ν‖
  obtain ⟨lam, rfl, e⟩ := real_eigen' (by linr [hX]) (by norm_num) a b
  --> lam : ℝ;  e : ∃ v, v ≠ 0 ∧ X.M *ᵥ v = lam • v;  a : ↑lam ∈ spectrum ℂ (cx X.M);  b : 0.97 < ‖↑lam‖
  --> c : -w ≤ log ‖↑lam‖
  exact ⟨lam, by rintro rfl; norm_num at b, by simpa using c, e⟩

def NumOk (c w ε κ : ℝ) : Prop :=
  c ≤ (1 - 2 * w) * (1 + ε) ∧ 0 ≤ ε ∧ ε ≤ 1 / 5 ∧ 0 ≤ κ ∧ 1 ≤ (1 - ε) * (1 + 2 * κ + (2 * κ) ^ 2 / 2)

theorem Low.good (h : Low X w) (hX : hs2 X.M ≤ c) (N : NumOk c w ε κ) :
    (∃ ℓ ≥ -w, ∃ k ≤ κ, Good X ℓ k √ε) ∧ Post (X.pow 2) ε ((1 + 4.6 * ε ^ 2) * ε ^ 4) κ := by
  obtain ⟨lam, p, h, v, a, e⟩ := h
  --> lam : ℝ;  p : lam ≠ 0;  h : -w ≤ log lam;  v : X.ι → ℝ;  a : v ≠ 0;  e : X.M *ᵥ v = lam • v
  obtain ⟨hc, e0, e1, k0, k1⟩ := N
  --> hc : c ≤ (1 - 2 * w) * (1 + ε);  e0 : 0 ≤ ε;  e1 : ε ≤ 1 / 5;  k0 : 0 ≤ κ
  --> k1 : 1 ≤ (1 - ε) * (1 + 2 * κ + (2 * κ) ^ 2 / 2)
  obtain ⟨v, u, Y, S, a, b⟩ := split_of_eigen a e p (hX.trans (hc.trans (sq_ge_of_log p h e0))) (by lin_of [e1])
  --> a✝ : v✝ ≠ 0;  e : X.M *ᵥ v✝ = lam • v✝;  u : X.ι → ℝ;  Y : Matrix X.ι X.ι ℝ
  --> S : Split X.M lam v u Y 0;  a : (1 - ε) * (vn v * vn u) ^ 2 ≤ 1;  b : hs2 Y ≤ ε
  obtain ⟨k, l⟩ : ∃ k, vn v * vn u = exp k := ⟨_, (exp_log (one_pos.trans_le S.one_le)).symm⟩
  have x := (le_of_mul_le_mul_left (a.trans k1) (by lin_of [e1])).trans (quadratic_le_exp_of_nonneg (by positivity))
  --> x : (vn v * vn u) ^ 2 ≤ rexp (2 * κ)
  rw [l, ← exp_nat_mul, exp_le_exp] at x
  --> x : ↑2 * k ≤ 2 * κ
  have y : k ≤ κ := by lin_of [x]
  have G : Good (X.pow 2) _ k ε :=
    ⟨_, _, _, _, _, pow_ne_zero 2 p, S.pow 2, (hs_pow_le (sqrt_le_sqrt b) one_le_two).trans_eq (sq_sqrt e0), rfl, l⟩
  --> G : Good (X.pow 2) (log (lam ^ 2)) k ε
  refine ⟨⟨_, h, k, y, _, _, _, _, _, p, S, sqrt_le_sqrt b, rfl, l⟩, ⟨_, k, y, G⟩, ?_⟩
  --> ⊢ ((X.pow 2).pow 2).Q ≤ (1 + 4.6 * ε ^ 2) * ε ^ 4
  grw [G.Q_le (by grw [e1]; norm_num), G.k1, one_mul]

def Box (A : Fam) (b : ℝ) : Prop := ∀ a > 0, ∀ c, 2 ≤ a + c → hs2 (A a c).M ≤ b ^ (a + c)

theorem Mat.z_one (X : Mat) : X.z 1 1 = hs2 X.M := by simp [Mat.z, ip_self]

theorem Dual.box (D : Dual A B) (b0 : 0 ≤ b) (h : hs2 (B 1 1).M ≤ b ^ 2) : Box A b := fun a a0 c k => by
  --> ⊢ hs2 (A a c).M ≤ b ^ (a + c)
  rw [← hs_le_iff b0] at h
  --> h : hs (B 1 1).M ≤ b
  rw [← Mat.z_one, D a0 one_pos]
  --> ⊢ (B 1 1).z a c ≤ b ^ (a + c)
  obtain rfl | c0 := c.eq_zero_or_pos
  --> k : 2 ≤ a + 0  ⊢ (B 1 1).z a 0 ≤ b ^ (a + 0)
  · rw [Mat.z_zero]; /-> ⊢ ((B 1 1).M ^ a).trace ≤ b ^ (a + 0) -/ exact le_of_abs_le (abs_trace_pow_le h k)
  --> c0 : c > 0
  · rw [pow_add]; /-> ⊢ (B 1 1).z a c ≤ b ^ a * b ^ c -/ exact le_of_abs_le (abs_ip_le' (hs_pow_le h a0) (hs_pow_le h c0))

theorem Dual.spread (D : Dual A B) (hA : Box A 1.0113) (hB : Box B 1.0113) (l : Low (B 16 0) w) (w0 : 0 ≤ w)
    (w1 : w ≤ 1e-4) (a c j : ℕ) (h : 4 ≤ j ∧ j ≤ a ∧ a + c ≤ 16 ∧ (c = 0 ∨ j ≤ c)) :
    Low (A a c) (w + 1.1e-5 + 0.066 * 0.445 ^ j) := by
  obtain ⟨j4, ja, ac, h⟩ := h
  --> j4 : 4 ≤ j;  ja : j ≤ a;  ac : a + c ≤ 16;  h : c = 0 ∨ j ≤ c
  obtain ⟨ℓ, l, k, k1, G⟩ := (l.good (ε := 0.445 ^ 2) (κ := 0.112) (hB 16 (by omega) 0 (by omega))
    ⟨by grw [w1]; norm_num, by norm_num⟩).1
  --> ℓ : ℝ;  l : ℓ ≥ -w;  k : ℝ;  k1 : k ≤ 0.112;  G : Good (B 16 0) ℓ k √(0.445 ^ 2)
  rw [sqrt_sq (by norm_num)] at G
  --> G : Good (B 16 0) ℓ k 0.445
  have r4 : Tiny (0.445 ^ 4) 0.224 1.042 := by norm_num [Tiny]
  have r := (small_pow G.r0 r4).2 j4
  --> r : 0.445 ^ j ≤ 0.445 ^ 4
  obtain ⟨n, φ, m⟩ := G.mod r4 (.inr (by lin_of [k1])) G.k1
  --> n : ∀ (a b : ℕ), 4 ≤ a → 4 ≤ b ∨ 2 ≤ a ∧ b = 0 → (B 16 0).z a b ≠ 0;  φ : ℕ → ℝ
  --> m : Mod (B 16 0).F 4 (fun x => 1.042 * 0.224 * 0.445 ^ x) (fun x => 1.042 * 0.445 ^ x) 1 ℓ k φ
  have d := @D a 16 (by omega) (by omega) c 0
  --> d : (A a c).z 16 0 = (B 16 0).z a c
  have r0 := pow_nonneg G.r0 j
  --> r0 : 0 ≤ 0.445 ^ j
  refine low_of_trace (j := 16) (s := 16 * w + 1.055 * 0.445 ^ j) (by grw [hA a (by omega) c (by omega), ac] <;> norm_num)
    (by omega) (d ▸ n a c (by omega) (by omega)) ?_ (by lin_of [r, w1]) (by lin_of [r0])
  --> ⊢ -(16 * w + 1.055 * 0.445 ^ j) ≤ (A a c).F 16 0
  have x : -((16 : ℕ) * w) ≤ (a + c : ℕ) * ℓ := by grw [← ac, l, mul_neg]
  rw [Mat.F, d]
  --> ⊢ -(16 * w + 1.055 * 0.445 ^ j) ≤ log ((B 16 0).z a c)
  obtain rfl | h := h
  --> ac : a + 0 ≤ 16;  d : (A a 0).z 16 0 = (B 16 0).z a 0;  x : -(↑16 * w) ≤ ↑(a + 0) * ℓ
  --> ⊢ -(16 * w + 1.055 * 0.445 ^ j) ≤ log ((B 16 0).z a 0)
  · lin_of [m.plain a j, add_zero a ▸ x]
  --> h : j ≤ c
  · lin_of [m.lin a j, m.lin c j, pow_succ (0.445 : ℝ) j ▸ m.fold a c (j + 1), x, G.k0, r0]

def Crude (A : Fam) (b : ℝ) : Prop := ∀ a c j ε κ, NumOk (b ^ (2 * a + 2 * c)) (3.1e-5 + 0.066 * 0.445 ^ j) ε κ →
  4 ≤ j ∧ j ≤ 2 * a ∧ 2 * a + 2 * c ≤ 16 ∧ (2 * c = 0 ∨ j ≤ 2 * c) → Post (A a c) ε ((1 + 4.6 * ε ^ 2) * ε ^ 4) κ

theorem Dual.crude (D : Dual A B) (hA : Box A 1.0113) (hB : Box B 1.0113) (h : Box A b) (l : Low (B 16 0) 2e-5) :
    Crude (Clo.dbl A) b := fun a c j _ _ N (k : _ ∧ _) =>
  (((D.spread hA hB l (by norm_num) (by norm_num) _ _ j k).mono (by norm_num)).good (h _ (by omega) _ (by omega)) N).2

/-- `Dual.step` with rational side conditions. -/
theorem Dual.stepQ (D : Dual A B) (h : Lev A δ τ σ ∧ Lev B δ τ σ) (y P K e e' γ δ' τ' σ' : ℝ)
    (N : (σ < 1 ∧ 1 / (1 - σ) ≤ P) ∧ (τ < 1 ∧ 1 / (1 - τ) ≤ K) ∧ 0 ≤ y ∧ δ ≤ y * (1 - 2 * e - 2.7 * e ^ 2) ∧ y * (P * K ^ 10) ≤ e ∧
      y * P ^ 3 * K ^ 20 ≤ e' ∧ (1.074 + (3.9 * γ + 7.5 * e) * e') * (y * (y * (P * K ^ 10))) ≤ δ' ∧ e' ≤ 0.2 ∧ Next τ σ e γ τ' σ') :
    Lev (Clo.dbl A) δ' τ' σ' ∧ Lev (Clo.dbl B) δ' τ' σ' :=
  have ⟨s, t, y0, a, b, c, d, f, N⟩ := N
  have k {A B} (D : Dual A B) (hA hB) := D.step (n := 10) hA hB y0 ((exp_bound_div_one_sub_of_interval h.1.1.2.2 s.1).trans s.2)
    ((exp_bound_div_one_sub_of_interval h.1.1.2.1 t.1).trans t.2) a b c d (.inl ⟨rfl, rfl, f⟩) N
  ⟨k D h.1 h.2, k D.symm h.2 h.1⟩

theorem Dual.start (D : Dual A B) (hb : hs2 (B 1 1).M ≤ b ^ 2) (b0 : 0 ≤ b) (b1 : b ≤ 1.0113)
    (h0 : (B 16 0).z 32 0 ≠ 0) (h : -0.0002 ≤ (B 16 0).F 32 0) : Crude (Clo.dbl A) b ∧ Crude (Clo.dbl B) b := by
  have hb' : hs2 (B 1 1).M ≤ 1.0113 ^ 2 := by grw [hb, b1]
  have A0 := D.box b0 hb
  --> A0 : Box A b
  have A1 := D.box (by norm_num) hb'
  --> A1 : Box A 1.0113
  have B1 := Dual.box D.symm (by norm_num) (A1 1 one_pos 1 le_rfl)
  --> B1 : Box B 1.0113
  have l := low_of_trace (w := 8e-6) ((B1 16 (by omega) 0 (by omega)).trans (by norm_num)) (by omega) h0 h (by norm_num) (by norm_num)
  --> l : Low (B 16 0) 8e-6
  exact ⟨D.crude A1 B1 A0 (l.mono (by norm_num)), Dual.crude D.symm B1 A1 (Dual.box D.symm b0 (A0 1 one_pos 1 le_rfl))
    ((D.spread A1 B1 l (by norm_num) (by norm_num) 16 0 16 (by omega)).mono (by norm_num))⟩

end Clo
end

section -- Clo.Tail
/-! The doubling is iterated until the jump applies. That reaches a torus so large that its boundary does not matter. -/
namespace Clo
open Real TN Matrix
variable {H V : Type} [Fintype H] [DecidableEq H] [Fintype V] [DecidableEq V] {A B : Fam} {X : Mat} {a b c d l m t J R : ℕ}
  {r ℓ κ δ τ x y f w : ℝ}
set_option exponentiation.threshold 600

noncomputable def rings (B : Ten H V H V) : Fam := fun a b => ⟨ring fun i : Fin (a + b) => if i < a then B else flipH B⟩

theorem z_word (X : Mat) (a b : ℕ) :
    X.z a b = (List.ofFn fun i : Fin (a + b) => if i < a then X.M else X.Mᵀ).prod.trace := by
  simp [List.ofFn_add, Mat.z, ip_eq_trace]

theorem rings_dual (B : Ten H V H V) : Dual (rings B) (rings (rot B)) := fun {a c} a0 c0 b d => by
  --> ⊢ (rings B a b).z c d = (rings (rot B) c d).z a b
  let t (i : Fin (a + b)) (j : Fin (c + d)) := (if j < c then id else flipV) (if i < a then B else flipH B)
  rw [z_word, z_word]
  --> ⊢ (List.ofFn fun i => if ↑i < c then (rings B a b).M else (rings B a b).Mᵀ).prod.trace = (List.ofFn fun i => if ↑i < a then (rings (rot B) c d).M else (rings (rot B) c d).Mᵀ).prod.trace
  refine Eq.trans ?_ ((trace_rows t (by omega)).trans ((trace_cols t (by omega)).symm.trans ?_)) <;>
    refine congrArg trace (congrArg List.prod (congrArg List.ofFn (funext fun i => ?_))) <;> unfold t <;> split_ifs
  --> i : Fin (c + d);  h✝ : ↑i < c  ⊢ (rings B a b).M = ring fun i => id (if ↑i < a then B else flipH B)
  any_goals rfl
  --> i : Fin (a + b);  h✝ : ↑i < a
  --> ⊢ (ring fun j => rot ((if ↑j < c then id else flipV) B)) = (rings (rot B) c d).M
  all_goals dsimp only [rings, ring_transpose]; congr 1; funext j; split_ifs <;> rfl

theorem rings_plain (X : Ten H V H V) {a c : ℕ} (h : 0 < a) : (rings (rot X) c 0).z a 0 = Zt X a c := by
  rw [← Zt_rot, Zt_eq _ h, show rings (rot X) c 0 = ⟨colM X c⟩ from congrArg (fun f => Mat.mk (ring f)) (funext fun i => if_pos i.2)]
  --> ⊢ { ι := Fin c → H, fin := Pi.instFintype, dec := fun a b => Fintype.decidablePiFintype a b, M := colM X c }.z a 0 = ((ring fun x => rot X) ^ a).trace
  exact Mat.z_zero _

theorem rings_vcat {I : Type} [Fintype I] {X : Ten H V H V} {Y : Ten I V I V} (h : (rings Y a b).M = (rings X a b).M ^ m) :
    (rings (vcat X Y) a b).M = (rings X a b).M ^ (m + 1) :=
  .trans (.trans (congrArg ring (funext fun i => by split_ifs <;> rfl)) ((ring_vcat _ _).trans (congrArg _ h))) (pow_succ' ..).symm

theorem z_stack {I : Type} [Fintype I] {X : Ten H V H V} {Y : Ten I V I V} (h : (rings Y a b).M = (rings X a b).M ^ m) :
    (rings Y a b).z c d = (rings X a b).z (m * c) (m * d) := (congrArg (fun M => (Mat.mk M).z c d) h).trans (Mat.z_pow ..)

theorem z_two (X : Ten H V H V) : (rings (vcat X X) a b).z c d = (rings X a b).z (2 * c) (2 * d) := z_stack (rings_vcat (pow_one _).symm)

theorem z_chan (X : Ten H V H V) (h : 0 < a) : (Mat.mk (chan X)).z a b = (rings X a b).z 1 1 := by
  rw [Mat.z_one, z_word]; /-> ⊢ (List.ofFn fun i => if ↑i < a then ….M else { ι := H × H, fin := instFintypeProd H H, dec := fun a b => instDecidableEqProd a b, M := chan X }.Mᵀ).prod.trace = hs2 (rings X a b).M -/ exact .symm ((hs2_ring (by omega) _).trans (by simp only [apply_ite chan, chan_flipH]))

def Tensor (B : Fam) : Prop := ∃ (H V : Type) (_ : Fintype H) (_ : Fintype V) (_ : DecidableEq H) (_ : DecidableEq V) (X : Ten H V H V), Dual (rings X) B

theorem Tensor.dbl : Tensor B → Tensor (dbl B)
  | ⟨_, _, _, _, _, _, X, D⟩ => ⟨_, _, _, _, inferInstance, _, _, fun a c _ _ => (rings_dual (vcat (rot (vcat X X)) (rot (vcat X X))) c a _ _).symm.trans <| by
    --> ⊢ (rings (vcat (rot (vcat X X)) (rot (vcat X X))) c✝ x✝).z a✝ x✝¹ = (Clo.dbl B c✝ x✝).z a✝ x✝¹
    rw [z_two, ← rings_dual _ (by omega) c, z_two, D (by omega) (by omega), Clo.dbl, Mat.z_pow]⟩

/-- The state in logarithmic fixed point. -/
def LevN (A : Fam) (m t : ℕ) : Prop := Lev A (exp (-m / 10 ^ 6)) (t / 10 ^ 6) 0.04

theorem Lev.toN (h : Lev A δ τ 0.04) (i : ℕ) (N : τ = t / 10 ^ 6 ∧ (0 : ℝ) ≤ i - m / 10 ^ 6 ∧
    δ ≤ 0.36787944116 ^ i * ((i - m / 10 ^ 6) / 100 + 1) ^ 100) : LevN A m t := by
  obtain ⟨rfl, b, c⟩ := N
  --> h : Lev A δ (↑t / 10 ^ 6) 4e-2;  b : 0 ≤ ↑i - ↑m / 10 ^ 6
  --> c : δ ≤ 0.36787944116 ^ i * ((↑i - ↑m / 10 ^ 6) / 100 + 1) ^ 100
  have d : δ ≤ exp (-m / 10 ^ 6) := by
    grw [c, add_one_le_exp, exp_neg_one_gt_d9, ← exp_nat_mul, ← exp_nat_mul, ← exp_add, exp_le_exp]; /-> ⊢ ↑i * -1 + ↑100 * ((↑i - ↑m / 10 ^ 6) / 100) ≤ -↑m / 10 ^ 6 -/ lin_of []
  have d0 := h.1.1
  --> d0 : 0 ≤ δ
  exact ⟨⟨d0.trans d, h.1.2⟩, fun c k l => (h.2 c k l).mono (by gcongr) le_rfl le_rfl,
    fun _ _ a => (h.3 _ _ a).mono (by gcongr) le_rfl le_rfl, h.4.mono (by gcongr) le_rfl le_rfl⟩

theorem exp_le_neg (n : ℕ) (h : x + n ≤ 0) : exp x ≤ 0.37 ^ n := by
  grw [show x ≤ n * -1 by lin_of [h], exp_nat_mul, exp_neg_one_lt_d9]; gcongr; /-> ⊢ 0.3678794412 ≤ 0.37 -/ norm_num

def loss (t : ℕ) : ℕ := min (10 * t + 120000) (6 * t + 1160000)

theorem Dual.stepN (D : Dual A B) (hA : LevN A m t) (hB : LevN B m t) (h : 28 * t + 9000000 ≤ m) :
    LevN (Clo.dbl A) (2 * m - loss t) (2 * t + 1) := by
  have T (n : ℕ) (C c) (hc : C ≤ exp c) (n6 : 6 ≤ n) (l : c + 0.042 + n * t / 10 ^ 6 ≤ loss t / 10 ^ 6) :=
    have k := (Nat.cast_le (α := ℝ)).2 h
    D.step (x := 0.00046) (x' := 0.37 ^ 8) (n := n) (C := C) (σ' := 0.04) (γ := 1) (δ' := exp (-(2 * m - loss t : ℕ) / 10 ^ 6))
      (τ' := (2 * t + 1 : ℕ) / 10 ^ 6) hA hB (exp_nonneg (0.001 + -m / 10 ^ 6)) le_rfl le_rfl
      (by grw [exp_add, ← add_one_le_exp 0.001]; /-> n : ℕ;  C c : ℝ;  hc : C ≤ rexp c;  n6 : 6 ≤ n;  l : c + 42e-3 + ↑n * ↑t / 10 ^ 6 ≤ ↑(loss t) / 10 ^ 6;  k : ↑(28 * t + 9000000) ≤ ↑m  ⊢ rexp (-↑m / 10 ^ 6) ≤ (1e-3 + 1) * rexp (-↑m / 10 ^ 6) * (1 - 2 * 46e-5 - 2.7 * 46e-5 ^ 2) -/ linr [exp_pos (-m / 10 ^ 6)])
      (by simp only [← exp_nat_mul, ← exp_add]; /-> n : ℕ;  C c : ℝ;  hc : C ≤ rexp c;  n6 : 6 ≤ n;  l : c + 42e-3 + ↑n * ↑t / 10 ^ 6 ≤ ↑(loss t) / 10 ^ 6;  k : ↑(28 * t + 9000000) ≤ ↑m  ⊢ rexp (1e-3 + -↑m / 10 ^ 6 + (4e-2 + ↑10 * (↑t / 10 ^ 6))) ≤ 46e-5 -/ exact (exp_le_neg 8 (by lin_of [k, hA.1])).trans (by norm_num))
      (by simp only [← exp_nat_mul, ← exp_add]; /-> n : ℕ;  C c : ℝ;  hc : C ≤ rexp c;  n6 : 6 ≤ n;  l : c + 42e-3 + ↑n * ↑t / 10 ^ 6 ≤ ↑(loss t) / 10 ^ 6;  k : ↑(28 * t + 9000000) ≤ ↑m  ⊢ rexp (1e-3 + -↑m / 10 ^ 6 + ↑3 * 4e-2 + ↑(40 - 2 * n) * (↑t / 10 ^ 6)) ≤ 0.37 ^ 8 -/ grw [show 40 - 2 * n ≤ 28 by omega, exp_le_neg 8 (by lin_of [k])])
      (by grw [hc, Nat.cast_sub (by unfold loss; omega)]; simp only [← exp_nat_mul, ← exp_add, exp_le_exp]; /-> n : ℕ;  C c : ℝ;  hc : C ≤ rexp c;  n6 : 6 ≤ n;  l : c + 42e-3 + ↑n * ↑t / 10 ^ 6 ≤ ↑(loss t) / 10 ^ 6;  k : ↑(28 * t + 9000000) ≤ ↑m  ⊢ c + (1e-3 + -↑m / 10 ^ 6 + (1e-3 + -↑m / 10 ^ 6 + (4e-2 + ↑n * (↑t / 10 ^ 6)))) ≤ -(↑(2 * m) - ↑(loss t)) / 10 ^ 6 -/ lin_of [l])
  --> T : ∀ (n : ℕ) (C c : ℝ), C ≤ rexp c → 6 ≤ n → c + 42e-3 + ↑n * ↑t / 10 ^ 6 ≤ ↑(loss t) / 10 ^ 6 → n = 10 ∧ C = 1.074 + (3.9 * 1 + 7.5 * 46e-5) * 0.37 ^ 8 ∧ 0.37 ^ 8 ≤ 0.2 ∨ n = 6 ∧ C = 3 ∧ 1.3 * 0.37 ^ 8 ≤ 46e-5 ∧ 46e-5 ≤ 1e-3 → Next (↑t / 10 ^ 6) 4e-2 46e-5 1 (↑(2 * t + 1) / 10 ^ 6) 4e-2 → Lev (Clo.dbl A) (rexp (-↑(2 * m - loss t) / 10 ^ 6)) (↑(2 * t + 1) / 10 ^ 6) 4e-2
  obtain l | l : loss t = _ ∨ loss t = _ := min_choice _ _
  --> l : loss t = 10 * t + 120000
  · exact T 10 _ 0.076 (by linr [add_one_le_exp 0.076]) (by omega) (by rw [l]; lin_of []) (.inl ⟨rfl, rfl, by norm_num⟩)
      (by simp only [Next, le_refl, true_or, true_and]; /-> ⊢ 46e-5 ≤ 0.1 ∧ 0 ≤ 4e-2 ∧ 1 * 46e-5 ^ 2 ≤ 4e-3 ∧ 2 * (↑t / 10 ^ 6) + 0.24 * 46e-5 ^ 2 ≤ ↑(2 * t + 1) / 10 ^ 6 ∧ 4e-2 + 4 * (↑t / 10 ^ 6) + (2.2 + 6.4 * 1) * 46e-5 ^ 2 ≤ 4e-2 + 2 * (↑(2 * t + 1) / 10 ^ 6) -/ lin_of [])
  --> l : loss t = 6 * t + 1160000
  · exact T 6 3 (1 + 0.11) (by grw [exp_add, ← exp_one_gt_d9, ← add_one_le_exp]; norm_num) le_rfl (by rw [l]; lin_of []) (by norm_num)
      (by simp only [Next, le_refl, true_or, true_and]; lin_of [])

theorem Pre.goodN (h : Pre X (exp x ^ 2) 0.2 κ) (R : ℕ) (hR : 3 ≤ R) (y0 : 0 ≤ y) (hx : x + 1 + κ + y + R ≤ 0) :
    ∃ ℓ, ∃ k ≤ κ + 0.1, Good X ℓ k (0.37 ^ R / exp y) := by
  have a := exp_le_neg R hx
  --> a : rexp (x + 1 + κ + y) ≤ 0.37 ^ R
  rw [exp_add, exp_add, ← le_div_iff₀ (exp_pos y)] at a
  --> a : rexp (x + 1) * rexp κ ≤ 0.37 ^ R / rexp y
  have b := a.trans (c := 0.1) (by grw [← y0, pow_le_pow_of_le_one (by norm_num) (by norm_num) hR]; /-> ⊢ 0.37 ^ 3 / rexp 0 ≤ 0.1 -/ norm_num)
  --> b : rexp (x + 1) * rexp κ ≤ 0.1
  exact ((h.post (exp_nonneg x) (exp_nonneg _) le_rfl (by grw [exp_add, ← add_one_le_exp 1]; linr [exp_pos x]) le_rfl b).mono a le_rfl
    (by grw [b]; linr [])).1

theorem LevN.plain (h : LevN A m t) (R a : ℕ) (ha : 4 ≤ a ∧ a ≤ 20 ∧ 3 ≤ R ∧ a * t + (R + 1) * 1000000 ≤ m := by omega) :
    ∃ ℓ, ∃ k ≤ a * (t / 10 ^ 6) + (0.1 : ℝ), Good (A a 0) ℓ k (0.37 ^ R) := by
  obtain ⟨a4, a5, R5, hm⟩ := ha
  --> a4 : 4 ≤ a;  a5 : a ≤ 20;  R5 : 3 ≤ R;  hm : a * t + (R + 1) * 1000000 ≤ m
  rify at hm
  --> hm : ↑a * ↑t + (↑R + 1) * 1000000 ≤ ↑m
  simpa using ((h.2 a a4 a5).mono (by grw [a5]; linr []) le_rfl le_rfl).goodN (x := -m / 10 ^ 6) R R5 le_rfl (by linr [hm])

/-- All gapped vertical rings have the free energy of one horizontal ring. -/
theorem Dual.flat (D : Dual A B) (G : Good (A 4 0) x y r) (H : Good (B c 0) ℓ κ r) (hr : r ^ 4 ≤ 0.04) (a : ℕ) (h : 4 ≤ c ∧ 4 ≤ a := by omega) :
    (B c 0).z a 0 ≠ 0 ∧ ((B c 0).F a 0 ≈≈ a * c * x / 4 ± (a + 2) * r ^ 4) ∧ ℓ ≈≈ c * x / 4 ± r ^ 4 := by
  have k {X ℓ κ a} (G : Good X ℓ κ r) (h : 4 ≤ a) := have t : Tiny (r ^ 4) 0 1.042 := .mono (by norm_num [Tiny]) (by positivity) le_rfl hr le_rfl
    G.plain (by omega) ((small_pow G.r0 t).2 h) t.1 t.2.1
  --> k : ∀ {X : Mat} {ℓ κ : ℝ} {a : ℕ}, Good X ℓ κ r → 4 ≤ a → X.z a 0 ≠ 0 ∧ X.F a 0 ≤ ↑a * ℓ + 1.042 * r ^ 4 ∧ ↑a * ℓ ≤ X.F a 0 + 1.042 * r ^ 4
  have d : (A 4 0).F c 0 = (B c 0).F 4 0 := congrArg log (D (by omega) (by omega) 0 0)
  have l : ℓ ≈≈ c * x / 4 ± r ^ 4 := by linr [d, k G h.1, k H le_rfl]
  exact ⟨(k H h.2).1, by linr [Nat.abs_cast (R := ℝ) a ▸ near_mul a l, k H h.2], l⟩

theorem Good.smul {M : Matrix V V ℝ} (f) : Good ⟨M⟩ ℓ κ r → Good ⟨exp f • M⟩ (f + ℓ) κ r
  | ⟨_, _, _, _, _, p, S, a, b, c⟩ => ⟨_, _, _, _, _, mul_ne_zero (exp_ne_zero f) p, .of_inv_smul (exp_ne_zero f) (by simpa using S), a,
    by simp [log_mul, p, b], c⟩

theorem Dual.lead (D : Dual A B) (hB : LevN B m t) (h : 56 * t + 526000000 ≤ m) (G : Good (A 4 0) x y (0.37 ^ 100)) (c j : ℕ)
    (Y : Ten H V H V) (e : ∀ a > 0, ∀ b, (rings Y a b).z 1 1 = (B c c).z a b) (f) (hc : 0 < c ∧ c ≤ 3 ∧ j ≤ 27 ∧ j + c ≤ 28 := by omega) :
    ∃ ℓ κ, Good ⟨chan (exp f ^ c • Y)⟩ ℓ κ (1e-214 / exp (2 * (t / 10 ^ 6) + 1) ^ j) ∧ κ ≤ 2 * c * (t / 10 ^ 6) + 1 ∧
      ℓ ≈≈ c * (x / 2 + 2 * f) + y / 2 ± 1e-40 := by
  replace e (a b) (h : 0 < a) := (z_chan Y h).trans (e a h b)
  --> e : ∀ (a b : ℕ), 0 < a → { ι := H × H, fin := instFintypeProd H H, dec := fun a b => instDecidableEqProd a b, M := chan Y }.z a b = (B c c).z a b
  obtain ⟨c0, c3, j1, j2⟩ := hc
  --> c0 : 0 < c;  c3 : c ≤ 3;  j1 : j ≤ 27;  j2 : j + c ≤ 28
  rify at h j1 j2
  --> h : 56 * ↑t + 526000000 ≤ ↑m;  j1 : ↑j ≤ 27;  j2 : ↑j + ↑c ≤ 28
  obtain ⟨ℓ, k, a, H⟩ := Pre.goodN (X := ⟨chan Y⟩) (y := j * (2 * (t / 10 ^ 6) + 1))
    (by simpa only [Pre, Mat.Q, Mat.T, Mat.N, Mat.fn, Mat.F, ← e _ _ (Nat.succ_pos _)] using hB.3 c c (by omega)) 496 (by omega) (by positivity)
    (x := -m / 10 ^ 6) (κ := 0.04 + (c + c : ℕ) * (t / 10 ^ 6)) (by lin_of [h, j1, mul_le_mul_of_nonneg_left j2 t.cast_nonneg])
  --> Y : Ten H✝ V H✝ V
  --> e : ∀ (a b : ℕ), 0 < a → { ι := H✝ × H✝, fin := instFintypeProd H✝ H✝, dec := fun a b => instDecidableEqProd a b, M := chan Y }.z a b = (B c c).z a b
  --> ℓ k : ℝ;  a : k ≤ 4e-2 + ↑(c + c) * (↑t / 10 ^ 6) + 0.1
  --> H : Good { ι := H✝ × H✝, fin := instFintypeProd H✝ H✝, dec := fun a b => instDecidableEqProd a b, M := chan Y } ℓ k (0.37 ^ 496 / rexp (↑j * (2 * (↑t / 10 ^ 6) + 1)))
  --> ⊢ ∃ ℓ κ, Good { ι := H✝ × H✝, fin := instFintypeProd H✝ H✝, dec := fun a b => instDecidableEqProd a b, M := chan (rexp f ^ c • Y) } ℓ κ … ∧ …
  refine ⟨c * f + c * f + ℓ, k, ?_, by lin_of [a], ?_⟩
  --> ⊢ Good … (↑c * f + ↑c * f + ℓ) k …
  · rw [show chan _ = exp (c * f + c * f) • chan Y by ext; /-> i✝ j✝ : H✝ × H✝  ⊢ chan (rexp f ^ c • Y) i✝ j✝ = (rexp (↑c * f + ↑c * f) • chan Y) i✝ j✝ -/ einsum [chan, exp_add, exp_nat_mul]]
    --> ⊢ Good { ι := H✝ × H✝, fin := instFintypeProd H✝ H✝, dec := fun a b => instDecidableEqProd a b, M := rexp (↑c * f + ↑c * f) • chan Y } (↑c * f + ↑c * f + ℓ) k …
    exact (H.smul _).mono (by rw [exp_nat_mul]; gcongr; /-> ⊢ 0.37 ^ 496 ≤ 1e-214 -/ norm_num)
  --> ⊢ ↑c * f + ↑c * f + ℓ ≤ … ∧ ↑c * (x / 2 + 2 * f) + y / 2 ≤ ↑c * f + ↑c * f + ℓ + 1e-40
  obtain ⟨-, φ, m⟩ := G.mod (n := 1) (s := 2) (by norm_num [Tiny]) (.inl le_rfl) G.k1
  --> hB : LevN B m✝ t;  h : 56 * ↑t + 526000000 ≤ ↑m✝;  φ : ℕ → ℝ
  --> m : Mod (A 4 0).F 1 (fun x => 2 * 1 * (0.37 ^ 100) ^ x) (fun x => 2 * (0.37 ^ 100) ^ x) 1 x y φ
  lin_of [m.fold c c 1, m.lin c 1, congrArg log ((e 4 0 (by omega)).trans (D (by omega) c0 0 c).symm),
    (H.mono (div_le_self (by positivity) (one_le_exp (by positivity)))).plain (a := 4) (x := 1e-50) (S := 2) (by omega) (by norm_num) two_pos (by norm_num)]

theorem Dual.far (D : Dual A B) (T : Tensor B) (hA : LevN A m t) (hB : LevN B m t) (h : 56 * t + 526000000 ≤ m) (hc : 4 ≤ c) :
    (B c 0).F (2 * 2 ^ 100) 0 ≈≈ c * 2 ^ 97 * (B 4 0).F 4 0 ± c := by
  obtain ⟨_, _, _, _, _, _, X, E⟩ := T
  --> w✝⁵ w✝⁴ : Type;  w✝³ : Fintype w✝⁵;  w✝² : Fintype w✝⁴;  w✝¹ : DecidableEq w✝⁵;  w✝ : DecidableEq w✝⁴
  --> X : Ten w✝⁵ w✝⁴ w✝⁵ w✝⁴;  E : Dual (rings X) B
  obtain ⟨x, y, y1, G⟩ := hA.plain 100 4
  --> x y : ℝ;  y1 : y ≤ ↑4 * (↑t / 10 ^ 6) + 0.1;  G : Good (A 4 0) x y (0.37 ^ 100)
  obtain ⟨_, _, y2, H⟩ := hB.plain 100 4
  --> w✝⁵ : Fintype w✝⁷;  w✝⁴ : Fintype w✝⁶;  w✝³ : DecidableEq w✝⁷;  w✝² : DecidableEq w✝⁶
  --> X : Ten w✝⁷ w✝⁶ w✝⁷ w✝⁶;  y2 : w✝ ≤ ↑4 * (↑t / 10 ^ 6) + 0.1;  H : Good (B 4 0) w✝¹ w✝ (0.37 ^ 100)
  obtain ⟨_, _, -, K⟩ := hB.plain 100 16
  --> w✝⁷ : Fintype w✝⁹;  w✝⁶ : Fintype w✝⁸;  w✝⁵ : DecidableEq w✝⁹;  w✝⁴ : DecidableEq w✝⁸
  --> X : Ten w✝⁹ w✝⁸ w✝⁹ w✝⁸;  y2 : w✝² ≤ ↑4 * (↑t / 10 ^ 6) + 0.1;  H : Good (B 4 0) w✝³ w✝² (0.37 ^ 100)
  --> K : Good (B 16 0) w✝¹ w✝ (0.37 ^ 100)
  obtain ⟨_, _, G1, a1⟩ := D.lead hB h G 1 27 X (fun _ a _ => E a one_pos _ _) (-x / 4)
  --> w✝⁹ : Fintype w✝¹¹;  w✝⁸ : Fintype w✝¹⁰;  w✝⁷ : DecidableEq w✝¹¹;  w✝⁶ : DecidableEq w✝¹⁰
  --> X : Ten w✝¹¹ w✝¹⁰ w✝¹¹ w✝¹⁰;  y2 : w✝⁴ ≤ ↑4 * (↑t / 10 ^ 6) + 0.1
  --> H : Good (B 4 0) w✝⁵ w✝⁴ (0.37 ^ 100);  K : Good (B 16 0) w✝³ w✝² (0.37 ^ 100)
  --> G1 : Good { ι := w✝¹¹ × w✝¹¹, fin := instFintypeProd w✝¹¹ w✝¹¹, dec := fun a b => instDecidableEqProd a b, M := chan (rexp (-x / 4) ^ 1 • X) } w✝¹ w✝ (1e-214 / rexp (2 * (↑t / 10 ^ 6) + 1) ^ 27)
  --> a1 : w✝ ≤ 2 * ↑1 * (↑t / 10 ^ 6) + 1 ∧ w✝¹ ≤ ↑1 * (x / 2 + 2 * (-x / 4)) + y / 2 + 1e-40 ∧ ↑1 * (x / 2 + 2 * (-x / 4)) + y / 2 ≤ w✝¹ + 1e-40
  obtain ⟨_, _, G2, a2⟩ := Dual.lead D.symm hA h H 2 24 (vcat (rot X) (rot X))
    (fun _ a _ => by rw [z_two, ← rings_dual _ (by omega) a, E (by omega) a, D (by omega) a]) (-x / 4)
  --> w✝¹¹ : Fintype w✝¹³;  w✝¹⁰ : Fintype w✝¹²;  w✝⁹ : DecidableEq w✝¹³;  w✝⁸ : DecidableEq w✝¹²
  --> X : Ten w✝¹³ w✝¹² w✝¹³ w✝¹²;  y2 : w✝⁶ ≤ ↑4 * (↑t / 10 ^ 6) + 0.1
  --> H : Good (B 4 0) w✝⁷ w✝⁶ (0.37 ^ 100);  K : Good (B 16 0) w✝⁵ w✝⁴ (0.37 ^ 100)
  --> G1 : Good { ι := w✝¹³ × w✝¹³, fin := instFintypeProd w✝¹³ w✝¹³, dec := fun a b => instDecidableEqProd a b, M := chan (rexp (-x / 4) ^ 1 • X) } w✝³ w✝² …
  --> a1 : w✝² ≤ 2 * ↑1 * (↑t / 10 ^ 6) + 1 ∧ w✝³ ≤ … ∧ ↑1 * (x / 2 + 2 * (-x / 4)) + y / 2 ≤ w✝³ + 1e-40
  --> G2 : Good { ι := (w✝¹² × w✝¹²) × w✝¹² × w✝¹², fin := instFintypeProd (w✝¹² × w✝¹²) (w✝¹² × w✝¹²), dec := fun a b => instDecidableEqProd a b, M := chan (rexp (-x / 4) ^ 2 • vcat (rot X) (rot X)) } w✝¹ w✝ (1e-214 / rexp (2 * (↑t / 10 ^ 6) + 1) ^ 24)
  --> a2 : w✝ ≤ 2 * ↑2 * (↑t / 10 ^ 6) + 1 ∧ w✝¹ ≤ ↑2 * (w✝⁷ / 2 + 2 * (-x / 4)) + w✝⁶ / 2 + 1e-40 ∧ ↑2 * (w✝⁷ / 2 + 2 * (-x / 4)) + w✝⁶ / 2 ≤ w✝¹ + 1e-40
  obtain ⟨_, _, G3, a3⟩ := D.lead hB h G 3 5 (cube X)
    (fun _ a _ => (z_stack (rings_vcat (rings_vcat (pow_one _).symm))).trans (E a (by omega) _ _)) (-x / 4)
  --> w✝¹³ : Fintype w✝¹⁵;  w✝¹² : Fintype w✝¹⁴;  w✝¹¹ : DecidableEq w✝¹⁵;  w✝¹⁰ : DecidableEq w✝¹⁴
  --> X : Ten w✝¹⁵ w✝¹⁴ w✝¹⁵ w✝¹⁴;  y2 : w✝⁸ ≤ ↑4 * (↑t / 10 ^ 6) + 0.1
  --> H : Good (B 4 0) w✝⁹ w✝⁸ (0.37 ^ 100);  K : Good (B 16 0) w✝⁷ w✝⁶ (0.37 ^ 100)
  --> G1 : Good { ι := w✝¹⁵ × w✝¹⁵, fin := instFintypeProd w✝¹⁵ w✝¹⁵, dec := fun a b => instDecidableEqProd a b, M := chan (rexp (-x / 4) ^ 1 • X) } w✝⁵ w✝⁴ …
  --> a1 : w✝⁴ ≤ 2 * ↑1 * (↑t / 10 ^ 6) + 1 ∧ w✝⁵ ≤ … ∧ ↑1 * (x / 2 + 2 * (-x / 4)) + y / 2 ≤ w✝⁵ + 1e-40
  --> G2 : Good { ι := (w✝¹⁴ × w✝¹⁴) × w✝¹⁴ × w✝¹⁴, fin := instFintypeProd (w✝¹⁴ × w✝¹⁴) (w✝¹⁴ × w✝¹⁴), dec := fun a b => instDecidableEqProd a b, M := … } w✝³ w✝² …
  --> a2 : w✝² ≤ 2 * ↑2 * (↑t / 10 ^ 6) + 1 ∧ w✝³ ≤ ↑2 * (w✝⁹ / 2 + 2 * (-x / 4)) + w✝⁸ / 2 + 1e-40 ∧ ↑2 * (w✝⁹ / 2 + 2 * (-x / 4)) + w✝⁸ / 2 ≤ w✝³ + 1e-40
  --> G3 : Good { ι := (w✝¹⁵ × w✝¹⁵ × w✝¹⁵) × w✝¹⁵ × w✝¹⁵ × w✝¹⁵, fin := instFintypeProd (w✝¹⁵ × w✝¹⁵ × w✝¹⁵) (w✝¹⁵ × w✝¹⁵ × w✝¹⁵), dec := fun a b => instDecidableEqProd a b, M := chan (rexp (-x / 4) ^ 3 • cube X) } w✝¹ w✝ (1e-214 / rexp (2 * (↑t / 10 ^ 6) + 1) ^ 5)
  --> a3 : w✝ ≤ 2 * ↑3 * (↑t / 10 ^ 6) + 1 ∧ w✝¹ ≤ ↑3 * (x / 2 + 2 * (-x / 4)) + y / 2 + 1e-40 ∧ ↑3 * (x / 2 + 2 * (-x / 4)) + y / 2 ≤ w✝¹ + 1e-40
  replace H := (D.flat G H (by norm_num) 4).2
  --> H : ((B 4 0).F 4 0 ≤ ↑4 * ↑4 * x / 4 + (↑4 + 2) * (0.37 ^ 100) ^ 4 ∧ ↑4 * ↑4 * x / 4 ≤ (B 4 0).F 4 0 + (↑4 + 2) * (0.37 ^ 100) ^ 4) ∧ w✝⁹ ≤ ↑4 * x / 4 + (0.37 ^ 100) ^ 4 ∧ ↑4 * x / 4 ≤ w✝⁹ + (0.37 ^ 100) ^ 4
  replace K := D.flat G K (by norm_num) (2 * 2 ^ 100)
  --> K : (B 16 0).z (2 * 2 ^ 100) 0 ≠ 0 ∧ ((B 16 0).F (2 * 2 ^ 100) 0 ≤ ↑(2 * 2 ^ 100) * ↑16 * x / 4 + (↑(2 * 2 ^ 100) + 2) * (0.37 ^ 100) ^ 4 ∧ ↑(2 * 2 ^ 100) * ↑16 * x / 4 ≤ (B 16 0).F (2 * 2 ^ 100) 0 + (↑(2 * 2 ^ 100) + 2) * (0.37 ^ 100) ^ 4) ∧ w✝⁷ ≤ ↑16 * x / 4 + (0.37 ^ 100) ^ 4 ∧ ↑16 * x / 4 ≤ w✝⁷ + (0.37 ^ 100) ^ 4
  obtain ⟨Y, e, k⟩ := jump (X := exp (-x / 4) • X) (n := 2 ^ 100) (by rwa [pow_one] at G1)
    (cast (by congr 3; ext; einsum [vcat, hcat, sq]) G2) (cast (by congr 3; ext; einsum [vcat, cube, pow_three]) G3)
    (by linr [a1, a2, a3, y1, y2, H.2]) (by norm_num)
  --> Y : Mat;  e : ∀ m > 0, Y.z m 0 = Zt (rexp (-x / 4) • X) (2 * 2 ^ 100) m ^ 2
  --> k : hs2 Y.M ≤ (1 + 2e-32) ^ 2 ^ 100
  replace e (c) (h : 0 < c) := (e c h).trans (by rw [Zt_smul, ← rings_plain X (by omega), ← rings_dual X (by omega) h, E (by omega) h])
  --> e : ∀ (c : ℕ), 0 < c → Y.z c 0 = (rexp (-x / 4) ^ (c * (2 * 2 ^ 100)) * (B c 0).z (2 * 2 ^ 100) 0) ^ 2
  replace k : hs2 Y.M ≤ 1.03 := by
    grw [k, add_comm, add_one_le_exp, ← exp_nat_mul, exp_bound_div_one_sub_of_interval] <;> norm_num
  have F (c) (h : 0 < c) (k : Y.z c 0 ≠ 0) : Y.F c 0 = 2 * (B c 0).F (2 * 2 ^ 100) 0 - c * 2 ^ 100 * x := by
    rw [e c h] at k
    --> k : (rexp (-x / 4) ^ (c * (2 * 2 ^ 100)) * (B c 0).z (2 * 2 ^ 100) 0) ^ 2 ≠ 0
    rw [Mat.F, Mat.F, e c h, log_pow, log_mul (by positivity) fun h => k (by rw [h, mul_zero, sq, mul_zero]), log_pow, log_exp]; push_cast; /-> ⊢ 2 * (↑c * 2535301200456458802993406410752 * (-x / 4) + log ((B c 0).z 2535301200456458802993406410752 0)) = 2 * log ((B c 0).z 2535301200456458802993406410752 0) - ↑c * 2 ^ 100 * x -/ ring
  have n : Y.z 16 0 ≠ 0 := by have := K.1; rw [e _ (by omega)]; /-> this : (B 16 0).z (2 * 2 ^ 100) 0 ≠ 0  ⊢ (rexp (-x / 4) ^ (16 * (2 * 2 ^ 100)) * (B 16 0).z (2 * 2 ^ 100) 0) ^ 2 ≠ 0 -/ positivity
  have f : Y.F 16 0 ≈≈ 0 ± 0.001 := by have := K.2.1; push_cast [F 16 (by omega) n] at this ⊢; linr [this]
  obtain ⟨ℓ, -, _, -, G⟩ := ((low_of_trace (s := 0.001) (w := 0.001) (by linr [k]) (by omega) n (by linr [f]) (by norm_num) (by norm_num)).good
    (ε := 0.2 ^ 2) (κ := 1) k (by norm_num [NumOk])).1
  --> w✝¹⁴ : Fintype w✝¹⁶;  w✝¹² : DecidableEq w✝¹⁶;  X : Ten w✝¹⁶ w✝¹⁵ w✝¹⁶ w✝¹⁵
  --> y2 : w✝⁹ ≤ ↑4 * (↑t / 10 ^ 6) + 0.1
  --> G1 : Good { ι := w✝¹⁶ × w✝¹⁶, fin := instFintypeProd w✝¹⁶ w✝¹⁶, dec := fun a b => instDecidableEqProd a b, M := chan (rexp (-x / 4) ^ 1 • X) } w✝⁶ w✝⁵ …
  --> a1 : w✝⁵ ≤ 2 * ↑1 * (↑t / 10 ^ 6) + 1 ∧ w✝⁶ ≤ … ∧ ↑1 * (x / 2 + 2 * (-x / 4)) + y / 2 ≤ w✝⁶ + 1e-40
  --> G2 : Good { ι := (w✝¹⁵ × w✝¹⁵) × w✝¹⁵ × w✝¹⁵, fin := instFintypeProd (w✝¹⁵ × w✝¹⁵) (w✝¹⁵ × w✝¹⁵), dec := fun a b => instDecidableEqProd a b, M := … } w✝⁴ w✝³ …
  --> a2 : w✝³ ≤ 2 * ↑2 * (↑t / 10 ^ 6) + 1 ∧ w✝⁴ ≤ ↑2 * (w✝¹⁰ / 2 + 2 * (-x / 4)) + w✝⁹ / 2 + 1e-40 ∧ ↑2 * (w✝¹⁰ / 2 + 2 * (-x / 4)) + w✝⁹ / 2 ≤ w✝⁴ + 1e-40
  --> G3 : Good { ι := (w✝¹⁶ × w✝¹⁶ × w✝¹⁶) × w✝¹⁶ × w✝¹⁶ × w✝¹⁶, fin := instFintypeProd (w✝¹⁶ × w✝¹⁶ × w✝¹⁶) (w✝¹⁶ × w✝¹⁶ × w✝¹⁶), dec := fun a b => instDecidableEqProd a b, M := chan (rexp (-x / 4) ^ 3 • cube X) } w✝² w✝¹ …
  --> a3 : w✝¹ ≤ 2 * ↑3 * (↑t / 10 ^ 6) + 1 ∧ w✝² ≤ … ∧ ↑3 * (x / 2 + 2 * (-x / 4)) + y / 2 ≤ w✝² + 1e-40
  --> H : … ∧ w✝¹⁰ ≤ ↑4 * x / 4 + (0.37 ^ 100) ^ 4 ∧ ↑4 * x / 4 ≤ w✝¹⁰ + (0.37 ^ 100) ^ 4
  --> K : (B 16 0).z (2 * 2 ^ 100) 0 ≠ 0 ∧ … ∧ w✝⁸ ≤ ↑16 * x / 4 + (0.37 ^ 100) ^ 4 ∧ ↑16 * x / 4 ≤ w✝⁸ + (0.37 ^ 100) ^ 4
  --> ℓ : ℝ;  G : Good Y ℓ w✝ √(0.2 ^ 2)
  rw [sqrt_sq (by norm_num)] at G
  --> G : Good Y ℓ w✝ 0.2
  obtain ⟨n, _, m⟩ := G.mod (n := 4) (s := 2) (by norm_num [Tiny]) (.inl le_rfl) G.k1
  --> hA : LevN A m✝ t;  hB : LevN B m✝ t;  h : 56 * t + 526000000 ≤ m✝;  w✝¹⁵ : Fintype w✝¹⁷
  --> w✝¹³ : DecidableEq w✝¹⁷;  X : Ten w✝¹⁷ w✝¹⁶ w✝¹⁷ w✝¹⁶;  y2 : w✝¹⁰ ≤ ↑4 * (↑t / 10 ^ 6) + 0.1
  --> G1 : Good { ι := w✝¹⁷ × w✝¹⁷, fin := instFintypeProd w✝¹⁷ w✝¹⁷, dec := fun a b => instDecidableEqProd a b, M := chan (rexp (-x / 4) ^ 1 • X) } w✝⁷ w✝⁶ …
  --> a1 : w✝⁶ ≤ 2 * ↑1 * (↑t / 10 ^ 6) + 1 ∧ w✝⁷ ≤ … ∧ ↑1 * (x / 2 + 2 * (-x / 4)) + y / 2 ≤ w✝⁷ + 1e-40
  --> G2 : Good { ι := (w✝¹⁶ × w✝¹⁶) × w✝¹⁶ × w✝¹⁶, fin := instFintypeProd (w✝¹⁶ × w✝¹⁶) (w✝¹⁶ × w✝¹⁶), dec := fun a b => instDecidableEqProd a b, M := … } w✝⁵ w✝⁴ …
  --> a2 : w✝⁴ ≤ 2 * ↑2 * (↑t / 10 ^ 6) + 1 ∧ w✝⁵ ≤ ↑2 * (w✝¹¹ / 2 + 2 * (-x / 4)) + w✝¹⁰ / 2 + 1e-40 ∧ ↑2 * (w✝¹¹ / 2 + 2 * (-x / 4)) + w✝¹⁰ / 2 ≤ w✝⁵ + 1e-40
  --> G3 : Good { ι := (w✝¹⁷ × w✝¹⁷ × w✝¹⁷) × w✝¹⁷ × w✝¹⁷ × w✝¹⁷, fin := instFintypeProd (w✝¹⁷ × w✝¹⁷ × w✝¹⁷) (w✝¹⁷ × w✝¹⁷ × w✝¹⁷), dec := fun a b => instDecidableEqProd a b, M := chan (rexp (-x / 4) ^ 3 • cube X) } w✝³ w✝² …
  --> a3 : w✝² ≤ 2 * ↑3 * (↑t / 10 ^ 6) + 1 ∧ w✝³ ≤ … ∧ ↑3 * (x / 2 + 2 * (-x / 4)) + y / 2 ≤ w✝³ + 1e-40
  --> H : … ∧ w✝¹¹ ≤ ↑4 * x / 4 + (0.37 ^ 100) ^ 4 ∧ ↑4 * x / 4 ≤ w✝¹¹ + (0.37 ^ 100) ^ 4
  --> K : (B 16 0).z (2 * 2 ^ 100) 0 ≠ 0 ∧ … ∧ w✝⁹ ≤ ↑16 * x / 4 + (0.37 ^ 100) ^ 4 ∧ ↑16 * x / 4 ≤ w✝⁹ + (0.37 ^ 100) ^ 4
  --> G : Good Y ℓ w✝¹ 0.2;  n : ∀ (a b : ℕ), 4 ≤ a → 4 ≤ b ∨ 2 ≤ a ∧ b = 0 → Y.z a b ≠ 0;  w✝ : ℕ → ℝ
  --> m : Mod Y.F 4 (fun x => 2 * 1 * 0.2 ^ x) (fun x => 2 * 0.2 ^ x) 1 ℓ w✝¹ w✝
  have l : ℓ ≈≈ 2 ^ 98 * ((B 4 0).F 4 0 - 4 * x) ± 1 := by linr [f, m.plain 16 4, H.1]
  linr [F c (by omega) (n c 0 hc (by omega)), m.plain c 4, Nat.abs_cast (R := ℝ) c ▸ near_mul c l, (Nat.cast_le (α := ℝ)).2 hc]

def runs : ℕ → ℕ → ℕ → Bool
  | 0, m, t => 56 * t + 526000000 ≤ m
  | J + 1, m, t => (28 * t + 9000000 ≤ m ∧ 8 * t + 17000000 ≤ m) ∧ runs J (2 * m - loss t) (2 * t + 1)

theorem Dual.tail (D : Dual A B) (T : Tensor B) (hA : LevN A m t) (hB : LevN B m t) (run : runs J m t) (hl : 0 < l)
    (h : (B (2 ^ (100 + J) * l) 0).F (2 ^ (100 + J) * 2) 0 ≈≈ 2 * l * 4 ^ (100 + J) * f ± 2 * l * 4 ^ (100 + J) * w) :
    (B 4 0).F 4 0 ≈≈ 16 * f ± 3e-27 + 16 * w := by
  induction J generalizing A B m t f w <;> simp only [runs, decide_eq_true_eq, ← add_assoc] at run h
  --> h : (B (2 ^ (100 + 0) * l) 0).F (2 ^ (100 + 0) * 2) 0 ≤ 2 * ↑l * 4 ^ (100 + 0) * f + 2 * ↑l * 4 ^ (100 + 0) * w ∧ 2 * ↑l * 4 ^ (100 + 0) * f ≤ (B (2 ^ (100 + 0) * l) 0).F (2 ^ (100 + 0) * 2) 0 + 2 * ↑l * 4 ^ (100 + 0) * w
  --> run : 56 * t + 526000000 ≤ m
  · have k := D.far (c := 2 ^ 100 * l) T hA hB run (by omega)
    --> k : (B (2 ^ 100 * l) 0).F (2 * 2 ^ 100) 0 ≤ ↑(2 ^ 100 * l) * 2 ^ 97 * (B 4 0).F 4 0 + ↑(2 ^ 100 * l) ∧ ↑(2 ^ 100 * l) * 2 ^ 97 * (B 4 0).F 4 0 ≤ (B (2 ^ 100 * l) 0).F (2 * 2 ^ 100) 0 + ↑(2 ^ 100 * l)
    simp only [Nat.reducePow, Nat.reduceAdd] at h k
    --> h : (B (1267650600228229401496703205376 * l) 0).F (1267650600228229401496703205376 * 2) 0 ≤ 2 * ↑l * 4 ^ 100 * f + 2 * ↑l * 4 ^ 100 * w ∧ 2 * ↑l * 4 ^ 100 * f ≤ (B (1267650600228229401496703205376 * l) 0).F (1267650600228229401496703205376 * 2) 0 + 2 * ↑l * 4 ^ 100 * w
    --> k : (B (1267650600228229401496703205376 * l) 0).F (2 * 1267650600228229401496703205376) 0 ≤ ↑(1267650600228229401496703205376 * l) * 2 ^ 97 * (B 4 0).F 4 0 + ↑(1267650600228229401496703205376 * l) ∧ ↑(1267650600228229401496703205376 * l) * 2 ^ 97 * (B 4 0).F 4 0 ≤ (B (1267650600228229401496703205376 * l) 0).F (2 * 1267650600228229401496703205376) 0 + ↑(1267650600228229401496703205376 * l)
    constructor <;> exact le_of_mul_le_mul_left (a := (l : ℝ)) (by lin_of [h, k]) (by positivity)
  --> a✝ : ∀ {A B : Fam} {m t : ℕ} {f w : ℝ}, Dual A B → Tensor B → LevN A m t → LevN B m t → runs n✝ m t = true → (B (2 ^ (100 + n✝) * l) 0).F (2 ^ (100 + n✝) * 2) 0 ≤ 2 * ↑l * 4 ^ (100 + n✝) * f + 2 * ↑l * 4 ^ (100 + n✝) * w ∧ 2 * ↑l * 4 ^ (100 + n✝) * f ≤ (B (2 ^ (100 + n✝) * l) 0).F (2 ^ (100 + n✝) * 2) 0 + 2 * ↑l * 4 ^ (100 + n✝) * w → (B 4 0).F 4 0 ≤ 16 * f + (3e-27 + 16 * w) ∧ 16 * f ≤ (B 4 0).F 4 0 + (3e-27 + 16 * w)
  --> run : (28 * t + 9000000 ≤ m ∧ 8 * t + 17000000 ≤ m) ∧ runs n✝ (2 * m - loss t) (2 * t + 1) = true
  --> h : (B (2 ^ (100 + n✝ + 1) * l) 0).F (2 ^ (100 + n✝ + 1) * 2) 0 ≤ 2 * ↑l * 4 ^ (100 + n✝ + 1) * f + 2 * ↑l * 4 ^ (100 + n✝ + 1) * w ∧ 2 * ↑l * 4 ^ (100 + n✝ + 1) * f ≤ (B (2 ^ (100 + n✝ + 1) * l) 0).F (2 ^ (100 + n✝ + 1) * 2) 0 + 2 * ↑l * 4 ^ (100 + n✝ + 1) * w
  rename_i J ih
  --> ih : ∀ {A B : Fam} {m t : ℕ} {f w : ℝ}, Dual A B → Tensor B → LevN A m t → LevN B m t → runs J m t = true → (B (2 ^ (100 + J) * l) 0).F (2 ^ (100 + J) * 2) 0 ≤ 2 * ↑l * 4 ^ (100 + J) * f + 2 * ↑l * 4 ^ (100 + J) * w ∧ 2 * ↑l * 4 ^ (100 + J) * f ≤ (B (2 ^ (100 + J) * l) 0).F (2 ^ (100 + J) * 2) 0 + 2 * ↑l * 4 ^ (100 + J) * w → (B 4 0).F 4 0 ≤ 16 * f + (3e-27 + 16 * w) ∧ 16 * f ≤ (B 4 0).F 4 0 + (3e-27 + 16 * w)
  --> run : (28 * t + 9000000 ≤ m ∧ 8 * t + 17000000 ≤ m) ∧ runs J (2 * m - loss t) (2 * t + 1) = true
  --> h : (B (2 ^ (100 + J + 1) * l) 0).F (2 ^ (100 + J + 1) * 2) 0 ≤ 2 * ↑l * 4 ^ (100 + J + 1) * f + 2 * ↑l * 4 ^ (100 + J + 1) * w ∧ 2 * ↑l * 4 ^ (100 + J + 1) * f ≤ (B (2 ^ (100 + J + 1) * l) 0).F (2 ^ (100 + J + 1) * 2) 0 + 2 * ↑l * 4 ^ (100 + J + 1) * w
  obtain ⟨x, y, -, G⟩ := hA.plain 16 4
  --> x y : ℝ;  G : Good (A 4 0) x y (0.37 ^ 16)
  obtain ⟨_, _, -, H⟩ := hB.plain 16 4
  --> H : Good (B 4 0) w✝¹ w✝ (0.37 ^ 16)
  obtain ⟨_, _, -, K⟩ := hB.plain 16 8
  --> H : Good (B 4 0) w✝³ w✝² (0.37 ^ 16);  K : Good (B 8 0) w✝¹ w✝ (0.37 ^ 16)
  simp only [pow_succ', mul_assoc] at h
  --> h : (B (2 * (2 ^ (100 + J) * l)) 0).F (2 * (2 ^ (100 + J) * 2)) 0 ≤ 2 * (↑l * (4 * (4 ^ (100 + J) * f))) + 2 * (↑l * (4 * (4 ^ (100 + J) * w))) ∧ 2 * (↑l * (4 * (4 ^ (100 + J) * f))) ≤ (B (2 * (2 ^ (100 + J) * l)) 0).F (2 * (2 ^ (100 + J) * 2)) 0 + 2 * (↑l * (4 * (4 ^ (100 + J) * w)))
  lin_of [ih (f := 4 * f) (w := 4 * w) D.dbl T.dbl (D.stepN hA hB run.1.1) (Dual.stepN D.symm hB hA run.1.1)
    run.2 (by lin_of [h]), (D.flat G H (by norm_num) 4).2.1, (D.flat G K (by norm_num) 8).2.1]

end Clo
end

section -- Clo.Main
/-! The closure theorem with symbolic parameters. -/
namespace Clo
open Real TN Matrix

/-- The first doublings. Instances are written by py/clo/gen.py. -/
def Starts (b : ℝ) (m t : ℕ) : Prop := ∀ A B, Dual A B → Crude A b → Crude B b → LevN (dbl (dbl (dbl (dbl A)))) m t

/-- A tensor with box `b ^ 2` has the same free energy on the torus `128 × 128` as on one that is `2 ^ J` times larger. -/
def Closes (b : ℝ) (J : ℕ) : Prop := ∀ {H V : Type} [Fintype H] [Fintype V] {X : Ten H V H V} {l : ℕ} {f w : ℝ},
  hs2 (chan X) ≤ b ^ 2 → Zt X 32 16 ≠ 0 → -0.0002 ≤ log (Zt X 32 16) → 0 < l →
  (log (Zt X (2 ^ J * 64) (2 ^ J * 32 * l)) ≈≈ 2048 * l * 4 ^ J * f ± 2048 * l * 4 ^ J * w) →
  log (Zt X 128 128) ≈≈ 128 ^ 2 * f ± 3e-27 + 128 ^ 2 * w

theorem Starts.closes {b : ℝ} {m t J : ℕ} (S : Starts b m t) (N : 0 ≤ b ∧ b ≤ 1.0113) (run : runs J m t) : Closes b (100 + J) := by
  classical
  intro H V _ _ X l f w hb h0 h hl h4
  --> H V : Type;  X : Ten H V H V;  l : ℕ;  f w : ℝ;  hb : hs2 (chan X) ≤ b ^ 2;  h0 : Zt X 32 16 ≠ 0
  --> h : -2e-4 ≤ log (Zt X 32 16);  hl : 0 < l
  --> h4 : log (Zt X (2 ^ (100 + J) * 64) (2 ^ (100 + J) * 32 * l)) ≤ 2048 * ↑l * 4 ^ (100 + J) * f + 2048 * ↑l * 4 ^ (100 + J) * w ∧ 2048 * ↑l * 4 ^ (100 + J) * f ≤ log (Zt X (2 ^ (100 + J) * 64) (2 ^ (100 + J) * 32 * l)) + 2048 * ↑l * 4 ^ (100 + J) * w
  --> ⊢ log (Zt X 128 128) ≤ 128 ^ 2 * f + (3e-27 + 128 ^ 2 * w) ∧ 128 ^ 2 * f ≤ log (Zt X 128 128) + (3e-27 + 128 ^ 2 * w)
  rw [← rings_plain X (by positivity)] at h0 h h4 ⊢
  --> h0 : (rings (rot X) 16 0).z 32 0 ≠ 0;  h : -2e-4 ≤ log ((rings (rot X) 16 0).z 32 0)
  --> h4 : log ((rings (rot X) (2 ^ (100 + J) * 32 * l) 0).z (2 ^ (100 + J) * 64) 0) ≤ … ∧ 2048 * ↑l * 4 ^ (100 + J) * f ≤ log ((rings (rot X) (2 ^ (100 + J) * 32 * l) 0).z (2 ^ (100 + J) * 64) 0) + 2048 * ↑l * 4 ^ (100 + J) * w
  --> ⊢ log ((rings (rot X) 128 0).z 128 0) ≤ 128 ^ 2 * f + (3e-27 + 128 ^ 2 * w) ∧ 128 ^ 2 * f ≤ log ((rings (rot X) 128 0).z 128 0) + (3e-27 + 128 ^ 2 * w)
  have D : Dual _ _ := rings_dual X
  --> D : Dual (rings X) (rings (rot X))
  obtain ⟨A, B⟩ := D.start (by rwa [← Mat.z_one, ← D one_pos one_pos, ← z_chan X one_pos, Mat.z_one]) N.1 N.2 h0 h
  --> A : Crude (dbl (rings X)) b;  B : Crude (dbl (rings (rot X))) b
  have T : Tensor _ := ⟨H, V, _, _, inferInstance, _, X, D⟩
  --> T : Tensor (rings (rot X))
  replace D : Dual _ _ := D.dbl
  --> D : Dual (dbl (rings X)) (dbl (rings (rot X)))
  have := Dual.tail (f := 1024 * f) (w := 1024 * w) (Dual.dbl (Dual.dbl (Dual.dbl D.dbl))) T.dbl.dbl.dbl.dbl.dbl (S _ _ D A B) (S _ _ D.symm B A) run hl
  simp only [Mat.F, dbl, Mat.z_pow] at this
  generalize 100 + J = J at this h4
  --> run : runs J✝ m t = true
  --> h4 : log ((rings (rot X) (2 ^ J * 32 * l) 0).z (2 ^ J * 64) 0) ≤ 2048 * ↑l * 4 ^ J * f + 2048 * ↑l * 4 ^ J * w ∧ 2048 * ↑l * 4 ^ J * f ≤ log ((rings (rot X) (2 ^ J * 32 * l) 0).z (2 ^ J * 64) 0) + 2048 * ↑l * 4 ^ J * w
  lin_of [this (by ring_nf at h4 ⊢; exact h4)]

end Clo
end

section -- Comb.Tree
/-! Tilings of a set with a `ℤ²` action, with a spanning tree on each tile, correspond to flows. -/
namespace Comb
open Problem Finset

/-- East, north, west, south. -/
def dir : Fin 4 → Site := ![(1, 0), (0, 1), (-1, 0), (0, -1)]

/-- No tile, and the 19 tetrominoes with their least cell at the origin. The last is O. -/
def cellList (s : Fin 20) : List Site :=
  [[], [(0,0),(0,1),(0,2),(0,3)], [(0,0),(0,1),(0,2),(1,0)], [(0,0),(0,1),(0,2),(1,1)],
    [(0,0),(0,1),(0,2),(1,2)], [(0,0),(0,1),(1,-1),(1,0)], [(0,0),(0,1),(1,0),(2,0)],
    [(0,0),(0,1),(1,1),(1,2)], [(0,0),(0,1),(1,1),(2,1)], [(0,0),(1,-2),(1,-1),(1,0)],
    [(0,0),(1,-1),(1,0),(1,1)], [(0,0),(1,-1),(1,0),(2,-1)], [(0,0),(1,-1),(1,0),(2,0)],
    [(0,0),(1,0),(1,1),(1,2)], [(0,0),(1,0),(1,1),(2,0)], [(0,0),(1,0),(1,1),(2,1)],
    [(0,0),(1,0),(2,-1),(2,0)], [(0,0),(1,0),(2,0),(2,1)], [(0,0),(1,0),(2,0),(3,0)],
    [(0,0),(0,1),(1,0),(1,1)]].getD s []

def cells (s : Fin 20) : Finset Site := ⟨cellList s, by revert s; /-> ⊢ ∀ (s : Fin 20), (↑(cellList s)).Nodup -/ decide +kernel⟩

/-- Base 4 digit `i` of `t`. Here and below, raw `Nat` operations keep the kernels fast. -/
def digit (t i : ℕ) : ZMod 4 := (⟨(t.shiftRight (Nat.mul 2 i)).mod 4, Nat.mod_lt _ (by decide)⟩ : Fin 4)

def push (n : ℕ) (x : Fin 4) : ℕ := (Nat.mul 4 n).add x.1

/-- The shape of a tree. O has four trees. -/
def sh (k : Fin 23) : Fin 20 := ⟨min k 19, by omega⟩

/-- The sizes of the four branches at a cell. -/
abbrev St := Fin 4 → ZMod 4

def stTable : ℕ := 0x3081000030090000000000…(121 characters)… (a table of numbers)

def st (k : Fin 23) (d : Site) : St := fun i => digit stTable <| push
  (((Nat.mul 24 k.1).add (Nat.mul 4 (d.2.casesOn id (Nat.add 4)))).add d.1.natAbs) i

def Ok (s : St) : Prop := (((Fin.val (s 0)).add (Fin.val (s 1))).add (Fin.val (s 2))).add (Fin.val (s 3)) = 3
deriving Decidable

def oks (n : Fin 20) : St := fun i => digit 0x30612420915452151810c1848245484306090c0 (push n.1 i)

theorem st_eta (s : St) : ![s 0, s 1, s 2, s 3] = s := FinVec.etaExpand_eq s

scoped instance decSt : DecidableEq St := fun s t =>
  letI e (i) := Fin.val (s i) = Fin.val (t i)
  decidable_of_iff (e 0 ∧ e 1 ∧ e 2 ∧ e 3)
    ⟨fun h => funext fun i => Fin.ext (by fin_cases i <;> tauto), fun h => by simp only [e, h, and_self]⟩

scoped instance decAll {s} {P : Site → Prop} [DecidablePred P] : Decidable (∀ d ∈ cells s, P d) :=
  decidable_of_iff ((cellList s).all (P ·)) (by simp [cells])

scoped instance decAny {s} {P : Site → Prop} [DecidablePred P] : Decidable (∃ d ∈ cells s, P d) :=
  decidable_of_iff ((cellList s).any (P ·)) (by simp [cells])

scoped instance decMem {s d} : Decidable (d ∈ cells s) :=
  decidable_of_iff (∃ e ∈ cells s, e.1 = d.1 ∧ e.2 = d.2) (by simp)

theorem ok_iff {s} : Ok s ↔ ∃ n, oks n = s := by
  refine ⟨fun h => ?_, fun ⟨n, h⟩ => h ▸ (by decide +kernel : ∀ n, Ok (oks n)) n⟩
  --> h : Ok s  ⊢ ∃ n, oks n = s
  obtain ⟨n, h⟩ := (by decide +kernel :
    ∀ a b c d, Ok ![a, b, c, d] → ∃ n, ∀ i, oks n i = ![a, b, c, d] i) (s 0) (s 1) (s 2) (s 3) h
  --> n : Fin 20;  h : ∀ (i : Fin 4), oks n i = ![s 0, s 1, s 2, s 3] i
  exact ⟨n, (funext h).trans (st_eta s)⟩

scoped instance (priority := high) decOk {P : St → Prop} [DecidablePred P] :
    Decidable (∀ s, Ok s → P s) := decidable_of_iff (∀ n, P (oks n)) (by simp [ok_iff])

theorem st_spec : ∀ k, ∀ d ∈ cells (sh k), Ok (st k d) ∧ ∀ i, st k d i ≠ 0 →
    dir i + d ∈ cells (sh k) ∧ st k (dir i + d) (i + 2) = -st k d i := by decide +kernel

theorem zero_mem_cells : ∀ s ≠ 0, 0 ∈ cells s := by decide +kernel

theorem cells_bound : ∀ s, ∀ d ∈ cells s,
    (0 < d.1 ∨ d.1 = 0 ∧ 0 ≤ d.2) ∧ d.1 ≤ 3 ∧ -3 ≤ d.2 ∧ d.2 ≤ 3 := by decide +kernel

@[simp] theorem cells_zero : cells 0 = ∅ := rfl

@[simp] theorem sh_zero : sh 0 = 0 := rfl

theorem zero_mem_of_mem {s d} (h : d ∈ cells s) : 0 ∈ cells s :=
  zero_mem_cells s (by rintro rfl; /-> h : d ∈ cells 0  ⊢ False -/ simp at h)

theorem anchor {s t} {d e : Site} (h : d - e ∈ cells s) (h' : e - d ∈ cells t) : d = e := by
  have := cells_bound _ _ h
  --> this : (0 < (d - e).1 ∨ (d - e).1 = 0 ∧ 0 ≤ (d - e).2) ∧ (d - e).1 ≤ 3 ∧ -3 ≤ (d - e).2 ∧ (d - e).2 ≤ 3
  have := cells_bound _ _ h'
  --> this : (0 < (e - d).1 ∨ (e - d).1 = 0 ∧ 0 ≤ (e - d).2) ∧ (e - d).1 ≤ 3 ∧ -3 ≤ (e - d).2 ∧ (e - d).2 ≤ 3
  simp only [Prod.fst_sub, Prod.snd_sub] at *
  --> this✝ : (0 < d.1 - e.1 ∨ d.1 - e.1 = 0 ∧ 0 ≤ d.2 - e.2) ∧ d.1 - e.1 ≤ 3 ∧ -3 ≤ d.2 - e.2 ∧ d.2 - e.2 ≤ 3
  --> this : (0 < e.1 - d.1 ∨ e.1 - d.1 = 0 ∧ 0 ≤ e.2 - d.2) ∧ e.1 - d.1 ≤ 3 ∧ -3 ≤ e.2 - d.2 ∧ e.2 - d.2 ≤ 3
  ext <;> omega

theorem tree_ind {k d e} {P : Site → Prop} (hd : d ∈ cells (sh k)) (he : e ∈ cells (sh k))
    (h0 : P d) (h : ∀ a ∈ cells (sh k), ∀ i, st k a i ≠ 0 → P a → P (dir i + a)) : P e := by
  have key : ∀ k, letI R (a b : Site) := b = a ∨ ∃ i, st k a i ≠ 0 ∧ b = dir i + a
      ∀ d ∈ cells (sh k), ∀ e ∈ cells (sh k), ∃ a ∈ cells (sh k), R d a ∧
        ∃ b ∈ cells (sh k), R a b ∧ R b e := by decide +kernel
  obtain ⟨a, ha, h1, b, hb, h2, h3⟩ := key k d hd e he
  --> a : Site;  ha : a ∈ cells (sh k);  h1 : a = d ∨ ∃ i, st k d i ≠ 0 ∧ a = dir i + d;  b : Site
  --> hb : b ∈ cells (sh k);  h2 : b = a ∨ ∃ i, st k a i ≠ 0 ∧ b = dir i + a
  --> h3 : e = b ∨ ∃ i, st k b i ≠ 0 ∧ e = dir i + b
  have s {a b} (ha : a ∈ cells (sh k)) (p : P a) :
      (b = a ∨ ∃ i, st k a i ≠ 0 ∧ b = dir i + a) → P b := by
    rintro (rfl | ⟨i, hi, rfl⟩)
    --> h1 : a = d ∨ ∃ i, st k d i ≠ 0 ∧ a = dir i + d;  h2 : b✝ = a ∨ ∃ i, st k a i ≠ 0 ∧ b✝ = dir i + a
    --> ha : b ∈ cells (sh k);  p : P b
    exacts [p, h a ha i hi p]
  exact s hb (s ha (s hd h0 h1) h2) h3

variable {X : Type} [AddAction Site X] {σ τ : X → St} {α α' : X → Fin 23} {x z z' : X}

def Flow (σ : X → St) : Prop := ∀ x, Ok (σ x) ∧ ∀ i, σ (dir i +ᵥ x) (i + 2) = -σ x i

def Match (σ : X → St) (z : X) (k : Fin 23) : Prop := ∀ d ∈ cells (sh k), σ (d +ᵥ z) = st k d

/-- `β z` is the shape of the tile anchored at `z` in a tiling. -/
structure Cover (β : X → Fin 20) : Prop where
  ex : ∀ x, ∃ z, ∃ d ∈ cells (β z), d +ᵥ z = x
  uniq : ∀ {z z' d d'}, d ∈ cells (β z) → d' ∈ cells (β z') → d +ᵥ z = d' +ᵥ z' → d = d'

structure Rep (α : X → Fin 23) (σ : X → St) : Prop where
  ex : ∀ x, ∃ z, ∃ d ∈ cells (sh (α z)), d +ᵥ z = x
  mat : ∀ z, Match σ z (α z)

theorem Match.sub {k k' d d' e} (m : Match σ z k) (m' : Match σ z' k') (hd : d ∈ cells (sh k))
    (hd' : d' ∈ cells (sh k')) (h : d +ᵥ z = d' +ᵥ z') (he : e ∈ cells (sh k)) :
    e + (d' - d) ∈ cells (sh k') := by
  refine tree_ind (P := fun e => e + (d' - d) ∈ cells (sh k')) hd he (by simpa) fun a ha i hi p => ?_
  --> a : Site;  ha : a ∈ cells (sh k);  i : Fin 4;  hi : st k a i ≠ 0;  p : a + (d' - d) ∈ cells (sh k')
  --> ⊢ dir i + a + (d' - d) ∈ cells (sh k')
  rw [add_assoc]
  --> ⊢ dir i + (a + (d' - d)) ∈ cells (sh k')
  refine ((st_spec _ _ p).2 i ?_).1
  --> ⊢ st k' (a + (d' - d)) i ≠ 0
  rwa [← m' _ p, add_vadd, sub_eq_neg_add, add_vadd, ← h, neg_vadd_vadd, m _ ha]

theorem Rep.uniq {k k' d d'} (m : Match σ z k) (m' : Match σ z' k') (hd : d ∈ cells (sh k))
    (hd' : d' ∈ cells (sh k')) (h : d +ᵥ z = d' +ᵥ z') : d = d' ∧ k = k' := by
  obtain rfl : d = d' := anchor (by simpa using m'.sub m hd' hd h.symm (zero_mem_of_mem hd'))
    (by simpa using m.sub m' hd hd' h (zero_mem_of_mem hd))
  --> ⊢ d = d ∧ k = k'
  have key : ∀ k ≠ 0, ∀ k', (∀ e ∈ cells (sh k), e ∈ cells (sh k') ∧ st k e = st k' e) → k = k' := by
    decide +kernel
  refine ⟨rfl, key _ (by rintro rfl; simp at hd) _ fun e he => ?_⟩
  --> e : Site;  he : e ∈ cells (sh k)  ⊢ e ∈ cells (sh k') ∧ st k e = st k' e
  have : e ∈ cells (sh k') := by simpa using m.sub m' hd hd' h he
  exact ⟨this, by rw [← m e he, ← m' e this, vadd_left_cancel d h]⟩

theorem Rep.cover (r : Rep α σ) : Cover (sh ∘ α) :=
  ⟨r.ex, fun hd hd' h => (Rep.uniq (r.mat _) (r.mat _) hd hd' h).1⟩

theorem Rep.eq (r : Rep α σ) {k} (m : Match σ z k) (hk : k ≠ 0) : α z = k := by
  obtain ⟨y, d, hd, h⟩ := r.ex z
  --> y : X;  d : Site;  hd : d ∈ cells (sh (α y));  h : d +ᵥ y = z
  obtain ⟨rfl, rfl⟩ := Rep.uniq (r.mat y) m hd
    (zero_mem_cells _ ((by decide : ∀ k ≠ 0, sh k ≠ 0) k hk)) (by simpa)
  --> hd : 0 ∈ cells (sh (α y));  h : 0 +ᵥ y = z;  m : Match σ z (α y);  hk : α y ≠ 0  ⊢ α z = α y
  simp [← h]

theorem Rep.loc (r : Rep α σ) (r' : Rep α' τ) (h : ∀ s, ∀ d ∈ cells s, σ (d +ᵥ z) = τ (d +ᵥ z)) :
    α z = α' z := by
  have := r.eq fun d hd => (h _ d hd).trans (r'.mat z d hd)
  --> this : α' z ≠ 0 → α z = α' z
  have := r'.eq fun d hd => (h _ d hd).symm.trans (r.mat z d hd)
  --> this : α z ≠ 0 → α' z = α z
  omega

theorem Rep.flow_eq (r : Rep α σ) (r' : Rep α τ) : σ = τ := funext fun x => by
  --> ⊢ σ x = τ x
  obtain ⟨z, d, hd, rfl⟩ := r.ex x
  --> z : X;  d : Site;  hd : d ∈ cells (sh (α z))  ⊢ σ (d +ᵥ z) = τ (d +ᵥ z)
  rw [r.mat z d hd, r'.mat z d hd]

theorem dir_opp (i) (x : X) : dir (i + 2) +ᵥ dir i +ᵥ x = x := by
  rw [vadd_vadd, (by decide : ∀ i, dir (i + 2) + dir i = 0), zero_vadd]

theorem Rep.flow (r : Rep α σ) : Flow σ := by
  have h (x) : Ok (σ x) ∧ ∀ i, σ x i ≠ 0 → σ (dir i +ᵥ x) (i + 2) = -σ x i := by
    obtain ⟨z, d, hd, rfl⟩ := r.ex x
    --> z : X;  d : Site;  hd : d ∈ cells (sh (α z))
    --> ⊢ Ok (σ (d +ᵥ z)) ∧ ∀ (i : Fin 4), σ (d +ᵥ z) i ≠ 0 → σ (dir i +ᵥ d +ᵥ z) (i + 2) = -σ (d +ᵥ z) i
    obtain ⟨h1, h2⟩ := st_spec _ d hd
    --> h1 : Ok (st (α z) d)
    --> h2 : ∀ (i : Fin 4), st (α z) d i ≠ 0 → dir i + d ∈ cells (sh (α z)) ∧ st (α z) (dir i + d) (i + 2) = -st (α z) d i
    rw [r.mat z d hd]
    --> ⊢ Ok (st (α z) d) ∧ ∀ (i : Fin 4), st (α z) d i ≠ 0 → σ (dir i +ᵥ d +ᵥ z) (i + 2) = -st (α z) d i
    exact ⟨h1, fun i hi => by rw [vadd_vadd, r.mat z _ (h2 i hi).1, (h2 i hi).2]⟩
  refine fun x => ⟨(h x).1, fun i => ?_⟩
  --> x : X;  i : Fin 4  ⊢ σ (dir i +ᵥ x) (i + 2) = -σ x i
  have h' := (h (dir i +ᵥ x)).2 (i + 2)
  --> h' : σ (dir i +ᵥ x) (i + 2) ≠ 0 → σ (dir (i + 2) +ᵥ dir i +ᵥ x) (i + 2 + 2) = -σ (dir i +ᵥ x) (i + 2)
  rw [dir_opp, show i + 2 + 2 = i by omega] at h'
  --> h' : σ (dir i +ᵥ x) (i + 2) ≠ 0 → σ x i = -σ (dir i +ᵥ x) (i + 2)
  exact (by decide : ∀ a b : ZMod 4, (a ≠ 0 → b = -a) → (b ≠ 0 → a = -b) → b = -a) _ _ ((h x).2 i) h'

theorem Cover.rep (c : Cover (sh ∘ α)) : ∃ σ, Rep α σ := by
  choose y e he h using c.ex
  --> y : X → X;  e : X → Site;  he : ∀ (x : X), e x ∈ cells ((sh ∘ α) (y x))
  --> h : ∀ (x : X), e x +ᵥ y x = x
  refine ⟨fun x => st (α (y x)) (e x), c.ex, fun z d hd => ?_⟩
  --> z : X;  d : Site;  hd : d ∈ cells (sh (α z))  ⊢ st (α (y (d +ᵥ z))) (e (d +ᵥ z)) = st (α z) d
  have h1 := h (d +ᵥ z)
  --> h1 : e (d +ᵥ z) +ᵥ y (d +ᵥ z) = d +ᵥ z
  have h2 := c.uniq (he _) hd h1
  --> h2 : e (d +ᵥ z) = d
  rw [h2] at h1
  --> h1 : d +ᵥ y (d +ᵥ z) = d +ᵥ z
  simp only [h2, vadd_left_cancel d h1]

theorem Cover.rep' {β : X → Fin 20} (c : Cover β) : ∃ α σ, Rep α σ ∧ sh ∘ α = β := by
  obtain ⟨α, rfl⟩ := (by decide : sh.Surjective).comp_left β
  --> α : X → Fin 23;  c : Cover ((fun x => sh ∘ x) α)
  --> ⊢ ∃ α_1 σ, Rep α_1 σ ∧ sh ∘ α_1 = (fun x => sh ∘ x) α
  exact c.rep.elim fun σ r => ⟨α, σ, r, rfl⟩

def leaf (i : Fin 4) : St := fun j => if j = i then 3 else 0

/-- State `s` at a cell forces state `t` at offset `e`. -/
def Known (s : St) (e : Site) (t : St) : Prop :=
  e = 0 ∧ t = s ∨ ∃ i, e = dir i ∧ s i = 1 ∧ t = leaf (i + 2)
deriving Decidable

theorem Flow.known (f : Flow σ) {e t} (h : Known (σ x) e t) : σ (e +ᵥ x) = t := by
  obtain ⟨rfl, rfl⟩ | ⟨i, rfl, h, rfl⟩ := h
  --> ⊢ σ (0 +ᵥ x) = σ x
  · rw [zero_vadd]
  --> i : Fin 4;  h : σ x i = 1  ⊢ σ (dir i +ᵥ x) = leaf (i + 2)
  · exact (by decide +kernel : ∀ s, Ok s → ∀ i, s i = -1 → s = leaf i) _ (f _).1 _
      (by rw [(f x).2, h])

theorem Flow.centre (f : Flow σ) (x) (h : ∀ i, σ x i ≠ 3) :
    ∃ k, ∃ d ∈ cells (sh k), Match σ (-d +ᵥ x) k := by
  by_cases h2 : ∃ i, σ x i = 2
  --> h2 : ∃ i, σ x i = 2
  · obtain ⟨i, hi⟩ := h2
    --> i : Fin 4;  hi : σ x i = 2
    have key : ∀ i, ∀ s, Ok s → s i = 2 → ∀ t, Ok t → t (i + 2) = -2 → ∃ k, ∃ d ∈ cells (sh k),
        st k d = s ∧ ∀ e ∈ cells (sh k),
          Known s (e + -d) (st k e) ∨ Known t (e + -d - dir i) (st k e) := by decide +kernel
    obtain ⟨k, d, hd, -, h⟩ := key i _ (f x).1 hi _ (f (dir i +ᵥ x)).1
      (by rw [(f x).2, hi])
    --> k : Fin 23;  d : Site;  hd : d ∈ cells (sh k)
    --> h : ∀ e ∈ cells (sh k), Known (σ x) (e + -d) (st k e) ∨ Known (σ (dir i +ᵥ x)) (e + -d - dir i) (st k e)
    refine ⟨k, d, hd, fun e he => ?_⟩
    --> e : Site;  he : e ∈ cells (sh k)  ⊢ σ (e +ᵥ -d +ᵥ x) = st k e
    obtain h | h := h e he <;> simpa [vadd_vadd] using f.known h
  --> h2 : ¬∃ i, σ x i = 2
  · have key : ∀ s, Ok s → (∀ i, s i ≠ 3) → (¬∃ i, s i = 2) → ∃ k, ∃ d ∈ cells (sh k),
        st k d = s ∧ ∀ e ∈ cells (sh k), Known s (e + -d) (st k e) := by decide +kernel
    obtain ⟨k, d, hd, -, h⟩ := key _ (f x).1 h h2
    --> k : Fin 23;  d : Site;  hd : d ∈ cells (sh k);  h : ∀ e ∈ cells (sh k), Known (σ x) (e + -d) (st k e)
    exact ⟨k, d, hd, fun e he => by rw [vadd_vadd, f.known (h e he)]⟩

theorem Flow.ex (f : Flow σ) (x) : ∃ k, ∃ d ∈ cells (sh k), Match σ (-d +ᵥ x) k := by
  by_cases! h : ∀ i, σ x i ≠ 3
  --> h : ∀ (i : Fin 4), σ x i ≠ 3
  · exact f.centre x h
  --> h : ∃ i, σ x i = 3
  obtain ⟨i, hi⟩ := h
  --> i : Fin 4;  hi : σ x i = 3
  have h1 := hi ▸ (f x).2 i
  --> h1 : σ (dir i +ᵥ x) (i + 2) = -3
  obtain ⟨k, d, hd, m⟩ := f.centre (dir i +ᵥ x)
    ((by decide +kernel : ∀ s, Ok s → ∀ i, s i = -3 → ∀ j, s j ≠ 3) _ (f _).1 _ h1)
  --> k : Fin 23;  d : Site;  hd : d ∈ cells (sh k);  m : Match σ (-d +ᵥ dir i +ᵥ x) k
  refine ⟨k, _, ((st_spec k d hd).2 (i + 2) ?_).1, ?_⟩
  --> ⊢ st k d (i + 2) ≠ 0
  · rw [← m d hd, vadd_neg_vadd, h1]; /-> ⊢ -3 ≠ 0 -/ decide
  --> ⊢ Match σ (-(dir (i + 2) + d) +ᵥ x) k
  · rwa [neg_add_rev, add_vadd, (by decide : ∀ i, -dir (i + 2) = dir i)]

theorem Flow.rep (f : Flow σ) : ∃ α, Rep α σ := by
  have this (z) : ∃ k, Match σ z k ∧ ∀ k', ∀ d ∈ cells (sh k'), Match σ z k' → k = k' := by
    by_cases! h : ∃ k, ∃ d ∈ cells (sh k), Match σ z k
    --> h : ∃ k, ∃ d ∈ cells (sh k), Match σ z k
    · obtain ⟨k, d, hd, m⟩ := h
      --> k : Fin 23;  d : Site;  hd : d ∈ cells (sh k);  m : Match σ z k
      exact ⟨k, m, fun k' d' hd' m' => (Rep.uniq m m' (zero_mem_of_mem hd) (zero_mem_of_mem hd') rfl).2⟩
    --> h : ∀ (k : Fin 23), ∀ d ∈ cells (sh k), ¬Match σ z k
    · exact ⟨0, by simp [Match], fun k d hd m => (h k d hd m).elim⟩
  choose α m h using this
  --> α : X → Fin 23;  m : ∀ (z : X), Match σ z (α z)
  --> h : ∀ (z : X) (k' : Fin 23), ∀ d ∈ cells (sh k'), Match σ z k' → α z = k'
  refine ⟨α, fun x => ?_, m⟩
  --> x : X  ⊢ ∃ z, ∃ d ∈ cells (sh (α z)), d +ᵥ z = x
  obtain ⟨k, d, hd, m⟩ := f.ex x
  --> k : Fin 23;  d : Site;  hd : d ∈ cells (sh k);  m : Match σ (-d +ᵥ x) k
  exact ⟨-d +ᵥ x, d, by rwa [h _ k d hd m], vadd_neg_vadd d x⟩

/-- No tile crosses the boundary of `A`. -/
def Closed (β : X → Fin 20) (A : X → Prop) : Prop := ∀ z, ∀ d ∈ cells (β z), A (d +ᵥ z) ↔ A z

theorem Rep.closed_iff (r : Rep α σ) {A : X → Prop} :
    Closed (sh ∘ α) A ↔ ∀ x i, σ x i ≠ 0 → A x → A (dir i +ᵥ x) := by
  refine ⟨fun h x i hi => ?_, fun h z d hd => ?_⟩
  --> h : Closed (sh ∘ α) A;  x : X;  i : Fin 4;  hi : σ x i ≠ 0
  · obtain ⟨z, d, hd, rfl⟩ := r.ex x
    --> z : X;  d : Site;  hd : d ∈ cells (sh (α z));  hi : σ (d +ᵥ z) i ≠ 0
    --> ⊢ A (d +ᵥ z) → A (dir i +ᵥ d +ᵥ z)
    rw [vadd_vadd, h z d hd, h z _ ((st_spec _ d hd).2 i (r.mat z d hd ▸ hi)).1]
    --> ⊢ A z → A z
    exact id
  --> h : ∀ (x : X) (i : Fin 4), σ x i ≠ 0 → A x → A (dir i +ᵥ x);  z : X;  d : Site
  --> hd : d ∈ cells ((sh ∘ α) z)  ⊢ A (d +ᵥ z) ↔ A z
  · have s (a) (ha : a ∈ cells (sh (α z))) (i) : st (α z) a i ≠ 0 → A (a +ᵥ z) → A ((dir i + a) +ᵥ z) := by
      rw [← r.mat z a ha, add_vadd]; /-> ⊢ σ (a +ᵥ z) i ≠ 0 → A (a +ᵥ z) → A (dir i +ᵥ a +ᵥ z) -/ apply h
    conv_rhs => rw [← zero_vadd Site z]
    --> ⊢ A (d +ᵥ z) ↔ A (0 +ᵥ z)
    exact ⟨fun p => tree_ind (P := fun e => A (e +ᵥ z)) hd (zero_mem_of_mem hd) p s,
      fun p => tree_ind (P := fun e => A (e +ᵥ z)) (zero_mem_of_mem hd) hd p s⟩

end Comb
end

section -- Comb.Repair
/-! Heights mod 4. Any square pattern of a plane tiling extends to a closed square 40 wider. -/
namespace Comb
open Problem Finset

def grad (y a b c d : ZMod 4) : St := ![c - b, d - c - y - 1, a - d, b - a + y]

def dH (H : ℤ → ℤ → ZMod 4) (p : Site) : St :=
  grad p.2 (H p.1 p.2) (H (p.1 + 1) p.2) (H (p.1 + 1) (p.2 + 1)) (H p.1 (p.2 + 1))

def Good (H : ℤ → ℤ → ZMod 4) : Prop := ∀ x y, Ok (dH H (x, y))

variable {H : ℤ → ℤ → ZMod 4}

theorem Good.flow (g : Good H) : Flow (dH H) := by
  refine fun (x, y) => ⟨g x y, fun i => ?_⟩
  --> x✝ : Site;  x y : ℤ;  i : Fin 4  ⊢ dH H (dir i +ᵥ (x, y)) (i + 2) = -dH H (x, y) i
  fin_cases i <;> simp [dH, grad, dir] <;> ring_nf

theorem primitive (f : ℤ → ZMod 4) (c) : ∃ F : ℤ → ZMod 4, F 0 = c ∧ ∀ x, F (x + 1) = F x + f x := by
  refine ⟨fun x => c + ∑ i ∈ Ico 0 x, f i - ∑ i ∈ Ico x 0, f i, by simp, fun x => ?_⟩
  --> x : ℤ
  --> ⊢ (fun x => c + ∑ i ∈ Ico 0 x, f i - ∑ i ∈ Ico x 0, f i) (x + 1) = (fun x => c + ∑ i ∈ Ico 0 x, f i - ∑ i ∈ Ico x 0, f i) x + f x
  dsimp only
  --> ⊢ c + ∑ i ∈ Ico 0 (x + 1), f i - ∑ i ∈ Ico (x + 1) 0, f i = c + ∑ i ∈ Ico 0 x, f i - ∑ i ∈ Ico x 0, f i + f x
  obtain h | h := le_or_gt 0 x
  --> h : 0 ≤ x
  · rw [← insert_Ico_right_eq_Ico_add_one h, sum_insert (by simp)]
    --> ⊢ c + (f x + ∑ x ∈ Ico 0 x, f x) - ∑ i ∈ Ico (x + 1) 0, f i = c + ∑ i ∈ Ico 0 x, f i - ∑ i ∈ Ico x 0, f i + f x
    simp [h, show 0 ≤ x + 1 by omega]; /-> ⊢ c + (f x + ∑ x ∈ Ico 0 x, f x) = c + ∑ x ∈ Ico 0 x, f x + f x -/ ring
  --> h : x < 0
  · rw [← insert_Ico_add_one_left_eq_Ico h]
    --> ⊢ … = c + ∑ i ∈ Ico 0 x, f i - ∑ i ∈ insert x (Ico (x + 1) 0), f i + f x
    simp [h.le, show x + 1 ≤ 0 by omega]; /-> ⊢ c - ∑ i ∈ Ico (x + 1) 0, f i = c - (f x + ∑ i ∈ Ico (x + 1) 0, f i) + f x -/ ring

theorem const_of_step {f : ℤ → ZMod 4} (h : ∀ x, f (x + 1) = f x) (x) : f x = f 0 := by
  simpa using Function.Periodic.int_mul_eq h x

theorem Flow.height {σ : Site → St} (f : Flow σ) : ∃ H, σ = dH H := by
  obtain ⟨F, -, hF⟩ := primitive (fun x => σ (x, 0) 3) 0
  --> F : ℤ → ZMod 4;  hF : ∀ (x : ℤ), F (x + 1) = F x + σ (x, 0) 3
  choose H h0 hH using fun x => primitive (fun y => -σ (x, y) 2) (F x)
  --> H : ℤ → ℤ → ZMod 4;  h0 : ∀ (x : ℤ), H x 0 = F x
  --> hH : ∀ (x x_1 : ℤ), H x (x_1 + 1) = H x x_1 + -σ (x, x_1) 2
  have e (x y) : σ (x + 1, y) 2 = -σ (x, y) 0 := by simpa [dir, add_comm] using (f (x, y)).2 0
  have n (x y) : σ (x, y + 1) 3 = -σ (x, y) 1 := by simpa [dir, add_comm] using (f (x, y)).2 1
  have s (x y) : σ (x, y) 3 = H (x + 1) y - H x y + y := by
    rw [← sub_eq_zero, const_of_step (f := fun y => σ (x, y) 3 - (H (x + 1) y - H x y + y))]
    --> ⊢ σ (x, 0) 3 - (H (x + 1) 0 - H x 0 + ↑0) = 0
    · simp [h0, hF]
    --> ⊢ ∀ (x_1 : ℤ), σ (x, x_1 + 1) 3 - (H (x + 1) (x_1 + 1) - H x (x_1 + 1) + ↑(x_1 + 1)) = σ (x, x_1) 3 - (H (x + 1) x_1 - H x x_1 + ↑x_1)
    · intro y
      --> ⊢ σ (x, y + 1) 3 - (H (x + 1) (y + 1) - H x (y + 1) + ↑(y + 1)) = σ (x, y) 3 - (H (x + 1) y - H x y + ↑y)
      rw [hH, hH, e, n]; push_cast
      --> ⊢ -σ (x, y) 1 - (H (x + 1) y + - -σ (x, y) 0 - (H x y + -σ (x, y) 2) + (↑y + 1)) = …
      linear_combination -(by decide +kernel : ∀ s, Ok s → s 0 + s 1 + s 2 + s 3 = -1) _ (f (x, y)).1
  refine ⟨H, funext₂ fun (x, y) i => ?_⟩
  --> x✝ : Site;  i : Fin 4;  x y : ℤ  ⊢ σ (x, y) i = dH H (x, y) i
  fin_cases i <;> simp [dH, grad]
  --> ⊢ σ (x, y) 0 = H (x + 1) (y + 1) - H (x + 1) y
  · rw [hH, e]; /-> ⊢ σ (x, y) 0 = H (x + 1) y + - -σ (x, y) 0 - H (x + 1) y -/ ring
  --> ⊢ σ (x, y) 1 = H x (y + 1) - H (x + 1) (y + 1) - ↑y - 1
  · linear_combination (norm := (push_cast; ring)) n x y - s x (y + 1)
  --> ⊢ σ (x, y) 2 = H x y - H x (y + 1)
  · rw [hH]; /-> ⊢ σ (x, y) 2 = H x y - (H x y + -σ (x, y) 2) -/ ring
  --> ⊢ σ (x, y) 3 = H (x + 1) y - H x y + ↑y
  · exact s x y

/-- A path of length 8 from height `h` to 0 between the constant heights `l` and `r`. -/
def gad (l h r : ZMod 4) (k : ℕ) : ZMod 4 := if k < 8 then digit 0x3000f000b0017001a000a0…(255 characters)
  ((Nat.mul 8 (push (push (Fin.val l) h) r)).add k) else 0

def sub4 (a b : ZMod 4) : ZMod 4 := digit ((Fin.val a).add (Nat.mul 3 (Fin.val b))) 0

theorem gad_ok (k : ℕ) : ∀ l h r, Ok (grad k l (gad l h r k) (gad l h r (k + 1)) l) ∧
    Ok (grad k (gad l h r k) r r (gad l h r (k + 1))) ∧ gad l 0 r k = 0 := by
  by_cases h : k < 8
  --> h : k < 8
  · simp only [grad, ← sub_neg_eq_add, (by decide : ∀ a b : ZMod 4, a - b = sub4 a b)]
    --> ⊢ ∀ (l h r : ZMod 4), Ok ![sub4 (gad l h r (k + 1)) (gad l h r k), sub4 (sub4 (sub4 l (gad l h r (k + 1))) ↑k) 1, sub4 l l, sub4 (sub4 (gad l h r k) l) (-↑k)] ∧ Ok ![sub4 r r, sub4 (sub4 (sub4 (gad l h r (k + 1)) r) ↑k) 1, sub4 (gad l h r k) (gad l h r (k + 1)), sub4 (sub4 r (gad l h r k)) (-↑k)] ∧ gad l 0 r k = 0
    revert k; /-> ⊢ ∀ k < 8, ∀ (l h r : ZMod 4), Ok ![sub4 (gad l h r (k + 1)) (gad l h r k), sub4 (sub4 (sub4 l (gad l h r (k + 1))) ↑k) 1, sub4 l l, sub4 (sub4 (gad l h r k) l) (-↑k)] ∧ Ok ![sub4 r r, sub4 (sub4 (sub4 (gad l h r (k + 1)) r) ↑k) 1, sub4 (gad l h r k) (gad l h r (k + 1)), sub4 (sub4 r (gad l h r k)) (-↑k)] ∧ gad l 0 r k = 0 -/ decide +kernel
  --> h : ¬k < 8
  · have e {k} (hk : ¬k < 8) (l h r) : gad l h r k = 0 := if_neg hk
    simp only [e h, @e (k + 1) (by omega)]
    --> ⊢ ∀ (l h r : ZMod 4), Ok (grad (↑k) l 0 0 l) ∧ Ok (grad (↑k) 0 r r 0) ∧ True
    generalize (k : ZMod 4) = y; revert y; /-> ⊢ ∀ (y : ZMod 4) (l h r : ZMod 4), Ok (grad y l 0 0 l) ∧ Ok (grad y 0 r r 0) ∧ True -/ decide +kernel

theorem Good.half (g : Good H) (t p : ℤ) (ht : 4 ∣ t) : ∃ G, Good G ∧ (∀ x, ∀ y ≤ t, G x y = H x y) ∧
    (∀ x, ∀ y ≥ t, H x t = 0 → G x y = 0) ∧ ∀ x, 2 ∣ x + p → G x (t + 8) = 0 := by
  let G (x y) := if y < t then H x y else
    if 2 ∣ x + p then gad (H (x - 1) t) (H x t) (H (x + 1) t) (y - t).toNat else H x t
  have lo (x y) (h : y ≤ t) : G x y = H x y := by
    obtain rfl | h := h.eq_or_lt
    --> ht : 4 ∣ y;  h : y ≤ y
    · simp [G, (by decide +kernel : ∀ l h r, gad l h r 0 = h)]
    --> h : y < t
    · simp [G, h]
  have hi (x) (k : ℕ) : G x (t + k) =
      if 2 ∣ x + p then gad (H (x - 1) t) (H x t) (H (x + 1) t) k else H x t := by
    simp [G, show ¬t + k < t by omega]
  refine ⟨G, fun x y => ?_, lo, fun x y h e => ?_, fun x h => (hi x 8).trans (if_pos h)⟩
  --> x y : ℤ  ⊢ Ok (dH G (x, y))
  · by_cases! h : y + 1 ≤ t
    --> h : y + 1 ≤ t
    · simpa only [dH, lo _ _ h, lo _ y (by omega)] using g x y
    --> h : t < y + 1
    obtain ⟨k, rfl⟩ := Int.le.dest (by omega : t ≤ y)
    --> k : ℕ;  h : t < t + ↑k + 1  ⊢ Ok (dH G (x, t + ↑k))
    have e : ((t + k : ℤ) : ZMod 4) = k := by simpa [ZMod.intCast_zmod_eq_zero_iff_dvd]
    simp only [dH, show t + k + 1 = t + (k + 1 : ℕ) by omega, hi, e,
      show 2 ∣ x + 1 + p ↔ ¬2 ∣ x + p by omega, add_sub_cancel_right]
    --> ⊢ Ok (grad (↑k) (if 2 ∣ x + p then gad (H (x - 1) t) (H x t) (H (x + 1) t) k else H x t) (if ¬2 ∣ x + p then gad (H x t) (H (x + 1) t) (H (x + 1 + 1) t) k else H (x + 1) t) (if ¬2 ∣ x + p then gad (H x t) (H (x + 1) t) (H (x + 1 + 1) t) (k + 1) else H (x + 1) t) (if 2 ∣ x + p then gad (H (x - 1) t) (H x t) (H (x + 1) t) (k + 1) else H x t))
    split_ifs
    --> h✝ : 2 ∣ x + p
    --> ⊢ Ok (grad (↑k) (gad (H (x - 1) t) (H x t) (H (x + 1) t) k) (H (x + 1) t) (H (x + 1) t) (gad (H (x - 1) t) (H x t) (H (x + 1) t) (k + 1)))
    exacts [(gad_ok ..).2.1, (gad_ok ..).1]
  --> x y : ℤ;  h : y ≥ t;  e : H x t = 0  ⊢ G x y = 0
  · obtain ⟨k, rfl⟩ := Int.le.dest h
    --> k : ℕ;  h : t + ↑k ≥ t  ⊢ G x (t + ↑k) = 0
    rw [hi, e, (gad_ok _ _ 0 _).2.2, ite_self]

variable {N : ℤ}

theorem Good.turn (g : Good H) (h4 : 4 ∣ N) (hN : 16 ≤ N) : ∃ G, Good G ∧
    (∀ x y, 16 ≤ x → G x y = H y (N - x) - x * y) ∧ (∀ y, G 0 y = 0) ∧
    (∀ y, 4 ∣ y → (∀ x, H y x = 0) → ∀ x, G x y = 0) := by
  obtain ⟨A, gA, a1, a2, a3⟩ := g.half (N - 16) 0 (by omega)
  --> A : ℤ → ℤ → ZMod 4;  gA : Good A;  a1 : ∀ (x y : ℤ), y ≤ N - 16 → A x y = H x y
  --> a2 : ∀ (x y : ℤ), y ≥ N - 16 → H x (N - 16) = 0 → A x y = 0
  --> a3 : ∀ (x : ℤ), 2 ∣ x + 0 → A x (N - 16 + 8) = 0
  obtain ⟨B, gB, b1, b2, b3⟩ := gA.half (N - 8) 1 (by omega)
  --> B : ℤ → ℤ → ZMod 4;  gB : Good B;  b1 : ∀ (x y : ℤ), y ≤ N - 8 → B x y = A x y
  --> b2 : ∀ (x y : ℤ), y ≥ N - 8 → A x (N - 8) = 0 → B x y = 0
  --> b3 : ∀ (x : ℤ), 2 ∣ x + 1 → B x (N - 8 + 8) = 0
  have z {y : ℤ} : 4 ∣ y → (y : ZMod 4) = 0 := (ZMod.intCast_zmod_eq_zero_iff_dvd y 4).2
  refine ⟨fun x y => B y (N - x) - x * y, fun x y => ?_, fun x y h => ?_, fun y => ?_,
    fun y h e x => ?_⟩
  --> x y : ℤ  ⊢ Ok (dH (fun x y => B y (N - x) - ↑x * ↑y) (x, y))
  · convert (by decide +kernel : ∀ s, Ok s → Ok ![s 3, s 0, s 1, s 2]) _ (gB y (N - x - 1))
    --> ⊢ dH (fun x y => B y (N - x) - ↑x * ↑y) (x, y) = ![dH B (y, N - x - 1) 3, dH B (y, N - x - 1) 0, dH B (y, N - x - 1) 1, dH B (y, N - x - 1) 2]
    ext i; /-> i : Fin 4  ⊢ dH (fun x y => B y (N - x) - ↑x * ↑y) (x, y) i = … i -/ fin_cases i <;> simp [dH, grad, z h4] <;> ring_nf
  --> x y : ℤ;  h : 16 ≤ x  ⊢ (fun x y => B y (N - x) - ↑x * ↑y) x y = H y (N - x) - ↑x * ↑y
  · dsimp only; /-> ⊢ B y (N - x) - ↑x * ↑y = H y (N - x) - ↑x * ↑y -/ rw [b1, a1] <;> omega
  --> y : ℤ  ⊢ (fun x y => B y (N - x) - ↑x * ↑y) 0 y = 0
  · suffices B y N = 0 by simpa
    by_cases h : 2 ∣ y + 1
    --> h : 2 ∣ y + 1
    · simpa using b3 y h
    --> h : ¬2 ∣ y + 1
    · exact b2 _ _ (by omega) (by rw [← a3 y (by omega)]; /-> ⊢ A y (N - 8) = A y (N - 16 + 8) -/ ring_nf)
  --> y : ℤ;  h : 4 ∣ y;  e : ∀ (x : ℤ), H y x = 0;  x : ℤ  ⊢ (fun x y => B y (N - x) - ↑x * ↑y) x y = 0
  · suffices B y (N - x) = 0 by simpa [z h]
    have a (x) : A y x = 0 := (le_total x _).elim (fun h => (a1 _ _ h).trans (e _)) (a2 _ _ · (e _))
    exact (le_total _ _).elim (fun h => (b1 _ _ h).trans (a _)) (b2 _ _ · (a _))

theorem Good.box (g : Good H) (h4 : 4 ∣ N) (hN : 16 ≤ N) : ∃ G, Good G ∧
    (∀ x y, 16 ≤ x ∧ 16 ≤ y ∧ x ≤ N - 16 ∧ y ≤ N - 16 → G x y = H x y) ∧
    ∀ x, G 0 x = 0 ∧ G x 0 = 0 ∧ G N x = 0 ∧ G x N = 0 := by
  obtain ⟨A, g, a1, a2, -⟩ := g.turn h4 hN
  --> A : ℤ → ℤ → ZMod 4;  g : Good A;  a1 : ∀ (x y : ℤ), 16 ≤ x → A x y = H y (N - x) - ↑x * ↑y
  --> a2 : ∀ (y : ℤ), A 0 y = 0
  obtain ⟨B, g, b1, b2, b3⟩ := g.turn h4 hN
  --> B : ℤ → ℤ → ZMod 4;  g : Good B;  b1 : ∀ (x y : ℤ), 16 ≤ x → B x y = A y (N - x) - ↑x * ↑y
  --> b2 : ∀ (y : ℤ), B 0 y = 0;  b3 : ∀ (y : ℤ), 4 ∣ y → (∀ (x : ℤ), A y x = 0) → ∀ (x : ℤ), B x y = 0
  obtain ⟨C, g, c1, c2, c3⟩ := g.turn h4 hN
  --> C : ℤ → ℤ → ZMod 4;  g : Good C;  c1 : ∀ (x y : ℤ), 16 ≤ x → C x y = B y (N - x) - ↑x * ↑y
  --> c2 : ∀ (y : ℤ), C 0 y = 0;  c3 : ∀ (y : ℤ), 4 ∣ y → (∀ (x : ℤ), B y x = 0) → ∀ (x : ℤ), C x y = 0
  obtain ⟨D, g, d1, d2, d3⟩ := g.turn h4 hN
  --> D : ℤ → ℤ → ZMod 4;  g : Good D;  d1 : ∀ (x y : ℤ), 16 ≤ x → D x y = C y (N - x) - ↑x * ↑y
  --> d2 : ∀ (y : ℤ), D 0 y = 0;  d3 : ∀ (y : ℤ), 4 ∣ y → (∀ (x : ℤ), C y x = 0) → ∀ (x : ℤ), D x y = 0
  have z := (ZMod.intCast_zmod_eq_zero_iff_dvd N 4).2 h4
  --> z : ↑N = 0
  refine ⟨D, g, fun x y h => ?_, fun x => ⟨d2 x, d3 0 (by simp) c2 x, ?_, d3 N h4 (fun y => ?_) x⟩⟩
  --> x y : ℤ;  h : 16 ≤ x ∧ 16 ≤ y ∧ x ≤ N - 16 ∧ y ≤ N - 16  ⊢ D x y = H x y
  · rw [d1, c1, b1, a1] <;> first | omega | simp [z]; ring
  --> x : ℤ  ⊢ D N x = 0
  · simp [d1 _ _ hN, c3 0 (by simp) b2, z]
  --> x y : ℤ  ⊢ C N y = 0
  · simp [c1 _ _ hN, b3 0 (by simp) a2, z]

theorem mem_square {L : ℕ} {x : Site} : x ∈ square L ↔ (0 ≤ x.1 ∧ x.1 < L) ∧ 0 ≤ x.2 ∧ x.2 < L := by
  simp [square]

theorem Cover.repair {β : Site → Fin 20} (c : Cover β) {m : ℕ} (h4 : 4 ∣ m) : ∃ γ, Cover γ ∧
    Closed γ (· ∈ square (m + 40)) ∧ ∀ z ∈ square m, γ (z + (20, 20)) = β (z + (20, 20)) := by
  obtain ⟨α, σ, r, rfl⟩ := c.rep'
  --> α : Site → Fin 23;  σ : Site → St;  r : Rep α σ;  c : Cover (sh ∘ α)
  --> ⊢ ∃ γ, Cover γ ∧ … ∧ ∀ z ∈ square m, γ (z + (20, 20)) = (sh ∘ α) (z + (20, 20))
  obtain ⟨H, rfl⟩ := r.flow.height
  --> H : ℤ → ℤ → ZMod 4;  r : Rep α (dH H)
  obtain ⟨G, g, e, z⟩ := Good.box (N := m + 40) (fun x y => (r.flow _).1) (by omega) (by omega)
  --> G : ℤ → ℤ → ZMod 4;  g : Good G
  --> e : ∀ (x y : ℤ), 16 ≤ x ∧ 16 ≤ y ∧ x ≤ ↑m + 40 - 16 ∧ y ≤ ↑m + 40 - 16 → G x y = H x y
  --> z : ∀ (x : ℤ), G 0 x = 0 ∧ G x 0 = 0 ∧ G (↑m + 40) x = 0 ∧ G x (↑m + 40) = 0
  obtain ⟨γ, r'⟩ := g.flow.rep
  --> γ : Site → Fin 23;  r' : Rep γ (dH G)
  refine ⟨_, r'.cover, r'.closed_iff.2 fun (x, y) i hi h => ?_,
    fun z hz => congrArg sh (r'.loc r fun s d hd => ?_)⟩
  --> x✝ : Site;  i : Fin 4;  x y : ℤ;  hi : dH G (x, y) i ≠ 0;  h : (x, y) ∈ square (m + 40)
  --> ⊢ dir i +ᵥ (x, y) ∈ square (m + 40)
  · contrapose! hi
    --> hi : dir i +ᵥ (x, y) ∉ square (m + 40)  ⊢ dH G (x, y) i = 0
    fin_cases i <;> simp [mem_square, dir] at h hi
    --> h : (0 ≤ x ∧ x < ↑m + 40) ∧ 0 ≤ y ∧ y < ↑m + 40
    --> hi : 0 ≤ 1 + x → 1 + x < ↑m + 40 → 0 ≤ y → ↑m + 40 ≤ y  ⊢ dH G (x, y) ((fun i => i) ⟨0, ⋯⟩) = 0
    · simp [dH, grad, show x + 1 = m + 40 by omega, z]
    --> h : (0 ≤ x ∧ x < ↑m + 40) ∧ 0 ≤ y ∧ y < ↑m + 40
    --> hi : 0 ≤ x → x < ↑m + 40 → 0 ≤ 1 + y → ↑m + 40 ≤ 1 + y  ⊢ dH G (x, y) ((fun i => i) ⟨1, ⋯⟩) = 0
    · simp [dH, grad, show y + 1 = m + 40 by omega, z]
      --> ⊢ -↑y - 1 = 0
      exact_mod_cast (ZMod.intCast_zmod_eq_zero_iff_dvd (-y - 1) 4).2 (by omega)
    --> h : (0 ≤ x ∧ x < ↑m + 40) ∧ 0 ≤ y ∧ y < ↑m + 40;  hi : 1 ≤ x → x < 1 + (↑m + 40) → 0 ≤ y → ↑m + 40 ≤ y
    --> ⊢ dH G (x, y) ((fun i => i) ⟨2, ⋯⟩) = 0
    · simp [dH, grad, show x = 0 by omega, z]
    --> h : (0 ≤ x ∧ x < ↑m + 40) ∧ 0 ≤ y ∧ y < ↑m + 40;  hi : 0 ≤ x → x < ↑m + 40 → 1 ≤ y → 1 + (↑m + 40) ≤ y
    --> ⊢ dH G (x, y) ((fun i => i) ⟨3, ⋯⟩) = 0
    · simp [dH, grad, show y = 0 by omega, z]
  --> z : Site;  hz : z ∈ square m;  s : Fin 20;  d : Site;  hd : d ∈ cells s
  --> ⊢ dH G (d +ᵥ z + (20, 20)) = dH H (d +ᵥ z + (20, 20))
  · have := cells_bound s d hd
    --> this : (0 < d.1 ∨ d.1 = 0 ∧ 0 ≤ d.2) ∧ d.1 ≤ 3 ∧ -3 ≤ d.2 ∧ d.2 ≤ 3
    rw [mem_square] at hz
    --> hz : (0 ≤ z.1 ∧ z.1 < ↑m) ∧ 0 ≤ z.2 ∧ z.2 < ↑m
    simp (disch := omega) only [dH, vadd_eq_add, Prod.fst_add, Prod.snd_add, e]

theorem exists_cover : ∃ β : Site → Fin 20, Cover β :=
  (Good.flow (H := 0) fun x y => (by decide +kernel : ∀ y, Ok (grad y 0 0 0 0)) y).rep.elim
    fun _ r => ⟨_, r.cover⟩

end Comb
end

section -- Comb.Square
/-! `count L` is the number of anchored tilings `Sq L`; gluing squares; two counting inequalities. -/
namespace Comb
open Problem Finset

def tile (z : Site) (s : Fin 20) : Finset Site := (cells s).image (· + z)

theorem mem_tile {z s x} : x ∈ tile z s ↔ ∃ d ∈ cells s, d + z = x := mem_image

theorem mem_tile' {z s x} : x ∈ tile z s ↔ x - z ∈ cells s := by simp [tile, sub_eq_add_neg]

theorem card_tile {z s} (h : s ≠ 0) : #(tile z s) = 4 := by
  rw [tile, card_image_of_injective _ (add_left_injective z)]
  --> ⊢ #(cells s) = 4
  revert s; /-> ⊢ ∀ {s : Fin 20}, s ≠ 0 → #(cells s) = 4 -/ decide +kernel

theorem tile_inj {z z' s s'} (hs : s ≠ 0) (h : tile z s = tile z' s') : z = z' ∧ s = s' := by
  have e (x) : x - z ∈ cells s ↔ x - z' ∈ cells s' := by simp only [← mem_tile', h]
  have h1 := (e z).1 (by simpa using zero_mem_cells s hs)
  --> h1 : z - z' ∈ cells s'
  obtain rfl := anchor h1 ((e z').2 (by simpa using zero_mem_of_mem h1))
  --> h : tile z s = tile z s';  e : ∀ (x : Site), x - z ∈ cells s ↔ x - z ∈ cells s'
  --> h1 : z - z ∈ cells s'  ⊢ z = z ∧ s = s'
  exact ⟨rfl, (by decide +kernel : cells.Injective) (image_injective (add_left_injective z) h)⟩

theorem adjacent_iff {a b} : Adjacent a b ↔ ∃ i, b = dir i + a := by
  simp [Adjacent, Fin.exists_fin_succ, dir, Prod.ext_iff, abs_eq_max_neg]
  --> ⊢ max (a.1 - b.1) (b.1 - a.1) + max (a.2 - b.2) (b.2 - a.2) = 1 ↔ b.1 = 1 + a.1 ∧ b.2 = a.2 ∨ b.1 = a.1 ∧ b.2 = 1 + a.2 ∨ b.1 = -1 + a.1 ∧ b.2 = a.2 ∨ b.1 = a.1 ∧ b.2 = -1 + a.2
  omega

theorem connected_tile {z s} : Connected (tile z s) := by
  obtain ⟨k, rfl⟩ := (by decide : sh.Surjective) s
  --> k : Fin 23  ⊢ Connected (tile z (sh k))
  refine forall_mem_image.2 fun d hd => forall_mem_image.2 fun e he => ?_
  --> d : Site;  hd : d ∈ cells (sh k);  e : Site;  he : e ∈ cells (sh k)
  --> ⊢ Relation.ReflTransGen (fun a b => b ∈ tile z (sh k) ∧ Adjacent a b) (d + z) (e + z)
  refine tree_ind (P := fun e => Relation.ReflTransGen _ _ (e + z)) hd he .refl fun a ha i hi p => ?_
  --> a : Site;  ha : a ∈ cells (sh k);  i : Fin 4;  hi : st k a i ≠ 0
  --> p : Relation.ReflTransGen (fun a b => b ∈ tile z (sh k) ∧ Adjacent a b) (d + z) (a + z)
  --> ⊢ Relation.ReflTransGen (fun a b => b ∈ tile z (sh k) ∧ Adjacent a b) (d + z) (dir i + a + z)
  exact p.tail ⟨mem_image_of_mem _ ((st_spec k a ha).2 i hi).1, adjacent_iff.2 ⟨i, add_assoc ..⟩⟩

def nbrs (S : Finset Site) : Finset Site :=
  {e ∈ image₂ (dir · + ·) univ S | e ∉ S ∧ (0 < e.1 ∨ e.1 = 0 ∧ 0 ≤ e.2)}

theorem classify {P} (h4 : #P = 4) (c : Connected P) : ∃ z, ∃ s ≠ 0, tile z s = P := by
  obtain ⟨z, hz, hm⟩ := P.exists_min_image toLex (card_pos.1 (by omega))
  --> z : Site;  hz : z ∈ P;  hm : ∀ x' ∈ P, toLex z ≤ toLex x'
  have grow (S : Finset Site) (h0 : 0 ∈ S) (h : #S ≤ 3) : ∃ e ∈ nbrs S, e + z ∈ P := by
    by_contra! hn
    --> hn : ∀ e ∈ nbrs S, e + z ∉ P  ⊢ False
    suffices P ⊆ S.image (· + z) by have := (card_le_card this).trans card_image_le; /-> this✝ : P ⊆ image (fun x => x + z) S;  this : #P ≤ #S -/ omega
    intro y hy
    --> y : Site;  hy : y ∈ P  ⊢ y ∈ image (fun x => x + z) S
    replace hy := c z hz y hy
    --> hy : Relation.ReflTransGen (fun a b => b ∈ P ∧ Adjacent a b) z y
    induction hy with
    --> ⊢ z ∈ image (fun x => x + z) S
    | refl => simpa
    | tail _ h ih =>
      --> a✝ : Relation.ReflTransGen (fun a b => b ∈ P ∧ Adjacent a b) z b✝;  h : c✝ ∈ P ∧ Adjacent b✝ c✝
      --> ih : b✝ ∈ image (fun x => x + z) S  ⊢ c✝ ∈ image (fun x => x + z) S
      obtain ⟨a, ha, rfl⟩ := mem_image.1 ih
      --> a : Site;  ha : a ∈ S;  a✝ : Relation.ReflTransGen (fun a b => b ∈ P ∧ Adjacent a b) z (a + z)
      --> h : c✝ ∈ P ∧ Adjacent (a + z) c✝;  ih : a + z ∈ image (fun x => x + z) S
      obtain ⟨i, rfl⟩ := adjacent_iff.1 h.2
      --> i : Fin 4;  h : dir i + (a + z) ∈ P ∧ Adjacent (a + z) (dir i + (a + z))
      --> ⊢ dir i + (a + z) ∈ image (fun x => x + z) S
      rw [← add_assoc] at h ⊢
      --> h : dir i + a + z ∈ P ∧ Adjacent (a + z) (dir i + a + z)  ⊢ dir i + a + z ∈ image (fun x => x + z) S
      refine mem_image_of_mem _ (by_contra fun e => hn _ (mem_filter.2
        ⟨mem_image₂_of_mem (mem_univ i) ha, e, ?_⟩) h.1)
      --> e : dir i + a ∉ S  ⊢ 0 < (dir i + a).1 ∨ (dir i + a).1 = 0 ∧ 0 ≤ (dir i + a).2
      simpa using Prod.Lex.toLex_le_toLex.1 (hm _ h.1)
  obtain ⟨a, ha, pa⟩ := grow {0} (by simp) (by simp)
  --> a : Site;  ha : a ∈ nbrs {0};  pa : a + z ∈ P
  obtain ⟨b, hb, pb⟩ := grow {a, 0} (by simp) (card_le_two.trans (by simp))
  --> b : Site;  hb : b ∈ nbrs {a, 0};  pb : b + z ∈ P
  obtain ⟨c, hc, pc⟩ := grow {b, a, 0} (by simp) card_le_three
  --> c : Site;  hc : c ∈ nbrs {b, a, 0};  pc : c + z ∈ P
  obtain ⟨s, hs, h⟩ := (by decide +kernel : ∀ a ∈ nbrs {0}, ∀ b ∈ nbrs {a, 0}, ∀ c ∈ nbrs {b, a, 0},
    ∃ s ≠ 0, cells s ⊆ {c, b, a, 0}) a ha b hb c hc
  --> s : Fin 20;  hs : s ≠ 0;  h : cells s ⊆ {c, b, a, 0}
  refine ⟨z, s, hs, eq_of_subset_of_card_le ((image_subset_image h).trans ?_) (by rw [h4, card_tile hs])⟩
  --> ⊢ image (fun x => x + z) {c, b, a, 0} ⊆ P
  simp only [image_insert, image_singleton, insert_subset_iff, singleton_subset_iff, zero_add]
  --> ⊢ c + z ∈ P ∧ b + z ∈ P ∧ a + z ∈ P ∧ z ∈ P
  exact ⟨pc, pb, pa, hz⟩

@[ext] structure Sq (L : ℕ) where
  β : Site → Fin 20
  sub : ∀ {z d}, d ∈ cells (β z) → d + z ∈ square L
  ex : ∀ x ∈ square L, ∃ z, ∃ d ∈ cells (β z), d + z = x
  uniq : ∀ {z z' d d'}, d ∈ cells (β z) → d' ∈ cells (β z') → d + z = d' + z' → d = d'

variable {L m : ℕ}

theorem Sq.mem (T : Sq L) {z} (h : T.β z ≠ 0) : z ∈ square L := by
  simpa using T.sub (zero_mem_cells _ h)

theorem Sq.ext' {T U : Sq L} (h : ∀ z ∈ square L, T.β z = U.β z) : T = U := by
  ext z
  --> z : Site  ⊢ ↑(T.β z) = ↑(U.β z)
  have := h z ∘ T.mem
  --> this : T.β z ≠ 0 → T.β z = U.β z
  have := h z ∘ U.mem
  --> this : U.β z ≠ 0 → T.β z = U.β z
  omega

theorem Sq.inj : (fun (T : Sq L) (z : square L) => T.β z).Injective :=
  fun _ _ h => Sq.ext' fun z hz => congrFun h ⟨z, hz⟩

instance Sq.finite : Finite (Sq L) := .of_injective _ Sq.inj

theorem Sq.toPart (T : Sq L) : ∃ F : Finpartition (square L),
    ∀ P, P ∈ F.parts ↔ ∃ z, T.β z ≠ 0 ∧ tile z (T.β z) = P := by
  have h (P) : P ∈ {z ∈ square L | T.β z ≠ 0}.image (fun z => tile z (T.β z)) ↔
      ∃ z, T.β z ≠ 0 ∧ tile z (T.β z) = P := by
    simp only [mem_image, mem_filter, and_iff_right_of_imp T.mem]
  generalize (image _ _ : Finset (Finset Site)) = S at h
  --> S : Finset (Finset Site);  h : ∀ (P : Finset Site), P ∈ S ↔ ∃ z, T.β z ≠ 0 ∧ tile z (T.β z) = P
  refine ⟨.ofExistsUnique S ?_ (fun x hx => ?_) ?_, h⟩ <;> simp only [h]
  --> ⊢ ∀ (p : Finset Site), (∃ z, T.β z ≠ 0 ∧ tile z (T.β z) = p) → p ⊆ square L
  · rintro _ ⟨z, -, rfl⟩
    --> z : Site  ⊢ tile z (T.β z) ⊆ square L
    exact image_subset_iff.2 fun _ => T.sub
  --> x : Site;  hx : x ∈ square L  ⊢ ∃! t, (∃ z, T.β z ≠ 0 ∧ tile z (T.β z) = t) ∧ x ∈ t
  · obtain ⟨z, d, hd, rfl⟩ := T.ex x hx
    --> z d : Site;  hd : d ∈ cells (T.β z);  hx : d + z ∈ square L
    --> ⊢ ∃! t, (∃ z, T.β z ≠ 0 ∧ tile z (T.β z) = t) ∧ d + z ∈ t
    refine ⟨_, ⟨⟨z, fun h => by simp [h] at hd, rfl⟩, mem_image_of_mem _ hd⟩, ?_⟩
    --> ⊢ ∀ (y : Finset Site), (fun t => (∃ z, T.β z ≠ 0 ∧ tile z (T.β z) = t) ∧ d + z ∈ t) y → y = tile z (T.β z)
    rintro _ ⟨⟨z', -, rfl⟩, h⟩
    --> z' : Site;  h : d + z ∈ tile z' (T.β z')  ⊢ tile z' (T.β z') = tile z (T.β z)
    obtain ⟨e, he, h⟩ := mem_tile.1 h
    --> e : Site;  he : e ∈ cells (T.β z');  h : e + z' = d + z
    obtain rfl := T.uniq he hd h
    --> hd : e ∈ cells (T.β z);  hx : e + z ∈ square L;  h✝ : e + z ∈ tile z' (T.β z');  h : e + z' = e + z
    rw [add_left_cancel h]
  --> ⊢ ¬∃ z, T.β z ≠ 0 ∧ tile z (T.β z) = ∅
  · exact fun ⟨z, hz, h⟩ => by simpa [h] using card_tile (z := z) hz

theorem Sq.ofPart (F : Finpartition (square L)) (c : ∀ P ∈ F.parts, #P = 4 ∧ Connected P) :
    ∃ T : Sq L, ∀ P, P ∈ F.parts ↔ ∃ z, T.β z ≠ 0 ∧ tile z (T.β z) = P := by
  have e (z) : ∃ s : Fin 20, ∀ t ≠ 0, tile z t ∈ F.parts ↔ s = t := by
    have m {s} (h : s ≠ 0) : z ∈ tile z s := mem_tile.2 ⟨0, zero_mem_cells s h, zero_add z⟩
    by_cases! h : ∃ s ≠ 0, tile z s ∈ F.parts
    --> h : ∃ s, s ≠ 0 ∧ tile z s ∈ F.parts
    · obtain ⟨s, hs, h⟩ := h
      --> s : Fin 20;  hs : s ≠ 0;  h : tile z s ∈ F.parts
      exact ⟨s, fun t ht => ⟨fun h' => (tile_inj hs (F.eq_of_mem_parts h h' (m hs) (m ht))).2, (· ▸ h)⟩⟩
    --> h : ∀ (s : Fin 20), s ≠ 0 → tile z s ∉ F.parts
    · exact ⟨0, fun t ht => iff_of_false (h t ht) ht.symm⟩
  choose β h using e
  --> β : Site → Fin 20;  h : ∀ (z : Site) (t : Fin 20), t ≠ 0 → (tile z t ∈ F.parts ↔ β z = t)
  have p (P) : P ∈ F.parts ↔ ∃ z, β z ≠ 0 ∧ tile z (β z) = P := by
    refine ⟨fun hP => ?_, fun ⟨z, hz, e⟩ => e ▸ (h z _ hz).2 rfl⟩
    --> hP : P ∈ F.parts  ⊢ ∃ z, β z ≠ 0 ∧ tile z (β z) = P
    obtain ⟨z, s, hs, rfl⟩ := classify (c P hP).1 (c P hP).2
    --> z : Site;  s : Fin 20;  hs : s ≠ 0;  hP : tile z s ∈ F.parts
    --> ⊢ ∃ z_1, β z_1 ≠ 0 ∧ tile z_1 (β z_1) = tile z s
    obtain rfl := (h z s hs).1 hP
    --> hs : β z ≠ 0;  hP : tile z (β z) ∈ F.parts  ⊢ ∃ z_1, β z_1 ≠ 0 ∧ tile z_1 (β z_1) = tile z (β z)
    exact ⟨z, hs, rfl⟩
  have m {z d} (hd : d ∈ cells (β z)) := (h z (β z) fun h => by simp [h] at hd).2 rfl
  --> m : ∀ {z d : Site}, d ∈ cells (β z) → tile z (β z) ∈ F.parts
  refine ⟨⟨β, fun hd => F.le (m hd) (mem_image_of_mem _ hd), fun x hx => ?_, fun hd hd' e => ?_⟩, p⟩
  --> x : Site;  hx : x ∈ square L  ⊢ ∃ z, ∃ d ∈ cells (β z), d + z = x
  · obtain ⟨P, hP, hx⟩ := F.exists_mem hx
    --> P : Finset Site;  hP : P ∈ F.parts;  hx : x ∈ P
    obtain ⟨z, -, rfl⟩ := (p P).1 hP
    --> z : Site;  hP : tile z (β z) ∈ F.parts;  hx : x ∈ tile z (β z)
    exact ⟨z, mem_tile.1 hx⟩
  --> z✝ z'✝ d✝ d'✝ : Site;  hd : d✝ ∈ cells (β z✝);  hd' : d'✝ ∈ cells (β z'✝);  e : d✝ + z✝ = d'✝ + z'✝
  --> ⊢ d✝ = d'✝
  · obtain rfl := (tile_inj (fun h => by simp [h] at hd)
      (F.eq_of_mem_parts (m hd) (m hd') (mem_tile.2 ⟨_, hd, e⟩) (mem_image_of_mem _ hd'))).1
    --> hd' : d'✝ ∈ cells (β z✝);  e : d✝ + z✝ = d'✝ + z✝
    exact add_right_cancel e

theorem count_eq : count L = Nat.card (Sq L) := by
  choose F h using @Sq.toPart L
  --> F : Sq L → Finpartition (square L)
  --> h : ∀ (T : Sq L) (P : Finset Site), P ∈ (F T).parts ↔ ∃ z, T.β z ≠ 0 ∧ tile z (T.β z) = P
  refine .symm (Nat.card_eq_of_bijective (fun T => ⟨F T, fun P hP => ?_⟩) ⟨fun T U e => ?_, fun G => ?_⟩)
  --> T : Sq L;  P : Finset Site;  hP : P ∈ (F T).parts  ⊢ #P = 4 ∧ Connected P
  · obtain ⟨z, hz, rfl⟩ := (h T P).1 hP
    --> z : Site;  hz : T.β z ≠ 0;  hP : tile z (T.β z) ∈ (F T).parts
    --> ⊢ #(tile z (T.β z)) = 4 ∧ Connected (tile z (T.β z))
    exact ⟨card_tile hz, connected_tile⟩
  --> T U : Sq L;  e : (fun T => ⟨F T, ⋯⟩) T = (fun T => ⟨F T, ⋯⟩) U  ⊢ T = U
  · have k {T U} (e : F T = F U) (z) (hz : T.β z ≠ 0) : U.β z = T.β z := by
      obtain ⟨y, hy, e⟩ := (h U _).1 (e ▸ (h T _).2 ⟨z, hz, rfl⟩)
      --> y : Site;  hy : U.β y ≠ 0;  e : tile y (U.β y) = tile z (T.β z)
      obtain ⟨rfl, e⟩ := tile_inj hy e
      --> hz : T.β y ≠ 0;  e✝ : tile y (U.β y) = tile y (T.β y);  e : U.β y = T.β y  ⊢ U.β y = T.β y
      exact e
    ext z
    --> z : Site  ⊢ ↑(T.β z) = ↑(U.β z)
    have := k (Subtype.mk.inj e) z
    --> this : T.β z ≠ 0 → U.β z = T.β z
    have := k (Subtype.mk.inj e).symm z
    --> this : U.β z ≠ 0 → T.β z = U.β z
    omega
  --> G : { T // ∀ P ∈ T.parts, #P = 4 ∧ Connected P }  ⊢ ∃ a, (fun T => ⟨F T, ⋯⟩) a = G
  · obtain ⟨T, e⟩ := Sq.ofPart G.1 G.2
    --> T : Sq L;  e : ∀ (P : Finset Site), P ∈ (↑G).parts ↔ ∃ z, T.β z ≠ 0 ∧ tile z (T.β z) = P
    exact ⟨T, by ext; /-> a✝ : Finset Site  ⊢ a✝ ∈ (↑((fun T => ⟨F T, ⋯⟩) T)).parts ↔ a✝ ∈ (↑G).parts -/ rw [h, e]⟩

theorem card_square : #(square L) = L ^ 2 := by simp [square, sq]

theorem count_le_pow : count L ≤ 20 ^ L ^ 2 := by
  simpa [count_eq, card_square] using Nat.card_le_card_of_injective _ (@Sq.inj L)

theorem Cover.restrict {β : Site → Fin 20} (c : Cover β) (h : Closed β (· ∈ square L)) :
    ∃ T : Sq L, ∀ z ∈ square L, T.β z = β z := by
  have e {z d} : d ∈ cells (if z ∈ square L then β z else 0) ↔ z ∈ square L ∧ d ∈ cells (β z) := by
    split_ifs <;> simp [*]
  simp only [Closed, vadd_eq_add] at h
  --> h : ∀ (z d : Site), d ∈ cells (β z) → (d + z ∈ square L ↔ z ∈ square L)
  refine ⟨⟨fun z => if z ∈ square L then β z else 0, fun {z d} hd => (h z d (e.1 hd).2).2 (e.1 hd).1,
    fun x hx => ?_, fun hd hd' => c.uniq (e.1 hd).2 (e.1 hd').2⟩, fun z hz => if_pos hz⟩
  --> x : Site;  hx : x ∈ square L  ⊢ ∃ z, ∃ d ∈ cells (if z ∈ square L then β z else 0), d + z = x
  obtain ⟨z, d, hd, rfl⟩ := c.ex x
  --> z d : Site;  hd : d ∈ cells (β z);  hx : d +ᵥ z ∈ square L
  --> ⊢ ∃ z_1, ∃ d_1 ∈ cells (if z_1 ∈ square L then β z_1 else 0), d_1 + z_1 = d +ᵥ z
  exact ⟨z, d, e.2 ⟨(h z d hd).1 hx, hd⟩, rfl⟩

theorem Cover.fix {β : Site → Fin 20} (c : Cover β) (h4 : 4 ∣ m) (o : Site) :
    ∃ T : Sq (m + 40), ∀ z ∈ square m, T.β (z + (20, 20)) = β (z + o) := by
  have s (o) : Cover fun z => β (z + o) := by
    refine ⟨fun x => ?_, fun hd hd' e => c.uniq hd hd' (by simpa [← add_assoc] using e)⟩
    --> x : Site  ⊢ ∃ z, ∃ d ∈ cells (β (z + o)), d +ᵥ z = x
    obtain ⟨z, d, hd, e : d + z = _⟩ := c.ex (x + o)
    --> z d : Site;  hd : d ∈ cells (β z);  e : d + z = x + o
    exact ⟨z - o, d, by simpa, by simp [add_sub, e]⟩
  obtain ⟨γ, c, h, e⟩ := (s (o - (20, 20))).repair h4
  --> γ : Site → Fin 20;  c : Cover γ;  h : Closed γ fun x => x ∈ square (m + 40)
  --> e : ∀ z ∈ square m, γ (z + (20, 20)) = β (z + (20, 20) + (o - (20, 20)))
  obtain ⟨T, h⟩ := c.restrict h
  --> T : Sq (m + 40);  h : ∀ z ∈ square (m + 40), T.β z = γ z
  refine ⟨T, fun z hz => ?_⟩
  --> z : Site;  hz : z ∈ square m
  rw [h _ (by simp [mem_square] at hz ⊢; omega), e z hz]
  --> ⊢ β (z + (20, 20) + (o - (20, 20))) = β (z + o)
  simp

theorem count_pos (h4 : 4 ∣ m) : 0 < count (m + 40) := by
  obtain ⟨β, c⟩ := exists_cover
  --> β : Site → Fin 20;  c : Cover β
  have := (c.fix h4 0).nonempty
  --> this : Nonempty (Sq (m + 40))
  exact count_eq ▸ Nat.card_pos

variable [NeZero L]

def quo (L : ℕ) (z : Site) : Site := (z.1 / L, z.2 / L)

theorem quo_add {r} (h : r ∈ square L) (w) : quo L (r + L • w) = w := by
  obtain ⟨⟨a, b⟩, c, d⟩ := mem_square.1 h
  --> a : 0 ≤ r.1;  b : r.1 < ↑L;  c : 0 ≤ r.2;  d : r.2 < ↑L
  simp [quo, Int.add_mul_ediv_left, NeZero.ne, Int.ediv_eq_zero_of_lt a b, Int.ediv_eq_zero_of_lt c d]

variable (L) in
theorem decomp (z : Site) : ∃ w, ∃ r ∈ square L, r + L • w = z :=
  ⟨quo L z, (z.1 % L, z.2 % L), by simp [mem_square, Int.emod_nonneg, Int.emod_lt_of_pos, NeZero.ne,
    NeZero.pos L], by simp [quo, Int.emod_add_mul_ediv]⟩

theorem quo_mem {z j} : quo L z ∈ square j ↔ z ∈ square (j * L) := by
  have h : (0 : ℤ) < L := by simp [NeZero.pos L]
  simp [mem_square, quo, Int.ediv_lt_iff_lt_mul h, Int.le_ediv_iff_mul_le h]

def glue (T : Site → Sq L) (z : Site) : Fin 20 := (T (quo L z)).β (z - L • quo L z)

variable (T : Site → Sq L)

theorem glue_add {r} (h : r ∈ square L) (w) : glue T (r + L • w) = (T w).β r := by
  rw [glue, quo_add h, add_sub_cancel_right]

theorem glue_closed (A : Site → Prop) : Closed (glue T) fun z => A (quo L z) := by
  intro z d hd
  --> z d : Site;  hd : d ∈ cells (glue T z)  ⊢ (fun z => A (quo L z)) (d +ᵥ z) ↔ (fun z => A (quo L z)) z
  obtain ⟨w, r, h, rfl⟩ := decomp L z
  --> w r : Site;  h : r ∈ square L;  hd : d ∈ cells (glue T (r + L • w))
  --> ⊢ (fun z => A (quo L z)) (d +ᵥ r + L • w) ↔ (fun z => A (quo L z)) (r + L • w)
  rw [glue_add T h] at hd
  --> hd : d ∈ cells ((T w).β r)
  simp only [vadd_eq_add, ← add_assoc, quo_add h, quo_add ((T w).sub hd)]

theorem glue_cover : Cover (glue T) := by
  refine ⟨fun x => ?_, fun {z z' d d'} hd hd' e => ?_⟩
  --> x : Site  ⊢ ∃ z, ∃ d ∈ cells (glue T z), d +ᵥ z = x
  · obtain ⟨w, r, h, rfl⟩ := decomp L x
    --> w r : Site;  h : r ∈ square L  ⊢ ∃ z, ∃ d ∈ cells (glue T z), d +ᵥ z = r + L • w
    obtain ⟨z, d, hd, rfl⟩ := (T w).ex r h
    --> z d : Site;  hd : d ∈ cells ((T w).β z);  h : d + z ∈ square L
    --> ⊢ ∃ z_1, ∃ d_1 ∈ cells (glue T z_1), d_1 +ᵥ z_1 = d + z + L • w
    exact ⟨_, d, by rwa [glue_add T ((T w).mem (z := z) fun h => by simp [h] at hd)],
      (add_assoc ..).symm⟩
  --> z z' d d' : Site;  hd : d ∈ cells (glue T z);  hd' : d' ∈ cells (glue T z');  e : d +ᵥ z = d' +ᵥ z'
  --> ⊢ d = d'
  · obtain ⟨w, r, h, rfl⟩ := decomp L z
    --> w r : Site;  h : r ∈ square L;  hd : d ∈ cells (glue T (r + L • w));  e : d +ᵥ r + L • w = d' +ᵥ z'
    obtain ⟨w', r', h', rfl⟩ := decomp L z'
    --> w' r' : Site;  h' : r' ∈ square L;  hd' : d' ∈ cells (glue T (r' + L • w'))
    --> e : d +ᵥ r + L • w = d' +ᵥ r' + L • w'
    simp only [glue_add T h, glue_add T h', vadd_eq_add, ← add_assoc] at hd hd' e
    --> hd : d ∈ cells ((T w).β r);  hd' : d' ∈ cells ((T w').β r');  e : d + r + L • w = d' + r' + L • w'
    obtain rfl : w = w' := by rw [← quo_add ((T w).sub hd) w, e, quo_add ((T w').sub hd')]
    exact (T w).uniq hd hd' (add_right_cancel e)

theorem card_le_count {Y : Type} (h4 : 4 ∣ m) (f : Y → Site → Fin 20) (c : ∀ y, Cover (f y))
    (W : Finset Site)
    (h : ∀ y y', (∀ w ∈ W, ∀ r ∈ square m, f y (r + m • w) = f y' (r + m • w)) → y = y') :
    Nat.card Y ≤ count (m + 40) ^ #W := by
  choose T e using fun y (w : W) => (c y).fix h4 (m • w.1)
  --> T : Y → ↥W → Sq (m + 40)
  --> e : ∀ (y : Y) (w : ↥W), ∀ z ∈ square m, (T y w).β (z + (20, 20)) = f y (z + m • ↑w)
  refine (Nat.card_le_card_of_injective T fun y y' k => h _ _ fun w hw r hr => ?_).trans_eq ?_
  --> y y' : Y;  k : T y = T y';  w : Site;  hw : w ∈ W;  r : Site;  hr : r ∈ square m
  --> ⊢ f y (r + m • w) = f y' (r + m • w)
  · rw [← e y ⟨w, hw⟩ r hr, k, e _ _ r hr]
  --> ⊢ Nat.card (↥W → Sq (m + 40)) = count (m + 40) ^ #W
  · rw [Nat.card_fun, count_eq, Nat.card_eq_finsetCard]

theorem count_le [NeZero m] (h4 : 4 ∣ m) {j} (h : L ≤ j * m) : count L ≤ count (m + 40) ^ j ^ 2 := by
  rw [count_eq, ← card_square]
  --> ⊢ Nat.card (Sq L) ≤ count (m + 40) ^ #(square j)
  refine card_le_count h4 _ (fun T => glue_cover fun _ => T) _ fun T U e => Sq.ext' fun z hz => ?_
  --> T U : Sq L
  --> e : ∀ w ∈ square j, ∀ r ∈ square m, glue (fun x => T) (r + m • w) = glue (fun x => U) (r + m • w)
  --> z : Site;  hz : z ∈ square L  ⊢ T.β z = U.β z
  have k : quo m z ∈ square j := by rw [quo_mem]; rw [mem_square] at *; /-> hz : (0 ≤ z.1 ∧ z.1 < ↑L) ∧ 0 ≤ z.2 ∧ z.2 < ↑L  ⊢ (0 ≤ z.1 ∧ z.1 < ↑(j * m)) ∧ 0 ≤ z.2 ∧ z.2 < ↑(j * m) -/ omega
  rw [← glue_add (fun _ => T) hz 0, ← glue_add (fun _ => U) hz 0, smul_zero, add_zero]
  --> ⊢ glue (fun x => T) z = glue (fun x => U) z
  obtain ⟨w, r, hr, rfl⟩ := decomp m z
  --> w r : Site;  hr : r ∈ square m;  hz : r + m • w ∈ square L;  k : quo m (r + m • w) ∈ square j
  --> ⊢ glue (fun x => T) (r + m • w) = glue (fun x => U) (r + m • w)
  exact e w (quo_add hr w ▸ k) r hr

theorem le_count (h : 0 < count L) (j) : count L ^ j ^ 2 ≤ count (j * L) := by
  obtain ⟨⟨T⟩, -⟩ := Nat.card_pos_iff.1 (count_eq ▸ h)
  --> T : Sq L
  choose F e using fun U : square j → Sq L =>
    (glue_cover (Subtype.val.extend U fun _ => T)).restrict (L := j * L)
      (by simpa only [quo_mem] using glue_closed (L := L) _ (· ∈ square j))
  --> F : (↥(square j) → Sq L) → Sq (j * L)
  --> e : ∀ (U : ↥(square j) → Sq L), ∀ z ∈ square (j * L), (F U).β z = glue (Function.extend Subtype.val U fun x => T) z
  have := Nat.card_le_card_of_injective F fun U V k => funext fun w => Sq.ext' fun r hr => by
    --> U V : ↥(square j) → Sq L;  k : F U = F V;  w : ↥(square j);  r : Site;  hr : r ∈ square L
    --> ⊢ (U w).β r = (V w).β r
    have h := quo_mem.1 ((quo_add hr w).symm ▸ w.2)
    --> h : r + L • ↑w ∈ square (j * L)
    simpa only [← k, e U _ h, glue_add _ hr, Subtype.val_injective.extend_apply] using e V _ h
  --> this : Nat.card (↥(square j) → Sq L) ≤ Nat.card (Sq (j * L))
  simpa only [Nat.card_fun, count_eq, Nat.card_eq_finsetCard, card_square] using this

end Comb
end

section -- Comb.Weight
/-! With weight 1/4 for each U, the flows over a tiling have total weight 1. `Z0` is such a sum. -/
namespace Comb
open Problem Finset

/-- 1 if the edge in direction `i` from state `s` to state `t` is the middle of a U. -/
def uc (i : Fin 4) (s t : St) : ℕ :=
  if s i = 2 ∧ (s (i + 1) = 1 ∧ t (i + 1) = 1 ∨ s (i + 3) = 1 ∧ t (i + 3) = 1) then 1 else 0

section
variable {X : Type} [AddAction Site X]

def uAt (σ : X → St) (i : Fin 4) (x : X) : ℕ := uc i (σ x) (σ (dir i +ᵥ x))

variable [Fintype X]

noncomputable def weight (σ : X → St) : ℝ := (1 / 4) ^ ∑ x, (uAt σ 0 x + uAt σ 1 x)

theorem Cover.sum {β : X → Fin 20} (c : Cover β) (f : X → ℕ) :
    ∑ z, ∑ d ∈ cells (β z), f (d +ᵥ z) = ∑ x, f x := by
  rw [sum_sigma']
  --> ⊢ ∑ x ∈ univ.sigma fun z => cells (β z), f (x.snd +ᵥ x.fst) = ∑ x, f x
  refine sum_bij (fun p _ => p.2 +ᵥ p.1) (by simp) (fun ⟨z, d⟩ h ⟨z', d'⟩ h' e => ?_)
    (fun x _ => ?_) fun _ _ => rfl
  --> x✝¹ x✝ : (_ : X) × Site;  z : X;  d : Site;  h : ⟨z, d⟩ ∈ univ.sigma fun z => cells (β z);  z' : X
  --> d' : Site;  h' : ⟨z', d'⟩ ∈ univ.sigma fun z => cells (β z)
  --> e : ⟨z, d⟩.snd +ᵥ ⟨z, d⟩.fst = ⟨z', d'⟩.snd +ᵥ ⟨z', d'⟩.fst  ⊢ ⟨z, d⟩ = ⟨z', d'⟩
  · obtain rfl : d = d' := c.uniq (mem_sigma.1 h).2 (mem_sigma.1 h').2 e
    --> ⊢ ⟨z, d⟩ = ⟨z', d⟩
    simpa using e
  --> x : X;  x✝ : x ∈ univ  ⊢ ∃ a, ∃ (_ : a ∈ univ.sigma fun z => cells (β z)), a.snd +ᵥ a.fst = x
  · obtain ⟨z, d, hd, e⟩ := c.ex x
    --> z : X;  d : Site;  hd : d ∈ cells (β z);  e : d +ᵥ z = x
    exact ⟨⟨z, d⟩, by simpa, e⟩

theorem Rep.weight {α} {σ : X → St} (r : Rep α σ) :
    weight σ = ∏ z, (1 / 4) ^ if sh (α z) = 19 then 1 else 0 := by
  rw [prod_pow_eq_pow_sum, Comb.weight, ← r.cover.sum]
  --> ⊢ (1 / 4) ^ ∑ z, ∑ d ∈ cells ((sh ∘ α) z), (uAt σ 0 (d +ᵥ z) + uAt σ 1 (d +ᵥ z)) = (1 / 4) ^ ∑ i, if sh (α i) = 19 then 1 else 0
  congr 2 with z
  --> z : X
  --> ⊢ ∑ d ∈ cells ((sh ∘ α) z), (uAt σ 0 (d +ᵥ z) + uAt σ 1 (d +ᵥ z)) = if sh (α z) = 19 then 1 else 0
  rw [← (by decide +kernel : ∀ k, ∑ d ∈ cells (sh k), (uAt (st k) 0 d + uAt (st k) 1 d) =
    if sh k = 19 then 1 else 0)]
  --> ⊢ … = ∑ d ∈ cells (sh (α z)), (uAt (st (α z)) 0 d + uAt (st (α z)) 1 d)
  refine sum_congr rfl fun d hd => ?_
  --> d : Site;  hd : d ∈ cells (sh (α z))
  --> ⊢ uAt σ 0 (d +ᵥ z) + uAt σ 1 (d +ᵥ z) = uAt (st (α z)) 0 d + uAt (st (α z)) 1 d
  suffices ∀ i, uAt σ i (d +ᵥ z) = uAt (st (α z)) i d by simp only [this]
  intro i
  --> i : Fin 4
  rw [uAt, r.mat z d hd, vadd_vadd]
  --> ⊢ uc i (st (α z) d) (σ ((dir i + d) +ᵥ z)) = uAt (st (α z)) i d
  by_cases h : st (α z) d i = 2
  --> h : st (α z) d i = 2
  · rw [r.mat z _ ((st_spec _ d hd).2 i (by rw [h]; decide)).1]; /-> ⊢ uc i (st (α z) d) (st (α z) (dir i + d)) = uAt (st (α z)) i d -/ rfl
  --> h : ¬st (α z) d i = 2
  · simp [uAt, uc, h]

open Classical in
theorem sum_weight (P : (X → Fin 20) → Prop) :
    ∑ σ with ∃ α, Rep α σ ∧ P (sh ∘ α), weight σ = Nat.card {β // Cover β ∧ P β} := by
  have e (β : X → Fin 20) : ∑ α with sh ∘ α = β,
      (∏ z, (1 / 4 : ℝ) ^ if sh (α z) = 19 then 1 else 0) = 1 := by
    convert (prod_univ_sum (fun z => {k | sh k = β z})
      fun _ k => (1 / 4 : ℝ) ^ if sh k = 19 then 1 else 0).symm.trans (prod_eq_one fun z _ => ?_)
    --> ⊢ {α | sh ∘ α = β} = Fintype.piFinset fun z => {k | sh k = β z}
    · ext; /-> a✝ : X → Fin 23  ⊢ a✝ ∈ {α | sh ∘ α = β} ↔ a✝ ∈ Fintype.piFinset fun z => {k | sh k = β z} -/ simp [funext_iff]
    --> z : X;  x✝ : z ∈ univ  ⊢ (∑ j with sh j = β z, (1 / 4) ^ if sh j = 19 then 1 else 0) = 1
    · have := congrArg (Rat.cast (K := ℝ)) ((by decide +kernel :
        ∀ s, ∑ k with sh k = s, (1 / 4 : ℚ) ^ (if sh k = 19 then 1 else 0) = 1) (β z))
      --> this : ↑(∑ k with sh k = β z, (1 / 4) ^ if sh k = 19 then 1 else 0) = ↑1
      push_cast at this
      --> this : (∑ x with sh x = β z, (1 / 4) ^ if sh x = 19 then 1 else 0) = 1
      exact this
  rw [Nat.card_eq_fintype_card, Fintype.card_subtype, cast_card, ← sum_congr rfl fun β _ => e β,
    sum_fiberwise_eq_sum_filter, eq_comm]
  --> ⊢ (∑ i with sh ∘ i ∈ {x | Cover x ∧ P x}, ∏ z, (1 / 4) ^ if sh (i z) = 19 then 1 else 0) = …
  choose! f r using @Cover.rep X _
  --> f : {α : X → Fin 23} → X → St;  r : ∀ {α : X → Fin 23}, Cover (sh ∘ α) → Rep α f
  refine sum_bij (fun α _ => @f α) ?_ ?_ ?_ ?_ <;> simp only [mem_filter_univ]
  --> ⊢ ∀ (a : X → Fin 23), Cover (sh ∘ a) ∧ P (sh ∘ a) → ∃ α, Rep α f ∧ P (sh ∘ α)
  · exact fun α h => ⟨α, r h.1, h.2⟩
  --> ⊢ ∀ (a₁ : X → Fin 23), Cover (sh ∘ a₁) ∧ P (sh ∘ a₁) → ∀ (a₂ : X → Fin 23), Cover (sh ∘ a₂) ∧ P (sh ∘ a₂) → f = f → a₁ = a₂
  · exact fun α h α' h' e => funext fun z => (r h.1).loc (r h'.1) (by simp [e])
  --> ⊢ ∀ (b : X → St), (∃ α, Rep α b ∧ P (sh ∘ α)) → ∃ a, ∃ (_ : Cover (sh ∘ a) ∧ P (sh ∘ a)), f = b
  · exact fun σ ⟨α, h, p⟩ => ⟨α, ⟨h.cover, p⟩, (r h.cover).flow_eq h⟩
  --> ⊢ ∀ (a : X → Fin 23), Cover (sh ∘ a) ∧ P (sh ∘ a) → (∏ z, (1 / 4) ^ if sh (a z) = 19 then 1 else 0) = weight f
  · exact fun α h => (r h.1).weight.symm

theorem weight_nonneg {σ : X → St} : 0 ≤ weight σ := by unfold weight; /-> ⊢ 0 ≤ (1 / 4) ^ ∑ x, (uAt σ 0 x + uAt σ 1 x) -/ positivity

end

/-- A cell of the torus: the left (`b = true`) or bottom leg of tensor `(i, j)`. -/
structure Tor (n : ℕ) where
  (i j : Fin n) (b : Bool)
deriving Fintype, DecidableEq

/-- `![5, 3, 4, 1, 2, 0]`. -/
def jj (c : Fin 6) : Fin 6 := ⟨(Nat.shiftRight 0o21435 (Nat.mul 3 c.1)).mod 8, by revert c; /-> ⊢ ∀ (c : Fin 6), (Nat.shiftRight 8989 (Nat.mul 3 ↑c)).mod 8 < 6 -/ decide⟩

/-- The letter of a cell with branches `x`, `y` inside the plaquette and `z` outside, on the sides
`-`, `+` and `-`. -/
def letter (x y z : ZMod 4) : Fin 6 :=
  [5, if x = 1 then 3 else 4, if z = 1 then 1 else 2].getD (x.val + y.val) 0

def lH (s : St) : Fin 6 := letter (s 3) (s 0) (s 2)
def lV (s : St) : Fin 6 := letter (s 1) (s 0) (s 2)

/-- Letter `c` allows the inside branches `x`, `y`. -/
def fits (c : Fin 6) (x y : ZMod 4) : Bool :=
  ((Nat.shiftRight 0x100020010012401241248 (push (push c.1 x) y)).mod 2).beq 1

def sum4 (f : Fin 4 → ℕ) : ℕ :=
  ((f ⟨0, by decide⟩).add (f ⟨1, by decide⟩)).add ((f ⟨2, by decide⟩).add (f ⟨3, by decide⟩))

/-- The bottom, left, top and right edges of a plaquette. -/
abbrev E4 := ZMod 4 × ZMod 4 × ZMod 4 × ZMod 4

abbrev Plaq (l d r u : Fin 6) (e : E4) : Prop :=
  fits d e.2.1 e.1 ∧ fits l (-e.2.1) e.2.2.1 ∧ fits (jj r) (-e.1) e.2.2.2 ∧ fits (jj u) (-e.2.2.1) (-e.2.2.2)

def pc (l d r u : Fin 6) (e : E4) : ℕ :=
  let f (e : ZMod 4) (x y s t : Fin 6) := if e = 2 ∧ (x = 0 ∧ y = 0 ∨ x = s ∧ y = t) then 1 else 0
  f e.1 d (jj r) 2 1 + f e.2.1 d l 1 1 + f e.2.2.1 l (jj u) 2 1 + f e.2.2.2 (jj r) (jj u) 2 2

theorem a16_eq : ∀ l d r u,
    TN.a16 l d r u = ∑ e, if Plaq l d r u e then 4 ^ (4 - pc l d r u e) / 16 else (0 : ℝ) := by
  suffices ∀ l d r u, TN.a16 l d r u * 16 = ∑ e, if Plaq l d r u e then 4 ^ (4 - pc l d r u e) else 0 by
    --> this : ∀ (l d r u : Fin 6), TN.a16 l d r u * 16 = ∑ e, if Plaq l d r u e then 4 ^ (4 - pc l d r u e) else 0
    intro l d r u
    --> l d r u : Fin 6
    rw [← sum_filter, ← sum_div, eq_div_iff (by norm_num), sum_filter]
    --> ⊢ ↑(TN.a16 l d r u) * 16 = ∑ a, if Plaq l d r u a then 4 ^ (4 - pc l d r u a) else 0
    exact_mod_cast this l d r u
  simp only [Fintype.sum_prod_type, Plaq, ite_and, sum_ite_irrel, sum_const_zero]
  --> ⊢ ∀ (l d r u : Fin 6), TN.a16 l d r u * 16 = ∑ x, ∑ x_1, if fits d x_1 x = true then ∑ x_2, if fits l (-x_1) x_2 = true then ∑ x_3, if fits (jj r) (-x) x_3 = true then if fits (jj u) (-x_2) (-x_3) = true then 4 ^ (4 - pc l d r u (x, x_1, x_2, x_3)) else 0 else 0 else 0 else 0
  have s (f : ZMod 4 → ℕ) : ∑ x, f x = sum4 f := (Fin.sum_univ_four f).trans (add_assoc ..)
  have i (b : Bool) (x : ℕ) : (if b then x else 0) = b.rec 0 x := by cases b <;> rfl
  simp only [s, i, (by decide : ∀ x : ZMod 4, -x = digit 108 (Fin.val x))]
  --> ⊢ ∀ (l d r u : Fin 6), TN.a16 l d r u * 16 = sum4 fun x => sum4 fun x_1 => Bool.rec 0 (sum4 fun x_2 => Bool.rec 0 (sum4 fun x_3 => Bool.rec 0 (Bool.rec 0 (4 ^ (4 - pc l d r u (x, x_1, x_2, x_3))) (fits (jj u) (digit 108 ↑x_2) (digit 108 ↑x_3))) (fits (jj r) (digit 108 ↑x) x_3)) (fits l (digit 108 ↑x_1) x_2)) (fits d x_1 x)
  decide +kernel

theorem a_eq (l d r u) : TN.a l d r u = ∑ e, if Plaq l d r u e then (1 / 4) ^ pc l d r u e else 0 := by
  rw [TN.a, a16_eq, ← sum_filter, ← sum_filter, sum_div]
  --> ⊢ ∑ i with Plaq l d r u i, 4 ^ (4 - pc l d r u i) / 16 / 16 = ∑ a with Plaq l d r u a, (1 / 4) ^ pc l d r u a
  refine sum_congr rfl fun e _ => ?_
  --> e : E4;  x✝ : e ∈ {a | Plaq l d r u a}  ⊢ 4 ^ (4 - pc l d r u e) / 16 / 16 = (1 / 4) ^ pc l d r u e
  rw [pow_sub₀ _ (by norm_num) (by simp only [pc]; split_ifs <;> decide), ← inv_pow]
  --> ⊢ 4 ^ 4 * 4⁻¹ ^ pc l d r u e / 16 / 16 = (1 / 4) ^ pc l d r u e
  ring

theorem letter_spec : ∀ s, Ok s → fits (lH s) (s 3) (s 0) ∧ fits (jj (lH s)) (s 2) (s 1) ∧
    fits (lV s) (s 1) (s 0) ∧ fits (jj (lV s)) (s 2) (s 3) ∧
    TN.q (lH s) = 1 + s 2 + s 1 ∧ TN.q (lV s) = 1 + s 2 + s 3 := by decide +kernel

theorem fits_spec : ∀ {c x y}, fits c x y → ∀ {z w}, fits (jj c) z w →
    Ok ![y, w, z, x] ∧ Ok ![y, x, z, w] ∧ letter x y z = c := by decide +kernel

theorem pc_eq {l d r u} (hl : Ok l) (hd : Ok d) (hr : Ok r) (hu : Ok u) (h0 : r 2 = -d 0)
    (h1 : l 3 = -d 1) (h2 : u 2 = -l 0) (h3 : u 3 = -r 1) :
    pc (lH l) (lV d) (lH r) (lV u) (d 0, d 1, l 0, r 1) = uc 0 d r + uc 1 d l + uc 0 l u + uc 1 r u := by
  simp only [pc]
  --> ⊢ ((((if d 0 = 2 ∧ (lV d = 0 ∧ jj (lH r) = 0 ∨ lV d = 2 ∧ jj (lH r) = 1) then 1 else 0) + if d 1 = 2 ∧ (lV d = 0 ∧ lH l = 0 ∨ lV d = 1 ∧ lH l = 1) then 1 else 0) + if l 0 = 2 ∧ (lH l = 0 ∧ jj (lV u) = 0 ∨ lH l = 2 ∧ jj (lV u) = 1) then 1 else 0) + if r 1 = 2 ∧ (jj (lH r) = 0 ∧ jj (lV u) = 0 ∨ jj (lH r) = 2 ∧ jj (lV u) = 2) then 1 else 0) = …
  have k {s t} (hs : Ok s) (ht : Ok t) {i j} (e : t j = -s i) (f g : St → Fin 6) (a b)
      (h : ∀ s, Ok s → ∀ t, Ok t → t j = -s i →
        (if s i = 2 ∧ (f s = 0 ∧ g t = 0 ∨ f s = a ∧ g t = b) then 1 else 0) = uc i s t) := h s hs t ht e
  --> k : ∀ {s t : St}, Ok s → Ok t → ∀ {i j : Fin 4}, t j = -s i → ∀ (f g : St → Fin 6) (a b : Fin 6), (∀ (s : St), Ok s → ∀ (t : St), Ok t → t j = -s i → (if s i = 2 ∧ (f s = 0 ∧ g t = 0 ∨ f s = a ∧ g t = b) then 1 else 0) = uc i s t) → (if s i = 2 ∧ (f s = 0 ∧ g t = 0 ∨ f s = a ∧ g t = b) then 1 else 0) = uc i s t
  congrm ?_ + ?_ + ?_ + ?_
  --> ⊢ (if d 0 = 2 ∧ (lV d = 0 ∧ jj (lH r) = 0 ∨ lV d = 2 ∧ jj (lH r) = 1) then 1 else 0) = uc 0 d r
  · exact k hd hr h0 lV (jj ∘ lH) 2 1 (by decide +kernel)
  --> ⊢ (if d 1 = 2 ∧ (lV d = 0 ∧ lH l = 0 ∨ lV d = 1 ∧ lH l = 1) then 1 else 0) = uc 1 d l
  · exact k hd hl h1 lV lH 1 1 (by decide +kernel)
  --> ⊢ (if l 0 = 2 ∧ (lH l = 0 ∧ jj (lV u) = 0 ∨ lH l = 2 ∧ jj (lV u) = 1) then 1 else 0) = uc 0 l u
  · exact k hl hu h2 lH (jj ∘ lV) 2 1 (by decide +kernel)
  --> ⊢ (if r 1 = 2 ∧ (jj (lH r) = 0 ∧ jj (lV u) = 0 ∨ jj (lH r) = 2 ∧ jj (lV u) = 2) then 1 else 0) = uc 1 r u
  · exact k hr hu h3 (jj ∘ lH) (jj ∘ lV) 2 2 (by decide +kernel)

open Fin.CommRing
variable {n : ℕ} [NeZero n]

def Tor.move (d : Site) (x : Tor n) : Tor n :=
  let s := d.1 + d.2 + x.b.toInt
  ⟨x.i + (d.1 - s / 2 : ℤ), x.j + (s / 2 : ℤ), s % 2 = 1⟩

instance Tor.action : AddAction Site (Tor n) where
  vadd := Tor.move
  zero_vadd := fun ⟨i, j, b⟩ => show Tor.move .. = _ by cases b <;> simp [Tor.move]
  add_vadd d e x := show Tor.move .. = Tor.move _ (Tor.move ..) by
    have h (s : ℤ) : (decide (s % 2 = 1)).toInt = s % 2 := by
      obtain h | h := s.emod_two_eq <;> simp [h]
    simp only [Tor.move, h, Tor.mk.injEq, add_assoc, ← Int.cast_add, add_right_inj, Prod.fst_add,
      Prod.snd_add, decide_eq_decide]
    --> ⊢ ↑(d.1 + e.1 - (d.1 + (e.1 + (d.2 + (e.2 + x.b.toInt)))) / 2) = ↑(e.1 - (e.1 + (e.2 + x.b.toInt)) / 2 + (d.1 - (d.1 + (d.2 + (e.1 + (e.2 + x.b.toInt)) % 2)) / 2)) ∧ ↑((d.1 + (e.1 + (d.2 + (e.2 + x.b.toInt)))) / 2) = ↑((e.1 + (e.2 + x.b.toInt)) / 2 + (d.1 + (d.2 + (e.1 + (e.2 + x.b.toInt)) % 2)) / 2) ∧ ((d.1 + (e.1 + (d.2 + (e.2 + x.b.toInt)))) % 2 = 1 ↔ (d.1 + (d.2 + (e.1 + (e.2 + x.b.toInt)) % 2)) % 2 = 1)
    refine ⟨congrArg _ ?_, congrArg _ ?_, ?_⟩ <;> omega

theorem Tor.steps (i j : Fin n) (b k) : dir k +ᵥ Tor.mk i j b = if b then
    ![⟨i, j + 1, false⟩, ⟨i - 1, j + 1, false⟩, ⟨i - 1, j, false⟩, ⟨i, j, false⟩] k else
    ![⟨i + 1, j, true⟩, ⟨i, j, true⟩, ⟨i, j - 1, true⟩, ⟨i + 1, j - 1, true⟩] k := by
  show Tor.move .. = _
  --> ⊢ move (dir k) { i := i, j := j, b := b } = …
  cases b <;> fin_cases k <;> simp [Tor.move, dir, sub_eq_add_neg]

omit [NeZero n] in
theorem Tor.sum (f : Tor n → ℕ) : ∑ x, f x = ∑ i, ∑ j, ∑ b, f ⟨i, j, b⟩ := by
  simp only [← (proxy_equiv% (Tor n)).sum_comp, Fintype.sum_sigma]; /-> ⊢ ∑ x, ∑ x_1, ∑ y, f ((Tor.proxyTypeEquiv n) ⟨x, ⟨x_1, y⟩⟩) = ∑ i, ∑ j, ∑ b, f { i := i, j := j, b := b } -/ rfl

abbrev Fld (n : ℕ) (A : Type) := Fin n → Fin n → A

def enc (σ : Tor n → St) : Fld n (Fin 6) × Fld n (Fin 6) × Fld n E4 :=
  (fun i j => lH (σ ⟨i, j, true⟩), fun i j => lV (σ ⟨i, j, false⟩),
    fun i j => (σ ⟨i, j, false⟩ 0, σ ⟨i, j, false⟩ 1, σ ⟨i, j, true⟩ 0, σ ⟨i + 1, j, true⟩ 1))

def dec (e : Fld n E4) : Tor n → St
  | ⟨i, j, false⟩ => ![(e i j).1, (e i j).2.1, -(e i (j - 1)).2.2.1, -(e i (j - 1)).2.2.2]
  | ⟨i, j, true⟩ => ![(e i j).2.2.1, (e (i - 1) j).2.2.2, -(e (i - 1) j).1, -(e i j).2.1]

def NoFlux (σ : Tor n → St) : Prop :=
  ∑ j, TN.q ((enc σ).1 0 j) = 0 ∧ ∑ i, TN.q ((enc σ).2.1 i 0) = 0

abbrev AllPlaq (p : Fld n (Fin 6) × Fld n (Fin 6) × Fld n E4) : Prop :=
  ∀ i j, Plaq (p.1 i j) (p.2.1 i j) (p.1 (i + 1) j) (p.2.1 i (j + 1)) (p.2.2 i j)

theorem AllPlaq.dec {p} (h : AllPlaq (n := n) p) : Flow (dec p.2.2) ∧ enc (dec p.2.2) = p := by
  have a (i j) := fits_spec (h i j).2.1 (by simpa only [sub_add_cancel] using (h (i - 1) j).2.2.1 :
    fits _ (-(p.2.2 (i - 1) j).1) (p.2.2 (i - 1) j).2.2.2)
  --> a : ∀ (i j : Fin n), Ok ![(p.2.2 i j).2.2.1, (p.2.2 (i - 1) j).2.2.2, -(p.2.2 (i - 1) j).1, -(p.2.2 i j).2.1] ∧ Ok ![(p.2.2 i j).2.2.1, -(p.2.2 i j).2.1, -(p.2.2 (i - 1) j).1, (p.2.2 (i - 1) j).2.2.2] ∧ letter (-(p.2.2 i j).2.1) (p.2.2 i j).2.2.1 (-(p.2.2 (i - 1) j).1) = p.1 i j
  have b (i j) := fits_spec (h i j).1 (by simpa only [sub_add_cancel] using (h i (j - 1)).2.2.2 :
    fits _ (-(p.2.2 i (j - 1)).2.2.1) (-(p.2.2 i (j - 1)).2.2.2))
  --> b : ∀ (i j : Fin n), Ok ![(p.2.2 i j).1, -(p.2.2 i (j - 1)).2.2.2, -(p.2.2 i (j - 1)).2.2.1, (p.2.2 i j).2.1] ∧ Ok ![(p.2.2 i j).1, (p.2.2 i j).2.1, -(p.2.2 i (j - 1)).2.2.1, -(p.2.2 i (j - 1)).2.2.2] ∧ letter (p.2.2 i j).2.1 (p.2.2 i j).1 (-(p.2.2 i (j - 1)).2.2.1) = p.2.1 i j
  refine ⟨fun ⟨i, j, c⟩ => ?_, by simp [enc, Comb.dec, lH, lV, a, b]⟩
  --> x✝ : Tor n;  i j : Fin n;  c : Bool
  --> ⊢ Ok (Comb.dec p.2.2 { i := i, j := j, b := c }) ∧ ∀ (i_1 : Fin 4), Comb.dec p.2.2 (dir i_1 +ᵥ { i := i, j := j, b := c }) (i_1 + 2) = -Comb.dec p.2.2 { i := i, j := j, b := c } i_1
  cases c <;> simp [Fin.forall_fin_succ, Tor.steps, Comb.dec, a, b]

theorem Flow.edges {σ : Tor n → St} (f : Flow σ) (i j) :
    σ ⟨i + 1, j, true⟩ 2 = -σ ⟨i, j, false⟩ 0 ∧ σ ⟨i, j, true⟩ 3 = -σ ⟨i, j, false⟩ 1 ∧
    σ ⟨i, j + 1, false⟩ 2 = -σ ⟨i, j, true⟩ 0 ∧ σ ⟨i, j + 1, false⟩ 3 = -σ ⟨i + 1, j, true⟩ 1 := by
  simp [← fun x => (f x).2, Tor.steps]

open Classical in
theorem Z0_eq : TN.Z0 n n = ∑ σ : Tor n → St with Flow σ ∧ NoFlux σ, weight σ := by
  trans ∑ p with (∑ j, TN.q (p.1 0 j) = 0 ∧ ∑ i, TN.q (p.2.1 i 0) = 0) ∧ AllPlaq (n := n) p,
    (1 / 4) ^ ∑ i, ∑ j, pc (p.1 i j) (p.2.1 i j) (p.1 (i + 1) j) (p.2.1 i (j + 1)) (p.2.2 i j)
  --> ⊢ TN.Z0 n n = ∑ p with (∑ j, TN.q (p.1 0 j) = 0 ∧ ∑ i, TN.q (p.2.1 i 0) = 0) ∧ AllPlaq p, (1 / 4) ^ ∑ i, ∑ j, pc (p.1 i j) (p.2.1 i j) (p.1 (i + 1) j) (p.2.1 i (j + 1)) (p.2.2 i j)
  · rw [sum_filter, Fintype.sum_prod_type]
    --> ⊢ TN.Z0 n n = ∑ x, ∑ y, if (∑ j, TN.q ((x, y).1 0 j) = 0 ∧ ∑ i, TN.q ((x, y).2.1 i 0) = 0) ∧ AllPlaq (x, y) then (1 / 4) ^ ∑ i, ∑ j, pc ((x, y).1 i j) ((x, y).2.1 i j) ((x, y).1 (i + 1) j) ((x, y).2.1 i (j + 1)) ((x, y).2.2 i j) else 0
    refine sum_congr rfl fun h _ => ?_
    --> h : Fin n → Fin n → Fin 6;  x✝ : h ∈ univ
    --> ⊢ (∑ v, if ∑ j, TN.q (h 0 j) = 0 ∧ ∑ i, TN.q (v i 0) = 0 then ∏ i, ∏ j, TN.a (h i j) (v i j) (h (i + 1) j) (v i (j + 1)) else 0) = ∑ y, if (∑ j, TN.q ((h, y).1 0 j) = 0 ∧ ∑ i, TN.q ((h, y).2.1 i 0) = 0) ∧ AllPlaq (h, y) then (1 / 4) ^ ∑ i, ∑ j, pc ((h, y).1 i j) ((h, y).2.1 i j) ((h, y).1 (i + 1) j) ((h, y).2.1 i (j + 1)) ((h, y).2.2 i j) else 0
    rw [Fintype.sum_prod_type]
    --> ⊢ … = ∑ x, ∑ y, if (∑ j, TN.q ((h, x, y).1 0 j) = 0 ∧ ∑ i, TN.q ((h, x, y).2.1 i 0) = 0) ∧ AllPlaq (h, x, y) then (1 / 4) ^ ∑ i, ∑ j, pc ((h, x, y).1 i j) ((h, x, y).2.1 i j) ((h, x, y).1 (i + 1) j) ((h, x, y).2.1 i (j + 1)) ((h, x, y).2.2 i j) else 0
    refine sum_congr rfl fun v _ => ?_
    --> v : Fin n → Fin n → Fin 6;  x✝ : v ∈ univ
    --> ⊢ (if … then … else 0) = ∑ y, if (∑ j, TN.q ((h, v, y).1 0 j) = 0 ∧ ∑ i, TN.q ((h, v, y).2.1 i 0) = 0) ∧ AllPlaq (h, v, y) then (1 / 4) ^ ∑ i, ∑ j, pc ((h, v, y).1 i j) ((h, v, y).2.1 i j) ((h, v, y).1 (i + 1) j) ((h, v, y).2.1 i (j + 1)) ((h, v, y).2.2 i j) else 0
    split_ifs with c
    --> c : ∑ j, TN.q (h 0 j) = 0 ∧ ∑ i, TN.q (v i 0) = 0
    --> ⊢ ∏ i, ∏ j, TN.a (h i j) (v i j) (h (i + 1) j) (v i (j + 1)) = ∑ y, if (∑ j, TN.q ((h, v, y).1 0 j) = 0 ∧ ∑ i, TN.q ((h, v, y).2.1 i 0) = 0) ∧ AllPlaq (h, v, y) then (1 / 4) ^ ∑ i, ∑ j, pc ((h, v, y).1 i j) ((h, v, y).2.1 i j) ((h, v, y).1 (i + 1) j) ((h, v, y).2.1 i (j + 1)) ((h, v, y).2.2 i j) else 0
    · simp only [c, true_and, a_eq, Fintype.prod_sum, Fintype.prod_ite_zero, prod_pow_eq_pow_sum]
    --> c : ¬(∑ j, TN.q (h 0 j) = 0 ∧ ∑ i, TN.q (v i 0) = 0)
    --> ⊢ 0 = ∑ y, if (∑ j, TN.q ((h, v, y).1 0 j) = 0 ∧ ∑ i, TN.q ((h, v, y).2.1 i 0) = 0) ∧ AllPlaq (h, v, y) then (1 / 4) ^ ∑ i, ∑ j, pc ((h, v, y).1 i j) ((h, v, y).2.1 i j) ((h, v, y).1 (i + 1) j) ((h, v, y).2.1 i (j + 1)) ((h, v, y).2.2 i j) else 0
    · simp only [c, false_and, if_false, sum_const_zero]
  --> ⊢ ∑ p with (∑ j, TN.q (p.1 0 j) = 0 ∧ ∑ i, TN.q (p.2.1 i 0) = 0) ∧ AllPlaq p, (1 / 4) ^ ∑ i, ∑ j, pc (p.1 i j) (p.2.1 i j) (p.1 (i + 1) j) (p.2.1 i (j + 1)) (p.2.2 i j) = …
  refine (sum_nbij' enc (dec ·.2.2) ?_ ?_ ?_ ?_ ?_).symm <;> simp only [mem_filter_univ]
  --> ⊢ ∀ (a : Tor n → St), Flow a ∧ NoFlux a → (∑ j, TN.q ((enc a).1 0 j) = 0 ∧ ∑ i, TN.q ((enc a).2.1 i 0) = 0) ∧ AllPlaq (enc a)
  · refine fun σ ⟨f, h⟩ => ⟨h, fun i j => ?_⟩
    --> σ : Tor n → St;  x✝ : Flow σ ∧ NoFlux σ;  f : Flow σ;  h : NoFlux σ;  i j : Fin n
    --> ⊢ Plaq ((enc σ).1 i j) ((enc σ).2.1 i j) ((enc σ).1 (i + 1) j) ((enc σ).2.1 i (j + 1)) ((enc σ).2.2 i j)
    obtain ⟨a, b, c, d⟩ := f.edges i j
    --> a : σ { i := i + 1, j := j, b := true } 2 = -σ { i := i, j := j, b := false } 0
    --> b : σ { i := i, j := j, b := true } 3 = -σ { i := i, j := j, b := false } 1
    --> c : σ { i := i, j := j + 1, b := false } 2 = -σ { i := i, j := j, b := true } 0
    --> d : σ { i := i, j := j + 1, b := false } 3 = -σ { i := i + 1, j := j, b := true } 1
    simp [Plaq, enc, ← a, ← b, ← c, ← d, fun x => letter_spec _ (f x).1]
  --> ⊢ ∀ (a : Fld n (Fin 6) × Fld n (Fin 6) × Fld n E4), (∑ j, TN.q (a.1 0 j) = 0 ∧ ∑ i, TN.q (a.2.1 i 0) = 0) ∧ AllPlaq a → Flow (dec a.2.2) ∧ NoFlux (dec a.2.2)
  · exact fun p ⟨h, a⟩ => ⟨a.dec.1, by rwa [NoFlux, a.dec.2]⟩
  --> ⊢ ∀ (a : Tor n → St), Flow a ∧ NoFlux a → dec (enc a).2.2 = a
  · refine fun σ ⟨f, _⟩ => funext fun ⟨i, j, b⟩ => ?_
    --> σ : Tor n → St;  x✝¹ : Flow σ ∧ NoFlux σ;  f : Flow σ;  right✝ : NoFlux σ;  x✝ : Tor n;  i j : Fin n
    --> b : Bool  ⊢ dec (enc σ).2.2 { i := i, j := j, b := b } = σ { i := i, j := j, b := b }
    cases b <;> simp [enc, dec, ← fun x => (f x).2, Tor.steps, st_eta]
  --> ⊢ ∀ (a : Fld n (Fin 6) × Fld n (Fin 6) × Fld n E4), (∑ j, TN.q (a.1 0 j) = 0 ∧ ∑ i, TN.q (a.2.1 i 0) = 0) ∧ AllPlaq a → enc (dec a.2.2) = a
  · exact fun p h => h.2.dec.2
  --> ⊢ ∀ (a : Tor n → St), Flow a ∧ NoFlux a → weight a = (1 / 4) ^ ∑ i, ∑ j, pc ((enc a).1 i j) ((enc a).2.1 i j) ((enc a).1 (i + 1) j) ((enc a).2.1 i (j + 1)) ((enc a).2.2 i j)
  · intro σ ⟨f, _⟩
    --> σ : Tor n → St;  f : Flow σ;  right✝ : NoFlux σ
    --> ⊢ weight σ = (1 / 4) ^ ∑ i, ∑ j, pc ((enc σ).1 i j) ((enc σ).2.1 i j) ((enc σ).1 (i + 1) j) ((enc σ).2.1 i (j + 1)) ((enc σ).2.2 i j)
    have e (i j) := have a := f.edges i j; pc_eq (f _).1 (f _).1 (f _).1 (f _).1 a.1 a.2.1 a.2.2.1 a.2.2.2
    have s := Equiv.sum_comp (.addRight (1 : Fin n)) fun i => ∑ j, uAt σ 1 ⟨i, j, true⟩
    --> s : ∑ i, ∑ j, uAt σ 1 { i := (Equiv.addRight 1) i, j := j, b := true } = ∑ i, ∑ j, uAt σ 1 { i := i, j := j, b := true }
    simp only [weight, enc, e, Tor.sum, Fintype.sum_bool, sum_add_distrib, ← s]
    congr 1
    simp [uAt, Tor.steps]
    ring

end Comb
end

section -- Comb.Main
/-! `count n ^ 2 ≤ Z0 n n ≤ count (n + 40) ^ 2`, and the limit. -/
namespace Comb
open Problem Finset

theorem cover_iff {X : Type} [AddAction Site X] {β : X → Fin 20} :
    Cover β ↔ ∀ x, ∃! d : Site, d ∈ cells (β (-d +ᵥ x)) := by
  refine ⟨fun c x => ?_, fun h => ⟨fun x => ?_, fun {z _ d _} hd hd' e =>
    (h (d +ᵥ z)).unique (by simpa) (by simpa [e])⟩⟩
  --> c : Cover β;  x : X
  · obtain ⟨z, d, hd, rfl⟩ := c.ex x
    --> z : X;  d : Site;  hd : d ∈ cells (β z)  ⊢ ∃! d_1, d_1 ∈ cells (β (-d_1 +ᵥ d +ᵥ z))
    exact ⟨d, by simpa, fun e he => c.uniq he hd (by simp)⟩
  --> h : ∀ (x : X), ∃! d, d ∈ cells (β (-d +ᵥ x));  x : X  ⊢ ∃ z, ∃ d ∈ cells (β z), d +ᵥ z = x
  · obtain ⟨d, hd, -⟩ := h x
    --> d : Site;  hd : d ∈ cells (β (-d +ᵥ x))
    exact ⟨_, d, hd, by simp⟩

section
open Fin.CommRing
variable (n : ℕ) [NeZero n]

def pt (x : Site) : Tor n := x +ᵥ Tor.mk (n := n) 0 0 false

variable {n}

theorem pt_add (d x) : pt n (d + x) = d +ᵥ pt n x := add_vadd ..

theorem pt_eq (i j : ℤ) (b : Bool) : pt n (i + j, j - i + b.toInt) = ⟨i, j, b⟩ := by
  show Tor.move .. = _
  --> ⊢ Tor.move (i + j, j - i + b.toInt) { i := 0, j := 0, b := false } = { i := ↑i, j := ↑j, b := b }
  simp only [Tor.move, zero_add]
  --> ⊢ { i := ↑(i + j - (i + j + (j - i + b.toInt) + false.toInt) / 2), j := ↑((i + j + (j - i + b.toInt) + false.toInt) / 2), b := decide ((i + j + (j - i + b.toInt) + false.toInt) % 2 = 1) } = { i := ↑i, j := ↑j, b := b }
  congr 2 <;> cases b <;> simp <;> omega

theorem coords (x : Site) : ∃ i j b, (i + j, j - i + Bool.toInt b) = x := by
  refine ⟨x.1 - (x.1 + x.2) / 2, (x.1 + x.2) / 2, ?_⟩
  --> ⊢ ∃ b, (x.1 - (x.1 + x.2) / 2 + (x.1 + x.2) / 2, (x.1 + x.2) / 2 - (x.1 - (x.1 + x.2) / 2) + b.toInt) = x
  simp [Prod.ext_iff]; /-> ⊢ (x.1 + x.2) / 2 - (x.1 - (x.1 + x.2) / 2) = x.2 ∨ (x.1 + x.2) / 2 - (x.1 - (x.1 + x.2) / 2) + 1 = x.2 -/ omega

theorem pt_surj : (pt n).Surjective := fun ⟨i, j, b⟩ => ⟨_, (pt_eq i.val j.val b).trans (by simp)⟩

theorem pt_eq_iff {x y} : pt n x = pt n y ↔ ∃ w : Site, 2 ∣ w.1 + w.2 ∧ x + n • w = y := by
  obtain ⟨i, j, b, rfl⟩ := coords x
  --> i j : ℤ;  b : Bool
  --> ⊢ pt n (i + j, j - i + b.toInt) = pt n y ↔ ∃ w, 2 ∣ w.1 + w.2 ∧ (i + j, j - i + b.toInt) + n • w = y
  constructor
  --> ⊢ pt n (i + j, j - i + b.toInt) = pt n y → ∃ w, 2 ∣ w.1 + w.2 ∧ (i + j, j - i + b.toInt) + n • w = y
  · obtain ⟨k, l, c, rfl⟩ := coords y
    --> k l : ℤ;  c : Bool
    --> ⊢ pt n (i + j, j - i + b.toInt) = pt n (k + l, l - k + c.toInt) → ∃ w, 2 ∣ w.1 + w.2 ∧ (i + j, j - i + b.toInt) + n • w = (k + l, l - k + c.toInt)
    simp only [pt_eq, Tor.mk.injEq, CharP.intCast_eq_intCast (Fin n) n, Int.modEq_iff_add_fac]
    --> ⊢ (∃ t, k = i + ↑n * t) ∧ (∃ t, l = j + ↑n * t) ∧ b = c → …
    rintro ⟨⟨s, rfl⟩, ⟨t, rfl⟩, rfl⟩
    --> s t : ℤ
    --> ⊢ ∃ w, 2 ∣ w.1 + w.2 ∧ (i + j, j - i + b.toInt) + n • w = (i + ↑n * s + (j + ↑n * t), j + ↑n * t - (i + ↑n * s) + b.toInt)
    exact ⟨(s + t, t - s), by dsimp only; omega, by ext <;> simp <;> ring⟩
  --> ⊢ (∃ w, 2 ∣ w.1 + w.2 ∧ (i + j, j - i + b.toInt) + n • w = y) → pt n (i + j, j - i + b.toInt) = pt n y
  · rintro ⟨⟨u, v⟩, ⟨t, h : u + v = _⟩, rfl⟩
    --> u v t : ℤ;  h : u + v = 2 * t
    --> ⊢ pt n (i + j, j - i + b.toInt) = pt n ((i + j, j - i + b.toInt) + n • (u, v))
    obtain rfl : v = 2 * t - u := by omega
    --> ⊢ pt n (i + j, j - i + b.toInt) = pt n ((i + j, j - i + b.toInt) + n • (u, 2 * t - u))
    convert (pt_eq (n := n) (i + n * (u - t)) (j + n * t) b).symm using 1
    --> ⊢ pt n (i + j, j - i + b.toInt) = { i := ↑(i + ↑n * (u - t)), j := ↑(j + ↑n * t), b := b }
    · simp [pt_eq]
    --> ⊢ … = pt n (i + ↑n * (u - t) + (j + ↑n * t), j + ↑n * t - (i + ↑n * (u - t)) + b.toInt)
    · congr 1; /-> ⊢ (i + j, j - i + b.toInt) + n • (u, 2 * t - u) = … -/ ext <;> simp <;> ring

theorem cover_pt {β : Tor n → Fin 20} : Cover (β ∘ pt n) ↔ Cover β := by
  simp only [cover_iff, pt_surj.forall, Function.comp, vadd_eq_add, pt_add]

theorem Z0_le (h4 : 4 ∣ n) : TN.Z0 n n ≤ count (n + 40) ^ 2 := by
  rw [Z0_eq]
  --> ⊢ ∑ σ with Flow σ ∧ NoFlux σ, weight σ ≤ ↑(count (n + 40)) ^ 2
  refine ((sum_le_sum_of_subset_of_nonneg (fun σ => ?_) fun _ _ _ => weight_nonneg).trans_eq
    (sum_weight fun _ => True)).trans ?_
  --> σ : Tor n → St  ⊢ σ ∈ {σ | Flow σ ∧ NoFlux σ} → σ ∈ {σ | ∃ α, Rep α σ ∧ True}
  · simpa using fun (f : Flow σ) _ => f.rep
  --> ⊢ ↑(Nat.card { β // Cover β ∧ True }) ≤ ↑(count (n + 40)) ^ 2
  norm_cast
  --> ⊢ Nat.card { β // Cover β ∧ True } ≤ count (n + 40) ^ 2
  refine card_le_count (Y := {β : Tor n → _ // Cover β ∧ True}) h4 _ (cover_pt.2 ·.2.1) {(0, 0), (1, 0)}
    fun β γ e => Subtype.ext (funext (pt_surj.forall.2 fun x => ?_))
  --> β γ : { β // Cover β ∧ True }
  --> e : ∀ w ∈ {(0, 0), (1, 0)}, ∀ r ∈ square n, (↑β ∘ pt n) (r + n • w) = (↑γ ∘ pt n) (r + n • w)
  --> x : Site  ⊢ ↑β (pt n x) = ↑γ (pt n x)
  obtain ⟨w, r, hr, rfl⟩ := decomp n x
  --> w r : Site;  hr : r ∈ square n  ⊢ ↑β (pt n (r + n • w)) = ↑γ (pt n (r + n • w))
  rw [(pt_eq_iff (y := r + n • ((w.1 + w.2) % 2, 0))).2
    ⟨((w.1 + w.2) % 2, 0) - w, by simp only [Prod.fst_sub, Prod.snd_sub]; omega, by module⟩]
  --> ⊢ ↑β (pt n (r + n • ((w.1 + w.2) % 2, 0))) = ↑γ (pt n (r + n • ((w.1 + w.2) % 2, 0)))
  exact e _ (by simp; omega) r hr

theorem telescope (h8 : 8 ∣ n) {f : Fin n → ZMod 4} (F : ℤ → ZMod 4) (c)
    (h : ∀ j : ℤ, f j = F (j + 1) - F j - j + c) (e : F n = F 0) : ∑ j, f j = 0 := by
  have k (j : Fin n) : f j = F (j.val + 1 : ℕ) - F j.val - j.val + c := by simpa using h j.val
  rw [sum_congr rfl fun j _ => k j, ← sum_range fun j => F (j + 1 : ℕ) - F j - j + c, sum_add_distrib,
    sum_sub_distrib, sum_range_sub fun j => F j, ← Nat.cast_sum, sum_range_id]
  --> ⊢ F ↑n - F ↑0 - ↑(n * (n - 1) / 2) + ∑ x ∈ range n, c = 0
  simp [e, (ZMod.natCast_eq_zero_iff n 4).2 (by omega), ZMod.natCast_eq_zero_iff]
  --> ⊢ 4 ∣ n * (n - 1) / 2
  have := h8.mul_right (n - 1)
  --> this : 8 ∣ n * (n - 1)
  omega

theorem Rep.noFlux {α} {σ : Tor n → St} (h8 : 8 ∣ n) (r : Rep α σ)
    (c : ∀ A : Site → Prop, Closed ((sh ∘ α) ∘ pt n) fun z => A (quo n z)) : NoFlux σ := by
  have r' : Rep (α ∘ pt n) (σ ∘ pt n) :=
    ⟨(cover_pt.2 r.cover).ex, fun z d hd => by simpa [pt_add] using r.mat _ d hd⟩
  obtain ⟨H, e⟩ := r'.flow.height
  --> H : ℤ → ℤ → ZMod 4;  e : σ ∘ pt n = dH H
  have z (x i) (h : quo n (dir i + x) ≠ quo n x) : dH H x i = 0 :=
    by_contra fun k => h (r'.closed_iff.1 (c (· = quo n x)) x i (e ▸ k) rfl)
  have n0 : (0 : ℤ) < n := by simp [NeZero.pos n]
  have d (k : ℤ) : (-1 + k * n) / n ≠ k := (Int.ediv_lt_of_lt_mul n0 (by omega)).ne
  have v (k y) : H (k * n) y = H 0 0 := by
    rw [const_of_step (f := H _) fun y => ?_, const_of_step (f := (H · 0)) fun x => ?_]
    --> x : ℤ  ⊢ H (x + 1) 0 = H x 0
    · simpa [dH, grad, sub_eq_zero] using z (x, 0) 3 (by simpa [quo, dir] using d 0)
    --> ⊢ H (k * ↑n) (y + 1) = H (k * ↑n) y
    · exact (sub_eq_zero.1 (z (k * n, y) 2 (by simpa [quo, dir, NeZero.ne] using d k))).symm
  have s (i j : ℤ) (b) : σ ⟨i, j, b⟩ = dH H (i + j, j - i + b.toInt) := by simp [← e, pt_eq]
  have v0 := v 0
  --> v0 : ∀ (y : ℤ), H (0 * ↑n) y = H 0 0
  have v1 := v 1
  --> v1 : ∀ (y : ℤ), H (1 * ↑n) y = H 0 0
  simp only [zero_mul, one_mul] at v0 v1
  --> v0 : ∀ (y : ℤ), H 0 y = H 0 0;  v1 : ∀ (y : ℤ), H (↑n) y = H 0 0
  simp only [NoFlux, enc, fun x => letter_spec _ (r.flow x).1]
  --> ⊢ ∑ j, (1 + σ { i := 0, j := j, b := true } 2 + σ { i := 0, j := j, b := true } 1) = 0 ∧ ∑ i, (1 + σ { i := i, j := 0, b := false } 2 + σ { i := i, j := 0, b := false } 3) = 0
  rw [← Int.cast_zero (R := Fin n)]
  --> ⊢ ∑ j, (1 + σ { i := ↑0, j := j, b := true } 2 + σ { i := ↑0, j := j, b := true } 1) = 0 ∧ ∑ i, (1 + σ { i := i, j := ↑0, b := false } 2 + σ { i := i, j := ↑0, b := false } 3) = 0
  refine ⟨telescope h8 (fun j => -H j (j + 1)) (-1) (fun j => ?_) (by rw [v1, v0 (0 + 1)]),
    telescope h8 (fun i => H i (1 - i)) 1 (fun j => ?_) (by rw [v1, v0 (1 - 0)])⟩ <;>
    rw [s] <;> simp [dH, grad] <;> ring_nf

theorem le_Z0 (h8 : 8 ∣ n) : count n ^ 2 ≤ TN.Z0 n n := by
  rw [Z0_eq]
  --> ⊢ ↑(count n) ^ 2 ≤ ∑ σ with Flow σ ∧ NoFlux σ, weight σ
  refine le_trans ?_ ((sum_weight fun β => ∀ A : Site → Prop, Closed (β ∘ pt n) fun z => A (quo n z)).ge.trans
    (sum_le_sum_of_subset_of_nonneg (fun σ => ?_) fun _ _ _ => weight_nonneg))
  swap
  --> σ : Tor n → St
  --> ⊢ σ ∈ {σ | ∃ α, Rep α σ ∧ ∀ (A : Site → Prop), Closed ((sh ∘ α) ∘ pt n) fun z => A (quo n z)} → σ ∈ {σ | Flow σ ∧ NoFlux σ}
  · simp only [mem_filter_univ]
    --> ⊢ (∃ α, Rep α σ ∧ ∀ (A : Site → Prop), Closed ((sh ∘ α) ∘ pt n) fun z => A (quo n z)) → Flow σ ∧ NoFlux σ
    exact fun ⟨α, r, c⟩ => ⟨r.flow, r.noFlux h8 c⟩
  --> ⊢ ↑(count n) ^ 2 ≤ ↑(Nat.card { β // Cover β ∧ ∀ (A : Site → Prop), Closed (β ∘ pt n) fun z => A (quo n z) })
  have h (T : Bool → Sq n) : (glue fun w => T (2 ∣ w.1 + w.2)).FactorsThrough (pt n) := by
    intro x y e
    --> x y : Site;  e : pt n x = pt n y
    --> ⊢ glue (fun w => T (decide (2 ∣ w.1 + w.2))) x = glue (fun w => T (decide (2 ∣ w.1 + w.2))) y
    obtain ⟨v, h, rfl⟩ := pt_eq_iff.1 e
    --> v : Site;  h : 2 ∣ v.1 + v.2;  e : pt n x = pt n (x + n • v)
    --> ⊢ glue (fun w => T (decide (2 ∣ w.1 + w.2))) x = glue (fun w => T (decide (2 ∣ w.1 + w.2))) (x + n • v)
    obtain ⟨w, r, hr, rfl⟩ := decomp n x
    --> w r : Site;  hr : r ∈ square n;  e : pt n (r + n • w) = pt n (r + n • w + n • v)
    --> ⊢ glue … (r + n • w) = glue … (r + n • w + n • v)
    rw [add_assoc, ← smul_add, glue_add _ hr, glue_add _ hr]
    --> ⊢ (T (decide (2 ∣ w.1 + w.2))).β r = (T (decide (2 ∣ (w + v).1 + (w + v).2))).β r
    congr 2; simp; /-> ⊢ 2 ∣ w.1 + w.2 ↔ 2 ∣ w.1 + v.1 + (w.2 + v.2) -/ omega
  simp only [Function.factorsThrough_iff] at h
  --> h : ∀ (T : Bool → Sq n), ∃ e, (glue fun w => T (decide (2 ∣ w.1 + w.2))) = e ∘ pt n
  choose β h using h
  --> β : (Bool → Sq n) → Tor n → Fin 20
  --> h : ∀ (T : Bool → Sq n), (glue fun w => T (decide (2 ∣ w.1 + w.2))) = β T ∘ pt n
  norm_cast
  --> ⊢ count n ^ 2 ≤ Nat.card { β // Cover β ∧ ∀ (A : Site → Prop), Closed (β ∘ pt n) fun z => A (quo n z) }
  refine le_trans (by simp [Nat.card_fun, count_eq]) (Nat.card_le_card_of_injective
    (fun T : Bool → Sq n => ⟨β T, cover_pt.1 (h T ▸ glue_cover _), h T ▸ glue_closed _⟩) fun T U e =>
    funext fun b => Sq.ext' fun r hr => ?_)
  --> T U : Bool → Sq n;  e : (fun T => ⟨β T, ⋯⟩) T = (fun T => ⟨β T, ⋯⟩) U;  b : Bool;  r : Site
  --> hr : r ∈ square n  ⊢ (T b).β r = (U b).β r
  have k := congrFun (h T) (r + n • (if b then 0 else 1, 0))
  --> k : glue (fun w => T (decide (2 ∣ w.1 + w.2))) (r + n • (if b = true then 0 else 1, 0)) = (β T ∘ pt n) (r + n • (if b = true then 0 else 1, 0))
  rw [Subtype.mk.inj e, ← h, glue_add _ hr, glue_add _ hr] at k
  --> k : (T (decide (2 ∣ (if b = true then 0 else 1, 0).1 + (if b = true then 0 else 1, 0).2))).β r = (U (decide (2 ∣ (if b = true then 0 else 1, 0).1 + (if b = true then 0 else 1, 0).2))).β r
  cases b <;> exact k

end

open Filter Real

theorem log_le_of_le_pow {a b k : ℕ} (h : a ≤ b ^ k) : log a ≤ k * log b := by
  obtain rfl | p := a.eq_zero_or_pos
  --> h : 0 ≤ b ^ k  ⊢ log ↑0 ≤ ↑k * log ↑b
  · simp; /-> ⊢ 0 ≤ ↑k * log ↑b -/ positivity
  --> p : a > 0
  · rw [← log_pow]; gcongr; /-> ⊢ ↑a ≤ ↑b ^ k -/ exact_mod_cast h

theorem rate_le (n : ℕ) : log (count (2 * n)) / (2 * (n : ℝ)) ^ 2 ≤ 5 := by
  have a := log_le_of_le_pow (@count_le_pow (2 * n))
  --> a : log ↑(count (2 * n)) ≤ ↑((2 * n) ^ 2) * log ↑20
  have b := @log_le_of_le_pow 20 2 5 (by decide)
  --> b : log ↑20 ≤ ↑5 * log ↑2
  push_cast at a b
  --> b : log 20 ≤ 5 * log 2;  a : log ↑(count (2 * n)) ≤ (2 * ↑n) ^ 2 * log 20
  have c := log_le_sub_one_of_pos two_pos
  --> c : log 2 ≤ 2 - 1
  exact div_le_of_le_mul₀ (by positivity) (by simp) (by nlinarith [sq_nonneg (n : ℝ)])

theorem value_le {c : ℝ} (k) (h : ∀ n ≥ k, log (count (2 * n)) / (2 * (n : ℝ)) ^ 2 ≤ c) : value ≤ c :=
  limsup_le_of_le (isCoboundedUnder_le_of_le _ (x := 0) fun n => by positivity) (eventually_atTop.2 ⟨k, h⟩)

theorem log_count_le {m : ℕ} (h2 : 2 ∣ m) (h0 : m ≠ 0) (h : 0 < count m) :
    log (count m) ≤ value * m ^ 2 := by
  rw [← div_le_iff₀ (by positivity)]
  --> ⊢ log ↑(count m) / ↑m ^ 2 ≤ value
  refine le_limsup_of_frequently_le (frequently_atTop.2 fun j => ?_) (isBoundedUnder_of ⟨5, rate_le⟩)
  --> j : ℕ  ⊢ ∃ b, j ≤ b ∧ log ↑(count m) / ↑m ^ 2 ≤ log ↑(count (2 * b)) / (2 * ↑b) ^ 2
  have e := @le_count m ⟨h0⟩ h (j + 1)
  --> e : count m ^ (j + 1) ^ 2 ≤ count ((j + 1) * m)
  obtain ⟨k, rfl⟩ := h2
  --> k : ℕ;  h0 : 2 * k ≠ 0;  h : 0 < count (2 * k)
  --> e : count (2 * k) ^ (j + 1) ^ 2 ≤ count ((j + 1) * (2 * k))
  --> ⊢ ∃ b, j ≤ b ∧ log ↑(count (2 * k)) / ↑(2 * k) ^ 2 ≤ log ↑(count (2 * b)) / (2 * ↑b) ^ 2
  have : 0 < k := by omega
  refine ⟨(j + 1) * k, by nlinarith, ?_⟩
  --> ⊢ log ↑(count (2 * k)) / ↑(2 * k) ^ 2 ≤ log ↑(count (2 * ((j + 1) * k))) / (2 * ↑((j + 1) * k)) ^ 2
  grw [mul_left_comm, ← e]
  --> ⊢ log ↑(count (2 * k)) / ↑(2 * k) ^ 2 ≤ log ↑(count (2 * k) ^ (j + 1) ^ 2) / (2 * ↑((j + 1) * k)) ^ 2
  push_cast
  --> ⊢ log ↑(count (2 * k)) / (2 * ↑k) ^ 2 ≤ log (↑(count (2 * k)) ^ (j + 1) ^ 2) / (2 * ((↑j + 1) * ↑k)) ^ 2
  rw [log_pow]
  --> ⊢ log ↑(count (2 * k)) / (2 * ↑k) ^ 2 ≤ ↑((j + 1) ^ 2) * log ↑(count (2 * k)) / (2 * ((↑j + 1) * ↑k)) ^ 2
  push_cast
  --> ⊢ log ↑(count (2 * k)) / (2 * ↑k) ^ 2 ≤ (↑j + 1) ^ 2 * log ↑(count (2 * k)) / (2 * ((↑j + 1) * ↑k)) ^ 2
  field_simp
  --> ⊢ log ↑(count (2 * k)) ≤ log ↑(count (2 * k))
  rfl

theorem le_log_count {m : ℕ} (h4 : 4 ∣ m + 1) : value * m ^ 2 ≤ log (count (m + 41)) := by
  have : 0 < m := by omega
  rw [← le_div_iff₀ (by positivity)]
  --> ⊢ value ≤ log ↑(count (m + 41)) / ↑m ^ 2
  refine value_le (m * (m + 1)) fun n hn => ?_
  --> n : ℕ;  hn : n ≥ m * (m + 1)  ⊢ log ↑(count (2 * n)) / (2 * ↑n) ^ 2 ≤ log ↑(count (m + 41)) / ↑m ^ 2
  have : 0 < n := by nlinarith
  have : NeZero (2 * n) := ⟨by omega⟩
  have a : m ≤ 2 * n / (m + 1) := (Nat.le_div_iff_mul_le (by simp)).2 (by omega)
  have b : ((2 * n / (m + 1) + 1 : ℕ) : ℝ) * m ≤ 2 * n := by
    norm_cast; /-> ⊢ (2 * n / (m + 1) + 1) * m ≤ 2 * n -/ nlinarith [Nat.div_mul_le_self (2 * n) (m + 1)]
  grw [log_le_of_le_pow (count_le h4 ((Nat.lt_mul_div_succ _ m.succ_pos).le.trans_eq (mul_comm ..))), ← b]
  --> ⊢ ↑((2 * n / m.succ + 1) ^ 2) * log ↑(count (m + 1 + 40)) / (↑(2 * n / (m + 1) + 1) * ↑m) ^ 2 ≤ log ↑(count (m + 41)) / ↑m ^ 2
  push_cast
  --> ⊢ (↑(2 * n / m.succ) + 1) ^ 2 * log ↑(count (m + 1 + 40)) / ((↑(2 * n / (m + 1)) + 1) * ↑m) ^ 2 ≤ log ↑(count (m + 41)) / ↑m ^ 2
  field_simp
  --> ⊢ log ↑(count (m + 1 + 40)) ≤ log ↑(count (m + 1 + 40))
  rfl

theorem torus (n : ℕ) [NeZero n] (h8 : 8 ∣ n) (hn : 1000 ≤ n) :
    0 < TN.Z0 n n ∧ |Real.log (TN.Z0 n n) - 2 * (n : ℝ) ^ 2 * value| ≤ 1000 * (n : ℝ) := by
  obtain ⟨m, rfl⟩ : ∃ m, n = m + 40 := ⟨n - 40, by omega⟩
  --> ⊢ 0 < TN.Z0 (m + 40) (m + 40) ∧ |log (TN.Z0 (m + 40) (m + 40)) - 2 * ↑(m + 40) ^ 2 * value| ≤ 1000 * ↑(m + 40)
  have p := @count_pos m (by omega)
  --> p : 0 < count (m + 40)
  have l := le_Z0 h8
  --> l : ↑(count (m + 40)) ^ 2 ≤ TN.Z0 (m + 40) (m + 40)
  have z := lt_of_lt_of_le (b := _) (a := 0) (by positivity) l
  --> z : 0 < TN.Z0 (m + 40) (m + 40)
  have a := log_le_log (by positivity) l
  --> a : log (↑(count (m + 40)) ^ 2) ≤ log (TN.Z0 (m + 40) (m + 40))
  have b := log_le_log z (Z0_le (by omega))
  --> b : log (TN.Z0 (m + 40) (m + 40)) ≤ log (↑(count (m + 40 + 40)) ^ 2)
  have c := @log_count_le (m + 40 + 40) (by omega) (by omega) (count_pos (by omega))
  --> c : log ↑(count (m + 40 + 40)) ≤ value * ↑(m + 40 + 40) ^ 2
  have d := @le_log_count (m - 1) (by omega)
  --> d : value * ↑(m - 1) ^ 2 ≤ log ↑(count (m - 1 + 41))
  rw [show m - 1 + 41 = m + 40 by omega, Nat.cast_sub (by omega)] at d
  --> d : value * (↑m - ↑1) ^ 2 ≤ log ↑(count (m + 40))
  rw [log_pow] at a b
  --> a : ↑2 * log ↑(count (m + 40)) ≤ log (TN.Z0 (m + 40) (m + 40))
  --> b : log (TN.Z0 (m + 40) (m + 40)) ≤ ↑2 * log ↑(count (m + 40 + 40))
  have v := value_le 0 fun n _ => rate_le n
  --> v : value ≤ 5
  have : (960 : ℝ) ≤ m := by norm_cast; /-> ⊢ 960 ≤ m -/ omega
  push_cast at *
  --> a : 2 * log ↑(count (m + 40)) ≤ log (TN.Z0 (m + 40) (m + 40))
  --> b : log (TN.Z0 (m + 40) (m + 40)) ≤ 2 * log ↑(count (m + 40 + 40));  hn : 960 ≤ m
  --> c : log ↑(count (m + 40 + 40)) ≤ value * (↑m + 40 + 40) ^ 2
  --> d : value * (↑m - 1) ^ 2 ≤ log ↑(count (m + 40))
  --> ⊢ 0 < TN.Z0 (m + 40) (m + 40) ∧ |log (TN.Z0 (m + 40) (m + 40)) - 2 * (↑m + 40) ^ 2 * value| ≤ 1000 * (↑m + 40)
  exact ⟨z, abs_le.2 ⟨by nlinarith, by nlinarith⟩⟩

end Comb
end

section -- FL.Defs
/-! Interfaces of the finite-lattice argument (owner: lead). See ./DESIGN.md. -/
namespace FL
open Matrix TN
open scoped Kronecker
noncomputable section
variable {σ ι κ H V : Type} [Fintype ι] [DecidableEq ι] [Fintype H] [DecidableEq H]

abbrev Word (n : ℕ) := Fin n → Fin 6
abbrev Wall (ι : Type) := Fin 6 → Matrix ι ι ℝ

/-- The same cell seen from the other plaquette. -/
def J : Fin 6 → Fin 6 := ![5, 3, 4, 1, 2, 0]
/-- Transverse reflection. -/
def R : Fin 6 → Fin 6 := ![0, 2, 1, 4, 3, 5]

/-- 84 times the on-site gauge. It commutes with `R` and the charge, and its inverse is `J G J`. -/
def G84 : Fin 6 → Fin 6 → ℤ := ![![72, 0, 0, 0, 0, 0], ![0, 77, -21, 0, 0, 0], ![0, -21, 77, 0, 0, 0],
  ![0, 0, 0, 99, 27, 0], ![0, 0, 0, 27, 99, 0], ![0, 0, 0, 0, 0, 98]]
def G : Matrix (Fin 6) (Fin 6) ℝ := of fun i j => G84 i j / 84

/-- About `1 / kappa`. -/
def al : ℝ := 0.386113984137444674004314

/-- The working tensor. Its free energy is `2 * value + log al`, about 1e-23. -/
def b : Ten (Fin 6) (Fin 6) (Fin 6) (Fin 6) :=
  al • conjH G (rot (conjH G (rot a) (G.submatrix J J))) (G.submatrix J J)

def word (W : σ → Matrix ι ι ℝ) {n : ℕ} (w : Fin n → σ) : Matrix ι ι ℝ := (List.ofFn fun i => W (w i)).prod

/-- An open row. -/
def line {D U : Type} (B : Ten H D H U) (m : ℕ) : Ten H (Fin m → D) H (Fin m → U) :=
  fun l d r u => (List.ofFn fun i => slice B (d i) (u i)).prod l r

/-- An open block of `m` columns and `n` rows, numbered rightwards and upwards. -/
def block [Fintype V] [DecidableEq V] (B : Ten H V H V) (m n : ℕ) :
    Ten (Fin n → H) (Fin m → V) (Fin n → H) (Fin m → V) := rot (line (rot (line B m)) n)

/-- The block of `b` as its walls see it, each read clockwise: top, right, bottom, left.
`bulk m n t r d l = bulk n m r d l t`. -/
def bulk (m n : ℕ) (t : Word m) (r : Word n) (d : Word m) (l : Word n) : ℝ :=
  block b m n (J ∘ l) (J ∘ R ∘ d ∘ Fin.rev) (R ∘ r ∘ Fin.rev) t

def ev (m n : ℕ) (F : Word m → Word n → Word m → Word n → ℝ) : ℝ :=
  ∑ t, ∑ r, ∑ d, ∑ l, bulk m n t r d l * F t r d l

/-- The squared norm of the open block. -/
def pillow (m n : ℕ) : ℝ := ev m n (bulk m n)

/-- The rectangle with walls `A` and corners `C`. -/
def Z (A : Wall ι) (C : Matrix ι ι ℝ) (m n : ℕ) : ℝ :=
  ev m n fun t r d l => (C * word A t * C * word A r * C * word A d * C * word A l).trace

/-- The wall `A` covered by one layer of `b`. -/
def lay (A : Wall ι) : Wall (Fin 6 × ι) := fun d => of fun x y => ∑ u, b x.1 d y.1 u * A u x.2 y.2
/-- The corners between the walls (lay A, A), (A, lay A) and (lay A, lay A). -/
def cornXA (A : Wall ι) (C : Matrix ι ι ℝ) : Matrix (Fin 6 × ι) ι ℝ := of fun x j => (C * A (R x.1)) x.2 j
def cornAX (A : Wall ι) (C : Matrix ι ι ℝ) : Matrix ι (Fin 6 × ι) ℝ := of fun i y => (A (J y.1) * C) i y.2
def cornXX (A : Wall ι) (C : Matrix ι ι ℝ) : Matrix (Fin 6 × ι) (Fin 6 × ι) ℝ :=
  of fun x y => (lay A (J y.1) * cornXA A C) x y.2

/-- Residual of the trial vector `C * word A t * C` of the strip. -/
def res (A : Wall ι) (C : Matrix ι ι ℝ) {m : ℕ} (t : Word m) : Matrix ι ι ℝ :=
  cornAX A C * word (lay A) t * cornXA A C - C * word A t * C

/-- Transfer matrix (rows: bottom, columns: top) of a strip with a left and a right wall. -/
def strip (L : Wall κ) (A : Wall ι) (m : ℕ) : Matrix (κ × Word m × ι) (κ × Word m × ι) ℝ :=
  ∑ l, ∑ r, L (J l) ⊗ₖ (slice (rot (line b m)) l r ⊗ₖ (A (R r))ᵀ)

/-- A wall that counts the flux through it. Its ring is 4 times the flux-zero part of the ring of `A`. -/
def lift (A : Wall ι) : Wall (ZMod 4 × ι) := fun s => of fun x y => if y.1 = x.1 + q (J s) then A s x.2 y.2 else 0

/-- The ring of `b` on the configurations of flux zero (`n` even). -/
def ring0 (n : ℕ) : Matrix (Word n) (Word n) ℝ :=
  of fun d u => if ∑ i, q (d i) = 0 then ring (fun _ => b) d u else 0

/-- In some metric `T ^ 6` has `hs2 ≤ 1 + x`, and going there and back in `6 + i` steps costs `e i`. -/
def Dress (T : Matrix ι ι ℝ) (x : ℝ) (e : Fin 6 → ℝ) : Prop :=
  ∃ (k : ℕ) (S : Matrix (Fin k) ι ℝ) (S' : Matrix ι (Fin k) ℝ), S' * S = 1 ∧ hs2 (S * T ^ 6 * S') ≤ 1 + x ∧
    ∀ i : Fin 6, ∃ j j', j + j' = 6 + i.val ∧ hs (T ^ j * S') * hs (S * T ^ j') ≤ e i

end
end FL
end

section -- FL.Basic
/-! Words, blocks, and rectangles with four different walls. -/
namespace FL
open Matrix TN
open scoped Kronecker
noncomputable section
set_option maxHeartbeats 200000
variable {σ ι κ H V D U D' U' M : Type} [Fintype ι] [DecidableEq ι] [Fintype κ] [DecidableEq κ]
  [Fintype H] [DecidableEq H] [Fintype V] [DecidableEq V] {m n m' n' : ℕ}

section sums
variable [Fintype σ] [AddCommMonoid M]
theorem sum_nil (f : (Fin 0 → σ) → M) : ∑ w, f w = f Fin.elim0 := Fintype.sum_subsingleton _ _

theorem sum_snoc (f : (Fin (n + 1) → σ) → M) : ∑ w, f w = ∑ s, ∑ w : Fin n → σ, f (Fin.snoc w s) := by
  rw [← (Fin.snocEquiv fun _ => σ).sum_comp, Fintype.sum_prod_type]; /-> ⊢ ∑ x, ∑ y, f ((Fin.snocEquiv fun x => σ) (x, y)) = ∑ s, ∑ w, f (Fin.snoc w s) -/ rfl

theorem sum_append (f : (Fin (m + n) → σ) → M) : ∑ w, f w = ∑ v, ∑ w, f (Fin.append v w) := by
  rw [← (Fin.appendEquiv m n).sum_comp, Fintype.sum_prod_type]; /-> ⊢ ∑ x, ∑ y, f ((Fin.appendEquiv m n) (x, y)) = ∑ v, ∑ w, f (Fin.append v w) -/ rfl

def mir (w : Word n) : Word n := R ∘ w ∘ Fin.rev
@[simp] theorem mir_mir (w : Word n) : mir (mir w) = w := by ext; /-> x✝ : Fin n  ⊢ ↑(mir (mir w) x✝) = ↑(w x✝) -/ simp [mir]
@[simp] theorem mir_J (w : Word n) : mir (J ∘ w) = J ∘ mir w := by ext; /-> x✝ : Fin n  ⊢ ↑(mir (J ∘ w) x✝) = ↑((J ∘ mir w) x✝) -/ simp [mir]
@[simp] theorem J_comp_J (w : Word n) : J ∘ J ∘ w = w := by ext; /-> x✝ : Fin n  ⊢ ↑((J ∘ J ∘ w) x✝) = ↑(w x✝) -/ simp

theorem sum_mir (f : Word n → M) : ∑ w, f (mir w) = ∑ w, f w := (Function.Involutive.bijective mir_mir).sum_comp f
theorem sum_comp_J (f : Word n → M) : ∑ w, f (J ∘ w) = ∑ w, f w := (Function.Involutive.bijective J_comp_J).sum_comp f
theorem sum_J (f : Fin 6 → M) : ∑ s, f (J s) = ∑ s, f s := (Function.Involutive.bijective J_J).sum_comp f
theorem sum_R (f : Fin 6 → M) : ∑ s, f (R s) = ∑ s, f s := (Function.Involutive.bijective R_R).sum_comp f
end sums

section word
variable (W : σ → Matrix ι ι ℝ)
@[simp] theorem word_zero (w : Fin 0 → σ) : word W w = 1 := by simp [word]
@[simp] theorem word_one (w : Fin 1 → σ) : word W w = W (w 0) := by simp [word]

theorem word_succ (w : Fin (n + 1) → σ) : word W w = W (w 0) * word W (Fin.tail w) := by
  rw [word, List.ofFn_succ]; /-> ⊢ (W (w 0) :: List.ofFn fun i => W (w i.succ)).prod = W (w 0) * word W (Fin.tail w) -/ rfl

theorem word_cons (s) (w : Fin n → σ) : word W (Fin.cons s w) = W s * word W w := word_succ ..

theorem word_snoc (w : Fin n → σ) (s) : word W (Fin.snoc w s) = word W w * W s := by
  rw [word, List.ofFn_succ']; /-> ⊢ ((List.ofFn fun i => W (Fin.snoc w s i.castSucc)).concat (W (Fin.snoc w s (Fin.last n)))).prod = word W w * W s -/ simp [word]

theorem prod_ofFn_add [Monoid M] (f : Fin (m + n) → M) :
    (List.ofFn f).prod = (List.ofFn fun i => f (.castAdd n i)).prod * (List.ofFn fun i => f (.natAdd m i)).prod := by
  rw [List.ofFn_add, List.prod_append]; /-> ⊢ (List.ofFn fun i => f (Fin.castLE ⋯ i)).prod * … = (List.ofFn fun i => f (Fin.castAdd n i)).prod * (List.ofFn fun i => f (Fin.natAdd m i)).prod -/ rfl

theorem word_append (v : Fin m → σ) (w : Fin n → σ) : word W (Fin.append v w) = word W v * word W w := by
  simp only [word, prod_ofFn_add, Fin.append_left, Fin.append_right]

theorem word_transpose (w : Fin n → σ) : (word W w)ᵀ = word (fun s => (W s)ᵀ) (w ∘ Fin.rev) := by
  induction w using Fin.consInduction <;> simp [word_cons, Fin.cons_comp_rev, word_snoc, *]

theorem word_mul {W} {X : σ → Matrix κ κ ℝ} {E : Matrix κ ι ℝ} (h : ∀ s, X s * E = E * (W s : Matrix ι ι ℝ))
    (w : Fin n → σ) : word X w * E = E * word W w := by
  induction w using Fin.consInduction with
  --> ⊢ word X Fin.elim0 * E = E * word W Fin.elim0
  | elim0 => simp
  --> s : σ;  w : Fin n✝ → σ;  ih : word X w * E = E * word W w
  --> ⊢ word X (Fin.cons s w) * E = E * word W (Fin.cons s w)
  | cons s w ih => rw [word_cons, word_cons, Matrix.mul_assoc, ih, ← Matrix.mul_assoc, h, Matrix.mul_assoc]

theorem word_blocks (X : σ → Matrix κ κ ℝ) (w : Fin n → σ) :
    word (fun s => fromBlocks (X s) 0 0 (W s)) w = fromBlocks (word X w) 0 0 (word W w) := by
  induction w using Fin.consInduction <;> simp [word_cons, fromBlocks_multiply, *]
end word

section line
variable (B : Ten H D H U)
theorem line_eq : line B m = hpow B m := rfl
theorem line_zero (l d r u) : line B 0 l d r u = if l = r then 1 else 0 := by simp [line, one_apply]
theorem line_one (l d r u) : line B 1 l d r u = B l (d 0) r (u 0) := by simp [line, TN.slice]

theorem line_succ (l d r u) :
    line B (m + 1) l d r u = ∑ h, B l (d 0) h (u 0) * line B m h (Fin.tail d) r (Fin.tail u) := by
  rw [line, List.ofFn_succ]; /-> ⊢ (slice B (d 0) (u 0) :: List.ofFn fun i => slice B (d i.succ) (u i.succ)).prod l r = … -/ rfl

theorem line_cons (l x d r y u) :
    line B (m + 1) l (Fin.cons x d) r (Fin.cons y u) = ∑ h, B l x h y * line B m h d r u := line_succ ..

theorem line_append (l d d' r u u') :
    line B (m + m') l (Fin.append d d') r (Fin.append u u') = ∑ h, line B m l d h u * line B m' h d' r u' := by
  simp only [line, prod_ofFn_add, Fin.append_left, Fin.append_right, mul_apply]

theorem line_flipH (l d r u) : line (flipH B) m r (d ∘ Fin.rev) l (u ∘ Fin.rev) = line B m l d r u :=
  (congrFun₂ (word_transpose (fun i => TN.slice B (d i) (u i)) id) r l).symm

theorem line_congr (e : H ≃ V) {B' : Ten V D' V U'} {d u d' u'}
    (h : ∀ i l r, B' (e l) (d' i) (e r) (u' i) = B l (d i) r (u i)) (l r) : line B' m (e l) d' (e r) u' = line B m l d r u := by
  induction m generalizing l with
  --> d : Fin 0 → D;  u : Fin 0 → U;  d' : Fin 0 → D';  u' : Fin 0 → U'
  --> h : ∀ (i : Fin 0) (l r : H), B' (e l) (d' i) (e r) (u' i) = B l (d i) r (u i)
  --> ⊢ line B' 0 (e l) d' (e r) u' = line B 0 l d r u
  | zero => simp [line_zero]
  | succ m ih =>
    --> ih : ∀ {d : Fin m → D} {u : Fin m → U} {d' : Fin m → D'} {u' : Fin m → U'}, (∀ (i : Fin m) (l r : H), B' (e l) (d' i) (e r) (u' i) = B l (d i) r (u i)) → ∀ (l : H), line B' m (e l) d' (e r) u' = line B m l d r u
    --> d : Fin (m + 1) → D;  u : Fin (m + 1) → U;  d' : Fin (m + 1) → D';  u' : Fin (m + 1) → U'
    --> h : ∀ (i : Fin (m + 1)) (l r : H), B' (e l) (d' i) (e r) (u' i) = B l (d i) r (u i)
    --> ⊢ line B' (m + 1) (e l) d' (e r) u' = line B (m + 1) l d r u
    rw [line_succ, line_succ, ← e.sum_comp]
    --> ⊢ ∑ i, B' (e l) (d' 0) (e i) (u' 0) * line B' m (e i) (Fin.tail d') (e r) (Fin.tail u') = ∑ h, B l (d 0) h (u 0) * line B m h (Fin.tail d) r (Fin.tail u)
    exact Fintype.sum_congr _ _ fun _ => congrArg₂ _ (h ..) (ih (fun _ => h _) _)

theorem line_flip (l d r u) : line b m (J r) (mir d) (J l) (mir u) = line b m l d r u :=
  (line_congr (flipH b) ⟨J, J, J_J, J_J⟩ (fun _ _ _ => b_flip ..) r l).trans (line_flipH b l d r u)

theorem line_charge {l d r u} (h : line b m l d r u ≠ 0) : q l + ∑ i, q (d i) + 2 * m = q r + ∑ i, q (u i) := by
  induction m generalizing l with
  --> d u : Fin 0 → Fin 6;  h : line b 0 l d r u ≠ 0  ⊢ q l + ∑ i, q (d i) + 2 * ↑0 = q r + ∑ i, q (u i)
  | zero => simp_all [line_zero]
  | succ m ih =>
    --> ih : ∀ {l : Fin 6} {d u : Fin m → Fin 6}, line b m l d r u ≠ 0 → q l + ∑ i, q (d i) + 2 * ↑m = q r + ∑ i, q (u i)
    --> d u : Fin (m + 1) → Fin 6;  h : line b (m + 1) l d r u ≠ 0
    --> ⊢ q l + ∑ i, q (d i) + 2 * ↑(m + 1) = q r + ∑ i, q (u i)
    obtain ⟨x, -, h⟩ := Finset.exists_ne_zero_of_sum_ne_zero (line_succ b l d r u ▸ h)
    --> x : Fin 6;  h : b l (d 0) x (u 0) * line b m x (Fin.tail d) r (Fin.tail u) ≠ 0
    have := ih (right_ne_zero_of_mul h)
    --> this : q x + ∑ i, q (Fin.tail d i) + 2 * ↑m = q r + ∑ i, q (Fin.tail u i)
    simp only [Fin.sum_univ_succ, Nat.cast_succ, Fin.tail] at this ⊢
    --> this : q x + ∑ i, q (d i.succ) + 2 * ↑m = q r + ∑ i, q (u i.succ)
    --> ⊢ q l + (q (d 0) + ∑ i, q (d i.succ)) + 2 * (↑m + 1) = q r + (q (u 0) + ∑ i, q (u i.succ))
    linear_combination b_cons (left_ne_zero_of_mul h) + this
end line

section block
variable (B : Ten H V H V)
theorem block_apply (l d r u) : block B m n l d r u = line (rot (line B m)) n d l u r := rfl

/-- Rows first or columns first. -/
theorem block_eq : block B m n = line (rot (line (rot B) n)) m := by
  induction n with
  | zero =>
    --> ⊢ block B m 0 = line (rot (line (rot B) 0)) m
    ext l d r u
    --> l : Fin 0 → H;  d : Fin m → V;  r : Fin 0 → H;  u : Fin m → V
    --> ⊢ block B m 0 l d r u = line (rot (line (rot B) 0)) m l d r u
    rw [block_apply, line_zero]
    --> ⊢ (if d = u then 1 else 0) = line (rot (line (rot B) 0)) m l d r u
    induction m generalizing l with
    --> d u : Fin 0 → V  ⊢ (if d = u then 1 else 0) = line (rot (line (rot B) 0)) 0 l d r u
    | zero => rw [line_zero, if_pos (Subsingleton.elim ..), if_pos (Subsingleton.elim ..)]
    --> ih : ∀ (l : Fin 0 → H) (d u : Fin m → V), (if d = u then 1 else 0) = line (rot (line (rot B) 0)) m l d r u
    --> d u : Fin (m + 1) → V  ⊢ (if d = u then 1 else 0) = line (rot (line (rot B) 0)) (m + 1) l d r u
    | succ m ih => simp [line_succ, ← ih, rot, line_zero, ← ite_and, funext_iff, Fin.forall_fin_succ, Fin.tail, and_comm]
  | succ n ih =>
    --> ih : block B m n = line (rot (line (rot B) n)) m
    --> ⊢ block B m (n + 1) = line (rot (line (rot B) (n + 1))) m
    ext l d r u
    --> l : Fin (n + 1) → H;  d : Fin m → V;  r : Fin (n + 1) → H;  u : Fin m → V
    --> ⊢ block B m (n + 1) l d r u = line (rot (line (rot B) (n + 1))) m l d r u
    refine .trans ?_ (line_congr _ (Fin.consEquiv fun _ => H).symm (B' := vcat B (rot (line (rot B) n)))
      (fun i l r => .symm (by exact line_succ (rot B) (d i) l (u i) r)) l r (d' := d) (u' := u))
    --> ⊢ block B m (n + 1) l d r u = line (vcat B (rot (line (rot B) n))) m ((Fin.consEquiv fun x => H).symm l) d ((Fin.consEquiv fun x => H).symm r) u
    rw [line_eq, hpow, hprod_vcat]
    --> ⊢ block B m (n + 1) l d r u = vcat (hprod fun x => B) (hprod fun x => rot (line (rot B) n)) ((Fin.consEquiv fun x => H).symm l) d ((Fin.consEquiv fun x => H).symm r) u
    exact (line_succ ..).trans (congrArg (vcat (line B m) · (l 0, Fin.tail l) d (r 0, Fin.tail r) u) ih)

theorem block_vappend (l l' d r r' u) : block B m (n + n') (Fin.append l l') d (Fin.append r r') u =
    ∑ v, block B m n l d r v * block B m n' l' v r' u := line_append ..

theorem block_happend (l d d' r u u') : block B (m + m') n l (Fin.append d d') r (Fin.append u u') =
    ∑ h, block B m n l d h u * block B m' n h d' r u' := by simp only [block_eq, line_append]

theorem block_swap (l d r u) : block b n m d l u r = block b m n l d r u := by rw [block_apply, block_eq, rot_b]

theorem block_flip (l d r u) : block b m n (J ∘ r) (mir d) (J ∘ l) (mir u) = block b m n l d r u :=
  line_congr _ ⟨mir, mir, mir_mir, mir_mir⟩ (fun _ _ _ => line_flip ..) d u
end block

theorem bulk_eq (t r d l) : bulk m n t r d l = block b m n (J ∘ l) (J ∘ mir d) (mir r) t := rfl

theorem bulk_rot (t r d l) : bulk m n t r d l = bulk n m r d l t := by
  rw [bulk_eq, bulk_eq, block_swap, ← block_flip]; /-> ⊢ block b n m (J ∘ t) (mir (J ∘ l)) (J ∘ J ∘ mir d) (mir (mir r)) = block b n m (J ∘ t) (J ∘ mir l) (mir d) r -/ simp only [mir_mir, mir_J, J_comp_J]

theorem bulk_mir (t r d l) : bulk m n (mir t) (mir l) (mir d) (mir r) = bulk m n t r d l := by
  rw [bulk_eq, bulk_eq, ← block_flip]; /-> ⊢ block b m n (J ∘ mir (mir l)) (mir (J ∘ mir (mir d))) (J ∘ J ∘ mir r) (mir (mir t)) = block b m n (J ∘ l) (J ∘ mir d) (mir r) t -/ simp only [mir_mir, mir_J, J_comp_J]

theorem ev_rot (F) : ev m n F = ev n m fun r d l t => F t r d l := by einsum [ev, bulk_rot (m := m)]

theorem ev_eq (F) : ev m n F = ∑ u, ∑ r, ∑ d, ∑ l, block b m n l d r u * F u (mir r) (J ∘ mir d) (J ∘ l) := by
  refine Fintype.sum_congr _ _ fun u => (sum_mir _).symm.trans (Fintype.sum_congr _ _ fun r => ?_)
  --> u : Word m;  r : Word n  ⊢ ∑ d, ∑ l, bulk m n u (mir r) d l * F u (mir r) d l = …
  rw [← sum_comp_J, ← sum_mir]
  --> ⊢ ∑ w, ∑ l, bulk m n u (mir r) (J ∘ mir w) l * F u (mir r) (J ∘ mir w) l = …
  refine Fintype.sum_congr _ _ fun d => (sum_comp_J _).symm.trans ?_
  --> d : Word m  ⊢ ∑ w, bulk m n u (mir r) (J ∘ mir d) (J ∘ w) * F u (mir r) (J ∘ mir d) (J ∘ w) = …
  simp only [bulk_eq, mir_mir, mir_J, J_comp_J]

theorem pillow_eq : pillow m n = ∑ l, ∑ d, ∑ r, ∑ u, block b m n l d r u ^ 2 := by
  einsum [pillow, ev_eq, bulk_eq, mir_mir, mir_J, J_comp_J, sq]

theorem pillow_symm : pillow m n = pillow n m := by rw [pillow, ev_rot]; /-> ⊢ (ev n m fun r d l t => bulk m n t r d l) = pillow n m -/ simp only [bulk_rot (m := m), pillow]

theorem word_lay (A : Wall ι) (d : Word m) (x y) : word (lay A) d x y = ∑ u, line b m x.1 d y.1 u * word A u x.2 y.2 :=
  congrArg (· x d y fun _ => ()) (hprod_vcat (fun _ => b) fun _ i s j _ => A s i j)

/-- The corner `C` after it has swallowed the last tensor of the wall before it. -/
def eatL (A : Wall ι) (C : Matrix ι κ ℝ) : Matrix ι (Fin 6 × κ) ℝ := of fun i y => (A (J y.1) * C) i y.2
/-- The corner `C` after it has swallowed the first tensor of the wall after it. -/
def eatR (C : Matrix κ ι ℝ) (A : Wall ι) : Matrix (Fin 6 × κ) ι ℝ := of fun x j => (C * A (R x.1)) x.2 j

section eat
variable (L : Wall κ) (C : Matrix κ ι ℝ) (A : Wall ι)
theorem eat_eat (x y) : eatL (lay L) (eatR C A) x y = ∑ r, ∑ u, b x.1 (J y.1) r u * (L u * C * A (R r)) x.2 y.2 := by
  einsum [eatL, eatR, lay]

theorem eat_comm : eatR (eatL L C) (lay A) = eatL (lay L) (eatR C A) := by
  ext x y
  --> x : Fin 6 × κ;  y : Fin 6 × ι  ⊢ eatR (eatL L C) (lay A) x y = eatL (lay L) (eatR C A) x y
  rw [eat_eat, ← sum_R]
  --> ⊢ eatR (eatL L C) (lay A) x y = ∑ s, ∑ u, b x.1 (J y.1) (R s) u * (L u * C * A (R (R s))) x.2 y.2
  conv_rhs => enter [2, r]; rw [← sum_J]; enter [2, u]; rw [← R_R x.1, b_turn]
  --> ⊢ eatR (eatL L C) (lay A) x y = ∑ r, ∑ u, b u (R x.1) y.1 r * (L (J u) * C * A (R (R r))) x.2 y.2
  einsum [eatL, eatR, lay, R_R]

/-- The doubled wall, and the corners before and after it. -/
def dbl : Wall (Fin 6 × ι ⊕ ι) := fun s => fromBlocks (lay A s) 0 0 (A s)
def dblL : Matrix κ (Fin 6 × ι ⊕ ι) ℝ := fromCols (eatL L C) (-C)
def dblR : Matrix (Fin 6 × κ ⊕ κ) ι ℝ := fromRows (eatR C A) C
end eat

theorem word_dbl (L : Wall κ) (C₁ : Matrix κ H ℝ) (W : Wall H) (C₂ : Matrix H ι ℝ) (A : Wall ι) (t : Word m) :
    dblL L C₁ * word (dbl W) t * dblR C₂ A = eatL L C₁ * word (lay W) t * eatR C₂ A - C₁ * word W t * C₂ := by
  unfold dbl; /-> ⊢ dblL L C₁ * word (fun s => fromBlocks (lay W s) 0 0 (W s)) t * dblR C₂ A = … -/ simp [word_blocks, dblL, dblR, fromCols_mul_fromBlocks, fromCols_mul_fromRows, sub_eq_add_neg]

section strip
/-- A top and a bottom side, corners included, as vectors for `strip`. -/
def top (T : Word m → Matrix κ ι ℝ) (x : κ × Word m × ι) : ℝ := T x.2.1 x.1 x.2.2
def bot (D : Word m → Matrix ι κ ℝ) (x : κ × Word m × ι) : ℝ := D (J ∘ mir x.2.1) x.2.2 x.1

variable (L : Wall κ) (A : Wall ι)
theorem strip_apply (x y) : strip L A m x y = ∑ l, ∑ r, L (J l) x.1 y.1 * (line b m l x.2.1 r y.2.1 * A (R r) y.2.2 x.2.2) := by
  simp only [strip, Matrix.sum_apply]; /-> ⊢ ∑ x_1, ∑ c, kroneckerMap (fun x1 x2 => x1 * x2) (L (J x_1)) (kroneckerMap (fun x1 x2 => x1 * x2) (slice (rot (line b m)) x_1 c) (A (R c))ᵀ) x y = … -/ rfl

theorem strip_pow : strip L A m ^ n =
    ∑ l : Word n, ∑ r : Word n, word L (J ∘ l) ⊗ₖ (TN.slice (rot (block b m n)) l r ⊗ₖ (word A (mir r))ᵀ) := by
  simp only [← prod_ofFn_const, strip, prod_ofFn_sum, prod_ofFn_kron, word_transpose, mir, Function.comp_def, Fin.rev_rev]
  rfl

theorem ev_strip (T : Word m → Matrix κ ι ℝ) (D : Word m → Matrix ι κ ℝ) :
    (ev m n fun t r d l => (T t * word A r * D d * word L l).trace) = bot D ⬝ᵥ (strip L A m ^ n) *ᵥ top T := by
  einsum [ev_eq, strip_pow, Matrix.sum_apply, top, bot, trace, Matrix.diag]

theorem strip_top (C₁ : Matrix κ H ℝ) (W : Wall H) (C₂ : Matrix H ι ℝ) :
    strip L A m *ᵥ top (fun t => C₁ * word W t * C₂) = top fun t => eatL L C₁ * word (lay W) t * eatR C₂ A := by
  ext; /-> x✝ : κ × Word m × ι  ⊢ (strip L A m *ᵥ top fun t => C₁ * word W t * C₂) x✝ = top (fun t => eatL L C₁ * word (lay W) t * eatR C₂ A) x✝ -/ einsum [strip_apply, top, eatL, eatR, word_lay]
end strip

section four
variable {ι₁ ι₂ ι₃ ι₄ : Type} [Fintype ι₁] [Fintype ι₂] [Fintype ι₃] [Fintype ι₄]
  [DecidableEq ι₁] [DecidableEq ι₂] [DecidableEq ι₃] [DecidableEq ι₄] (A₁ : Wall ι₁) (A₂ : Wall ι₂) (A₃ : Wall ι₃)
  (A₄ : Wall ι₄) (C₁ : Matrix ι₄ ι₁ ℝ) (C₂ : Matrix ι₁ ι₂ ℝ) (C₃ : Matrix ι₂ ι₃ ℝ) (C₄ : Matrix ι₃ ι₄ ℝ)

def Z4 (m n : ℕ) : ℝ := ev m n fun t r d l => (C₁ * word A₁ t * C₂ * word A₂ r * C₃ * word A₃ d * C₄ * word A₄ l).trace

theorem Z4_zero : Z4 A₁ A₂ A₃ A₄ C₁ C₂ C₃ C₄ 0 0 = (C₁ * C₂ * C₃ * C₄).trace := by
  simp [Z4, ev_eq, block_apply, line_zero]

theorem Z4_rot : Z4 A₁ A₂ A₃ A₄ C₁ C₂ C₃ C₄ m n = Z4 A₂ A₃ A₄ A₁ C₂ C₃ C₄ C₁ n m := by
  rw [Z4, ev_rot, Z4]; congr! 5
  --> x✝³ : Word n;  x✝² : Word m;  x✝¹ : Word n;  x✝ : Word m
  --> ⊢ (C₁ * word A₁ x✝ * C₂ * word A₂ x✝³ * C₃ * word A₃ x✝² * C₄ * word A₄ x✝¹).trace = (C₂ * word A₂ x✝³ * C₃ * word A₃ x✝² * C₄ * word A₄ x✝¹ * C₁ * word A₁ x✝).trace
  rw [trace_mul_comm _ (word A₁ _), ← Matrix.mul_assoc, trace_mul_comm _ C₁]; /-> ⊢ … = (C₁ * (word A₁ x✝ * (… * word A₄ x✝¹))).trace -/ simp only [Matrix.mul_assoc]

theorem Z4_strip : Z4 A₁ A₂ A₃ A₄ C₁ C₂ C₃ C₄ m n =
    bot (fun d => C₃ * word A₃ d * C₄) ⬝ᵥ (strip A₄ A₂ m ^ n) *ᵥ top fun t => C₁ * word A₁ t * C₂ := by
  simp only [← ev_strip, Z4, Matrix.mul_assoc]

/-- The top wall absorbs a row. -/
theorem Z4_top : Z4 A₁ A₂ A₃ A₄ C₁ C₂ C₃ C₄ m (n + 1) = Z4 (lay A₁) A₂ A₃ A₄ (eatL A₄ C₁) (eatR C₂ A₂) C₃ C₄ m n := by
  rw [Z4_strip, Z4_strip, pow_succ, ← mulVec_mulVec, strip_top]

theorem Z4_right : Z4 A₁ A₂ A₃ A₄ C₁ C₂ C₃ C₄ (m + 1) n = Z4 A₁ (lay A₂) A₃ A₄ C₁ (eatL A₁ C₂) (eatR C₃ A₃) C₄ m n := by
  rw [Z4_rot, Z4_top, ← Z4_rot]

theorem Z4_bot : Z4 A₁ A₂ A₃ A₄ C₁ C₂ C₃ C₄ m (n + 1) = Z4 A₁ A₂ (lay A₃) A₄ C₁ C₂ (eatL A₂ C₃) (eatR C₄ A₄) m n := by
  rw [Z4_rot, Z4_right, ← Z4_rot]

theorem Z4_left : Z4 A₁ A₂ A₃ A₄ C₁ C₂ C₃ C₄ (m + 1) n = Z4 A₁ A₂ A₃ (lay A₄) (eatR C₁ A₁) C₂ C₃ (eatL A₃ C₄) m n := by
  rw [Z4_rot, Z4_bot, ← Z4_rot]

def Dm (F : ℕ → ℕ → ℝ) (m n : ℕ) : ℝ := F (m + 1) n - F m n
def Dn (F : ℕ → ℕ → ℝ) (m n : ℕ) : ℝ := F m (n + 1) - F m n

theorem Dn_Dm (F) : Dn (Dm F) = Dm (Dn F) := by ext; /-> x✝¹ x✝ : ℕ  ⊢ Dn (Dm F) x✝¹ x✝ = Dm (Dn F) x✝¹ x✝ -/ exact sub_sub_sub_comm ..

theorem Dn_top : Dn (Z4 A₁ A₂ A₃ A₄ C₁ C₂ C₃ C₄) = Z4 (dbl A₁) A₂ A₃ A₄ (dblL A₄ C₁) (dblR C₂ A₂) C₃ C₄ := by
  ext; rw [Dn, Z4_top]; simp only [Z4_strip, ← dotProduct_sub, ← mulVec_sub, word_dbl]; /-> x✝¹ x✝ : ℕ  ⊢ (bot fun d => C₃ * word A₃ d * C₄) ⬝ᵥ strip A₄ A₂ x✝¹ ^ x✝ *ᵥ ((top fun t => eatL A₄ C₁ * word (lay A₁) t * eatR C₂ A₂) - top fun t => C₁ * word A₁ t * C₂) = (bot fun d => C₃ * word A₃ d * C₄) ⬝ᵥ strip A₄ A₂ x✝¹ ^ x✝ *ᵥ top fun t => eatL A₄ C₁ * word (lay A₁) t * eatR C₂ A₂ - C₁ * word A₁ t * C₂ -/ rfl

theorem Dm_right : Dm (Z4 A₁ A₂ A₃ A₄ C₁ C₂ C₃ C₄) = Z4 A₁ (dbl A₂) A₃ A₄ C₁ (dblL A₁ C₂) (dblR C₃ A₃) C₄ := by
  ext; /-> x✝¹ x✝ : ℕ  ⊢ Dm (Z4 A₁ A₂ A₃ A₄ C₁ C₂ C₃ C₄) x✝¹ x✝ = Z4 A₁ (dbl A₂) A₃ A₄ C₁ (dblL A₁ C₂) (dblR C₃ A₃) C₄ x✝¹ x✝ -/ simp only [Dm, Z4_rot A₁, ← Dn_top, Dn]

theorem Dn_bot : Dn (Z4 A₁ A₂ A₃ A₄ C₁ C₂ C₃ C₄) = Z4 A₁ A₂ (dbl A₃) A₄ C₁ C₂ (dblL A₂ C₃) (dblR C₄ A₄) := by
  ext; /-> x✝¹ x✝ : ℕ  ⊢ Dn (Z4 A₁ A₂ A₃ A₄ C₁ C₂ C₃ C₄) x✝¹ x✝ = Z4 A₁ A₂ (dbl A₃) A₄ C₁ C₂ (dblL A₂ C₃) (dblR C₄ A₄) x✝¹ x✝ -/ simp only [Dn, Z4_rot A₁, ← Dm_right, Dm]

theorem Dm_left : Dm (Z4 A₁ A₂ A₃ A₄ C₁ C₂ C₃ C₄) = Z4 A₁ A₂ A₃ (dbl A₄) (dblR C₁ A₁) C₂ C₃ (dblL A₃ C₄) := by
  ext; /-> x✝¹ x✝ : ℕ  ⊢ Dm (Z4 A₁ A₂ A₃ A₄ C₁ C₂ C₃ C₄) x✝¹ x✝ = Z4 A₁ A₂ A₃ (dbl A₄) (dblR C₁ A₁) C₂ C₃ (dblL A₃ C₄) x✝¹ x✝ -/ simp only [Dm, Z4_rot A₁, ← Dn_bot, Dn]
end four

variable (A : Wall ι) (C : Matrix ι ι ℝ)
theorem Z_eq : Z A C = Z4 A A A A C C C C := rfl
theorem cornAX_eq : cornAX A C = eatL A C := rfl
theorem cornXA_eq : cornXA A C = eatR C A := rfl
theorem cornXX_eq : cornXX A C = eatL (lay A) (eatR C A) := rfl
theorem res_eq (t : Word m) : res A C t = dblL A C * word (dbl A) t * dblR C A := (word_dbl ..).symm
theorem Z_symm (m n) : Z A C m n = Z A C n m := Z4_rot ..

/-- The corner between two doubled walls. -/
def dblC : Matrix (Fin 6 × ι ⊕ ι) (Fin 6 × ι ⊕ ι) ℝ := fromBlocks (cornXX A C) (-cornXA A C) (cornAX A C) (-C)

theorem dblL_dblR : dblL (dbl A) (dblR C A) = dblC A C := by
  ext (i | i) (j | j) <;> simp [dblL, dblR, dblC, dbl, cornXX_eq, cornXA_eq, cornAX_eq, eatL, fromBlocks_mul_fromRows]

theorem dblR_dblL : dblR (dblL A C) (dbl A) = dblC A C := by
  rw [dblC, cornXX_eq, ← eat_comm]
  --> ⊢ dblR (dblL A C) (dbl A) = fromBlocks (eatR (eatL A C) (lay A)) (-cornXA A C) (cornAX A C) (-C)
  ext (i | i) (j | j) <;> simp [dblL, dblR, dbl, cornXA_eq, cornAX_eq, eatR, fromCols_mul_fromBlocks]

theorem Dn2_Z : Dn (Dn (Z A C)) m n = ev m n fun t r d l => (res A C t * word A r * res A C d * word A l).trace := by
  rw [Z_eq, Dn_top, Dn_bot]; /-> ⊢ Z4 (dbl A) A (dbl A) A (dblL A C) (dblR C A) (dblL A C) (dblR C A) m n = … -/ simp only [Z4, res_eq, Matrix.mul_assoc]

theorem DmDn2_Z : Dm (Dn (Dn (Z A C))) = Z4 (dbl A) (dbl A) (dbl A) A (dblL A C) (dblC A C) (dblC A C) (dblR C A) := by
  rw [Z_eq, Dn_top, Dn_bot, Dm_right, dblL_dblR, dblR_dblL]

theorem Dm2Dn2_Z : Dm (Dm (Dn (Dn (Z A C)))) = Z (dbl A) (dblC A C) := by
  rw [DmDn2_Z, Dm_left, dblL_dblR, dblR_dblL, Z_eq]

end
end FL
end

section -- Side.Defs
/-! What the sketches measure (owner: lead). Float versions: py/side/ops.py. -/
namespace Side
open Matrix TN FL
noncomputable section
variable {ι σ m n : Type} [Fintype ι] [DecidableEq ι] [Fintype σ] [Fintype m] [Fintype n]

abbrev V (ι : Type) := Fin 6 × ι ⊕ ι
abbrev Sq (m : Type) := Matrix m m ℝ

def cj (T : Matrix m n ℝ) (G : Sq n) : Sq m := T * G * Tᵀ
def push (W : σ → Matrix m n ℝ) (G : Sq n) : Sq m := ∑ s, cj (W s) G
def dg (w : ι → ℝ) : Sq ι := diagonal fun i => w i ^ 2

/-- The seven blocks of a vector. The last one belongs to the plain wall. -/
def blk (k : ℕ) : Matrix ι (V ι) ℝ :=
  (1 : Sq (V ι)).submatrix (fun i => if h : k < 6 then .inl (⟨k, h⟩, i) else .inr i) id

/-- `D` is arbitrary. -/
structure Sys (ι : Type) where
  A : Wall ι
  C : Sq ι
  D : Sq ι
  e : ι → ℝ

namespace Sys
variable (S : Sys ι)
structure Symm : Prop where
  e i : S.e i * S.e i = 1
  A s i j : S.A s j i * S.e j = S.e i * S.A (R s) i j
  C i j : S.C j i * S.e j = S.e i * S.C i j

def Om : Sq (V ι) := fromBlocks (of fun x y => if (J x.1, x.2) = y then S.e x.2 else 0) 0 0 (-diagonal S.e)
def K : Sq (V ι) := dblC S.A S.C
def L : Matrix ι (V ι) ℝ := dblL S.A S.C
def D' : Sq ι := diagonal S.e * S.Dᵀ * diagonal S.e
def Lh : Matrix ι (V ι) ℝ := S.D * S.L
def Rh : Matrix (V ι) ι ℝ := dblR S.C S.A * S.D'
def Y : Matrix ι (V ι) ℝ := S.D * fromCols (cornAX S.A S.C) 0
def Q : Sq (V ι) := 1 - S.Rh * S.Y
def DD : Sq (V ι) := S.K - S.Rh * S.C * S.Lh
def E (s : Fin 6) : Matrix ι (V ι) ℝ := S.Lh * dbl S.A s - S.A s * S.Lh

def atom (k : ℕ) : Matrix ι (V ι) ℝ :=
  if k = 0 then S.Lh else if k = 1 then S.C * S.Lh else if k = 2 then S.L else if k = 3 then S.Y
  else if k < 11 then blk (ι := ι) (k - 4) * S.Q else if k < 18 then blk (k - 11) else if k < 24 then S.E (Fin.ofNat 6 k)
  else if k = 24 then S.Lh * S.DD else blk (ι := ι) (k - 25) * S.DD

def sink (w : ℕ → ι → ℝ) : Sq (V ι) := ∑ k ∈ .range 32, cj (S.atom k)ᵀ (dg (w k))
def source (w : ℕ → ι → ℝ) : Sq (V ι) := cj S.Om (S.sink w)
def walk (k : ℕ) : Sq (V ι) → Sq (V ι) := (push (dbl S.A))^[k]

def Kw (P : ι → ℝ) : Sq (V ι) := S.K - S.Rh * (S.C - diagonal P * S.C * diagonal P) * S.Lh
end Sys

/-- Bounds are stored as logarithms. From `2 ^ 31` on there is no claim. -/
def val (t : ℕ) : ℝ := Real.exp ((t - 1073741824) / 65536)

end
end Side
end

section -- Dec.Symm
/-! The decoder of py/dec/load.py gives a mirror-symmetric system, whatever the data. -/
namespace Dec
noncomputable section

def neg (w t : ℕ) : ℕ :=
  (if t = 0 then max (w / 1024 % 18014398509481984) 1 else 18014398509481984 - max (w / 1024 % 18014398509481984) 1) * 1024 + w % 1024
def mirror (s : ℕ) : ℕ := min (s + s % 2 * 2 - 1) 5
def letter (s i j : ℕ) : ℕ := if j < i then s else if i < j then mirror s else min s (mirror s)
def sign (t : ℕ) : ℝ := if t = 0 then 1 else -1
def fl (two : ℕ → ℝ) (w : ℕ) : ℝ := ((w / 1024 % 18014398509481984 : ℕ) - 9007199254740992) * two (w / 2 % 512 + 256)
def entry (two : ℕ → ℝ) (w v t : ℕ) : ℝ := fl two (neg w t) + if neg w t % 2 = 0 then 0 else fl two (neg v t)

theorem fl_neg (two w t) : fl two (neg w t) = sign t * fl two (neg w 0) := by
  by_cases h : t = 0
  --> h : t = 0
  · rw [sign, if_pos h, h, one_mul]
  --> h : ¬t = 0
  have : neg w t / 1024 % 18014398509481984 + neg w 0 / 1024 % 18014398509481984 = 18014398509481984 ∧
      neg w t / 2 % 512 = neg w 0 / 2 % 512 := by
    rw [neg, neg, if_neg h, if_pos rfl]; /-> ⊢ ((18014398509481984 - max (w / 1024 % 18014398509481984) 1) * 1024 + w % 1024) / 1024 % 18014398509481984 + (max (w / 1024 % 18014398509481984) 1 * 1024 + w % 1024) / 1024 % 18014398509481984 = 18014398509481984 ∧ ((18014398509481984 - max (w / 1024 % 18014398509481984) 1) * 1024 + w % 1024) / 2 % 512 = (max (w / 1024 % 18014398509481984) 1 * 1024 + w % 1024) / 2 % 512 -/ omega
  rw [fl, fl, sign, if_neg h, this.2, ← mul_assoc]
  --> ⊢ (↑(neg w t / 1024 % 18014398509481984) - 9007199254740992) * two (neg w 0 / 2 % 512 + 256) = -1 * (↑(neg w 0 / 1024 % 18014398509481984) - 9007199254740992) * two (neg w 0 / 2 % 512 + 256)
  have := congrArg (Nat.cast (R := ℝ)) this.1
  --> this : ↑(neg w t / 1024 % 18014398509481984 + neg w 0 / 1024 % 18014398509481984) = ↑18014398509481984
  rw [Nat.cast_add, Nat.cast_ofNat] at this
  --> this : ↑(neg w t / 1024 % 18014398509481984) + ↑(neg w 0 / 1024 % 18014398509481984) = 18014398509481984
  exact congrArg (· * _) (by linear_combination this)

theorem entry_neg (two w v t) : entry two w v t = sign t * entry two w v 0 := by
  have : neg w t % 2 = neg w 0 % 2 := by unfold neg; /-> ⊢ ((if t = 0 then max (w / 1024 % 18014398509481984) 1 else 18014398509481984 - max (w / 1024 % 18014398509481984) 1) * 1024 + w % 1024) % 2 = ((if 0 = 0 then max (w / 1024 % 18014398509481984) 1 else 18014398509481984 - max (w / 1024 % 18014398509481984) 1) * 1024 + w % 1024) % 2 -/ omega
  rw [entry, entry, this, fl_neg two w t, fl_neg two v t, mul_add, mul_ite, mul_zero]

theorem letter_swap (s : Fin 6) (i j) : letter (FL.R s) i j = letter s j i := by
  have := (by decide : ∀ s : Fin 6, mirror s = FL.R s ∧ mirror (FL.R s) = s) s
  --> this : mirror ↑s = ↑(FL.R s) ∧ mirror ↑(FL.R s) = ↑s
  simp only [letter, this]; /-> ⊢ (if j < i then ↑(FL.R s) else if i < j then ↑s else min ↑(FL.R s) ↑s) = if i < j then ↑s else if j < i then ↑(FL.R s) else min ↑s ↑(FL.R s) -/ split_ifs <;> omega

theorem symm {n} {S : Side.Sys (Fin n)} (two : ℕ → ℝ) (t : ℕ → ℕ) (a c : ℕ → ℕ → ℕ → ℕ)
    (hA : ∀ s i j, S.A s i j = entry two (a (letter s i j) (max i j) (min i j)) (a (letter s i j) (max i j) (min i j)) (t i))
    (hC : ∀ i j, S.C i j = entry two (c 0 (max i j) (min i j)) (c 1 (max i j) (min i j)) (t i))
    (he : ∀ i, S.e i = sign (t i)) : S.Symm where
  e i := by rw [he, sign]; /-> ⊢ ((if t ↑i = 0 then 1 else -1) * if t ↑i = 0 then 1 else -1) = 1 -/ split <;> ring
  A s i j := by rw [hA, hA, he, he, entry_neg _ _ _ (t i), entry_neg _ _ _ (t j), letter_swap, max_comm, min_comm]; unfold sign; /-> ⊢ ((if t ↑j = 0 then 1 else -1) * entry two (a (letter ↑s ↑j ↑i) (max ↑i ↑j) (min ↑i ↑j)) (a (letter ↑s ↑j ↑i) (max ↑i ↑j) (min ↑i ↑j)) 0 * if t ↑j = 0 then 1 else -1) = (if t ↑i = 0 then 1 else -1) * ((if t ↑i = 0 then 1 else -1) * entry two (a (letter ↑s ↑j ↑i) (max ↑i ↑j) (min ↑i ↑j)) (a (letter ↑s ↑j ↑i) (max ↑i ↑j) (min ↑i ↑j)) 0) -/ split_ifs <;> ring
  C i j := by rw [hC, hC, he, he, entry_neg _ _ _ (t i), entry_neg _ _ _ (t j), max_comm, min_comm]; unfold sign; /-> ⊢ ((if t ↑j = 0 then 1 else -1) * entry two (c 0 (max ↑i ↑j) (min ↑i ↑j)) (c 1 (max ↑i ↑j) (min ↑i ↑j)) 0 * if t ↑j = 0 then 1 else -1) = (if t ↑i = 0 then 1 else -1) * ((if t ↑i = 0 then 1 else -1) * entry two (c 0 (max ↑i ↑j) (min ↑i ↑j)) (c 1 (max ↑i ↑j) (min ↑i ↑j)) 0) -/ split_ifs <;> ring

end
end Dec
end

section -- Small.Twist
/-! The four twists of the flux-zero channel bound rings, and after a gauge the box of a lifted row. -/
namespace Small
open TN Clo Matrix Finset
open scoped Kronecker
noncomputable section
variable {H V : Type} [Chg H] [Chg V] [Fintype H] [Fintype V] [DecidableEq H] [DecidableEq V] {n : ℕ} {o w : ZMod 4}
  {B : Ten H V H V} {g h : Matrix H H ℝ} {c K d D e t : ℝ}

variable (H) in
def pin : Matrix (H × H) (H × H) ℝ := diagonal fun p => if cg p.1 = cg p.2 then 1 else 0
def ch0 {D R U : Type} [Fintype D] [Fintype U] (B : Ten H D R U) : Matrix (H × H) (R × R) ℝ := pin H * chan B
def chw (w : ZMod 4) (B : Ten H V H V) : Matrix (H × H) (H × H) ℂ :=
  cx (pin H) * ∑ d, ∑ u, chi (w * cg d) • cx (TN.slice B d u ⊗ₖ TN.slice B d u)

theorem Deg.pin {g : Matrix H V ℝ} (h : Deg g o) : pin H * g ⊗ₖ g = g ⊗ₖ g * pin V := by
  ext i j
  --> i : H × H;  j : V × V  ⊢ (Small.pin H * …) i j = (… * Small.pin V) i j
  simp only [Small.pin, diagonal_mul, mul_diagonal, kroneckerMap_apply]
  --> ⊢ (if cg i.1 = cg i.2 then 1 else 0) * (g i.1 j.1 * g i.2 j.2) = g i.1 j.1 * g i.2 j.2 * if cg j.1 = cg j.2 then 1 else 0
  by_cases a : g i.1 j.1 * g i.2 j.2 = 0
  --> a : g i.1 j.1 * g i.2 j.2 = 0
  · simp [a]
  --> a : ¬g i.1 j.1 * g i.2 j.2 = 0
  · simp [← h _ _ (left_ne_zero_of_mul a), ← h _ _ (right_ne_zero_of_mul a)]

theorem pin_idem : IsIdempotentElem (pin H) := by simp +contextual [IsIdempotentElem, pin]

theorem Cons.pin {D U : Type} [Fintype D] [Fintype U] [Chg D] [Chg U] {B : Ten H D V U} (h : Cons B o) :
    ch0 B = chan B * pin V := by simp only [ch0, chan_eq_sum, Matrix.mul_sum, Matrix.sum_mul, (cons_iff.1 h _ _).pin]

theorem chw_zero : chw 0 B = cx (ch0 B) := by simp [chw, ch0, chan_eq_sum]

theorem chw_apply (l r) : chw w B l r =
    ∑ d, chi (w * cg d) * (∑ u, (if cg l.1 = cg l.2 then 1 else 0) * B l.1 d r.1 u * B l.2 d r.2 u : ℝ) := by
  simp only [chw, Finset.mul_sum, Matrix.mul_smul, ← map_mul, Matrix.sum_apply, Matrix.smul_apply, cx_apply, pin, diagonal_mul]
  --> ⊢ ∑ x, ∑ x_1, chi (w * cg x) • ↑((if cg l.1 = cg l.2 then 1 else 0) * kroneckerMap (fun x1 x2 => x1 * x2) (TN.slice B x x_1) (TN.slice B x x_1) l r) = …
  einsum [Complex.ofReal_sum, Complex.ofReal_mul]

theorem dom_chw (w) (B : Ten H V H V) : Dom (chw w B) (ch0 B) := by
  have : pin H = ∑ F, sec F ⊗ₖ sec F := by
    simp only [sec, diagonal_kronecker_diagonal]; ext; /-> i✝ j✝ : H × H  ⊢ pin H i✝ j✝ = (∑ F, diagonal fun mn => (if cg mn.1 = F then 1 else 0) * if cg mn.2 = F then 1 else 0) i✝ j✝ -/ simp [pin, Matrix.sum_apply, diagonal_apply]
  rw [chw, ch0, chan_eq_sum, this, map_sum]
  --> ⊢ Dom ((∑ x, cx (kroneckerMap (fun x1 x2 => x1 * x2) (sec x) (sec x))) * ∑ d, ∑ u, chi (w * cg d) • cx (kroneckerMap (fun x1 x2 => x1 * x2) (TN.slice B d u) (TN.slice B d u))) ((∑ F, kroneckerMap (fun x1 x2 => x1 * x2) (sec F) (sec F)) * ∑ d, ∑ u, kroneckerMap (fun x1 x2 => x1 * x2) (TN.slice B d u) (TN.slice B d u))
  exact .mul (.sum fun _ => .kron _) (.sum fun _ => .sum fun _ => .base norm_chi _)

theorem chw_hpow (h : Cons B o) (hn : 0 < n) : chw w (hpow B n) = chw w B ^ n := by
  rw [chw, chw, Commute.mul_pow (.sum_right _ _ _ fun d _ => .sum_right _ _ _ fun u _ =>
    .smul_right (.map (cons_iff.1 h d u).pin cx) _), ← map_pow, pin_idem.pow_eq hn.ne', ← prod_ofFn_const]
  --> ⊢ cx (pin H) * ∑ d, ∑ u, chi (w * cg d) • cx (kroneckerMap (fun x1 x2 => x1 * x2) (TN.slice (hpow B n) d u) (TN.slice (hpow B n) d u)) = cx (pin H) * (List.ofFn fun x => ∑ i, ∑ i_1, chi (w * cg i) • cx (kroneckerMap (fun x1 x2 => x1 * x2) (TN.slice B i i_1) (TN.slice B i i_1))).prod
  simp only [prod_ofFn_sum, slice_hprod, cg_pi]
  --> ⊢ cx (pin H) * ∑ d, ∑ u, chi (w * ∑ i, cg (d i)) • cx (kroneckerMap (fun x1 x2 => x1 * x2) (List.ofFn fun i => TN.slice B (d i) (u i)).prod (List.ofFn fun i => TN.slice B (d i) (u i)).prod) = cx (pin H) * ∑ x, ∑ d, (List.ofFn fun i => chi (w * cg (x i)) • cx (kroneckerMap (fun x1 x2 => x1 * x2) (TN.slice B (x i) (d i)) (TN.slice B (x i) (d i)))).prod
  congr! 3 with d - u -
  --> d u : Fin n → V
  --> ⊢ … = (List.ofFn fun i => chi (w * cg (d i)) • cx (kroneckerMap (fun x1 x2 => x1 * x2) (TN.slice B (d i) (u i)) (TN.slice B (d i) (u i)))).prod
  clear hn
  induction n with
  --> d u : Fin 0 → V
  | zero => simp
  --> ih : ∀ (d u : Fin n → V), chi (w * ∑ i, cg (d i)) • cx (kroneckerMap (fun x1 x2 => x1 * x2) (List.ofFn fun i => TN.slice B (d i) (u i)).prod (List.ofFn fun i => TN.slice B (d i) (u i)).prod) = (List.ofFn fun i => chi (w * cg (d i)) • cx (kroneckerMap (fun x1 x2 => x1 * x2) (TN.slice B (d i) (u i)) (TN.slice B (d i) (u i)))).prod
  --> d u : Fin (n + 1) → V
  | succ n ih => simp only [List.ofFn_succ, List.prod_cons, ← ih, Fin.sum_univ_succ, mul_add, chi_add, mul_kronecker_mul,
      map_mul, smul_mul_smul_comm]

theorem chw_conjH (a : Deg g 0) : chw w (conjH g B h) = cx (g ⊗ₖ g) * chw w B * cx (h ⊗ₖ h) := by
  simp only [chw, slice_conjH, mul_kronecker_mul, Finset.mul_sum, Finset.sum_mul, Matrix.mul_smul, Matrix.smul_mul, ← map_mul cx,
    ← mul_assoc, a.pin]

theorem parseval (f : V → ℝ) :
    ∑ w, ‖∑ i, chi (w * cg i) * f i‖ ^ 2 = ∑ i, ∑ j, 4 * (if cg i = cg j then 1 else 0) * f i * f j := by
  refine Complex.ofReal_injective (.trans (b := ∑ i, ∑ j, (if cg i = cg j then 4 else 0 : ℂ) * f i * f j) ?_ (by simp [apply_ite Complex.ofReal]))
  --> ⊢ ↑(∑ w, ‖∑ i, chi (w * cg i) * ↑(f i)‖ ^ 2) = ∑ i, ∑ j, (if cg i = cg j then 4 else 0) * ↑(f i) * ↑(f j)
  push_cast
  --> ⊢ ∑ x, ↑‖∑ i, chi (x * cg i) * ↑(f i)‖ ^ 2 = ∑ i, ∑ j, (if cg i = cg j then 4 else 0) * ↑(f i) * ↑(f j)
  einsum [← sum_chi, ← Complex.conj_mul', map_sum, map_mul, conj_chi, Complex.conj_ofReal]

theorem sum_rotate {α β M : Type} [Fintype α] [Fintype β] [AddCommMonoid M] (f : ZMod 4 → α → β → M) :
    ∑ z, ∑ i, ∑ j, f z i j = ∑ i, ∑ j, ∑ z, f z i j := sum_comm_cycle.symm

theorem box_lift : hs2 (chan (lift B)) = ∑ w, chs2 (chw w B) := by
  simp only [chs2_eq, chw_apply, sum_rotate, parseval]
  --> ⊢ hs2 (chan (lift B)) = ∑ x, ∑ x_1, ∑ i, ∑ j, ((4 * if cg i = cg j then 1 else 0) * ∑ u, (if cg x.1 = cg x.2 then 1 else 0) * B x.1 i x_1.1 u * B x.2 i x_1.2 u) * ∑ u, (if cg x.1 = cg x.2 then 1 else 0) * B x.1 j x_1.1 u * B x.2 j x_1.2 u
  ein_nf [hs2, chan, lift, sq, add_right_inj, neg_inj]
  have k {f : ZMod 4 → ℝ} {c} (h : ∀ x, 4 * f x = c) : ∑ x, f x = c :=
    mul_left_cancel₀ four_ne_zero (by simp [Finset.mul_sum, h])
  refine k fun x => ?_
  --> x : ZMod 4  ⊢ (long)
  simp only [Finset.mul_sum]
  congr! 4; rw [sum_comm_cycle]; congr! 4; /-> x✝⁷ : H;  a✝⁷ : x✝⁷ ∈ univ;  x✝⁶ : H;  a✝⁶ : x✝⁶ ∈ univ;  x✝⁵ : H;  a✝⁵ : x✝⁵ ∈ univ;  x✝⁴ : H;  a✝⁴ : x✝⁴ ∈ univ;  x✝³ : V;  a✝³ : x✝³ ∈ univ;  x✝² : V;  a✝² : x✝² ∈ univ;  x✝¹ : V;  a✝¹ : x✝¹ ∈ univ;  x✝ : V;  a✝ : x✝ ∈ univ  ⊢ (long) -/ split_ifs <;> ring1

theorem ring_parseval : ∑ z, chs2 (sec 0 * tw z B) = ∑ w, (chw w B).trace.re := by
  have k (Q) := sum_chi Q 0
  --> k : ∀ (Q : ZMod 4), ∑ z, chi (-(z * 0)) * chi (z * Q) = if Q = 0 then 4 else 0
  simp only [mul_zero, neg_zero, chi_zero, one_mul] at k
  --> k : ∀ (Q : ZMod 4), ∑ x, chi (x * Q) = if Q = 0 then 4 else 0
  simp only [chs2_eq, sec, diagonal_mul, norm_mul, mul_pow, ← Complex.re_sum, trace, Matrix.diag, chw_apply,
    sum_rotate]
  --> ⊢ ∑ i, ∑ j, ∑ z, ‖if cg i = 0 then 1 else 0‖ ^ 2 * ‖tw z B i j‖ ^ 2 = (∑ i, ∑ j, ∑ z, chi (z * cg j) * ↑(∑ u, (if cg i.1 = cg i.2 then 1 else 0) * B i.1 j i.1 u * B i.2 j i.2 u)).re
  simp only [← Finset.mul_sum, ← Finset.sum_mul, tw, of_apply, parseval, k]
  --> ⊢ ∑ x, ‖if cg x = 0 then 1 else 0‖ ^ 2 * ∑ i, ∑ i_1, ∑ j, (4 * if cg i_1 = cg j then 1 else 0) * B i_1 x i_1 i * B j x j i = (∑ x, ∑ x_1, (if cg x_1 = 0 then 4 else 0) * ↑(∑ u, (if cg x.1 = cg x.2 then 1 else 0) * B x.1 x_1 x.1 u * B x.2 x_1 x.2 u)).re
  have a (d : V) : ‖(if cg d = 0 then 1 else 0 : ℂ)‖ ^ 2 = (if cg d = 0 then 1 else 0) ∧
    (if cg d = 0 then 4 else 0 : ℂ).re = 4 * if cg d = 0 then 1 else 0 := by split_ifs <;> simp
  einsum [Complex.re_sum, Complex.re_mul_ofReal, a]

theorem sum_twists {f : ZMod 4 → ℝ} (a : f 0 ≤ c) (b : ∀ w ≠ 0, f w ≤ d) : ∑ w, f w ≤ c + 3 * d := by
  grw [← add_sum_erase _ _ (mem_univ 0), a, sum_le_sum fun w h => b w (ne_of_mem_erase h), sum_const]; /-> ⊢ c + #(univ.erase 0) • d ≤ c + 3 * d -/ simp

theorem _root_.Clo.Spl.trace (G : Spl g c K d) (hn : 2 ≤ n) : (g ^ n).trace ≤ c ^ n * (1 + d ^ n) := by
  obtain ⟨lam, Y, y, l0, l1, a, v, u, S, -⟩ := G
  --> lam : ℝ;  Y : Matrix H H ℝ;  y : ℝ;  l0 : 0 < lam;  l1 : lam ≤ c;  a : hs Y ≤ d;  v u : H → ℝ
  --> S : Split g lam v u Y y
  have d0 := (hs_nonneg Y).trans a
  --> d0 : 0 ≤ d
  have t := trace_pow_of_eigen S.ne S.right d0 (le_add_of_nonneg_of_le (sq_nonneg y) ((hs_le_iff d0).1 a)) hn
  --> t : |(Y ^ n).trace - y ^ n| ≤ d ^ n
  grw [(S.pow n).trace, ← l1, ← le_of_abs_le t]; /-> ⊢ lam ^ n * (1 - y ^ n + (Y ^ n).trace) ≤ lam ^ n * (1 + ((Y ^ n).trace - y ^ n)) -/ linr []

theorem chs2_pow_le {M : Matrix H H ℂ} (h : chs2 M ≤ D) (hn : 1 ≤ n) : chs2 (M ^ n) ≤ D ^ n := by
  induction n, hn using Nat.le_induction with
  --> ⊢ chs2 (M ^ 1) ≤ D ^ 1
  | base => simpa
  --> j : ℕ;  hmn✝ : 1 ≤ j;  ih : chs2 (M ^ j) ≤ D ^ j  ⊢ chs2 (M ^ (j + 1)) ≤ D ^ (j + 1)
  | succ j _ ih => exact (chs2_mul_le _ _).trans (mul_le_mul ih h (chs2_nonneg _) ((chs2_nonneg _).trans ih))

theorem ring_le (h : Cons B o) (G : Spl (ch0 B) c K d) (hn : 2 ≤ n) :
    ∑ z, chs2 (sec 0 * tw z (hpow B n)) ≤ 4 * (c ^ n * (1 + d ^ n)) := by
  simp only [ring_parseval, chw_hpow h (two_pos.trans_le hn)]
  --> ⊢ ∑ x, (chw x B ^ n).trace.re ≤ 4 * (c ^ n * (1 + d ^ n))
  grw [sum_le_sum fun w _ => ((dom_chw w B).pow n).all.2.1.trans (G.trace hn)]; /-> ⊢ ∑ i, c ^ n * (1 + d ^ n) ≤ 4 * (c ^ n * (1 + d ^ n)) -/ simp

theorem ring_le' (h : Cons B o) (G : Spl (ch0 B) c K d) (D0 : 0 ≤ D) (hD : ∀ w ≠ 0, chs2 (chw w B) ≤ D ^ 2) (hn : 2 ≤ n) :
    ∑ z, chs2 (sec 0 * tw z (hpow B n)) ≤ c ^ n * (1 + d ^ n) + 3 * D ^ n := by
  simp only [ring_parseval, chw_hpow h (two_pos.trans_le hn)]
  --> ⊢ ∑ x, (chw x B ^ n).trace.re ≤ c ^ n * (1 + d ^ n) + 3 * D ^ n
  refine sum_twists (by rw [chw_zero, ← map_pow, trace_cx]; exact G.trace hn) fun w a => ?_
  --> w : ZMod 4;  a : w ≠ 0  ⊢ (chw w B ^ n).trace.re ≤ D ^ n
  obtain ⟨_, μ, -, -, t⟩ := exists_spec (chw w B)
  --> μ : Fin w✝ → ℂ
  --> t : ∀ j ≥ 1, (chw w B ^ j).trace = ∑ i, μ i ^ j ∧ ∑ i, ‖μ i ^ j‖ ^ 2 ≤ chs2 (chw w B ^ j)
  have b := (t 1 le_rfl).2.trans (chs2_pow_le (hD w a) le_rfl)
  --> b : ∑ i, ‖μ i ^ 1‖ ^ 2 ≤ (D ^ 2) ^ 1
  simp only [pow_one] at b
  --> b : ∑ x, ‖μ x‖ ^ 2 ≤ D ^ 2
  obtain ⟨n, rfl⟩ := Nat.exists_eq_add_of_le' hn
  --> hn : 2 ≤ n + 2  ⊢ (chw w B ^ (n + 2)).trace.re ≤ D ^ (n + 2)
  grw [Complex.re_le_norm, pow_add D, ← b, (t _ (by omega)).1, ← norm_sum_pow_le (fun _ => norm_one)
    fun i k => le_of_sq_le_sq (b.trans' (single_le_sum (fun i _ => sq_nonneg ‖μ i‖) k)) D0]
  --> ⊢ ‖∑ i, μ i ^ (n + 2)‖ ≤ ‖∑ i, 1 * μ i ^ (n + 2)‖
  simp only [one_mul, le_rfl]

theorem chs2_conj (a : gᵀ = g) (b : hᵀ = h) (M : Matrix H H ℂ) :
    2 * chs2 (cx g * M * cx h) ≤ chs2 (cx (g * g) * M) + chs2 (M * cx (h * h)) := by
  have k (X Y : Matrix H H ℂ) : 2 * (Xᴴ * Y).trace.re ≤ chs2 X + chs2 Y := by
    have a := chs2_nonneg (X - Y)
    --> a : 0 ≤ chs2 (X - Y)
    have b := congrArg Complex.re (trace_conjTranspose (Xᴴ * Y))
    --> b : (Xᴴ * Y)ᴴ.trace.re = (star (Xᴴ * Y).trace).re
    simp [chs2, sub_mul, mul_sub] at a b ⊢; /-> a : (Xᴴ * Y).trace.re ≤ (Xᴴ * X).trace.re - (Yᴴ * X).trace.re + (Yᴴ * Y).trace.re;  b : (Yᴴ * X).trace.re = (Xᴴ * Y).trace.re  ⊢ 2 * (Xᴴ * Y).trace.re ≤ (Xᴴ * X).trace.re + (Yᴴ * Y).trace.re -/ linr [a, b]
  grw [← k, chs2]
  --> ⊢ 2 * ((cx g * M * cx h)ᴴ * (cx g * M * cx h)).trace.re ≤ 2 * ((cx (g * g) * M)ᴴ * (M * cx (h * h))).trace.re
  simp only [conjTranspose_mul, map_mul, star_cx, a, b, mul_assoc]
  --> ⊢ 2 * (cx h * (Mᴴ * (cx g * (cx g * (M * cx h))))).trace.re ≤ 2 * (Mᴴ * (cx g * (cx g * (M * (cx h * cx h))))).trace.re
  rw [trace_mul_comm]; /-> ⊢ 2 * (Mᴴ * (cx g * (cx g * (M * cx h))) * cx h).trace.re ≤ … -/ simp only [mul_assoc, le_rfl]

theorem exists_box (hB : Cons B o) (G : Spl (ch0 B) c K d) (hD : ∀ w ≠ 0, chs2 (chw w B) ≤ D) (a b : ℕ) (a1 : 1 ≤ a)
    (b1 : 1 ≤ b) (d1 : d < 1) (e0 : 0 < e) (e1 : e ≤ 1) (ht : e * K < t) : ∃ g h : Matrix H H ℝ, h * g = 1 ∧ Deg g 0 ∧
      hs2 (chan (lift (hpow (conjH g B h) (a + b)))) ≤ (c ^ (a + b) * ((1 + d ^ (a + b)) * (1 + t) + d ^ (a + b) / e)) ^ 2 +
        3 * ((c ^ a * ((1 + d ^ a) * (K + t) + d ^ a / e)) ^ 2 * D ^ b) := by
  obtain ⟨lam, Y, y, l0, l1, hY, v, u, S, hK⟩ := G
  --> lam : ℝ;  Y : Matrix (H × H) (H × H) ℝ;  y : ℝ;  l0 : 0 < lam;  l1 : lam ≤ c;  hY : hs Y ≤ d
  --> v u : H × H → ℝ;  S : Split (ch0 B) lam v u Y y;  hK : vn v * vn u ≤ K
  have K0 := zero_lt_one.trans_le (S.one_le.trans hK)
  --> K0 : 0 < K
  obtain ⟨X, U, S, p, q, hX, hU⟩ := psd_split (dom_chw 0 B) S l0 (hY.trans_lt d1) hK
  --> X U : Matrix H H ℝ;  S : Split (ch0 B) lam (flat X) (flat U) Y y;  p : X.PosSemidef;  q : U.PosSemidef
  --> hX : hs2 X ≤ K;  hU : hs2 U ≤ K
  replace hX : hs X ≤ √K := Real.sqrt_le_sqrt hX
  replace hU : hs U ≤ √K := Real.sqrt_le_sqrt hU
  have K2 := Real.mul_self_sqrt K0.le
  --> K2 : √K * √K = K
  obtain ⟨r, r0, hr⟩ : ∃ c, 0 ≤ c ∧ c ^ 4 = e⁻¹ := ⟨_, by positivity, Real.rpow_inv_natCast_pow (by positivity) (by decide)⟩
  obtain ⟨g, h, i, m, ⟨g1, g2, g3, g4⟩, h1, h2, h3, h4⟩ := balance (t := t / √K) p q
    (by rw [← S.transpose.dot, ← ip_eq_dot, ip_eq_trace, show Uᵀ = U from q.1]) hX hU e0 e1 r0 hr
    (by rwa [lt_div_iff₀ (by positivity), mul_assoc, K2])
  --> g h : Matrix H H ℝ;  i : g * h = 1;  m : ∀ (P : Matrix H H ℝ), Commute P X → Commute P U → Commute P g
  --> g1 : gᵀ = g;  g2 : OpLe g r;  g3 : hs (g * X * g) ≤ √(1 + √K * (t / √K))
  --> g4 : hs (g * g * X * (g * g)) ≤ √K + t / √K;  h1 : hᵀ = h;  h2 : OpLe h r
  --> h3 : hs (h * U * h) ≤ √(1 + √K * (t / √K));  h4 : hs (h * h * U * (h * h)) ≤ √K + t / √K
  rw [mul_eq_one_comm] at i
  --> i : h * g = 1
  have k {X : Matrix H H ℝ} {v} (e : pin H *ᵥ v = lam • flat X) : Deg X 0 := fun i j a => by_contra fun b =>
    by simpa [pin, mulVec_diagonal, flat, a, l0.ne', add_zero (cg i) ▸ b] using congrFun e (i, j)
  replace m : Deg g 0 := deg_iff.2 fun F => (add_zero F).symm ▸ m _ ((k ((mulVec_mulVec ..).trans S.mulVec)).comm F)
    ((k (v := flat U ᵥ* chan B) (by rw [← S.vecMul, hB.pin, ← vecMul_vecMul, ← vecMul_transpose, pin, diagonal_transpose])).comm F)
  replace k {g h : Matrix H H ℝ} {r s x n} (a : OpLe g r) (b : OpLe h s) (n1 : 1 ≤ n) (k : r * r * (s * s) = e⁻¹)
      (hx : hs (g * X * gᵀ) * hs (hᵀ * U * h) ≤ x) : hs (g ⊗ₖ g * ch0 B ^ n * h ⊗ₖ h) ≤ c ^ n * ((1 + d ^ n) * x + d ^ n / e) := by
    have d0 := (hs_nonneg Y).trans hY
    --> d0 : 0 ≤ d
    rw [(S.pow n).eq, Matrix.mul_smul, Matrix.smul_mul, mul_add, add_mul, Matrix.mul_smul, Matrix.smul_mul, mul_vecMulVec,
      vecMulVec_mul, ← mulVec_transpose, ← kroneckerMap_transpose, kron_mulVec_flat, kron_mulVec_flat]
    --> ⊢ hs (lam ^ n • ((1 - y ^ n) • vecMulVec (flat (g * X * gᵀ)) (flat (hᵀ * U * hᵀᵀ)) + … * Y ^ n * …)) ≤ …
    grw [hs_smul, abs_pow, abs_of_pos l0, l1]
    --> ⊢ c ^ n * hs … ≤ …
    have := l0.trans_le l1
    --> this : 0 < c
    grw [hs_add_le, hs_smul, abs_sub, (S.pow n).abs_y, (a.kron a).hs_mul_mul (b.kron b), k, hs_pow_le hY n1,
      hs_vecMulVec, ← hs_eq_vn, ← hs_eq_vn, transpose_transpose, hx, abs_one, inv_mul_eq_div]
  refine ⟨g, h, i, m, ?_⟩
  --> ⊢ hs2 (chan (lift (hpow (conjH g B h) (a + b)))) ≤ (c ^ (a + b) * ((1 + d ^ (a + b)) * (1 + t) + d ^ (a + b) / e)) ^ 2 + 3 * ((c ^ a * ((1 + d ^ a) * (K + t) + d ^ a / e)) ^ 2 * D ^ b)
  rw [box_lift, hpow, hprod_conjH i (by omega)]
  --> ⊢ ∑ w, chs2 (chw w (conjH g (hprod fun x => B) h)) ≤ …
  simp only [chw_conjH m, chw_hpow hB (show 0 < a + b by omega)]
  --> ⊢ ∑ x, chs2 (cx (kroneckerMap (fun x1 x2 => x1 * x2) g g) * chw x B ^ (a + b) * cx (kroneckerMap (fun x1 x2 => x1 * x2) h h)) ≤ …
  have t0 : 0 < t := ht.trans' (by positivity)
  have z (w n g h) := (((Dom.kron g).mul ((dom_chw w B).pow n)).mul (.kron h)).hs2_le
  --> z : ∀ (w : ZMod 4) (n : ℕ) (g h : Matrix H H ℝ), chs2 (cx (kroneckerMap (fun x1 x2 => x1 * x2) g g) * chw w B ^ n * cx (kroneckerMap (fun x1 x2 => x1 * x2) h h)) ≤ hs (kroneckerMap (fun x1 x2 => x1 * x2) g g * ch0 B ^ n * kroneckerMap (fun x1 x2 => x1 * x2) h h) ^ 2
  refine sum_twists ?_ fun w w0 => le_of_mul_le_mul_left ?_ two_pos
  --> ⊢ chs2 (… * chw 0 B ^ (a + b) * …) ≤ …
  · grw [z, k (x := 1 + t) g2 h2 (by omega) (by linr [hr])]
    --> ⊢ hs (g * X * gᵀ) * hs (hᵀ * U * h) ≤ 1 + t
    grw [g1, h1, g3, h3, Real.mul_self_sqrt (by positivity)]; /-> ⊢ 1 + √K * (t / √K) ≤ 1 + t -/ exact le_of_eq (by field)
  --> w : ZMod 4;  w0 : w ≠ 0  ⊢ 2 * chs2 (… * chw w B ^ (a + b) * …) ≤ 2 * …
  have x := z w a (g * g) 1
  --> x : chs2 (cx (kroneckerMap (fun x1 x2 => x1 * x2) (g * g) (g * g)) * chw w B ^ a * cx (kroneckerMap (fun x1 x2 => x1 * x2) 1 1)) ≤ hs (kroneckerMap (fun x1 x2 => x1 * x2) (g * g) (g * g) * ch0 B ^ a * kroneckerMap (fun x1 x2 => x1 * x2) 1 1) ^ 2
  have y := z w a 1 (h * h)
  --> S✝ : Split (ch0 B) lam v u Y y✝;  S : Split (ch0 B) lam (flat X) (flat U) Y y✝
  --> y : chs2 (cx (kroneckerMap (fun x1 x2 => x1 * x2) 1 1) * chw w B ^ a * cx (kroneckerMap (fun x1 x2 => x1 * x2) (h * h) (h * h))) ≤ hs (kroneckerMap (fun x1 x2 => x1 * x2) 1 1 * ch0 B ^ a * kroneckerMap (fun x1 x2 => x1 * x2) (h * h) (h * h)) ^ 2
  have u : (√K + t / √K) * √K = K + t := by rw [add_mul, K2]; /-> ⊢ K + t / √K * √K = K + t -/ field
  grw [k (x := K + t) (g2.mul g2) .one a1 (by linr [hr]) (by grw [← u, ← g4, ← hU]; simp [g1])] at x
  --> x : … ≤ (c ^ a * ((1 + d ^ a) * (K + t) + d ^ a / e)) ^ 2
  grw [k (x := K + t) .one (h2.mul h2) a1 (by linr [hr]) (by grw [← u, ← h4, ← hX]; simp [h1, mul_comm])] at y
  --> y : … ≤ (c ^ a * ((1 + d ^ a) * (K + t) + d ^ a / e)) ^ 2
  simp only [one_kronecker_one, map_one, one_mul, mul_one, mul_kronecker_mul] at x y
  --> x : chs2 (cx (kroneckerMap (fun x1 x2 => x1 * x2) g g * kroneckerMap (fun x1 x2 => x1 * x2) g g) * chw w B ^ a) ≤ …
  --> y : chs2 (chw w B ^ a * cx (kroneckerMap (fun x1 x2 => x1 * x2) h h * kroneckerMap (fun x1 x2 => x1 * x2) h h)) ≤ …
  grw [chs2_conj (by rw [← kroneckerMap_transpose, g1]) (by rw [← kroneckerMap_transpose, h1]), pow_add, ← mul_assoc,
    pow_mul_comm, mul_assoc (_ ^ b), chs2_mul_le, chs2_mul_le (_ ^ b)]
  --> ⊢ chs2 (cx (kroneckerMap (fun x1 x2 => x1 * x2) g g * kroneckerMap (fun x1 x2 => x1 * x2) g g) * chw w B ^ a) * chs2 (chw w B ^ b) + chs2 (chw w B ^ b) * chs2 (chw w B ^ a * cx (kroneckerMap (fun x1 x2 => x1 * x2) h h * kroneckerMap (fun x1 x2 => x1 * x2) h h)) ≤ …
  have p := chs2_nonneg (chw w B ^ b)
  --> p : 0 ≤ chs2 (chw w B ^ b)
  grw [x, y, ← chs2_pow_le (hD w w0) b1]; /-> ⊢ … * chs2 (chw w B ^ b) + chs2 (chw w B ^ b) * (c ^ a * ((1 + d ^ a) * (K + t) + d ^ a / e)) ^ 2 ≤ 2 * ((c ^ a * ((1 + d ^ a) * (K + t) + d ^ a / e)) ^ 2 * chs2 (chw w B ^ b)) -/ linr []

end
end Small
end

section -- Small.Ring
/-! Slabs, and their tori in terms of those of `FL.b`. -/
namespace Small
open TN Clo Matrix Finset Real
open FL (b Word)
noncomputable section
variable {H V U : Type} [Chg H] [Chg V] [Chg U] [Fintype H] [Fintype V] [Fintype U] [DecidableEq H] [DecidableEq V]
  [DecidableEq U] {n m p i j l J : ℕ} {B : Ten H V H V} {X : ZMod 4 → Matrix V V ℂ} {Y : ZMod 4 → Matrix U U ℂ} {c g e r : ℝ}

def Rep (X : ZMod 4 → Matrix V V ℂ) (Y : ZMod 4 → Matrix U U ℂ) : Prop :=
  ∀ z, ∃ (S : Matrix V U ℂ) (S' : Matrix U V ℂ), S' * S = 1 ∧ Deg S 0 ∧ X z = S * Y z * S'

theorem conj_pow {K : Type} [Field K] {S : Matrix V U K} {S' : Matrix U V K} (i : S' * S = 1) (Y : Matrix U U K) (h : 0 < n) :
    (S * Y * S') ^ n = S * Y ^ n * S' := by
  induction n, h using Nat.le_induction with
  --> ⊢ (S * Y * S') ^ Nat.succ 0 = S * Y ^ Nat.succ 0 * S'
  | base => simp
  --> hmn✝ : Nat.succ 0 ≤ n;  ih : (S * Y * S') ^ n = S * Y ^ n * S'
  --> ⊢ (S * Y * S') ^ (n + 1) = S * Y ^ (n + 1) * S'
  | succ n _ ih => rw [pow_succ, ih]; /-> ⊢ S * Y ^ n * S' * (S * Y * S') = S * Y ^ (n + 1) * S' -/ simp [pow_succ, Matrix.mul_assoc, ← Matrix.mul_assoc S', i]

namespace Rep
theorem trans {Z : ZMod 4 → Matrix H H ℂ} (h : Rep X Y) (k : Rep Y Z) : Rep X Z := fun z =>
  have ⟨S, S', a, b, c⟩ := h z
  have ⟨R, R', d, e, f⟩ := k z
  ⟨S * R, R' * S', by simp [Matrix.mul_assoc, ← Matrix.mul_assoc S', a, d], b.mul e, by simp only [c, f, Matrix.mul_assoc]⟩

theorem pow (h : Rep X Y) (hn : 0 < n) : Rep (X · ^ n) (Y · ^ n) := fun z =>
  have ⟨S, S', a, b, c⟩ := h z; ⟨S, S', a, b, by simp only [c, conj_pow a _ hn]⟩

theorem ZC_eq (h : Rep X Y) (hn : 0 < n) : ZC X n 0 0 = ZC Y n 0 0 := sum_congr rfl fun z _ => by
  --> ⊢ chi (-(z * 0)) * (sec 0 * X z ^ n).trace = chi (-(z * 0)) * (sec 0 * Y z ^ n).trace
  obtain ⟨S, S', a, b, c⟩ := h.pow hn z
  --> S : Matrix V U ℂ;  S' : Matrix U V ℂ;  a : S' * S = 1;  b : Deg S 0
  --> c : (fun x => X x ^ n) z = S * (fun x => Y x ^ n) z * S'
  simp only [c, ← Matrix.mul_assoc, b.comm, trace_mul_comm _ S', a, one_mul]

theorem spec {z ν} (h : Rep X Y) (h0 : ν ≠ 0) (k : ν ∈ spectrum ℂ (sec 0 * Y z)) : ν ∈ spectrum ℂ (sec 0 * X z) := by
  obtain ⟨S, S', a, b, c⟩ := h z
  --> S : Matrix V U ℂ;  S' : Matrix U V ℂ;  a : S' * S = 1;  b : Deg S 0;  c : X z = S * Y z * S'
  simp only [c, ← Matrix.mul_assoc, b.comm]
  --> ⊢ ν ∈ spectrum ℂ (S * sec 0 * Y z * S')
  exact spec_comm h0 (by simpa only [← Matrix.mul_assoc, a, one_mul])

theorem equiv {X : Ten H U H U} (e : U ≃ V) (c : ∀ x, cg (e x) = cg x) (h : ∀ l d r u, B l (e d) r (e u) = X l d r u) :
    Rep (tw · B) (tw · X) := fun z => by
  --> ⊢ ∃ S S', S' * S = 1 ∧ Deg S 0 ∧ (fun x => tw x B) z = S * (fun x => tw x X) z * S'
  refine ⟨submatrix 1 e.symm id, submatrix 1 id e.symm, by simp, fun i j a => ?_, ?_⟩
  --> i : V;  j : U;  a : submatrix 1 (⇑e.symm) id i j ≠ 0  ⊢ cg i + 0 = cg j
  · simp [one_apply, Equiv.symm_apply_eq] at a; /-> a : i = e j -/ rw [a, c, add_zero]
  --> ⊢ (fun x => tw x B) z = submatrix 1 (⇑e.symm) id * (fun x => tw x X) z * submatrix 1 id ⇑e.symm
  · ext; /-> i✝ j✝ : V  ⊢ (fun x => tw x B) z i✝ j✝ = (submatrix 1 (⇑e.symm) id * (fun x => tw x X) z * submatrix 1 id ⇑e.symm) i✝ j✝ -/ simp [mul_apply, one_apply, tw, ← h]

theorem chunks (h : m * p = n) (B : Ten H V H V) : Rep (tw · (hpow (hpow B p) m)) (tw · (hpow B n)) :=
  .equiv _ (cg_chunks h) (hpow_hpow h B)
end Rep

/-- `B` is three columns and six rows of `b`, in some metric. -/
def Slab (B : Ten H V H V) : Prop := Cons B 0 ∧ ∀ N > 0, ∀ n, N * 3 = n → Rep (tw · (hpow B N)) (tw · (hpow b n) ^ 6)

theorem Slab.gauge {g h : Matrix H H ℝ} (S : Slab B) (i : h * g = 1) (a : Deg g 0) : Slab (conjH g B h) :=
  ⟨S.1.conjH a (a.inv (mul_eq_one_comm.1 i) i), fun N n => by simpa only [hpow, hprod_conjH i n, tw_conjH i a] using S.2 N n⟩

theorem cons_b : Cons b 2 := fun _ _ _ _ => FL.b_cons

def z6 (i j : ℕ) : ℝ := ‖ZC (tw · (hpow b (6 * i)) ^ 6) j 0 0‖

theorem z6_eq [NeZero i] [NeZero j] : z6 i j = |4 * ZF b (6 * i) (6 * j) 0 0| := by
  rw [← norm_eq_abs, ← Complex.norm_real, ← ZC_eq]; /-> ⊢ z6 i j = ‖ZC (fun x => tw x (hpow b (6 * i))) (6 * j) 0 0‖ -/ simp only [z6, ZC, pow_mul]

theorem z6_symm (hi : 0 < i) (hj : 0 < j) : z6 i j = z6 j i := by
  have := NeZero.of_pos hi; have := NeZero.of_pos hj
  --> this✝ : NeZero i;  this : NeZero j
  rw [z6_eq, z6_eq, ← ZF_rot, FL.rot_b]

theorem ZF_conjH [NeZero n] [NeZero m] {g h : Matrix H H ℝ} (i : h * g = 1) (a : Deg g 0) (B : Ten H V H V) :
    ZF (conjH g B h) n m 0 0 = ZF B n m 0 0 := mul_left_cancel₀ four_ne_zero <| Complex.ofReal_injective <| by
  --> ⊢ ↑(4 * ZF (conjH g B h) n m 0 0) = ↑(4 * ZF B n m 0 0)
  simp only [← ZC_eq, hpow, hprod_conjH i (NeZero.pos n), tw_conjH i a]

theorem ZF_b [NeZero n] : ZF b n n 0 0 = FL.al ^ (n * n) * Z0 n n := by
  have i : FL.G.submatrix FL.J FL.J * FL.G = 1 := Matrix.ext fun i j => by
    --> i j : Fin 6  ⊢ (FL.G.submatrix FL.J FL.J * FL.G) i j = 1 i j
    have := (by decide +kernel : ∀ i j, ∑ k, FL.G84 (FL.J i) (FL.J k) * FL.G84 k j = if i = j then 84 * 84 else 0) i j
    --> this : ∑ k, FL.G84 (FL.J i) (FL.J k) * FL.G84 k j = if i = j then 84 * 84 else 0
    simp only [mul_apply, submatrix_apply, FL.G, of_apply, div_mul_div_comm, ← sum_div, ← Int.cast_mul, ← Int.cast_sum, this, one_apply]
    --> ⊢ ↑(if i = j then 84 * 84 else 0) / (84 * 84) = if i = j then 1 else 0
    split_ifs <;> norm_num
  have d : Deg FL.G 0 := fun i j a =>
    (by decide +kernel : ∀ i j, FL.G84 i j ≠ 0 → cg i + 0 = cg j) i j (by simpa [FL.G] using a)
  rw [show Z0 n n = ZF a n n 0 0 from rfl, ← ZF_rot a, ← ZF_conjH i d (rot a), ← ZF_rot (conjH _ _ _), ← ZF_conjH i d (rot _)]
  --> ⊢ ZF b n n 0 0 = FL.al ^ (n * n) * ZF (conjH FL.G (rot (conjH FL.G (rot a) (FL.G.submatrix FL.J FL.J))) (FL.G.submatrix FL.J FL.J)) n n 0 0
  simp [ZF, b, prod_mul_distrib, Finset.mul_sum, pow_mul]

theorem Slab.lift (S : Slab B) (e : n * l = 2 * i) (hi : 0 < i) (hm : 0 < m) : |Zt (lift (hpow B l)) n m| = z6 i m := by
  have := NeZero.of_pos hm; have : NeZero n := ⟨by rintro rfl; /-> this : NeZero m;  e : 0 * l = 2 * i  ⊢ False -/ omega⟩
  rw [Zt_lift _ (mul_zero (l : ZMod 4) ▸ S.1.hpow l), ← norm_eq_abs, ← Complex.norm_real, ← ZC_eq,
    ((Rep.chunks e B).trans (S.2 _ (by omega) (6 * i) (by omega))).ZC_eq hm, z6]

theorem Deg.sec_pow {M : Matrix V V ℂ} (h : Deg M 0) (hn : 0 < n) : (sec 0 * M) ^ n = sec 0 * M ^ n := by
  rw [Commute.mul_pow (h.comm 0), IsIdempotentElem.pow_eq (by simp +contextual [IsIdempotentElem, sec]) hn.ne']

theorem ring0_pow (h : 0 < n ∧ 2 ∣ n) (hm : 0 < m) : cx (FL.ring0 n ^ m) = sec 0 * tw 0 (hpow b n) ^ m := by
  have e : (n * 2 : ZMod 4) = 0 := mod_cast (ZMod.natCast_eq_zero_iff (n * 2) 4).2 (by omega)
  have d := (cons_b.hpow n).tw 0
  --> d : Deg (tw 0 (hpow b n)) (↑n * 2)
  rw [e] at d
  --> d : Deg (tw 0 (hpow b n)) 0
  rw [map_pow, ← d.sec_pow hm, tw_zero h.1]
  --> ⊢ cx (FL.ring0 n) ^ m = (sec 0 * (ring fun x => b).map ⇑Complex.ofRealHom) ^ m
  congr 1; ext; simp [sec, cx_apply, FL.ring0, apply_ite Complex.ofReal]; /-> i✝ j✝ : Word n  ⊢ (if ∑ i, q (i✝ i) = 0 then ↑(ring (fun x => b) i✝ j✝) else 0) = if cg i✝ = 0 then ↑(ring (fun x => b) i✝ j✝) else 0 -/ rfl

def Eig (i : ℕ) (lam : ℝ) : Prop := ∃ v ≠ 0, (FL.ring0 (6 * i) ^ 6) *ᵥ v = lam • v

end
end Small
end

section -- Small.Circuit
/-! The metric is a circuit: `g1` on sites 0, 1, 2 of each cell, then `g2` on site 2 and the next site 0. -/
namespace Small
open TN Matrix Finset
open FL (b)
noncomputable section
variable {H L V D U : Type} [Chg H] [Chg L] [Chg V] [Chg D] [Chg U] [Fintype H] [Fintype L] [Fintype V] [Fintype D] [Fintype U]
  [DecidableEq H] [DecidableEq L] [DecidableEq V] {n m k : ℕ} {z o ε : ZMod 4}

instance : Chg Unit := ⟨0⟩

/-- The twisted ring. -/
def rng (X : Ten H D H U) (n : ℕ) (z : ZMod 4) : Matrix (Fin n → D) (Fin n → U) ℂ := tw z (hpow X n)

theorem rng_vcat (X : Ten H D H V) (Y : Ten L V L U) : rng (vcat X Y) n z = rng X n z * rng Y n z := by
  rw [rng, hpow, hprod_vcat, tw_vcat]; /-> ⊢ tw z (hprod fun x => X) * tw z (hprod fun x => Y) = rng X n z * rng Y n z -/ rfl

theorem rng_move [NeZero n] {X : Ten H D H U} {Y : Ten L D L U} {g : Matrix L H ℝ} (a : Deg g 0) (Z : Ten H D L U)
    (x : ∀ l d r u, X l d r u = ∑ m, Z l d m u * g m r) (y : ∀ l d r u, Y l d r u = ∑ m, Z m d r u * g l m) :
    rng X n z = rng Y n z := by
  ext d u
  --> d : Fin n → D;  u : Fin n → U  ⊢ rng X n z d u = rng Y n z d u
  simp only [rng, tw_hpow, x, y, Complex.ofReal_sum, Complex.ofReal_mul, Fintype.prod_sum, prod_mul_distrib, Finset.mul_sum]
  --> ⊢ ∑ x, ∑ i, chi (z * cg (x 0)) * ((∏ x_1, ↑(Z (x x_1) (d x_1) (i x_1) (u x_1))) * ∏ x_1, ↑(g (i x_1) (x (x_1 + 1)))) = ∑ x, ∑ i, chi (z * cg (x 0)) * ((∏ x_1, ↑(Z (i x_1) (d x_1) (x (x_1 + 1)) (u x_1))) * ∏ x_1, ↑(g (x x_1) (i x_1)))
  refine .symm (.trans (Fintype.sum_equiv ((Equiv.addRight 1).symm.arrowCongr (.refl L)) _ _ fun l => sum_congr rfl fun h _ => ?_) sum_comm)
  --> l : Fin n → L;  h : Fin n → H;  x✝ : h ∈ univ
  --> ⊢ chi (z * cg (l 0)) * ((∏ x, ↑(Z (h x) (d x) (l (x + 1)) (u x))) * ∏ x, ↑(g (l x) (h x))) = chi (z * cg (h 0)) * ((∏ x, ↑(Z (h x) (d x) (((Equiv.symm (Equiv.addRight 1)).arrowCongr (Equiv.refl L)) l x) (u x))) * ∏ x, ↑(g (((Equiv.symm (Equiv.addRight 1)).arrowCongr (Equiv.refl L)) l x) (h (x + 1))))
  refine .trans (mul_eq_mul_right_iff.2 (or_iff_not_imp_right.2 fun k => ?_)) (congrArg (_ * ·) (congrArg (_ * ·)
    (Equiv.prod_comp (.addRight 1) fun i => (g (l i) (h i) : ℂ)).symm))
  --> k : ¬(∏ x, ↑(Z (h x) (d x) (l (x + 1)) (u x))) * ∏ x, ↑(g (l x) (h x)) = 0
  --> ⊢ chi (z * cg (l 0)) = chi (z * cg (h 0))
  rw [← a _ _ (Complex.ofReal_ne_zero.1 (prod_ne_zero_iff.1 (right_ne_zero_of_mul k) 0 (mem_univ _))), add_zero]

theorem rng_equiv [NeZero n] {X : Ten H D H U} {Y : Ten L D L U} (e : H ≃ L) (a : ∀ x, cg (e x) = cg x)
    (h : ∀ l d r u, Y (e l) d (e r) u = X l d r u) : rng X n z = rng Y n z := by
  ext; simp only [rng, tw_hpow]; /-> i✝ : Fin n → D;  j✝ : Fin n → U  ⊢ ∑ h, chi (z * cg (h 0)) * ∏ i, ↑(X (h i) (i✝ i) (h (i + 1)) (j✝ i)) = ∑ h, chi (z * cg (h 0)) * ∏ i, ↑(Y (h i) (i✝ i) (h (i + 1)) (j✝ i)) -/ exact Fintype.sum_equiv (.arrowCongr (.refl _) e) _ _ (by simp [a, h])

theorem rng_one [NeZero n] [Unique H] {X : Ten H V H V} (a : ∀ x : H, cg x = 0) (h : ∀ l d r u, X l d r u = (1 : Matrix V V ℝ) d u) :
    rng X n z = 1 := by
  rw [← map_one cx, ← piK_one]; ext; /-> i✝ j✝ : Fin n → V  ⊢ rng X n z i✝ j✝ = cx (piK fun x => 1) i✝ j✝ -/ simp [rng, tw_hpow, a, h, cx_apply, piK]

/-- A column of `k` copies, numbered upwards. -/
def vpow (X : Ten D V U V) (k : ℕ) : Ten (Fin k → D) V (Fin k → U) V := rot (hpow (rot X) k)

theorem vpow_cons (X : Ten D V U V) (x l d y r u) :
    vpow X (k + 1) (Fin.cons x l) d (Fin.cons y r) u = vcat X (vpow X k) (x, l) d (y, r) u := by
  simp [vpow, rot, hprod, vcat, mul_apply, TN.slice]

theorem rng_vpow [NeZero n] (X : Ten H V H V) : rng (vpow X k) n z = rng X n z ^ k := by
  induction k with
  --> ⊢ rng (vpow X 0) n z = rng X n z ^ 0
  | zero => exact rng_one (fun _ => rfl) fun _ _ _ _ => rfl
  | succ k ih =>
    --> ih : rng (vpow X k) n z = rng X n z ^ k  ⊢ rng (vpow X (k + 1)) n z = rng X n z ^ (k + 1)
    rw [pow_succ', ← ih, ← rng_vcat]
    --> ⊢ rng (vpow X (k + 1)) n z = rng (vcat X (vpow X k)) n z
    exact .symm (rng_equiv (Fin.consEquiv fun _ => H) (fun _ => Fin.sum_univ_succ _) fun _ _ _ _ => vpow_cons ..)

theorem Cons.rot {X : Ten L D H U} (h : Cons X o) : Cons (rot X) o := fun _ _ _ _ a => by linear_combination h _ _ _ _ a

theorem Cons.hcat {R D' U' : Type} [Chg R] [Chg D'] [Chg U'] {X : Ten L D H U} {Y : Ten H D' R U'} (h : Cons X o) (k : Cons Y z) :
    Cons (hcat X Y) (o + z) := fun l d r u a => by
  --> ⊢ cg l + cg d + (o + z) = cg r + cg u
  obtain ⟨x, -, a⟩ := exists_ne_zero_of_sum_ne_zero a
  --> x : H;  a : X l d.1 x u.1 * Y x d.2 r u.2 ≠ 0
  simp only [cg]; /-> ⊢ cg l + (cg d.1 + cg d.2) + (o + z) = cg r + (cg u.1 + cg u.2) -/ linear_combination h _ _ _ _ (left_ne_zero_of_mul a) + k _ _ _ _ (right_ne_zero_of_mul a)

abbrev Two := Fin 6 × Fin 6
abbrev Three := Fin 6 × Two
def b3 : Ten (Fin 6) Three (Fin 6) Three := hcat b (hcat b b)

def triples (h : m * 3 = n) : (Fin n → V) ≃ (Fin m → V × V × V) := (chunks h).trans <| .arrowCongr (.refl _)
  ⟨fun x => (x 0, x 1, x 2), fun x => ![x.1, x.2.1, x.2.2], FinVec.etaExpand_eq, fun _ => rfl⟩

theorem cg_triples (h : m * 3 = n) (x : Fin n → V) : cg (triples h x) = cg x := by
  rw [← cg_chunks h x]; simp only [cg_pi, Fin.sum_univ_three, add_assoc]; /-> ⊢ ∑ i, cg ((triples h) x i) = ∑ x_1, (cg ((chunks h) x x_1 0) + (cg ((chunks h) x x_1 1) + cg ((chunks h) x x_1 2))) -/ rfl

theorem hpow_b3 (h : m * 3 = n) (l d r u) : hpow b3 m l (triples h d) r (triples h u) = hpow b n l d r u := by
  rw [← hpow_hpow h]; simp only [hprod, slice_hprod, List.ofFn_succ, List.ofFn_zero, List.prod_cons, List.prod_nil, mul_one]; /-> ⊢ (List.ofFn fun i => TN.slice b3 ((triples h) d i) ((triples h) u i)).prod l r = (List.ofFn fun i => TN.slice b ((chunks h) d i 0) ((chunks h) u i 0) * (TN.slice b ((chunks h) d i (Fin.succ 0)) ((chunks h) u i (Fin.succ 0)) * TN.slice b ((chunks h) d i (Fin.succ 0).succ) ((chunks h) u i (Fin.succ 0).succ))).prod l r -/ rfl

/-- Site 2 after `g2` and before it. -/
structure Wire (ε : ZMod 4) where (o m : Fin 6) deriving DecidableEq

def Wire.equiv : Two ≃ Wire ε := ⟨fun x => ⟨x.1, x.2⟩, fun x => (x.1, x.2), fun _ => rfl, fun _ => rfl⟩
instance : Fintype (Wire ε) := .ofEquiv _ Wire.equiv
instance : Chg (Wire ε) := ⟨fun x => ε * (cg x.o - cg x.m)⟩
theorem sum_wire (f : Wire ε → ℝ) : ∑ x, f x = ∑ o, ∑ m, f ⟨o, m⟩ := (Wire.equiv.sum_comp f).symm.trans (Fintype.sum_prod_type _)

def cap (ε) (g1 : Matrix Three Three ℝ) (g2 : Matrix Two Two ℝ) : Ten (Wire ε) Three (Wire ε) Three := fun l d r u =>
  ∑ m, g2 (l.o, d.1) (l.m, m) * g1 (m, d.2.1, r.m) u * if d.2.2 = r.o then 1 else 0

structure Gates where
  (g1 h1 : Matrix Three Three ℝ)
  (g2 h2 : Matrix Two Two ℝ)
  i1 : h1 * g1 = 1
  i2 : h2 * g2 = 1
  d1 : Deg g1 0
  d2 : Deg g2 0

theorem cap_cons {g1 g2 l d r u} (a : Deg g1 0) (b : Deg g2 0) (h : cap ε g1 g2 l d r u ≠ 0) :
    cg l.o - cg l.m + cg d = cg r.o - cg r.m + cg u := by
  obtain ⟨x, -, h⟩ := exists_ne_zero_of_sum_ne_zero h
  --> x : Fin 6;  h : (g2 (l.o, d.1) (l.m, x) * g1 (x, d.2.1, r.m) u * if d.2.2 = r.o then 1 else 0) ≠ 0
  simp at h
  --> h : d.2.2 = r.o ∧ ¬g2 (l.o, d.1) (l.m, x) = 0 ∧ ¬g1 (x, d.2.1, r.m) u = 0
  have a := a _ _ h.2.2
  --> a : cg (x, d.2.1, r.m) + 0 = cg u
  have b := b _ _ h.2.1
  --> b : cg (l.o, d.1) + 0 = cg (l.m, x)
  simp only [cg_pair, h.1] at a b ⊢; /-> a : cg x + (cg d.2.1 + cg r.m) + 0 = cg u.1 + (cg u.2.1 + cg u.2.2);  b : cg l.o + cg d.1 + 0 = cg l.m + cg x  ⊢ cg l.o - cg l.m + (cg d.1 + (cg d.2.1 + cg r.o)) = cg r.o - cg r.m + (cg u.1 + (cg u.2.1 + cg u.2.2)) -/ linear_combination a + b

namespace Gates
variable (G : Gates)
def s := cap 1 G.g1 G.g2
def s' := flipV (cap (-1) G.h1ᵀ G.h2ᵀ)
def slab (k : ℕ) := vcat G.s (vcat (vpow b3 k) G.s')

theorem cons_s : Cons G.s 0 := fun _ _ _ _ h => by simpa [cg] using cap_cons G.d1 G.d2 h

theorem cons_s' : Cons G.s' 0 := fun l _ r _ h => by
  --> ⊢ cg l + cg x✝¹ + 0 = cg r + cg x✝
  show -1 * (cg l.o - _) + _ + _ = -1 * (cg r.o - _) + _
  --> ⊢ -1 * (cg l.o - cg l.m) + cg x✝¹ + 0 = -1 * (cg r.o - cg r.m) + cg x✝
  linear_combination -cap_cons (g1 := G.h1ᵀ) (g2 := G.h2ᵀ) (fun i j a => by linear_combination -G.d1.inv (mul_eq_one_comm.1 G.i1) G.i1 j i a)
    (fun i j a => by linear_combination -G.d2.inv (mul_eq_one_comm.1 G.i2) G.i2 j i a) h

theorem rng_inv [NeZero n] : rng G.s' n z * rng G.s n z = 1 := by
  rw [← rng_vcat, rng_move (Y := fun l d r u => ∑ x, ∑ x', ∑ y, (G.h2 * G.g2) (l.o, x') (l.m, x) * G.h1 d (x', y, r.o) * G.g1 (x, y, r.m) u)
    (g := fun (x : Wire 1) r => (if x.o = r.1.m then 1 else 0) * (if x.m = r.2.m then 1 else 0) * if r.1.o = r.2.o then 1 else 0) _
    (fun l d r u => ∑ x, ∑ x', ∑ y, ∑ o, G.h2 (l.1.m, x') (l.1.o, o) * G.g2 (l.2.o, o) (l.2.m, x) * G.h1 d (x', y, r.o) * G.g1 (x, y, r.m) u)]
  --> ⊢ rng (fun l d r u => ∑ x, ∑ x', ∑ y, (G.h2 * G.g2) (l.o, x') (l.m, x) * G.h1 d (x', y, r.o) * G.g1 (x, y, r.m) u) n z = 1
  · rw [G.i2]
    --> ⊢ rng (fun l d r u => ∑ x, ∑ x', ∑ y, 1 (l.o, x') (l.m, x) * G.h1 d (x', y, r.o) * G.g1 (x, y, r.m) u) n z = 1
    refine .trans (.symm ?_) (rng_one (H := Unit) (z := z) (X := fun _ d _ u => (G.h1 * G.g1) d u) (fun _ => rfl) (by simp only [G.i1, implies_true]))
    --> ⊢ rng (fun x d x_1 u => (G.h1 * G.g1) d u) n z = …
    refine rng_move (g := fun (l : Wire 1) _ => if l.o = l.m then 1 else 0) (by simp +contextual [Deg, cg])
      (fun _ d r u => ∑ x, ∑ y, G.h1 d (x, y, r.o) * G.g1 (x, y, r.m) u) ?_ ?_ <;> intros <;> einsum [sum_wire]
  --> ⊢ ∀ (l : Wire (-1) × Wire 1) (d : Three) (r : Wire (-1) × Wire 1) (u : Three), vcat G.s' G.s l d r u = ∑ m, (∑ x, ∑ x', ∑ y, ∑ o, G.h2 (l.1.m, x') (l.1.o, o) * G.g2 (l.2.o, o) (l.2.m, x) * G.h1 d (x', y, m.o) * G.g1 (x, y, m.m) u) * (((if m.o = r.1.m then 1 else 0) * if m.m = r.2.m then 1 else 0) * if r.1.o = r.2.o then 1 else 0)
  · intros; /-> l✝ : Wire (-1) × Wire 1;  d✝ : Three;  r✝ : Wire (-1) × Wire 1;  u✝ : Three  ⊢ vcat G.s' G.s l✝ d✝ r✝ u✝ = ∑ m, (∑ x, ∑ x', ∑ y, ∑ o, G.h2 (l✝.1.m, x') (l✝.1.o, o) * G.g2 (l✝.2.o, o) (l✝.2.m, x) * G.h1 d✝ (x', y, m.o) * G.g1 (x, y, m.m) u✝) * (((if m.o = r✝.1.m then 1 else 0) * if m.m = r✝.2.m then 1 else 0) * if r✝.1.o = r✝.2.o then 1 else 0) -/ einsum [vcat, s, s', cap, sum_wire]
  --> ⊢ ∀ (l : Wire 1) (d : Three) (r : Wire 1) (u : Three), ∑ x, ∑ x', ∑ y, (G.h2 * G.g2) (l.o, x') (l.m, x) * G.h1 d (x', y, r.o) * G.g1 (x, y, r.m) u = ∑ m, (∑ x, ∑ x', ∑ y, ∑ o, G.h2 (m.1.m, x') (m.1.o, o) * G.g2 (m.2.o, o) (m.2.m, x) * G.h1 d (x', y, r.o) * G.g1 (x, y, r.m) u) * (((if l.o = m.1.m then 1 else 0) * if l.m = m.2.m then 1 else 0) * if m.1.o = m.2.o then 1 else 0)
  · intros; /-> l✝ : Wire 1;  d✝ : Three;  r✝ : Wire 1;  u✝ : Three  ⊢ ∑ x, ∑ x', ∑ y, (G.h2 * G.g2) (l✝.o, x') (l✝.m, x) * G.h1 d✝ (x', y, r✝.o) * G.g1 (x, y, r✝.m) u✝ = ∑ m, (∑ x, ∑ x', ∑ y, ∑ o, … * G.h1 d✝ (x', y, r✝.o) * G.g1 (x, y, r✝.m) u✝) * (((if l✝.o = m.1.m then 1 else 0) * if l✝.m = m.2.m then 1 else 0) * if m.1.o = m.2.o then 1 else 0) -/ einsum [sum_wire]
  --> ⊢ Deg (fun x r => ((if x.o = r.1.m then 1 else 0) * if x.m = r.2.m then 1 else 0) * if r.1.o = r.2.o then 1 else 0) 0
  · simp +contextual [Deg, cg]

theorem ring_inv (hn : 0 < n) : (ring fun _ : Fin n => G.s') * (ring fun _ : Fin n => G.s) = 1 :=
  map_injective Complex.ofRealHom.injective <| by
    --> ⊢ (fun M => M.map ⇑Complex.ofRealHom) ((ring fun x => G.s') * ring fun x => G.s) = (fun M => M.map ⇑Complex.ofRealHom) 1
    have := NeZero.of_pos hn
    --> this : NeZero n
    simp only [Matrix.map_mul, ← tw_zero hn]; /-> ⊢ tw 0 (hpow G.s' n) * tw 0 (hpow G.s n) = Matrix.map 1 ⇑Complex.ofRealHom -/ exact G.rng_inv.trans (map_one cx).symm

theorem slab_of {X : Ten H Three H Three} (c : Cons X 0) (h : ∀ (n) [NeZero n] (z), rng X n z = rng G.s n z * (rng b3 n z ^ 6 * rng G.s' n z)) :
    Slab X := ⟨c, fun m m0 n e => by
  --> ⊢ Rep (fun x => tw x (hpow X m)) fun x => tw x (hpow b n) ^ 6
  have := NeZero.of_pos m0
  --> this : NeZero m
  exact .trans (fun z => ⟨_, _, G.rng_inv, by simpa [rng] using (G.cons_s.hpow m).tw z, (h m z).trans (Matrix.mul_assoc ..).symm⟩)
    (.pow (.equiv (triples e) (cg_triples e) (hpow_b3 e)) (by omega))⟩

theorem cons_slab : Cons (G.slab k) (0 + (k * (2 + (2 + 2)) + 0)) :=
  G.cons_s.vcat (((cons_b.hcat (cons_b.hcat cons_b)).rot.hpow k).rot.vcat G.cons_s')

theorem is_slab : Slab (G.slab 6) := G.slab_of G.cons_slab fun _ _ _ => by rw [slab, rng_vcat, rng_vcat, rng_vpow]

end Gates
end
end Small
end

section -- Small.Stack
/-! Stacks: a matrix (lower leg, upper leg) for each letter. Every network is a product over the layers. -/
namespace Small
open TN Matrix Finset
open scoped Kronecker
noncomputable section
set_option maxHeartbeats 200000
macro "fintypes " xs:ident* : command => `(variable {$xs* : Type} $[[Fintype $xs]]* $[[DecidableEq $xs]]*)
fintypes H L R S a b c d e f u
variable {n : ℕ}

abbrev End (H a b : Type) := H → Matrix a b ℝ
def cat (X : End H a b) (Y : End L b c) : End (H × L) a c := fun h => X h.1 * Y h.2
def act (g : Matrix L H ℝ) (X : End H a b) : End L a b := fun l => of fun x y => ∑ h, g l h * X h x y
def gram (X : End H a b) (h : H × H) : ℝ := ip (X h.1) (X h.2)
def tr (X : End H a b) : End H b a := fun h => (X h)ᵀ
def stk (X : a → H → b → ℝ) : End H a b := fun h => of (X · h)
def ten (X : End H a b) (Y : End H c e) : End H (a × c) (b × e) := fun h => X h ⊗ₖ Y h
def duo (X : End H a b) (Y : End H c e) : Matrix (a × c) (b × e) ℝ := of fun i j => ∑ h, ten X Y h i j
def leg (B : Ten H d R u) (l : H) : End R d u := stk (B l)
def app (B : Ten H d R u) (X : End R a b) : End H (d × a) (u × b) := fun l => duo (leg B l) X
def sqr (B C : Ten H d R u) : End H (d × d) (u × u) := fun l => duo (leg B l) (leg C l)
def vert (B : Ten H d R u) : End (H × R) d u := fun h => leg B h.1 h.2
def pre (A : Matrix c a ℝ) (X : End H a b) : End H c b := fun h => A * X h
def post (X : End H a b) (A : Matrix c b ℝ) : End H a c := fun h => X h * Aᵀ
def wide (X : End H a b) : Matrix H (a × b) ℝ := of fun h j => X h j.1 j.2
def tall (X : End H a b) : Matrix (H × a) b ℝ := of fun i => X i.1 i.2
def flow (X : End H a b) : Matrix a a ℝ := (tall (tr X))ᵀ * tall (tr X)
def ptrace (A : Matrix (H × a) (H × a) ℝ) : Matrix a a ℝ := of fun i j => ∑ s, A (s, i) (s, j)
def capT (X : H → a → b → ℝ) (g : Matrix (b × c × e) u ℝ) (Y : H → d → e → ℝ) : Ten H (a × c × d) H u :=
  fun l d r u => ∑ x, ∑ y, X l d.1 x * g (x, d.2.1, y) u * Y r d.2.2 y
/-- The counter adds the charge of the letter. -/
def cnt (H : Type) [Chg H] (n) : End H (Fin 4) (Fin n) := stk fun Q l P => if (Q.1 : ZMod 4) = cg l + P.1 then 1 else 0

open Lean.Parser.Tactic in
macro "net" "[" ts:simpLemma,* "]" : tactic => `(tactic| ((try ext); einsum [cat, act, gram, tr, stk, ten, duo, leg, app, sqr, vert, pre,
  post, wide, tall, flow, ptrace, capT, vcat, chan, hs2, ip, sq, Matrix.trace, Matrix.diag, $ts,*]))

variable (X : End H a b) (X' : End L b c) (Y : End H d e) (Y' : End L e f) (B C : Ten R d H e) (B' C' : Ten S e L f)

theorem duo_cat : duo (cat X X') (cat Y Y') = duo X Y * duo X' Y' := by net []
theorem ten_cat : ten (cat X X') (cat Y Y') = cat (ten X Y) (ten X' Y') := by net []
theorem app_cat : app (vcat B B') (cat X X') = cat (app B X) (app B' X') := by net []
theorem sqr_cat : sqr (vcat B B') (vcat C C') = cat (sqr B C) (sqr B' C') := by net []
theorem act_cat (g : Matrix R H ℝ) (h : Matrix S L ℝ) : act (g ⊗ₖ h) (cat X X') = cat (act g X) (act h X') := by net []
theorem pre_cat (g : Matrix d a ℝ) : pre g (cat X X') = cat (pre g X) X' := by net []
theorem post_cat (g : Matrix e c ℝ) : post (cat X X') g = cat X (post X' g) := by net []
theorem smul_cat (t : ℝ) : cat (t • X) X' = t • cat X X' := by net []
theorem flow_cat : ptrace (tall X * flow X' * (tall X)ᵀ) = flow (cat X X') := by net []
theorem tap_cat : ∑ i, 1 ^ 2 * (tall X * flow X' * (tall X)ᵀ) i i = hs2 (wide (cat X X')) := by net []
theorem hs2_duo : hs2 (duo X Y) = gram X ⬝ᵥ gram Y := by net []
theorem gram_app : gram (app B X) = chan B *ᵥ gram X := by net []
theorem gram_act (g : Matrix R H ℝ) : gram (act g X) = g ⊗ₖ g *ᵥ gram X := by net []
theorem gram_wide : gram X = flat (wide X * (wide X)ᵀ) := by net []
theorem wide_pre (g : Matrix d a ℝ) (h : Matrix e b ℝ) : wide (pre g (post X h)) = wide X * (g ⊗ₖ h)ᵀ := by net []

theorem hs_cat : hs (wide (cat X X')) ≤ hs (wide X) * hs (wide X') := by
  convert hs_mul_le (tall X) (tall (tr X'))ᵀ using 1 <;> [skip; congr 1] <;> refine congrArg Real.sqrt ?_ <;> net []

def four (z : ZMod 4) : Fin 4 := z
theorem four_eq : ∀ (z : ZMod 4) (Q : Fin 4), Q.1 = z ↔ Q = four z := by decide
theorem four_val : ∀ z, (four z).1 = z := by decide

theorem cnt_cat [Chg H] [Chg L] : cnt (H × L) n = cat (cnt H 4) (cnt L n) := by net [cnt, four_eq, four_val, cg_pair, add_assoc]

theorem gram_cnt [Chg H] (h) : gram (cnt H 1) h = if cg h.1 = cg h.2 then 1 else 0 := by
  simp [gram, ip, cnt, stk, four_eq, eq_comm (a := cg h.1)]; /-> ⊢ (if four (cg h.2) = four (cg h.1) then 1 else 0) = if cg h.2 = cg h.1 then 1 else 0 -/ rfl

theorem hs2_cnt [Chg H] : hs2 (duo X (ten (cnt H 1) Y)) = gram X ⬝ᵥ pin H *ᵥ gram Y := by
  simp only [dotProduct, pin, mulVec_diagonal, ← gram_cnt]; /-> ⊢ hs2 (duo X (ten (cnt H 1) Y)) = ∑ x, gram X x * (gram (cnt H 1) x * gram Y x) -/ net []

theorem hs2_sqr [Chg R] : hs2 (duo (cnt R 1) (sqr B C)) = ip (ch0 B) (chan C) := by
  simp only [ip, ch0, pin, diagonal_mul]; simp only [← gram_cnt]; /-> ⊢ hs2 (duo (cnt R 1) (sqr B C)) = ∑ x, ∑ x_1, gram (cnt R 1) x * chan B x x_1 * chan C x x_1 -/ net []

theorem pinch [Chg H] : gram X ⬝ᵥ gram Y ≤ 4 * (gram X ⬝ᵥ pin H *ᵥ gram Y) := by
  have k (f : H → ℝ) := (single_le_sum (fun _ _ => sq_nonneg _) (mem_univ 0)).trans (parseval f).le
  --> k : ∀ (f : H → ℝ), ‖∑ i, chi (0 * cg i) * ↑(f i)‖ ^ 2 ≤ ∑ i, ∑ j, (4 * if cg i = cg j then 1 else 0) * f i * f j
  simp only [zero_mul, chi_zero, one_mul, ← Complex.ofReal_sum, Complex.norm_real, Real.norm_eq_abs, sq_abs] at k
  --> k : ∀ (f : H → ℝ), (∑ i, f i) ^ 2 ≤ ∑ i, ∑ j, (4 * if cg i = cg j then 1 else 0) * f i * f j
  rw [← hs2_duo]
  --> ⊢ hs2 (duo X Y) ≤ 4 * gram X ⬝ᵥ pin H *ᵥ gram Y
  refine (sum_le_sum fun _ _ => sum_le_sum fun _ _ => k _).trans_eq ?_
  --> ⊢ ∑ i, ∑ i_1, ∑ i_2, ∑ j, (4 * if cg i_2 = cg j then 1 else 0) * ten X Y i_2 i i_1 * ten X Y j i i_1 = 4 * gram X ⬝ᵥ pin H *ᵥ gram Y
  simp only [dotProduct, pin, mulVec_diagonal]; /-> ⊢ … = 4 * ∑ x, gram X x * ((if cg x.1 = cg x.2 then 1 else 0) * gram Y x) -/ net []

/-! Sums of stacks. -/
def atop (X : End H a b) (Y : End H c b) : End H (a ⊕ c) b := fun h => fromRows (X h) (Y h)
def beside (X : End H a b) (Y : End H a c) : End H a (b ⊕ c) := fun h => fromCols (X h) (Y h)
def blk (X : End H a b) (Y : End H d e) : End H (a ⊕ d) (b ⊕ e) := fun h => fromBlocks (X h) 0 0 (Y h)

theorem cat_blk (Y' : End L e c) : cat (blk X Y) (atop X' Y') = atop (cat X X') (cat Y Y') := by
  funext; /-> x✝² : H × L;  x✝¹ : a ⊕ d;  x✝ : c  ⊢ cat (blk X Y) (atop X' Y') x✝² x✝¹ x✝ = atop (cat X X') (cat Y Y') x✝² x✝¹ x✝ -/ simp [cat, blk, atop, fromBlocks_mul_fromRows]
theorem cat_beside (Y : End H a e) (Y' : End L e c) : cat (beside X Y) (atop X' Y') = cat X X' + cat Y Y' :=
  funext fun _ => fromCols_mul_fromRows ..

/-- An expression of the engine whose value is `x`. -/
structure Val {α : Type} (x : α) where
  v : α
  eq : v = x

namespace Val
variable {X X' Y}
theorem is {α : Type} {x : α} (v : Val x) (y) (h : v.1 = y) : y = x := h ▸ v.2

macro "cats" : tactic => `(tactic| simp only [Val.eq, duo_cat, ten_cat, app_cat, sqr_cat, act_cat, pre_cat, post_cat, smul_cat, flow_cat, tap_cat, cnt_cat,
  cat_blk, cat_beside])

def mul {A : Matrix a b ℝ} {B : Matrix b c ℝ} {C} (x : Val A) (y : Val B) (h : A * B = C := by cats) : Val C := ⟨x.1 * y.1, by rw [x.2, y.2, h]⟩
def nil : Val (0 : Matrix a Unit ℝ) := ⟨of fun _ _ => 0, rfl⟩
def nil2 : Val (0 : Matrix (a ⊕ b) Unit ℝ) := ⟨fromRows nil.1 nil.1, fromRows_zero⟩

def atop {Y : End H c b} (x : Val (tall (tr X))ᵀ) (y : Val (tall (tr Y))ᵀ) : Val (tall (tr (Small.atop X Y)))ᵀ :=
  ⟨fromRows x.1 y.1, by cats; /-> ⊢ (tall (tr X))ᵀ.fromRows (tall (tr Y))ᵀ = (tall (tr (Small.atop X Y)))ᵀ -/ ext (i | i) <;> rfl⟩
def beside {Y : End H a c} (x : Val (tall X)) (y : Val (tall Y)) : Val (tall (Small.beside X Y)) := ⟨fromCols x.1 y.1, by cats; /-> ⊢ (tall X).fromCols (tall Y) = tall (Small.beside X Y) -/ rfl⟩
def smul (t : ℝ) (x : Val (tall X)) : Val (tall (t • X)) := ⟨t • x.1, by cats; /-> ⊢ t • tall X = tall (t • X) -/ rfl⟩
def blk (x : Val (tall X)) (y : Val (tall Y)) (z : Val (0 : Matrix d Unit ℝ)) : Val (tall (Small.blk X Y)) :=
  ⟨fromCols ((1 : Matrix H H ℝ) ⊗ₖ fromRows 1 (z.1 * (nil (a := a)).1ᵀ) * x.1) ((1 : Matrix H H ℝ) ⊗ₖ fromRows ((nil (a := a)).1 * z.1ᵀ) 1 * y.1), by
    --> ⊢ (kroneckerMap (fun x1 x2 => x1 * x2) 1 (fromRows 1 (z.v * nil.vᵀ)) * x.v).fromCols (kroneckerMap (fun x1 x2 => x1 * x2) 1 ((nil.v * z.vᵀ).fromRows 1) * y.v) = tall (Small.blk X Y)
    cats; /-> ⊢ (kroneckerMap (fun x1 x2 => x1 * x2) 1 (fromRows 1 (0 * 0ᵀ)) * tall X).fromCols (kroneckerMap (fun x1 x2 => x1 * x2) 1 ((0 * 0ᵀ).fromRows 1) * tall Y) = tall (Small.blk X Y) -/ ext ⟨h, i | i⟩ (j | j) <;> simp [tall, Small.blk, mul_apply, Fintype.sum_prod_type, one_apply]⟩

def source (x : Val (tall (tr X))ᵀ) : Val (flow X) := ⟨x.1 * (1 : Matrix (H × b) (H × b) ℝ) * x.1ᵀ, by rw [x.2, Matrix.mul_one]; /-> ⊢ (tall (tr X))ᵀ * (tall (tr X))ᵀᵀ = flow X -/ rfl⟩
def step {Z} (x : Val (tall X)) (y : Val (flow X')) (h : flow (cat X X') = Z := by cats) : Val Z := ⟨ptrace (x.1 * y.1 * x.1ᵀ), by rw [← h]; /-> ⊢ ptrace (x.v * y.v * x.vᵀ) = flow (cat X X') -/ cats⟩
def tap {t} (x : Val (tall X)) (y : Val (flow X')) (h : hs2 (wide (cat X X')) = t := by cats) : Val t :=
  ⟨∑ i, 1 ^ 2 * (x.1 * y.1 * x.1ᵀ) i i, by rw [← h]; /-> ⊢ ∑ i, 1 ^ 2 * (x.v * y.v * x.vᵀ) i i = hs2 (wide (cat X X')) -/ cats⟩

end Val
end
end Small
end

section -- Small.Temple
/-! From approximate eigenvectors of a nearly rank-one matrix to exact ones. -/
namespace Small
open TN Clo Matrix
variable {m : Type} [Fintype m] {E : Matrix m m ℝ} {v u p q : m → ℝ} {a b c g K d d' n r s t ρ ρ' ζ μ : ℝ} {j : ℕ}

theorem exists_eigen (hd : hs (E - t • vecMulVec v u) ≤ d) (hu : vn u ≤ n) (hr : vn (E *ᵥ v - v) ≤ r) (t0 : 0 ≤ t)
    (z0 : 0 ≤ ζ) (h1 : r + d * ζ + t * n * ζ * ζ ≤ ζ) (h2 : d + 2 * (t * n * ζ) < 1) :
    ∃ z, vn z ≤ ζ ∧ E *ᵥ (v + z) = (1 + t * u ⬝ᵥ z) • (v + z) := by
  generalize e : E - t • vecMulVec v u = Y at hd
  --> Y : Matrix m m ℝ;  e : E - t • vecMulVec v u = Y;  hd : hs Y ≤ d
  have o := OpLe.of_hs hd
  --> o : OpLe Y d
  have d0 := o.1
  --> d0 : 0 ≤ d
  have n0 := (vn_nonneg u).trans hu
  --> n0 : 0 ≤ n
  have k (x y : m → ℝ) : vn ((t * u ⬝ᵥ x) • y) ≤ t * n * vn x * vn y := by
    grw [vn_smul, abs_mul, abs_of_nonneg t0, abs_dot_le, hu, ← mul_assoc]
  let F (z : EuclideanSpace ℝ m) := WithLp.toLp 2 (E *ᵥ v - v + Y *ᵥ z.1 - (t * u ⬝ᵥ z.1) • z.1)
  have w (z : EuclideanSpace ℝ m) : ‖z‖ = vn z.1 := (vn_eq_norm _).symm
  have f : Set.MapsTo F {z | ‖z‖ ≤ ζ} {z | ‖z‖ ≤ ζ} := fun z (a : ‖z‖ ≤ ζ) => by
    --> z : EuclideanSpace ℝ m;  a : ‖z‖ ≤ ζ  ⊢ F z ∈ {z | ‖z‖ ≤ ζ}
    rw [w] at a; /-> a : vn z.ofLp ≤ ζ -/ grw [Set.mem_ofPred, w, vn_sub_le, vn_add_le, hr, o.vn_le, k, a, a, h1]
  obtain ⟨z, a, b, -⟩ := ContractingWith.exists_fixedPoint' (K := ⟨d + 2 * (t * n * ζ), by positivity⟩)
    (isClosed_le continuous_norm continuous_const).isComplete f ⟨h2, .of_dist_le_mul fun ⟨x, (a : ‖x‖ ≤ ζ)⟩ ⟨y, (b : ‖y‖ ≤ ζ)⟩ => by
      --> x✝¹ x✝ : ↑{z | ‖z‖ ≤ ζ};  x : EuclideanSpace ℝ m;  a : ‖x‖ ≤ ζ;  y : EuclideanSpace ℝ m;  b : ‖y‖ ≤ ζ
      --> ⊢ dist (Set.MapsTo.restrict F {z | ‖z‖ ≤ ζ} {z | ‖z‖ ≤ ζ} f ⟨x, a⟩) (Set.MapsTo.restrict F {z | ‖z‖ ≤ ζ} {z | ‖z‖ ≤ ζ} f ⟨y, b⟩) ≤ ↑⟨d + 2 * (t * n * ζ), ⋯⟩ * dist ⟨x, a⟩ ⟨y, b⟩
      show dist (F x) (F y) ≤ (d + _) * dist x y
      --> ⊢ dist (F x) (F y) ≤ (d + 2 * (t * n * ζ)) * dist x y
      simp only [dist_eq_norm, w, WithLp.ofLp_sub] at a b ⊢
      --> a : vn x.ofLp ≤ ζ;  b : vn y.ofLp ≤ ζ
      --> ⊢ vn ((F x).ofLp - (F y).ofLp) ≤ (d + 2 * (t * n * ζ)) * vn (x.ofLp - y.ofLp)
      rw [show (F x).1 - (F y).1 = Y *ᵥ (x.1 - y.1) - (t * u ⬝ᵥ x.1) • (x.1 - y.1) - (t * u ⬝ᵥ (x.1 - y.1)) • y.1 by
        simp only [F, mulVec_sub, dotProduct_sub]; /-> ⊢ E *ᵥ v - v + Y *ᵥ x.ofLp - (t * u ⬝ᵥ x.ofLp) • x.ofLp - (E *ᵥ v - v + Y *ᵥ y.ofLp - (t * u ⬝ᵥ y.ofLp) • y.ofLp) = Y *ᵥ x.ofLp - Y *ᵥ y.ofLp - … - (t * (u ⬝ᵥ x.ofLp - u ⬝ᵥ y.ofLp)) • y.ofLp -/ module]
      --> ⊢ vn (Y *ᵥ (x.ofLp - y.ofLp) - (t * u ⬝ᵥ x.ofLp) • (x.ofLp - y.ofLp) - (t * u ⬝ᵥ (x.ofLp - y.ofLp)) • y.ofLp) ≤ …
      generalize x.1 - y.1 = z
      --> z : (i : m) → (fun x => ℝ) i
      --> ⊢ vn (Y *ᵥ z - (t * u ⬝ᵥ x.ofLp) • z - (t * u ⬝ᵥ z) • y.ofLp) ≤ (d + 2 * (t * n * ζ)) * vn z
      grw [vn_sub_le, vn_sub_le, o.vn_le, k, k, a, b]; linr []⟩ (x := 0) (by simpa) (edist_ne_top _ _)
  --> z : EuclideanSpace ℝ m;  a : z ∈ {z | ‖z‖ ≤ ζ};  b : Function.IsFixedPt F z
  replace b := congrArg WithLp.ofLp b
  --> b : (F z).ofLp = z.ofLp
  simp only [F, ← e, sub_mulVec, smul_mulVec, vecMulVec_mulVec'] at b
  --> b : E *ᵥ v - v + (E *ᵥ z.ofLp - t • (u ⬝ᵥ z.ofLp) • v) - (t * u ⬝ᵥ z.ofLp) • z.ofLp = z.ofLp
  exact ⟨z.1, w z ▸ a, by rw [mulVec_add]; /-> ⊢ E *ᵥ v + E *ᵥ z.ofLp = (1 + t * u ⬝ᵥ z.ofLp) • (v + z.ofLp) -/ linear_combination (norm := module) b⟩

theorem hs_rest (h : hs2 E ≤ a) (k : b ≤ v ⬝ᵥ E *ᵥ u) (hv : vn v ≤ n) (hu : vn u ≤ n)
    (N : 0 ≤ t ∧ 0 ≤ d ∧ a - 2 * (t * b) + t ^ 2 * (n * n) ^ 2 ≤ d ^ 2) : hs (E - t • vecMulVec v u) ≤ d := by
  obtain ⟨t0, d0, N⟩ := N
  --> t0 : 0 ≤ t;  d0 : 0 ≤ d;  N : a - 2 * (t * b) + t ^ 2 * (n * n) ^ 2 ≤ d ^ 2
  have n0 := (vn_nonneg u).trans hu
  --> n0 : 0 ≤ n
  grw [hs_le_iff d0, hs2_sub, h, ip_smul_right, ip_comm, ip_vecMulVec, ← k, hs2_smul, ← hs_sq, hs_vecMulVec, hv, hu, N]

/-- `Spl E c K d`, with eigenvectors near `v` and `u` whose overlap is at least `g`. -/
def Lead (E : Matrix m m ℝ) (v u : m → ℝ) (c K d g ζ μ : ℝ) : Prop := ∃ lam Y y z z' s, 0 < lam ∧ lam ≤ c ∧ hs Y ≤ d ∧
  (Split E lam (v + z) (s • (u + z')) Y y ∧ vn (v + z) * vn (s • (u + z')) ≤ K) ∧ |s| ≤ g⁻¹ ∧
  (vn z ≤ ζ ∧ |u ⬝ᵥ z| ≤ μ) ∧ vn z' ≤ ζ ∧ |v ⬝ᵥ z'| ≤ μ

/-- Without a lower bound on the Rayleigh quotient, take `ρ' = n * r`. -/
theorem temple (hd : hs (E - t • vecMulVec v u) ≤ d') (hv : vn v ≤ n) (hu : vn u ≤ n) (rv : vn (E *ᵥ v - v) ≤ r)
    (ru : vn (u ᵥ* E - u) ≤ r) (uv : s ≤ u ⬝ᵥ v) (h : -ρ' ≤ u ⬝ᵥ (E *ᵥ v - v) ∧ u ⬝ᵥ (E *ᵥ v - v) ≤ ρ)
    (N : 0 < t ∧ 0 ≤ ζ ∧ r + d' * ζ + t * n * ζ * ζ ≤ ζ ∧ d' + 2 * (t * n * ζ) < 1 ∧ n * ζ < s ∧ 1 ≤ c ∧ c ≤ 1 + t * μ ∧
      t * μ < 1 ∧ ρ + r * ζ ≤ (c - 1) * (s - n * ζ) ∧ ρ' + r * ζ ≤ t * μ * (s - n * ζ) ∧ 0 < g ∧ g ≤ s - 2 * μ - ζ * ζ ∧
      (n + ζ) * (g⁻¹ * (n + ζ)) ≤ K ∧ 0 ≤ d ∧ d' + t * (ζ * n + (n + ζ) * ζ) ≤ (1 - t * μ) * d) :
    Lead E v u c K d g ζ μ := by
  obtain ⟨t0, z0, n1, n2, n3, c1, c2, m1, n4, n5, g0, n6, n7, d0, n8⟩ := N
  --> t0 : 0 < t;  z0 : 0 ≤ ζ;  n1 : r + d' * ζ + t * n * ζ * ζ ≤ ζ;  n2 : d' + 2 * (t * n * ζ) < 1
  --> n3 : n * ζ < s;  c1 : 1 ≤ c;  c2 : c ≤ 1 + t * μ;  m1 : t * μ < 1
  --> n4 : ρ + r * ζ ≤ (c - 1) * (s - n * ζ);  n5 : ρ' + r * ζ ≤ t * μ * (s - n * ζ);  g0 : 0 < g
  --> n6 : g ≤ s - 2 * μ - ζ * ζ;  n7 : (n + ζ) * (g⁻¹ * (n + ζ)) ≤ K;  d0 : 0 ≤ d
  --> n8 : d' + t * (ζ * n + (n + ζ) * ζ) ≤ (1 - t * μ) * d
  have n0 := (vn_nonneg u).trans hu
  --> n0 : 0 ≤ n
  obtain ⟨z, a, e⟩ := exists_eigen hd hu rv t0.le z0 n1 n2
  --> z : m → ℝ;  a : vn z ≤ ζ;  e : E *ᵥ (v + z) = (1 + t * u ⬝ᵥ z) • (v + z)
  obtain ⟨z', b, f⟩ := exists_eigen (E := Eᵀ) (by rw [← hs_transpose] at hd; simpa using hd) hv (mulVec_transpose E u ▸ ru) t0.le z0 n1 n2
  --> z' : m → ℝ;  b : vn z' ≤ ζ;  f : Eᵀ *ᵥ (u + z') = (1 + t * v ⬝ᵥ z') • (u + z')
  rw [mulVec_transpose] at f
  --> f : (u + z') ᵥ* E = (1 + t * v ⬝ᵥ z') • (u + z')
  have k {x y : m → ℝ} {a b} (h : vn x ≤ a) (k : vn y ≤ b) :=
    abs_le.1 ((abs_dot_le x y).trans (mul_le_mul h k (vn_nonneg y) ((vn_nonneg x).trans h)))
  --> k : ∀ {x y : m → ℝ} {a b : ℝ}, vn x ≤ a → vn y ≤ b → -(a * b) ≤ x ⬝ᵥ y ∧ x ⬝ᵥ y ≤ a * b
  have key {x y w} (e : t * x * (u ⬝ᵥ v + x) = u ⬝ᵥ (E *ᵥ v - v) + y) (a : -(n * ζ) ≤ x) (b : -(r * ζ) ≤ y ∧ y ≤ r * ζ) (l : 1 + t * x = w) :
      |x| ≤ μ ∧ 1 - t * μ ≤ w ∧ w ≤ c := by
    have p : s - n * ζ ≤ u ⬝ᵥ v + x := by linr [a, uv]
    have q := (sub_pos.2 n3).trans_le p
    --> q : 0 < u ⬝ᵥ v + x
    have i : t * x ≤ c - 1 := le_of_mul_le_mul_right (by linr [e, h, b, n4, mul_le_mul_of_nonneg_left p (sub_nonneg.2 c1)]) q
    have j : -(t * μ) ≤ t * x := le_of_mul_le_mul_right (by linr [e, h, b, n5, mul_le_mul_of_nonneg_left (a := t * μ) p (by linr [c1, c2])]) q
    exact ⟨abs_le.2 (by constructor <;> exact le_of_mul_le_mul_left (by linr [i, j, c2]) t0), by linr [i, j, l]⟩
  have e1 := congrArg (u ⬝ᵥ ·) e
  --> e1 : u ⬝ᵥ E *ᵥ (v + z) = u ⬝ᵥ (1 + t * u ⬝ᵥ z) • (v + z)
  have f1 := congrArg (· ⬝ᵥ v) f
  --> f1 : (u + z') ᵥ* E ⬝ᵥ v = (1 + t * v ⬝ᵥ z') • (u + z') ⬝ᵥ v
  obtain ⟨a1, l1, l2⟩ := key (by simp [mulVec_add, dotProduct_mulVec] at e1 ⊢; linr [e1]) (k hu a).1 (k ru a) rfl
  --> a1 : |u ⬝ᵥ z| ≤ μ;  l1 : 1 - t * μ ≤ 1 + t * u ⬝ᵥ z;  l2 : 1 + t * u ⬝ᵥ z ≤ c
  obtain ⟨b1, -⟩ := key (by simp [← dotProduct_mulVec, dotProduct_comm z'] at f1 ⊢; linr [f1]) (k hv b).1 (k rv b) rfl
  --> b1 : |v ⬝ᵥ z'| ≤ μ
  generalize 1 + t * u ⬝ᵥ z = lam at e l1 l2
  --> lam : ℝ;  e : E *ᵥ (v + z) = lam • (v + z);  l1 : 1 - t * μ ≤ lam;  l2 : lam ≤ c
  have l0 : 0 < lam := by linr [l1, m1]
  obtain ⟨w, hw, w1⟩ : ∃ w, (u + z') ⬝ᵥ (v + z) = w ∧ g ≤ w :=
    ⟨_, rfl, by simp [dotProduct_comm z']; /-> ⊢ g ≤ u ⬝ᵥ v + v ⬝ᵥ z' + (u ⬝ᵥ z + z ⬝ᵥ z') -/ linr [abs_le.1 a1, abs_le.1 b1, k a b, n6, uv]⟩
  have w0 := g0.trans_le w1
  --> w0 : 0 < w
  have w2 : |w⁻¹| ≤ g⁻¹ := by grw [abs_inv, abs_of_pos w0, ← w1]
  rw [show 1 + t * v ⬝ᵥ z' = lam by
    simpa only [e, f, dotProduct_smul, smul_dotProduct, hw, smul_left_inj w0.ne'] using (dotProduct_mulVec (u + z') E (v + z)).symm] at f
  --> f : (u + z') ᵥ* E = lam • (u + z')
  refine ⟨lam, lam⁻¹ • (E - t • vecMulVec (v + z) (u + z')), 1 - t * w / lam, z, z', w⁻¹, l0, l2, ?_,
    ⟨?_, by grw [vn_smul, w2, vn_add_le, vn_add_le, hv, hu, a, b, n7]⟩, w2, ⟨a, a1⟩, b, b1⟩
  --> ⊢ hs (lam⁻¹ • (E - t • vecMulVec (v + z) (u + z'))) ≤ d
  · grw [hs_smul, abs_inv, abs_of_pos l0, inv_mul_le_iff₀ l0, ← l1, vecMulVec_add, add_vecMulVec v z u, add_assoc, smul_add, ← sub_sub,
      hs_sub_le, hd, hs_smul, abs_of_pos t0, hs_add_le, hs_vecMulVec, hs_vecMulVec, vn_add_le, hv, hu, a, b, n8]
  --> ⊢ Split E lam (v + z) (w⁻¹ • (u + z')) (lam⁻¹ • (E - t • vecMulVec (v + z) (u + z'))) (1 - t * w / lam)
  generalize v + z = v, u + z' = u at e f hw ⊢
  --> hd : hs (E - t • vecMulVec v✝ u✝) ≤ d';  hv : vn v✝ ≤ n;  hu : vn u✝ ≤ n;  rv : vn (E *ᵥ v✝ - v✝) ≤ r
  --> ru : vn (u✝ ᵥ* E - u✝) ≤ r;  uv : s ≤ u✝ ⬝ᵥ v✝
  --> h : -ρ' ≤ u✝ ⬝ᵥ (E *ᵥ v✝ - v✝) ∧ u✝ ⬝ᵥ (E *ᵥ v✝ - v✝) ≤ ρ
  --> key : ∀ {x y w : ℝ}, t * x * (u✝ ⬝ᵥ v✝ + x) = u✝ ⬝ᵥ (E *ᵥ v✝ - v✝) + y → …
  --> e1 : u✝ ⬝ᵥ E *ᵥ (v✝ + z) = u✝ ⬝ᵥ (1 + t * u✝ ⬝ᵥ z) • (v✝ + z)
  --> f1 : (u✝ + z') ᵥ* E ⬝ᵥ v✝ = (1 + t * v✝ ⬝ᵥ z') • (u✝ + z') ⬝ᵥ v✝;  a1 : |u✝ ⬝ᵥ z| ≤ μ
  --> b1 : |v✝ ⬝ᵥ z'| ≤ μ;  e : E *ᵥ v = lam • v;  f : u ᵥ* E = lam • u;  hw : u ⬝ᵥ v = w
  --> ⊢ Split E lam v (w⁻¹ • u) (lam⁻¹ • (E - t • vecMulVec v u)) (1 - t * w / lam)
  refine ⟨?_, by simp [hw, w0.ne'], ?_, ?_⟩ <;> simp only [vecMulVec_smul, smul_mulVec, sub_mulVec, vecMulVec_mulVec', smul_vecMul,
    vecMul_smul, vecMul_sub, vecMul_vecMulVec, smul_dotProduct, smul_eq_mul, e, f, hw] <;> match_scalars <;> field

theorem Lead.of_smul (t0 : 0 < t) : Lead (t⁻¹ • E) v u c K d g ζ μ → Lead E v u (t * c) K d g ζ μ
  | ⟨_, _, _, _, _, _, a, b, c, ⟨S, k⟩, e⟩ => ⟨_, _, _, _, _, _, mul_pos t0 a, by gcongr, c, ⟨S.of_inv_smul t0.ne', k⟩, e⟩

theorem Lead.spl : Lead E v u c K d g ζ μ → Spl E c K d | ⟨_, _, _, _, _, _, a, b, c, S, _⟩ => ⟨_, _, _, a, b, c, _, _, S⟩

/-- `s` and `t` are free. -/
theorem Lead.sandwich [DecidableEq m] (h : Lead E v u c K d g ζ μ) (hj : 1 ≤ j) (ha : |p ⬝ᵥ v| + |s| * μ + vn (p - s • u) * ζ ≤ a)
    (hb : |q ⬝ᵥ u| + |t| * μ + vn (q - t • v) * ζ ≤ b) :
    |p ⬝ᵥ (E ^ j) *ᵥ q| ≤ c ^ j * ((1 + d ^ j) * (g⁻¹ * b * a) + d ^ j * vn p * vn q) := by
  obtain ⟨lam, Y, y, z, z', w, l0, l1, hY, ⟨S, -⟩, hw, x, x'⟩ := h
  --> lam : ℝ;  Y : Matrix m m ℝ;  y : ℝ;  z z' : m → ℝ;  w : ℝ;  l0 : 0 < lam;  l1 : lam ≤ c
  --> hY : hs Y ≤ d;  S : Split E lam (v + z) (w • (u + z')) Y y;  hw : |w| ≤ g⁻¹
  --> x : vn z ≤ ζ ∧ |u ⬝ᵥ z| ≤ μ;  x' : vn z' ≤ ζ ∧ |v ⬝ᵥ z'| ≤ μ
  have k {p v u z : m → ℝ} {s a} (h : |p ⬝ᵥ v| + |s| * μ + vn (p - s • u) * ζ ≤ a) (x : vn z ≤ ζ ∧ |u ⬝ᵥ z| ≤ μ) : |p ⬝ᵥ (v + z)| ≤ a := by
    grw [← h, ← x.1, ← x.2, ← abs_dot_le, ← abs_mul, ← abs_add_three]; /-> ⊢ |p ⬝ᵥ (v + z)| ≤ |p ⬝ᵥ v + s * u ⬝ᵥ z + (p - s • u) ⬝ᵥ z| -/ simp
  replace hY := hs_pow_le hY hj
  --> hY : hs (Y ^ j) ≤ d ^ j
  have d0 := (hs_nonneg _).trans hY
  --> d0 : 0 ≤ d ^ j
  have b0 := (abs_nonneg _).trans (k hb x')
  --> b0 : 0 ≤ b
  have g0 := (abs_nonneg _).trans hw
  --> g0 : 0 ≤ g⁻¹
  simp only [(S.pow j).eq, smul_mulVec, add_mulVec, vecMulVec_mulVec', dotProduct_smul, dotProduct_add p (_ • _), smul_dotProduct,
    smul_eq_mul, abs_mul, abs_pow, abs_of_pos l0]
  --> ⊢ lam ^ j * |(1 - y ^ j) * (w * (u + z') ⬝ᵥ q * p ⬝ᵥ (v + z)) + p ⬝ᵥ Y ^ j *ᵥ q| ≤ …
  have c0 := l0.trans_le l1
  --> c0 : 0 < c
  grw [l1, abs_add_le, (OpLe.of_hs hY).abs_dot, abs_mul, abs_mul, abs_mul, abs_sub, abs_one, (S.pow j).abs_y, hY, hw,
    dotProduct_comm _ q, k hb x', k ha x]

end Small
end

section -- Small.Near
/-! From norms of networks of a dyadic slab `B`, through a symmetric slab `M`, to the channel of the true slab `X`. -/
namespace Small
open TN Clo Matrix Finset
open scoped Kronecker
noncomputable section
set_option maxHeartbeats 200000
fintypes H L R S a b c d e f u
variable {A N : Matrix a b ℝ} {Q : Matrix b c ℝ} {T T' O K α β ε m n r s s' k k' l ρ ρ' : ℝ}

theorem hs_of (h : hs2 A ≤ T) : hs A ≤ √T := Real.sqrt_le_sqrt h

theorem ip_le {D : Matrix a a ℝ} (h : OpLe D 1) (A N : Matrix a b ℝ) : |ip A (D * N)| ≤ hs A * hs N := by
  grw [abs_ip_le, h.hs_mul_left, one_mul]

theorem norm_split {D : Matrix a a ℝ} (h : OpLe D 1) (t : hs2 (N * Q) = T) (o : hs2 (Qᵀ * Q - 1) ≤ O) :
    |ip (N * Q) (D * (N * Q)) + ip (N * (1 - Q * Qᵀ)) (D * (N * (1 - Q * Qᵀ))) - ip N (D * N)| ≤ √O * T := by
  have k (A : Matrix a c ℝ) (N : Matrix a b ℝ) : ip (A * Qᵀ) N = ip A (N * Q) ∧ ip N (A * Qᵀ) = ip (N * Q) A := by constructor <;> net []
  refine le_of_eq_of_le (congrArg abs ?_) ((ip_le h (N * Q) (N * Q * (Qᵀ * Q - 1))).trans ?_)
  --> ⊢ … = ip (N * Q) (D * (N * Q * (Qᵀ * Q - 1)))
  · simp only [Matrix.mul_sub, Matrix.mul_one, ← Matrix.mul_assoc, ip_sub_left, ip_sub_right, (k _ _).1, (k _ N).2]; /-> ⊢ ip (N * Q) (D * N * Q) + (ip N (D * N) - ip (N * Q) (D * N * Q) - (ip (N * Q) (D * N * Q) - ip (N * Q) (D * N * Q * Qᵀ * Q))) - ip N (D * N) = ip (N * Q) (D * N * Q * Qᵀ * Q) - ip (N * Q) (D * N * Q) -/ linr []
  --> ⊢ hs (N * Q) * hs (N * Q * (Qᵀ * Q - 1)) ≤ √O * T
  · grw [hs_mul_le (N * Q), hs_of o, ← t, ← hs_sq]; /-> ⊢ hs (N * Q) * (hs (N * Q) * √O) ≤ √O * hs (N * Q) ^ 2 -/ linr []

theorem norm_ge (e : A = N) (t : hs2 (A * Q) = T) (o : hs2 (Qᵀ * Q - 1) ≤ O) : T - √O * T ≤ hs2 N := by
  have := norm_split .one t o
  --> this : |ip (A * Q) (1 * (A * Q)) + ip (A * (1 - Q * Qᵀ)) (1 * (A * (1 - Q * Qᵀ))) - ip A (1 * A)| ≤ √O * T
  simp only [Matrix.one_mul, ip_self, t] at this
  --> this : |T + hs2 (A * (1 - Q * Qᵀ)) - hs2 A| ≤ √O * T
  subst e
  --> ⊢ T - √O * T ≤ hs2 A
  linr [le_of_abs_le this, hs2_nonneg (A * (1 - Q * Qᵀ))]

theorem norm_ip {D : Matrix a a ℝ} (h : OpLe D 1) (t : hs2 (A * Q) = T) (o : hs2 (Qᵀ * Q - 1) ≤ O) (k : hs2 (A * (1 - Q * Qᵀ)) ≤ K) :
    ip A (D * A) ≤ ip (A * Q) (D * (A * Q)) + √O * T + K := by
  have := le_of_abs_le (ip_le h (A * (1 - Q * Qᵀ)) (A * (1 - Q * Qᵀ)))
  --> this : ip (A * (1 - Q * Qᵀ)) (D * (A * (1 - Q * Qᵀ))) ≤ hs (A * (1 - Q * Qᵀ)) * hs (A * (1 - Q * Qᵀ))
  linr [abs_le.1 (norm_split h t o), this, (hs_sq _).trans_le k]

theorem norm_le (e : A = N) (t : hs2 (A * Q) = T) (o : hs2 (Qᵀ * Q - 1) ≤ O) (k : hs2 (A * (1 - Q * Qᵀ)) ≤ K) : hs2 N ≤ T + √O * T + K := by
  simpa only [Matrix.one_mul, ip_self, t, ← e] using norm_ip .one t o k

/-- A contraction that negates differences of charges. -/
def Flip [Chg H] (P : Matrix H H ℝ) : Prop := OpLe P 1 ∧ ∃ z, ∀ i j, P i j = 0 ∨ cg i + cg j = z

theorem Flip.kron [Chg H] [Chg L] {P : Matrix H H ℝ} {P' : Matrix L L ℝ} : Flip P → Flip P' → Flip (P ⊗ₖ P')
  | ⟨a, z, b⟩, ⟨c, w, d⟩ => ⟨mul_one (1 : ℝ) ▸ a.kron c, z + w, fun i j => (b i.1 j.1).elim (.inl <| mul_eq_zero_of_left · _) fun b =>
    (d i.2 j.2).imp (mul_eq_zero_of_right _) fun d => by rw [← b, ← d]; /-> ⊢ cg i + cg j = cg i.1 + cg j.1 + (cg i.2 + cg j.2) -/ exact add_add_add_comm ..⟩

theorem Flip.vn [Chg H] {P : Matrix H H ℝ} (h : Flip P) (x) : vn (P ⊗ₖ P *ᵥ x) ≤ vn x := by simpa using (h.1.kron h.1).vn_le x

theorem Flip.pin [Chg H] {P : Matrix H H ℝ} : Flip P → pin H * P ⊗ₖ P = P ⊗ₖ P * pin H := fun ⟨_, z, h⟩ => by
  --> ⊢ Small.pin H * kroneckerMap (fun x1 x2 => x1 * x2) P P = kroneckerMap (fun x1 x2 => x1 * x2) P P * Small.pin H
  ext i j
  --> i j : H × H  ⊢ (Small.pin H * …) i j = (… * Small.pin H) i j
  simp only [Small.pin, diagonal_mul, mul_diagonal, ← eq_sub_iff_add_eq] at h ⊢
  --> h : ∀ (i j : H), P i j = 0 ∨ cg i = z - cg j
  --> ⊢ (if cg i.1 = cg i.2 then 1 else 0) * kroneckerMap (fun x1 x2 => x1 * x2) P P i j = kroneckerMap (fun x1 x2 => x1 * x2) P P i j * if cg j.1 = cg j.2 then 1 else 0
  obtain a | a := h i.1 j.1 <;> obtain b | b := h i.2 j.2 <;> simp [a, b]

/-- The left-right mirror acts by `P` on horizontal legs, and by `σ`, `τ` on vertical ones. -/
def Mir (P : Matrix H H ℝ) (M : Ten H d H u) (σ : d ≃ d) (τ : u ≃ u) : Prop := ∀ d u, (TN.slice M d u)ᵀ * P = P * TN.slice M (σ d) (τ u)

theorem Mir.vcat {M : Ten H d H e} {M' : Ten L e L u} {P P' σ τ ρ} (h : Mir P M σ τ) (k : Mir P' M' τ ρ) : Mir (P ⊗ₖ P') (vcat M M') σ ρ :=
  fun d u => by
  --> ⊢ (TN.slice (TN.vcat M M') d u)ᵀ * kroneckerMap (fun x1 x2 => x1 * x2) P P' = kroneckerMap (fun x1 x2 => x1 * x2) P P' * TN.slice (TN.vcat M M') (σ d) (ρ u)
  simp only [slice_vcat, transpose_sum, Finset.sum_mul, Finset.mul_sum, ← kroneckerMap_transpose, ← mul_kronecker_mul, h _ _, k _ _]
  --> ⊢ ∑ x, kroneckerMap (fun x1 x2 => x1 * x2) (P * TN.slice M (σ d) (τ x)) (P' * TN.slice M' (τ x) (ρ u)) = ∑ x, kroneckerMap (fun x1 x2 => x1 * x2) (P * TN.slice M (σ d) x) (P' * TN.slice M' x (ρ u))
  exact Fintype.sum_equiv τ _ _ fun _ => rfl

theorem Mir.chan {M : Ten H d H u} {P σ τ} (h : Mir P M σ τ) : (chan M)ᵀ * P ⊗ₖ P = P ⊗ₖ P * chan M := by
  simp only [chan_eq_sum, transpose_sum, Finset.sum_mul, Finset.mul_sum, ← kroneckerMap_transpose, ← mul_kronecker_mul, h _ _]
  --> ⊢ ∑ x, ∑ x_1, kroneckerMap (fun x1 x2 => x1 * x2) (P * TN.slice M (σ x) (τ x_1)) (P * TN.slice M (σ x) (τ x_1)) = ∑ x, ∑ x_1, kroneckerMap (fun x1 x2 => x1 * x2) (P * TN.slice M x x_1) (P * TN.slice M x x_1)
  exact Fintype.sum_equiv σ _ _ fun _ => Fintype.sum_equiv τ _ _ fun _ => rfl

abbrev tn (B : Ten H d R u) : ℝ := hs (wide (vert B))

theorem nT_tn (B : Ten H d R u) : nT B ≤ tn B := by
  refine (nT_le (hs_nonneg _)).2 (le_of_eq_of_le (congrArg Real.sqrt ?_) ((hs_mul_le (wide (vert B)) (wide (vert B))ᵀ).trans (by simp [sq])))
  --> ⊢ hs2 (chan B) = hs2 (wide (vert B) * (wide (vert B))ᵀ)
  net []

variable [Chg H]
theorem opLe_pin : OpLe (pin H) 1 := .diagonal zero_le_one fun _ => by split_ifs <;> simp

theorem hs_sqr (B C : Ten H d R u) : hs (duo (cnt H 1) (sqr B C)) ≤ nT B * nT C := by
  grw [hs_le_iff (by positivity), hs2_sqr, ip_comm, ch0, le_of_abs_le (ip_le opLe_pin _ _), nT_sq, nT_sq]; /-> ⊢ nT C * nT C * (nT B * nT B) ≤ (nT B * nT C) ^ 2 -/ linr []

theorem hs2_ch0 (B : Ten H d R u) : hs2 (duo (cnt H 1) (sqr B B)) = hs2 (ch0 B) := by
  rw [hs2_sqr]; /-> ⊢ ip (ch0 B) (chan B) = hs2 (ch0 B) -/ simp [ip, hs2, ch0, pin, sq]

/-- `X` is within `ε` of `B`, so their channels are within `Δ`. -/
structure Apx (B X : Ten H d H u) (ε α β Δ : ℝ) : Prop where
  near : tn (X - B) ≤ ε
  size : hs2 (duo (cnt H 1) (sqr B B)) ≤ α
  num : √√(4 * α) ≤ β ∧ (2 * β + ε) * ε ≤ Δ

variable {B M X : Ten H d H u} {Δ : ℝ}

theorem Apx.diff (h : Apx B X ε α β Δ) : hs (chan X - chan B) ≤ Δ ∧ hs (duo (cnt H 1) (sqr X X) - duo (cnt H 1) (sqr B B)) ≤ Δ := by
  obtain ⟨Y, rfl⟩ := add_left_surjective B X
  --> Y : Ten H d H u;  h : Apx B ((fun x => B + x) Y) ε α β Δ
  --> ⊢ hs (chan ((fun x => B + x) Y) - chan B) ≤ Δ ∧ hs (duo (cnt H 1) (sqr ((fun x => B + x) Y) ((fun x => B + x) Y)) - duo (cnt H 1) (sqr B B)) ≤ Δ
  have a : nT B ≤ β := h.num.1.trans' <| Real.sqrt_le_sqrt <| hs_of <| by
    --> ⊢ hs2 (chan B) ≤ 4 * α
    grw [← h.size, hs2_sqr]
    --> ⊢ hs2 (chan B) ≤ 4 * ip (ch0 B) (chan B)
    refine le_of_eq_of_le (by net []) ((pinch (a := Unit) (b := Unit) (fun _ => of fun _ _ => 1) (sqr B B)).trans_eq (congrArg _ ?_))
    --> ⊢ (gram fun x => of fun x x_1 => 1) ⬝ᵥ pin H *ᵥ gram (sqr B B) = ip (ch0 B) (chan B)
    simp only [dotProduct, pin, mulVec_diagonal, ch0, ip, diagonal_mul]; /-> ⊢ ∑ x, gram (fun x => of fun x x_1 => 1) x * ((if cg x.1 = cg x.2 then 1 else 0) * gram (sqr B B) x) = ∑ x, ∑ x_1, (if cg x.1 = cg x.2 then 1 else 0) * chan B x x_1 * chan B x x_1 -/ net []
  have b : (2 * nT B + nT Y) * nT Y ≤ Δ := by
    have b := (nT_tn Y).trans (add_sub_cancel_left B Y ▸ h.near)
    --> b : nT Y ≤ ε
    have := (nT_nonneg Y).trans b
    --> this : 0 ≤ ε
    grw [← h.num.2, ← a, ← b, ← b]
  refine ⟨(chan_add_le B Y).trans b, le_of_eq_of_le (congrArg hs ?_) <| (hs_add_le ..).trans <|
    (add_le_add (hs_sqr B Y) (hs_sqr Y (B + Y))).trans (by grw [nT_add_le]; /-> ⊢ nT B * nT Y + nT Y * (nT B + nT Y) ≤ Δ -/ linr [b])⟩
  --> ⊢ … - duo (cnt H 1) (sqr B B) = duo (cnt H 1) (sqr B Y) + duo (cnt H 1) (sqr Y (B + Y))
  ext
  --> i✝ : Fin 4 × d × d;  j✝ : Fin 1 × u × u
  --> ⊢ (… - duo (cnt H 1) (sqr B B)) i✝ j✝ = (duo (cnt H 1) (sqr B Y) + duo (cnt H 1) (sqr Y (B + Y))) i✝ j✝
  simp only [duo, ten, sqr, leg, stk, of_apply, kroneckerMap_apply, Matrix.add_apply, Matrix.sub_apply, Pi.add_apply, add_mul, mul_add, sum_add_distrib]
  linr []

/-- The hypotheses of `hs_rest` and `temple`, if `v' = v` and `u' = u`. -/
structure Trial (E : Matrix L L ℝ) (v u v' u' : L → ℝ) (α β n r s ρ' ρ : ℝ) : Prop where
  size : hs2 E ≤ α
  vEu : β ≤ v ⬝ᵥ E *ᵥ u
  nv : vn v ≤ n
  nu : vn u ≤ n
  rv : vn (E *ᵥ v - v') ≤ r
  ru : vn (u ᵥ* E - u') ≤ r
  uv : s ≤ u ⬝ᵥ v
  uEv : -ρ' ≤ u ⬝ᵥ (E *ᵥ v - v') ∧ u ⬝ᵥ (E *ᵥ v - v') ≤ ρ

theorem Trial.smul {E : Matrix L L ℝ} {v u} (h : Trial E v u (l • v) (l • u) α β n r s ρ' ρ) (l0 : 0 < l) :
    Trial (l⁻¹ • E) v u v u (α / l ^ 2) (β / l) n (r / l) s (ρ' / l) (ρ / l) := by
  have k (x y : L → ℝ) : l⁻¹ • x - y = l⁻¹ • (x - l • y) := by rw [smul_sub, inv_smul_smul₀ l0.ne']
  cases h
  --> size✝ : hs2 E ≤ α;  vEu✝ : β ≤ v ⬝ᵥ E *ᵥ u;  nv✝ : vn v ≤ n;  nu✝ : vn u ≤ n
  --> rv✝ : vn (E *ᵥ v - l • v) ≤ r;  ru✝ : vn (u ᵥ* E - l • u) ≤ r;  uv✝ : s ≤ u ⬝ᵥ v
  --> uEv✝ : -ρ' ≤ u ⬝ᵥ (E *ᵥ v - l • v) ∧ u ⬝ᵥ (E *ᵥ v - l • v) ≤ ρ
  constructor <;> simp only [hs2_smul, smul_mulVec, vecMul_smul, vn_smul, dotProduct_smul, smul_eq_mul, inv_pow, abs_inv, abs_of_pos l0, inv_mul_eq_div,
    ← neg_div, div_le_div_iff_of_pos_right, pow_pos, and_self, *]

theorem Apx.trial [Chg d] [Chg u] {U : End H a b} {P σ τ o} (h : Apx B X ε α β Δ) (hM : tn (M - B) ≤ ε) (C : Cons X o) (F : Flip P) (S : Mir P M σ τ)
    (vv : hs2 (duo U (ten (cnt H 1) U)) ≤ n) (res : vn (pin H *ᵥ (gram (app B U) - l • gram U)) ≤ r)
    (uv : hs2 (duo (act P U) (ten (cnt H 1) U)) ∈ Set.Icc s s') (uEv : hs2 (duo (act P U) (ten (cnt H 1) (app B U))) ∈ Set.Icc k k')
    (vEu : T ≤ hs2 (duo U (app B (act P U)))) (l0 : 0 < l) :
    Trial (ch0 X) (pin H *ᵥ gram U) (pin H *ᵥ gram (act P U)) (l • pin H *ᵥ gram U) (l • pin H *ᵥ gram (act P U)) ((√α + Δ) ^ 2)
      (T / 4 - Δ * √n * √(4 * n)) (√n) (r + 3 * Δ * √(4 * n)) s (l * s' - k + Δ * √n * √(4 * n)) (k' - l * s + Δ * √n * √(4 * n)) := by
  have a := OpLe.of_hs h.diff.1
  --> U : End H a✝ b;  a : OpLe (chan X - chan B) Δ
  have b := OpLe.of_hs (Apx.mk hM h.2 h.3).diff.1
  --> U : End H a✝ b✝;  b : OpLe (chan M - chan B) Δ
  have D0 := a.1
  --> D0 : 0 ≤ Δ
  have p (x) : vn (pin H *ᵥ x) ≤ vn x := by simpa using opLe_pin.vn_le x
  have t (x) : x ᵥ* pin H = pin H *ᵥ x := by rw [← mulVec_transpose, pin, diagonal_transpose]
  have i (x) : pin H *ᵥ pin H *ᵥ x = pin H *ᵥ x := by rw [mulVec_mulVec, pin_idem.eq]
  have q (x y) : pin H *ᵥ x ⬝ᵥ y = x ⬝ᵥ pin H *ᵥ y := by rw [dotProduct_mulVec, t]
  have e (x) : ch0 X *ᵥ pin H *ᵥ x = pin H *ᵥ chan X *ᵥ x := by rw [C.pin, ← mulVec_mulVec, i, mulVec_mulVec, ← C.pin, mulVec_mulVec]; /-> ⊢ ch0 X *ᵥ x = (pin H * chan X) *ᵥ x -/ rfl
  replace vEu := vEu.trans ((hs2_duo ..).trans_le (pinch ..))
  --> vEu : T ≤ 4 * gram U ⬝ᵥ pin H *ᵥ gram (app B (act P U))
  simp only [hs2_cnt, gram_app, gram_act] at vv uv uEv res vEu ⊢
  --> vv : gram U ⬝ᵥ pin H *ᵥ gram U ≤ n
  --> uv : kroneckerMap (fun x1 x2 => x1 * x2) P P *ᵥ gram U ⬝ᵥ pin H *ᵥ gram U ∈ Set.Icc s s'
  --> uEv : kroneckerMap (fun x1 x2 => x1 * x2) P P *ᵥ gram U ⬝ᵥ pin H *ᵥ chan B *ᵥ gram U ∈ Set.Icc k k'
  --> res : vn (pin H *ᵥ (chan B *ᵥ gram U - l • gram U)) ≤ r
  --> vEu : T ≤ 4 * gram U ⬝ᵥ pin H *ᵥ chan B *ᵥ kroneckerMap (fun x1 x2 => x1 * x2) P P *ᵥ gram U
  --> ⊢ Trial (ch0 X) (pin H *ᵥ gram U) (pin H *ᵥ kroneckerMap (fun x1 x2 => x1 * x2) P P *ᵥ gram U) (l • pin H *ᵥ gram U) (l • pin H *ᵥ kroneckerMap (fun x1 x2 => x1 * x2) P P *ᵥ gram U) ((√α + Δ) ^ 2) (T / 4 - Δ * √n * √(4 * n)) (√n) (r + 3 * Δ * √(4 * n)) s (l * s' - k + Δ * √n * √(4 * n)) (k' - l * s + Δ * √n * √(4 * n))
  have UU : vn (gram U) ≤ √(4 * n) := Real.le_sqrt_of_sq_le (by grw [vn_sq, pinch, vv])
  generalize gram U = x, 4 * n = m at *
  --> x : H × H → ℝ;  m : ℝ;  vv : x ⬝ᵥ pin H *ᵥ x ≤ n
  --> uv : kroneckerMap (fun x1 x2 => x1 * x2) P P *ᵥ x ⬝ᵥ pin H *ᵥ x ∈ Set.Icc s s'
  --> uEv : kroneckerMap (fun x1 x2 => x1 * x2) P P *ᵥ x ⬝ᵥ pin H *ᵥ chan B *ᵥ x ∈ Set.Icc k k'
  --> res : vn (pin H *ᵥ (chan B *ᵥ x - l • x)) ≤ r
  --> vEu : T ≤ 4 * x ⬝ᵥ pin H *ᵥ chan B *ᵥ kroneckerMap (fun x1 x2 => x1 * x2) P P *ᵥ x;  UU : vn x ≤ √m
  --> ⊢ Trial (ch0 X) (pin H *ᵥ x) (pin H *ᵥ … *ᵥ x) (l • pin H *ᵥ x) (l • pin H *ᵥ … *ᵥ x) ((√α + Δ) ^ 2) (T / 4 - Δ * √n * √m) (√n) (r + 3 * Δ * √m) s (l * s' - k + Δ * √n * √m) (k' - l * s + Δ * √n * √m)
  have nv : vn (pin H *ᵥ x) ≤ √n := Real.le_sqrt_of_sq_le (by rwa [vn_sq, q, i])
  have nu : vn (pin H *ᵥ P ⊗ₖ P *ᵥ x) ≤ √n := by grw [mulVec_mulVec, F.pin, ← mulVec_mulVec, F.vn, nv]
  have z {x y} (k : vn (pin H *ᵥ y) ≤ √n) (UU : vn x ≤ √m) : |y ⬝ᵥ pin H *ᵥ (chan X - chan B) *ᵥ x| ≤ Δ * √n * √m := by grw [← q, a.abs_dot, k, UU]
  simp only [sub_mulVec, mulVec_sub, dotProduct_sub, abs_le] at z
  --> z : ∀ {x y : H × H → ℝ}, vn (pin H *ᵥ y) ≤ √n → vn x ≤ √m → -(Δ * √n * √m) ≤ y ⬝ᵥ pin H *ᵥ chan X *ᵥ x - y ⬝ᵥ pin H *ᵥ chan B *ᵥ x ∧ y ⬝ᵥ pin H *ᵥ chan X *ᵥ x - y ⬝ᵥ pin H *ᵥ chan B *ᵥ x ≤ Δ * √n * √m
  have w {E} (k : OpLe (E - chan B) Δ) : vn (pin H *ᵥ (E *ᵥ x - l • x)) ≤ Δ * √m + r := by
    grw [← sub_add_sub_cancel _ (chan B *ᵥ x), mulVec_add, vn_add_le, res, p, ← sub_mulVec, k.vn_le, UU]
  refine ⟨?_, by rw [e, q, i]; linr [z nv ((F.vn x).trans UU), vEu], nv, nu, ?_, ?_, by rw [q, i]; exact uv.1, by
    --> ⊢ -(l * s' - k + Δ * √n * √m) ≤ … ⬝ᵥ (ch0 X *ᵥ pin H *ᵥ x - l • pin H *ᵥ x) ∧ pin H *ᵥ kroneckerMap (fun x1 x2 => x1 * x2) P P *ᵥ x ⬝ᵥ (ch0 X *ᵥ pin H *ᵥ x - l • pin H *ᵥ x) ≤ k' - l * s + Δ * √n * √m
    rw [e, dotProduct_sub, dotProduct_smul, smul_eq_mul, q, q, i, i]
    --> ⊢ -(l * s' - k + Δ * √n * √m) ≤ … ⬝ᵥ pin H *ᵥ chan X *ᵥ x - l * … ⬝ᵥ pin H *ᵥ x ∧ kroneckerMap (fun x1 x2 => x1 * x2) P P *ᵥ x ⬝ᵥ pin H *ᵥ chan X *ᵥ x - l * kroneckerMap (fun x1 x2 => x1 * x2) P P *ᵥ x ⬝ᵥ pin H *ᵥ x ≤ k' - l * s + Δ * √n * √m
    linr [z nu UU, mul_le_mul_of_nonneg_left uv.1 l0.le, mul_le_mul_of_nonneg_left uv.2 l0.le, uEv.1, uEv.2]⟩
  --> ⊢ hs2 (ch0 X) ≤ (√α + Δ) ^ 2
  · grw [← hs_sq, ch0, ← add_sub_cancel (chan B) (chan X), mul_add, hs_add_le, opLe_pin.hs_mul_left (_ - _), h.diff.1, ← h.size, hs2_ch0, one_mul]; /-> ⊢ (hs (pin H * chan B) + Δ) ^ 2 ≤ (√(hs2 (ch0 B)) + Δ) ^ 2 -/ rfl
  --> ⊢ vn (ch0 X *ᵥ pin H *ᵥ x - l • pin H *ᵥ x) ≤ r + 3 * Δ * √m
  · grw [e, ← mulVec_smul, ← mulVec_sub, w a]; /-> ⊢ Δ * √m + r ≤ r + 3 * Δ * √m -/ linr [mul_nonneg D0 m.sqrt_nonneg]
  --> ⊢ vn (… ᵥ* ch0 X - l • …) ≤ r + 3 * Δ * √m
  · have k := congrArg (· *ᵥ x) S.chan
    --> uEv : kroneckerMap (fun x1 x2 => x1 * x2) P P *ᵥ x ⬝ᵥ pin H *ᵥ chan B *ᵥ x ∈ Set.Icc k✝ k'
    --> k : ((chan M)ᵀ * kroneckerMap (fun x1 x2 => x1 * x2) P P) *ᵥ x = (kroneckerMap (fun x1 x2 => x1 * x2) P P * chan M) *ᵥ x
    simp only [← mulVec_mulVec, mulVec_transpose] at k
    --> k : (… *ᵥ x) ᵥ* chan M = … *ᵥ chan M *ᵥ x
    grw [ch0, ← vecMul_vecMul, t, i, ← t, vecMul_vecMul, ← ch0, C.pin, ← vecMul_vecMul, ← smul_vecMul, ← sub_vecMul, t, ← mulVec_smul, ← sub_add_sub_cancel _ (_ ᵥ* chan M),
      ← vecMul_sub, k, ← mulVec_sub, mulVec_add, vn_add_le, mulVec_mulVec _ (pin H), F.pin, ← mulVec_mulVec, F.vn, w b, p,
      ← sub_sub_sub_cancel_right _ _ (chan B), (a.sub b).vn_vecMul, F.vn, UU]
    --> ⊢ (Δ + Δ) * √m + (Δ * √m + r) ≤ r + 3 * Δ * √m
    linr []

def cosw (x y : ZMod 4) : ℝ := if x = y then 1 else if x = y + 2 then -1 else 0

theorem cosw_eq (x y) : cosw x y = (starRingEnd ℂ (chi y) * chi x).re := by
  obtain ⟨z, rfl⟩ := add_left_surjective y x
  --> z : ZMod 4  ⊢ cosw ((fun x => y + x) z) y = ((starRingEnd ℂ) (chi y) * chi ((fun x => y + x) z)).re
  simp only [conj_chi, ← chi_add, neg_add_cancel_left, cosw, add_right_inj, add_eq_left]
  --> ⊢ (if z = 0 then 1 else if z = 2 then -1 else 0) = (chi z).re
  obtain rfl | rfl | rfl | rfl := (by decide : ∀ z : ZMod 4, z = 0 ∨ z = 1 ∨ z = 2 ∨ z = 3) z <;>
    simp +decide [chi, ZMod.val_ofNat, ZMod.val_one_eq_one_mod, pow_succ]

def twist (d : Type) [Chg d] [DecidableEq d] (w : ZMod 4) : Matrix (Fin 4 × d × d) (Fin 4 × d × d) ℝ :=
  diagonal fun i => cosw (w * cg i.2.1) (w * cg i.2.2)

theorem opLe_twist [Chg d] {w} : OpLe (twist d w) 1 := .diagonal zero_le_one fun _ => by rw [cosw]; /-> ⊢ (if w * cg x✝.2.1 = w * cg x✝.2.2 then 1 else if w * cg x✝.2.1 = w * cg x✝.2.2 + 2 then -1 else 0) ^ 2 ≤ 1 ^ 2 -/ split_ifs <;> simp

theorem chs2_chw [Chg d] (w) (B : Ten H d H d) : chs2 (chw w B) = ip (duo (cnt H 1) (sqr B B)) (twist d w * duo (cnt H 1) (sqr B B)) := by
  have k (f : d → ℝ) : ‖∑ i, chi (w * cg i) * f i‖ ^ 2 = ∑ i, ∑ j, cosw (w * cg i) (w * cg j) * f i * f j := by
    simp only [cosw_eq, ← Complex.re_mul_ofReal, ← Complex.re_sum]
    --> ⊢ ‖∑ i, chi (w * cg i) * ↑(f i)‖ ^ 2 = (∑ i, ∑ i_1, (starRingEnd ℂ) (chi (w * cg i_1)) * chi (w * cg i) * ↑(f i) * ↑(f i_1)).re
    refine congrArg Complex.re (show ((_ : ℝ) : ℂ) = _ from ?_)
    --> ⊢ ↑(‖∑ i, chi (w * cg i) * ↑(f i)‖ ^ 2) = ∑ i, …
    einsum [Complex.ofReal_pow, ← Complex.conj_mul', map_sum, map_mul, Complex.conj_ofReal]
  simp only [chs2_eq, chw_apply, k]
  --> ⊢ ∑ x, ∑ x_1, ∑ i, ∑ j, (cosw (w * cg i) (w * cg j) * ∑ u, (if cg x.1 = cg x.2 then 1 else 0) * B x.1 i x_1.1 u * B x.2 i x_1.2 u) * ∑ u, (if cg x.1 = cg x.2 then 1 else 0) * B x.1 j x_1.1 u * B x.2 j x_1.2 u = …
  refine .trans (sum_congr rfl fun l _ => ?_) (show ∑ l, gram (cnt H 1) l * ∑ r : H × H, ∑ i, ∑ j,
    cosw (w * cg i) (w * cg j) * (∑ u, B l.1 i r.1 u * B l.2 i r.2 u) * ∑ u, B l.1 j r.1 u * B l.2 j r.2 u = _ by rw [twist]; /-> ⊢ … = ip (duo (cnt H 1) (sqr B B)) ((diagonal fun i => cosw (w * cg i.2.1) (w * cg i.2.2)) * duo (cnt H 1) (sqr B B)) -/ net [↓diagonal_mul])
  --> l : H × H;  x✝ : l ∈ univ
  --> ⊢ ∑ x, ∑ i, ∑ j, (cosw (w * cg i) (w * cg j) * ∑ u, (if cg l.1 = cg l.2 then 1 else 0) * B l.1 i x.1 u * B l.2 i x.2 u) * ∑ u, (if cg l.1 = cg l.2 then 1 else 0) * B l.1 j x.1 u * B l.2 j x.2 u = gram (cnt H 1) l * ∑ r, ∑ i, ∑ j, (cosw (w * cg i) (w * cg j) * ∑ u, B l.1 i r.1 u * B l.2 i r.2 u) * ∑ u, B l.1 j r.1 u * B l.2 j r.2 u
  rw [gram_cnt]; /-> ⊢ … = (if cg l.1 = cg l.2 then 1 else 0) * … -/ split_ifs <;> simp

theorem Apx.twisted [Chg d] {B X : Ten H d H d} (h : Apx B X ε α β Δ) {N} (e : N = duo (cnt H 1) (sqr B B))
    (a : ip N (twist d 1 * N) ≤ T) (b : ip N (twist d 2 * N) ≤ T') : ∀ w ≠ 0, chs2 (chw w X) ≤ max T T' + (2 * √α + Δ) * Δ := fun w w0 => by
  --> ⊢ chs2 (chw w X) ≤ max T T' + (2 * √α + Δ) * Δ
  have k : ip N (twist d w * N) ≤ max T T' := by
    obtain rfl | c := (by decide +kernel : ∀ w : ZMod 4, w ≠ 0 → w = 2 ∨ ∀ x y, (w * x = w * y ↔ 1 * x = 1 * y) ∧ (w * x = w * y + 2 ↔ 1 * x = 1 * y + 2)) w w0
    --> w0 : 2 ≠ 0  ⊢ ip N (twist d 2 * N) ≤ max T T'
    · exact le_max_of_le_right b
    --> c : ∀ (x y : ZMod 4), (w * x = w * y ↔ 1 * x = 1 * y) ∧ (w * x = w * y + 2 ↔ 1 * x = 1 * y + 2)
    · simp only [twist, cosw, c]; /-> ⊢ ip N ((diagonal fun i => if 1 * cg i.2.1 = 1 * cg i.2.2 then 1 else if 1 * cg i.2.1 = 1 * cg i.2.2 + 2 then -1 else 0) * N) ≤ max T T' -/ exact le_max_of_le_left a
  have d := h.diff.2
  --> B X : Ten H d✝ H d✝;  N : Matrix (Fin 4 × d✝ × d✝) (Fin 1 × d✝ × d✝) ℝ;  a : ip N (twist d✝ 1 * N) ≤ T
  --> b : ip N (twist d✝ 2 * N) ≤ T';  k : ip N (twist d✝ w * N) ≤ max T T'
  --> d : hs (duo (cnt H 1) (sqr X X) - duo (cnt H 1) (sqr B B)) ≤ Δ
  have s := hs_of h.size
  --> s : hs (duo (cnt H 1) (sqr B B)) ≤ √α
  rw [← e] at d s
  --> d : hs (duo (cnt H 1) (sqr X X) - N) ≤ Δ;  s : hs N ≤ √α
  rw [chs2_chw, ← add_sub_cancel N (duo _ (sqr X X))]
  --> ⊢ ip (N + (duo (cnt H 1) (sqr X X) - N)) (twist d✝ w * (N + (duo (cnt H 1) (sqr X X) - N))) ≤ max T T' + (2 * √α + Δ) * Δ
  generalize duo _ (sqr X X) - N = Y at d ⊢
  --> Y : Matrix (Fin 4 × d✝ × d✝) (Fin 1 × d✝ × d✝) ℝ;  d : hs Y ≤ Δ
  --> ⊢ ip (N + Y) (twist d✝ w * (N + Y)) ≤ max T T' + (2 * √α + Δ) * Δ
  have := (hs_nonneg _).trans d
  --> this : 0 ≤ Δ
  grw [← k, ← s, ← d, ← d, ip_add_left, le_of_abs_le (ip_le opLe_twist Y _), Matrix.mul_add, ip_add_right, le_of_abs_le (ip_le opLe_twist N Y), hs_add_le]
  --> ⊢ ip N (twist d✝ w * N) + hs N * hs Y + hs Y * (hs N + hs Y) ≤ ip N (twist d✝ w * N) + (2 * hs N + hs Y) * hs Y
  linr []

end
end Small
end

section -- Edge.Basic
/-! Signed relabellings, near inverses, and the vertical channel `psi`. -/
namespace Edge
open TN Small Matrix Finset
open scoped Kronecker
noncomputable section
set_option maxHeartbeats 200000
fintypes H L R S a b c d e f
variable {x y ε κ : ℝ} {j k n : ℕ}

structure Sp (a b : Type) where
  e : a ≃ b
  s : a → ℝ
  sq i : s i * s i = 1

def Sp.of (e : a ≃ b) : Sp a b := ⟨e, fun _ => 1, fun _ => mul_one 1⟩
def Sp.prod (p : Sp a b) (q : Sp c d) : Sp (a × c) (b × d) :=
  ⟨p.e.prodCongr q.e, fun i => p.s i.1 * q.s i.2, fun _ => by rw [mul_mul_mul_comm, p.sq, q.sq, mul_one]⟩
def re (p : Sp a b) (q : Sp c d) (M : Matrix b d ℝ) : Matrix a c ℝ := of fun i j => p.s i * q.s j * M (p.e i) (q.e j)

section
variable (p : Sp a b) (q : Sp c d) (r : Sp e f) (M : Matrix b d ℝ) (N : Matrix d f ℝ)
theorem re_mul : re p q M * re q r N = re p r (M * N) := by
  ext i j; ein_nf [re]; /-> i : a;  j : e  ⊢ ∑ j_1, p.s i * q.s j_1 * M (p.e i) (q.e j_1) * (q.s j_1 * r.s j * N (q.e j_1) (r.e j)) = ∑ i_1, p.s i * r.s j * (M (p.e i) i_1 * N i_1 (r.e j)) -/ exact Fintype.sum_equiv q.e _ _ fun k => by rw [← mul_one (N _ _), ← q.sq k]; /-> k : c  ⊢ p.s i * q.s k * M (p.e i) (q.e k) * (q.s k * r.s j * (N (q.e k) (r.e j) * (q.s k * q.s k))) = p.s i * r.s j * (M (p.e i) (q.e k) * (N (q.e k) (r.e j) * (q.s k * q.s k))) -/ grind [q.sq k]
theorem re_one : re p p 1 = 1 := by ext; /-> i✝ j✝ : a  ⊢ re p p 1 i✝ j✝ = 1 i✝ j✝ -/ simp +contextual [re, one_apply, p.sq]
theorem re_pow (M) : re p p M ^ k = re p p (M ^ k) := by induction k <;> simp [pow_succ, re_one, re_mul, *]
theorem re_tr : (re p q M)ᵀ = re q p Mᵀ := by net [re]
theorem hs2_re : hs2 (re p q M) = hs2 M :=
  Fintype.sum_equiv p.e _ _ fun i => Fintype.sum_equiv q.e _ _ fun j => by simp only [re, of_apply, mul_pow]; /-> ⊢ p.s i ^ 2 * q.s j ^ 2 * M (p.e i) (q.e j) ^ 2 = M (p.e i) (q.e j) ^ 2 -/ simp [sq, Sp.sq]

theorem hs2_flip {T : Matrix d d ℝ} {q : Sp d d} (h : re q q Tᵀ = T) : hs2 (M * T ^ k) = hs2 (T ^ k * re q p Mᵀ) := by
  rw [← hs2_transpose, ← hs2_re q p, transpose_mul, ← re_mul _ q, transpose_pow, ← re_pow, h]
end

def Co (M : Matrix a a ℝ) (κ : ℝ) : Prop := ∃ N, M * N = 1 ∧ OpLe (N : Matrix a a ℝ) κ

theorem Co.kron {M : Matrix a a ℝ} {N : Matrix b b ℝ} : Co M x → Co N y → Co (M ⊗ₖ N) (x * y)
  | ⟨_, a, b⟩, ⟨_, c, d⟩ => ⟨_, by rw [← mul_kronecker_mul, a, c, one_kronecker_one], b.kron d⟩

theorem Co.sub {M : Matrix a a ℝ} {N} (e : b ≃ a) : Co M x → N = M.submatrix e e → Co N x
  | ⟨_, a, b⟩, h => ⟨_, by simp [h, a], b.submatrix e e⟩

theorem Co.one_kron {M : Matrix a a ℝ} (h : Co M x) : Co ((1 : Matrix b b ℝ) ⊗ₖ M) x := one_mul x ▸ Co.kron ⟨1, mul_one 1, .one⟩ h

theorem Co.of_near {M : Matrix a a ℝ} (h : OpLe (M - 1) ε) (k : 0 < κ ∧ κ⁻¹ ≤ 1 - ε) : Co M κ := by
  have b (x) : vn x ≤ κ * vn (M *ᵥ x) := by
    have := (vn_sub_le (M *ᵥ x) _).trans (add_le_add_right (h.vn_le x) _)
    --> this : vn (M *ᵥ x - (M - 1) *ᵥ x) ≤ vn (M *ᵥ x) + ε * vn x
    rw [sub_mulVec, sub_sub_cancel, one_mulVec] at this
    --> this : vn x ≤ vn (M *ᵥ x) + ε * vn x
    grw [← inv_mul_le_iff₀ k.1, k.2]; /-> ⊢ (1 - ε) * vn x ≤ vn (M *ᵥ x) -/ linr [this]
  obtain ⟨N, e⟩ := (mulVec_injective_iff_isUnit (A := M).1 fun x y e => sub_eq_zero.1 <| vn_eq_zero.1 <|
    (vn_nonneg _).antisymm' <| by simpa [mulVec_sub, e] using b (x - y)).exists_right_inv
  --> N : Matrix a a ℝ;  e : M * N = 1
  exact ⟨N, e, opLe_iff.2 ⟨k.1.le, fun x => by simpa [e] using b (N *ᵥ x)⟩⟩

def one (a) [DecidableEq a] : a × a → ℝ := flat 1
def tot (M : Matrix (a × a) (b × b) ℝ) : ℝ := one a ⬝ᵥ M *ᵥ one b
def psi (X : Ten L a R b) := chan (rot X)

theorem psi_vcat (X : Ten L a R b) (Y : Ten H b S c) : psi (vcat X Y) = psi X * psi Y := chan_hcat (rot X) (rot Y)
theorem psi_eq (X : Ten L a R b) : psi X = ∑ l, ∑ r, leg X l r ⊗ₖ leg X l r := chan_eq_sum _
theorem tot_chan (X : Ten L a R b) : tot (chan X) = tn X ^ 2 := by rw [hs_sq]; /-> ⊢ tot (chan X) = hs2 (wide (vert X)) -/ net [tot, one]
theorem tot_psi (X : Ten L a R b) : tot (psi X) = tn X ^ 2 := by rw [hs_sq]; /-> ⊢ tot (psi X) = hs2 (wide (vert X)) -/ net [tot, one, psi]
theorem one_gram (X : End H a b) : one H ⬝ᵥ gram X = hs2 (wide X) := by net [one]

theorem vn_gram (X : End H a b) : vn (gram X) ≤ hs2 (wide X) := by
  grw [gram_wide, ← hs_eq_vn, hs_mul_le, hs_transpose, ← sq, hs_sq]

theorem vn_chan (X : Ten L a R b) : vn (one L ᵥ* chan X) ≤ tot (chan X) := by
  convert vn_gram (fun r => of fun (i : L × a) u => X i.1 i.2 r u) using 1 <;> [congr 1; skip] <;> net [tot, one]

theorem vn_chan' (X : Ten L a R b) : vn (chan X *ᵥ one R) ≤ tot (chan X) := by
  simpa only [tot, chan_flipH, dotProduct_mulVec (one R), vecMul_transpose, dotProduct_comm _ (one L)] using vn_chan (flipH X)

/-- From the right and upper legs to the left and lower ones. -/
def bk (X : Ten L a R b) : Matrix (L × a) (R × b) ℝ := of fun i j => X i.1 i.2 j.1 j.2

def swap : (a × b) × c ≃ b × a × c := ⟨fun i => (i.1.2, i.1.1, i.2), fun i => ((i.2.1, i.1), i.2.2), fun _ => rfl, fun _ => rfl⟩

theorem bk_vcat {X : Ten L a R b} {Y : Ten H b S c} (h : OpLe (bk X) x) (k : OpLe (bk Y) y) : OpLe (bk (vcat X Y)) (x * y) := by
  convert ((OpLe.one.kron h).submatrix swap swap).mul ((OpLe.one.kron k).submatrix (.prodAssoc ..) (.prodAssoc ..)) using 1
  --> ⊢ bk (vcat X Y) = (kroneckerMap (fun x1 x2 => x1 * x2) 1 (bk X)).submatrix ⇑swap ⇑swap * (kroneckerMap (fun x1 x2 => x1 * x2) 1 (bk Y)).submatrix ⇑(Equiv.prodAssoc R H b) ⇑(Equiv.prodAssoc R S c)
  · net [bk, swap, Equiv.prodAssoc, Equiv.coe_fn_mk]
  --> ⊢ x * y = 1 * x * (1 * y)
  · simp

theorem bk_rot {X : Ten L a R b} (h : OpLe (bk X) x) : OpLe (bk (rot X)) x := h.submatrix (.prodComm ..) (.prodComm ..)

variable [Chg H] [Chg L] [Chg a] [Chg b]
theorem pin_tr : (pin H)ᵀ = pin H := diagonal_transpose _
theorem pin_one : pin H *ᵥ one H = one H := by ext i; /-> i : H × H  ⊢ (pin H *ᵥ one H) i = one H i -/ by_cases h : i.1 = i.2 <;> simp [pin, mulVec_diagonal, one, flat, h]
theorem vecMul_pin (x) : x ᵥ* pin H = pin H *ᵥ x := by rw [← mulVec_transpose, pin_tr]
theorem pin_dot (x y) : pin H *ᵥ x ⬝ᵥ y = x ⬝ᵥ pin H *ᵥ y := by rw [dotProduct_mulVec, vecMul_pin]
theorem pin_pin (x) : pin H *ᵥ pin H *ᵥ x = pin H *ᵥ x := by rw [mulVec_mulVec, pin_idem.eq]

theorem chan_pin {X : Ten L a H b} {o} (h : Cons X o) (x) : chan X *ᵥ pin H *ᵥ x = pin L *ᵥ chan X *ᵥ x := by
  simp only [mulVec_mulVec, ← h.pin, ch0]

end
end Edge
end

section -- Edge.Band
/-! Open rows of tensors between two ends. The right end is given like a left end, and is attached through the mirror `P`. -/
namespace Edge
open TN Small Finset
open Matrix hiding gram J
open scoped Kronecker
noncomputable section
set_option maxHeartbeats 200000
fintypes H L O O' D U V α β γ α' β' γ'
variable {j k n : ℕ} {x y : ℝ}

def band (p : End H α β) (X : Ten H D H U) (q : End H α' β') (j : ℕ) : Matrix (α × (Fin j → D) × α') (β × (Fin j → U) × β') ℝ :=
  duo p (app (hpow X j) q)

def row (p : Ten O α H β) (X : Ten H D H U) (P : Matrix H H ℝ) (q : Ten O α' H β') (j : ℕ) :
    Ten O (α × (Fin j → D) × α') O (β × (Fin j → U) × β') := fun l x r => band (leg p l) X (act P (leg q r)) j x

section
variable (p : End H α β) (X : Ten H D H V) (q : End H α' β') (p' : End L β γ) (Y : Ten L V L U) (q' : End L β' γ')
theorem band_cat : band (cat p p') (vcat X Y) (cat q q') j = band p X q j * band p' Y q' j := by
  simp only [band, hpow, hprod_vcat, app_cat, duo_cat]

theorem hs2_band : hs2 (band p X q j) = gram p ⬝ᵥ (chan X ^ j) *ᵥ gram q := by rw [band, hs2_duo, gram_app, chan_hpow]

theorem leg_vcat (p : Ten O α H β) (p' : Ten O' β L γ) (l) : leg (vcat p p') l = cat (leg p l.1) (leg p' l.2) := rfl

theorem row_vcat (p : Ten O α H β) (p' : Ten O' β L γ) (q : Ten O α' H β') (q' : Ten O' β' L γ') (P P') :
    row (vcat p p') (vcat X Y) (P ⊗ₖ P') (vcat q q') j = vcat (row p X P q j) (row p' Y P' q' j) := by
  ext; simp only [row, leg_vcat, act_cat, band_cat]; /-> x✝³ : O × O';  x✝² : α × (Fin j → D) × α';  x✝¹ : O × O';  x✝ : γ × (Fin j → U) × γ'  ⊢ (band (leg p x✝³.1) X (act P (leg q x✝¹.1)) j * band (leg p' x✝³.2) Y (act P' (leg q' x✝¹.2)) j) x✝² x✝ = vcat (row p X P q j) (row p' Y P' q' j) x✝³ x✝² x✝¹ x✝ -/ rfl


theorem chan_row (p : Ten O α H β) (q : Ten O α' H β') (P) : chan (row p X P q j) = chan p * chan X ^ j * P ⊗ₖ P * (chan q)ᵀ := by
  rw [show row p X P q j = hcat p (hcat (hpow X j) fun h d r => act P (leg q r) h d) from rfl, chan_hcat, chan_hcat, chan_hpow]
  --> ⊢ chan p * (chan X ^ j * chan fun h d r => act P (leg q r) h d) = …
  simp only [Matrix.mul_assoc]; congr 2; /-> ⊢ (chan fun h d r => act P (leg q r) h d) = kroneckerMap (fun x1 x2 => x1 * x2) P P * (chan q)ᵀ -/ net []

theorem hpow_flip (σ : L ≃ H) (f : U → V) (g : O → D) (l d r u) :
    hpow (fun l d r u => X (σ l) (g u) (σ r) (f d)) j l d r u = hpow X j (σ l) (g ∘ u) (σ r) (f ∘ d) :=
  Eq.symm <| (congrFun₂ (map_list_prod (reindexAlgEquiv ℝ ℝ σ.symm) _) l r).trans (by rw [List.map_ofFn]; /-> ⊢ (List.ofFn (⇑(reindexAlgEquiv ℝ ℝ σ.symm) ∘ fun i => TN.slice ((fun x => X) i) ((g ∘ u) i) ((f ∘ d) i))).prod l r = hpow (fun l d r u => X (σ l) (g u) (σ r) (f d)) j l d r u -/ rfl)

def Sp.row (a : Sp α β) (π : U ≃ V) (b : Sp α' β') := a.prod ((Sp.of π).prod b)
abbrev each (π : U ≃ V) (j) : (Fin j → U) ≃ (Fin j → V) := ⟨(π ∘ ·), (π.symm ∘ ·), fun _ => by ext; simp, fun _ => by ext; /-> x✝ : Fin j  ⊢ (fun x => ⇑π ∘ x) ((fun x => ⇑π.symm ∘ x) x✝¹) x✝ = x✝¹ x✝ -/ simp⟩
def flipT (σ : L ≃ H) (π : V ≃ V) (X : Ten H V H V) : Ten L V L V := fun l d r u => X (σ l) (π u) (σ r) (π d)
def flip (σ : L ≃ H) (a : Sp α α) (p : End H α α) : End L α α := fun l => re a a (p (σ l))ᵀ

theorem band_flip (σ : L ≃ H) (a : Sp α α) (π : V ≃ V) (b : Sp β β) (p X P q) :
    re (a.row (each π j) b) (a.row (each π j) b) (band p X (act (P : Matrix H H ℝ) q) j)ᵀ =
      band (flip σ a p) (flipT σ π X) (act (P.submatrix σ σ) (flip σ b q)) j := by
  unfold flipT; /-> ⊢ … = band (flip σ a p) (fun l d r u => X (σ l) (π u) (σ r) (π d)) … j -/ net [band, re, flip, Sp.row, Sp.prod, Sp.of, hpow_flip, ← σ.sum_comp, Equiv.prodCongr_apply, Prod.map, Equiv.coe_fn_mk]
end

theorem duo_swap (p : End H α β) (q : End H α' β') : duo p q = (duo q p).submatrix (Equiv.prodComm ..) (Equiv.prodComm ..) := by
  net [Equiv.prodComm_apply, Prod.swap]

/-- A cell of the circuit, and of its inverse. -/
structure Inv (X : Ten H Three H Three) (A B : End H (Fin 6) (Fin 6)) : Prop where
  cell l d r u : X l d r u = A l d.1 u.1 * (if d.2.1 = u.2.1 then 1 else 0) * B r d.2.2 u.2.2
  bond : duo B A = 1

theorem Inv.of_caps {A B : End H (Fin 6) (Fin 6)} {A' B' : End L (Fin 6) (Fin 6)} {g g' : Matrix Three Three ℝ} (h : g'ᵀ * g = 1)
    (k : (duo B' A')ᵀ * duo B A = 1) : Inv (vcat (capT A g B) (flipV (capT A' g' B'))) (cat A (tr A')) (cat B (tr B')) where
  cell l d r u := by
    --> ⊢ vcat (capT A g B) (flipV (capT A' g' B')) l d r u = (cat A (tr A') l d.1 u.1 * if d.2.1 = u.2.1 then 1 else 0) * cat B (tr B') r d.2.2 u.2.2
    refine .trans ?_ ((congrArg (fun M => ∑ x, ∑ y, ∑ x', ∑ y', A l.1 d.1 x * A' l.2 u.1 x' * M (x, d.2.1, y) (x', u.2.1, y') *
      B r.1 d.2.2 y * B' r.2 u.2.2 y') (mul_eq_one_comm.1 h)).trans ?_) <;> net []
  bond := (duo_cat ..).trans (mul_eq_one_comm.1 k)

def loop (X : Ten H D H U) (j : ℕ) : Matrix (Fin j → D) (Fin j → U) ℝ := of fun d u => ∑ l, hpow X j l d l u

theorem Inv.co {X A B} {p : End H α α} {q : End H β β} (h : Inv X A B) (hj : 0 < j) (a : Co (duo p A) x) (b : Co (duo q B) y) :
    Co (band p X q j) (x * y) ∧ loop X j = 1 := by
  obtain ⟨V, _, _, e, k⟩ : ∃ (V : Type) (_ : Fintype V) (_ : DecidableEq V) (e : (Fin j → Three) ≃ Fin 6 × V × Fin 6), ∀ l d r u,
      hpow X j l d r u = A l (e d).1 (e u).1 * (if (e d).2.1 = (e u).2.1 then 1 else 0) * B r (e d).2.2 (e u).2.2 := by
    induction j, hj using Nat.le_induction with
    --> ⊢ ∃ V x x e, ∀ (l : H) (d : Fin (Nat.succ 0) → Three) (r : H) (u : Fin (Nat.succ 0) → Three), hpow X (Nat.succ 0) l d r u = …
    | base => exact ⟨Fin 6, inferInstance, inferInstance, .funUnique (Fin 1) _, by simp only [← h.1]; /-> ⊢ ∀ (l : H) (d : Fin (Nat.succ 0) → Three) (r : H) (u : Fin (Nat.succ 0) → Three), hpow X (Nat.succ 0) l d r u = X l ((Equiv.funUnique (Fin 1) Three) d) r ((Equiv.funUnique (Fin 1) Three) u) -/ simp [hprod, TN.slice]⟩
    | succ j _ ih =>
      --> hmn✝ : Nat.succ 0 ≤ j
      --> ih : ∃ V x x e, ∀ (l : H) (d : Fin j → Three) (r : H) (u : Fin j → Three), hpow X j l d r u = (A l (e d).1 (e u).1 * if (e d).2.1 = (e u).2.1 then 1 else 0) * B r (e d).2.2 (e u).2.2
      --> ⊢ ∃ V x x e, ∀ (l : H) (d : Fin (j + 1) → Three) (r : H) (u : Fin (j + 1) → Three), hpow X (j + 1) l d r u = …
      obtain ⟨V, _, _, e, k⟩ := ih
      --> V : Type;  w✝¹ : Fintype V;  w✝ : DecidableEq V;  e : (Fin j → Three) ≃ Fin 6 × V × Fin 6
      --> k : ∀ (l : H) (d : Fin j → Three) (r : H) (u : Fin j → Three), hpow X j l d r u = (A l (e d).1 (e u).1 * if (e d).2.1 = (e u).2.1 then 1 else 0) * B r (e d).2.2 (e u).2.2
      refine ⟨Two × Fin 6 × V, inferInstance, inferInstance, ⟨fun d => let t := e (d ·.succ); ((d 0).1, ((d 0).2, t.1, t.2.1), t.2.2),
        fun t => Fin.cons (t.1, t.2.1.1) (e.symm (t.2.1.2.1, t.2.1.2.2, t.2.2)), fun d => by simp; exact Fin.cons_self_tail d, fun _ => by simp⟩, fun l d r u => ?_⟩
      --> l : H;  d : Fin (j + 1) → Three;  r : H;  u : Fin (j + 1) → Three  ⊢ (long)
      rw [show hpow X (j + 1) l d r u = ∑ m, X l (d 0) m (u 0) * hpow X j m (d ·.succ) r (u ·.succ) by rw [hpow, hprod, List.ofFn_succ]; /-> ⊢ (TN.slice X (d 0) (u 0) :: List.ofFn fun i => TN.slice X (d i.succ) (u i.succ)).prod l r = … -/ rfl]
      ein_nf [k, Equiv.coe_fn_mk]
      generalize e (d ·.succ) = s, e (u ·.succ) = t
      --> s t : Fin 6 × V × Fin 6
      --> ⊢ ∑ m, X l (d 0) m (u 0) * ((A m s.1 t.1 * if s.2.1 = t.2.1 then 1 else 0) * B r s.2.2 t.2.2) = A l (d 0).1 (u 0).1 * (((if (d 0).2.1 = (u 0).2.1 then 1 else 0) * if (d 0).2.2 = (u 0).2.2 then 1 else 0) * ((if s.1 = t.1 then 1 else 0) * if s.2.1 = t.2.1 then 1 else 0)) * B r s.2.2 t.2.2
      refine .trans ?_ ((congrArg (fun M => A l (d 0).1 (u 0).1 * (if ((d 0).2.1, s.2.1) = ((u 0).2.1, t.2.1) then 1 else 0) *
        M ((d 0).2.2, s.1) ((u 0).2.2, t.1) * B r s.2.2 t.2.2) h.2).trans ?_) <;> net [h.1]
  --> V : Type;  w✝¹ : Fintype V;  w✝ : DecidableEq V;  e : (Fin j → Three) ≃ Fin 6 × V × Fin 6
  --> k : ∀ (l : H) (d : Fin j → Three) (r : H) (u : Fin j → Three), hpow X j l d r u = (A l (e d).1 (e u).1 * if (e d).2.1 = (e u).2.1 then 1 else 0) * B r (e d).2.2 (e u).2.2
  refine ⟨?_, ext fun d u => .trans (by net [loop, k]) ((congrArg (fun M => M ((e d).2.2, (e d).1) ((e u).2.2, (e u).1) *
    if (e d).2.1 = (e u).2.1 then 1 else 0) h.2).trans (by net [← e.apply_eq_iff_eq]))⟩
  --> ⊢ Co (band p X q j) (x * y)
  exact (a.kron (b.one_kron (b := V))).sub ⟨fun i => ((i.1, (e i.2.1).1), (e i.2.1).2.1, i.2.2, (e i.2.1).2.2),
    fun i => (i.1.1, e.symm (i.1.2, i.2.1, i.2.2.2), i.2.2.1), fun _ => by simp, fun _ => by simp⟩ (by net [band, k, Equiv.coe_fn_mk])

variable [Chg H] [Chg L]

/-- The end counts the charge that passes through it. -/
def up (p : End H α β) : End H (ZMod 4 × α) (ZMod 4 × β) := ten (fun h => of fun x y => if y = x + cg h then 1 else 0) p

theorem up_cat (p : End H α β) (q : End L β γ) : up (cat p q) = cat (up p) (up q) := by net [up, cg_pair, add_assoc]

theorem gram_up (p : End H α β) : gram (up p) = (4 : ℝ) • pin H *ᵥ gram p := by
  ext; simp only [pin, Pi.smul_apply, mulVec_diagonal]; ein_nf [gram, ip, up, ten]; /-> x✝ : H × H  ⊢ ∑ x, ∑ y, ∑ y_1, p x✝.1 y y_1 * ((if x + cg x✝.1 = x + cg x✝.2 then 1 else 0) * p x✝.2 y y_1) = ∑ i, ∑ i_1, 4 * ((if cg x✝.1 = cg x✝.2 then 1 else 0) * (p x✝.1 i i_1 * p x✝.2 i i_1)) -/ simp [Finset.mul_sum]

theorem flip_up (σ : L ≃ H) (h : ∀ l, cg (σ l) = cg l) (a : Sp α α) (p) : flip σ ((Sp.of (.neg _)).prod a) (up p) = up (flip σ a p) := by
  net [flip, re, up, Sp.prod, Sp.of, Equiv.prodCongr_apply, Prod.map, Equiv.neg_apply, h,
    show ∀ x y z : ZMod 4, -x = -y + z ↔ y = x + z by decide]

theorem Co.up {p : End H α α} {A : End H (Fin 6) (Fin 6)} (h : Co (duo p A) x) (k : ∀ l, Deg (A l) (cg l)) : Co (duo (up p) A) x := by
  refine (h.one_kron (b := ZMod 4)).sub ⟨fun i => (i.1.1 - cg i.2, i.1.2, i.2), fun i => ((i.1 + cg i.2.2, i.2.1), i.2.2),
    fun _ => by simp, fun _ => by simp⟩ (ext fun i j => ?_)
  --> i j : (ZMod 4 × α) × Fin 6
  --> ⊢ duo (Edge.up p) A i j = (kroneckerMap (fun x1 x2 => x1 * x2) 1 (duo p A)).submatrix (⇑{ toFun := fun i => (i.1.1 - cg i.2, i.1.2, i.2), invFun := fun i => ((i.1 + cg i.2.2, i.2.1), i.2.2), left_inv := ⋯, right_inv := ⋯ }) (⇑{ toFun := fun i => (i.1.1 - cg i.2, i.1.2, i.2), invFun := fun i => ((i.1 + cg i.2.2, i.2.1), i.2.2), left_inv := ⋯, right_inv := ⋯ }) i j
  ein_nf [duo, Edge.up, ten, Equiv.coe_fn_mk]
  --> ⊢ ∑ h, (if j.1.1 = i.1.1 + cg h then 1 else 0) * p h i.1.2 j.1.2 * A h i.2 j.2 = ∑ i_1, (if i.1.1 - cg i.2 = j.1.1 - cg j.2 then 1 else 0) * (p i_1 i.1.2 j.1.2 * A i_1 i.2 j.2)
  refine sum_congr rfl fun l _ => ?_
  --> l : H;  x✝ : l ∈ univ
  --> ⊢ (if j.1.1 = i.1.1 + cg l then 1 else 0) * p l i.1.2 j.1.2 * A l i.2 j.2 = … * (p l i.1.2 j.1.2 * A l i.2 j.2)
  by_cases a : A l i.2 j.2 = 0
  --> a : A l i.2 j.2 = 0
  · simp [a]
  --> a : ¬A l i.2 j.2 = 0
  · simp only [← k l _ _ a, mul_assoc, show ∀ x y z w : ZMod 4, x - w = y - (w + z) ↔ y = x + z by decide]

end
end Edge
end

section -- Edge.Fit
/-! Norms of open rows from the leading eigenvectors of their channel. -/
namespace Edge
open TN Small Finset
open Matrix hiding gram J
open scoped Kronecker
noncomputable section
set_option maxHeartbeats 200000
fintypes H L O D V a b α β
variable {j : ℕ} {x y : ℝ × ℝ} {n m s T : ℝ} {o o' : ZMod 4}

structure Par where (c K d g ζ μ : ℝ)

def Par.bnd (t : Par) (x y : ℝ × ℝ) (j : ℕ) : ℝ := t.c ^ j * ((1 + t.d ^ j) * (x.1 * y.1 / t.g) + x.2 * y.2 * t.d ^ j)
def Par.near (t : Par) (x : ℝ × ℝ) (j : ℕ) : ℝ := t.c ^ j * (x.1 ^ 2 / t.g + (1 + t.K) * x.2 ^ 2 * t.d ^ j)
def Par.box (t : Par) (T : ℝ) (x y : ℝ × ℝ) (j : ℕ) : ℝ := √(t.bnd x y j ^ 2 + 3 * if j < 3 then t.bnd x y j ^ 2 else
  min (t.bnd x y j ^ 2) ((x.2 * y.2 * (t.c * ((1 + t.d) * t.K + t.d)) ^ 2) ^ 2 * T ^ (j - 2)))

section
open scoped Matrix.Norms.Frobenius
def cw (φ : D → ℂ) (B : Ten L D H V) : Matrix (L × L) (H × H) ℂ := of fun l r => ∑ d, ∑ u, φ d * B l.1 d r.1 u * B l.2 d r.2 u
def cn (M : Matrix L H ℂ) : ℝ := ∑ i, ∑ j, ‖M i j‖ ^ 2

theorem cn_mul {M : Matrix L H ℂ} {N : Matrix H O ℂ} (a : cn M ≤ m) (b : cn N ≤ n) : cn (M * N) ≤ m * n := by
  have k {L H} [Fintype L] [Fintype H] (M : Matrix L H ℂ) : cn M = ‖M‖ ^ 2 := by
    rw [frobenius_norm_def, ← Real.sqrt_eq_rpow, Real.sq_sqrt (by positivity)]; /-> ⊢ cn M = ∑ i, ∑ j, ‖M i j‖ ^ 2 -/ simp [cn]
  rw [k] at *
  --> a : ‖M‖ ^ 2 ≤ m;  b : ‖N‖ ^ 2 ≤ n  ⊢ ‖M * N‖ ^ 2 ≤ m * n
  grw [frobenius_norm_mul, mul_pow, a, b]; /-> ⊢ 0 ≤ m -/ exact (sq_nonneg _).trans a

/-- `M` is the channel `E` with phases. -/
inductive Ph : Matrix (L × L) (H × H) ℂ → Matrix (L × L) (H × H) ℝ → Prop
  | mk {D V : Type} [Fintype D] [Fintype V] (φ : D → ZMod 4) (B : Ten L D H V) : Ph (cw (chi <| φ ·) B) (chan B)

variable {M : Matrix (L × L) (H × H) ℂ} {E : Matrix (L × L) (H × H) ℝ}
theorem cw_hcat (f : D → ZMod 4) (g : a → ZMod 4) (B : Ten L D H V) (C : Ten H a O b) :
    cw (fun d => chi (f d.1 + g d.2)) (hcat B C) = cw (chi <| f ·) B * cw (chi <| g ·) C := by
  net [cw, hcat, chi_add, Complex.ofReal_sum, Complex.ofReal_mul]

theorem Ph.mul {N : Matrix (H × H) (O × O) ℂ} {F} (h : Ph M E) (k : Ph N F) : Ph (M * N) (E * F) := by
  classical cases h; cases k; rw [← cw_hcat, ← chan_hcat]; /-> φ✝¹ : D✝¹ → ZMod 4;  B✝¹ : Ten L D✝¹ H V✝¹;  φ✝ : D✝ → ZMod 4;  B✝ : Ten H D✝ O V✝  ⊢ Ph (cw (fun d => chi (φ✝¹ d.1 + φ✝ d.2)) (hcat B✝¹ B✝)) (chan (hcat B✝¹ B✝)) -/ constructor

theorem Ph.le (h : Ph M E) (k : hs E ≤ m) : cn M ≤ m ^ 2 := by
  obtain @⟨D, V, _, _, f, B⟩ := h
  --> D V : Type;  f : D → ZMod 4;  B : Ten L D H V;  k : hs (chan B) ≤ m
  --> ⊢ cn (cw (fun x => chi (f x)) B) ≤ m ^ 2
  have e : (cn (cw (chi <| f ·) B) : ℂ) = ∑ d : D × D, chi (-f d.1 + f d.2) * (∑ u, psi B d u ^ 2 : ℝ) := by
    simp only [cn, Complex.ofReal_sum, Complex.ofReal_pow, ← Complex.conj_mul']
    --> ⊢ ∑ x, ∑ x_1, (starRingEnd ℂ) (cw (fun x => chi (f x)) B x x_1) * cw (fun x => chi (f x)) B x x_1 = ∑ x, chi (-f x.1 + f x.2) * ∑ x_1, ↑(psi B x x_1) ^ 2
    net [cw, psi, map_sum, map_mul, conj_chi, chi_add, Complex.conj_ofReal, Complex.ofReal_sum, Complex.ofReal_mul]
  grw [← k, ← hs_chan_rot, hs_sq, ← Complex.ofReal_re (cn _), e, Complex.re_le_norm, norm_sum_le]
  --> ⊢ ∑ i, ‖chi (-f i.1 + f i.2) * ↑(∑ u, psi B i u ^ 2)‖ ≤ hs2 (chan (rot B))
  exact sum_le_sum fun d _ => by rw [norm_mul, norm_chi, one_mul, Complex.norm_of_nonneg (by positivity)]; /-> d : D × D;  x✝ : d ∈ univ  ⊢ ∑ u, psi B d u ^ 2 ≤ ∑ j, chan (rot B) d j ^ 2 -/ rfl
end

variable [Chg H] [Chg L] [Chg O] [Chg D] [Chg α] [Chg β]

def Refl (P : Matrix H H ℝ) : Prop := Flip P ∧ Pᵀ = P ∧ P * P = 1

theorem Refl.kron {P : Matrix H H ℝ} {Q : Matrix L L ℝ} (h : Refl P) (k : Refl Q) : Refl (P ⊗ₖ Q) :=
  ⟨h.1.kron k.1, by simp [← kroneckerMap_transpose, ← mul_kronecker_mul, h.2, k.2]⟩

theorem chw_eq (w) (B : Ten H D H D) : chw w B = cx (pin H) * cw (chi <| w * cg ·) B := by
  rw [chw]; congr 1; ext; /-> i✝ j✝ : H × H  ⊢ (∑ d, ∑ u, chi (w * cg d) • cx (kroneckerMap (fun x1 x2 => x1 * x2) (TN.slice B d u) (TN.slice B d u))) i✝ j✝ = cw (fun x => chi (w * cg x)) B i✝ j✝ -/ simp [cw, Matrix.sum_apply, cx_apply, TN.slice, mul_assoc]

theorem Ph.chw (w) (B : Ten H D H D) : Ph (chw w B) (ch0 B) := by
  rw [chw_eq]; refine .mul ?_ ⟨_, B⟩
  --> ⊢ Ph (cx (pin H)) (pin H)
  refine cast (congrArg₂ Ph ?_ ?_) (.mk 0 fun l (_ : Unit) (r : H) Q => (sec Q l r : ℝ)) <;> ext <;>
    simp [cw, chan, cx_apply, pin, sec, diagonal_apply, apply_ite Complex.ofReal] <;> grind

theorem box_le (B : Ten H D H D) : hs2 (pin D * psi B) ≤ ∑ w, cn (chw w B) := by
  have k (d : D × D) (u : D × D) := pinch (a := Unit) (b := Unit) (d := Unit) (e := Unit) (fun _ => of fun _ _ => 1) fun l => of fun _ _ =>
    (if cg d.1 = cg d.2 then 1 else 0) * ∑ r, B l d.1 r u.1 * B l d.2 r u.2
  --> k : ∀ (d u : D × D), ((gram fun x => of fun x x_1 => 1) ⬝ᵥ gram fun l => of fun x x_1 => (if cg d.1 = cg d.2 then 1 else 0) * ∑ r, B l d.1 r u.1 * B l d.2 r u.2) ≤ 4 * (gram fun x => of fun x x_1 => 1) ⬝ᵥ pin H *ᵥ gram fun l => of fun x x_1 => (if cg d.1 = cg d.2 then 1 else 0) * ∑ r, B l d.1 r u.1 * B l d.2 r u.2
  refine le_of_eq_of_le ?_ ((sum_le_sum (s := univ) fun d _ => sum_le_sum (s := univ) fun u _ => k d u).trans_eq ?_)
  --> ⊢ hs2 (pin D * psi B) = ∑ i, ∑ i_1, (gram fun x => of fun x x_1 => 1) ⬝ᵥ gram fun l => of fun x x_1 => (if cg i.1 = cg i.2 then 1 else 0) * ∑ r, B l i.1 r i_1.1 * B l i.2 r i_1.2
  · rw [pin]; /-> ⊢ hs2 ((diagonal fun p => if cg p.1 = cg p.2 then 1 else 0) * psi B) = … -/ net [↓diagonal_mul, psi]
  --> ⊢ (∑ i, ∑ i_1, 4 * (gram fun x => of fun x x_1 => 1) ⬝ᵥ pin H *ᵥ gram fun l => of fun x x_1 => (if cg i.1 = cg i.2 then 1 else 0) * ∑ r, B l i.1 r i_1.1 * B l i.2 r i_1.2) = ∑ w, cn (chw w B)
  · simp only [cn, chw_apply, sum_rotate, parseval, dotProduct, pin, mulVec_diagonal]
    have e (p) [Decidable p] : (if p then 1 else 0 : ℝ) * (if p then 1 else 0) = if p then 1 else 0 := by simp +contextual
    trans ∑ l : H × H, ∑ d : D × D, ∑ r : H × H, ∑ u : D × D, (if cg l.1 = cg l.2 then 1 else 0) * (if cg d.1 = cg d.2 then 1 else 0) *
      (4 * B l.1 d.1 r.1 u.1 * B l.1 d.2 r.1 u.2 * B l.2 d.1 r.2 u.1 * B l.2 d.2 r.2 u.2)
    --> ⊢ ∑ x, ∑ x_1, 4 * ∑ x_2, gram (fun x => of fun x x_3 => 1) x_2 * ((if cg x_2.1 = cg x_2.2 then 1 else 0) * gram (fun l => of fun x_3 x_4 => (if cg x.1 = cg x.2 then 1 else 0) * ∑ r, B l x.1 r x_1.1 * B l x.2 r x_1.2) x_2) = ∑ l, ∑ d, ∑ r, ∑ u, ((if cg l.1 = cg l.2 then 1 else 0) * if cg d.1 = cg d.2 then 1 else 0) * (4 * B l.1 d.1 r.1 u.1 * B l.1 d.2 r.1 u.2 * B l.2 d.1 r.2 u.1 * B l.2 d.2 r.2 u.2)
    · conv_rhs => enter [2, l, 2, d]; rw [← e (cg d.1 = _)]
      --> ⊢ … = ∑ l, ∑ d, ∑ r, ∑ u, (if cg l.1 = cg l.2 then 1 else 0) * ((if cg d.1 = cg d.2 then 1 else 0) * if cg d.1 = cg d.2 then 1 else 0) * …
      net []
    --> ⊢ ∑ l, ∑ d, ∑ r, ∑ u, ((if cg l.1 = cg l.2 then 1 else 0) * if cg d.1 = cg d.2 then 1 else 0) * (4 * B l.1 d.1 r.1 u.1 * B l.1 d.2 r.1 u.2 * B l.2 d.1 r.2 u.1 * B l.2 d.2 r.2 u.2) = ∑ x, ∑ x_1, ∑ i, ∑ j, ((4 * if cg i = cg j then 1 else 0) * ∑ u, (if cg x.1 = cg x.2 then 1 else 0) * B x.1 i x_1.1 u * B x.2 i x_1.2 u) * ∑ u, (if cg x.1 = cg x.2 then 1 else 0) * B x.1 j x_1.1 u * B x.2 j x_1.2 u
    · conv_lhs => enter [2, l]; rw [← e (cg l.1 = _)]
      --> ⊢ ∑ l, ∑ d, ∑ r, ∑ u, (((if cg l.1 = cg l.2 then 1 else 0) * if cg l.1 = cg l.2 then 1 else 0) * if cg d.1 = cg d.2 then 1 else 0) * … = …
      net []

variable (P : Matrix H H ℝ) (U : End H a b) (t : Par)

structure Run (X : Ten H D H D) : Prop where
  lead : Lead (ch0 X) (pin H *ᵥ gram U) (pin H *ᵥ gram (act P U)) t.c t.K t.d t.g t.ζ t.μ
  cons : ∃ o, Cons X o
  mir : Refl P

/-- `x.1` bounds `M` on the leading eigenvector, and `x.2` on all vectors. -/
def Fit (M : Matrix V (H × H) ℝ) (x : ℝ × ℝ) : Prop :=
  (∀ z, vn z ≤ t.ζ ∧ |pin H *ᵥ gram (act P U) ⬝ᵥ z| ≤ t.μ → vn (M *ᵥ (pin H *ᵥ gram U + z)) ≤ x.1) ∧ OpLe M x.2

def Fit1 (p : H × H → ℝ) := Fit P U t (of fun _ : Unit => pin H *ᵥ p)

variable {P U t} {X : Ten H D H D} {M : Matrix V (H × H) ℝ} {p q : H × H → ℝ}

theorem Fit.of_le (h : vn (M *ᵥ pin H *ᵥ gram U) ≤ m) (k : OpLe M n) : Fit P U t M (m + n * t.ζ, n) :=
  ⟨fun z a => by have := k.1; grw [mulVec_add, vn_add_le, h, k.vn_le, a.1], k⟩

theorem vn_pin : vn (pin H *ᵥ p) ≤ vn p := by simpa using opLe_pin.vn_le p

theorem near_dot {v u z z' : H × H → ℝ} (a : |p ⬝ᵥ v| ≤ m) (e : vn (p - s • u) ≤ T) (c : vn z ≤ t.ζ ∧ |u ⬝ᵥ z| ≤ t.μ) (d : vn z' ≤ t.ζ) :
    |p ⬝ᵥ (v + z)| ≤ m + |s| * t.μ + T * t.ζ ∧ vn (p - s • (u + z')) ≤ T + |s| * t.ζ := by
  have := (vn_nonneg _).trans e
  --> this : 0 ≤ T
  refine ⟨by grw [← a, ← c.1, ← c.2, ← e, ← abs_dot_le, ← abs_mul, ← abs_add_three]; simp, ?_⟩
  --> ⊢ vn (p - s • (u + z')) ≤ T + |s| * t.ζ
  grw [smul_add, ← sub_sub, vn_sub_le, e, vn_smul, d]

theorem Fit1.of_near (h : |p ⬝ᵥ pin H *ᵥ gram U| ≤ m) (e : vn (pin H *ᵥ (p - s • gram (act P U))) ≤ T) (k : vn (pin H *ᵥ p) ≤ n) :
    Fit1 P U t p (m + |s| * t.μ + T * t.ζ, n) := by
  have v (p q : H × H → ℝ) : vn ((of fun _ : Unit => p) *ᵥ q) = |p ⬝ᵥ q| := by simp [vn, mulVec, Real.sqrt_mul_self_eq_abs]
  --> v : ∀ (p q : H × H → ℝ), vn ((of fun x => p) *ᵥ q) = |p ⬝ᵥ q|
  rw [mulVec_sub, mulVec_smul] at e
  --> e : vn (pin H *ᵥ p - s • pin H *ᵥ gram (act P U)) ≤ T
  exact ⟨fun z c => (v ..).trans_le (near_dot (by rwa [pin_dot, pin_pin]) e c c.1).1, opLe_iff.2 ⟨(vn_nonneg _).trans k, fun z => by grw [v, abs_dot_le, k]⟩⟩

theorem Fit1.of_le (h : |p ⬝ᵥ pin H *ᵥ gram U| ≤ m) (k : vn p ≤ n) : Fit1 P U t p (m + n * t.ζ, n) := by
  simpa using of_near (P := P) (t := t) (s := 0) h (by simpa using vn_pin.trans k) (vn_pin.trans k)

namespace Run
variable (h : Run P U t X)
include h

theorem hs_le {O : Type} [Fintype O] {N : Matrix O _ ℝ} (a : Fit P U t M x) (b : Fit P U t N y) (hj : 0 < j) :
    hs (M * ch0 X ^ j * P ⊗ₖ P * Nᵀ) ≤ t.bnd x y j := by
  obtain ⟨⟨lam, Y, y, z, z', w, l0, l1, hY, ⟨S, -⟩, hw, c, d⟩, -, R⟩ := h
  --> b : Fit P U t N y✝;  R : Refl P;  lam : ℝ;  Y : Matrix (H × H) (H × H) ℝ;  y : ℝ;  z z' : H × H → ℝ
  --> w : ℝ;  l0 : 0 < lam;  l1 : lam ≤ t.c;  hY : hs Y ≤ t.d
  --> S : Split (ch0 X) lam (pin H *ᵥ gram U + z) (w • (pin H *ᵥ gram (act P U) + z')) Y y
  --> hw : |w| ≤ t.g⁻¹;  c : vn z ≤ t.ζ ∧ |pin H *ᵥ gram (act P U) ⬝ᵥ z| ≤ t.μ
  --> d : vn z' ≤ t.ζ ∧ |pin H *ᵥ gram U ⬝ᵥ z'| ≤ t.μ
  --> ⊢ hs (M * ch0 X ^ j * kroneckerMap (fun x1 x2 => x1 * x2) P P * Nᵀ) ≤ t.bnd x y✝ j
  obtain ⟨⟨o, -⟩, r1, r2⟩ := R.kron R
  --> o : OpLe (kroneckerMap (fun x1 x2 => x1 * x2) P P) 1
  --> r1 : (kroneckerMap (fun x1 x2 => x1 * x2) P P)ᵀ = kroneckerMap (fun x1 x2 => x1 * x2) P P
  --> r2 : kroneckerMap (fun x1 x2 => x1 * x2) P P * kroneckerMap (fun x1 x2 => x1 * x2) P P = 1
  have e : pin H *ᵥ gram (act P U) = P ⊗ₖ P *ᵥ pin H *ᵥ gram U := by simp only [gram_act, mulVec_mulVec, R.1.pin]
  have f (x) : x ᵥ* P ⊗ₖ P = P ⊗ₖ P *ᵥ x := by rw [← mulVec_transpose, r1]
  replace e := congrArg (P ⊗ₖ P *ᵥ ·) e
  --> e : … *ᵥ pin H *ᵥ gram (act P U) = kroneckerMap (fun x1 x2 => x1 * x2) P P *ᵥ kroneckerMap (fun x1 x2 => x1 * x2) P P *ᵥ pin H *ᵥ gram U
  rw [mulVec_mulVec _ _ (P ⊗ₖ P), r2, one_mulVec] at e
  --> e : kroneckerMap (fun x1 x2 => x1 * x2) P P *ᵥ pin H *ᵥ gram (act P U) = pin H *ᵥ gram U
  replace d := b.1 _ ⟨(R.1.vn _).trans d.1, by rw [dotProduct_mulVec, f, e]; /-> ⊢ |pin H *ᵥ gram U ⬝ᵥ z'| ≤ t.μ -/ exact d.2⟩
  --> d : vn (N *ᵥ (pin H *ᵥ gram U + kroneckerMap (fun x1 x2 => x1 * x2) P P *ᵥ z')) ≤ y✝.1
  replace c := a.1 z c
  --> c : vn (M *ᵥ (pin H *ᵥ gram U + z)) ≤ x.1
  replace hY := hs_pow_le hY hj
  --> hY : hs (Y ^ j) ≤ t.d ^ j
  have := (hs_nonneg _).trans hY; have := (abs_nonneg _).trans hw; have := l0.trans_le l1
  --> this✝¹ : 0 ≤ t.d ^ j;  this✝ : 0 ≤ t.g⁻¹;  this : 0 < t.c
  have := (vn_nonneg _).trans c; have := a.2.1; have := b.2.1
  --> this✝¹ : 0 ≤ x.1;  this✝ : 0 ≤ x.2;  this : 0 ≤ y✝.2
  rw [Matrix.mul_assoc, (S.pow j).eq]
  --> ⊢ hs (M * lam ^ j • ((1 - y ^ j) • vecMulVec (pin H *ᵥ gram U + z) (w • (pin H *ᵥ gram (act P U) + z')) + Y ^ j) * (… * Nᵀ)) ≤ t.bnd x y✝ j
  simp only [vecMulVec_smul, Matrix.mul_smul, Matrix.smul_mul, Matrix.mul_add, Matrix.add_mul, mul_vecMulVec, vecMulVec_mul]
  --> ⊢ hs (lam ^ j • ((1 - y ^ j) • w • vecMulVec (M *ᵥ (pin H *ᵥ gram U + z)) ((pin H *ᵥ gram (act P U) + z') ᵥ* …) + M * Y ^ j * (kroneckerMap (fun x1 x2 => x1 * x2) P P * Nᵀ))) ≤ t.bnd x y✝ j
  grw [hs_smul, abs_pow, abs_of_pos l0, l1, hs_add_le, hs_smul, hs_smul, abs_sub, abs_one, (S.pow j).abs_y, a.2.hs_mul_mul (o.mul b.2.transpose),
    hY, hw, hs_vecMulVec, c, ← vecMul_vecMul, f, mulVec_add, e, vecMul_transpose, d, Par.bnd]
  --> ⊢ t.c ^ j * ((1 + t.d ^ j) * (t.g⁻¹ * (x.1 * y✝.1)) + x.2 * (1 * y✝.2) * t.d ^ j) ≤ t.c ^ j * ((1 + t.d ^ j) * (x.1 * y✝.1 / t.g) + x.2 * y✝.2 * t.d ^ j)
  linr []

theorem pow (hj : 0 < j) : ch0 X ^ j = pin H * chan X ^ j ∧ ch0 X ^ j = chan X ^ j * pin H := by
  have c : Commute (pin H) (chan X) := h.2.elim fun _ => Cons.pin
  rw [ch0, c.mul_pow, pin_idem.pow_eq hj.ne']; /-> ⊢ pin H * chan X ^ j = pin H * chan X ^ j ∧ pin H * chan X ^ j = chan X ^ j * pin H -/ exact ⟨rfl, c.pow_right j⟩

theorem dot_eq (hj : 0 < j) : pin H *ᵥ p ⬝ᵥ (chan X ^ j) *ᵥ P ⊗ₖ P *ᵥ q = pin H *ᵥ p ⬝ᵥ (ch0 X ^ j) *ᵥ P ⊗ₖ P *ᵥ pin H *ᵥ q := by
  simp only [pin_dot, mulVec_mulVec, ← h.3.1.pin, ← mul_assoc]
  --> ⊢ p ⬝ᵥ (pin H * chan X ^ j * …) *ᵥ q = p ⬝ᵥ (pin H * ch0 X ^ j * pin H * …) *ᵥ q
  rw [(h.pow hj).2, mul_assoc (pin H) (_ * _), mul_assoc _ (pin H), pin_idem.eq, ← (h.pow hj).2, (h.pow hj).1, ← mul_assoc, pin_idem.eq]

theorem dot_le (a : Fit1 P U t p x) (b : Fit1 P U t q y) (hj : 0 < j) : pin H *ᵥ p ⬝ᵥ (chan X ^ j) *ᵥ P ⊗ₖ P *ᵥ q ≤ t.bnd x y j := by
  refine (h.dot_eq hj).trans_le ((h.hs_le a b hj).trans' (Real.le_sqrt_of_sq_le (le_of_eq ?_)))
  --> ⊢ (pin H *ᵥ p ⬝ᵥ ch0 X ^ j *ᵥ … *ᵥ pin H *ᵥ q) ^ 2 = hs2 ((of fun x => pin H *ᵥ p) * ch0 X ^ j * kroneckerMap (fun x1 x2 => x1 * x2) P P * (of fun x => pin H *ᵥ q)ᵀ)
  generalize pin H *ᵥ p = p, pin H *ᵥ q = q; /-> a : Fit1 P U t p✝ x;  b : Fit1 P U t q✝ y  ⊢ (p ⬝ᵥ ch0 X ^ j *ᵥ … *ᵥ q) ^ 2 = hs2 ((of fun x => p) * ch0 X ^ j * … * (of fun x => q)ᵀ) -/ net []

/-- An end that is nearly an eigenvector. -/
theorem dot_near (a : |p ⬝ᵥ pin H *ᵥ gram U| ≤ m) (e : vn (pin H *ᵥ (p - s • gram (act P U))) ≤ T) (hj : 0 < j) :
    pin H *ᵥ p ⬝ᵥ (chan X ^ j) *ᵥ P ⊗ₖ P *ᵥ p ≤ t.near (m + |s| * t.μ + T * t.ζ, T + |s| * t.ζ) j := by
  rw [h.dot_eq hj]
  --> ⊢ pin H *ᵥ p ⬝ᵥ ch0 X ^ j *ᵥ … *ᵥ pin H *ᵥ p ≤ …
  obtain ⟨⟨lam, Y, y, z, z', w, l0, l1, hY, ⟨S, K⟩, hw, c, d⟩, -, R⟩ := h
  --> R : Refl P;  lam : ℝ;  Y : Matrix (H × H) (H × H) ℝ;  y : ℝ;  z z' : H × H → ℝ;  w : ℝ;  l0 : 0 < lam
  --> l1 : lam ≤ t.c;  hY : hs Y ≤ t.d
  --> S : Split (ch0 X) lam (pin H *ᵥ gram U + z) (w • (pin H *ᵥ gram (act P U) + z')) Y y
  --> K : vn (pin H *ᵥ gram U + z) * vn (w • (pin H *ᵥ gram (act P U) + z')) ≤ t.K;  hw : |w| ≤ t.g⁻¹
  --> c : vn z ≤ t.ζ ∧ |pin H *ᵥ gram (act P U) ⬝ᵥ z| ≤ t.μ
  --> d : vn z' ≤ t.ζ ∧ |pin H *ᵥ gram U ⬝ᵥ z'| ≤ t.μ
  obtain ⟨-, r1, r2⟩ := R.kron R
  --> r1 : (kroneckerMap (fun x1 x2 => x1 * x2) P P)ᵀ = kroneckerMap (fun x1 x2 => x1 * x2) P P
  --> r2 : kroneckerMap (fun x1 x2 => x1 * x2) P P * kroneckerMap (fun x1 x2 => x1 * x2) P P = 1
  have f : P ⊗ₖ P *ᵥ pin H *ᵥ gram (act P U) = pin H *ᵥ gram U := by simp only [gram_act, mulVec_mulVec, R.1.pin, ← mul_assoc, r2, one_mul]
  rw [← pin_pin, ← pin_dot] at a
  --> a : |pin H *ᵥ p ⬝ᵥ pin H *ᵥ gram U| ≤ m
  rw [mulVec_sub, mulVec_smul] at e
  --> e : vn (pin H *ᵥ p - s • pin H *ᵥ gram (act P U)) ≤ T
  generalize pin H *ᵥ p = p, pin H *ᵥ gram U = v, pin H *ᵥ gram (act P U) = u at *
  --> v u : H × H → ℝ;  a : |p ⬝ᵥ v| ≤ m;  e : vn (p - s • u) ≤ T
  --> S : Split (ch0 X) lam (v + z) (w • (u + z')) Y y;  K : vn (v + z) * vn (w • (u + z')) ≤ t.K
  --> c : vn z ≤ t.ζ ∧ |u ⬝ᵥ z| ≤ t.μ;  d : vn z' ≤ t.ζ ∧ |v ⬝ᵥ z'| ≤ t.μ
  --> f : kroneckerMap (fun x1 x2 => x1 * x2) P P *ᵥ u = v  ⊢ p ⬝ᵥ ch0 X ^ j *ᵥ … *ᵥ p ≤ …
  have b := near_dot (m := m) (p := P ⊗ₖ P *ᵥ p) (by rwa [dotProduct_comm, dotProduct_mulVec, ← mulVec_transpose, r1, f, dotProduct_comm])
    (by grw [← f, ← mulVec_smul, ← mulVec_sub, R.1.vn, e]) d c.1
  --> U : End H a✝ b✝
  --> b : |kroneckerMap (fun x1 x2 => x1 * x2) P P *ᵥ p ⬝ᵥ (u + z')| ≤ m + |s| * t.μ + T * t.ζ ∧ vn (kroneckerMap (fun x1 x2 => x1 * x2) P P *ᵥ p - s • (v + z)) ≤ T + |s| * t.ζ
  replace a := near_dot a e c d.1
  --> a : |p ⬝ᵥ (v + z)| ≤ m + |s| * t.μ + T * t.ζ ∧ vn (p - s • (u + z')) ≤ T + |s| * t.ζ
  replace S := S.pow j; replace hY := hs_pow_le hY hj
  --> S : Split (ch0 X ^ j) (lam ^ j) (v + z) (w • (u + z')) (Y ^ j) (y ^ j);  hY : hs (Y ^ j) ≤ t.d ^ j
  dsimp only [Par.near]
  --> ⊢ … ≤ t.c ^ j * ((m + |s| * t.μ + T * t.ζ) ^ 2 / t.g + (1 + t.K) * (T + |s| * t.ζ) ^ 2 * t.d ^ j)
  generalize P ⊗ₖ P *ᵥ p = q, v + z = v, u + z' = u, m + _ + _ = f, T + _ = n, Y ^ j = Y, y ^ j = y at *
  --> e : vn (p - s • u✝) ≤ T;  c : vn z ≤ t.ζ ∧ |u✝ ⬝ᵥ z| ≤ t.μ;  d : vn z' ≤ t.ζ ∧ |v✝ ⬝ᵥ z'| ≤ t.μ
  --> f✝ : kroneckerMap (fun x1 x2 => x1 * x2) P P *ᵥ u✝ = v✝;  q : H × H → ℝ;  f n : ℝ
  --> K : vn v * vn (w • u) ≤ t.K;  b : |q ⬝ᵥ u| ≤ f ∧ vn (q - s • v) ≤ n
  --> a : |p ⬝ᵥ v| ≤ f ∧ vn (p - s • u) ≤ n;  S : Split (ch0 X ^ j) (lam ^ j) v (w • u) Y y
  --> hY : hs Y ≤ t.d ^ j  ⊢ p ⬝ᵥ ch0 X ^ j *ᵥ q ≤ t.c ^ j * (f ^ 2 / t.g + (1 + t.K) * n ^ 2 * t.d ^ j)
  have := (hs_nonneg _).trans hY; have := (abs_nonneg _).trans hw; have := l0.trans_le l1; have := (abs_nonneg _).trans a.1; have := (vn_nonneg _).trans a.2
  --> this✝³ : 0 ≤ t.d ^ j;  this✝² : 0 ≤ t.g⁻¹;  this✝¹ : 0 < t.c;  this✝ : 0 ≤ f;  this : 0 ≤ n
  trans lam ^ j * |w * p ⬝ᵥ v * q ⬝ᵥ u + (p - s • u) ⬝ᵥ (Y - y • vecMulVec v (w • u)) *ᵥ (q - s • v)|
  --> ⊢ p ⬝ᵥ ch0 X ^ j *ᵥ q ≤ lam ^ j * |w * p ⬝ᵥ v * q ⬝ᵥ u + (p - s • u) ⬝ᵥ (Y - y • vecMulVec v (w • u)) *ᵥ (q - s • v)|
  · have k := S.dot
    --> k : w • u ⬝ᵥ v = 1
    have l : u ᵥ* Y = y • u := (smul_right_inj (left_ne_zero_of_mul_eq_one ((smul_dotProduct w ..).symm.trans k))).1 (by rw [← smul_vecMul, S.left, smul_comm])
    grw [← le_abs_self, S.eq]
    --> ⊢ p ⬝ᵥ (lam ^ j • ((1 - y) • vecMulVec v (w • u) + Y)) *ᵥ q ≤ lam ^ j * (w * p ⬝ᵥ v * q ⬝ᵥ u + …)
    simp [smul_mulVec, add_mulVec, sub_mulVec, mulVec_sub, mulVec_smul, vecMulVec_mulVec', S.right, dotProduct_mulVec u Y, l, dotProduct_comm q] at k ⊢
    --> k : w * u ⬝ᵥ v = 1
    --> ⊢ lam ^ j * ((1 - y) * (w * (u ⬝ᵥ q * p ⬝ᵥ v))) + lam ^ j * p ⬝ᵥ Y *ᵥ q ≤ lam ^ j * (w * p ⬝ᵥ v * u ⬝ᵥ q + (p ⬝ᵥ Y *ᵥ q - s * (y * u ⬝ᵥ q) - y * (w * (u ⬝ᵥ q * (p ⬝ᵥ v - s * u ⬝ᵥ v))) - s * (y * (p ⬝ᵥ v - s * u ⬝ᵥ v) - y * (w * (u ⬝ᵥ v * (p ⬝ᵥ v - s * u ⬝ᵥ v))))))
    linear_combination -lam ^ j * s * y * (p ⬝ᵥ v + u ⬝ᵥ q - s * u ⬝ᵥ v) * k
  --> ⊢ lam ^ j * |w * p ⬝ᵥ v * q ⬝ᵥ u + (p - s • u) ⬝ᵥ (Y - y • vecMulVec v (w • u)) *ᵥ (q - s • v)| ≤ …
  have := zero_le_one.trans (S.one_le.trans K)
  --> this : 0 ≤ t.K
  grw [abs_add_le, abs_mul, abs_mul, (opLe_hs _).abs_dot, hs_sub_le, hs_smul, hs_vecMulVec, S.abs_y, l1, a.1, a.2, b.1, b.2, hY, hw, K]; /-> ⊢ t.c ^ j * (t.g⁻¹ * f * f + (t.d ^ j + t.d ^ j * t.K) * n * n) ≤ … -/ linr []

theorem box {p : Ten O α H α} {q : Ten O β H β} (c : Cons p o) (a : Fit P U t (chan p) x) (b : Fit P U t (chan q) y)
    (d : ∀ w ≠ 0, chs2 (chw w X) ≤ T) (hj : 0 < j) : hs (pin _ * psi (row p X P q j)) ≤ t.box T x y j := by
  obtain ⟨Q, r, f⟩ : ∃ Q : Ten H β O β, row p X P q j = hcat p (hcat (hpow X j) Q) ∧ chan Q = P ⊗ₖ P * (chan q)ᵀ :=
    ⟨fun h d r => act P (leg q r) h d, rfl, by net []⟩
  have e (w) : chw w (row p X P q j) = cw (chi <| w * cg ·) p * chw w (hpow X j) * cw (chi <| w * cg ·) Q := by
    have k : cw (chi <| w * cg ·) p * cx (pin H) = cx (pin O) * cw (chi <| w * cg ·) p := by
      ext l r
      --> l : O × O;  r : H × H
      --> ⊢ (cw (fun x => chi (w * cg x)) p * cx (pin H)) l r = (cx (pin O) * cw (fun x => chi (w * cg x)) p) l r
      have k (d u) := congrArg Complex.ofReal (congrFun₂ (cons_iff.1 c d u).pin l r)
      --> k : ∀ (d u : α), ↑((pin O * kroneckerMap (fun x1 x2 => x1 * x2) (TN.slice p d u) (TN.slice p d u)) l r) = ↑((kroneckerMap (fun x1 x2 => x1 * x2) (TN.slice p d u) (TN.slice p d u) * pin H) l r)
      refine .trans ?_ ((congrArg (fun f : α → α → ℂ => ∑ d, ∑ u, chi (w * cg d) * f d u) (funext₂ k).symm).trans ?_) <;>
        net [cw, cx_apply, Complex.ofReal_sum, Complex.ofReal_mul]
    simp only [r, chw_eq, ← Matrix.mul_assoc, k]
    --> ⊢ cx (pin O) * cw (fun x => chi (w * cg x)) (hcat p (hcat (hpow X j) Q)) = cx (pin O) * cw (fun x => chi (w * cg x)) p * cw (fun x => chi (w * cg x)) (hpow X j) * cw (fun x => chi (w * cg x)) Q
    simp only [Matrix.mul_assoc]; /-> ⊢ … = cx (pin O) * (cw (fun x => chi (w * cg x)) p * (… * cw (fun x => chi (w * cg x)) Q)) -/ simp only [← cw_hcat, cg_pair, mul_add]
  have k (w) : cn (chw w (row p X P q j)) ≤ t.bnd x y j ^ 2 := e w ▸ (((Ph.mk _ p).mul (.chw ..)).mul ⟨_, Q⟩).le (by
    --> w : ZMod 4  ⊢ hs (chan p * ch0 (hpow X j) * chan Q) ≤ t.bnd x y j
    rw [ch0, chan_hpow, ← (h.pow hj).1, f, ← Matrix.mul_assoc]; /-> ⊢ hs (chan p * ch0 X ^ j * kroneckerMap (fun x1 x2 => x1 * x2) P P * (chan q)ᵀ) ≤ t.bnd x y j -/ exact h.hs_le a b hj)
  refine hs_of ((box_le _).trans (sum_twists (k 0) fun w w0 => iteInduction (fun _ => k w) fun j3 => le_min (k w) ?_))
  --> w : ZMod 4;  w0 : w ≠ 0;  j3 : ¬j < 3
  --> ⊢ cn (chw w (row p X P q j)) ≤ (x.2 * y.2 * (t.c * ((1 + t.d) * t.K + t.d)) ^ 2) ^ 2 * T ^ (j - 2)
  obtain ⟨j, rfl⟩ := Nat.exists_eq_add_of_le' (show 2 ≤ j by omega)
  --> hj : 0 < j + 2;  r : row p X P q (j + 2) = hcat p (hcat (hpow X (j + 2)) Q)
  --> e : ∀ (w : ZMod 4), chw w (row p X P q (j + 2)) = cw (fun x => chi (w * cg x)) p * chw w (hpow X (j + 2)) * cw (fun x => chi (w * cg x)) Q
  --> k : ∀ (w : ZMod 4), cn (chw w (row p X P q (j + 2))) ≤ t.bnd x y (j + 2) ^ 2;  j3 : ¬j + 2 < 3
  --> ⊢ cn (chw w (row p X P q (j + 2))) ≤ (x.2 * y.2 * (t.c * ((1 + t.d) * t.K + t.d)) ^ 2) ^ 2 * T ^ (j + 2 - 2)
  have s : hs (ch0 X) ≤ t.c * ((1 + t.d) * t.K + t.d) := by
    obtain ⟨lam, Y, y, l0, l1, hY, v, u, S, k⟩ := h.1.spl
    --> b : Fit P U t (chan q) y✝
    --> k✝ : ∀ (w : ZMod 4), cn (chw w (row p X P q (j + 2))) ≤ t.bnd x y✝ (j + 2) ^ 2;  lam : ℝ
    --> Y : Matrix (H × H) (H × H) ℝ;  y : ℝ;  l0 : 0 < lam;  l1 : lam ≤ t.c;  hY : hs Y ≤ t.d
    --> v u : H × H → ℝ;  S : Split (ch0 X) lam v u Y y;  k : vn v * vn u ≤ t.K
    have := (hs_nonneg _).trans hY; have := l0.trans_le l1
    --> this✝ : 0 ≤ t.d;  this : 0 < t.c
    grw [S.eq, hs_smul, abs_of_pos l0, l1, hs_add_le, hs_smul, abs_sub, abs_one, S.abs_y, hY, hs_vecMulVec, k]
  have o : OpLe (chan Q) y.2 := by simpa [f] using (h.3.1.kron h.3.1).1.mul b.2.transpose
  refine le_of_eq_of_le (congrArg cn ?_) ((cn_mul (cn_mul
    (((Ph.mk (w * cg ·) p).mul (.chw w X)).le ((a.2.hs_mul_left _).trans (mul_le_mul_of_nonneg_left s a.2.1)))
    ((chs2_eq _).ge.trans (chs2_pow_le (n := j) (d w w0) (by omega))))
    (((Ph.chw w X).mul ⟨(w * cg ·), Q⟩).le ((o.hs_mul_right _).trans (mul_le_mul_of_nonneg_left s o.1)))).trans_eq ?_)
  --> ⊢ chw w (row p X P q (j + 2)) = cw (fun x => chi (w * cg x)) p * chw w X * chw w X ^ j * (chw w X * cw (fun x => chi (w * cg x)) Q)
  · rw [e, chw_hpow h.2.choose_spec hj, pow_succ, pow_succ']; /-> ⊢ cw (fun x => chi (w * cg x)) p * (chw w X * chw w X ^ j * chw w X) * cw (fun x => chi (w * cg x)) Q = … -/ simp only [Matrix.mul_assoc]
  --> ⊢ (x.2 * (t.c * ((1 + t.d) * t.K + t.d))) ^ 2 * T ^ j * (y.2 * (t.c * ((1 + t.d) * t.K + t.d))) ^ 2 = …
  · rw [Nat.add_sub_cancel]; /-> ⊢ (x.2 * (t.c * ((1 + t.d) * t.K + t.d))) ^ 2 * T ^ j * (y.2 * (t.c * ((1 + t.d) * t.K + t.d))) ^ 2 = (x.2 * y.2 * (t.c * ((1 + t.d) * t.K + t.d)) ^ 2) ^ 2 * T ^ j -/ ring

end Run

end
end Edge
end

section -- Edge.Lay
/-! A layer gives three matrices for each width: between walls, with open ends, and on a ring. -/
namespace Edge
open TN Small Finset
open Matrix hiding gram J
open scoped Kronecker
noncomputable section
set_option maxHeartbeats 200000
set_option synthInstance.maxSize 2000
fintypes H L O O' ι a b α β
variable [Chg H] [Chg L] [Chg O] [Chg O'] {j k : ℕ} {n m s ε : ℝ} {o : ZMod 4}

abbrev Sq (a : Type) := Matrix a a ℝ
def Col (r : Bool) : Type := Fin (cond r 6 1)
instance {r} : Fintype (Col r) := Fin.fintype _
instance {r} : DecidableEq (Col r) := instDecidableEqFin _
instance : ∀ {r}, Chg (Col r) | false => ⟨0⟩ | true => ⟨q⟩
def pJ := Function.Involutive.toPerm _ FL.J_J
def pR := Function.Involutive.toPerm _ FL.R_R
def J3 := pJ.prodCongr (pJ.prodCongr pJ)
def colJ (r) : Sp (Col r) (Col r) := .of (r.rec (.refl _) pJ)

structure Lay (ι O H : Type) where
  X : Ten H Three H Three
  P : Sq H
  w : End H ι ι
  p r : Ten O (Col r) H (Col r)

abbrev Open (r r' j) := Col r × (Fin j → Three) × Col r'
abbrev Mats (ι) := (∀ j, Sq ((ZMod 4 × ι) × (Fin j → Three) × ι)) × (∀ r r' j, Sq (Open r r' j × Open r r' j)) × ∀ j, Sq (Fin j → Three)

instance : Monoid (Mats ι) := inferInstance
instance : Mul (Mats ι) := inferInstance

def turn (a : Sp α α) (M : Sq α) := re a a Mᵀ
def flipM (a : Sp ι ι) (x : Mats ι) : Mats ι := (fun j => turn (((Sp.of (.neg _)).prod a).row (each J3 j) a) (x.1 j),
  fun r r' j => let s := (colJ r).row (each J3 j) (colJ r'); turn (s.prod s) (x.2.1 r r' j), fun j => turn (.of (each J3 j)) (x.2.2 j))

theorem flipM_mul (a : Sp ι ι) (x y) : flipM a (x * y ^ k) = flipM a y ^ k * flipM a x := by
  simp [flipM, turn, Prod.ext_iff, funext_iff, re_mul, re_pow]

namespace Lay
variable (l : Lay ι O H) (l' : Lay ι O' L)
def mul : Lay ι (O × O') (H × L) := ⟨vcat l.X l'.X, l.P ⊗ₖ l'.P, cat l.w l'.w, fun r => vcat (l.p r) (l'.p r)⟩
def val : Mats ι := (band (up l.w) l.X (act l.P l.w), fun r r' j => psi (row (l.p r) l.X l.P (l.p r') j), loop l.X)
def flip (τ : O ≃ O) (σ : L ≃ H) (a : Sp ι ι) : Lay ι O L :=
  ⟨flipT σ J3 l.X, l.P.submatrix σ σ, Edge.flip σ a l.w, fun r o d h u => l.p r (τ o) ((colJ r).e u) (σ h) ((colJ r).e d)⟩

theorem val_mul : (l.mul l').val = l.val * l'.val := by
  refine congrArg₂ Prod.mk ?_ (congrArg₂ Prod.mk ?_ ?_)
  --> ⊢ band (up (l.mul l').w) (l.mul l').X (act (l.mul l').P (l.mul l').w) = l.val.1 * l'.val.1
  · funext j; rw [mul, up_cat, act_cat, band_cat]; /-> j : ℕ  ⊢ band (up l.w) l.X (act l.P l.w) j * band (up l'.w) l'.X (act l'.P l'.w) j = (l.val.1 * l'.val.1) j -/ rfl
  --> ⊢ (fun r r' j => psi (row ((l.mul l').p r) (l.mul l').X (l.mul l').P ((l.mul l').p r') j)) = l.val.2.1 * l'.val.2.1
  · funext r r' j; rw [mul, row_vcat, psi_vcat]; /-> r r' : Bool;  j : ℕ  ⊢ psi (row (l.p r) l.X l.P (l.p r') j) * psi (row (l'.p r) l'.X l'.P (l'.p r') j) = (l.val.2.1 * l'.val.2.1) r r' j -/ rfl
  --> ⊢ loop (l.mul l').X = l.val.2.2 * l'.val.2.2
  · funext j; show _ = loop l.X j * loop l'.X j; simp only [loop, mul, hpow, hprod_vcat]; /-> j : ℕ  ⊢ (of fun d u => ∑ l_1, vcat (hprod fun i => l.X) (hprod fun i => l'.X) l_1 d l_1 u) = (of fun d u => ∑ x, hprod (fun x => l.X) x d x u) * of fun d u => ∑ x, hprod (fun x => l'.X) x d x u -/ net []

theorem val_flip (τ) (σ : L ≃ H) (a) (h : ∀ l, cg (σ l) = cg l) : (l.flip τ σ a).val = flipM a l.val := by
  refine congrArg₂ Prod.mk ?_ (congrArg₂ Prod.mk ?_ ?_)
  --> ⊢ band (up (l.flip τ σ a).w) (l.flip τ σ a).X (act (l.flip τ σ a).P (l.flip τ σ a).w) = fun j => turn (((Sp.of (Equiv.neg (ZMod 4))).prod a).row (each J3 j) a) (l.val.1 j)
  · funext j; rw [val, turn, band_flip σ, flip_up σ h]; /-> j : ℕ  ⊢ band (up (l.flip τ σ a).w) (l.flip τ σ a).X … j = band (up (Edge.flip σ a l.w)) (flipT σ J3 l.X) (act (submatrix l.P ⇑σ ⇑σ) (Edge.flip σ a l.w)) j -/ rfl
  --> ⊢ (fun r r' j => psi (row ((l.flip τ σ a).p r) (l.flip τ σ a).X (l.flip τ σ a).P ((l.flip τ σ a).p r') j)) = fun r r' j => have s := (colJ r).row (each J3 j) (colJ r'); turn (s.prod s) (l.val.2.1 r r' j)
  · funext r r' j
    --> r r' : Bool;  j : ℕ
    --> ⊢ psi (row ((l.flip τ σ a).p r) (l.flip τ σ a).X (l.flip τ σ a).P ((l.flip τ σ a).p r') j) = have s := (colJ r).row (each J3 j) (colJ r'); turn (s.prod s) (l.val.2.1 r r' j)
    have k (r o) : leg ((l.flip τ σ a).p r) o = Edge.flip σ (colJ r) (leg (l.p r) (τ o)) := by net [flip, Edge.flip, re, colJ, Sp.of]
    have e (o d o' u) : row ((l.flip τ σ a).p r) (l.flip τ σ a).X (l.flip τ σ a).P ((l.flip τ σ a).p r') j o d o' u = _ :=
      .trans (by rw [row, k, k]; rfl) (congrFun₂ (band_flip σ (colJ r) J3 (colJ r') (leg (l.p r) (τ o)) l.X l.P (leg (l.p r') (τ o'))) d u).symm
    --> e : ∀ (o : O) (d : Col r × (Fin j → Three) × Col r') (o' : O) (u : Col r × (Fin j → Three) × Col r'), row ((l.flip τ σ a).p r) (l.flip τ σ a).X (l.flip τ σ a).P ((l.flip τ σ a).p r') j o d o' u = re ((colJ r).row (each J3 j) (colJ r')) ((colJ r).row (each J3 j) (colJ r')) (band (leg (l.p r) (τ o)) l.X (act l.P (leg (l.p r') (τ o'))) j)ᵀ d u
    ext
    --> i✝ j✝ : Open r r' j × Open r r' j
    --> ⊢ psi … i✝ j✝ = turn (((colJ r).row (each J3 j) (colJ r')).prod ((colJ r).row (each J3 j) (colJ r'))) (l.val.2.1 r r' j) i✝ j✝
    simp only [psi, chan, rot, e, val, turn, re, of_apply, transpose_apply, Finset.mul_sum]
    exact Fintype.sum_equiv τ _ _ fun _ => Fintype.sum_equiv τ _ _ fun _ => by simp only [row, Sp.prod, Equiv.prodCongr_apply, Prod.map]; /-> x✝¹ x✝ : O  ⊢ (long) -/ ring
  --> ⊢ loop (l.flip τ σ a).X = fun j => turn (Sp.of (each J3 j)) (l.val.2.2 j)
  · funext j; simp only [val, flip]; unfold flipT; /-> j : ℕ  ⊢ loop (fun l_1 d r u => l.X (σ l_1) (J3 u) (σ r) (J3 d)) j = turn (Sp.of (each J3 j)) (loop l.X j) -/ net [loop, turn, re, Sp.of, hpow_flip, ← σ.sum_comp, Equiv.coe_fn_mk]

def Ok : Prop := ∀ r, ∃ o, Cons (l.p r) o
end Lay

theorem cons_vcat [Chg α] {X : Ten O α H α} {Y : Ten O' α L α} : (∃ o, Cons X o) → (∃ o, Cons Y o) → ∃ o, Cons (vcat X Y) o
  | ⟨_, a⟩, ⟨_, b⟩ => ⟨_, (a.rot.hcat b.rot).rot⟩

theorem Lay.Ok.comm {l : Lay ι O H} (h : l.Ok) (c : Cons l.X o) (f : Flip l.P) (r r') : Commute (pin _) (l.val.2.1 r r' j) := by
  obtain ⟨⟨x, a⟩, ⟨y, b⟩, z, f⟩ := And.intro (h r) (And.intro (h r') f.2)
  --> x : ZMod 4;  a : Cons (l.p r) x;  y : ZMod 4;  b : Cons (l.p r') y;  z : ZMod 4
  --> f : ∀ (i j : H), l.P i j = 0 ∨ cg i + cg j = z
  simp only [Lay.val, psi_eq]
  --> ⊢ Commute (pin (Open r r' j)) (∑ l_1, ∑ r_1, kroneckerMap (fun x1 x2 => x1 * x2) (leg (row (l.p r) l.X l.P (l.p r') j) l_1 r_1) (leg (row (l.p r) l.X l.P (l.p r') j) l_1 r_1))
  refine .sum_right _ _ _ fun s _ => .sum_right _ _ _ fun t _ => Deg.pin (o := cg s + cg t + x + y + j * o - z) fun d u k => ?_
  --> s : O;  x✝¹ : s ∈ univ;  t : O;  x✝ : t ∈ univ;  d u : Open r r' j
  --> k : leg (row (l.p r) l.X l.P (l.p r') j) s t d u ≠ 0
  --> ⊢ cg d + (cg s + cg t + x + y + ↑j * o - z) = cg u
  obtain ⟨_, -, k⟩ := exists_ne_zero_of_sum_ne_zero k
  --> w✝ : H;  k : ten (leg (l.p r) s) (app (hpow l.X j) (act l.P (leg (l.p r') t))) w✝ d u ≠ 0
  obtain ⟨_, -, m⟩ := exists_ne_zero_of_sum_ne_zero (right_ne_zero_of_mul k)
  --> k : ten (leg (l.p r) s) (app (hpow l.X j) (act l.P (leg (l.p r') t))) w✝¹ d u ≠ 0
  --> m : ten (leg (hpow l.X j) w✝¹) (act l.P (leg (l.p r') t)) w✝ d.2 u.2 ≠ 0
  obtain ⟨_, -, n⟩ := exists_ne_zero_of_sum_ne_zero (right_ne_zero_of_mul m)
  --> k : ten (leg (l.p r) s) (app (hpow l.X j) (act l.P (leg (l.p r') t))) w✝² d u ≠ 0
  --> m : ten (leg (hpow l.X j) w✝²) (act l.P (leg (l.p r') t)) w✝¹ d.2 u.2 ≠ 0
  --> n : l.P w✝¹ w✝ * leg (l.p r') t w✝ d.2.2 u.2.2 ≠ 0
  simp only [cg_pair d, cg_pair d.2, cg_pair u, cg_pair u.2]
  --> ⊢ cg d.1 + (cg d.2.1 + cg d.2.2) + (cg s + cg t + x + y + ↑j * o - z) = cg u.1 + (cg u.2.1 + cg u.2.2)
  linear_combination a _ _ _ _ (left_ne_zero_of_mul k) + c.hpow j _ _ _ _ (left_ne_zero_of_mul m) + b _ _ _ _ (right_ne_zero_of_mul n) +
    (f _ _).resolve_left (left_ne_zero_of_mul n)

/-- An end without a column uses up one cell. -/
def gap (r : Bool) : ℕ := cond r 0 1

structure Bds (x : Mats ι) (t : Par) (w : ℝ × ℝ) (f : Bool → ℝ × ℝ) : Prop where
  wall : ∀ j > 0, hs2 (x.1 j) ≤ 4 * t.bnd w w j
  flat r r' j : gap r + gap r' < j → max (vn (one _ ᵥ* x.2.1 r r' j)) (vn (x.2.1 r r' j *ᵥ one _)) ≤ t.bnd (f r) (f r') (j - (gap r + gap r'))
  ring : ∀ j > 0, 4 ∣ j → Deg (x.2.2 j) 0 ∧ hs2 (sec 0 * x.2.2 j) ≤ 4 * (t.c ^ j * (1 + t.d ^ j))

theorem cg_flip (h : 4 ∣ j) (x : Fin j → Three) : cg (each J3 j x) = -cg x := by
  have k (x : Three) : cg (J3 x) = 3 - cg x := by
    show q (FL.J _) + (q (FL.J _) + q (FL.J _)) = _ - (q _ + (q _ + q _)); simp only [FL.q_J]; /-> ⊢ 1 - q x.1 + (1 - q x.2.1 + (1 - q x.2.2)) = 3 - (q x.1 + (q x.2.1 + q x.2.2)) -/ ring
  simp [cg_pi, k, (ZMod.natCast_eq_zero_iff j 4).2 h]

theorem vn_re (s : Sp α α) (M : Sq (α × α)) : vn (re (s.prod s) (s.prod s) M *ᵥ one α) = vn (M *ᵥ one α) := by
  refine .trans (congrArg vn ?_) (((hs_eq_vn _).symm.trans (congrArg Real.sqrt (hs2_re s s _))).trans (hs_eq_vn (of (M *ᵥ one α).curry)))
  --> ⊢ re (s.prod s) (s.prod s) M *ᵥ one α = flat (re s s (of (Function.curry (M *ᵥ one α))))
  ext; ein_nf [re, one, Sp.prod, s.sq, Function.curry]; /-> x✝ : α × α  ⊢ ∑ x, s.s x✝.1 * s.s x✝.2 * M ((s.e.prodCongr s.e) x✝) ((s.e.prodCongr s.e) (x, x)) = ∑ i, s.s x✝.1 * s.s x✝.2 * M (s.e x✝.1, s.e x✝.2) (i, i) -/ exact Fintype.sum_equiv s.e _ _ fun _ => rfl

theorem Bds.of_flip {a} {x : Mats ι} {t w f} (h : Bds (flipM a x) t w f) : Bds x t w f where
  wall j a := (h.1 j a).trans_eq' ((hs2_re ..).trans (hs2_transpose _))
  flat r r' j a := (h.2 r r' j a).trans_eq' <| by
    --> ⊢ max (vn (one (Open r r' j) ᵥ* (flipM a✝ x).2.1 r r' j)) (vn ((flipM a✝ x).2.1 r r' j *ᵥ one (Open r r' j))) = max (vn (one (Open r r' j) ᵥ* x.2.1 r r' j)) (vn (x.2.1 r r' j *ᵥ one (Open r r' j)))
    dsimp only [flipM, turn]; rw [← mulVec_transpose, re_tr, vn_re, vn_re, transpose_transpose, mulVec_transpose, max_comm]
  ring j a b := by
    --> ⊢ Deg (x.2.2 j) 0 ∧ hs2 (sec 0 * x.2.2 j) ≤ 4 * (t.c ^ j * (1 + t.d ^ j))
    obtain ⟨c, d⟩ := h.3 j a b
    --> c : Deg ((flipM a✝ x).2.2 j) 0;  d : hs2 (sec 0 * (flipM a✝ x).2.2 j) ≤ 4 * (t.c ^ j * (1 + t.d ^ j))
    replace c : Deg (x.2.2 j) 0 := (each J3 j).surjective.forall₂.2 fun u v k => by
      --> u v : Fin j → Fin 6 × Fin 6 × Fin 6;  k : x.2.2 j ((each J3 j) u) ((each J3 j) v) ≠ 0
      --> ⊢ cg ((each J3 j) u) + 0 = cg ((each J3 j) v)
      rw [cg_flip b, cg_flip b, ← c v u (by simpa [flipM, turn, re, Sp.of] using k), add_zero, add_zero]
    rw [c.comm, ← hs2_transpose, ← hs2_re (.of (each J3 j)) (.of (each J3 j))]
    --> ⊢ Deg (x.2.2 j) 0 ∧ hs2 (re (Sp.of (each J3 j)) (Sp.of (each J3 j)) (x.2.2 j * sec 0)ᵀ) ≤ 4 * (t.c ^ j * (1 + t.d ^ j))
    exact ⟨c, d.trans_eq' (congrArg _ (by ext; /-> i✝ j✝ : Fin j → Three  ⊢ (sec 0 * (flipM a✝ x).2.2 j) i✝ j✝ = re (Sp.of (each J3 j)) (Sp.of (each J3 j)) (x.2.2 j * sec 0)ᵀ i✝ j✝ -/ simp [sec, flipM, turn, re, Sp.of, -Equiv.coe_fn_mk, cg_flip b]))⟩

variable {l : Lay ι O H} {U : End H a b} {t : Par} {w : ℝ × ℝ}

theorem Lay.wall (j) : hs2 (l.val.1 j) = 4 * (pin H *ᵥ gram l.w ⬝ᵥ (chan l.X ^ j) *ᵥ l.P ⊗ₖ l.P *ᵥ gram l.w) := by
  simp only [Lay.val, hs2_band, gram_up, gram_act, smul_dotProduct]; /-> ⊢ 4 • (pin H *ᵥ gram l.w ⬝ᵥ …) = 4 * pin H *ᵥ gram l.w ⬝ᵥ chan l.X ^ j *ᵥ kroneckerMap (fun x1 x2 => x1 * x2) l.P l.P *ᵥ gram l.w -/ rfl

theorem loop_le (X : Ten H Three H Three) : hs2 (sec 0 * loop X j) ≤ ∑ z, chs2 (sec 0 * tw z (hpow X j)) := by
  refine le_of_eq_of_le ((chs2_cx _).symm.trans (congrArg _ ?_)) (single_le_sum (fun _ _ => chs2_nonneg _) (mem_univ 0))
  --> ⊢ cx (sec 0 * loop X j) = sec 0 * tw 0 (hpow X j)
  ext; /-> i✝ j✝ : Fin j → Three  ⊢ cx (sec 0 * loop X j) i✝ j✝ = (sec 0 * tw 0 (hpow X j)) i✝ j✝ -/ simp [sec, cx_apply, loop, tw, apply_ite Complex.ofReal]

theorem deg_loop {X : Ten H Three H Three} (c : Cons X o) (h : 4 ∣ j) : Deg (loop X j) 0 := fun d u k => by
  --> ⊢ cg d + 0 = cg u
  obtain ⟨_, -, k⟩ := exists_ne_zero_of_sum_ne_zero k
  --> w✝ : H;  k : hpow X j w✝ d w✝ u ≠ 0
  linear_combination c.hpow j _ _ _ _ k - o * (ZMod.natCast_eq_zero_iff j 4).2 h

def Corner (l : Lay ι O H) (U : End H a b) (t : Par) (r : Bool) (x : ℝ × ℝ) : Prop :=
  ∀ E, E = chan l.X ∨ E = l.P ⊗ₖ l.P * (chan l.X)ᵀ * l.P ⊗ₖ l.P → Fit1 l.P U t (one O ᵥ* (chan (l.p r) * E ^ gap r)) x

theorem Run.bds {f} (h : Run l.P U t l.X) (c : l.Ok) (k : Fit1 l.P U t (gram l.w) w) (e : ∀ r, Corner l U t r (f r)) : Bds l.val t w f where
  wall j a := by grw [l.wall, h.dot_le k k a]
  ring j a b := h.2.elim fun _ c => ⟨deg_loop c b, (loop_le _).trans (ring_le c h.1.spl (by omega))⟩
  flat r r' j a := by
    --> ⊢ max (vn (one (Open r r' j) ᵥ* l.val.2.1 r r' j)) (vn (l.val.2.1 r r' j *ᵥ one (Open r r' j))) ≤ t.bnd (f r) (f r') (j - (gap r + gap r'))
    obtain ⟨i, i0, rfl⟩ : ∃ i > 0, gap r + i + gap r' = j := ⟨j - (gap r + gap r'), by omega⟩
    --> ⊢ max (vn (one (Open r r' (gap r + i + gap r')) ᵥ* l.val.2.1 r r' (gap r + i + gap r'))) (vn (l.val.2.1 r r' (gap r + i + gap r') *ᵥ one (Open r r' (gap r + i + gap r')))) ≤ t.bnd (f r) (f r') (gap r + i + gap r' - (gap r + gap r'))
    obtain ⟨-, r1, r2⟩ := h.3.kron h.3
    --> r1 : (kroneckerMap (fun x1 x2 => x1 * x2) l.P l.P)ᵀ = kroneckerMap (fun x1 x2 => x1 * x2) l.P l.P
    --> r2 : kroneckerMap (fun x1 x2 => x1 * x2) l.P l.P * kroneckerMap (fun x1 x2 => x1 * x2) l.P l.P = 1
    have k : Commute (pin H) (chan l.X) := h.2.elim fun _ => Cons.pin
    refine (max_le (vn_chan _) (vn_chan' _)).trans ?_
    --> ⊢ tot (chan (rot (row (l.p r) l.X l.P (l.p r') (gap r + i + gap r')))) ≤ …
    grw [← psi, tot_psi, ← tot_chan, chan_row, show gap r + i + gap r' - _ = i by omega, ← h.dot_le (e r _ (.inl rfl)) (e r' _ (.inr rfl)) i0]
    --> ⊢ tot (chan (l.p r) * chan l.X ^ (gap r + i + gap r') * kroneckerMap (fun x1 x2 => x1 * x2) l.P l.P * (chan (l.p r'))ᵀ) ≤ pin H *ᵥ one O ᵥ* (chan (l.p r) * chan l.X ^ gap r) ⬝ᵥ chan l.X ^ i *ᵥ kroneckerMap (fun x1 x2 => x1 * x2) l.P l.P *ᵥ one O ᵥ* (chan (l.p r') * (kroneckerMap (fun x1 x2 => x1 * x2) l.P l.P * (chan l.X)ᵀ * kroneckerMap (fun x1 x2 => x1 * x2) l.P l.P) ^ gap r')
    rw [← vecMul_pin, vecMul_vecMul, Matrix.mul_assoc _ _ (pin H), ← (k.pow_right _).eq, ← Matrix.mul_assoc, ← (c r).choose_spec.pin, ch0,
      ← vecMul_vecMul, ← vecMul_vecMul, vecMul_pin, pin_one, ← mulVec_transpose (_ * _)]
    --> ⊢ … ≤ one O ᵥ* chan (l.p r) ᵥ* chan l.X ^ gap r ⬝ᵥ chan l.X ^ i *ᵥ … *ᵥ …ᵀ *ᵥ one O
    cases r' <;> simp [tot, ← dotProduct_mulVec, gap, pow_add, r1, ← Matrix.mul_assoc, r2]

theorem Corner.one (c : l.Ok) (a : hs2 (wide (app (l.p true) U)) ≤ m) (b : tot (chan (l.p true) * (chan (l.p true))ᵀ) ≤ n) :
    Corner l U t true (m + √n * t.ζ, √n) := fun E _ => by
  --> ⊢ Fit1 l.P U t (Edge.one O ᵥ* (chan (l.p true) * E ^ gap true)) (m + √n * t.ζ, √n)
  simp only [gap, cond_true, pow_zero, Matrix.mul_one]
  --> ⊢ Fit1 l.P U t (Edge.one O ᵥ* chan (l.p true)) (m + √n * t.ζ, √n)
  refine .of_le ?_ (Real.le_sqrt_of_sq_le ?_)
  --> ⊢ |Edge.one O ᵥ* chan (l.p true) ⬝ᵥ pin H *ᵥ gram U| ≤ m
  · rwa [← dotProduct_mulVec, chan_pin (c _).choose_spec, ← pin_dot, pin_one, ← gram_app, one_gram, abs_of_nonneg (hs2_nonneg _)]
  --> ⊢ vn (Edge.one O ᵥ* chan (l.p true)) ^ 2 ≤ n
  · rwa [vn_sq, ← dotProduct_mulVec, ← mulVec_transpose, mulVec_mulVec]

theorem tn_plus {X Y : Ten H α H β} (a : tn X ≤ m) (b : tn Y ≤ n) : tn (X + Y) ≤ m + n :=
  (hs_add_le (wide (vert X)) (wide (vert Y))).trans (add_le_add a b)

theorem tn_add {X Y Z : Ten H α H β} (a : tn (X - Y) ≤ m) (b : tn (Y - Z) ≤ n) : tn (X - Z) ≤ m + n := sub_add_sub_cancel X Y Z ▸ tn_plus a b

theorem Run.corner {M B σ τ T} (h : Run l.P U t l.X) (c : l.Ok) (S : Mir l.P M σ τ) (e : tn (l.X - B) ≤ ε ∧ tn (M - B) ≤ ε)
    (o : OpLe (bk (l.p false)) s) (u : vn (gram U) ≤ T) (a : hs (wide (app B U)) ≤ m) (b : tn B ≤ n) :
    Corner l U t false ((s * (3 * ε * √T + m)) ^ 2 + (s * (3 * ε + n)) ^ 2 * t.ζ, (s * (3 * ε + n)) ^ 2) := fun E k => by
  --> ⊢ Fit1 l.P U t (one O ᵥ* (chan (l.p false) * E ^ gap false)) ((s * (3 * ε * √T + m)) ^ 2 + (s * (3 * ε + n)) ^ 2 * t.ζ, (s * (3 * ε + n)) ^ 2)
  have e0 := (hs_nonneg _).trans e.1
  --> e0 : 0 ≤ ε
  have p : Commute (pin H) (chan l.X) := h.2.elim fun _ => Cons.pin
  obtain ⟨Y, rfl, p, e⟩ : ∃ Y, chan Y = E ∧ Commute (pin H) E ∧ tn (Y - B) ≤ 3 * ε := by
    obtain rfl | rfl := k
    --> ⊢ ∃ Y, chan Y = chan l.X ∧ Commute (pin H) (chan l.X) ∧ tn (Y - B) ≤ 3 * ε
    · exact ⟨_, rfl, p, by linr [e.1, e0]⟩
    --> ⊢ ∃ Y, chan Y = kroneckerMap (fun x1 x2 => x1 * x2) l.P l.P * (chan l.X)ᵀ * kroneckerMap (fun x1 x2 => x1 * x2) l.P l.P ∧ Commute (pin H) (kroneckerMap (fun x1 x2 => x1 * x2) l.P l.P * (chan l.X)ᵀ * kroneckerMap (fun x1 x2 => x1 * x2) l.P l.P) ∧ tn (Y - B) ≤ 3 * ε
    refine ⟨fun x d y u => conjH l.P (flipH l.X) l.P x (σ.symm d) y (τ.symm u), .trans ?_ (chan_conjH _ (flipH l.X) _), .mul_right (.mul_right h.3.1.pin ?_) h.3.1.pin,
      (tn_add (le_trans ?_ (tn_add e.1 (Z := M) ((hs_sub_comm (wide (vert B)) (wide (vert M))).trans_le e.2))) e.2).trans_eq (by ring)⟩
    --> ⊢ (chan fun x d y u => conjH l.P (flipH l.X) l.P x (σ.symm d) y (τ.symm u)) = chan (conjH l.P (flipH l.X) l.P)
    · ext; simp only [chan, of_apply]; /-> i✝ j✝ : H × H  ⊢ ∑ x, ∑ x_1, conjH l.P (flipH l.X) l.P i✝.1 (σ.symm x) j✝.1 (τ.symm x_1) * conjH l.P (flipH l.X) l.P i✝.2 (σ.symm x) j✝.2 (τ.symm x_1) = ∑ d, ∑ u, conjH l.P (flipH l.X) l.P i✝.1 d j✝.1 u * conjH l.P (flipH l.X) l.P i✝.2 d j✝.2 u -/ exact Fintype.sum_equiv σ.symm _ _ fun _ => Fintype.sum_equiv τ.symm _ _ fun _ => rfl
    --> ⊢ Commute (pin H) (chan l.X)ᵀ
    · simpa [pin_tr, commute_iff_eq] using congrArg transpose p.eq.symm
    --> ⊢ tn ((fun x d y u => conjH l.P (flipH l.X) l.P x (σ.symm d) y (τ.symm u)) - M) ≤ tn (l.X - M)
    have k (X : Ten H Three H Three) : hs2 (wide (vert X)) = ∑ i : _ × _, hs (TN.slice X i.1 i.2) ^ 2 := by simp only [hs_sq]; /-> ⊢ hs2 (wide (vert X)) = ∑ x, hs2 (TN.slice X x.1 x.2) -/ net []
    --> k : ∀ (X : Ten H Three H Three), hs2 (wide (vert X)) = ∑ i, hs (TN.slice X i.1 i.2) ^ 2
    refine hs_of ?_
    --> ⊢ hs2 (wide (vert …)) ≤ hs2 (wide (vert (l.X - M)))
    rw [k, k, ← (σ.prodCongr τ).sum_comp]; gcongr with i
    --> U : End H a✝¹ b✝;  i : Three × Three;  a✝ : i ∈ univ
    --> ⊢ hs (TN.slice … ((σ.prodCongr τ) i).1 ((σ.prodCongr τ) i).2) ≤ hs (TN.slice (l.X - M) i.1 i.2)
    refine le_of_eq_of_le (congrArg hs ?_) ((h.3.1.1.hs_mul_mul h.3.1.1 _).trans_eq (by rw [one_mul, one_mul, hs_transpose]))
    --> ⊢ TN.slice … ((σ.prodCongr τ) i).1 ((σ.prodCongr τ) i).2 = l.P * (TN.slice (l.X - M) i.1 i.2)ᵀ * l.P
    show l.P * (TN.slice l.X _ _)ᵀ * l.P - TN.slice M _ _ = _ * (TN.slice l.X _ _ - TN.slice M _ _)ᵀ * _
    --> ⊢ l.P * (TN.slice l.X (σ.symm ((σ.prodCongr τ) i).1) (τ.symm ((σ.prodCongr τ) i).2))ᵀ * l.P - TN.slice M ((σ.prodCongr τ) i).1 ((σ.prodCongr τ) i).2 = l.P * (TN.slice l.X i.1 i.2 - TN.slice M i.1 i.2)ᵀ * l.P
    simp [mul_sub, sub_mul, mul_assoc, S _ _, ← mul_assoc l.P l.P, h.3.2]
  --> ⊢ Fit1 l.P U t (one O ᵥ* (chan (l.p false) * chan Y ^ gap false)) …
  obtain ⟨Y, rfl⟩ := add_right_surjective B Y
  --> k : chan ((fun x => x + B) Y) = chan l.X ∨ chan ((fun x => x + B) Y) = …
  --> p : Commute (pin H) (chan ((fun x => x + B) Y));  e : tn ((fun x => x + B) Y - B) ≤ 3 * ε
  --> ⊢ Fit1 l.P U t (one O ᵥ* (chan (l.p false) * chan ((fun x => x + B) Y) ^ gap false)) …
  simp only [add_sub_cancel_right] at e
  --> e : tn Y ≤ 3 * ε
  replace o : OpLe (TN.slice (l.p false) (0 : Fin 1) (0 : Fin 1)) s := o.submatrix (.symm (.prodUnique O (Fin 1))) (.symm (.prodUnique H (Fin 1)))
  have k {a b} [Fintype a] [Fintype b] [DecidableEq a] [DecidableEq b] {V : End H a b} {m} (h : hs (wide V) ≤ m) :
      hs2 (wide (app (l.p false) V)) ≤ (s * m) ^ 2 := by
    have := o.1
    --> this : 0 ≤ s
    grw [← h, ← o.hs_mul_left, hs_sq]; apply le_of_eq; /-> ⊢ hs2 (wide (app (l.p false) V)) = hs2 (TN.slice (l.p false) 0 0 * wide V) -/ net [show ∀ f : Col false → ℝ, ∑ i, f i = f (0 : Fin 1) from Fin.sum_univ_one]
  simp only [gap, cond_false, pow_one]
  --> ⊢ Fit1 l.P U t (one O ᵥ* (chan (l.p false) * chan (Y + B))) …
  refine .of_le ?_ ?_
  --> ⊢ |one O ᵥ* (chan (l.p false) * chan (Y + B)) ⬝ᵥ pin H *ᵥ gram U| ≤ (s * (3 * ε * √T + m)) ^ 2
  · rw [← dotProduct_mulVec, mulVec_mulVec, Matrix.mul_assoc, ← p.eq, ← mulVec_mulVec, ← mulVec_mulVec, chan_pin (c _).choose_spec, ← pin_dot, pin_one,
      ← gram_app, ← gram_app, one_gram, abs_of_nonneg (hs2_nonneg _)]
    --> ⊢ hs2 (wide (app (l.p false) (app ((fun x => x + B) Y) U))) ≤ (s * (3 * ε * √T + m)) ^ 2
    refine k (le_of_eq_of_le (congrArg hs ?_) ((hs_add_le (wide (app Y U)) _).trans (add_le_add ?_ a)))
    --> ⊢ wide (app ((fun x => x + B) Y) U) = wide (app Y U) + wide (app B U)
    · ext; /-> i✝ : H;  j✝ : (Three × a✝) × Three × b✝  ⊢ wide (app ((fun x => x + B) Y) U) i✝ j✝ = (wide (app Y U) + wide (app B U)) i✝ j✝ -/ simp [wide, app, duo, ten, leg, stk, add_mul, sum_add_distrib]
    --> ⊢ hs (wide (app Y U)) ≤ 3 * ε * √T
    · have := (vn_nonneg _).trans u
      --> this : 0 ≤ T
      grw [hs, ← one_gram, gram_app, dotProduct_mulVec, le_of_abs_le (abs_dot_le ..), vn_chan, tot_chan, u, e, Real.sqrt_mul, Real.sqrt_sq] <;> bound [hs_nonneg (wide (vert Y))]
  --> ⊢ vn (one O ᵥ* (chan (l.p false) * chan (Y + B))) ≤ (s * (3 * ε + n)) ^ 2
  · grw [← chan_hcat, vn_chan, ← k (V := fun l => of fun d (i : _ × _) => (Y + B) l d i.1 i.2)
      (le_of_eq_of_le (congrArg Real.sqrt ?_) (tn_plus e b))]
    --> ⊢ tot (chan (hcat (l.p false) (Y + B))) ≤ hs2 (wide (app (l.p false) fun l => of fun d i => (Y + B) l d i.1 i.2))
    · apply le_of_eq; /-> ⊢ tot (chan (hcat (l.p false) (Y + B))) = hs2 (wide (app (l.p false) fun l => of fun d i => (Y + B) l d i.1 i.2)) -/ net [tot, Edge.one, hcat]
    --> ⊢ hs2 (wide fun l => of fun d i => (Y + B) l d i.1 i.2) = hs2 (wide (vert (Y + B)))
    · net []

end
end Edge
end

section -- Edge.Wall
/-! An end gate on the lowest states of the wall, and ends that are close in the trace norm. -/
namespace Edge
open TN Small Finset
open Matrix hiding gram J
open scoped Kronecker
noncomputable section
set_option maxHeartbeats 200000
set_option synthInstance.maxSize 2000
fintypes H L W ι κ m a b
variable {k : ℕ} {c c' d d' n τ x y : ℝ} {I : Matrix ι m ℝ}
open FL (Word word)

def pad (I : Matrix ι m ℝ) (F : End H m m) (e : End H (Fin 1) (Fin 1)) : End H ι ι := fun w => I * F w * Iᵀ + e w 0 0 • (1 - I * Iᵀ)

def Tame (h : End H ι ι) (c : ℝ) : Prop := OpLe (tall h) c ∧ OpLe (tall (tr h)) c

theorem Tame.le {h : End H ι ι} {h' : End L ι ι} {X : End W ι ι} (a : Tame h c) (b : Tame h' c') (k : hs2 (wide X) ≤ d) :
    hs (wide (cat h (cat X h'))) ≤ c * c' * √d := by
  have := a.1.1; have := b.1.1
  --> this✝ : 0 ≤ c;  this : 0 ≤ c'
  refine le_of_eq_of_le (congrArg Real.sqrt (by net [])) ((a.1.hs_mul_left (tall (tr (cat X h')))ᵀ).trans ?_)
  --> ⊢ c * hs (tall (tr (cat X h')))ᵀ ≤ c * c' * √d
  grw [mul_assoc, ← hs_of k, show hs (wide X) = hs (tall X)ᵀ from congrArg Real.sqrt (by net []), ← b.2.hs_mul_left]
  --> ⊢ c * hs (tall (tr (cat X h')))ᵀ ≤ c * hs (tall (tr h') * (tall X)ᵀ)
  exact (congrArg (c * √·) (by net [])).le

section
variable (i : Iᵀ * I = 1) {F : End H m m} {e : End H (Fin 1) (Fin 1)}
include i
theorem iso_mul {a : Type} (X : Matrix m a ℝ) : Iᵀ * (I * X) = X := by rw [← Matrix.mul_assoc, i, Matrix.one_mul]

theorem pad_cat (G : End L m m) (f) : cat (pad I F e) (pad I G f) = pad I (cat F G) (cat e f) := by
  funext w; /-> w : H × L  ⊢ cat (pad I F e) (pad I G f) w = pad I (cat F G) (cat e f) w -/ simp [cat, pad, mul_add, add_mul, Matrix.mul_sub, sub_mul, Matrix.mul_assoc, iso_mul i, mul_apply, smul_smul, mul_comm]

theorem opLe_pad (a : OpLe (tall F) c) (b : OpLe (tall e) c) : OpLe (tall (pad I F e)) c := ⟨a.1, fun x => by
  --> ⊢ ∑ i, (tall (pad I F e) *ᵥ x) i ^ 2 ≤ c ^ 2 * ∑ j, x j ^ 2
  obtain ⟨y, z, rfl, h⟩ : ∃ y z, I *ᵥ y + z = x ∧ Iᵀ *ᵥ z = 0 := ⟨Iᵀ *ᵥ x, _, add_sub_cancel .., by simp [mulVec_sub, iso_mul i]⟩
  --> ⊢ ∑ i, (tall (pad I F e) *ᵥ (I *ᵥ y + z)) i ^ 2 ≤ c ^ 2 * ∑ j, (I *ᵥ y + z) j ^ 2
  have k (y) (t : ℝ) : ∑ j, (I *ᵥ y + t • z) j ^ 2 = ∑ j, y j ^ 2 + t ^ 2 * ∑ j, z j ^ 2 := by
    simp only [← dot_self_eq]
    --> ⊢ (I *ᵥ y + t • z) ⬝ᵥ (I *ᵥ y + t • z) = y ⬝ᵥ y + t ^ 2 * z ⬝ᵥ z
    simp [dotProduct_comm _ z, dotProduct_mulVec, ← mulVec_transpose, mulVec_add, mulVec_smul, h, i, sq, mul_assoc]
  have f (w j) : (tall (pad I F e) *ᵥ (I *ᵥ y + z)) (w, j) = (I *ᵥ F w *ᵥ y + e w 0 0 • z) j := congrFun (f := pad I F e w *ᵥ _) (by
    --> w : H;  j : ι  ⊢ pad I F e w *ᵥ (I *ᵥ y + z) = I *ᵥ F w *ᵥ y + e w 0 0 • z
    simp [-mulVec_mulVec, pad, add_mulVec, smul_mulVec, sub_mulVec, ← mulVec_mulVec, mulVec_add Iᵀ, h, show Iᵀ *ᵥ I *ᵥ y = y by simp [i]]) j
  have l := k y 1
  --> l : ∑ j, (I *ᵥ y + 1 • z) j ^ 2 = ∑ j, y j ^ 2 + 1 ^ 2 * ∑ j, z j ^ 2
  rw [one_smul] at l
  --> l : ∑ j, (I *ᵥ y + z) j ^ 2 = ∑ j, y j ^ 2 + 1 ^ 2 * ∑ j, z j ^ 2
  simp only [Fintype.sum_prod_type, f, k, l, sum_add_distrib, ← Finset.sum_mul, mul_add, ← mul_assoc]
  --> ⊢ ∑ x, ∑ j, (F x *ᵥ y) j ^ 2 + (∑ i, e i 0 0 ^ 2) * ∑ j, z j ^ 2 ≤ c ^ 2 * ∑ j, y j ^ 2 + c ^ 2 * 1 ^ 2 * ∑ j, z j ^ 2
  gcongr ?_ + ?_ * _
  --> ⊢ ∑ x, ∑ j, (F x *ᵥ y) j ^ 2 ≤ c ^ 2 * ∑ j, y j ^ 2
  exacts [(Fintype.sum_prod_type _).ge.trans (a.2 y), by simpa [Fintype.sum_prod_type, mulVec, dotProduct, tall] using b.2 1]⟩

theorem Tame.pad (a : Tame F c) (b : Tame e c) : Tame (pad I F e) c :=
  ⟨opLe_pad i a.1 b.1, by convert opLe_pad i a.2 b.2; funext w; /-> w : H  ⊢ tr (Edge.pad I F e) w = Edge.pad I (tr F) (tr e) w -/ simp [tr, Edge.pad, Matrix.mul_assoc]⟩

omit i in
theorem Tame.one (h : 1 ≤ c) : Tame (1 : End (Fin 1) a a) c :=
  ⟨(OpLe.one.mono h).submatrix (.uniqueProd ..) (.refl _), (OpLe.one.mono h).transpose.submatrix (.uniqueProd ..) (.refl _)⟩

theorem near_pad {A : End H a a} (h : OpLe (duo F A - 1) x) (k : OpLe (duo e A - 1) x) : OpLe (duo (pad I F e) A - 1) (3 * x) := by
  have o : OpLe I 1 := .of_gram zero_le_one (by rw [i, one_pow]; exact .one)
  have d {ι} (F : End H ι ι) : duo F A = ∑ w, F w ⊗ₖ A w := by ext; rw [Matrix.sum_apply]; /-> i✝ j✝ : ι × a  ⊢ duo F A i✝ j✝ = ∑ c, kroneckerMap (fun x1 x2 => x1 * x2) (F c) (A c) i✝ j✝ -/ rfl
  convert (((o.kron .one).mul h).mul (o.transpose.kron .one)).add
    ((OpLe.one.sub (o.mul o.transpose)).kron (k.submatrix (.symm (.uniqueProd ..)) (.symm (.uniqueProd ..)))) using 1
  --> ⊢ duo (pad I F e) A - 1 = kroneckerMap (fun x1 x2 => x1 * x2) I 1 * (duo F A - 1) * kroneckerMap (fun x1 x2 => x1 * x2) Iᵀ 1 + kroneckerMap (fun x1 x2 => x1 * x2) (1 - I * Iᵀ) ((duo e A - 1).submatrix ⇑(Equiv.uniqueProd a (Fin 1)).symm ⇑(Equiv.uniqueProd a (Fin 1)).symm)
  · rw [← one_kronecker_one (m := m)]
    --> ⊢ duo (pad I F e) A - 1 = … * (duo F A - kroneckerMap (fun x1 x2 => x1 * x2) 1 1) * … + …
    simp only [d, pad, Matrix.mul_sub, Matrix.sub_mul, Matrix.mul_sum, Matrix.sum_mul, ← mul_kronecker_mul, Matrix.mul_one, one_mul]
    --> ⊢ ∑ w, kroneckerMap (fun x1 x2 => x1 * x2) (I * F w * Iᵀ + e w 0 0 • (1 - I * Iᵀ)) (A w) - 1 = ∑ x, kroneckerMap (fun x1 x2 => x1 * x2) (I * F x * Iᵀ) (A x) - kroneckerMap (fun x1 x2 => x1 * x2) (I * Iᵀ) 1 + kroneckerMap (fun x1 x2 => x1 * x2) (1 - I * Iᵀ) ((∑ w, kroneckerMap (fun x1 x2 => x1 * x2) (e w) (A w) - 1).submatrix ⇑(Equiv.uniqueProd a (Fin 1)).symm ⇑(Equiv.uniqueProd a (Fin 1)).symm)
    ext; simp [← one_kronecker_one (m := ι), ← one_kronecker_one (m := Fin 1), -kroneckerMap_one_one, Matrix.sum_apply, add_mul, sum_add_distrib,
      mul_right_comm (e ..), ← Finset.sum_mul]
    --> i✝ j✝ : ι × a
    --> ⊢ ∑ x, (I * F x * Iᵀ) i✝.1 j✝.1 * A x i✝.2 j✝.2 + (∑ i, e i 0 0 * A i i✝.2 j✝.2) * (1 i✝.1 j✝.1 - (I * Iᵀ) i✝.1 j✝.1) - 1 i✝.1 j✝.1 * 1 i✝.2 j✝.2 = ∑ c, (I * F c * Iᵀ) i✝.1 j✝.1 * A c i✝.2 j✝.2 - (I * Iᵀ) i✝.1 j✝.1 * 1 i✝.2 j✝.2 + (1 i✝.1 j✝.1 - (I * Iᵀ) i✝.1 j✝.1) * (∑ c, e c 0 0 * A c i✝.2 j✝.2 - 1 (0, i✝.2).2 (0, j✝.2).2)
    ring
  --> ⊢ 3 * x = 1 * 1 * x * (1 * 1) + (1 + 1 * 1) * x
  · ring
end

theorem flip_pad {s : Sp ι ι} {t : Sp m m} (h : re s t I = I) (σ : L ≃ H) (F e) :
    flip σ s (pad I F e) = pad I (flip σ t F) (flip σ (.of (.refl _)) e) := by
  have k : re t s Iᵀ = Iᵀ := by rw [← re_tr, h]
  have l (A B C) (x : ℝ) : re s s (A + x • (B - C)) = re s s A + x • (re s s B - re s s C) := by ext; simp [re]; /-> i✝ j✝ : ι  ⊢ s.s i✝ * s.s j✝ * (A (s.e i✝) (s.e j✝) + x * (B (s.e i✝) (s.e j✝) - C (s.e i✝) (s.e j✝))) = s.s i✝ * s.s j✝ * A (s.e i✝) (s.e j✝) + x * (s.s i✝ * s.s j✝ * B (s.e i✝) (s.e j✝) - s.s i✝ * s.s j✝ * C (s.e i✝) (s.e j✝)) -/ ring
  funext w; simp [flip, pad, l, re_one, ← re_mul _ t, h, k, Matrix.mul_assoc]; /-> w : L  ⊢ e (σ w) 0 0 • (1 - I * Iᵀ) = re (Sp.of (Equiv.refl (Fin 1))) (Sp.of (Equiv.refl (Fin 1))) (e (σ w))ᵀ 0 0 • (1 - I * Iᵀ) -/ simp [re, Sp.of]

/-- The trace norm of `x` is at most `τ`. -/
def Tn (x : H × H → ℝ) (τ : ℝ) : Prop := ∀ V N, OpLe V N → |x ⬝ᵥ flat V| ≤ N * τ

theorem Tn.vn {x : H × H → ℝ} (h : Tn x τ) : vn x ≤ τ := by
  have a : |x ⬝ᵥ x| ≤ TN.vn x * τ := h (of x.curry) _ (.of_hs (hs_eq_vn _).le)
  nlinarith only [le_of_abs_le a, vn_sq x, (abs_nonneg _).trans (h 1 1 .one)]

theorem Tn.add {x y z : H × H → ℝ} (a : Tn (x - y) c) (b : Tn (y - z) d) : Tn (x - z) (c + d) := fun V N o => by
  --> ⊢ |(x - z) ⬝ᵥ flat V| ≤ N * (c + d)
  grw [← sub_add_sub_cancel _ y, add_dotProduct, abs_add_le, a V N o, b V N o, mul_add]

variable [Chg H] {P : Sq H} {U : End H a b} {t : Par} {Y : End H m m} {N s pp pu uu : ℝ}

def lap (X : End H m κ) (U : End H a b) := duo X (ten (cnt H 1) U)

theorem fit_wall {X : End H ι ι} (h : Tn (gram X - gram Y) τ) (o : OpLe (of (pin H *ᵥ gram U).curry) N) (a : hs2 (lap Y U) ≤ x) :
    |gram X ⬝ᵥ pin H *ᵥ gram U| ≤ N * τ + x := by
  rw [← sub_add_cancel (gram X) (gram Y), add_dotProduct, ← hs2_cnt]
  --> ⊢ |(gram X - gram Y) ⬝ᵥ pin H *ᵥ gram U + hs2 (duo Y (ten (cnt H 1) U))| ≤ N * τ + x
  exact (abs_add_le ..).trans (add_le_add (h _ _ o) ((abs_of_nonneg (hs2_nonneg _)).trans_le a))

theorem fit_dist {X : End H ι ι} (h : Tn (gram X - gram Y) τ) (f : Flip P) (a : hs2 (lap Y Y) ≤ pp) (b : pu ≤ hs2 (lap (act P U) Y)) (c : hs2 (lap U U) ≤ uu) :
    vn (pin H *ᵥ (gram X - |s| • gram (act P U))) ≤ τ + √(pp - 2 * |s| * pu + |s| ^ 2 * uu) := by
  have k : vn (pin H *ᵥ gram (act P U)) ^ 2 ≤ uu := by
    grw [gram_act, mulVec_mulVec, f.pin, ← mulVec_mulVec, f.vn, vn_sq, pin_dot, pin_pin, ← c, lap, hs2_cnt]
  grw [← sub_add_sub_cancel _ (gram Y), mulVec_add, vn_add_le, vn_pin, h.vn, ← a, b, ← k]
  --> ⊢ τ + vn (pin H *ᵥ (gram Y - |s| • gram (act P U))) ≤ τ + √(hs2 (lap Y Y) - 2 * |s| * hs2 (lap (act P U) Y) + |s| ^ 2 * vn (pin H *ᵥ gram (act P U)) ^ 2)
  refine add_le_add_right (Real.le_sqrt_of_sq_le ?_) _
  --> ⊢ vn (pin H *ᵥ (gram Y - |s| • gram (act P U))) ^ 2 ≤ hs2 (lap Y Y) - 2 * |s| * hs2 (lap (act P U) Y) + |s| ^ 2 * vn (pin H *ᵥ gram (act P U)) ^ 2
  simp only [lap, hs2_cnt, vn_sq, mulVec_sub, mulVec_smul, sub_dotProduct, dotProduct_sub, smul_dotProduct, dotProduct_smul,
    dotProduct_comm (_ *ᵥ gram Y) (_ *ᵥ gram (act P U))]
  --> ⊢ pin H *ᵥ gram Y ⬝ᵥ pin H *ᵥ gram Y - |s| • (pin H *ᵥ gram (act P U) ⬝ᵥ pin H *ᵥ gram Y) - |s| • (pin H *ᵥ gram (act P U) ⬝ᵥ pin H *ᵥ gram Y - |s| • (pin H *ᵥ gram (act P U) ⬝ᵥ pin H *ᵥ gram (act P U))) ≤ gram Y ⬝ᵥ pin H *ᵥ gram Y - 2 * |s| * gram (act P U) ⬝ᵥ pin H *ᵥ gram Y + |s| ^ 2 * pin H *ᵥ gram (act P U) ⬝ᵥ pin H *ᵥ gram (act P U)
  simp only [pin_dot, pin_pin, smul_eq_mul]; /-> ⊢ gram Y ⬝ᵥ pin H *ᵥ gram Y - |s| * gram (act P U) ⬝ᵥ pin H *ᵥ gram Y - |s| * (gram (act P U) ⬝ᵥ pin H *ᵥ gram Y - |s| * gram (act P U) ⬝ᵥ pin H *ᵥ gram (act P U)) ≤ … + |s| ^ 2 * gram (act P U) ⬝ᵥ pin H *ᵥ gram (act P U) -/ linr []

end
end Edge
end

section -- Lin.Carl
/-! Carleman's inequality: the moments `u ⬝ᵥ Y ^ j *ᵥ v` obey a linear recurrence up to `(e * hs2 Y / j) ^ (j / 2)`. -/
namespace TN
open Matrix Polynomial Real Finset
variable {m : Type} [Fintype m] [DecidableEq m] {Y : Matrix m m ℝ} {u v : m → ℝ} {p : ℝ[X]} {c ε r lam : ℝ} {n : ℕ}

noncomputable def carl (ε : ℝ) (n : ℕ) : ℝ := √(2.72 * ε / n) ^ n

namespace Carl

open scoped ComplexOrder in
theorem hadamard (M : Matrix m m ℂ) : ‖M.det‖ ≤ exp ((chs2 M - Fintype.card m) / 2) := by
  have k (s : Multiset ℂ) (h : ∀ μ ∈ s, 0 ≤ μ) : ‖s.prod‖ ≤ exp (s.sum.re - s.card) := by
    induction s using Multiset.induction with
    --> h : ∀ μ ∈ 0, 0 ≤ μ  ⊢ ‖Multiset.prod 0‖ ≤ rexp ((Multiset.sum 0).re - ↑(Multiset.card 0))
    | empty => simp
    | cons μ s ih =>
      --> μ : ℂ;  ih : (∀ μ ∈ s, 0 ≤ μ) → ‖s.prod‖ ≤ rexp (s.sum.re - ↑s.card);  h : ∀ μ_1 ∈ μ ::ₘ s, 0 ≤ μ_1
      --> ⊢ ‖(μ ::ₘ s).prod‖ ≤ rexp ((μ ::ₘ s).sum.re - ↑(μ ::ₘ s).card)
      rw [Multiset.forall_mem_cons] at h
      --> h : 0 ≤ μ ∧ ∀ x ∈ s, 0 ≤ x
      grw [Multiset.prod_cons, norm_mul, ih h.2, ← Complex.re_eq_norm.2 h.1, ← sub_add_cancel μ.re 1, add_one_le_exp, ← exp_add]
      --> ⊢ rexp (μ.re - 1 + (s.sum.re - ↑s.card)) ≤ rexp ((μ ::ₘ s).sum.re - ↑(μ ::ₘ s).card)
      simp; /-> ⊢ μ.re - 1 + (s.sum.re - ↑s.card) ≤ μ.re + s.sum.re - (↑s.card + 1) -/ linr []
  have := k (Mᴴ * M).charpoly.roots fun μ a => by
    --> μ : ℂ;  a : μ ∈ (Mᴴ * M).charpoly.roots  ⊢ 0 ≤ μ
    obtain ⟨v, a, e⟩ := mem_spec_right.1 (mem_spectrum_iff_isRoot_charpoly.2 (isRoot_of_mem_roots a))
    --> v : m → ℂ;  a : v ≠ 0;  e : (Mᴴ * M) *ᵥ v = μ • v
    have := (posSemidef_conjTranspose_mul_self M).dotProduct_mulVec_nonneg v
    --> this : 0 ≤ star v ⬝ᵥ (Mᴴ * M) *ᵥ v
    rw [e, dotProduct_smul] at this
    --> this : 0 ≤ μ • (star v ⬝ᵥ v)
    exact le_of_mul_le_mul_right (by rwa [zero_mul]) (dotProduct_star_self_pos_iff.2 a)
  --> this : ‖(Mᴴ * M).charpoly.roots.prod‖ ≤ rexp ((Mᴴ * M).charpoly.roots.sum.re - ↑(Mᴴ * M).charpoly.roots.card)
  rw [← det_eq_prod_roots_charpoly, ← trace_eq_sum_roots_charpoly, IsAlgClosed.card_roots_eq_natDegree] at this
  --> this : ‖(Mᴴ * M).det‖ ≤ rexp ((Mᴴ * M).trace.re - ↑(Mᴴ * M).charpoly.natDegree)
  rw [exp_half]; /-> ⊢ ‖M.det‖ ≤ √(rexp (chs2 M - ↑(Fintype.card m))) -/ exact le_sqrt_of_sq_le (by simpa [sq, chs2] using this)

theorem border (M : Matrix m m ℂ) (w : m → ℂ) (e : M *ᵥ w = (↑) ∘ v) (hu : u ⬝ᵥ u ≤ 1) (hv : v ⬝ᵥ v ≤ 1) :
    ‖M.det * ((↑) ∘ u ⬝ᵥ w)‖ ≤ 1.65 * exp ((chs2 M - Fintype.card m) / 2) := by
  have := hadamard (fromBlocks M 0 (replicateRow Unit ((↑) ∘ u)) (of fun _ _ : Unit => -((↑) ∘ u ⬝ᵥ w)) *
    fromBlocks 1 (replicateCol Unit w) 0 1)
  --> this : ‖(fromBlocks M 0 (replicateRow Unit (Complex.ofReal ∘ u)) (of fun x x_1 => -(Complex.ofReal ∘ u ⬝ᵥ w)) * fromBlocks 1 (replicateCol Unit w) 0 1).det‖ ≤ rexp ((chs2 (fromBlocks M 0 (replicateRow Unit (Complex.ofReal ∘ u)) (of fun x x_1 => -(Complex.ofReal ∘ u ⬝ᵥ w)) * fromBlocks 1 (replicateCol Unit w) 0 1) - ↑(Fintype.card (m ⊕ Unit))) / 2)
  rw [det_mul] at this
  --> this : ‖(fromBlocks M 0 … …).det * (fromBlocks 1 (replicateCol Unit w) 0 1).det‖ ≤ …
  simp only [dot_self_eq] at hu hv
  --> hu : ∑ i, u i ^ 2 ≤ 1;  hv : ∑ i, v i ^ 2 ≤ 1
  refine le_trans (by simp) (this.trans ?_)
  --> ⊢ rexp ((chs2 (fromBlocks M 0 (replicateRow Unit (Complex.ofReal ∘ u)) (of fun x x_1 => -(Complex.ofReal ∘ u ⬝ᵥ w)) * fromBlocks 1 (replicateCol Unit w) 0 1) - ↑(Fintype.card (m ⊕ Unit))) / 2) ≤ …
  grw [← show exp (1 / 2) ≤ 1.65 by grw [exp_half, sqrt_le_left, exp_one_lt_d9] <;> norm_num, ← exp_add, exp_le_exp]
  --> ⊢ … / 2 ≤ 1 / 2 + (chs2 M - ↑(Fintype.card m)) / 2
  simp [fromBlocks_multiply, ← replicateCol_mulVec, e, chs2_eq, sum_add_distrib, replicateRow_mulVec_eq_const]
  --> ⊢ (∑ a₁, ∑ a₁_1, ‖M a₁ a₁_1‖ ^ 2 + ∑ x, u x ^ 2 + ∑ x, v x ^ 2 - (↑(Fintype.card m) + 1)) / 2 ≤ 2⁻¹ + (∑ a₁, ∑ a₁_1, ‖M a₁ a₁_1‖ ^ 2 - ↑(Fintype.card m)) / 2
  linr [hu, hv]

theorem cauchy {a : ℂ} (r0 : 0 ≤ r) (s : Finset ℕ) (hn : n ∉ s) (f : ℕ → ℂ)
    (h : ∀ z : ℂ, ‖z‖ = r → ‖a * z ^ n + ∑ j ∈ s, f j * z ^ j‖ ≤ c) : ‖a‖ * r ^ n ≤ c := by
  induction s using Finset.induction generalizing f with
  --> hn : n ∉ ∅;  h : ∀ (z : ℂ), ‖z‖ = r → ‖a * z ^ n + ∑ j ∈ ∅, f j * z ^ j‖ ≤ c
  | empty => simpa [abs_of_nonneg r0] using h r
  | insert j s hj ih =>
    --> j : ℕ;  hj : j ∉ s
    --> ih : n ∉ s → ∀ (f : ℕ → ℂ), (∀ (z : ℂ), ‖z‖ = r → ‖a * z ^ n + ∑ j ∈ s, f j * z ^ j‖ ≤ c) → ‖a‖ * r ^ n ≤ c
    --> hn : n ∉ insert j s;  h : ∀ (z : ℂ), ‖z‖ = r → ‖a * z ^ n + ∑ j ∈ insert j s, f j * z ^ j‖ ≤ c
    rw [mem_insert, not_or] at hn
    --> hn : ¬n = j ∧ n ∉ s
    obtain ⟨w, w1, e⟩ : ∃ w : ℂ, ‖w‖ = 1 ∧ w ^ n / w ^ j = -1 := ⟨_, Complex.norm_exp_ofReal_mul_I (π / (n - j)), by
      --> ⊢ Complex.exp (↑(π / (↑n - ↑j)) * Complex.I) ^ n / Complex.exp (↑(π / (↑n - ↑j)) * Complex.I) ^ j = -1
      have : (n - j : ℂ) ≠ 0 := sub_ne_zero.2 (mod_cast hn.1)
      simp only [← Complex.exp_nat_mul, ← Complex.exp_sub, ← Complex.exp_pi_mul_I]; congr 1; push_cast; /-> ⊢ ↑n * (↑π / (↑n - ↑j) * Complex.I) - ↑j * (↑π / (↑n - ↑j) * Complex.I) = ↑π * Complex.I -/ field⟩
    have w0 : w ≠ 0 := by rintro rfl; /-> w1 : ‖0‖ = 1;  e : 0 ^ n / 0 ^ j = -1  ⊢ False -/ simp at w1
    refine ih hn.2 (fun i => f i * (1 + w ^ i / w ^ n) / 2) fun z hz => ?_
    --> z : ℂ;  hz : ‖z‖ = r  ⊢ ‖a * z ^ n + ∑ j ∈ s, f j * (1 + w ^ j / w ^ n) / 2 * z ^ j‖ ≤ c
    have k (s : Finset ℕ) : a * z ^ n + ∑ i ∈ s, f i * (1 + w ^ i / w ^ n) / 2 * z ^ i =
        (a * z ^ n + ∑ i ∈ s, f i * z ^ i + (a * (w * z) ^ n + ∑ i ∈ s, f i * (w * z) ^ i) / w ^ n) / 2 := by
      induction s using cons_induction with
      --> hj : j ∉ s
      --> ih : n ∉ s → ∀ (f : ℕ → ℂ), (∀ (z : ℂ), ‖z‖ = r → ‖a * z ^ n + ∑ j ∈ s, f j * z ^ j‖ ≤ c) → ‖a‖ * r ^ n ≤ c
      --> hn : ¬n = j ∧ n ∉ s;  h : ∀ (z : ℂ), ‖z‖ = r → ‖a * z ^ n + ∑ j ∈ insert j s, f j * z ^ j‖ ≤ c
      --> ⊢ a * z ^ n + ∑ i ∈ ∅, … = (a * z ^ n + ∑ i ∈ ∅, f i * z ^ i + (a * (w * z) ^ n + ∑ i ∈ ∅, f i * (w * z) ^ i) / w ^ n) / 2
      | empty => simp only [sum_empty]; /-> ⊢ a * z ^ n + 0 = (a * z ^ n + 0 + (a * (w * z) ^ n + 0) / w ^ n) / 2 -/ field
      --> i : ℕ;  h✝ : i ∉ s
      --> ih : a * z ^ n + ∑ i ∈ s, f i * (1 + w ^ i / w ^ n) / 2 * z ^ i = (a * z ^ n + ∑ i ∈ s, f i * z ^ i + (a * (w * z) ^ n + ∑ i ∈ s, f i * (w * z) ^ i) / w ^ n) / 2
      --> ⊢ a * z ^ n + ∑ i ∈ cons i s h✝, … = (a * z ^ n + ∑ i ∈ cons i s h✝, f i * z ^ i + (a * (w * z) ^ n + ∑ i ∈ cons i s h✝, f i * (w * z) ^ i) / w ^ n) / 2
      | cons i s _ ih => simp only [sum_cons]; /-> ⊢ a * z ^ n + (… + ∑ i ∈ s, f i * (1 + w ^ i / w ^ n) / 2 * z ^ i) = (a * z ^ n + (f i * z ^ i + ∑ i ∈ s, f i * z ^ i) + (a * (w * z) ^ n + (f i * (w * z) ^ i + ∑ i ∈ s, f i * (w * z) ^ i)) / w ^ n) / 2 -/ linear_combination ih
    have k := k (insert j s)
    --> k : a * z ^ n + ∑ i ∈ insert j s, … = (a * z ^ n + ∑ i ∈ insert j s, f i * z ^ i + (a * (w * z) ^ n + ∑ i ∈ insert j s, f i * (w * z) ^ i) / w ^ n) / 2
    rw [sum_insert hj, ← inv_div (w ^ n), e, inv_neg_one, add_neg_cancel, mul_zero, zero_div, zero_mul, zero_add] at k
    --> k : a * z ^ n + ∑ x ∈ s, f x * (1 + w ^ x / w ^ n) / 2 * z ^ x = …
    grw [k, norm_div, norm_add_le, norm_div, h z hz, h _ (by simpa [w1])]; /-> ⊢ (c + c / ‖w ^ n‖) / ‖2‖ ≤ c -/ simp [w1]

def Grow (p : ℝ[X]) (c ε : ℝ) : Prop := ∀ z : ℂ, ‖aeval z p‖ ≤ c * exp (ε * ‖z‖ ^ 2 / 2)

theorem Grow.coeff (h : Grow p c ε) (r0 : 0 ≤ r) (n) : |p.coeff n| * r ^ n ≤ c * exp (ε * r ^ 2 / 2) := by
  simpa using cauchy (a := p.coeff n) r0 _ (notMem_erase n (range (p.natDegree + n + 1))) (p.coeff ·) fun z hz => by
    --> z : ℂ;  hz : ‖z‖ = r
    --> ⊢ ‖↑(p.coeff n) * z ^ n + ∑ j ∈ (range (p.natDegree + n + 1)).erase n, ↑(p.coeff j) * z ^ j‖ ≤ c * rexp (ε * r ^ 2 / 2)
    rw [add_sum_erase _ (fun j => p.coeff j * z ^ j) (by simp), ← hz]
    --> ⊢ ‖∑ x ∈ range (p.natDegree + n + 1), ↑(p.coeff x) * z ^ x‖ ≤ c * rexp (ε * ‖z‖ ^ 2 / 2)
    simpa [aeval_eq_sum_range' (n := p.natDegree + n + 1)] using h z

theorem Grow.le_carl (h : Grow p c (1.0005 * ε)) (e0 : 0 < ε) (n) : |p.coeff n| ≤ c * carl ε n := by
  have k : |p.coeff 0| ≤ c := by simpa using h.coeff le_rfl 0
  obtain rfl | n0 := n.eq_zero_or_pos
  --> ⊢ |p.coeff 0| ≤ c * carl ε 0
  · simpa [carl]
  --> n0 : n > 0
  have c0 := (abs_nonneg _).trans k
  --> c0 : 0 ≤ c
  refine le_of_mul_le_mul_right ((h.coeff (sqrt_nonneg (n / (1.0005 * ε))) n).trans ?_) (by positivity)
  --> ⊢ c * rexp (1.0005 * ε * √(↑n / (1.0005 * ε)) ^ 2 / 2) ≤ c * carl ε n * √(↑n / (1.0005 * ε)) ^ n
  rw [sq_sqrt (by positivity), mul_div_cancel₀ _ (by positivity), ← mul_one_div, exp_nat_mul, exp_half, carl, mul_assoc,
    ← mul_pow, ← sqrt_mul (by positivity)]
  --> ⊢ c * √(rexp 1) ^ n ≤ c * √(2.72 * ε / ↑n * (↑n / (1.0005 * ε))) ^ n
  gcongr
  --> ⊢ rexp 1 ≤ 2.72 * ε / ↑n * (↑n / (1.0005 * ε))
  grw [exp_one_lt_d9]; field_simp; /-> ⊢ 2.7182818286 * 1.0005 ≤ 2.72 -/ norm_num

omit [DecidableEq m] in
theorem exists_unit (v : m → ℝ) : ∃ w, w ⬝ᵥ w ≤ 1 ∧ v = vn v • w := by
  obtain rfl | h := eq_or_ne v 0
  --> ⊢ ∃ w, w ⬝ᵥ w ≤ 1 ∧ 0 = vn 0 • w
  · exact ⟨0, by simp⟩
  --> h : v ≠ 0
  have := (vn_pos h).ne'
  --> this : vn v ≠ 0
  exact ⟨(vn v)⁻¹ • v, by rw [← vn_sq, vn_smul]; simp [mul_pow, this], by simp [this]⟩

theorem factor_ge {μ : ℂ} (h : ‖μ‖ ≤ 0.96) : exp (-μ.re - 10 * ‖μ‖ ^ 2) ≤ ‖1 - μ‖ := by
  have a := Complex.abs_re_le_norm μ
  --> a : |μ.re| ≤ ‖μ‖
  have b : 0.2 ≤ √(1 - μ.re) := le_sqrt_of_sq_le (by linr [le_of_abs_le a, h])
  have e := sq_sqrt (x := 1 - μ.re) (by linr [le_of_abs_le a, h])
  --> e : √(1 - μ.re) ^ 2 = 1 - μ.re
  generalize √(1 - μ.re) = s at b e
  --> s : ℝ;  b : 0.2 ≤ s;  e : s ^ 2 = 1 - μ.re
  grw [← a, ← Complex.re_le_norm, Complex.sub_re, Complex.one_re, ← e, ← le_log_iff_exp_le (by positivity), log_pow,
    ← one_sub_inv_le_log_of_pos (by positivity), sq_abs, show μ.re = 1 - s ^ 2 by linr [e]]
  --> ⊢ -(1 - s ^ 2) - 10 * (1 - s ^ 2) ^ 2 ≤ ↑2 * (1 - s⁻¹)
  have := sub_nonneg.2 b
  --> this : 0 ≤ s - 0.2
  exact sub_nonneg.1 (le_of_le_of_eq (b := (s - 1) ^ 2 * ((10 * s ^ 2 + 22 * s + 13.4) * (s - 0.2) + 0.68) / s)
    (by positivity) (by field))

theorem core (h : hs2 Y < ε) : ∃ D : ℝ[X], D.coeff 0 = 1 ∧ D.coeff 1 = 0 ∧ Grow D 1 ε ∧
    (∀ u v, ∃ N, Grow N (1.65 * (vn u * vn v)) ε ∧ ∀ n, N.coeff n = ∑ a ∈ range (n + 1), D.coeff a * u ⬝ᵥ (Y ^ (n - a)) *ᵥ v) ∧
    ((∀ μ ∈ spectrum ℂ (cx Y), ‖μ‖ ≤ 0.96) → exp (-10 * ε) ≤ |D.eval 1|) := by
  obtain ⟨K, s, t, hK, s1⟩ : ∃ (K : ℕ) (s : ℝ), K * s = Y.trace ∧ hs2 Y + K * s ^ 2 ≤ ε ∧ |s| ≤ 0.96 := by
    have k := tendsto_const_div_atTop_nhds_zero_nat (𝕜 := ℝ)
    --> k : ∀ (C : ℝ), Filter.Tendsto (fun n => C / ↑n) Filter.atTop (nhds 0)
    obtain ⟨K, a, b, c⟩ := ((Filter.eventually_gt_atTop 0).and (((k (Y.trace ^ 2)).eventually_le_const (sub_pos.2 h)).and
      ((k |Y.trace|).eventually_le_const (u := 0.96) (by norm_num)))).exists
    --> K : ℕ;  a : 0 < K;  b : Y.trace ^ 2 / ↑K ≤ ε - hs2 Y;  c : |Y.trace| / ↑K ≤ 0.96
    exact ⟨K, Y.trace / K, by field, add_le_of_le_sub_left (b.trans_eq' (by field)), by simpa [abs_div]⟩
  obtain ⟨M, hM⟩ : ∃ M : Matrix m m ℝ[X], M = 1 - (X : ℝ[X]) • Y.map C := ⟨_, rfl⟩
  have ev (z : ℂ) : (aeval z).mapMatrix M = 1 - z • cx Y := by rw [hM, map_sub, map_one]; ext; /-> i✝ j✝ : m  ⊢ (1 - (aeval z).mapMatrix (X • Y.map ⇑C)) i✝ j✝ = (1 - z • cx Y) i✝ j✝ -/ simp [cx_apply, mul_comm z]
  obtain ⟨q, hq⟩ : ∃ q : ℝ[X], q = (1 + C s * X) ^ K := ⟨_, rfl⟩
  have key (z : ℂ) : ‖aeval z q‖ * exp ((chs2 ((aeval z).mapMatrix M) - Fintype.card m) / 2) ≤ exp (ε * ‖z‖ ^ 2 / 2) := by
    have k (a b : ℝ) : ‖a + b * z‖ ^ 2 = 2 * z.re * (a * b) + ‖z‖ ^ 2 * b ^ 2 + a ^ 2 := by
      simp [Complex.sq_norm, Complex.normSq_apply]; /-> ⊢ (a + b * z.re) * (a + b * z.re) + b * z.im * (b * z.im) = 2 * z.re * (a * b) + (z.re * z.re + z.im * z.im) * b ^ 2 + a ^ 2 -/ ring
    have a : ‖1 + s * z‖ ≤ exp ((2 * z.re * s + ‖z‖ ^ 2 * s ^ 2) / 2) := by
      grw [exp_half, ← add_one_le_exp]; /-> ⊢ ‖1 + ↑s * z‖ ≤ √(2 * z.re * s + ‖z‖ ^ 2 * s ^ 2 + 1) -/ exact le_sqrt_of_sq_le (by simpa using (k 1 s).le)
    have b (i j) : (1 - z • cx Y) i j = (1 : Matrix m m ℝ) i j + (-Y i j : ℝ) * z := by
      simp [← cx_apply, mul_comm, sub_eq_add_neg]
    simp only [ev, chs2_eq, b, k, sum_add_distrib, ← Finset.mul_sum]
    --> ⊢ ‖(aeval z) q‖ * rexp ((2 * z.re * ∑ i, ∑ i_1, 1 i i_1 * -Y i i_1 + ‖z‖ ^ 2 * ∑ i, ∑ i_1, (-Y i i_1) ^ 2 + ∑ x, ∑ x_1, 1 x x_1 ^ 2 - ↑(Fintype.card m)) / 2) ≤ rexp (ε * ‖z‖ ^ 2 / 2)
    simp [hq, one_apply]
    --> ⊢ ‖1 + ↑s * z‖ ^ K * rexp ((-(2 * z.re * ∑ x, Y x x) + ‖z‖ ^ 2 * ∑ x, ∑ x_1, Y x x_1 ^ 2) / 2) ≤ rexp (ε * ‖z‖ ^ 2 / 2)
    grw [a, ← exp_nat_mul, ← exp_add, exp_le_exp, ← hK, hs2, ← show _ = ∑ i, Y i i from t]; /-> ⊢ ↑K * ((2 * z.re * s + ‖z‖ ^ 2 * s ^ 2) / 2) + (-(2 * z.re * (↑K * s)) + ‖z‖ ^ 2 * ∑ x, ∑ x_1, Y x x_1 ^ 2) / 2 ≤ (∑ i, ∑ j, Y i j ^ 2 + ↑K * s ^ 2) * ‖z‖ ^ 2 / 2 -/ linr []
  have d : M.det = Y.charpolyRev := congrArg det hM
  refine ⟨q * M.det, by simp [hq, d, coeff_zero_eq_eval_zero], ?_, fun z => ?_, fun u v => ?_, fun k => ?_⟩
  --> ⊢ (q * M.det).coeff 1 = 0
  · have (K : ℕ) : ((1 + C s * X) ^ K).coeff 1 = K * s := by
      induction K <;> simp [pow_succ, mul_coeff_one, coeff_one, coeff_zero_eq_eval_zero, add_mul, add_comm s, *]
    simp [hq, d, mul_coeff_one, coeff_zero_eq_eval_zero, this, t]
  --> z : ℂ  ⊢ ‖(aeval z) (q * M.det)‖ ≤ 1 * rexp (ε * ‖z‖ ^ 2 / 2)
  · grw [map_mul, norm_mul, AlgHom.map_det, hadamard, key, one_mul]
  --> u v : m → ℝ
  --> ⊢ ∃ N, Grow N (1.65 * (vn u * vn v)) ε ∧ ∀ (n : ℕ), N.coeff n = ∑ a ∈ range (n + 1), (q * M.det).coeff a * u ⬝ᵥ Y ^ (n - a) *ᵥ v
  · obtain ⟨u', u1, hu⟩ := exists_unit u
    --> u' : m → ℝ;  u1 : u' ⬝ᵥ u' ≤ 1;  hu : u = vn u • u'
    obtain ⟨v', v1, hv⟩ := exists_unit v
    --> v' : m → ℝ;  v1 : v' ⬝ᵥ v' ≤ 1;  hv : v = vn v • v'
    obtain ⟨w, e⟩ : ∃ w, M *ᵥ w = (q * M.det) • (C ∘ v') := ⟨q • cramer M _, by rw [mulVec_smul, mulVec_cramer, mul_smul]⟩
    refine ⟨(vn u * vn v) • (C ∘ u' ⬝ᵥ w), ?_, fun n => ?_⟩
    --> ⊢ Grow ((vn u * vn v) • (⇑C ∘ u' ⬝ᵥ w)) (1.65 * (vn u * vn v)) ε
    · refine (dense_univ.sdiff_finite (rootSet_finite (q * M.det) ℂ)).induction (fun z a => ?_)
        (isClosed_le (Polynomial.continuous_aeval _).norm (by fun_prop))
      --> z : ℂ;  a : z ∈ Set.univ \ (q * M.det).rootSet ℂ
      --> ⊢ ‖(aeval z) ((vn u * vn v) • (⇑C ∘ u' ⬝ᵥ w))‖ ≤ 1.65 * (vn u * vn v) * rexp (ε * ‖z‖ ^ 2 / 2)
      replace a := (mem_rootSet_of_ne (ne_of_apply_ne (eval 0) (by simp [hq, d]))).not.1 a.2
      --> a : ¬(aeval z) (q * M.det) = 0
      have b := border ((aeval z).mapMatrix M) ((aeval z (q * M.det))⁻¹ • aeval z ∘ w) (by
        --> ⊢ (aeval z).mapMatrix M *ᵥ ((aeval z) (q * M.det))⁻¹ • ⇑(aeval z) ∘ w = Complex.ofReal ∘ v'
        rw [mulVec_smul, inv_smul_eq_iff₀ a]; ext i
        --> i : m
        --> ⊢ ((aeval z).mapMatrix M *ᵥ ⇑(aeval z) ∘ w) i = ((aeval z) (q * M.det) • Complex.ofReal ∘ v') i
        simpa [mulVec, dotProduct] using congrArg (aeval z) (congrFun e i)) u1 v1
      --> b : ‖((aeval z).mapMatrix M).det * Complex.ofReal ∘ u' ⬝ᵥ ((aeval z) (q * M.det))⁻¹ • ⇑(aeval z) ∘ w‖ ≤ 1.65 * rexp ((chs2 ((aeval z).mapMatrix M) - ↑(Fintype.card m)) / 2)
      grw [← key, mul_comm 1.65, mul_mul_mul_comm, ← b, map_smul, norm_smul_of_nonneg (by positivity), mul_assoc _ ‖_‖,
        ← norm_mul, ← AlgHom.map_det, ← mul_assoc, ← map_mul, dotProduct_smul, smul_eq_mul, mul_inv_cancel_left₀ a]
      --> ⊢ vn u * vn v * ‖(aeval z) (⇑C ∘ u' ⬝ᵥ w)‖ ≤ vn u * vn v * ‖Complex.ofReal ∘ u' ⬝ᵥ ⇑(aeval z) ∘ w‖
      simp [dotProduct]
    --> n : ℕ
    --> ⊢ ((vn u * vn v) • (⇑C ∘ u' ⬝ᵥ w)).coeff n = ∑ a ∈ range (n + 1), (q * M.det).coeff a * u ⬝ᵥ Y ^ (n - a) *ᵥ v
    generalize q * M.det = D at e
    --> D : ℝ[X];  e : M *ᵥ w = D • ⇑C ∘ v'
    --> ⊢ ((vn u * vn v) • (⇑C ∘ u' ⬝ᵥ w)).coeff n = ∑ a ∈ range (n + 1), D.coeff a * u ⬝ᵥ Y ^ (n - a) *ᵥ v
    rw [hM, sub_mulVec, one_mulVec, smul_mulVec, sub_eq_iff_eq_add'] at e
    --> e : w = X • Y.map ⇑C *ᵥ w + D • ⇑C ∘ v'
    have k : (fun i => (w i).coeff n) = ∑ a ∈ range (n + 1), D.coeff a • (Y ^ (n - a)) *ᵥ v' := by
      rw [← Nat.sum_antidiagonal_eq_sum_range_succ fun a b => D.coeff a • (Y ^ b) *ᵥ v']
      --> ⊢ (fun i => (w i).coeff n) = ∑ ij ∈ HasAntidiagonal.antidiagonal n, D.coeff ij.1 • Y ^ ij.2 *ᵥ v'
      induction n with
      --> ⊢ (fun i => (w i).coeff 0) = ∑ ij ∈ HasAntidiagonal.antidiagonal 0, D.coeff ij.1 • Y ^ ij.2 *ᵥ v'
      | zero => rw [e]; ext; /-> x✝ : m  ⊢ ((X • Y.map ⇑C *ᵥ w + D • ⇑C ∘ v') x✝).coeff 0 = (∑ ij ∈ HasAntidiagonal.antidiagonal 0, D.coeff ij.1 • Y ^ ij.2 *ᵥ v') x✝ -/ simp
      | succ n ih =>
        --> ih : (fun i => (w i).coeff n) = ∑ ij ∈ HasAntidiagonal.antidiagonal n, D.coeff ij.1 • Y ^ ij.2 *ᵥ v'
        --> ⊢ (fun i => (w i).coeff (n + 1)) = ∑ ij ∈ HasAntidiagonal.antidiagonal (n + 1), D.coeff ij.1 • Y ^ ij.2 *ᵥ v'
        simp only [Nat.sum_antidiagonal_succ', pow_succ', ← mulVec_mulVec, ← mulVec_smul Y, ← mulVec_sum, ← ih]
        --> ⊢ (fun i => (w i).coeff (n + 1)) = D.coeff (n + 1) • Y ^ 0 *ᵥ v' + Y *ᵥ fun i => (w i).coeff n
        nth_rw 1 [e]; ext; /-> x✝ : m  ⊢ ((X • Y.map ⇑C *ᵥ w + D • ⇑C ∘ v') x✝).coeff (n + 1) = (D.coeff (n + 1) • Y ^ 0 *ᵥ v' + Y *ᵥ fun i => (w i).coeff n) x✝ -/ simp [mulVec, dotProduct, add_comm]
    conv_rhs => rw [hu, hv]
    --> ⊢ … = ∑ a ∈ range (n + 1), D.coeff a * vn u • u' ⬝ᵥ Y ^ (n - a) *ᵥ vn v • v'
    simp only [coeff_smul, dotProduct, finsetSum_coeff, Function.comp_apply, coeff_C_mul, funext_iff.1 k]
    --> ⊢ (vn u * vn v) • ∑ x, u' x * (∑ a ∈ range (n + 1), D.coeff a • Y ^ (n - a) *ᵥ v') x = ∑ a ∈ range (n + 1), D.coeff a * ∑ i, (vn u • u') i * (Y ^ (n - a) *ᵥ vn v • v') i
    simp only [mulVec_smul, Finset.sum_apply, Pi.smul_apply, smul_eq_mul, Finset.mul_sum]
    --> ⊢ ∑ x, ∑ i ∈ range (n + 1), vn u * vn v * (u' x * (D.coeff i * (Y ^ (n - i) *ᵥ v') x)) = ∑ x ∈ range (n + 1), ∑ i, D.coeff x * (vn u * u' i * (vn v * (Y ^ (n - x) *ᵥ v') i))
    rw [sum_comm]; congr! 2; /-> a✝¹ : x✝¹ ∈ range (n + 1);  x✝ : m;  a✝ : x✝ ∈ univ  ⊢ vn u * vn v * (u' x✝ * (D.coeff x✝¹ * (Y ^ (n - x✝¹) *ᵥ v') x✝)) = D.coeff x✝¹ * (vn u * u' x✝ * (vn v * (Y ^ (n - x✝¹) *ᵥ v') x✝)) -/ ring
  --> k : ∀ μ ∈ spectrum ℂ (cx Y), ‖μ‖ ≤ 0.96  ⊢ rexp (-10 * ε) ≤ |eval 1 (q * M.det)|
  · obtain ⟨n, μ, a, b, c⟩ := exists_spec (cx Y)
    --> n : ℕ;  μ : Fin n → ℂ;  a : ∀ (ν : ℂ), ν ≠ 0 → (ν ∈ spectrum ℂ (cx Y) ↔ ∃ i, μ i = ν)
    --> b : (1 - cx Y).det = ∏ i, (1 - μ i)
    --> c : ∀ j ≥ 1, (cx Y ^ j).trace = ∑ i, μ i ^ j ∧ ∑ i, ‖μ i ^ j‖ ^ 2 ≤ chs2 (cx Y ^ j)
    replace c := c 1 le_rfl
    --> c : (cx Y ^ 1).trace = ∑ i, μ i ^ 1 ∧ ∑ i, ‖μ i ^ 1‖ ^ 2 ≤ chs2 (cx Y ^ 1)
    simp only [pow_one, chs2_cx, trace_cx] at c
    --> c : ↑Y.trace = ∑ x, μ x ∧ ∑ x, ‖μ x‖ ^ 2 ≤ hs2 Y
    have e : |(q * M.det).eval 1| = ‖1 - (-s : ℂ)‖ ^ K * ∏ i, ‖1 - μ i‖ := by
      rw [← norm_prod, ← b, ← one_smul ℂ (cx Y), ← ev, ← AlgHom.map_det, sub_neg_eq_add]
      --> ⊢ |eval 1 (q * M.det)| = ‖1 + ↑s‖ ^ K * ‖(aeval 1) M.det‖
      simp [hq, aeval_def]; norm_cast; /-> ⊢ |1 + s| ^ K = ‖1 + s‖ ^ K ∨ eval 1 M.det = 0 -/ simp
    grw [e, ← factor_ge (by simpa), ← prod_le_prod (fun _ _ => exp_nonneg _) fun i _ => factor_ge (μ := μ i)
      (if z : μ i = 0 then by norm_num [z] else k _ ((a _ z).2 ⟨i, rfl⟩)), ← exp_sum, ← exp_nat_mul, ← exp_add, exp_le_exp,
      sum_sub_distrib, sum_neg_distrib, ← Complex.re_sum, ← c.1, ← Finset.mul_sum, c.2]
    --> ⊢ -10 * ε ≤ ↑K * (-(-↑s).re - 10 * ‖-↑s‖ ^ 2) + (-(↑Y.trace).re - 10 * hs2 Y)
    simp; /-> ⊢ -(10 * ε) ≤ ↑K * (s - 10 * s ^ 2) + (-Y.trace - 10 * hs2 Y) -/ linr [t, hK]

end Carl

theorem carleman (h : hs2 Y ≤ ε) (e0 : 0 < ε) (u v : m → ℝ) (n : ℕ) : |u ⬝ᵥ (Y ^ n) *ᵥ v| ≤
    1.65 * (vn u * vn v) * carl ε n + ∑ a ∈ Icc 2 n, carl ε a * |u ⬝ᵥ (Y ^ (n - a)) *ᵥ v| := by
  obtain ⟨D, d0, d1, g, k, -⟩ := Carl.core (h.trans_lt (c := 1.0005 * ε) (by linr [e0]))
  --> D : ℝ[X];  d0 : D.coeff 0 = 1;  d1 : D.coeff 1 = 0;  g : Carl.Grow D 1 (1.0005 * ε)
  --> k : ∀ (u v : m → ℝ), ∃ N, Carl.Grow N (1.65 * (vn u * vn v)) (1.0005 * ε) ∧ ∀ (n : ℕ), N.coeff n = ∑ a ∈ range (n + 1), D.coeff a * u ⬝ᵥ Y ^ (n - a) *ᵥ v
  obtain ⟨N, G, e⟩ := k u v
  --> N : ℝ[X];  G : Carl.Grow N (1.65 * (vn u * vn v)) (1.0005 * ε)
  --> e : ∀ (n : ℕ), N.coeff n = ∑ a ∈ range (n + 1), D.coeff a * u ⬝ᵥ Y ^ (n - a) *ᵥ v
  replace e := e n
  --> e : N.coeff n = ∑ a ∈ range (n + 1), D.coeff a * u ⬝ᵥ Y ^ (n - a) *ᵥ v
  rw [← sum_subset (s₁ := insert 0 (Icc 2 n)) (fun a => by simp; /-> a : ℕ  ⊢ a = 0 ∨ 2 ≤ a ∧ a ≤ n → a ≤ n -/ omega)
    fun a b c => by rw [show a = 1 by simp at b c; omega, d1, zero_mul], sum_insert (by simp), d0, one_mul, n.sub_zero] at e
  --> e : N.coeff n = u ⬝ᵥ Y ^ n *ᵥ v + ∑ x ∈ Icc 2 n, D.coeff x * u ⬝ᵥ Y ^ (n - x) *ᵥ v
  grw [eq_sub_of_add_eq e.symm, abs_sub, G.le_carl e0, abs_sum_le_sum_abs]
  --> ⊢ 1.65 * (vn u * vn v) * carl ε n + ∑ i ∈ Icc 2 n, |D.coeff i * u ⬝ᵥ Y ^ (n - i) *ᵥ v| ≤ …
  gcongr
  --> i : ℕ;  a✝ : i ∈ Icc 2 n  ⊢ |D.coeff i * u ⬝ᵥ Y ^ (n - i) *ᵥ v| ≤ carl ε i * |u ⬝ᵥ Y ^ (n - i) *ᵥ v|
  grw [abs_mul, g.le_carl e0, one_mul]

/-- An eigenvalue that nearly exhausts the Hilbert-Schmidt norm is the ratio of consecutive moments. -/
theorem moment_ratio (e : ∃ w ≠ 0, Y *ᵥ w = lam • w) (r0 : 0 ≤ r) (h : hs2 Y ≤ lam ^ 2 + r ^ 2) (u v : m → ℝ) (n : ℕ) :
    |u ⬝ᵥ (Y ^ (n + 1)) *ᵥ v - lam * u ⬝ᵥ (Y ^ n) *ᵥ v| ≤ 2 * hs Y * (vn u * vn v) * r ^ n := by
  obtain ⟨w, a, e⟩ := e
  --> w : m → ℝ;  a : w ≠ 0;  e : Y *ᵥ w = lam • w
  have l := (opLe_hs Y).abs_eigen a e
  --> l : |lam| ≤ hs Y
  obtain ⟨w, a, e, b⟩ := unit_eigen a e
  --> a✝ : w✝ ≠ 0;  e✝ : Y *ᵥ w✝ = lam • w✝;  a : w ⬝ᵥ w = 1
  --> b : hs2 (Y - vecMulVec w (w ᵥ* Y)) ≤ hs2 Y - lam ^ 2
  have k : (Y - lam • 1) * (Y - vecMulVec w (w ᵥ* Y)) = Y * (Y - lam • 1) := by
    rw [mul_sub, mul_vecMulVec]; /-> ⊢ (Y - lam • 1) * Y - vecMulVec ((Y - lam • 1) *ᵥ w) (w ᵥ* Y) = Y * (Y - lam • 1) -/ simp [sub_mulVec, smul_mulVec, e, mul_sub, sub_mul]
  have := (((opLe_hs Y).sub (OpLe.one.smul lam)).mul ((OpLe.of_hs ((hs_le_iff r0).2 (b.trans (by linr [h])))).pow n)).abs_dot u v
  --> this : |u ⬝ᵥ ((Y - lam • 1) * (Y - vecMulVec w (w ᵥ* Y)) ^ n) *ᵥ v| ≤ (hs Y + |lam| * 1) * r ^ n * vn u * vn v
  grw [(SemiconjBy.pow_right k n).eq, l, mul_sub, ← pow_succ] at this
  --> this : |u ⬝ᵥ (Y ^ (n + 1) - Y ^ n * lam • 1) *ᵥ v| ≤ (hs Y + hs Y * 1) * r ^ n * vn u * vn v
  simp [sub_mulVec, smul_mulVec] at this
  --> this : |u ⬝ᵥ Y ^ (n + 1) *ᵥ v - lam * u ⬝ᵥ Y ^ n *ᵥ v| ≤ (hs Y + hs Y) * r ^ n * vn u * vn v
  linr [this]

theorem eigen_of_moments (h : hs2 Y ≤ 0.92 + r ^ 2) (r0 : 0 ≤ r) (r1 : r ≤ 0.52) (hc : vn u * vn v ≤ c)
    (hn : 1e12 * c ≤ 5 ^ n) (hz : ∀ j ≤ n + 1, |u ⬝ᵥ (Y ^ j) *ᵥ v - 1| ≤ 1e-13) :
    ∃ lam, |lam - 1| ≤ 2.2 * c * r ^ n + 3e-13 ∧ ∃ w ≠ 0, Y *ᵥ w = lam • w := by
  have y : hs2 Y < 1.2 := by grw [h, r1]; /-> ⊢ 0.92 + 0.52 ^ 2 < 1.2 -/ norm_num
  obtain ⟨D, -, -, g, k, l⟩ := Carl.core y
  --> D : ℝ[X];  g : Carl.Grow D 1 1.2
  --> k : ∀ (u v : m → ℝ), ∃ N, Carl.Grow N (1.65 * (vn u * vn v)) 1.2 ∧ ∀ (n : ℕ), N.coeff n = ∑ a ∈ range (n + 1), D.coeff a * u ⬝ᵥ Y ^ (n - a) *ᵥ v
  --> l : (∀ μ ∈ spectrum ℂ (cx Y), ‖μ‖ ≤ 0.96) → rexp (-10 * 1.2) ≤ |eval 1 D|
  obtain ⟨μ, a, b⟩ : ∃ μ ∈ spectrum ℂ (cx Y), 0.96 < ‖μ‖ := by
    by_contra! a
    --> a : ∀ μ ∈ spectrum ℂ (cx Y), ‖μ‖ ≤ 0.96  ⊢ False
    obtain ⟨N, G, e⟩ := k u v
    --> N : ℝ[X];  G : Carl.Grow N (1.65 * (vn u * vn v)) 1.2
    --> e : ∀ (n : ℕ), N.coeff n = ∑ a ∈ range (n + 1), D.coeff a * u ⬝ᵥ Y ^ (n - a) *ᵥ v
    have x (n : ℕ) {x} (h : x = (n : ℝ)) : exp x ≤ 2.72 ^ n := by grw [h, ← exp_one_pow, exp_one_lt_d9]; gcongr; /-> ⊢ 2.7182818286 ≤ 2.72 -/ norm_num
    have z := hz 0 (by omega)
    --> z : |u ⬝ᵥ Y ^ 0 *ᵥ v - 1| ≤ 1e-13
    rw [pow_zero, one_mulVec] at z
    --> z : |u ⬝ᵥ v - 1| ≤ 1e-13
    replace z : 0.9 ≤ c := by linr [abs_le.1 z, hc, le_of_abs_le (abs_dot_le u v)]
    have b {p c} (g : Carl.Grow p c 1.2) (h : 0 ≤ c) (n) : |p.coeff n| ≤ c * 2.72 ^ 15 * 5⁻¹ ^ n := by
      grw [inv_pow, le_mul_inv_iff₀ (by positivity), g.coeff (by norm_num), x 15 (by norm_num)]
    replace hn : 1e12 * c * 5⁻¹ ^ n ≤ 1 := by grw [hn]; /-> ⊢ 5 ^ n * 5⁻¹ ^ n ≤ 1 -/ simp
    have t (j) (hj : n + 1 + 1 ≤ j) : |∑ a ∈ range j, D.coeff a| ≤ 3e-6 - 5e6 * 5⁻¹ ^ j := by
      induction j, hj using Nat.le_induction with
      | base =>
        --> ⊢ |∑ a ∈ range (n + 1 + 1), D.coeff a| ≤ 3e-6 - 5e6 * 5⁻¹ ^ (n + 1 + 1)
        have s (j) : |∑ a ∈ range j, D.coeff a * (u ⬝ᵥ (Y ^ (n + 1 - a)) *ᵥ v - 1)| ≤ 1.25e-13 * 2.72 ^ 15 * (1 - 5⁻¹ ^ j) := by
          induction j with
          --> ⊢ |∑ a ∈ range 0, D.coeff a * (u ⬝ᵥ Y ^ (n + 1 - a) *ᵥ v - 1)| ≤ 125e-15 * 2.72 ^ 15 * (1 - 5⁻¹ ^ 0)
          | zero => simp
          --> ih : |∑ a ∈ range j, D.coeff a * (u ⬝ᵥ Y ^ (n + 1 - a) *ᵥ v - 1)| ≤ 125e-15 * 2.72 ^ 15 * (1 - 5⁻¹ ^ j)
          --> ⊢ |∑ a ∈ range (j + 1), D.coeff a * (u ⬝ᵥ Y ^ (n + 1 - a) *ᵥ v - 1)| ≤ 125e-15 * 2.72 ^ 15 * (1 - 5⁻¹ ^ (j + 1))
          | succ j ih => grw [sum_range_succ, abs_add_le, ih, abs_mul, b g zero_le_one, hz _ (by omega), pow_succ _ j]; /-> ⊢ 125e-15 * 2.72 ^ 15 * (1 - 5⁻¹ ^ j) + 1 * 2.72 ^ 15 * 5⁻¹ ^ j * 1e-13 ≤ 125e-15 * 2.72 ^ 15 * (1 - 5⁻¹ ^ j * 5⁻¹) -/ linr []
        replace s := s (n + 1 + 1)
        --> s : |∑ a ∈ range (n + 1 + 1), …| ≤ 125e-15 * 2.72 ^ 15 * (1 - 5⁻¹ ^ (n + 1 + 1))
        simp only [mul_sub_one, sum_sub_distrib, ← e, pow_succ _ (n + 1), pow_succ _ n] at s ⊢
        --> s : |N.coeff (n + 1) - ∑ x ∈ range (n + 1 + 1), D.coeff x| ≤ 125e-15 * 2.72 ^ 15 * (1 - 5⁻¹ ^ n * 5⁻¹ * 5⁻¹)
        --> ⊢ |∑ a ∈ range (n + 1 + 1), D.coeff a| ≤ 3e-6 - 5e6 * (5⁻¹ ^ n * 5⁻¹ * 5⁻¹)
        exact abs_le.2 (by linr [abs_le.1 s, abs_le.1 (pow_succ (5⁻¹ : ℝ) n ▸ b G (by positivity) (n + 1)), hn,
          mul_le_mul_of_nonneg_right hc (a := 5⁻¹ ^ n) (by positivity), mul_le_mul_of_nonneg_right z (a := 5⁻¹ ^ n) (by positivity)])
      | succ j _ ih =>
        --> ih : |∑ a ∈ range j, D.coeff a| ≤ 3e-6 - 5e6 * 5⁻¹ ^ j
        --> ⊢ |∑ a ∈ range (j + 1), D.coeff a| ≤ 3e-6 - 5e6 * 5⁻¹ ^ (j + 1)
        grw [sum_range_succ, abs_add_le, ih, b g zero_le_one, pow_succ _ j]; /-> ⊢ 3e-6 - 5e6 * 5⁻¹ ^ j + 1 * 2.72 ^ 15 * 5⁻¹ ^ j ≤ 3e-6 - 5e6 * (5⁻¹ ^ j * 5⁻¹) -/ linr [show (0 : ℝ) ≤ 5⁻¹ ^ j by positivity]
    replace l := l a
    --> l : rexp (-10 * 1.2) ≤ |eval 1 D|
    simp only [eval_eq_sum_range' (show D.natDegree < D.natDegree + (n + 2) by omega), one_pow, mul_one] at l
    --> l : rexp (-10 * 1.2) ≤ |∑ x ∈ range (D.natDegree + (n + 2)), D.coeff x|
    grw [t _ (by omega), sub_le_self _ (by positivity), neg_mul, Real.exp_neg, x 12 (by norm_num)] at l
    --> l : (2.72 ^ 12)⁻¹ ≤ 3e-6
    norm_num at l
  obtain ⟨lam, a, e⟩ := real_eigen (by linr [y]) (by norm_num) a b
  --> lam : ℝ;  a : 0.96 < |lam|;  e : ∃ v, v ≠ 0 ∧ Y *ᵥ v = lam • v
  refine ⟨lam, ?_, e⟩
  --> ⊢ |lam - 1| ≤ 2.2 * c * r ^ n + 3e-13
  have k := moment_ratio e r0 (by grw [h, ← sq_abs lam, ← a]; norm_num) u v n
  --> k : |u ⬝ᵥ Y ^ (n + 1) *ᵥ v - lam * u ⬝ᵥ Y ^ n *ᵥ v| ≤ 2 * hs Y * (vn u * vn v) * r ^ n
  grw [(hs_le_iff (c := 1.096) (by norm_num)).2 (by linr [y]), hc] at k
  --> k : |u ⬝ᵥ Y ^ (n + 1) *ᵥ v - lam * u ⬝ᵥ Y ^ n *ᵥ v| ≤ 2 * 1.096 * c * r ^ n
  have z := abs_le.1 (hz n (by omega))
  --> z : -1e-13 ≤ u ⬝ᵥ Y ^ n *ᵥ v - 1 ∧ u ⬝ᵥ Y ^ n *ᵥ v - 1 ≤ 1e-13
  have : |(lam - 1) * u ⬝ᵥ (Y ^ n) *ᵥ v| ≤ 2 * 1.096 * c * r ^ n + 2e-13 :=
    abs_le.2 (by linr [abs_le.1 k, z, abs_le.1 (hz _ le_rfl)])
  grw [abs_mul, ← le_abs_self (u ⬝ᵥ _), ← le_sub_iff_add_le.1 z.1] at this
  --> this : |lam - 1| * (-1e-13 + 1) ≤ 2 * 1.096 * c * r ^ n + 2e-13
  linr [this, (abs_nonneg _).trans k]

end TN
end

section -- Link.Mom
/-! Moments of a matrix with `hs2` near 1: if they stay near 1 for long enough, their ratio is an eigenvalue near 1. -/
namespace Link
open TN Matrix Filter Finset Topology Real
noncomputable section
set_option maxHeartbeats 200000
variable {m : Type} [Fintype m] [DecidableEq m] {X : Matrix m m ℝ} {z : ℕ → ℝ} {a c q r B C Y lam η θ : ℝ} {n t : ℕ}

def D (z : ℕ → ℝ) (j : ℕ) : ℝ := z (j + 1) - z j

theorem tail_le (l : Tendsto z atTop (𝓝 a)) (q1 : q ≤ 0.5) (h : ∀ j, |D z j| ≤ B * q ^ j) (j) :
    |z j - a| ≤ 2 * B * q ^ j := by
  refine (dist_le_of_le_geometric_of_tendsto q B (by linr [q1]) (fun n => (abs_sub_comm ..).trans_le (h n)) l j).trans ?_
  --> ⊢ B * q ^ j / (1 - q) ≤ 2 * B * q ^ j
  rw [div_le_iff₀ (by linr [q1])]; /-> ⊢ B * q ^ j ≤ 2 * B * q ^ j * (1 - q) -/ linr [mul_le_mul_of_nonneg_left q1 ((abs_nonneg _).trans (h j))]

theorem tail2_le (l : Tendsto z atTop (𝓝 a)) (q1 : q ≤ 0.5) (h : ∀ j, |D (D z) j| ≤ B * q ^ j) (j) :
    |z j - a| ≤ 2 * (2 * B) * q ^ j :=
  tail_le l q1 (by simpa using tail_le (z := D z) ((l.comp (tendsto_add_atTop_nat 1)).sub l) q1 h) j

theorem to_zero (q0 : 0 ≤ q) (q1 : q ≤ 0.5) (h : ∀ j, |z j| ≤ B * q ^ j) : Tendsto z atTop (𝓝 0) :=
  squeeze_zero_norm h (mul_zero B ▸ (tendsto_pow_atTop_nhds_zero_of_lt_one q0 (by linr [q1])).const_mul B)

/-- `z` is a sum of moments of `X`, of total size `C`. -/
inductive Mom (X : Matrix m m ℝ) : ℝ → (ℕ → ℝ) → Prop
  | one {C : ℝ} {z : ℕ → ℝ} (u v : m → ℝ) : vn u * vn v ≤ C → (∀ j, z j = u ⬝ᵥ (X ^ j) *ᵥ v) → Mom X C z
  | add {C C' : ℝ} {z z' : ℕ → ℝ} : Mom X C z → Mom X C' z' → Mom X (C + C') fun j => z j + z' j

def Seq (X : Matrix m m ℝ) (C : ℝ) (z : ℕ → ℝ) : Prop := (∃ B, Mom X B z) ∧ Mom X C (D (D z))
def Eig (X : Matrix m m ℝ) (lam : ℝ) : Prop := ∃ v ≠ 0, X *ᵥ v = lam • v

theorem Mom.nonneg (h : Mom X C z) : 0 ≤ C := by
  induction h with
  --> u v : m → ℝ;  h : vn u * vn v ≤ C✝;  a✝ : ∀ (j : ℕ), z✝ j = u ⬝ᵥ X ^ j *ᵥ v  ⊢ 0 ≤ C✝
  | one u v h => exact h.trans' (by positivity)
  --> a✝¹ : Mom X C✝ z✝;  a✝ : Mom X C'✝ z'✝;  a_ih✝¹ : 0 ≤ C✝;  a_ih✝ : 0 ≤ C'✝  ⊢ 0 ≤ C✝ + C'✝
  | add => positivity

theorem Mom.sum {z : ℕ → ℕ → ℝ} (h : ∀ i < n, Mom X C (z i)) : Mom X (n * C) fun j => ∑ i ∈ range n, z i j := by
  induction n with
  --> h : ∀ i < 0, Mom X C (z i)  ⊢ Mom X (↑0 * C) fun j => ∑ i ∈ range 0, z i j
  | zero => exact .one 0 0 (by simp) (by simp)
  --> ih : (∀ i < n, Mom X C (z i)) → Mom X (↑n * C) fun j => ∑ i ∈ range n, z i j
  --> h : ∀ i < n + 1, Mom X C (z i)  ⊢ Mom X (↑(n + 1) * C) fun j => ∑ i ∈ range (n + 1), z i j
  | succ n ih => simpa [sum_range_succ, add_mul] using (ih fun i _ => h i (by omega)).add (h n (by omega))

theorem Mom.shift (h : Mom X C z) (k : OpLe (X ^ t) c) : Mom X (C * c) fun j => z (t + j) := by
  induction h with
  | one u v h e =>
    --> u v : m → ℝ;  h : vn u * vn v ≤ C✝;  e : ∀ (j : ℕ), z✝ j = u ⬝ᵥ X ^ j *ᵥ v
    --> ⊢ Mom X (C✝ * c) fun j => z✝ (t + j)
    have := k.1
    --> this : 0 ≤ c
    exact .one u ((X ^ t) *ᵥ v) (by grw [k.vn_le, ← h]; linr []) fun j => by rw [e, add_comm, pow_add, mulVec_mulVec]
  --> a✝¹ : Mom X C✝ z✝;  a✝ : Mom X C'✝ z'✝;  a : Mom X (C✝ * c) fun j => z✝ (t + j)
  --> b : Mom X (C'✝ * c) fun j => z'✝ (t + j)
  --> ⊢ Mom X ((C✝ + C'✝) * c) fun j => (fun j => z✝ j + z'✝ j) (t + j)
  | add _ _ a b => rw [add_mul]; /-> ⊢ Mom X (C✝ * c + C'✝ * c) fun j => (fun j => z✝ j + z'✝ j) (t + j) -/ exact a.add b

theorem Mom.ratio (h : Mom X C z) (e : Eig X lam) (o : OpLe X 1.1) (r0 : 0 ≤ r) (hX : hs2 X ≤ lam ^ 2 + r ^ 2) (j) :
    |z (j + 1) - lam * z j| ≤ 2.2 * C * r ^ j := by
  induction h with
  | one u v h hz =>
    --> u v : m → ℝ;  h : vn u * vn v ≤ C✝;  hz : ∀ (j : ℕ), z✝ j = u ⬝ᵥ X ^ j *ᵥ v
    --> ⊢ |z✝ (j + 1) - lam * z✝ j| ≤ 2.2 * C✝ * r ^ j
    obtain ⟨w, a, e⟩ := e
    --> w : m → ℝ;  a : w ≠ 0;  e : X *ᵥ w = lam • w
    have l := o.abs_eigen a e
    --> l : |lam| ≤ 1.1
    obtain ⟨w, a, e, b⟩ := unit_eigen a e
    --> a✝ : w✝ ≠ 0;  e✝ : X *ᵥ w✝ = lam • w✝;  a : w ⬝ᵥ w = 1
    --> b : hs2 (X - vecMulVec w (w ᵥ* X)) ≤ hs2 X - lam ^ 2
    have k : (X - lam • 1) * (X - vecMulVec w (w ᵥ* X)) = X * (X - lam • 1) := by
      rw [mul_sub, mul_vecMulVec]; /-> ⊢ (X - lam • 1) * X - vecMulVec ((X - lam • 1) *ᵥ w) (w ᵥ* X) = X * (X - lam • 1) -/ simp [sub_mulVec, smul_mulVec, e, mul_sub, sub_mul]
    have := ((o.sub (OpLe.one.smul lam)).mul ((OpLe.of_hs ((hs_le_iff r0).2 (b.trans (by linr [hX])))).pow j)).abs_dot u v
    --> this : |u ⬝ᵥ ((X - lam • 1) * (X - vecMulVec w (w ᵥ* X)) ^ j) *ᵥ v| ≤ (1.1 + |lam| * 1) * r ^ j * vn u * vn v
    grw [(SemiconjBy.pow_right k j).eq, l, mul_sub, ← pow_succ, mul_assoc, h] at this
    --> this : |u ⬝ᵥ (X ^ (j + 1) - X ^ j * lam • 1) *ᵥ v| ≤ (1.1 + 1.1 * 1) * r ^ j * C✝
    simp [sub_mulVec, smul_mulVec, ← hz] at this
    --> this : |z✝ (j + 1) - lam * z✝ j| ≤ (1.1 + 1.1) * r ^ j * C✝
    linr [this]
  --> a✝¹ : Mom X C✝ z✝;  a✝ : Mom X C'✝ z'✝;  a : |z✝ (j + 1) - lam * z✝ j| ≤ 2.2 * C✝ * r ^ j
  --> b : |z'✝ (j + 1) - lam * z'✝ j| ≤ 2.2 * C'✝ * r ^ j
  --> ⊢ |(fun j => z✝ j + z'✝ j) (j + 1) - lam * (fun j => z✝ j + z'✝ j) j| ≤ 2.2 * (C✝ + C'✝) * r ^ j
  | add _ _ a b => exact abs_le.2 (by linr [abs_le.1 a, abs_le.1 b])

theorem Seq.ratio (h : Seq X C z) (e : Eig X lam) (o : OpLe X 1.1) (r0 : 0 ≤ r) (r1 : r ≤ 0.5)
    (hX : hs2 X ≤ lam ^ 2 + r ^ 2) (j) : |z (j + 1) - lam * z j| ≤ 8.8 * C * r ^ j := by
  obtain ⟨⟨B, a⟩, b⟩ := h
  --> b : Mom X C (D (D z));  B : ℝ;  a : Mom X B z
  have := tail2_le (to_zero r0 r1 (a.ratio e o r0 hX)) r1
    (fun j => (b.ratio e o r0 hX j).trans_eq' (congrArg abs (by unfold D; ring))) j
  --> this : |z (j + 1) - lam * z j - 0| ≤ 2 * (2 * (2.2 * C)) * r ^ j
  rw [sub_zero] at this; /-> this : |z (j + 1) - lam * z j| ≤ 2 * (2 * (2.2 * C)) * r ^ j -/ linr [this]

def conv (P : Polynomial ℝ) (z : ℕ → ℝ) (n : ℕ) : ℝ := ∑ a ∈ range (n + 1), P.coeff a * z (n - a)

theorem D_conv (P z n) : conv P (D z) n = D (conv P z) n - P.coeff (n + 1) * z 0 := by
  simp only [D, conv, sum_range_succ _ (n + 1), mul_sub, sum_sub_distrib, Nat.sub_self]
  --> ⊢ ∑ x ∈ range (n + 1), P.coeff x * z (n - x + 1) - ∑ x ∈ range (n + 1), P.coeff x * z (n - x) = ∑ a ∈ range (n + 1), P.coeff a * z (n + 1 - a) + P.coeff (n + 1) * z 0 - ∑ a ∈ range (n + 1), P.coeff a * z (n - a) - P.coeff (n + 1) * z 0
  rw [sum_congr rfl fun a h => by rw [← Nat.sub_add_comm (mem_range_succ_iff.1 h)]]; /-> ⊢ … - ∑ x ∈ range (n + 1), P.coeff x * z (n - x) = ∑ a ∈ range (n + 1), P.coeff a * z (n + 1 - a) + P.coeff (n + 1) * z 0 - … - P.coeff (n + 1) * z 0 -/ ring

/-- Otherwise the Carleman determinant `P` would be too small at 1. -/
theorem Seq.big (h : Seq X C z) (hX : hs2 X < 1.2) (hz : ∀ j ≤ n + 1, |z j - 1| ≤ 1e-8)
    (N : C * (1.83 / √(n + 5)) ^ (n + 1) ≤ 5e-8) : ∃ lam, 0.96 < |lam| ∧ Eig X lam := by
  suffices ∃ μ ∈ spectrum ℂ (cx X), 0.96 < ‖μ‖ from have ⟨_, a, b⟩ := this; real_eigen (by linr [hX]) (by norm_num) a b
  --> ⊢ ∃ μ ∈ spectrum ℂ (cx X), 0.96 < ‖μ‖
  by_contra! l
  --> l : ∀ μ ∈ spectrum ℂ (cx X), ‖μ‖ ≤ 0.96  ⊢ False
  obtain ⟨P, -, -, g, k, l'⟩ := Carl.core hX
  --> P : Polynomial ℝ;  g : Carl.Grow P 1 1.2
  --> k : ∀ (u v : m → ℝ), ∃ N, Carl.Grow N (1.65 * (vn u * vn v)) 1.2 ∧ ∀ (n : ℕ), N.coeff n = ∑ a ∈ range (n + 1), P.coeff a * u ⬝ᵥ X ^ (n - a) *ᵥ v
  --> l' : (∀ μ ∈ spectrum ℂ (cx X), ‖μ‖ ≤ 0.96) → rexp (-10 * 1.2) ≤ |Polynomial.eval 1 P|
  have x : exp 0.6 ≤ 1.83 := le_of_pow_le_pow_left₀ (n := 5) (by omega) (by norm_num) (by
    --> ⊢ rexp 0.6 ^ 5 ≤ 1.83 ^ 5
    grw [← exp_nat_mul, show (5 : ℕ) * 0.6 = ((3 : ℕ) : ℝ) by norm_num, ← exp_one_pow, exp_one_lt_d9]; /-> ⊢ 2.7182818286 ^ 3 ≤ 1.83 ^ 5 -/ norm_num)
  have b {p c} (g : Carl.Grow p c 1.2) (t j : ℕ) (t0 : 0 < t := by omega) : |p.coeff j| ≤ c * 1.83 ^ t * (√t)⁻¹ ^ j := by
    have : 0 ≤ c := by simpa using (norm_nonneg _).trans (g 0)
    grw [inv_pow, le_mul_inv_iff₀ (by positivity), g.coeff (sqrt_nonneg _), sq_sqrt t.cast_nonneg, ← x, ← exp_nat_mul]
    --> ⊢ c * rexp (1.2 * ↑t / 2) ≤ c * rexp (↑t * 0.6)
    gcongr; /-> ⊢ 1.2 * ↑t / 2 ≤ ↑t * 0.6 -/ linr []
  have w {C z} (h : Mom X C z) (j) : |conv P z j| ≤ 1.65 * C * 1.83 ^ (n + 5) * (√(n + 5 : ℕ))⁻¹ ^ j := by
    induction h with
    --> h✝ : Seq X C✝¹ z✝¹;  hz✝ : ∀ j ≤ n + 1, |z✝¹ j - 1| ≤ 1e-8
    --> N : C✝¹ * (1.83 / √(↑n + 5)) ^ (n + 1) ≤ 5e-8;  u v : m → ℝ;  h : vn u * vn v ≤ C✝
    --> hz : ∀ (j : ℕ), z✝ j = u ⬝ᵥ X ^ j *ᵥ v
    --> ⊢ |conv P z✝ j| ≤ 1.65 * C✝ * 1.83 ^ (n + 5) * (√↑(n + 5))⁻¹ ^ j
    | one u v h hz => obtain ⟨Q, G, e⟩ := k u v; simp only [conv, hz, ← e]; /-> Q : Polynomial ℝ;  G : Carl.Grow Q (1.65 * (vn u * vn v)) 1.2;  e : ∀ (n : ℕ), Q.coeff n = ∑ a ∈ range (n + 1), P.coeff a * u ⬝ᵥ X ^ (n - a) *ᵥ v  ⊢ |Q.coeff j| ≤ 1.65 * C✝ * 1.83 ^ (n + 5) * (√↑(n + 5))⁻¹ ^ j -/ grw [b G (n + 5) j, h]
    --> h : Seq X C✝¹ z✝¹;  hz : ∀ j ≤ n + 1, |z✝¹ j - 1| ≤ 1e-8
    --> N : C✝¹ * (1.83 / √(↑n + 5)) ^ (n + 1) ≤ 5e-8;  a✝¹ : Mom X C✝ z✝;  a✝ : Mom X C'✝ z'✝
    --> a : |conv P z✝ j| ≤ 1.65 * C✝ * 1.83 ^ (n + 5) * (√↑(n + 5))⁻¹ ^ j
    --> b : |conv P z'✝ j| ≤ 1.65 * C'✝ * 1.83 ^ (n + 5) * (√↑(n + 5))⁻¹ ^ j
    --> ⊢ |conv P (fun j => z✝ j + z'✝ j) j| ≤ 1.65 * (C✝ + C'✝) * 1.83 ^ (n + 5) * (√↑(n + 5))⁻¹ ^ j
    | add _ _ a b => simp only [conv, mul_add, sum_add_distrib, abs_le] at a b ⊢; linr [a, b]
  have p (j) := b g (n + 5) j
  --> p : ∀ (j : ℕ), |P.coeff j| ≤ 1 * 1.83 ^ (n + 5) * (√↑(n + 5))⁻¹ ^ j
  push_cast at w p
  --> w : ∀ {C : ℝ} {z : ℕ → ℝ}, Mom X C z → ∀ (j : ℕ), |conv P z j| ≤ 1.65 * C * 1.83 ^ (n + 5) * (√(↑n + 5))⁻¹ ^ j
  --> p : ∀ (j : ℕ), |P.coeff j| ≤ 1 * 1.83 ^ (n + 5) * (√(↑n + 5))⁻¹ ^ j
  have q0 : 0 ≤ (√(n + 5))⁻¹ := by positivity
  have q1 : (√(n + 5))⁻¹ ≤ 0.5 := inv_le_of_inv_le₀ (by norm_num) (le_sqrt_of_sq_le (by linr [n.cast_nonneg (α := ℝ)]))
  rw [div_eq_mul_inv, mul_pow] at N
  --> N : C * (1.83 ^ (n + 1) * (√(↑n + 5))⁻¹ ^ (n + 1)) ≤ 5e-8
  generalize (√(n + 5))⁻¹ = q at *
  --> q : ℝ;  N : C * (1.83 ^ (n + 1) * q ^ (n + 1)) ≤ 5e-8
  --> w : ∀ {C : ℝ} {z : ℕ → ℝ}, Mom X C z → ∀ (j : ℕ), |conv P z j| ≤ 1.65 * C * 1.83 ^ (n + 5) * q ^ j
  --> p : ∀ (j : ℕ), |P.coeff j| ≤ 1 * 1.83 ^ (n + 5) * q ^ j;  q0 : 0 ≤ q;  q1 : q ≤ 0.5
  obtain ⟨⟨B, h0⟩, h2⟩ := h
  --> h2 : Mom X C (D (D z));  B : ℝ;  h0 : Mom X B z
  have lim : Tendsto (conv P (z · - 1)) atTop (𝓝 (0 - P.eval 1)) :=
    ((to_zero q0 q1 (w h0)).sub_const _).congr' (eventually_atTop.2 ⟨P.natDegree, fun j a => by
      --> j : ℕ;  a : P.natDegree ≤ j  ⊢ conv P z j - Polynomial.eval 1 P = conv P (fun x => z x - 1) j
      simp [conv, mul_sub, P.eval_eq_sum_range' (Nat.lt_succ_of_le a)]⟩)
  have far := tail2_le (B := (1.65 * C + 4e-8) * 1.83 ^ (n + 5)) lim q1 (fun j => ?_) (n + 1)
  --> far : |conv P (fun x => z x - 1) (n + 1) - (0 - Polynomial.eval 1 P)| ≤ 2 * (2 * ((1.65 * C + 4e-8) * 1.83 ^ (n + 5))) * q ^ (n + 1)
  · have near : |conv P (z · - 1) (n + 1)| ≤ 2 * 1.83 ^ 4 * 1e-8 := by
      grw [← sum_geometric_two_le (n + 2), conv, abs_sum_le_sum_abs, Finset.sum_mul, Finset.sum_mul]
      --> ⊢ ∑ i ∈ range (n + 1 + 1), |P.coeff i * (z (n + 1 - i) - 1)| ≤ ∑ i ∈ range (n + 2), (1 / 2) ^ i * 1.83 ^ 4 * 1e-8
      gcongr with a
      --> a : ℕ;  a✝ : a ∈ range (n + 1 + 1)
      --> ⊢ |P.coeff a * (z (n + 1 - a) - 1)| ≤ (1 / 2) ^ a * 1.83 ^ 4 * 1e-8
      grw [abs_mul, hz _ (by omega), b g 4 a]; norm_num; /-> ⊢ 1121513121 / 100000000 * (1 / 2) ^ a ≤ (1 / 2) ^ a * (1121513121 / 100000000) -/ linr []
    have y : (1.83 * q) ^ (n + 1) ≤ 1 := pow_le_one₀ (by positivity) (by linr [q1])
    replace l := l' l
    --> l : rexp (-10 * 1.2) ≤ |Polynomial.eval 1 P|
    grw [show -10 * 1.2 = -((12 : ℕ) : ℝ) by norm_num, Real.exp_neg, ← exp_one_pow, exp_one_lt_d9] at l
    --> l : (2.7182818286 ^ 12)⁻¹ < |Polynomial.eval 1 P|
    rw [mul_pow] at y
    --> y : 1.83 ^ (n + 1) * q ^ (n + 1) ≤ 1
    rw [pow_add _ (n + 1) 4] at far
    --> far : … ≤ 2 * (2 * ((1.65 * C + 4e-8) * (1.83 ^ (n + 1) * 1.83 ^ 4))) * q ^ (n + 1)
    exact l.not_gt (abs_lt.2 (by linr [abs_le.1 far, abs_le.1 near, y, N]))
  --> j : ℕ  ⊢ |D (D (conv P fun x => z x - 1)) j| ≤ (1.65 * C + 4e-8) * 1.83 ^ (n + 5) * q ^ j
  · have y (i t) (h : t ≤ 1 := by omega) : |P.coeff (j + i) * (z t - 1)| ≤ 1.83 ^ (n + 5) * q ^ j * 1e-8 := by
      grw [abs_mul, hz _ (by omega), p, one_mul, pow_le_pow_of_le_one q0 (by linr [q1]) (j.le_add_right i)]
    replace w := w h2 j
    --> w : |conv P (D (D z)) j| ≤ 1.65 * C * 1.83 ^ (n + 5) * q ^ j
    rw [show D z = D (z · - 1) from funext fun _ => (sub_sub_sub_cancel_right ..).symm, D_conv, D, D_conv, D_conv] at w
    --> w : |D (conv P fun x => z x - 1) (j + 1) - P.coeff (j + 1 + 1) * (z 0 - 1) - (D (conv P fun x => z x - 1) j - P.coeff (j + 1) * (z 0 - 1)) - P.coeff (j + 1) * D (fun x => z x - 1) 0| ≤ 1.65 * C * 1.83 ^ (n + 5) * q ^ j
    simp only [D, add_assoc j, Nat.reduceAdd] at w ⊢
    --> w : |conv P (fun x => z x - 1) (j + 2) - conv P (fun x => z x - 1) (j + 1) - P.coeff (j + 2) * (z 0 - 1) - (conv P (fun x => z x - 1) (j + 1) - conv P (fun x => z x - 1) j - P.coeff (j + 1) * (z 0 - 1)) - P.coeff (j + 1) * (z 1 - 1 - (z 0 - 1))| ≤ 1.65 * C * 1.83 ^ (n + 5) * q ^ j
    --> ⊢ |conv P (fun x => z x - 1) (j + 2) - conv P (fun x => z x - 1) (j + 1) - (conv P (fun x => z x - 1) (j + 1) - conv P (fun x => z x - 1) j)| ≤ …
    exact abs_le.2 (by linr [abs_le.1 w, abs_le.1 (y 1 0), abs_le.1 (y 1 1), abs_le.1 (y 2 0)])

theorem near_one (h : |z (n + 1) - lam * z n| ≤ Y) (h0 : |z n - 1| ≤ 1e-8) (h1 : |D z n| ≤ θ) : |lam - 1| ≤ 1.01 * (θ + Y) := by
  have k := mul_le_mul_of_nonneg_left h0 (abs_nonneg (lam - 1))
  --> k : |lam - 1| * |z n - 1| ≤ |lam - 1| * 1e-8
  rw [← abs_mul, abs_le] at k
  --> k : -(|lam - 1| * 1e-8) ≤ (lam - 1) * (z n - 1) ∧ (lam - 1) * (z n - 1) ≤ |lam - 1| * 1e-8
  rw [D] at h1
  --> h1 : |z (n + 1) - z n| ≤ θ
  rcases abs_cases (lam - 1) with a | a <;> linr [a, k, abs_le.1 h, abs_le.1 h1]

/-- The norm of the rest of `X`, if `hs2 X ≤ c`. -/
def rad (c : ℝ) : ℝ := √(c - 0.999998)

/-- The moments `t, .., t + n + 1` suffice. -/
def Ok (c C : ℝ) (t n : ℕ) : Prop :=
  1 ≤ c ∧ c ≤ 1.17 ∧ C * c ^ t * (1.83 / √(n + 5)) ^ (n + 1) ≤ 5e-8 ∧ C * √(c - 0.92) ^ (t + n) ≤ 1e-7

theorem Ok.rad_le (N : Ok c C t n) : rad c ≤ 0.42 := (sqrt_le_left (by norm_num)).2 (by linr [N.2.1])

structure Lead (X : Matrix m m ℝ) (c lam : ℝ) : Prop where
  eig : Eig X lam
  near : |lam - 1| ≤ 1e-6
  rest : hs2 X ≤ lam ^ 2 + rad c ^ 2
  ratio {C : ℝ} {z : ℕ → ℝ} : Seq X C z → ∀ j, |z (j + 1) - lam * z j| ≤ 8.8 * C * rad c ^ j

theorem Seq.lead (h : Seq X C z) (hX : hs2 X ≤ c) (N : Ok c C t n) (hz : ∀ j ≤ n + 1, |z (t + j) - 1| ≤ 1e-8) :
    ∃ lam, Lead X c lam := by
  have ⟨c0, c1, n1, n2⟩ := N
  --> c0 : 1 ≤ c;  c1 : c ≤ 1.17;  n1 : C * c ^ t * (1.83 / √(↑n + 5)) ^ (n + 1) ≤ 5e-8
  --> n2 : C * √(c - 0.92) ^ (t + n) ≤ 1e-7
  have o {x} (x0 : 0 ≤ x) (h : c ≤ x ^ 2) : OpLe X x := .of_hs ((hs_le_iff x0).2 (hX.trans h))
  have p := (o (x := c) (by positivity) (le_self_pow₀ c0 (by omega))).pow t
  --> p : OpLe (X ^ t) (c ^ t)
  replace o := @o 1.1 (by norm_num) (by linr [c1])
  --> o : OpLe X 1.1
  obtain ⟨lam, a, e⟩ := Seq.big ⟨h.1.elim fun _ k => ⟨_, k.shift p⟩, h.2.shift p⟩ (by linr [hX, c1]) hz n1
  --> lam : ℝ;  a : 0.96 < |lam|;  e : Eig X lam
  have l := near_one (θ := 2e-8) (h.ratio e o (sqrt_nonneg (c - 0.92)) ((sqrt_le_left (by norm_num)).2 (by linr [c1]))
    (by grw [sq_sqrt (by linr [c0]), ← sq_abs, ← a]; linr [hX]) _) (hz n (by omega))
    (by rw [D, abs_le, add_assoc]; /-> ⊢ -2e-8 ≤ z (t + (n + 1)) - z (t + n) ∧ z (t + (n + 1)) - z (t + n) ≤ 2e-8 -/ linr [abs_le.1 (hz n (by omega)), abs_le.1 (hz _ le_rfl)])
  --> l : |lam - 1| ≤ 1.01 * (2e-8 + 8.8 * C * √(c - 0.92) ^ (t + n))
  replace l : |lam - 1| ≤ 1e-6 := by linr [l, n2]
  have r : hs2 X ≤ lam ^ 2 + rad c ^ 2 := by rw [rad, sq_sqrt (by linr [c0])]; /-> ⊢ hs2 X ≤ lam ^ 2 + (c - 0.999998) -/ linr [hX, abs_le.1 l, sq_nonneg (lam - 1)]
  exact ⟨lam, e, l, r, (·.ratio e o (sqrt_nonneg _) (N.rad_le.trans (by norm_num)) r)⟩

theorem pow_near (h : |lam - 1| ≤ θ) (hn : n * θ ≤ 1) : |lam ^ n - 1 - n * (lam - 1)| ≤ (n * θ) ^ 2 := by
  have t := (abs_nonneg _).trans h
  --> t : 0 ≤ θ
  induction n with
  --> hn : ↑0 * θ ≤ 1  ⊢ |lam ^ 0 - 1 - ↑0 * (lam - 1)| ≤ (↑0 * θ) ^ 2
  | zero => simp
  | succ n ih =>
    --> ih : ↑n * θ ≤ 1 → |lam ^ n - 1 - ↑n * (lam - 1)| ≤ (↑n * θ) ^ 2;  hn : ↑(n + 1) * θ ≤ 1
    --> ⊢ |lam ^ (n + 1) - 1 - ↑(n + 1) * (lam - 1)| ≤ (↑(n + 1) * θ) ^ 2
    push_cast at hn ⊢
    --> hn : (↑n + 1) * θ ≤ 1  ⊢ |lam ^ (n + 1) - 1 - (↑n + 1) * (lam - 1)| ≤ ((↑n + 1) * θ) ^ 2
    replace hn : n * θ ≤ 1 := by linr [hn, t]
    have l : |lam| ≤ 1 + θ := abs_le.2 (by linr [abs_le.1 h])
    grw [show lam ^ (n + 1) - 1 - (n + 1) * (lam - 1) = lam * (lam ^ n - 1 - n * (lam - 1)) + n * (lam - 1) ^ 2 by ring,
      abs_add_le, abs_mul, abs_mul, abs_pow, ih hn, l, h, n.abs_cast]
    --> ⊢ (1 + θ) * (↑n * θ) ^ 2 + ↑n * θ ^ 2 ≤ ((↑n + 1) * θ) ^ 2
    linr [mul_le_mul_of_nonneg_left hn (a := n * θ ^ 2) (by positivity), sq_nonneg θ]

end
end Link
end

section -- Link.Strip
/-! One dressed transfer matrix. -/
namespace Link
open TN Matrix Filter Finset Topology Real
noncomputable section
set_option maxHeartbeats 200000
variable {m : Type} [Fintype m] [DecidableEq m] {T : Matrix m m ℝ} {z e E : ℕ → ℝ} {x c B θ : ℝ} {k o n i J : ℕ}

/-- In some metric `T ^ k` has `hs2 ≤ 1 + x`, and going there and back in `o + i` steps costs `e i`, for `i < n`. -/
def Dr (k o n : ℕ) (T : Matrix m m ℝ) (x : ℝ) (e : ℕ → ℝ) : Prop :=
  ∃ (d : ℕ) (S : Matrix (Fin d) m ℝ) (S' : Matrix m (Fin d) ℝ), S' * S = 1 ∧ hs2 (S * T ^ k * S') ≤ 1 + x ∧
    ∀ i < n, ∃ j j', j + j' = o + i ∧ hs (T ^ j * S') * hs (S * T ^ j') ≤ e i

structure Model {d : ℕ} (k o n : ℕ) (T : Matrix m m ℝ) (U : Matrix (Fin d) (Fin d) ℝ) (e : ℕ → ℝ) : Prop where
  trace : ∀ j > 0, (T ^ j).trace = (U ^ j).trace
  eig : ∀ lam ≠ 0, Eig (U ^ k) lam → Eig (T ^ k) lam
  mom : ∀ u v, ∃ p q, ∀ j, u ⬝ᵥ (T ^ j) *ᵥ v = p ⬝ᵥ (U ^ j) *ᵥ q
  bd : ∀ u v ρ, vn u * vn v ≤ ρ → ∀ i < n, ∃ p q, vn p * vn q ≤ ρ * e i ∧
    ∀ j, u ⬝ᵥ (T ^ (o + i + k * j)) *ᵥ v = p ⬝ᵥ ((U ^ k) ^ j) *ᵥ q

theorem Dr.model (h : Dr k o n T x e) (k0 : 0 < k) :
    ∃ (d : ℕ) (U : Matrix (Fin d) (Fin d) ℝ), hs2 (U ^ k) ≤ 1 + x ∧ Model k o n T U e := by
  obtain ⟨d, S, S', s, a, b⟩ := h
  --> d : ℕ;  S : Matrix (Fin d) m ℝ;  S' : Matrix m (Fin d) ℝ;  s : S' * S = 1
  --> a : hs2 (S * T ^ k * S') ≤ 1 + x
  --> b : ∀ i < n, ∃ j j', j + j' = o + i ∧ hs (T ^ j * S') * hs (S * T ^ j') ≤ e i
  have s' {l : Type} (X : Matrix m l ℝ) : S' * (S * X) = X := by rw [← Matrix.mul_assoc, s, Matrix.one_mul]
  have p (j) (h : 1 ≤ j) : (S * T * S') ^ j = S * T ^ j * S' := by
    induction j, h using Nat.le_induction with
    --> ⊢ (S * T * S') ^ 1 = S * T ^ 1 * S'
    | base => simp
    --> ih : (S * T * S') ^ j = S * T ^ j * S'  ⊢ (S * T * S') ^ (j + 1) = S * T ^ (j + 1) * S'
    | succ j _ ih => rw [pow_succ, ih]; /-> ⊢ S * T ^ j * S' * (S * T * S') = S * T ^ (j + 1) * S' -/ simp [pow_succ, Matrix.mul_assoc, s']
  have w (u v j) : u ⬝ᵥ (T ^ j) *ᵥ v = u ᵥ* S' ⬝ᵥ ((S * T * S') ^ j) *ᵥ S *ᵥ v := by
    obtain _ | j := j <;> [skip; rw [p _ (by omega)]] <;> simp [← dotProduct_mulVec, Matrix.mul_assoc, s, s']
  refine ⟨d, S * T * S', p k k0 ▸ a, fun j h => by rw [p j h, trace_mul_comm, s'], fun lam l h => ?_,
    fun u v => ⟨_, _, w u v⟩, fun u v ρ r i h => ?_⟩
  --> lam : ℝ;  l : lam ≠ 0;  h : Eig ((S * T * S') ^ k) lam  ⊢ Eig (T ^ k) lam
  · rw [p k k0] at h
    --> h : Eig (S * T ^ k * S') lam
    exact s' (T ^ k) ▸ mem_spec_right.1 (spec_comm l (mem_spec_right.2 h))
  --> u v : m → ℝ;  ρ : ℝ;  r : vn u * vn v ≤ ρ;  i : ℕ;  h : i < n
  --> ⊢ ∃ p q, vn p * vn q ≤ ρ * e i ∧ ∀ (j : ℕ), u ⬝ᵥ T ^ (o + i + k * j) *ᵥ v = p ⬝ᵥ ((S * T * S') ^ k) ^ j *ᵥ q
  obtain ⟨j, j', a, b⟩ := b i h
  --> j j' : ℕ;  a : j + j' = o + i;  b : hs (T ^ j * S') * hs (S * T ^ j') ≤ e i
  refine ⟨u ᵥ* (T ^ j * S'), (S * T ^ j') *ᵥ v, ?_, fun t => ?_⟩
  --> ⊢ vn (u ᵥ* (T ^ j * S')) * vn ((S * T ^ j') *ᵥ v) ≤ ρ * e i
  · have : 0 ≤ ρ := r.trans' (by positivity)
    grw [(opLe_hs _).vn_le, (opLe_hs _).vn_vecMul, ← b, ← r]; /-> ⊢ hs (T ^ j * S') * vn u * (hs (S * T ^ j') * vn v) ≤ vn u * vn v * (hs (T ^ j * S') * hs (S * T ^ j')) -/ linr []
  --> t : ℕ
  --> ⊢ u ⬝ᵥ T ^ (o + i + k * t) *ᵥ v = u ᵥ* (T ^ j * S') ⬝ᵥ ((S * T * S') ^ k) ^ t *ᵥ (S * T ^ j') *ᵥ v
  · rw [← vecMul_vecMul, ← mulVec_mulVec, ← pow_mul, ← w, ← a, add_right_comm]
    --> ⊢ u ⬝ᵥ T ^ (j + k * t + j') *ᵥ v = u ᵥ* T ^ j ⬝ᵥ T ^ (k * t) *ᵥ T ^ j' *ᵥ v
    simp [← dotProduct_mulVec, pow_add, mul_assoc]

structure Strip (k o : ℕ) (T : Matrix m m ℝ) (E z : ℕ → ℝ) : Prop where
  mom : ∃ u v, ∀ n, z n = u ⬝ᵥ (T ^ n) *ᵥ v
  res : ∀ i < k, ∃ p q, vn p * vn q ≤ E i ∧ ∀ j, D (D z) (o + i + k * j) = p ⬝ᵥ ((T ^ k) ^ j) *ᵥ q

theorem dot_pow_add (u v : m → ℝ) (j) : u ⬝ᵥ (T ^ (n + k * j)) *ᵥ v = u ᵥ* T ^ n ⬝ᵥ ((T ^ k) ^ j) *ᵥ v := by
  rw [pow_add, pow_mul, ← mulVec_mulVec, dotProduct_mulVec]

theorem Strip.seq (h : Strip k o T E z) (hX : hs2 (T ^ k) ≤ 1.17) (hE : ∀ i < k, E i ≤ B) (hi : i ≤ k) :
    Seq (T ^ k) (k * (k * (B * 1.21))) fun j => z (o + i + k * j) := by
  obtain ⟨u, v, e⟩ := h.mom
  --> u v : m → ℝ;  e : ∀ (n : ℕ), z n = u ⬝ᵥ T ^ n *ᵥ v
  refine ⟨⟨_, .one _ _ le_rfl fun j => (e _).trans (dot_pow_add ..)⟩, ?_⟩
  --> ⊢ Mom (T ^ k) (↑k * (↑k * (B * 1.21))) (D (D fun j => z (o + i + k * j)))
  have d (z n) : ∑ a ∈ range k, D z (n + a) = z (n + k) - z n := sum_range_sub (fun a => z (n + a)) k
  rw [show D (D fun j => z (o + i + k * j)) = fun j => ∑ a ∈ range k, ∑ b ∈ range k, D (D z) (o + i + k * j + a + b) by
    ext; simp only [d, add_right_comm _ _ k, sum_sub_distrib]; unfold D; /-> ⊢ (fun j => z (o + i + k * j)) (x✝ + 1 + 1) - (fun j => z (o + i + k * j)) (x✝ + 1) - ((fun j => z (o + i + k * j)) (x✝ + 1) - (fun j => z (o + i + k * j)) x✝) = z (o + k + k + i + k * x✝) - z (o + k + i + k * x✝) - (z (o + k + i + k * x✝) - z (o + i + k * x✝)) -/ ring_nf]
  --> ⊢ Mom (T ^ k) (↑k * (↑k * (B * 1.21))) fun j => ∑ a ∈ range k, ∑ b ∈ range k, D (D z) (o + i + k * j + a + b)
  refine .sum fun a a0 => .sum fun b b0 => ?_
  --> a : ℕ;  a0 : a < k;  b : ℕ;  b0 : b < k
  --> ⊢ Mom (T ^ k) (B * 1.21) fun j => D (D z) (o + i + k * j + a + b)
  obtain ⟨p, q, x, e⟩ := h.res _ (Nat.mod_lt (i + a + b) a0.pos)
  --> p q : m → ℝ;  x : vn p * vn q ≤ E ((i + a + b) % k)
  --> e : ∀ (j : ℕ), D (D z) (o + (i + a + b) % k + k * j) = p ⬝ᵥ (T ^ k) ^ j *ᵥ q
  have o' : OpLe ((T ^ k) ^ ((i + a + b) / k)) 1.21 :=
    ((OpLe.of_hs ((hs_le_iff (c := 1.1) (by norm_num)).2 (by linr [hX]))).pow _).mono
      (by grw [Nat.le_of_lt_succ (Nat.div_lt_of_lt_mul (k := 3) (by omega))] <;> norm_num)
  convert (Mom.one p q (x.trans (hE _ (Nat.mod_lt _ a0.pos))) e).shift o' using 3
  --> ⊢ o + i + k * x✝ + a + b = o + (i + a + b) % k + k * ((i + a + b) / k + x✝)
  rw [mul_add]; have := Nat.div_add_mod (i + a + b) k; /-> this : k * ((i + a + b) / k) + (i + a + b) % k = i + a + b  ⊢ o + i + k * x✝ + a + b = o + (i + a + b) % k + (k * ((i + a + b) / k) + k * x✝) -/ omega

theorem seq_of_dot {X : Matrix m m ℝ} {p q} (hX : hs2 X ≤ 1.17) (h : vn p * vn q ≤ B) (e : ∀ j, z j = p ⬝ᵥ (X ^ j) *ᵥ q) :
    Seq X (4.41 * B) z := by
  have o := (OpLe.of_hs ((hs_le_iff (A := X) (c := 1.1) (by norm_num)).2 (by linr [hX]))).sub .one
  --> o : OpLe (X - 1) (1.1 + 1)
  refine ⟨⟨_, .one p q h e⟩, .one p ((X - 1) *ᵥ (X - 1) *ᵥ q) (by grw [o.vn_le, o.vn_le]; linr [h]) fun j => ?_⟩
  --> j : ℕ  ⊢ D (D z) j = p ⬝ᵥ X ^ j *ᵥ (X - 1) *ᵥ (X - 1) *ᵥ q
  simp only [D, e, pow_succ, sub_mulVec, mulVec_sub, ← mulVec_mulVec, one_mulVec, dotProduct_sub]

/-- Up to `τ`, the terms `s (n + k * j)` are moments of a small matrix. -/
def Rest (k n : ℕ) (ε E τ : ℝ) (s : ℕ → ℝ) : Prop := ∃ (d : ℕ) (Y : Matrix (Fin d) (Fin d) ℝ) (p q : Fin d → ℝ),
  hs2 Y ≤ ε ∧ vn p * vn q ≤ E ∧ ∀ j, n + k * j ≤ 9999 → |s (n + k * j) - p ⬝ᵥ (Y ^ j) *ᵥ q| ≤ τ

theorem geom_flat {a μ : ℝ} (h0 : |μ ^ n * a - 1| ≤ θ) (h1 : |μ ^ (n + 1) * a - 1| ≤ θ) (t : θ ≤ 1e-8) (hn : n ≤ 9999)
    (hi : i ≤ 9999) : |μ ^ i * a * (μ - 1) ^ 2| ≤ 6 * θ ^ 2 := by
  have l := near_one (z := (μ ^ · * a)) (lam := μ) (Y := 0) (θ := 2 * θ) (by simp [pow_succ', mul_assoc]) (h0.trans t)
    (by rw [D, abs_le]; /-> ⊢ -(2 * θ) ≤ μ ^ (n + 1) * a - μ ^ n * a ∧ μ ^ (n + 1) * a - μ ^ n * a ≤ 2 * θ -/ linr [abs_le.1 h0, abs_le.1 h1])
  --> l : |μ - 1| ≤ 1.01 * (2 * θ + 0)
  have p (n) (h : n ≤ 9999) : 0.9 ≤ μ ^ n ∧ μ ^ n ≤ 1.1 := by
    have l : |μ - 1| ≤ 1e-6 := by linr [l, t]
    suffices |μ ^ n - 1| ≤ 0.1 by linr [abs_le.1 this]
    grw [← sub_add_cancel (μ ^ n - 1) (n * (μ - 1)), abs_add_le, pow_near l (by grw [h]; norm_num), abs_mul, l, n.abs_cast, h]
    --> ⊢ (↑9999 * 1e-6) ^ 2 + ↑9999 * 1e-6 ≤ 0.1
    norm_num
  have b : |μ ^ n * a| ≤ 1.08 := abs_le.2 (by linr [abs_le.1 h0, t])
  grw [abs_mul, ← le_abs_self, ← (p n hn).1] at b
  --> b : 0.9 * |a| ≤ 1.08
  grw [abs_mul, abs_mul, abs_pow _ 2, l, show |a| ≤ 1.2 by linr [b], show |μ ^ i| ≤ 1.1 from abs_le.2 (by linr [p i hi])]
  --> ⊢ 1.1 * 1.2 * (1.01 * (2 * θ + 0)) ^ 2 ≤ 6 * θ ^ 2
  linr [sq_nonneg θ]

theorem split_comm {lam v u R} (S : Split (T ^ k) lam v u R 0) (l : lam ≠ 0) (h : hs R < 1) : ∃ μ : ℝ, T *ᵥ v = μ • v := by
  refine ⟨u ⬝ᵥ T *ᵥ v, by_contra fun a => h.not_ge (abs_one.ge.trans ((opLe_hs R).abs_eigen (sub_ne_zero.2 a) ?_))⟩
  --> a : ¬T *ᵥ v = (u ⬝ᵥ T *ᵥ v) • v
  --> ⊢ R *ᵥ (T *ᵥ v - (u ⬝ᵥ T *ᵥ v) • v) = 1 • (T *ᵥ v - (u ⬝ᵥ T *ᵥ v) • v)
  have e : (T ^ k) *ᵥ T *ᵥ v = lam • T *ᵥ v := by rw [mulVec_mulVec, pow_mul_comm', ← mulVec_mulVec, S.mulVec, mulVec_smul]
  rw [S.eq, smul_mulVec, smul_right_inj l, sub_zero, one_smul, add_mulVec, vecMulVec_mulVec'] at e
  --> e : (u ⬝ᵥ T *ᵥ v) • v + R *ᵥ T *ᵥ v = T *ᵥ v
  rw [mulVec_sub, eq_sub_of_add_eq' e]; /-> ⊢ T *ᵥ v - (u ⬝ᵥ T *ᵥ v) • v - R *ᵥ (u ⬝ᵥ T *ᵥ v) • v = 1 • (T *ᵥ v - (u ⬝ᵥ T *ᵥ v) • v) -/ simp [mulVec_smul, S.right]

theorem Strip.rest {d} {T : Matrix (Fin d) (Fin d) ℝ} {η} (h : Strip k o T E z) (hX : hs2 (T ^ k) ≤ c) (hE : ∀ i < k, E i ≤ B)
    (hz : ∀ n ≤ o + k * (J + 1), |z n - 1| ≤ η) (N : Ok c (k * (k * (B * 1.21))) 0 J)
    (n1 : η + 18 * (k * (k * (B * 1.21))) * rad c ^ J ≤ θ) (n2 : θ ≤ 1e-8) (hJ : o + k * J ≤ 9999) (hi : i < k) :
    Rest k (o + i) (c - 0.999998) (E i) (6 * θ ^ 2) (D (D z)) := by
  have s {i} := h.seq (i := i) (hX.trans N.2.1) hE
  --> s : ∀ {i : ℕ}, i ≤ k → Seq (T ^ k) (↑k * (↑k * (B * 1.21))) fun j => z (o + i + k * j)
  generalize k * (k * (B * 1.21)) = C at *
  --> C : ℝ;  N : Ok c C 0 J;  n1 : η + 18 * C * rad c ^ J ≤ θ
  --> s : ∀ {i : ℕ}, i ≤ k → Seq (T ^ k) C fun j => z (o + i + k * j)
  have r0 : 0 ≤ rad c := sqrt_nonneg _
  have C0 := (s le_rfl).2.nonneg
  --> C0 : 0 ≤ C
  have y0 := mul_nonneg C0 (pow_nonneg r0 J)
  --> y0 : 0 ≤ C * rad c ^ J
  obtain ⟨lam, ⟨v, v0, e⟩, l, x, r⟩ := (s k.zero_le).lead hX N fun j a =>
    (hz _ (by grw [a]; simp)).trans (by linr [n1, n2, y0])
  --> lam : ℝ;  l : |lam - 1| ≤ 1e-6;  x : hs2 (T ^ k) ≤ lam ^ 2 + rad c ^ 2
  --> r : ∀ {C : ℝ} {z : ℕ → ℝ}, Seq (T ^ k) C z → ∀ (j : ℕ), |z (j + 1) - lam * z j| ≤ 8.8 * C * rad c ^ j
  --> v : Fin d → ℝ;  v0 : v ≠ 0;  e : T ^ k *ᵥ v = lam • v
  replace l : 0.99 ≤ lam := by linr [abs_le.1 l]
  have l0 : 0 < lam := by linr [l]
  have q1 : rad c / lam ≤ 0.5 := by grw [N.rad_le, ← l]; /-> ⊢ 0.42 / 0.99 ≤ 0.5 -/ norm_num
  obtain ⟨v, u, R, S, -, hR⟩ := split_of_eigen (ε := (rad c / lam) ^ 2) v0 e l0.ne' (x.trans_eq (by field)) (by grw [q1]; /-> ⊢ 0.5 ^ 2 ≤ 1 / 4 -/ norm_num)
  --> v0 : v✝ ≠ 0;  e : T ^ k *ᵥ v✝ = lam • v✝;  u : Fin d → ℝ;  R : Matrix (Fin d) (Fin d) ℝ
  --> S : Split (T ^ k) lam v u R 0;  hR : hs2 R ≤ (rad c / lam) ^ 2
  have R1 : hs R < 1 := by linr [(hs_le_iff (by positivity)).2 hR, q1]
  obtain ⟨μ, e⟩ := split_comm S l0.ne' R1
  --> μ : ℝ;  e : T *ᵥ v = μ • v
  replace e (n) : (T ^ n) *ᵥ v = μ ^ n • v := by
    induction n with
    --> ⊢ T ^ 0 *ᵥ v = μ ^ 0 • v
    | zero => simp
    --> ih : T ^ n *ᵥ v = μ ^ n • v  ⊢ T ^ (n + 1) *ᵥ v = μ ^ (n + 1) • v
    | succ n ih => rw [pow_succ', ← mulVec_mulVec, ih, mulVec_smul, e]; /-> ⊢ μ ^ n • μ • v = μ ^ (n + 1) • v -/ module
  have lim (p q) : Tendsto (fun j => p ⬝ᵥ ((T ^ k) ^ j) *ᵥ q / lam ^ j) atTop (𝓝 (p ⬝ᵥ vecMulVec v u *ᵥ q)) := by
    have c : Continuous fun X : Matrix (Fin d) (Fin d) ℝ => p ⬝ᵥ X *ᵥ q := by fun_prop
    exact (tendsto_add_atTop_iff_nat 1).1 (((c.tendsto _).comp (S.tendsto l0.ne' R1)).congr (by simp [smul_mulVec, inv_mul_eq_div]))
  obtain ⟨a, ha⟩ : ∃ a, ∀ n, Tendsto (fun j => z (n + k * j) / lam ^ j) atTop (𝓝 (μ ^ n * a)) := by
    obtain ⟨p, q, hz⟩ := h.mom
    --> p q : Fin d → ℝ;  hz : ∀ (n : ℕ), z n = p ⬝ᵥ T ^ n *ᵥ q
    refine ⟨u ⬝ᵥ q * p ⬝ᵥ v, fun n => ?_⟩
    --> n : ℕ  ⊢ Tendsto (fun j => z (n + k * j) / lam ^ j) atTop (𝓝 (μ ^ n * (u ⬝ᵥ q * p ⬝ᵥ v)))
    simpa only [hz, dot_pow_add, vecMulVec_mulVec', ← dotProduct_mulVec, mulVec_smul, e, dotProduct_smul, smul_eq_mul,
      mul_left_comm] using lim (p ᵥ* T ^ n) q
  have hl : μ ^ k = lam := smul_left_injective ℝ S.ne ((e k).symm.trans S.mulVec)
  have b (i) (hi : i ≤ k) : |μ ^ (o + k * J + i) * a - 1| ≤ θ := by
    have t := tail_le (B := 8.8 * C / 0.99) (ha (o + i)) q1 (fun j => by
      --> j : ℕ  ⊢ |D (fun j => z (o + i + k * j) / lam ^ j) j| ≤ 8.8 * C / 0.99 * (rad c / lam) ^ j
      grw [show D _ j = (z (o + i + k * (j + 1)) - lam * z (o + i + k * j)) / lam / lam ^ j by rw [D]; field, abs_div, abs_div,
        r (s hi), abs_pow, abs_of_pos l0, div_pow]
      --> ⊢ 8.8 * C * rad c ^ j / lam / lam ^ j ≤ 8.8 * C / 0.99 * (rad c ^ j / lam ^ j)
      nth_grw 1 [← l]; linr []) J
    --> t : |z (o + i + k * J) / lam ^ J - μ ^ (o + i) * a| ≤ 2 * (8.8 * C / 0.99) * (rad c / lam) ^ J
    rw [div_sub' (by positivity), abs_div, abs_of_pos (pow_pos l0 J), div_pow, ← mul_div_assoc, div_le_div_iff_of_pos_right (by positivity),
      ← hl, ← mul_assoc, ← pow_mul, ← pow_add, add_comm (k * J)] at t
    --> t : |z (o + i + k * J) - μ ^ (o + i + k * J) * a| ≤ 2 * (8.8 * C / 0.99) * rad c ^ J
    rw [add_right_comm, abs_le]
    --> ⊢ -θ ≤ μ ^ (o + i + k * J) * a - 1 ∧ μ ^ (o + i + k * J) * a - 1 ≤ θ
    linr [abs_le.1 t, abs_le.1 (hz (o + i + k * J) (by rw [mul_add]; omega)), n1, y0]
  obtain ⟨p, q, x, e⟩ := h.res i hi
  --> p q : Fin d → ℝ;  x : vn p * vn q ≤ E i
  --> e : ∀ (j : ℕ), D (D z) (o + i + k * j) = p ⬝ᵥ (T ^ k) ^ j *ᵥ q
  refine ⟨d, lam • R, p, q, ?_, x, fun j hj => ?_⟩
  --> ⊢ hs2 (lam • R) ≤ c - 0.999998
  · grw [hs2_smul, hR, ← mul_pow, mul_div_cancel₀ _ l0.ne', rad, sq_sqrt (by linr [N.1])]
  --> j : ℕ;  hj : o + i + k * j ≤ 9999  ⊢ |D (D z) (o + i + k * j) - p ⬝ᵥ (lam • R) ^ j *ᵥ q| ≤ 6 * θ ^ 2
  have w := tendsto_nhds_unique (lim p q) ((((ha (o + i + 1 + 1)).sub (ha (o + i + 1))).sub ((ha (o + i + 1)).sub (ha (o + i)))).congr
    fun j => by simp only [← e, D, sub_div, add_right_comm _ (k * j)])
  --> w : p ⬝ᵥ vecMulVec v u *ᵥ q = μ ^ (o + i + 1 + 1) * a - μ ^ (o + i + 1) * a - (μ ^ (o + i + 1) * a - μ ^ (o + i) * a)
  obtain rfl | j0 := eq_or_ne j 0
  --> hj : o + i + k * 0 ≤ 9999  ⊢ |D (D z) (o + i + k * 0) - p ⬝ᵥ (lam • R) ^ 0 *ᵥ q| ≤ 6 * θ ^ 2
  · rw [e]; /-> ⊢ |p ⬝ᵥ (T ^ k) ^ 0 *ᵥ q - p ⬝ᵥ (lam • R) ^ 0 *ᵥ q| ≤ 6 * θ ^ 2 -/ simp [sq_nonneg]
  --> j0 : j ≠ 0
  refine (geom_flat (b 0 k.zero_le) (b 1 hi.pos) n2 hJ hj).trans_eq' (congrArg abs ?_)
  --> ⊢ μ ^ (o + i + k * j) * a * (μ - 1) ^ 2 = D (D z) (o + i + k * j) - p ⬝ᵥ (lam • R) ^ j *ᵥ q
  rw [e, (S.pow j).eq]; simp [j0, _root_.smul_pow, smul_mulVec, add_mulVec, w, ← hl]; /-> ⊢ … = (μ ^ k) ^ j * (μ ^ (o + i + 1 + 1) * a - μ ^ (o + i + 1) * a - (μ ^ (o + i + 1) * a - μ ^ (o + i) * a)) -/ ring

end
end Link
end

section -- Edge.Dress
/-! The three matrices of a row of `b`, and what a metric gives for each. -/
namespace Edge
open TN Small Finset
open Matrix hiding gram J
open scoped Kronecker
noncomputable section
set_option maxHeartbeats 200000
set_option synthInstance.maxSize 2000
fintypes H L ι α β
variable {i j k k' m n : ℕ} {κ K x y : ℝ} {A : End (Fin 6) ι ι} {a : Sp ι ι}
open FL (Word b J R line)

def PJ : Sq (Fin 6) := of fun i j => if j = J i then 1 else 0
def col : ∀ r, Ten (Fin 6) (Col r) (Fin 6) (Col r) := Bool.rec (fun l _ r _ => if l = r then 1 else 0) b
def base (A : End (Fin 6) ι ι) (P := PJ) : Lay ι (Fin 6) (Fin 6) := ⟨b3, P, A ∘ J, col⟩

@[simp] theorem pJ_eq : ⇑pJ = J := rfl
@[simp] theorem pR_eq : ⇑pR = R := rfl
@[simp] theorem act_PJ (X : End (Fin 6) α β) : act PJ X = X ∘ J := by net [PJ, Function.comp]
theorem cons_b3 : Cons b3 2 := cons_b.hcat (cons_b.hcat cons_b)
theorem base_ok {P} : (base A P).Ok
  | true => ⟨_, cons_b⟩
  | false => ⟨0, fun _ _ _ _ h => by rw [(ite_ne_right_iff.1 h).1]; /-> ⊢ cg x✝¹ + cg x✝² + 0 = cg x✝¹ + cg x✝ -/ exact add_zero _⟩

theorem base_flip (h : flip pR a A = A) : flipM a (base A).val = (base A).val := by
  have k (l d r u) : b (R l) (J u) (R r) (J d) = b l d r u := by rw [FL.b_swap, FL.b_flip, FL.b_swap]
  rw [← Lay.val_flip _ pR pR a FL.q_R]
  --> ⊢ ((base A).flip pR pR a).val = (base A).val
  refine congrArg _ ((Lay.mk.injEq ..).mpr ⟨?_, ?_, funext fun l => .trans ?_ (congrFun h (J l)), ?_⟩)
  --> ⊢ flipT pR J3 (base A).X = b3
  · ext l d r u; simp only [flipT, base, b3, hcat]
    --> l : Fin 6;  d : Three;  r : Fin 6;  u : Three
    --> ⊢ ∑ m, b (pR l) (J3 u).1 m (J3 d).1 * ∑ m_1, b m (J3 u).2.1 m_1 (J3 d).2.1 * b m_1 (J3 u).2.2 (pR r) (J3 d).2.2 = ∑ m, b l d.1 m u.1 * ∑ m_1, b m d.2.1 m_1 u.2.1 * b m_1 d.2.2 r u.2.2
    refine (Equiv.sum_comp pR _).symm.trans (sum_congr rfl fun _ _ => ?_)
    --> x✝ : x✝¹ ∈ univ
    --> ⊢ b (pR l) (J3 u).1 (pR x✝¹) (J3 d).1 * ∑ m, b (pR x✝¹) (J3 u).2.1 m (J3 d).2.1 * b m (J3 u).2.2 (pR r) (J3 d).2.2 = b l d.1 x✝¹ u.1 * ∑ m, b x✝¹ d.2.1 m u.2.1 * b m d.2.2 r u.2.2
    rw [← Equiv.sum_comp pR]; /-> ⊢ b (pR l) (J3 u).1 (pR x✝¹) (J3 d).1 * ∑ i, b (pR x✝¹) (J3 u).2.1 (pR i) (J3 d).2.1 * b (pR i) (J3 u).2.2 (pR r) (J3 d).2.2 = … -/ simp [J3, k]
  --> ⊢ submatrix (base A).P ⇑pR ⇑pR = PJ
  · ext; /-> i✝ j✝ : Fin 6  ⊢ submatrix (base A).P (⇑pR) (⇑pR) i✝ j✝ = PJ i✝ j✝ -/ exact if_congr (by rw [← pR.apply_eq_iff_eq]; simp) rfl rfl
  --> l : Fin 6  ⊢ flip pR a (base A).w l = flip pR a A (J l)
  · simp [flip, base]
  --> ⊢ (fun r o d h u => (base A).p r (pR o) ((colJ r).e u) (pR h) ((colJ r).e d)) = col
  · ext (_ | _); /-> x✝³ : Fin 6;  x✝² : Col false;  x✝¹ : Fin 6;  x✝ : Col false  ⊢ (base A).p false (pR x✝³) ((colJ false).e x✝) (pR x✝¹) ((colJ false).e x✝²) = col false x✝³ x✝² x✝¹ x✝ -/ exacts [if_congr pR.apply_eq_iff_eq rfl rfl, k ..]

theorem base_wall (h : flip pR a A = A) (e : j * 3 = m) : ∃ p, re p p ((base A).val.1 j) = FL.strip (FL.lift A) A m := by
  have k (r) : (A (R r))ᵀ = re a a (A r) := by rw [← congrFun h (R r)]; /-> ⊢ (flip pR a A (R r))ᵀ = re a a (A r) -/ simp [flip, re_tr]
  refine ⟨(Sp.of (.refl _)).row (triples e) a, ?_⟩
  --> ⊢ re ((Sp.of (Equiv.refl (ZMod 4 × ι))).row (triples e) a) ((Sp.of (Equiv.refl (ZMod 4 × ι))).row (triples e) a) ((base A).val.1 j) = FL.strip (FL.lift A) A m
  simp only [Lay.val, base, act_PJ, FL.strip, k]
  --> ⊢ re … … (band (up (A ∘ J)) b3 ((A ∘ J) ∘ J) j) = ∑ x, ∑ x_1, kroneckerMap (fun x1 x2 => x1 * x2) (FL.lift A (J x)) (kroneckerMap (fun x1 x2 => x1 * x2) (TN.slice (rot (line b m)) x x_1) (re a a (A x_1)))
  ext; ein_nf [re, band, up, duo, ten, app, leg, stk, Sp.row, Sp.prod, Sp.of, Equiv.prodCongr_apply, Prod.map, Equiv.refl_apply, hpow_b3, FL.lift, FL.line_eq, Function.comp, FL.J_J, cg, Matrix.sum_apply]
  --> i✝ j✝ : (ZMod 4 × ι) × Word m × ι
  --> ⊢ ∑ i, ∑ i_1, a.s i✝.2.2 * a.s j✝.2.2 * ((if j✝.1.1 = i✝.1.1 + q i then 1 else 0) * A (J i) i✝.1.2 j✝.1.2 * (hpow b m i i✝.2.1 i_1 j✝.2.1 * A i_1 (a.e i✝.2.2) (a.e j✝.2.2))) = ∑ c, ∑ c_1, (if j✝.1.1 = i✝.1.1 + q c then A (J c) i✝.1.2 j✝.1.2 else 0) * (hpow b m c i✝.2.1 c_1 j✝.2.1 * (a.s i✝.2.2 * a.s j✝.2.2 * A c_1 (a.e i✝.2.2) (a.e j✝.2.2)))
  congr! 2; /-> x✝¹ : Fin 6;  a✝¹ : x✝¹ ∈ univ;  x✝ : Fin 6;  a✝ : x✝ ∈ univ  ⊢ a.s i✝.2.2 * a.s j✝.2.2 * ((if j✝.1.1 = i✝.1.1 + q x✝¹ then 1 else 0) * A (J x✝¹) i✝.1.2 j✝.1.2 * (hpow b m x✝¹ i✝.2.1 x✝ j✝.2.1 * A x✝ (a.e i✝.2.2) (a.e j✝.2.2))) = (if j✝.1.1 = i✝.1.1 + q x✝¹ then A (J x✝¹) i✝.1.2 j✝.1.2 else 0) * (hpow b m x✝¹ i✝.2.1 x✝ j✝.2.1 * (a.s i✝.2.2 * a.s j✝.2.2 * A x✝ (a.e i✝.2.2) (a.e j✝.2.2))) -/ split_ifs <;> ring

theorem base_ring (e : j * 3 = m) (h : 0 < m) : ∃ p, re p p (sec 0 * loop b3 j) = FL.ring0 m :=
  ⟨.of (triples e), by ext; simp [re, Sp.of, sec, loop, hpow_b3, cg_triples, FL.ring0, ring_eq_trace h]; /-> i✝ j✝ : Word m  ⊢ (if cg i✝ = 0 then ∑ x, hpow b m x i✝ x j✝ else 0) = if ∑ i, q (i✝ i) = 0 then (List.ofFn fun i => TN.slice b (i✝ i) (j✝ i)).prod.trace else 0 -/ rfl⟩

def pil (m n : ℕ) : ℝ := tot (psi (line b m) ^ n)

/-- `X` is the open row of `m` sites, relabelled. -/
def Line (X : Ten (Fin 6) α (Fin 6) α) (m : ℕ) : Prop := ∃ e : α ≃ Word m, ∀ l d r u, line b m l (e d) r (e u) = X l d r u

theorem Line.hcat {X : Ten _ α _ α} {Y : Ten _ β _ β} : Line X m → Line Y n → Line (hcat X Y) (m + n)
  | ⟨e, h⟩, ⟨f, k⟩ => ⟨(e.prodCongr f).trans (Fin.appendEquiv m n), fun _ _ _ _ => (FL.line_append ..).trans (by simp [h, k, TN.hcat])⟩

theorem Line.one (σ : Fin 6 ≃ Fin 6) : Line (fun l d r u => b l (σ d) r (σ u)) 1 := ⟨σ.trans (.symm (.funUnique ..)), fun _ _ _ _ => FL.line_one ..⟩

theorem Line.pil {X : Ten _ α _ α} : Line X m → pil m n = tot (psi X ^ n) := fun ⟨e, h⟩ => by
  --> ⊢ Edge.pil m n = tot (psi X ^ n)
  rw [show psi X = re (.of (e.prodCongr e)) (.of (e.prodCongr e)) (psi (line b m)) by ext; simp [re, Sp.of, psi, chan, rot, h], re_pow]
  --> ⊢ Edge.pil m n = tot (re (Sp.of (e.prodCongr e)) (Sp.of (e.prodCongr e)) (psi (line b m) ^ n))
  ein_nf [Edge.pil, tot, Edge.one, re, Sp.of, ← e.sum_comp, e.apply_eq_iff_eq]; /-> ⊢ ∑ i, ∑ y, (psi (line b m) ^ n) (e i, e i) (e y, e y) = ∑ x, ∑ y, (psi (line b m) ^ n) ((e.prodCongr e) (x, x)) ((e.prodCongr e) (y, y)) -/ rfl

theorem base_open (r r' : Bool) : pil (r.toNat + (j * 3 + r'.toNat)) n = tot ((base A).val.2.1 r r' j ^ n) := by
  have z : Line (col false) 0 := ⟨(.ofUnique .. : Fin 1 ≃ _), fun _ _ _ _ => FL.line_zero ..⟩
  have h : Line (col r) r.toNat := r.rec z (.one (.refl _))
  have k : Line (fun l d o => col r' (J o) d (J l)) r'.toNat := by
    cases r' <;> [obtain ⟨e, h⟩ := z; obtain ⟨e, h⟩ := Line.one pR] <;> refine ⟨e, fun l d r u => (h l d r u).trans ?_⟩
    --> h✝ : Line (col r✝) r✝.toNat;  e : Col false ≃ Word 0
    --> h : ∀ (l : Fin 6) (d : Col false) (r : Fin 6) (u : Col false), line b 0 l (e d) r (e u) = col false l d r u
    --> l : Fin 6;  d : Col false;  r : Fin 6;  u : Col false
    --> ⊢ col false l d r u = (fun l d o => col false (J o) d (J l)) l d r u
    exacts [if_congr (eq_comm.trans pJ.apply_eq_iff_eq.symm) rfl rfl, .trans (by simp) (FL.b_flip (J r) d (J l) u)]
  rw [(h.hcat (.hcat (X := hpow b3 j) ⟨(triples rfl).symm, by simp [FL.line_eq, ← hpow_b3 rfl]⟩ k)).pil]
  --> ⊢ tot (psi (hcat (col r) (hcat (hpow b3 j) fun l d o => col r' (J o) d (J l))) ^ n) = tot ((base A).val.2.1 r r' j ^ n)
  congr 2; ext; simp only [Lay.val, psi, chan, of_apply, rot, row, base, act_PJ]
  --> i✝ j✝ : (Col r × (Fin j → Three) × Col r') × Col r × (Fin j → Three) × Col r'
  --> ⊢ ∑ d, ∑ u, hcat (col r) … d i✝.1 u j✝.1 * hcat (col r) (hcat (hpow b3 j) fun l d o => col r' (J o) d (J l)) d i✝.2 u j✝.2 = ∑ x, ∑ x_1, band (leg (col r) x) b3 (leg (col r') x_1 ∘ J) j i✝.1 j✝.1 * band (leg (col r) x) b3 (leg (col r') x_1 ∘ J) j i✝.2 j✝.2
  exact sum_congr rfl fun _ _ => Fintype.sum_equiv pJ _ _ fun _ => rfl

def cost (κ : ℝ) (y : ℕ → ℝ) (i : ℕ) : ℝ := κ * √(y (i / 2)) * √(y ((i + 1) / 2))

theorem dr {T S S' : Sq α} {T' : Sq β} {y : ℕ → ℝ} (t : ∃ p, re p p T = T') (c : Co (S * S') κ) (h : hs2 (S * (T ^ 6 * S')) ≤ x)
    (e : ∀ i < 4, hs2 (T ^ (k + i) * S') ≤ y i ∧ hs2 (S * T ^ (k + i)) ≤ y i) : Link.Dr 6 (2 * k) 6 T' (κ ^ 2 * x - 1) (cost κ y) := by
  obtain ⟨⟨p, rfl⟩, N, c, o⟩ := And.intro t c
  --> p : Sp β α;  t : ∃ p_1, re p_1 p_1 T = re p p T;  N : Matrix α α ℝ;  c : S * S' * N = 1;  o : OpLe N κ
  --> ⊢ Link.Dr 6 (2 * k) 6 (re p p T) (κ ^ 2 * x - 1) (cost κ y)
  let q := Sp.of (Fintype.equivFin α).symm
  have := o.1
  --> this : 0 ≤ κ
  refine ⟨_, re q p S, re p q (S' * N), by rw [re_mul, mul_eq_one_comm.1 ((mul_assoc ..).symm.trans c), re_one], ?_, fun i a => ⟨k + i / 2, k + (i + 1) / 2, by omega, ?_⟩⟩
  --> ⊢ hs2 (re q p S * re p p T ^ 6 * re p q (S' * N)) ≤ 1 + (κ ^ 2 * x - 1)
  · grw [add_sub_cancel, ← h, ← hs_sq (S * _), ← mul_pow, ← o.hs_mul_right]; /-> ⊢ hs2 (re q p S * re p p T ^ 6 * re p q (S' * N)) ≤ hs (S * (T ^ 6 * S') * N) ^ 2 -/ simp [re_pow, re_mul, hs2_re, mul_assoc, hs_sq]
  --> i : ℕ;  a : i < 6
  --> ⊢ hs (re p p T ^ (k + i / 2) * re p q (S' * N)) * hs (re q p S * re p p T ^ (k + (i + 1) / 2)) ≤ cost κ y i
  · grw [cost, ← hs_of (e _ (by omega)).1, ← hs_of (e _ (by omega)).2, ← o.hs_mul_right]; /-> ⊢ … ≤ hs (T ^ (k + i / 2) * S' * N) * hs (S * T ^ (k + (i + 1) / 2)) -/ simp [hs, re_pow, re_mul, hs2_re, mul_assoc]

theorem chain [Chg α] {T S S' : Sq (α × α)} (c : Co (S * S') κ) (t : Commute (pin α) T) (s : Commute (pin α) S) (h : hs (pin α * (S * (T ^ 6 * S'))) ≤ K)
    (a : vn (one α ᵥ* (T ^ k * S')) ≤ x) (b : vn ((S * T ^ k') *ᵥ one α) ≤ y) : tot (T ^ (k + (6 * i + k'))) ≤ κ * x * ((K * κ) ^ i * y) := by
  obtain ⟨N, c, o⟩ := c
  --> N : Matrix (α × α) (α × α) ℝ;  c : S * S' * N = 1;  o : OpLe N κ
  replace c (X : Sq _) : S' * (N * (S * X)) = X := by rw [← mul_assoc, ← mul_assoc, mul_eq_one_comm.1 ((mul_assoc ..).symm.trans c), one_mul]
  replace h := (OpLe.of_hs h).mul o
  --> h : OpLe (pin α * (S * (T ^ 6 * S')) * N) (K * κ)
  have := o.1; have := h.1; have := (vn_nonneg _).trans a
  --> this✝¹ : 0 ≤ κ;  this✝ : 0 ≤ K * κ;  this : 0 ≤ x
  have e : vn ((S * T ^ (6 * i + k')) *ᵥ one α) ≤ (K * κ) ^ i * y := by
    induction i with
    --> ⊢ vn ((S * T ^ (6 * 0 + k')) *ᵥ one α) ≤ (K * κ) ^ 0 * y
    | zero => simpa
    | succ i ih =>
      --> ih : vn ((S * T ^ (6 * i + k')) *ᵥ one α) ≤ (K * κ) ^ i * y
      --> ⊢ vn ((S * T ^ (6 * (i + 1) + k')) *ᵥ one α) ≤ (K * κ) ^ (i + 1) * y
      grw [pow_succ', mul_assoc, ← ih, ← h.vn_le, mulVec_mulVec]
      --> ⊢ … ≤ vn ((pin α * (S * (T ^ 6 * S')) * N * (S * T ^ (6 * i + k'))) *ᵥ one α)
      simp only [mul_assoc, c, ← pow_add]
      --> ⊢ vn ((S * T ^ (6 * (i + 1) + k')) *ᵥ one α) ≤ vn ((pin α * (S * T ^ (6 + (6 * i + k')))) *ᵥ one α)
      rw [s.mul_right (t.pow_right _), ← mulVec_mulVec _ _ (pin α), pin_one, show 6 * (i + 1) + k' = 6 + (6 * i + k') by omega]
  grw [← e, ← a, ← le_of_abs_le (o.abs_dot ..), pow_add]; /-> ⊢ tot (T ^ k * T ^ (6 * i + k')) ≤ one α ᵥ* (T ^ k * S') ⬝ᵥ N *ᵥ (S * T ^ (6 * i + k')) *ᵥ one α -/ simp [tot, ← dotProduct_mulVec, mul_assoc, c]

/-- The runs `i < 4` have `k + i` rows and one cap, and run 4 has two caps. The ends are: open, open with a column, wall. -/
structure Nums where (k : ℕ) (κ T : ℝ) (t : ℕ → Par) (f : ℕ → ℕ → ℝ × ℝ)

namespace Nums
variable (N : Nums)
def bnd (i r r' : ℕ) := (N.t i).bnd (N.f i r) (N.f i r')
def wall (j) := 4 * (N.t 4).near (N.f 4 2) j
def ring (i j : ℕ) := (N.t i).c ^ j * (1 + (N.t i).d ^ j)
def box (r r' : ℕ) := (N.t 4).box N.T (N.f 4 r) (N.f 4 r')
def pil (r r' j n : ℕ) : ℝ := N.κ ^ 2 * N.bnd (n % 6 / 2) r r' (j + r + r' - 2) *
  ((N.box r r' j * N.κ ^ 2) ^ (n / 6) * N.bnd ((n % 6 + 1) / 2) r r' (j + r + r' - 2))
def Bds (i) (x : Mats ι) := Edge.Bds x (N.t i) (N.f i 2) (N.f i ·.toNat)
def Inv (x : Mats ι) : Prop :=
  ∀ j > 0, (Co (x.1 j) N.κ ∧ x.2.2 j = 1) ∧ ∀ r r', Co (x.2.1 r r' j) (N.κ ^ 2)
def Main (x : Mats ι) : Prop := ∀ j > 0, hs2 (x.1 j) ≤ N.wall j ∧ (2 ≤ j → hs2 (sec 0 * x.2.2 j) ≤ N.ring 4 j + 3 * √N.T ^ j) ∧
  ∀ r r', hs (pin _ * x.2.1 r r' j) ≤ N.box r.toNat r'.toNat j
end Nums

def Keeps (x : Mats ι) : Prop := ∀ j, (4 ∣ j → Deg (x.2.2 j) 0) ∧ ∀ r r', Commute (pin _) (x.2.1 r r' j)

structure Dressed (N : Nums) (T S S' : Mats ι) : Prop where
  pos : 0 < N.k
  keeps : Keeps T ∧ Keeps S
  inv : N.Inv (S * S')
  main : N.Main (S * (T ^ 6 * S'))
  enter : ∀ i < 4, N.Bds i (T ^ (N.k + i) * S') ∧ N.Bds i (S * T ^ (N.k + i))

variable {N : Nums} {S S' : Mats ι} (h : Dressed N (base A).val S S')
include h

theorem Dressed.wall (s : flip pR a A = A) (e : j * 3 = m) (j0 : 0 < j) : Link.Dr 6 (2 * N.k) 6 (FL.strip (FL.lift A) A m)
    (N.κ ^ 2 * N.wall j - 1) (cost N.κ (4 * N.bnd · 2 2 j)) :=
  dr (base_wall s e) (h.3 j j0).1.1 (h.4 j j0).1 fun i a => (h.5 i a).imp (·.1 j j0) (·.1 j j0)

theorem Dressed.ring (e : j * 3 = m) (j0 : 0 < j) (d : 4 ∣ j) :
    Link.Dr 6 (2 * N.k) 6 (FL.ring0 m) (1 ^ 2 * (N.ring 4 j + 3 * √N.T ^ j) - 1) (cost 1 (4 * N.ring · j)) := by
  have k {k} (k0 : 0 < k) : (sec 0 * loop b3 j) ^ k = sec 0 * loop b3 j ^ k := by
    rw [Commute.mul_pow ((deg_loop cons_b3 d).comm 0), IsIdempotentElem.pow_eq (by simp +contextual [IsIdempotentElem, sec]) k0.ne']
  have s := Commute.left_comm (((h.2.2 j).1 d).comm 0)
  --> s : ∀ (c : Matrix (Fin j → Three) (Fin j → Three) ℝ), sec 0 * (S.2.2 j * c) = S.2.2 j * (sec 0 * c)
  refine dr (S := S.2.2 j) (S' := S'.2.2 j) (base_ring e (by omega)) ⟨1, (mul_one _).trans (h.3 j j0).1.2, .one⟩ ?_ fun i a => ?_
  --> ⊢ hs2 (S.2.2 j * ((sec 0 * loop b3 j) ^ 6 * S'.2.2 j)) ≤ N.ring 4 j + 3 * √N.T ^ j
  · rw [k (by omega), mul_assoc, ← s]; /-> ⊢ hs2 (sec 0 * (S.2.2 j * (loop b3 j ^ 6 * S'.2.2 j))) ≤ N.ring 4 j + 3 * √N.T ^ j -/ exact (h.4 j j0).2.1 (by omega)
  --> i : ℕ;  a : i < 4
  --> ⊢ hs2 ((sec 0 * loop b3 j) ^ (N.k + i) * S'.2.2 j) ≤ 4 * N.ring i j ∧ hs2 (S.2.2 j * (sec 0 * loop b3 j) ^ (N.k + i)) ≤ 4 * N.ring i j
  · rw [k (Nat.add_pos_left h.1 i), mul_assoc, ← s]; /-> ⊢ hs2 (sec 0 * (loop b3 j ^ (N.k + i) * S'.2.2 j)) ≤ 4 * N.ring i j ∧ hs2 (sec 0 * (S.2.2 j * loop b3 j ^ (N.k + i))) ≤ 4 * N.ring i j -/ exact (h.5 i a).imp (·.3 j j0 d |>.2) (·.3 j j0 d |>.2)

theorem Dressed.pil (a : 2 * N.k ≤ n ∧ 2 < m / 3 + m % 3) : pil m n ≤ N.pil (m % 3 / 2) ((m % 3 + 1) / 2) (m / 3) (n - 2 * N.k) := by
  obtain ⟨r, r', e, e'⟩ := (by decide : ∀ i < 3, ∃ r r' : Bool, i / 2 = r.toNat ∧ (i + 1) / 2 = r'.toNat) (m % 3) (by omega)
  --> r r' : Bool;  e : m % 3 / 2 = r.toNat;  e' : (m % 3 + 1) / 2 = r'.toNat
  have g : gap r + gap r' + r.toNat + r'.toNat = 2 := by cases r <;> cases r' <;> rfl
  have j0 : 0 < m / 3 := by omega
  have k (i) (i4 : i < 4) := (h.5 i i4).imp (·.2 r r' (m / 3) (by omega)) (·.2 r r' (m / 3) (by omega))
  rw [e, e', Nums.pil, show m / 3 + r.toNat + r'.toNat - 2 = m / 3 - (gap r + gap r') by omega]
  --> ⊢ Edge.pil m n ≤ N.κ ^ 2 * N.bnd ((n - 2 * N.k) % 6 / 2) r.toNat r'.toNat (m / 3 - (gap r + gap r')) * ((N.box r.toNat r'.toNat (m / 3) * N.κ ^ 2) ^ ((n - 2 * N.k) / 6) * N.bnd (((n - 2 * N.k) % 6 + 1) / 2) r.toNat r'.toNat (m / 3 - (gap r + gap r')))
  exact le_of_eq_of_le (.trans (congrArg₂ _ (by omega) (by omega)) (base_open r r')) (chain ((h.3 _ j0).2 r r') ((h.2.1 _).2 r r') ((h.2.2 _).2 r r')
    ((h.4 _ j0).2.2 r r') (le_of_max_le_left (k ((n - 2 * N.k) % 6 / 2) (by omega)).1) (le_of_max_le_right (k (((n - 2 * N.k) % 6 + 1) / 2) (by omega)).2))

end
end Edge
end

section -- Side.Gram
/-! The Loewner order, the seminorms `nn H`, telescoping, and couplings. -/
namespace Side
open Matrix TN FL Finset
noncomputable section
variable {σ l m n o : Type} [Fintype σ] [Fintype l] [Fintype m] [Fintype n] [Fintype o] {c d : ℝ}

scoped instance loewner : Preorder (Sq n) where
  le F G := (G - F).PosSemidef
  le_refl F := sub_self F ▸ .zero
  le_trans F G H a b := sub_add_sub_cancel H G F ▸ b.add a

theorem le_iff {F G : Sq n} : F ≤ G ↔ (G - F).PosSemidef := .rfl
theorem pos_iff {G : Sq n} : 0 ≤ G ↔ G.PosSemidef := by rw [le_iff, sub_zero]
scoped instance : IsOrderedAddMonoid (Sq n) where add_le_add_left _ _ _ _ := by rwa [le_iff, add_sub_add_right_eq_sub]

section basic
variable {F G H : Sq n} (T : Matrix m n ℝ) (W : σ → Matrix m n ℝ)
theorem cj_cj (U : Matrix n o ℝ) (G) : cj T (cj U G) = cj (T * U) G := by simp only [cj, transpose_mul, Matrix.mul_assoc]
@[simp] theorem cj_one [DecidableEq n] : cj 1 G = G := by simp [cj]
@[simp] theorem cj_zero : cj T 0 = 0 := by simp [cj]
@[simp] theorem cj_add : cj T (F + G) = cj T F + cj T G := by simp only [cj, Matrix.mul_add, Matrix.add_mul]
@[simp] theorem cj_smul : cj T (c • G) = c • cj T G := by simp [cj]
theorem cj_sum {α} (s) (G : α → Sq n) : cj T (∑ i ∈ s, G i) = ∑ i ∈ s, cj T (G i) := by simp only [cj, Matrix.mul_sum, Matrix.sum_mul]
@[simp] theorem push_zero : push W 0 = 0 := by simp [push]
@[simp] theorem push_add : push W (F + G) = push W F + push W G := by simp [push, sum_add_distrib]
@[simp] theorem push_smul : push W (c • G) = c • push W G := by simp [push, smul_sum]
theorem trace_cj (F : Sq m) : (F * cj T G).trace = (cj Tᵀ F * G).trace := by
  rw [cj, ← Matrix.mul_assoc, trace_mul_comm]; /-> ⊢ (Tᵀ * (F * (T * G))).trace = (cj Tᵀ F * G).trace -/ simp only [cj, transpose_transpose, Matrix.mul_assoc]
theorem trace_push (F : Sq m) : (F * push W G).trace = (push (fun s => (W s)ᵀ) F * G).trace := by
  simp only [push, mul_sum, sum_mul, trace_sum, trace_cj]

@[gcongr] theorem cj_mono (h : F ≤ G) : cj T F ≤ cj T G := by
  simpa [le_iff, cj, Matrix.mul_sub, Matrix.sub_mul] using PosSemidef.mul_mul_conjTranspose_same h T
@[gcongr] theorem push_mono (h : F ≤ G) : push W F ≤ push W G := sum_le_sum fun _ _ => cj_mono _ h
theorem smul_le (a : 0 ≤ c) (h : F ≤ G) : c • F ≤ c • G := by rw [le_iff, ← smul_sub]; /-> ⊢ PosSemidef (c • (G - F)) -/ exact .smul h a
theorem cj_pos (h : 0 ≤ G) : 0 ≤ cj T G := cj_zero T ▸ cj_mono T h
theorem push_pos (h : 0 ≤ G) : 0 ≤ push W G := push_zero W ▸ push_mono W h
theorem smul_pos (a : 0 ≤ c) (h : 0 ≤ G) : 0 ≤ c • G := by simpa using smul_le a h
theorem smul_le' (a : c ≤ d) (h : 0 ≤ G) : c • G ≤ d • G := by simpa [sub_smul] using smul_pos (sub_nonneg.2 a) h
theorem gram_pos : 0 ≤ T * Tᵀ := pos_iff.2 (posSemidef_self_mul_conjTranspose T)
theorem diag_le [DecidableEq n] {u v : n → ℝ} (h : ∀ i, u i ≤ v i) : diagonal u ≤ diagonal v := by
  rw [le_iff, diagonal_sub]; /-> ⊢ (diagonal fun i => v i - u i).PosSemidef -/ exact .diagonal fun i => sub_nonneg.2 (h i)
theorem dg_pos [DecidableEq n] (w : n → ℝ) : 0 ≤ dg w := pos_iff.2 (.diagonal fun _ => sq_nonneg _)
theorem exists_root (h : 0 ≤ G) : ∃ T : Sq n, G = T * Tᵀ := by
  classical exact (Clo.psd_sqrt (pos_iff.1 h)).imp fun T a => by rw [show Tᵀ = T from a.1.1, a.2]

def nn (H G : Sq n) : ℝ := √(H * G).trace
theorem nn_nonneg (H G : Sq n) : 0 ≤ nn H G := Real.sqrt_nonneg _
theorem nn_comm : nn H G = nn G H := congrArg _ (trace_mul_comm ..)
theorem nn_cj (H) : nn H (cj T G) = nn (cj Tᵀ H) G := congrArg _ (trace_cj ..)
theorem nn_push (H) : nn H (push W G) = nn (push (fun s => (W s)ᵀ) H) G := congrArg _ (trace_push ..)
theorem nn_smul : nn H (c ^ 2 • G) = |c| * nn H G := by simp [nn, sq_nonneg, Real.sqrt_sq_eq_abs]
theorem trace_pos (h : 0 ≤ H) (k : 0 ≤ G) : 0 ≤ (H * G).trace := by classical exact Clo.trace_psd_mul (pos_iff.1 h) (pos_iff.1 k)
theorem nn_sq (h : 0 ≤ H) (k : 0 ≤ G) : nn H G ^ 2 = (H * G).trace := Real.sq_sqrt (trace_pos h k)
theorem nn_mono (h : 0 ≤ H) (k : F ≤ G) : nn H F ≤ nn H G :=
  Real.sqrt_le_sqrt (by simpa [mul_sub] using trace_pos h (sub_nonneg.2 k))
theorem nn_mono₂ {K} (h : 0 ≤ H) (f : 0 ≤ F) (a : H ≤ K) (b : F ≤ G) : nn H F ≤ nn K G := by
  grw [nn_mono h b, nn_comm, nn_mono (f.trans b) a, nn_comm]
theorem trace_gram (U : Matrix m o ℝ) : (U * Uᵀ * (T * Tᵀ)).trace = hs2 (Uᵀ * T) := by
  rw [hs2_gram, ip_eq_trace, transpose_mul, transpose_transpose]
theorem cj_gram (U : Matrix n o ℝ) : cj T (U * Uᵀ) = T * U * (T * U)ᵀ := by simp only [cj, transpose_mul, Matrix.mul_assoc]

theorem nn_tri {H : Sq m} (h : 0 ≤ H) (k : 0 ≤ G) (X : σ → Matrix m n ℝ) :
    nn H (push (fun s => W s + X s) G) ≤ nn H (push W G) + nn H (push X G) := by
  obtain ⟨U, rfl⟩ := exists_root h
  --> U : Sq m;  h : 0 ≤ U * Uᵀ
  --> ⊢ nn (U * Uᵀ) (push (fun s => W s + X s) G) ≤ nn (U * Uᵀ) (push W G) + nn (U * Uᵀ) (push X G)
  obtain ⟨T, rfl⟩ := exists_root k
  --> T : Sq n;  k : 0 ≤ T * Tᵀ
  --> ⊢ nn (U * Uᵀ) (push (fun s => W s + X s) (T * Tᵀ)) ≤ nn (U * Uᵀ) (push W (T * Tᵀ)) + nn (U * Uᵀ) (push X (T * Tᵀ))
  have e (W : σ → Matrix m n ℝ) : nn (U * Uᵀ) (push W (T * Tᵀ)) = hs (of fun s => flat (Uᵀ * (W s * T))) := by
    simp only [nn, push, mul_sum, trace_sum, cj_gram, trace_gram, hs, hs2, Fintype.sum_prod_type]; /-> ⊢ √(∑ i, ∑ i_1, ∑ j, (Uᵀ * (W i * T)) i_1 j ^ 2) = √(∑ x, ∑ x_1, ∑ y, of (fun s => flat (Uᵀ * (W s * T))) x (x_1, y) ^ 2) -/ rfl
  simp only [e, Matrix.add_mul, Matrix.mul_add]
  --> ⊢ hs (of fun s => flat (Uᵀ * (W s * T) + Uᵀ * (X s * T))) ≤ hs (of fun s => flat (Uᵀ * (W s * T))) + hs (of fun s => flat (Uᵀ * (X s * T)))
  exact le_trans (le_of_eq rfl) (hs_add_le (of _) (of _))

theorem nn_tri' {H : Sq m} (h : 0 ≤ H) (k : 0 ≤ G) (U) : nn H (cj (T + U) G) ≤ nn H (cj T G) + nn H (cj U G) := by
  simpa [push] using nn_tri (fun _ : Unit => T) h k fun _ => U
end basic

section iter
variable (W : σ → Sq n) {F G H : Sq n} (k : ℕ)
theorem iter_mono (h : F ≤ G) : (push W)^[k] F ≤ (push W)^[k] G := Monotone.iterate (fun _ _ => push_mono W) k h
theorem iter_pos (h : 0 ≤ G) : 0 ≤ (push W)^[k] G := Function.Iterate.rec _ h (fun _ => push_pos W) k
theorem iter_add : (push W)^[k] (F + G) = (push W)^[k] F + (push W)^[k] G := by induction k generalizing F G <;> simp [*]
theorem iter_smul : (push W)^[k] (c • G) = c • (push W)^[k] G := by induction k generalizing G <;> simp [*]
theorem nn_iter : nn H ((push W)^[k] G) = nn ((push fun s => (W s)ᵀ)^[k] H) G := by
  induction k generalizing G with
  --> ⊢ nn H ((push W)^[0] G) = nn ((push fun s => (W s)ᵀ)^[0] H) G
  | zero => rfl
  --> ih : ∀ {G : Sq n}, nn H ((push W)^[k] G) = nn ((push fun s => (W s)ᵀ)^[k] H) G
  --> ⊢ nn H ((push W)^[k + 1] G) = nn ((push fun s => (W s)ᵀ)^[k + 1] H) G
  | succ k ih => rw [Function.iterate_succ_apply, ih, nn_push, Function.iterate_succ_apply']

theorem iter_eq [DecidableEq n] : (push W)^[k] G = push (word W (n := k)) G := by
  induction k with
  --> ⊢ (push W)^[0] G = push (word W) G
  | zero => simp [push]
  --> ih : (push W)^[k] G = push (word W) G  ⊢ (push W)^[k + 1] G = push (word W) G
  | succ k ih => simp only [Function.iterate_succ_apply', ih]; /-> ⊢ push W (push (word W) G) = push (word W) G -/ simp only [push, sum_pi_succ, word_cons, cj_sum, cj_cj]

theorem telescope {A : σ → Sq m} {T : Matrix n m ℝ} {E} (e : ∀ s, W s * T = T * A s + E s) (h : 0 ≤ H) {Y} (y : 0 ≤ Y) :
    nn H ((push W)^[k] (cj T Y)) ≤ ∑ i ∈ range k, nn H ((push W)^[k - 1 - i] (push E ((push A)^[i] Y))) +
      nn H (cj T ((push A)^[k] Y)) := by
  induction k generalizing Y with
  --> ⊢ nn H ((push W)^[0] (cj T Y)) ≤ ∑ i ∈ range 0, nn H ((push W)^[0 - 1 - i] (push E ((push A)^[i] Y))) + nn H (cj T ((push A)^[0] Y))
  | zero => simp
  | succ k ih =>
    --> ih : ∀ {Y : Sq m}, 0 ≤ Y → nn H ((push W)^[k] (cj T Y)) ≤ ∑ i ∈ range k, nn H ((push W)^[k - 1 - i] (push E ((push A)^[i] Y))) + nn H (cj T ((push A)^[k] Y))
    --> ⊢ nn H ((push W)^[k + 1] (cj T Y)) ≤ ∑ i ∈ range (k + 1), nn H ((push W)^[k + 1 - 1 - i] (push E ((push A)^[i] Y))) + nn H (cj T ((push A)^[k + 1] Y))
    grw [sum_range_succ', add_right_comm]
    --> ⊢ nn H ((push W)^[k + 1] (cj T Y)) ≤ ∑ k_1 ∈ range k, nn H ((push W)^[k + 1 - 1 - (k_1 + 1)] (push E ((push A)^[k_1 + 1] Y))) + nn H (cj T ((push A)^[k + 1] Y)) + nn H ((push W)^[k + 1 - 1 - 0] (push E ((push A)^[0] Y)))
    simp only [Function.iterate_succ_apply, show ∀ i, k + 1 - 1 - (i + 1) = k - 1 - i by omega]
    --> ⊢ nn H ((push W)^[k] (push W (cj T Y))) ≤ ∑ x ∈ range k, nn H ((push W)^[k - 1 - x] (push E ((push A)^[x] (push A Y)))) + nn H (cj T ((push A)^[k] (push A Y))) + …
    grw [← ih (push_pos A y)]
    --> ⊢ … ≤ nn H ((push W)^[k] (cj T (push A Y))) + …
    simp only [nn_iter]
    --> ⊢ nn ((push fun s => (W s)ᵀ)^[k] H) (push W (cj T Y)) ≤ nn ((push fun s => (W s)ᵀ)^[k] H) (cj T (push A Y)) + nn ((push fun s => (W s)ᵀ)^[k + 1 - 1 - 0] H) (push E ((push A)^[0] Y))
    simpa [push, cj_cj, cj_sum, e] using nn_tri (T * A ·) (iter_pos (fun s => (W s)ᵀ) k h) y E
end iter

/-- `M` is a product of square roots of `F` and `G`, with a contraction between them. -/
def Cpl (F : Sq m) (M : Matrix m n ℝ) (G : Sq n) : Prop :=
  ∃ (X : Type) (_ : Fintype X) (T : Matrix m X ℝ) (U : Matrix n X ℝ), M = T * Uᵀ ∧ T * Tᵀ ≤ F ∧ U * Uᵀ ≤ G

namespace Cpl
variable {F F' : Sq m} {G G' : Sq n} {M M' : Matrix m n ℝ}
theorem zero : Cpl 0 (0 : Matrix m n ℝ) 0 := ⟨Unit, inferInstance, 0, 0, by simp⟩
theorem mono : Cpl F M G → F ≤ F' → G ≤ G' → Cpl F' M G'
  | ⟨_, _, T, U, e, a, b⟩, f, g => ⟨_, _, T, U, e, a.trans f, b.trans g⟩
theorem symm : Cpl F M G → Cpl G Mᵀ F | ⟨_, _, T, U, e, a, b⟩ => ⟨_, _, U, T, by simp [e], b, a⟩
theorem add : Cpl F M G → Cpl F' M' G' → Cpl (F + F') (M + M') (G + G')
  | ⟨_, _, T, U, e, a, b⟩, ⟨_, _, T', U', e', a', b'⟩ => ⟨_, inferInstance, fromCols T T', fromCols U U', by
    --> ⊢ M + M' = T.fromCols T' * (U.fromCols U')ᵀ ∧ T.fromCols T' * (T.fromCols T')ᵀ ≤ F + F' ∧ U.fromCols U' * (U.fromCols U')ᵀ ≤ G + G'
    simp only [transpose_fromCols, fromCols_mul_fromRows, e, e', add_le_add a a', add_le_add b b', and_self]⟩
theorem cj (P : Matrix l m ℝ) (Q : Matrix o n ℝ) : Cpl F M G → Cpl (cj P F) (P * M * Qᵀ) (cj Q G)
  | ⟨_, _, T, U, e, a, b⟩ => ⟨_, _, P * T, Q * U, by simp [e, Matrix.mul_assoc], cj_gram P T ▸ cj_mono P a, cj_gram Q U ▸ cj_mono Q b⟩
theorem smul (c d : ℝ) : Cpl F M G → Cpl (c ^ 2 • F) ((d * c) • M) (d ^ 2 • G) := fun h => by
  --> ⊢ Cpl (c ^ 2 • F) ((d * c) • M) (d ^ 2 • G)
  classical simpa [Side.cj, smul_smul, sq] using h.cj (c • 1 : Sq m) (d • 1 : Sq n)

theorem of_le [DecidableEq m] {u w : m → ℝ} (a : ∀ i, 1 ≤ (u i * w i) ^ 2) (h : Side.cj Mᵀ (dg u) ≤ G) : Cpl (dg w) M G := by
  have z (i) : u i ≠ 0 := fun e => by have := a i; /-> i : m;  e : u i = 0;  this : 1 ≤ (u i * w i) ^ 2  ⊢ False -/ norm_num [e] at this
  refine ⟨m, ‹_›, diagonal fun i => (u i)⁻¹, Mᵀ * diagonal u, by ext; simp [z], ?_, ?_⟩
  --> ⊢ (diagonal fun i => (u i)⁻¹) * (diagonal fun i => (u i)⁻¹)ᵀ ≤ dg w
  · simpa [dg] using diag_le (u := fun i => (u i)⁻¹ * (u i)⁻¹) (v := (w · ^ 2)) fun i => by
      --> i : m  ⊢ (u i)⁻¹ * (u i)⁻¹ ≤ w i ^ 2
      rw [← mul_inv, inv_le_iff_one_le_mul₀ (mul_self_pos.2 (z i))]; /-> ⊢ 1 ≤ w i ^ 2 * (u i * u i) -/ linarith [a i]
  --> ⊢ Mᵀ * diagonal u * (Mᵀ * diagonal u)ᵀ ≤ G
  · rw [← cj_gram]; /-> ⊢ Side.cj Mᵀ (diagonal u * (diagonal u)ᵀ) ≤ G -/ simpa [dg, sq] using h
end Cpl

def Bulk (i j : ℕ) (β : ℝ) : Prop := OpLe (of fun x y : Word i × Word j => bulk i j x.1 x.2 y.1 y.2) β

theorem cut_le {B : Sq σ} (h : OpLe B c) (F : σ → Matrix m n ℝ) (G : σ → Matrix n m ℝ) :
    |∑ x, ∑ y, B x y * (F x * G y).trace| ≤ c * (√(∑ x, hs2 (F x)) * √(∑ y, hs2 (G y))) := by
  convert abs_ip_le' (le_refl (hs (of fun x => flat (F x)))) (h.hs_mul_left (of fun y => flat (G y)ᵀ)) using 1
  --> ⊢ |∑ x, ∑ y, B x y * (F x * G y).trace| = |ip (of fun x => flat (F x)) (B * of fun y => flat (G y)ᵀ)|
  · congr 1; /-> ⊢ ∑ x, ∑ y, B x y * (F x * G y).trace = ip (of fun x => flat (F x)) (B * of fun y => flat (G y)ᵀ) -/ einsum [ip, trace, Matrix.diag]
  --> ⊢ c * (√(∑ x, hs2 (F x)) * √(∑ y, hs2 (G y))) = hs (of fun x => flat (F x)) * (c * hs (of fun y => flat (G y)ᵀ))
  · simp only [← hs2_transpose (G _), mul_left_comm c]; simp only [hs, hs2, Fintype.sum_prod_type]; /-> ⊢ √(∑ x, ∑ i, ∑ j, F x i j ^ 2) * (c * √(∑ x, ∑ i, ∑ j, (G x)ᵀ i j ^ 2)) = √(∑ x, ∑ x_1, ∑ y, of (fun x => flat (F x)) x (x_1, y) ^ 2) * (c * √(∑ x, ∑ x_1, ∑ y, of (fun y => flat (G y)ᵀ) x (x_1, y) ^ 2)) -/ rfl

variable [DecidableEq n] (W : Wall n)
def half (M F G : Sq n) (i j : ℕ) : ℝ := nn F ((push W)^[i] (cj M ((push W)^[j] G)))

theorem half_gram (M : Sq n) (U : Matrix n l ℝ) (T : Matrix n m ℝ) (i j) :
    half W M (U * Uᵀ) (T * Tᵀ) i j = √(∑ x : Word i × Word j, hs2 (Uᵀ * (word W x.1 * (M * (word W x.2 * T))))) := by
  simp only [half, nn, iter_eq]; /-> ⊢ √(U * Uᵀ * push (word W) (cj M (push (word W) (T * Tᵀ)))).trace = … -/ simp only [push, cj_sum, cj_gram, mul_sum, trace_sum, trace_gram, Fintype.sum_prod_type]

theorem half_mono {M F G F' G' : Sq n} (f : 0 ≤ F) (g : 0 ≤ G) (a : F ≤ F') (b : G ≤ G') {i j} : half W M F G i j ≤ half W M F' G' i j :=
  nn_mono₂ f (iter_pos _ _ (cj_pos _ (iter_pos _ _ g))) a (iter_mono _ _ (cj_mono _ (iter_mono _ _ b)))

theorem ring_le {i j} (h : Bulk i j c) {M M' F F' G G' : Sq n} (N N') : Cpl G M F → Cpl G' M' F' →
    |Z4 W W W W M N M' N' i j| ≤ c * (half W N F G' i j * half W N' F' G i j) := by
  rintro ⟨_, _, T, U, rfl, a, b⟩ ⟨_, _, T', U', rfl, a', b'⟩
  --> w✝² : Fintype w✝³;  T U : Matrix n w✝³ ℝ;  a : T * Tᵀ ≤ G;  b : U * Uᵀ ≤ F;  w✝ : Fintype w✝¹
  --> T' U' : Matrix n w✝¹ ℝ;  a' : T' * T'ᵀ ≤ G';  b' : U' * U'ᵀ ≤ F'
  --> ⊢ |Z4 W W W W (T * Uᵀ) N (T' * U'ᵀ) N' i j| ≤ c * (half W N F G' i j * half W N' F' G i j)
  refine le_trans ?_ (mul_le_mul_of_nonneg_left (mul_le_mul (half_mono W (gram_pos _) (gram_pos _) b a')
    (half_mono W (gram_pos _) (gram_pos _) b' a) (nn_nonneg ..) (nn_nonneg ..)) h.1)
  --> ⊢ … ≤ c * (half W N (U * Uᵀ) (T' * T'ᵀ) i j * half W N' (U' * U'ᵀ) (T * Tᵀ) i j)
  rw [half_gram, half_gram]
  --> ⊢ … ≤ c * (√(∑ x, hs2 (Uᵀ * (word W x.1 * (N * (word W x.2 * T'))))) * √(∑ x, hs2 (U'ᵀ * (word W x.1 * (N' * (word W x.2 * T))))))
  refine le_of_eq_of_le (congrArg _ ?_) (cut_le h _ _)
  --> ⊢ … = ∑ x, ∑ y, of (fun x y => bulk i j x.1 x.2 y.1 y.2) x y * (Uᵀ * … * (U'ᵀ * (word W y.1 * (N' * (word W y.2 * T))))).trace
  simp only [Z4, ev, Fintype.sum_prod_type, Matrix.mul_assoc, trace_mul_comm T, of_apply]

end
end Side
end

section -- Small.Steps
/-! `steps% "spec" X Y ..` is the term that `steps` in py/small/nets.py gives to the engine. -/
namespace Small
open Lean

inductive Legs | leg (c : Char) | nil | pair (a b : Legs)

namespace Legs
def mk : List Legs → Legs | [] => nil | [a] => a | a :: s => pair a (mk s)
def parse (s : List Char) : Legs := mk (s.foldr (init := [[]]) fun
  | ')', z => [] :: z
  | '(', a :: b :: z => (mk a :: b) :: z
  | c, z => (leg c :: z.head!) :: z.tail).head!
def type : Legs → MacroM Term | leg _ => `((_ : Type)) | nil => `(Unit) | pair a b => do `($(← a.type) × $(← b.type))
def projs (x : Term) : Legs → MacroM (List (Char × Term))
  | leg c => pure [(c, x)] | nil => pure [] | pair a b => return (← a.projs (← `($x.1))) ++ (← b.projs (← `($x.2)))
def tuple (d : List (Char × Term)) : Legs → MacroM Term
  | leg c => pure (d.lookup c).get! | nil => `(()) | pair a b => do `(($(← a.tuple d), $(← b.tuple d)))
def map (p q : Legs) : MacroM Term := do `(fun i : $(← p.type) => $(← q.tuple (← p.projs (← `(i)))))

abbrev start (n : Type) [DecidableEq n] : Matrix n n ℝ := 1

def run (P : Term) : List (List Char) → List Term → MacroM Term
  | p :: t :: q :: s, X :: Xs => do
    let (k, r, o) := (parse (p.filter (· ∈ t)), parse (p.filter (· ∉ '(' :: ')' :: t)), parse (q.filter (· ∈ t)))
    let d := (← o.projs (← `(i))) ++ (← k.projs (← `(j)))
    run (← `(Eng.act (Matrix.of fun (i : $(← o.type)) (j : $(← k.type)) => $X $(t.toArray.filterMap (d.lookup ·))*)
      $(← map (parse q) (pair o r)) $(← map (pair k r) (parse p)) $P)) (q :: s) Xs
  | _, _ => pure P
end Legs

syntax "steps% " str (colGt term:max)* (" from " term:max)? : term
macro_rules | `(steps% $s $Xs* $[from $P]?) => do
  let s := (s.getString.splitOn " ").map String.toList
  Legs.run (P.getD (← `(Legs.start $(← (Legs.parse s.head!).type)))) s Xs.toList

end Small
end

section -- Small.Layer
/-! The layers of py/small/nets.py and run.py, for arbitrary arrays. Fields have the names of the Python attributes. -/
namespace Small
open TN Matrix Finset
open scoped Kronecker
noncomputable section
set_option maxHeartbeats 200000
fintypes H H' a b c d e f g u o m p x y a' b' c'
variable [Chg H] [Chg H'] {n : ℕ}

structure Nets (n) (P : Matrix H H ℝ) (B : Ten H d H u) (U : End H a b) where
  flip : Flip P
  E : Val (duo (cnt H n) (sqr B B))
  vv : Val (duo U (ten (cnt H n) U))
  uv : Val (duo (act P U) (ten (cnt H n) U))
  uEv : Val (duo (act P U) (ten (cnt H n) (app B U)))
  vEu : Val (duo U (app B (act P U)))

def Nets.mul {P P'} {B : Ten H d H u} {U : End H a b} {B' : Ten H' u H' a'} {U' : End H' b b'} (s : Nets 4 P B U) (t : Nets n P' B' U') :
    Nets n (P ⊗ₖ P') (vcat B B') (cat U U') := ⟨s.1.kron t.1, s.2.mul t.2, s.3.mul t.3, s.4.mul t.4, s.5.mul t.5, s.6.mul t.6⟩

abbrev Eye (H : Type) [DecidableEq H] := Val fun i j : H => if i = j then (1 : ℝ) else 0
def m4 (X : x → m → y → u → ℝ) : Matrix (x × m × y) u ℝ := of fun i j => X i.1 i.2.1 i.2.2 j
def m5 (W : g → o → m → p → f → ℝ) : Matrix g ((o × m × p) × f) ℝ := of fun i j => m4 (W i) j.1 j.2

open Lean.Parser.Tactic in
macro "layer" "[" ts:simpLemma,* "]" : tactic => `(tactic| net [Eng.act, Eng.blocks, Val.eq, cnt, m4, m5, $ts,*])
macro "val% " t:term : term => `(Val.mk $t (by layer []))

structure Letter (H) [Chg H] [Fintype H] [DecidableEq H] (n) (P : H → H → ℝ) where
  C : Val fun Q l (R : Fin n) => if ((Q : Fin 4).1 : ZMod 4) = cg (l : H) + R.1 then (1 : ℝ) else 0
  I : Eye H
  vv : Val fun l Q r R => C.1 Q r R * I.1 r l
  uv : Val fun l Q r R => C.1 Q r R * P r l
  z : ZMod 4
  orth : ∀ i j, ∑ k, P k i * P k j = I.1 i j ∧ (P i j = 0 ∨ cg i + cg j = z)

variable {P : H → H → ℝ} (s : Letter H n P) (U : a → H → b → ℝ) (V : c → H → e → ℝ)

def Val.two : Val (duo (stk U) (stk V)) := val% steps% "be cle blc alb ac" V U
def Letter.three : Val (duo (stk U) (ten (cnt H n) (stk V))) := val% steps% "bPe cre bPrc lQrP bQlc alb aQc" V s.vv.1 U

def Letter.nets {B : Ten H d H u} (E : Val (duo (cnt H n) (sqr B B))) (uEv : Val (duo (act (of P) (stk U)) (ten (cnt H n) (app B (stk U)))))
    (vEu : Val (duo (stk U) (app B (act (of P) (stk U))))) : Nets n (of P) B (stk U) :=
  ⟨⟨.of_gram zero_le_one (by rw [show (of P)ᵀ * of P = 1 from ext fun i j => (s.orth i j).1.trans (congrFun₂ s.I.2 i j), one_pow]; exact .one),
    s.z, fun i j => (s.orth i j).2⟩, E, s.three U U,
    (val% steps% "bPe cre bPrc lQrP bQlc alb aQc" U s.uv.1 U), uEv, vEu⟩

theorem same {A B : Matrix a b ℝ} (h : hs2 (A - B) = 0) (F : Matrix a b ℝ → ℝ) {x y} (a : x = F A) (b : F B = y) : x = y := by
  rw [a, ← b, sub_eq_zero.1 (hs_eq_zero.1 (Real.sqrt_eq_zero_of_nonpos h.le))]

structure Mid (s : Letter H 4 P) (G : H → H → ℝ) (K : Ten H d H u) where
  Kc : H → Fin 4 → d → H → Fin 4 → u → ℝ
  c : hs2 ((steps% "bPu rb rPu lQdrPu lQd la aQd" G Kc G) - steps% "rPu ldru lPd aQlP aQd" K s.uv.1) = 0
  E : Val (duo (cnt H 4) (sqr K K))

def Letter.ring (s : Letter H 4 P) (K : Ten H d H u) (S : a → H → H → ℝ) (M : a → d → u → ℝ) (A : d → e → ℝ) (Qc : Fin 4 → e → Fin 4 → u → ℝ) (σ : e → a)
    (h : hs2 ((steps% "u sdu sd" M) - steps% "u ldru ldr slr sd" K S) = 0)
    (k : hs2 ((steps% "Qelr de Qldr" A from ((1 : Matrix (Fin 4) (Fin 4) ℝ) ⊗ₖ Eng.blocks (fun e => of fun (i : H × H) (_ : Unit) => S (σ e) i.1 i.2) *
      (steps% "Pu QePu Qe()" Qc : Matrix (Fin 4 × e × Unit) (Fin 4 × u) ℝ))) - steps% "Pu ldru Pldr aQlP Qadr" K s.vv.1) = 0) : Val (duo (cnt H 4) (sqr K K)) :=
  ⟨steps% "Qec de Qcd" A from ((1 : Matrix (Fin 4) (Fin 4) ℝ) ⊗ₖ Eng.blocks (fun e => of (M (σ e))) *
      (steps% "Puv QePv Qeu" Qc : Matrix (Fin 4 × e × u) (Fin 4 × u × u) ℝ)), by
    --> ⊢ Eng.act (of fun i j => A i j) (fun i => (i.2.2, i.1, i.2.1)) (fun i => (i.2.1, i.1, i.2.2)) (kroneckerMap (fun x1 x2 => x1 * x2) 1 (Eng.blocks fun e => of (M (σ e))) * Eng.act (of fun i j => Qc i.1 i.2 j.1 j.2) (fun i => ((i.1, i.2.1), i.2.2)) (fun i => (i.1.1, i.2, i.1.2)) (Legs.start (Fin 4 × u × u))) = duo (cnt H 4) (sqr K K)
    replace h (s d u) : M s d u = ∑ l, ∑ r, S s l r * K l d r u := by apply same h (· (s, d) u) <;> layer []
    ext i j; /-> i : Fin 4 × d × d;  j : Fin 4 × u × u  ⊢ Eng.act (of fun i j => A i j) (fun i => (i.2.2, i.1, i.2.1)) (fun i => (i.2.1, i.1, i.2.2)) … i j = duo (cnt H 4) (sqr K K) i j -/ apply same k fun X => ∑ l, ∑ r, K l i.2.1 r j.2.1 * X (i.1, l, i.2.2, r) (j.1, j.2.2) <;> layer [h]⟩

def Mid.nets {s : Letter H 4 P} {A} {K : Ten H d H u} (r : Mid s A K) (G : Val fun a l b => ∑ r, A l r * U a r b)
    (M : Val fun a l b => ∑ r, P l r * U a r b) : Nets 4 (of P) K (stk U) :=
  s.nets U r.E ⟨steps% "bPue cre bPurc lQdrPu bQdlc alb aQdc" G.1 r.Kc G.1, by
    ext i j; /-> i : a × Fin 4 × d × a;  j : b × Fin 4 × u × b  ⊢ (long) -/ apply same r.c fun X => ∑ l, ∑ r, U i.1 l j.1 * U i.2.2.2 r j.2.2.2 * X (l, i.2.1, i.2.2.1) (r, j.2.1, j.2.2.1) <;> layer []⟩
    (val% steps% "bue cre burc ldru bdlc alb adc" M.1 K U)

structure Cap (L : H → o → x → ℝ) (R : H → p → y → ℝ) where
  Lc : Val fun l Q o P x => ∑ r, s.uv.1 l Q r P * L r o x
  PR : Val fun w p y => ∑ r, P r w * R r p y
  LL : Val fun Q o O P x X => ∑ w, s.C.1 Q w P * L w o x * L w O X
  RR : Val fun p q y Y => ∑ w, R w p y * R w q Y
  G : Val fun c p y e => ∑ w, U c w e * R w p y
  M : Val fun c p y e => ∑ w, U c w e * PR.1 w p y
  Gc : Val fun a Q o P x b => ∑ w, U a w b * Lc.1 w Q o P x
  UL : Val fun a o x b => ∑ w, U a w b * L w o x

variable {s U} {L : H → o → x → ℝ} {R : H → p → y → ℝ} (t : Cap s U L R) (X : x → m → y → u → ℝ)

def Cap.bottom : Nets n (of P) (capT L (m4 X) R) (stk U) := s.nets U
  (val% steps% "Puv XMYv PuXMY xmyu P(xmy)XMY pqyY P(xmp)XMq QoOPxX Q(omp)OMq" X X t.RR.1 t.LL.1)
  (val% steps% "bPue xmyu bP(xmy)e cpye bP(xmp)c aQoPxb aQ(omp)c" X t.G.1 t.Gc.1)
  (val% steps% "bue xmyu b(xmy)e cpye b(xmp)c aoxb a(omp)c" X t.M.1 t.UL.1)

def Cap.top : Nets n (of P) (flipV (capT L (m4 X) R)) (stk U) := s.nets U
  (val% steps% "P(omp)OMq pqyY P(omy)OMY QoOPxX Q(xmy)XMY XMYv Q(xmy)v xmyu Quv" t.RR.1 t.LL.1 X X)
  (val% steps% "bP(omp)e cpye bP(omy)c aQoPxb aQ(xmy)c xmyd aQdc" t.G.1 t.Gc.1 X)
  (val% steps% "b(omp)e cpye b(omy)c aoxb a(xmy)c xmyd adc" t.M.1 t.UL.1 X)

def Val.twist (w) (cos : Val fun o m p O M q : Fin 6 => cosw (w * cg (o, m, p)) (w * cg (O, M, q))) : Val (twist Three w) :=
  let Z := submatrix (1 : Matrix (Fin 4 × Three × Three) _ ℝ) (fun i : _ × _ × _ × _ × _ => (i.1, (i.2.1, i.2.2.1, i.2.2.2.1), i.2.2.2.2)) id
  ⟨Zᵀ * ((1 : Matrix (Fin 4) (Fin 4) ℝ) ⊗ₖ diagonal (fun i : Fin 6 × Fin 6 × Fin 6 × Three => cos.1 i.1 i.2.1 i.2.2.1 i.2.2.2.1 i.2.2.2.2.1 i.2.2.2.2.2) * Z), by
    --> ⊢ Zᵀ * (kroneckerMap (fun x1 x2 => x1 * x2) 1 (diagonal fun i => cos.v i.1 i.2.1 i.2.2.1 i.2.2.2.1 i.2.2.2.2.1 i.2.2.2.2.2) * Z) = Small.twist Three w
    rw [← diagonal_one, diagonal_kronecker_diagonal, ← mul_one (Small.twist _ w), Small.twist]; /-> ⊢ Zᵀ * ((diagonal fun mn => 1 * cos.v mn.2.1 mn.2.2.1 mn.2.2.2.1 mn.2.2.2.2.1 mn.2.2.2.2.2.1 mn.2.2.2.2.2.2) * Z) = (diagonal fun i => cosw (w * cg i.2.1) (w * cg i.2.2)) * 1 -/ layer [Z, ↓diagonal_mul]⟩

theorem norm_twist [Chg d] {w D} {A : Matrix (Fin 4 × d × d) a ℝ} {Q : Matrix a b ℝ} {T T' O K} (e : D = twist d w) (t : hs2 (A * Q) = T)
    (o : hs2 (Qᵀ * Q - 1) ≤ O) (k : hs2 (A * (1 - Q * Qᵀ)) ≤ K) (h : ((A * Q)ᵀ * (D * (A * Q))).trace = T') :
    ip A (twist d w * A) ≤ T' + √O * T + K := by
  grw [norm_ip opLe_twist t o k, ← h, e, ← ip_transpose, ip_eq_trace]; /-> ⊢ ((A * Q)ᵀ * (twist d w * (A * Q))ᵀᵀ).trace + √O * T + K ≤ ((A * Q)ᵀ * (twist d w * (A * Q))).trace + √O * T + K -/ rfl

theorem Eye.size (I : Eye g) {V : End H g g} {A T} (e : A = duo V V)
    (h : let I := of fun (i : g × g) (_ : Unit) => I.1 i.1 i.2; (Iᵀ * (A * I)).trace = T) : hs2 (wide V) = T := by subst e h; /-> ⊢ hs2 (wide V) = ((of fun i x => I.v i.1 i.2)ᵀ * (duo V V * of fun i x => I.v i.1 i.2)).trace -/ layer []

def Val.turn {X : End H a b} {Y} (x : Val (tall X)) (h : X = tr Y := by net []) : Val (tall (tr Y))ᵀ := ⟨x.1ᵀ, by rw [x.2, h]⟩

end
end Small
end

section -- Edge.Bulk
/-! The operator norm of a block, from two sides to the other two. -/
namespace Edge
open TN Small Finset
open Matrix hiding gram J
open scoped Kronecker
noncomputable section
set_option maxHeartbeats 200000
set_option synthInstance.maxSize 2000
fintypes H L ι α β
variable {i j m n n' : ℕ} {x y : ℝ}
open FL (Word b line block)

def Bk (m n : ℕ) (x : ℝ) : Prop := OpLe (bk (block b m n)) x

/-- `M` is the block, relabelled. -/
def Blk (M : Sq (H × α)) (e : H ≃ Word n) (f : α ≃ Word m) : Prop := ∀ l d r u, block b m n (e l) (f d) (e r) (f u) = M (l, d) (r, u)

def both (M : Sq α) (e : β ≃ α) := (M.submatrix e id).submatrix id e

namespace Blk
variable {M : Sq (H × α)} {N : Sq (L × α)} {e : H ≃ Word n} {f : α ≃ Word m} {e' : L ≃ Word n'}
theorem one : Blk (bk b) (.symm (.funUnique (Fin 1) _)) (.symm (.funUnique (Fin 1) _)) := fun _ _ _ _ => (FL.line_one ..).trans (FL.line_one ..)
theorem rot (h : Blk M e f) : Blk (both M (.prodComm ..)) f e := fun _ _ _ _ => (FL.block_swap ..).trans (h ..)

theorem step (h : Blk M e f) (k : Blk N e' f) :
    Blk (both ((1 : Sq L) ⊗ₖ M) swap * both ((1 : Sq H) ⊗ₖ N) (.prodAssoc ..)) ((e.prodCongr e').trans (Fin.appendEquiv ..)) f :=
  fun _ _ _ _ => (FL.block_vappend ..).trans (by net [← f.sum_comp, both, Prod.map, Equiv.prodCongr_apply, h _ _ _ _, k _ _ _ _, swap, Equiv.prodAssoc, Equiv.coe_fn_mk])

theorem iff (h : Blk M e f) : Bk m n x ↔ OpLe M x := by
  obtain rfl : (bk (block b m n)).submatrix (e.prodCongr f) (e.prodCongr f) = M := ext fun _ _ => h ..
  --> ⊢ Bk m n x ↔ OpLe ((bk (block b m n)).submatrix ⇑(e.prodCongr f) ⇑(e.prodCongr f)) x
  generalize e.prodCongr f = e
  --> h : Blk ((bk (block b m n)).submatrix ⇑(e✝.prodCongr f) ⇑(e✝.prodCongr f)) e✝ f
  --> e : H × α ≃ Word n × Word m  ⊢ Bk m n x ↔ OpLe ((bk (block b m n)).submatrix ⇑e ⇑e) x
  exact ⟨(OpLe.submatrix · e e), fun k => by simpa [Bk] using k.submatrix e.symm e.symm⟩
end Blk

namespace Bk
theorem swap (h : Bk m n x) : Bk n m x := (Blk.iff (e := .refl _) (f := .refl _) (by exact fun _ _ _ _ => FL.block_swap ..)).2 (bk_rot h)

theorem add (h : Bk m n x) (k : Bk m n' y) : Bk m (n + n') (x * y) :=
  (Blk.iff (e := Fin.appendEquiv ..) (f := .refl _) (by exact fun _ _ _ _ => FL.block_vappend ..)).2 (bk_vcat h k)

theorem pow (h : Bk m 1 x) : ∀ n, Bk m n (x ^ n)
  | 0 => OpLe.one.submatrix (.uniqueProd ..) (.uniqueProd ..)
  | n + 1 => (pow h n).add h

theorem pil_eq : pil m n = hs2 (bk (block b m n)) := by rw [pil, psi, ← chan_hpow]; /-> ⊢ tot (chan (hpow (rot (line b m)) n)) = hs2 (bk (block b m n)) -/ net [tot, one, bk, block, FL.line_eq]

theorem of_pil (h : pil m n ≤ x) : Bk m n √x := .of_hs <| hs_of <| h.trans_eq' pil_eq

theorem pil (h : Bk m n x) : pil m n ≤ (x * √(6 ^ (n + m))) ^ 2 := by
  have k := h.hs_mul_left (1 : Sq _)
  --> k : hs (bk (block b m n) * 1) ≤ x * hs 1
  rw [Matrix.mul_one, show hs (1 : Sq (Word n × Word m)) = √(6 ^ (n + m)) by simp [hs, hs2, one_apply, pow_add]] at k
  --> k : hs (bk (block b m n)) ≤ x * √(6 ^ (n + m))
  grw [← k, hs_sq, pil_eq]

theorem seed (h : Bk i j x) (k : Bk m n y) : Bk m n (if m = i ∧ n = j then x else y) := iteInduction (fun e => e.1 ▸ e.2 ▸ h) fun _ => k

theorem ite {p} [Decidable p] (c) (h : p → Bk m n x) (k : Bk m n y) : Bk m n (if p then if m * n < c then min x y else x else y) :=
  iteInduction (fun a => iteInduction (fun _ => min_rec' _ (h a) k) fun _ => h a) fun _ => k

/-- Dividing by a wide ball shortens the mantissa. -/
theorem blur (y : ℝ) (h : Bk m n x) : Bk m n (x / (y + 1 / 3 - y + 2 / 3)) := by norm_num [h]

theorem table {x β : ℕ → ℕ → ℝ} (h : ∀ m n, Bk m n (x m n)) (e : ∀ m n, β m n = let y := min (x m n) (x n m)
      let c w := min (if w + 1 < m then β (w + 1) n * β (m - (w + 1)) n else y) (if w + 1 < n then β m (w + 1) * β m (n - (w + 1)) else y)
      min (min y (c 0)) (min (min (c 1) (c 2)) (min (c 3) (c 4)))) (m n) : Bk m n (β m n) := by
  have k {x y} := min_rec' (a := x) (b := y) (Bk m n)
  --> k : ∀ {x y : ℝ}, Bk m n x → Bk m n y → Bk m n (min x y)
  have a := k (h m n) (h n m).swap
  --> a : Bk m n (min (x m n) (x n m))
  rw [e]; extract_lets y c
  --> y : ℝ;  c : ℕ → ℝ  ⊢ Bk m n (min (min y (c 0)) (min (min (c 1) (c 2)) (min (c 3) (c 4))))
  suffices h : ∀ w, Bk m n (c w) from k (k a (h _)) (k (k (h _) (h _)) (k (h _) (h _)))
  --> ⊢ ∀ (w : ℕ), Bk m n (c w)
  refine fun w => k (iteInduction (fun b => ?_) fun _ => a) (iteInduction (fun b => ?_) fun _ => a) <;> nth_rw 1 [← Nat.add_sub_of_le b.le]
  --> w : ℕ;  b : w + 1 < m  ⊢ Bk (w + 1 + (m - (w + 1))) n (β (w + 1) n * β (m - (w + 1)) n)
  exacts [((table h e ..).swap.add (table h e ..).swap).swap, (table h e ..).add (table h e ..)]
termination_by m + n

theorem bulk (h : Bk m n x) : Side.Bulk m n x :=
  let e (n) := Function.Involutive.toPerm _ (@FL.mir_mir n)
  (OpLe.transpose h).submatrix ((Equiv.prodComm ..).trans ((e n).prodCongr (.refl _))) ((Equiv.prodComm ..).trans ((each pJ n).prodCongr ((e m).trans (each pJ m))))
end Bk

end
end Edge
end

section -- Small.Res
/-! The residual (py/small/res.py). A stack is cut at its middle bond, and both halves are read from their end to the cut. -/
namespace Small
open TN Matrix Finset
open scoped Kronecker
noncomputable section
set_option maxHeartbeats 400000
fintypes H H' L L' S a b c d e f g k m o p r u x y a' b' g' k' o'
variable {n : ℕ} {T ZT D F O α β γ δ η μ l l' s t : ℝ}

def idk (L : Type) [DecidableEq L] (A : Matrix a b ℝ) : Matrix (L × a) (L × b) ℝ := (1 : Matrix L L ℝ) ⊗ₖ A
theorem idk_mul (A : Matrix a b ℝ) (B : Matrix b c ℝ) : idk L (A * B) = idk L A * idk L B := by net [idk]
theorem idk_T (A : Matrix a b ℝ) : idk L Aᵀ = (idk L A)ᵀ := by rw [idk, ← transpose_one]; /-> ⊢ kroneckerMap (fun x1 x2 => x1 * x2) 1ᵀ Aᵀ = (idk L A)ᵀ -/ rfl
theorem idk_le {A : Matrix a b ℝ} (h : OpLe A l) : OpLe (idk L A) l := one_mul l ▸ OpLe.one.kron h

theorem gram_near {W : Matrix g o ℝ} (h : OpLe W 1) (M : Matrix H o ℝ) {V F : Matrix H g ℝ} {w : Matrix g g ℝ} (v : OpLe V α) (e : F = M * Wᵀ - V * wᵀ) :
    hs (M * Mᵀ - V * wᵀ * (V * wᵀ)ᵀ) ≤ hs2 M - hs2 (M * Wᵀ) + hs2 F + 2 * α * hs (F * w) := by
  obtain ⟨S, ⟨s : Sᵀ = S, -⟩, k⟩ := Clo.psd_sqrt (U := 1 - Wᵀ * W) (.of_dotProduct_mulVec_nonneg (by simp [IsHermitian]) fun z => by
    --> z : o → ℝ  ⊢ 0 ≤ star z ⬝ᵥ (1 - Wᵀ * W) *ᵥ z
    rw [star_trivial, sub_mulVec, dotProduct_sub, Clo.gram_dot, one_mulVec, dot_self_eq, dot_self_eq]; /-> ⊢ 0 ≤ ∑ i, z i ^ 2 - ∑ i, (W *ᵥ z) i ^ 2 -/ linr [h.2 z])
  --> S : Matrix o o ℝ;  k : S * S = 1 - Wᵀ * W;  s : Sᵀ = S
  replace k : M * S * (M * S)ᵀ = M * Mᵀ - M * Wᵀ * (M * Wᵀ)ᵀ := by simp [s, Matrix.mul_assoc, ← Matrix.mul_assoc S, k, Matrix.sub_mul, Matrix.mul_sub]
  have t := congrArg Matrix.trace k
  --> t : (M * S * (M * S)ᵀ).trace = (M * Mᵀ - M * Wᵀ * (M * Wᵀ)ᵀ).trace
  simp only [trace_sub, ← hs2_eq_trace] at t
  --> t : hs2 (M * S) = hs2 M - hs2 (M * Wᵀ)
  grw [show M * Mᵀ - _ = M * S * (M * S)ᵀ + F * Fᵀ + F * w * Vᵀ + V * (F * w)ᵀ by
    rw [k, e]; simp [Matrix.mul_assoc, Matrix.sub_mul, Matrix.mul_sub]; abel, hs_add_le, hs_add_le, hs_add_le, v.hs_mul_left, v.transpose.hs_mul_right,
    hs_mul_le (M * S), hs_mul_le F Fᵀ]
  --> ⊢ hs (M * S) * hs (M * S)ᵀ + hs F * hs Fᵀ + α * hs (F * w) + α * hs (F * w)ᵀ ≤ …
  simp only [hs_transpose]; /-> ⊢ hs (M * S) * hs (M * S) + hs F * hs F + α * hs (F * w) + α * hs (F * w) ≤ … -/ linr [t, hs_sq F, hs_sq (M * S)]

theorem gram_split {W : Matrix g o ℝ} {W' : Matrix g' o' ℝ} {w : Matrix g g ℝ} {w' : Matrix g' g' ℝ} {M N : Matrix o o' ℝ} {Z} (a : OpLe W 1) (b : OpLe W' 1)
    (hT : hs2 M - 2 * ip (W * M * W'ᵀ - Z) Z + t * hs2 (w * (W * M * W'ᵀ - Z) * w'ᵀ) = T) (hD : hs2 N ≤ D) (hF : hs2 (w * (W * N * W'ᵀ) * w'ᵀ) ≤ F)
    (a0 : 0 ≤ α) (e0 : 0 < η) (t0 : 0 < t) :
    hs2 (M + N) - hs2 (W * (M + N) * W'ᵀ) + hs2 (W * (M + N) * W'ᵀ - Z) + 2 * α * hs (w * (W * (M + N) * W'ᵀ - Z) * w'ᵀ) ≤
      (1 + η) * (T - hs2 Z) + α ^ 2 / ((1 + η) * t) + (D + D / η) + 2 * α * √F := by
  have k := pow_le_pow_left₀ (hs_nonneg _) (a.hs_mul_mul b.transpose (η • M - N)) 2
  --> k : hs (W * (η • M - N) * W'ᵀ) ^ 2 ≤ (1 * 1 * hs (η • M - N)) ^ 2
  simp only [one_mul, hs_sq, Matrix.mul_sub, Matrix.sub_mul, Matrix.mul_smul, Matrix.smul_mul] at k
  --> k : hs2 (η • (W * M * W'ᵀ) - W * N * W'ᵀ) ≤ hs2 (η • M - N)
  grw [Matrix.mul_add, Matrix.add_mul, add_sub_right_comm, Matrix.mul_add, Matrix.add_mul, hs_add_le, hs_of hF, ← hD, ← hT, ← hs_sq (w * _ * _)]
  --> ⊢ hs2 (M + N) - hs2 (W * M * W'ᵀ + W * N * W'ᵀ) + hs2 (W * M * W'ᵀ - Z + W * N * W'ᵀ) + 2 * α * (hs (w * (W * M * W'ᵀ - Z) * w'ᵀ) + √F) ≤ (1 + η) * (hs2 M - 2 * ip (W * M * W'ᵀ - Z) Z + t * hs (w * (W * M * W'ᵀ - Z) * w'ᵀ) ^ 2 - hs2 Z) + α ^ 2 / ((1 + η) * t) + (hs2 N + hs2 N / η) + 2 * α * √F
  generalize W * M * W'ᵀ = A, W * N * W'ᵀ = B at k ⊢
  --> A B : Matrix g g' ℝ;  k : hs2 (η • A - B) ≤ hs2 (η • M - N)
  --> ⊢ hs2 (M + N) - hs2 (A + B) + hs2 (A - Z + B) + 2 * α * (hs (w * (A - Z) * w'ᵀ) + √F) ≤ (1 + η) * (hs2 M - 2 * ip (A - Z) Z + t * hs (w * (A - Z) * w'ᵀ) ^ 2 - hs2 Z) + α ^ 2 / ((1 + η) * t) + (hs2 N + hs2 N / η) + 2 * α * √F
  generalize hs (w * (A - Z) * w'ᵀ) = z
  --> z : ℝ
  --> ⊢ … + 2 * α * (z + √F) ≤ (1 + η) * (hs2 M - 2 * ip (A - Z) Z + t * z ^ 2 - hs2 Z) + α ^ 2 / ((1 + η) * t) + (hs2 N + hs2 N / η) + 2 * α * √F
  have i := hs2_nonneg (η • (A - Z) - B)
  --> i : 0 ≤ hs2 (η • (A - Z) - B)
  have j : 2 * α * z - (1 + η) * t * z ^ 2 ≤ α ^ 2 / ((1 + η) * t) := (le_div_iff₀ (by positivity)).2 (by linr [sq_nonneg (α - (1 + η) * t * z)])
  simp only [hs2_add, hs2_sub, hs2_smul, ip_smul_left, ip_sub_left, ip_self] at i k ⊢
  --> i : 0 ≤ η ^ 2 * (hs2 A - 2 * ip A Z + hs2 Z) - 2 * (η * (ip A B - ip Z B)) + hs2 B
  --> k : η ^ 2 * hs2 A - 2 * (η * ip A B) + hs2 B ≤ η ^ 2 * hs2 M - 2 * (η * ip M N) + hs2 N
  --> ⊢ hs2 M + 2 * ip M N + hs2 N - (hs2 A + 2 * ip A B + hs2 B) + (hs2 A - 2 * ip A Z + hs2 Z + 2 * (ip A B - ip Z B) + hs2 B) + 2 * α * (z + √F) ≤ (1 + η) * (hs2 M - 2 * (ip A Z - hs2 Z) + t * z ^ 2 - hs2 Z) + α ^ 2 / ((1 + η) * t) + (hs2 N + hs2 N / η) + 2 * α * √F
  linr [j, show 2 * (ip M N - ip Z B) - η * (hs2 M - 2 * ip A Z + hs2 Z) ≤ hs2 N / η from (le_div_iff₀ e0).2 (by linr [i, k])]

def cut (σ : (L × H) × L' × H' ≃ S) (M : End S a b) : Matrix (L × H × a) (L' × H' × b) ℝ := of fun i j => M (σ ((i.1, i.2.1), j.1, j.2.1)) i.2.2 j.2.2

theorem hs2_cut (σ : (L × H) × L' × H' ≃ S) (M : End S a b) : hs2 (wide M) = hs2 (cut σ M) := by rw [hs2, ← σ.sum_comp]; /-> ⊢ ∑ i, ∑ j, wide M (σ i) j ^ 2 = hs2 (cut σ M) -/ net [cut]
theorem cut_pre (σ : (L × H) × L' × H' ≃ S) (M : End S a b) (A : Matrix c a ℝ) (B : Matrix d b ℝ) :
    cut σ (pre A (post M B)) = idk L (idk H A) * cut σ M * (idk L' (idk H' B))ᵀ := by net [cut, idk]

def seed : Matrix (Unit × a) a ℝ := of fun i j => if i.2 = j then 1 else 0
def grow (v : End H b c) (X : Matrix (L × a) b ℝ) : Matrix ((H × L) × a) c ℝ := of fun i j => (X * v i.1.1) (i.1.2, i.2) j

structure Path (X : Matrix (L × a) c ℝ) (k : Type) where
  half (A : Matrix k a ℝ) : Val (idk L A * X)
  up (A : Matrix a a ℝ) : Val (Xᵀ * idk L A * X)
  down (A : Matrix c c ℝ) : Val (ptrace (X * A * Xᵀ))

def Path.nil : Path (seed (a := a)) k := ⟨fun A => ⟨submatrix A (·.2) id, by net [seed, idk]⟩, (⟨·, by net [seed, idk]⟩), (⟨·, by net [seed]⟩)⟩

def Path.step {X : Matrix (L × a) b ℝ} {v : End H b c} (p : Path X k) (x : Val (tall v)) (y : Val (tall (tr v))) : Path (grow v X) k :=
  ⟨fun A => ⟨submatrix (idk H (p.1 A).1 * x.1) (fun i => (i.1.1, i.1.2, i.2)) id, by layer [grow, idk]⟩,
    fun A => ⟨ptrace (y.1 * (p.2 A).1 * y.1ᵀ), by layer [grow, idk]⟩, fun A => ⟨(p.3 (ptrace (x.1 * A * x.1ᵀ))).1, by layer [grow]⟩⟩

def Val.one (V : End H g e) : Val (tall V) := val% steps% "e wge wg" V
def Val.app (K : Ten H d H u) (U : End H c e) : Val (tall (app K U)) := val% steps% "ue rce urc ldru ldc" U K
def Path.one {X : Matrix (L × a) b ℝ} (V : End H b c) (p : Path X k) := p.step (.one V) (.one _)
def Path.app {X : Matrix (L × a) (d × c) ℝ} (K : Ten H d H u) (U : End H c e) (p : Path X k) := p.step (.app K U) (.app (flipV K) (tr U))

def Path.sketch {X : Matrix (L × a) c ℝ} {X' : Matrix (L' × a') c ℝ} (p : Path X k) (q : Path X' k') (A : Matrix o a ℝ) (Q : Matrix c c ℝ)
    (B : Matrix a' o' ℝ) : Val (hs2 (idk L A * (X * Q * X'ᵀ) * idk L' B)) :=
  ⟨∑ i, 1 ^ 2 * (A * (p.3 (Q * (q.2 (B * Legs.start o' * Bᵀ)).1 * Qᵀ)).1 * Aᵀ) i i, by layer [idk]⟩

/-- The end `M = X A` of `B U`, and the end `V`. -/
structure Rim (M : End H o a) (V : End H g e) (w : g → ℝ) (k : Type) [Fintype k] (l : ℝ) where
  (X : Matrix (H × o) k ℝ) (A : Matrix k a ℝ) (W : Matrix g o ℝ)
  eq : tall M = X * A
  LW : Val (idk H W * X)
  LL : Val (Xᵀ * X)
  Z : Val (idk H (diagonal w) * tall V)
  sq : Val ((diagonal w)ᵀ * diagonal w)
  le : OpLe X l ∧ OpLe W 1

theorem opLe_psd {X : H → o → Fin n → ℝ} {G : ℕ → ℕ → ℝ} (e : (fun i j : Fin n => G i j) = fun i j => ∑ w, ∑ o, X w o i * X w o j)
    (h : 0 ≤ l ∧ ∀ x : ℕ → ℝ, 0 ≤ ∑ i ∈ range n, ∑ j ∈ range n, x i * ((if i = j then l ^ 2 else 0) - G i j) * x j) : OpLe (tall (of <| X ·)) l :=
  ⟨h.1, fun x => by
    --> ⊢ ∑ i, ((tall fun x => of (X x)) *ᵥ x) i ^ 2 ≤ l ^ 2 * ∑ j, x j ^ 2
    have := h.2 (Fin.val.extend x 0)
    simp [sum_range, Fin.val_injective.extend_apply, congrFun₂ e, mul_sub, sub_mul, Fin.val_inj, -sum_ite_eq] at this
    --> this : ∑ x_1, ∑ x_2, (x x_1 * ∑ w, ∑ o, X w o x_1 * X w o x_2) * x x_2 ≤ ∑ x_1, ∑ x_2, if x_1 = x_2 then x x_1 * l ^ 2 * x x_2 else 0
    convert this using 1 <;> net []⟩

def legs : (o × m × p) × f ≃ o × m × p × f := ⟨fun i => (i.1.1, i.1.2.1, i.1.2.2, i.2), fun i => ((i.1, i.2.1, i.2.2.1), i.2.2.2), fun _ => rfl, fun _ => rfl⟩

theorem opLe_near {A : Matrix g o ℝ} (h : hs2 (A * Aᵀ - s • 1) ≤ O) (k : |s| * 1 + √O ≤ 1 ^ 2) : OpLe A 1 :=
  .transpose (A := Aᵀ) <| .of_gram zero_le_one <| add_sub_cancel (s • 1) (A * Aᵀ) ▸ ((OpLe.one.smul s).add (.of_hs (hs_of h))).mono k

def Rim.of {X : H → o → x → ℝ} (g1 : x → m → y → u → ℝ) (R : H → p → y → ℝ) (U : End H f b) (V : End H g e) (W : g → o → m → p → f → ℝ) (w : g → ℝ)
    (G : Val fun c p y e => ∑ w, U w c e * R w p y) (Z : Val fun g h b => w g * V h g b) (sq : Val fun g => w g * w g)
    (gram : Val fun i j => ∑ w, ∑ o, X w o i * X w o j) (a : OpLe (tall (of <| X ·)) l)
    (h : let A : Matrix g (o × m × p × f) ℝ := .of fun i j => W i j.1 j.2.1 j.2.2.1 j.2.2.2; hs2 (A * Aᵀ - s • 1) ≤ O) (k : |s| * 1 + √O ≤ 1 ^ 2) :
    Rim (app (capT X (m4 g1) R) U) V w (x × m × p × f) l :=
  have a := (a.kron (.one (m := m × p × f))).submatrix ((Equiv.prodCongr (.refl H) legs).trans (Equiv.prodAssoc ..).symm) (.refl _)
  ⟨submatrix (tall (.of <| X ·) ⊗ₖ 1) (fun i => ((i.1, i.2.1.1), i.2.1.2.1, i.2.1.2.2, i.2.2)) id, steps% "ue xmyu xmye fpye xmpf" g1 G.1, m5 W, by layer [],
    ⟨steps% "xmpf gompf oxg wox wg" W X, by layer [idk]⟩, (val% steps% "ympf xy xmpf" gram.1), ⟨steps% "e gwe wg" Z.1, by layer [idk, diagonal_apply]⟩,
    ⟨diagonal sq.1, by simp [sq.2]⟩, a.mono (mul_one l).le, (opLe_near h k).submatrix (.refl _) legs⟩

def Val.rev3 {X : a → b → c → ℝ} (v : Val X) : Val fun a b c => X c b a := ⟨fun a b c => v.1 c b a, by rw [v.2]⟩
def Val.rev4 {X : a → b → c → d → ℝ} (v : Val X) : Val fun a b c d => X d b c a := ⟨fun a b c d => v.1 d b c a, by rw [v.2]⟩
def inl : Matrix (a ⊕ b) a ℝ := fromRows 1 ((Val.nil (a := b)).1 * (Val.nil (a := a)).1ᵀ)
def inr : Matrix (a ⊕ b) b ℝ := fromRows ((Val.nil (a := a)).1 * (Val.nil (a := b)).1ᵀ) 1

variable {M : End H o a} {V : End H g b} {w : g → ℝ} {X : Matrix (L × a) c ℝ} {Y : Matrix (L × b) e ℝ}
  {M' : End H' o' a'} {V' : End H' g' b'} {w' : g' → ℝ} {X' : Matrix (L' × a') c ℝ} {Y' : Matrix (L' × b') e ℝ}

variable (M V w k l X Y r) in
structure Wing where
  s : Rim M V w k l
  p : Path X k
  q : Path Y (H × g)
  Q : Matrix c r ℝ

namespace Wing
variable (v : Wing k r l M V w X Y) (v' : Wing k' r l' M' V' w' X' Y')
def bu : Matrix (L × k) (r ⊕ e) ℝ := (v.p.1 v.s.A).1 * (v.Q * (inl (a := r) (b := e))ᵀ)
def z : Matrix (L × H × g) (r ⊕ e) ℝ := (v.q.1 v.s.Z.1).1 * (inr (a := r) (b := e))ᵀ
def rest : Matrix c c ℝ := 1 - v.Q * v'.Qᵀ
def main := idk L (tall M) * (X * (v.Q * v'.Qᵀ) * X'ᵀ) * (idk L' (tall M'))ᵀ

def total (s t : ℝ) : ℝ :=
  let f := idk L v.s.LW.1 * v.bu + v.z
  let f' := idk L' v'.s.LW.1 * v'.bu - v'.z
  ((fromRows (v.buᵀ * (idk L v.s.LL.1 * v.bu)) (fromRows (v.zᵀ * f) (fᵀ * (idk L (idk H v.s.sq.1) * f))))ᵀ *
    fromRows (v'.buᵀ * (idk L' v'.s.LL.1 * v'.bu)) (fromRows (s • (v'.zᵀ * f')) (t • (f'ᵀ * (idk L' (idk H' v'.s.sq.1) * f'))))).trace

theorem total_eq {Z F} (z : idk L (idk H (diagonal w)) * (idk L (tall V) * (Y * Y'ᵀ) * (idk L' (tall V'))ᵀ) * (idk L' (idk H' (diagonal w')))ᵀ = Z)
    (f : idk L (idk H v.s.W) * v.main v' * (idk L' (idk H' v'.s.W))ᵀ - Z = F) :
    hs2 (v.main v') - 2 * ip F Z + t * hs2 (idk L (idk H (diagonal w)) * F * (idk L' (idk H' (diagonal w')))ᵀ) = v.total v' (-2) t := by
  have i : (inl (a := r) (b := e))ᵀ * inl (a := r) (b := e) = 1 ∧ (inr (a := r) (b := e))ᵀ * inr (a := r) (b := e) = 1 ∧
      (inl (a := r) (b := e))ᵀ * inr (a := r) (b := e) = 0 ∧ (inr (a := r) (b := e))ᵀ * inl (a := r) (b := e) = 0 := by
    simp [inl, inr, Val.eq, transpose_fromRows, fromCols_mul_fromRows]
  obtain ⟨a, rfl, rfl⟩ : v.main v' = idk L v.s.X * (v.bu * v'.buᵀ) * (idk L' v'.s.X)ᵀ ∧ Z = v.z * v'.zᵀ ∧
      F = (idk L v.s.LW.1 * v.bu + v.z) * (idk L' v'.s.LW.1 * v'.bu - v'.z)ᵀ := by
    simp only [bu, Wing.z, Val.eq, ← f, ← z, main, v.s.eq, v'.s.eq, idk_mul]
    simp [Matrix.add_mul, Matrix.mul_sub, Matrix.mul_assoc, ← Matrix.mul_assoc inlᵀ, ← Matrix.mul_assoc inrᵀ, i]
  --> ⊢ hs2 (v.main v') - 2 * ip ((idk L v.s.LW.v * v.bu + v.z) * (idk L' v'.s.LW.v * v'.bu - v'.z)ᵀ) (v.z * v'.zᵀ) + t * hs2 (idk L (idk H (diagonal w)) * ((idk L v.s.LW.v * v.bu + v.z) * (idk L' v'.s.LW.v * v'.bu - v'.z)ᵀ) * (idk L' (idk H' (diagonal w')))ᵀ) = v.total v' (-2) t
  simp only [total, a]
  generalize _ + v.z = f, _ - v'.z = f'
  --> f : Matrix (L × H × g) (r ⊕ e) ℝ;  f' : Matrix (L' × H' × g') (r ⊕ e) ℝ
  --> ⊢ hs2 (idk L v.s.X * (v.bu * v'.buᵀ) * (idk L' v'.s.X)ᵀ) - 2 * ip (f * f'ᵀ) (v.z * v'.zᵀ) + t * hs2 (idk L (idk H (diagonal w)) * (f * f'ᵀ) * (idk L' (idk H' (diagonal w')))ᵀ) = (((v.buᵀ * (idk L v.s.LL.v * v.bu)).fromRows ((v.zᵀ * f).fromRows (fᵀ * (idk L (idk H v.s.sq.v) * f))))ᵀ * (v'.buᵀ * (idk L' v'.s.LL.v * v'.bu)).fromRows ((-2 • (v'.zᵀ * f')).fromRows (t • (f'ᵀ * (idk L' (idk H' v'.s.sq.v) * f'))))).trace
  simp only [Val.eq, idk_mul, idk_T, transpose_fromRows, fromCols_mul_fromRows, trace_add, Matrix.mul_smul, trace_smul, smul_eq_mul, sub_eq_add_neg,
    add_assoc, neg_mul]
  --> ⊢ … + (-(2 * ip (f * f'ᵀ) (v.z * v'.zᵀ)) + …) = ((v.buᵀ * ((idk L v.s.X)ᵀ * idk L v.s.X * v.bu))ᵀ * (v'.buᵀ * ((idk L' v'.s.X)ᵀ * idk L' v'.s.X * v'.bu))).trace + (-(2 * ((v.zᵀ * f)ᵀ * (v'.zᵀ * f')).trace) + t * ((fᵀ * ((idk L (idk H (diagonal w)))ᵀ * idk L (idk H (diagonal w)) * f))ᵀ * (f'ᵀ * ((idk L' (idk H' (diagonal w')))ᵀ * idk L' (idk H' (diagonal w')) * f'))).trace)
  congr 1 <;> [skip; congr 2] <;> net []

end Wing

structure Big [Chg H] (n) (U : End H a b) (V Z : End H c e) where
  VV : Val (duo V V)
  ZZ : Val (duo Z (ten (cnt H n) Z))
  ZU : Val (duo Z (ten (cnt H n) U))

def Big.mul [Chg H] [Chg H'] {U : End H a b} {V Z : End H c e} {U' : End H' b b'} {V' Z' : End H' e g} (s : Big 4 U V Z) (t : Big n U' V' Z') :
    Big n (cat U U') (cat V V') (cat Z Z') := ⟨s.1.mul t.1, s.2.mul t.2, s.3.mul t.3⟩
def Letter.big [Chg H] {P} (s : Letter H n P) (U : a → H → b → ℝ) (V Z : c → H → e → ℝ) : Big n (stk U) (stk V) (stk Z) := ⟨.two V V, s.three Z Z, s.three Z U⟩

theorem scale_top {V : a → H → g → ℝ} (Z : Val fun a h g => w g * V a h g) : stk Z.1 = post (stk V) (diagonal w) := by layer [diagonal_apply]
theorem scale_mid {Z} {A : Matrix b b ℝ} (U : End L a g) (h : Z = post V A) : cat U Z = post (cat U V) A := by rw [h, post_cat]
theorem scale_end {U : g' → L → g → ℝ} {Z'} {A : Matrix b b ℝ} (Z : Val fun g h b => w' g * U g h b) (h : Z' = post V A) :
    cat (stk Z.1) Z' = pre (diagonal w') (post (cat (stk U) V) A) := by layer [h, diagonal_apply]

def Eye.vec (I : Eye g) (A : Matrix g g ℝ) := idk g A * of fun (i : g × g) (_ : Unit) => I.1 i.1 i.2

theorem residual [Chg S] (v : Wing k r l M V w X Y) (v' : Wing k' r l' M' V' w' X' Y') {σ} {B : End S o o'} {C Z : End S g g'} {U : End S f u} (I : Eye g) (I' : Eye g')
    (eB : cut σ B = idk L (tall M) * (X * X'ᵀ) * (idk L' (tall M'))ᵀ) (eC : cut σ C = idk L (tall V) * (Y * Y'ᵀ) * (idk L' (tall V'))ᵀ)
    (eZ : Z = pre (diagonal w) (post C (diagonal w'))) {A} (eA : A = duo C C) (VV : hs2 (duo C C) ≤ α) (ZZ : hs2 (duo Z (ten (cnt S 1) Z)) ≤ β)
    (ZU : γ ≤ hs2 (duo Z (ten (cnt S 1) U))) (vv : hs2 (duo U (ten (cnt S 1) U)) ≤ δ) (N : s = -2 ∧ 0 < η ∧ 0 < t) (l0 : 0 < μ) (T ZT D F)
    (hT : v.total v' s t = T) (hZ : ((I.vec v.s.sq.1)ᵀ * (A * I'.vec v'.s.sq.1)).trace = ZT) (hD : (v.p.sketch v'.p v.s.A (v.rest v') v'.s.Aᵀ).1 ≤ D)
    (hF : (v.p.sketch v'.p (idk H (diagonal w) * v.s.LW.1 * v.s.A) (v.rest v') (v'.s.Aᵀ * (idk H' (diagonal w') * v'.s.LW.1)ᵀ)).1 ≤ F) :
    vn (pin S *ᵥ (gram B - μ • gram U)) ≤ (1 + η) * (T - ZT) + √√α ^ 2 / ((1 + η) * t) + ((l * l') ^ 2 * D + (l * l') ^ 2 * D / η) + 2 * √√α * √F +
      √(β - 2 * μ * γ + μ ^ 2 * δ) := by
  obtain ⟨rfl, e0, t0⟩ := N
  --> hT : v.total v' (-2) t = T;  e0 : 0 < η;  t0 : 0 < t
  rw [← sub_add_sub_cancel _ (gram Z), mulVec_add]
  --> ⊢ vn (pin S *ᵥ (gram B - gram Z) + pin S *ᵥ (gram Z - μ • gram U)) ≤ …
  refine (vn_add_le ..).trans (add_le_add ?_ (Real.le_sqrt_of_sq_le ?_))
  swap
  --> ⊢ vn (pin S *ᵥ (gram Z - μ • gram U)) ^ 2 ≤ β - 2 * μ * γ + μ ^ 2 * δ
  · grw [← ZZ, ZU, ← vv, vn_sq]
    --> ⊢ pin S *ᵥ (gram Z - μ • gram U) ⬝ᵥ pin S *ᵥ (gram Z - μ • gram U) ≤ hs2 (duo Z (ten (cnt S 1) Z)) - 2 * μ * hs2 (duo Z (ten (cnt S 1) U)) + μ ^ 2 * hs2 (duo U (ten (cnt S 1) U))
    simp only [hs2_cnt, dotProduct, pin, mulVec_diagonal, Finset.mul_sum, ← sum_sub_distrib, ← sum_add_distrib, Pi.sub_apply, Pi.smul_apply, smul_eq_mul]
    --> ⊢ ∑ x, (if cg x.1 = cg x.2 then 1 else 0) * (gram Z x - μ * gram U x) * ((if cg x.1 = cg x.2 then 1 else 0) * (gram Z x - μ * gram U x)) ≤ ∑ x, (gram Z x * ((if cg x.1 = cg x.2 then 1 else 0) * gram Z x) - 2 * μ * (gram Z x * ((if cg x.1 = cg x.2 then 1 else 0) * gram U x)) + μ ^ 2 * (gram U x * ((if cg x.1 = cg x.2 then 1 else 0) * gram U x)))
    gcongr 1; /-> x : S × S;  a✝ : x ∈ univ  ⊢ (if cg x.1 = cg x.2 then 1 else 0) * (gram Z x - μ * gram U x) * ((if cg x.1 = cg x.2 then 1 else 0) * (gram Z x - μ * gram U x)) ≤ gram Z x * ((if cg x.1 = cg x.2 then 1 else 0) * gram Z x) - 2 * μ * (gram Z x * ((if cg x.1 = cg x.2 then 1 else 0) * gram U x)) + μ ^ 2 * (gram U x * ((if cg x.1 = cg x.2 then 1 else 0) * gram U x)) -/ split_ifs <;> linr []
  --> ⊢ vn (pin S *ᵥ (gram B - gram Z)) ≤ …
  have o : OpLe (wide C) √√α := .of_gram (by positivity) <| .of_hs <| by rw [Real.sq_sqrt (by positivity)]; /-> ⊢ hs ((wide C)ᵀ * wide C) ≤ √α -/ exact hs_of (VV.trans_eq' (by net []))
  replace hZ : hs2 (wide Z) = ZT := by subst eZ eA hZ; /-> ZZ : hs2 (duo (pre (diagonal w) (post C (diagonal w'))) (ten (cnt S 1) (pre (diagonal w) (post C (diagonal w'))))) ≤ β;  ZU : γ ≤ hs2 (duo (pre (diagonal w) (post C (diagonal w'))) (ten (cnt S 1) U))  ⊢ hs2 (wide (pre (diagonal w) (post C (diagonal w')))) = ((I.vec v.s.sq.v)ᵀ * (duo C C * I'.vec v'.s.sq.v)).trace -/ layer [Eye.vec, idk]
  have k := gram_near (mul_one (1 : ℝ) ▸ v.s.le.2.kron v'.s.le.2) (wide B) (F := wide (pre v.s.W (post B v'.s.W) - Z))
    (w := diagonal w ⊗ₖ diagonal w') o (by rw [← wide_pre, ← wide_pre, ← eZ]; /-> ⊢ wide (pre v.s.W (post B v'.s.W) - Z) = wide (pre v.s.W (post B v'.s.W)) - wide Z -/ rfl)
  --> v : Wing k✝ r l M V w X Y
  have i (Z : End S g g') : wide Z * diagonal w ⊗ₖ diagonal w' = wide (pre (diagonal w) (post Z (diagonal w'))) := by simp [wide_pre, ← kroneckerMap_transpose]
  have j (Z Z' : End S g g') : cut σ (Z - Z') = cut σ Z - cut σ Z' := rfl
  simp only [← wide_pre, i, ← eZ] at k
  --> k : hs (wide B * (wide B)ᵀ - wide Z * (wide Z)ᵀ) ≤ hs2 (wide B) - hs2 (wide (pre v.s.W (post B v'.s.W))) + hs2 (wide (pre v.s.W (post B v'.s.W) - Z)) + 2 * √√α * hs (wide (pre (diagonal w) (post (pre v.s.W (post B v'.s.W) - Z) (diagonal w'))))
  grw [opLe_pin.vn_le, one_mul, gram_wide, gram_wide, ← hZ]
  --> ⊢ vn (flat (wide B * (wide B)ᵀ) - flat (wide Z * (wide Z)ᵀ)) ≤ (1 + η) * (T - hs2 (wide Z)) + √√α ^ 2 / ((1 + η) * t) + … + 2 * √√α * √F
  refine ((hs_eq_vn _).ge.trans k).trans ?_
  --> ⊢ hs2 (wide B) - hs2 (wide (pre v.s.W (post B v'.s.W))) + hs2 (wide (pre v.s.W (post B v'.s.W) - Z)) + 2 * √√α * hs (wide (pre (diagonal w) (post (pre v.s.W (post B v'.s.W) - Z) (diagonal w')))) ≤ …
  rw [show idk L (tall M) * (X * X'ᵀ) * (idk L' (tall M'))ᵀ = v.main v' + idk L (tall M) * (X * v.rest v' * X'ᵀ) * (idk L' (tall M'))ᵀ by
    simp [Wing.main, Wing.rest, Matrix.mul_sub, Matrix.sub_mul]] at eB
  --> eB : cut σ B = v.main v' + idk L (tall M) * (X * v.rest v' * X'ᵀ) * (idk L' (tall M'))ᵀ
  rw [Val.eq] at hD hF
  --> hD : hs2 (idk L v.s.A * (X * v.rest v' * X'ᵀ) * idk L' v'.s.Aᵀ) ≤ D
  --> hF : hs2 (idk L … * (X * v.rest v' * X'ᵀ) * idk L' …) ≤ F
  simp only [hs, hs2_cut σ, cut_pre, j, eZ, eB, eC]
  refine gram_split (idk_le (idk_le v.s.le.2)) (idk_le (idk_le v'.s.le.2)) ((v.total_eq v' rfl rfl).trans hT) ?_ (hF.trans_eq' ?_) o.1 e0 t0
  --> ⊢ hs2 (idk L (tall M) * (X * v.rest v' * X'ᵀ) * (idk L' (tall M'))ᵀ) ≤ (l * l') ^ 2 * D
  · grw [← hD, ← hs_sq, ← hs_sq, ← mul_pow, ← (idk_le v.s.le.1).hs_mul_mul (idk_le v'.s.le.1).transpose]
    --> ⊢ hs … ^ 2 ≤ hs (idk L v.s.X * (idk L v.s.A * (X * v.rest v' * X'ᵀ) * idk L' v'.s.Aᵀ) * (idk L' v'.s.X)ᵀ) ^ 2
    simp only [v.s.eq, v'.s.eq, idk_mul, idk_T, transpose_mul, Matrix.mul_assoc, le_rfl]
  --> ⊢ hs2 (idk L (idk H (diagonal w) * v.s.LW.v * v.s.A) * (X * v.rest v' * X'ᵀ) * idk L' (v'.s.Aᵀ * (idk H' (diagonal w') * v'.s.LW.v)ᵀ)) = hs2 (idk L (idk H (diagonal w)) * (idk L (idk H v.s.W) * (idk L (tall M) * (X * v.rest v' * X'ᵀ) * (idk L' (tall M'))ᵀ) * (idk L' (idk H' v'.s.W))ᵀ) * (idk L' (idk H' (diagonal w')))ᵀ)
  · simp only [Val.eq, v.s.eq, v'.s.eq, idk_mul, idk_T, transpose_mul, Matrix.mul_assoc]

end
end Small
end

section -- Edge.Nets
/-! The networks of py/edge/net.py. -/
namespace Edge
open TN Small Finset
open Matrix hiding gram J
open scoped Kronecker
noncomputable section
set_option maxHeartbeats 200000
set_option synthInstance.maxSize 2000
fintypes H L O O' ι κ a b c d e f u x y
variable {k n : ℕ} {T : ℝ}
open FL (Word word)

section
variable (A : End (Fin 6) ι ι) (B : End (Fin 6) κ κ) (P : Matrix a ι ℝ) (Q : Matrix a κ ℝ)
def Dif (k) := Val (flow (atop (fun w : Word k => word A w * Pᵀ) (word B · * Qᵀ)))

variable {A B P Q} {M : Matrix a b ℝ} {E : Matrix b ι ℝ}
def Dif.one (A B) (M : Matrix a b ℝ) (E : Matrix b ι ℝ) (Q : Matrix a κ ℝ) (W : Val (tall (blk (A · * Eᵀ) B))) : Dif A B (M * E) Q 1 :=
  ⟨ptrace (W.1 * (fromRows Mᵀ Qᵀ * (1 : Sq a) * (fromRows Mᵀ Qᵀ)ᵀ) * W.1ᵀ), by
    --> ⊢ ptrace (W.v * (Mᵀ.fromRows Qᵀ * 1 * (Mᵀ.fromRows Qᵀ)ᵀ) * W.vᵀ) = flow (atop (fun w => word A w * (M * E)ᵀ) fun x => word B x * Qᵀ)
    have : W.1 * fromRows Mᵀ Qᵀ = tall (atop (A · * Eᵀ * Mᵀ) (B · * Qᵀ)) := by
      rw [W.2]; /-> ⊢ tall (blk (fun x => A x * Eᵀ) B) * Mᵀ.fromRows Qᵀ = tall (atop (fun x => A x * Eᵀ * Mᵀ) fun x => B x * Qᵀ) -/ ext ⟨s, i | i⟩ <;> simp [tall, blk, atop, mul_apply]
    rw [Matrix.mul_one, ← Matrix.mul_assoc, Matrix.mul_assoc, ← transpose_mul, this]
    --> ⊢ ptrace (tall (atop (fun x => A x * Eᵀ * Mᵀ) fun x => B x * Qᵀ) * (tall (atop (fun x => A x * Eᵀ * Mᵀ) fun x => B x * Qᵀ))ᵀ) = …
    simp only [transpose_mul, ← Matrix.mul_assoc]; ext
    --> i✝ j✝ : ι ⊕ κ
    --> ⊢ ptrace … i✝ j✝ = flow (atop (fun w => word A w * Eᵀ * Mᵀ) fun x => word B x * Qᵀ) i✝ j✝
    simp only [ptrace, flow, mul_apply, transpose_apply, tall, tr, of_apply, Fintype.sum_prod_type, sum_pi_succ, atop, FL.word_cons, FL.word_zero, FL.sum_nil, mul_one]⟩

def Dif.step (t : Dif A B P Q k) (W : Val (tall (blk A B))) : Dif A B P Q (k + 1) := W.step t <| by
  --> ⊢ flow (cat (blk A B) (atop (fun w => word A w * Pᵀ) fun x => word B x * Qᵀ)) = flow (atop (fun w => word A w * Pᵀ) fun x => word B x * Qᵀ)
  cats; ext; /-> i✝ j✝ : ι ⊕ κ  ⊢ flow (atop (cat A fun w => word A w * Pᵀ) (cat B fun x => word B x * Qᵀ)) i✝ j✝ = flow … i✝ j✝ -/ simp only [flow, mul_apply, transpose_apply, tall, tr, of_apply, Fintype.sum_prod_type, sum_pi_succ, atop, cat, FL.word_cons, Matrix.mul_assoc]

def Dif.tap (t : Dif A B (M * E) Q k) (W : Val (tall (blk (E * A ·) B))) :
    Val (hs2 (wide fun w : Word (k + 1) => M * E * word A w * (M * E)ᵀ - Q * word B w * Qᵀ)) :=
  let N := (1 : Sq (Fin 6)) ⊗ₖ fromCols M ((-1 : ℝ) • Q)
  ⟨∑ i, 1 ^ 2 * (N * (W.1 * t.1 * W.1ᵀ) * Nᵀ) i i, by
    --> ⊢ ∑ i, 1 ^ 2 * (N * (W.v * t.v * W.vᵀ) * Nᵀ) i i = hs2 (wide fun w => M * E * word A w * (M * E)ᵀ - Q * word B w * Qᵀ)
    have l {c d} [Fintype c] [Fintype d] (M : Matrix a c ℝ) (Y : End (Fin 6) c d) (X : End (Word k) d a) :
        ∑ i, 1 ^ 2 * ((1 : Sq (Fin 6)) ⊗ₖ M * (tall Y * flow X * (tall Y)ᵀ) * ((1 : Sq (Fin 6)) ⊗ₖ M)ᵀ) i i = hs2 (wide (pre M (cat Y X))) := by net []
    rw [W.2, t.2, l]
    --> ⊢ hs2 (wide (pre (M.fromCols (-1 • Q)) (cat (blk (fun x => E * A x) B) (atop (fun w => word A w * (M * E)ᵀ) fun x => word B x * Qᵀ)))) = …
    simp [hs2, wide, sum_pi_succ, Fintype.sum_prod_type, FL.word_cons, pre, cat, blk, atop, fromBlocks_mul_fromRows, fromCols_mul_fromRows, Matrix.mul_assoc, sub_eq_add_neg]⟩
end

section
variable [Chg H] [Chg L] [Chg O] [Chg O']
abbrev Cols (O H) := ∀ r, Ten O (Col r) H (Col r)
abbrev twice (p : Ten O a H a) := psi (hcat p (flipH p))

structure Laps (n) (P : Sq H) (Y : End H c e) (p : Cols O H) (U : End H a b) where
  yu : Val (duo Y (ten (cnt H n) U))
  yy : Val (duo Y (ten (cnt H n) Y))
  uy : Val (duo (act P U) (ten (cnt H n) Y))
  pu r : Val (duo (app (p r) U) (ten (cnt O n) (app (p r) U)))
  pp r : Val (twice (p r))

def Laps.one {P Q} (s : Letter H n P) (t : Letter O n Q) (Y : c → H → e → ℝ) (p : Cols O H) (U : a → H → b → ℝ) : Laps n (of P) (stk Y) p (stk U) where
  yu := s.three Y U
  yy := s.three Y Y
  uy := val% steps% "bPe cre bPrc lQrP bQlc alb aQc" Y s.uv.1 U
  pu r := val% steps% "(ub)Pve cke ubPvkc rDkv ubPrDc lQrP ublQDc ldhu dhbQDc ahb (da)QDc" U (p r) t.vv.1 (p r) U
  pp r := ⟨steps% "(uv)UV ldhu ldhvUV rehv ldreUV rEkV ldekUE lDkU (de)DE" (p r) (p r) (p r) (p r), by layer [twice, psi, hcat]⟩

def Laps.mul {P P'} {Y : End H c e} {Y' : End L e f} {p : Cols O H} {q : Cols O' L} {U : End H a b} {U' : End L b d} (s : Laps 4 P Y p U)
    (t : Laps n P' Y' q U') : Laps n (P ⊗ₖ P') (cat Y Y') (fun r => vcat (p r) (q r)) (cat U U') :=
  ⟨s.1.mul t.1, s.2.mul t.2, s.3.mul t.3, fun r => (s.4 r).mul (t.4 r), fun r => (s.5 r).mul (t.5 r) (by rw [← psi_vcat]; congr 1; /-> ⊢ vcat (hcat (p r) (flipH (p r))) (hcat (q r) (flipH (q r))) = hcat (vcat (p r) (q r)) (flipH (vcat (p r) (q r))) -/ net [hcat])⟩

theorem and_one (p q) [Decidable p] [Decidable q] : (if p ∧ q then 1 else 0 : ℝ) = (if p then 1 else 0) * if q then 1 else 0 := by
  rw [ite_zero_mul_ite_zero, mul_one]

theorem size_word (I : Eye a) (B : κ → Fin 6 → κ → ℝ) (Q : Matrix a κ ℝ)
    (h : let v := steps% "() gh gh ga ah hb ab" I.1 Q Q; (vᵀ * ((Val.two B B).1 ^ k * v)).trace = T) :
    hs2 (wide fun w : Word k => Q * word (stk B) w * Qᵀ) = T := by
  have e (B : End (Fin 6) κ κ) (k) : duo B B ^ k = duo (word B (n := k)) (word B) := by
    induction k with
    --> h : let v := …; (vᵀ * ((Val.two B✝ B✝).v ^ k * v)).trace = T  ⊢ duo B B ^ 0 = duo (word B) (word B)
    | zero => rw [pow_zero]; /-> ⊢ 1 = duo (word B) (word B) -/ net [FL.word_zero, FL.sum_nil]
    --> ih : duo B B ^ k = duo (word B) (word B)  ⊢ duo B B ^ (k + 1) = duo (word B) (word B)
    | succ k ih => rw [pow_succ', ih]; /-> ⊢ duo B B * duo (word B) (word B) = duo (word B) (word B) -/ net [sum_pi_succ, FL.word_cons]
  rw [← h, Val.eq (Val.two B B), e]; layer []

theorem size_lap {Y : End H (d × a) (u × b)} {N} (e : N = lap Y Y) (x : Val fun (d : d) (a : a) (_ : Fin 4) D A => if d = D ∧ a = A then (1 : ℝ) else 0)
    (y : Val fun (d : u) (a : b) (_ : Fin 1) D A => if d = D ∧ a = A then (1 : ℝ) else 0)
    (h : ((steps% "() daQDA (da)QDA" x.1)ᵀ * (N * steps% "() daQDA (da)QDA" y.1)).trace = T) : one H ⬝ᵥ gram Y = T := by
  subst e h; /-> ⊢ one H ⬝ᵥ gram Y = ((Eng.act (of fun i j => x.v i.1 i.2.1 i.2.2.1 i.2.2.2.1 i.2.2.2.2) (fun i => ((i.1.1, i.1.2, i.2.1, i.2.2.1, i.2.2.2), ())) (fun i => ()) (Legs.start Unit))ᵀ * (lap Y Y * Eng.act (of fun i j => y.v i.1 i.2.1 i.2.2.1 i.2.2.2.1 i.2.2.2.2) (fun i => ((i.1.1, i.1.2, i.2.1, i.2.2.1, i.2.2.2), ())) (fun i => ()) (Legs.start Unit))).trace -/ layer [lap, one, four_eq, and_one, Fin.sum_univ_one]

theorem size_twice {N : Sq ((a × a) × a × a)} {M} (e : N = M) (x : Val fun (d a : a) (_ : Fin 1) D A => if d = D ∧ a = A then (1 : ℝ) else 0)
    (h : let v := steps% "() daDA (da)DA" (x.1 · · 0); (vᵀ * (N * v)).trace = T) : tot M = T := by subst e h; /-> ⊢ tot N = ((Eng.act (of fun i j => (fun x1 x2 => x.v x1 x2 0) i.1 i.2.1 i.2.2.1 i.2.2.2) (fun i => ((i.1.1, i.1.2, i.2.1, i.2.2), ())) (fun i => ()) (Legs.start Unit))ᵀ * (N * Eng.act (of fun i j => (fun x1 x2 => x.v x1 x2 0) i.1 i.2.1 i.2.2.1 i.2.2.2) (fun i => ((i.1.1, i.1.2, i.2.1, i.2.2), ())) (fun i => ()) (Legs.start Unit))).trace -/ layer [tot, one, and_one]

theorem size_ring {B : Ten H (a × b × c) H (a × b × c)} {N} (e : N = duo (cnt H 1) (sqr B B))
    (x : Val fun (_ : Fin 4) (a : a) (b : b) (c : c) A B C => if a = A ∧ b = B ∧ c = C then (1 : ℝ) else 0)
    (h : ((steps% "() QabcABC Q(abc)ABC" x.1)ᵀ * (N * steps% "() QabcABC Q(abc)ABC" (fun Q : Fin 1 => x.1 (Q.castLE (by decide))))).trace = T) :
    tn B ≤ √T := hs_of (le_of_eq (by subst e h; layer [four_eq, and_one, Fin.sum_univ_one]))

def Psd (k n : ℕ) (T : ℝ) (f : ℕ → ℕ → ℕ → ℝ) : Prop := 0 ≤ T ∧ ∀ x : ℕ → ℝ,
  0 ≤ ∑ i ∈ range k, ∑ j ∈ range k, x i * ((if i = j then T ^ 2 else 0) - ∑ w ∈ range n, ∑ l ∈ range k, f l w i * f l w j) * x j

theorem tame_psd {f} (h : Psd k n T f ∧ Psd k n T fun i w j => f j w i) : Tame (stk fun (i : Fin k) (w : Fin n) (j : Fin k) => f i w j) T := by
  refine h.imp (opLe_psd ?_) (opLe_psd ?_) <;> simp only [sum_range]
  --> ⊢ (fun i j => ∑ i_1, ∑ i_2, f ↑i ↑i_1 ↑i_2 * f ↑j ↑i_1 ↑i_2) = fun i j => ∑ w, ∑ o, stk (fun i w j => f ↑i ↑w ↑j) w i o * stk (fun i w j => f ↑i ↑w ↑j) w j o
  rfl

end

fintypes H' L' p p' a' b' x' y'

theorem size_app {M : End H x a} {V : End H y b} {X : Matrix (L × a) c ℝ} {Y : Matrix (L × b) e ℝ} {M' : End H' x' a'} {V' : End H' y' b'}
    {X' : Matrix (L' × a') c ℝ} {Y' : Matrix (L' × b') e ℝ} {w w' l l' σ α} {s η t : ℝ} (v : Wing p u l M V w X Y) (v' : Wing p' u l' M' V' w' X' Y')
    {B : End O x x'} {C : End O y y'} (eB : cut σ B = idk L (tall M) * (X * X'ᵀ) * (idk L' (tall M'))ᵀ)
    (eC : cut σ C = idk L (tall V) * (Y * Y'ᵀ) * (idk L' (tall V'))ᵀ) (VV : hs2 (duo C C) ≤ α) (N : s = -2 ∧ 0 < η ∧ 0 < t) (T D)
    (hT : v.total v' s t = T) (hD : (v.p.sketch v'.p v.s.A (v.rest v') v'.s.Aᵀ).1 ≤ D) :
    hs (wide B) ≤ √(T + √α * √(Fintype.card y) * √(Fintype.card y') / t) + l * l' * √D := by
  obtain ⟨rfl, -, t0⟩ := N
  --> hT : v.total v' (-2) t = T;  t0 : 0 < t
  have o (y) [Fintype y] [DecidableEq y] : √(Fintype.card y) = vn (one y) := by rw [one, ← hs_eq_vn]; /-> ⊢ √↑(Fintype.card y) = hs 1 -/ simp [hs, hs2, one_apply]
  have c : hs2 (cut σ C) ≤ √α * vn (one y) * vn (one y') :=
    le_of_eq_of_le (by rw [← hs2_cut]; net [one]) (le_of_abs_le ((OpLe.of_hs (hs_of VV)).abs_dot ..))
  grw [o, o, ← c, hs, hs2_cut σ, show cut σ B = v.main v' + idk L (tall M) * (X * v.rest v' * X'ᵀ) * (idk L' (tall M'))ᵀ by
    simp [eB, Wing.main, Wing.rest, Matrix.mul_sub, Matrix.sub_mul]]
  --> ⊢ √(hs2 (v.main v' + idk L (tall M) * (X * v.rest v' * X'ᵀ) * (idk L' (tall M'))ᵀ)) ≤ √(T + hs2 (cut σ C) / t) + l * l' * √D
  refine (hs_add_le ..).trans (add_le_add (hs_of ?_) ?_)
  --> ⊢ hs2 (v.main v') ≤ T + hs2 (cut σ C) / t
  · rw [← hT, ← v.total_eq v' rfl rfl, ← eC]
    generalize cut σ C = C
    --> eC : cut σ C✝ = idk L (tall V) * (Y * Y'ᵀ) * (idk L' (tall V'))ᵀ;  VV : hs2 (duo C✝ C✝) ≤ α
    --> c : hs2 (cut σ C✝) ≤ √α * vn (one y) * vn (one y');  C : Matrix (L × H × y) (L' × H' × y') ℝ
    --> ⊢ (long)
    generalize HSub.hSub (α := Matrix _ _ ℝ) (β := Matrix _ _ ℝ) _ _ = F
    --> F : Matrix (L × H × y) (L' × H' × y') ℝ
    --> ⊢ hs2 (v.main v') ≤ hs2 (v.main v') - 2 * ip F (idk L (idk H (diagonal w)) * C * (idk L' (idk H' (diagonal w')))ᵀ) + t * hs2 (idk L (idk H (diagonal w)) * F * (idk L' (idk H' (diagonal w')))ᵀ) + hs2 C / t
    have k {a b} [Fintype a] [Fintype b] (A : Sq a) (B : Sq b) (F C : Matrix a b ℝ) : ip F (A * C * B) = ip (Aᵀ * F * Bᵀ) C := by net []
    simp only [k, ← idk_T, diagonal_transpose]
    --> ⊢ hs2 (v.main v') ≤ hs2 (v.main v') - 2 * ip (idk L (idk H (diagonal w)) * F * idk L' (idk H' (diagonal w'))) C + t * hs2 (idk L (idk H (diagonal w)) * F * idk L' (idk H' (diagonal w'))) + hs2 C / t
    generalize idk L (idk H (diagonal w)) * F * idk L' (idk H' (diagonal w')) = G
    --> G : Matrix (L × H × y) (L' × H' × y') ℝ
    --> ⊢ hs2 (v.main v') ≤ hs2 (v.main v') - 2 * ip G C + t * hs2 G + hs2 C / t
    have := hs2_nonneg (t • G - C)
    --> this : 0 ≤ hs2 (t • G - C)
    rw [hs2_sub, hs2_smul, ip_smul_left] at this
    --> this : 0 ≤ t ^ 2 * hs2 G - 2 * (t * ip G C) + hs2 C
    linr [show 2 * ip G C - t * hs2 G ≤ hs2 C / t from (le_div_iff₀ t0).2 (by linr [this])]
  --> ⊢ hs (idk L (tall M) * (X * v.rest v' * X'ᵀ) * (idk L' (tall M'))ᵀ) ≤ l * l' * √D
  · rw [Val.eq] at hD
    --> hD : hs2 (idk L v.s.A * (X * v.rest v' * X'ᵀ) * idk L' v'.s.Aᵀ) ≤ D
    have := v.s.le.1.1; have := v'.s.le.1.1
    --> this✝ : 0 ≤ l;  this : 0 ≤ l'
    grw [← hs_of hD, ← (idk_le v.s.le.1).hs_mul_mul (idk_le v'.s.le.1).transpose]
    --> ⊢ … ≤ hs (idk L v.s.X * (idk L v.s.A * (X * v.rest v' * X'ᵀ) * idk L' v'.s.Aᵀ) * (idk L' v'.s.X)ᵀ)
    simp only [v.s.eq, v'.s.eq, idk_mul, idk_T, transpose_mul, Matrix.mul_assoc, le_rfl]

end
end Edge
end

section -- Edge.Cut
/-! Truncations of a wall. The states that are cut off at the ends enter in second order. The others enter in first order, with weights. -/
namespace Edge
open TN Small Finset
open Matrix hiding gram J
open scoped Kronecker
noncomputable section
set_option maxHeartbeats 200000
set_option synthInstance.maxSize 2000
fintypes H L O W ι κ a
variable {h m n j k : ℕ} {c δ d e N τ : ℝ}
open FL (Word word)

def emb (m n : ℕ) : Matrix (Fin m) (Fin n) ℝ := of fun i j => if i.1 = j.1 then 1 else 0
@[simp] theorem emb_tr : (emb m n)ᵀ = emb n m := by ext; /-> i✝ : Fin n;  j✝ : Fin m  ⊢ (emb m n)ᵀ i✝ j✝ = emb n m i✝ j✝ -/ simp [emb, eq_comm]
@[simp] theorem emb_self : emb n n = 1 := by ext; /-> i✝ j✝ : Fin n  ⊢ emb n n i✝ j✝ = 1 i✝ j✝ -/ simp [emb, one_apply, Fin.ext_iff]

theorem sum_emb (f : ℕ → ℝ) : ∑ i : Fin n, (if k = i then f i else 0) = if k < n then f k else 0 := by
  simp [← sum_range fun i => if k = i then f i else 0]

theorem emb_mul (a : m ≤ k ∨ n ≤ k) : emb m k * emb k n = emb m n := by
  ext i j; simp only [emb, mul_apply, of_apply, boole_mul, sum_emb (fun l => if l = j then 1 else 0)]; /-> i : Fin m;  j : Fin n  ⊢ (if ↑i < k then if ↑i = ↑j then 1 else 0 else 0) = if ↑i = ↑j then 1 else 0 -/ grind

theorem emb_mul' {α} (a : m ≤ k ∨ n ≤ k) (X : Matrix (Fin n) α ℝ) : emb m k * (emb k n * X) = emb m n * X := by rw [← Matrix.mul_assoc, emb_mul a]
theorem emb_iso (a : m ≤ n) : (emb n m)ᵀ * emb n m = 1 := by simp [emb_mul, a]
theorem opLe_emb (a : m ≤ n) : OpLe (emb n m) 1 := .of_gram zero_le_one (by rw [emb_iso a, one_pow]; exact .one)

theorem low (h : k ≤ n) {e a} : (emb n k)ᵀ * emb n k = 1 ∧ re ⟨.refl _, e, a⟩ ⟨.refl _, fun i => e (i.castLE h), fun _ => a _⟩ (emb n k) = emb n k := by
  refine ⟨emb_iso h, ?_⟩
  --> ⊢ re { e := Equiv.refl (Fin n), s := e, sq := a } { e := Equiv.refl (Fin k), s := fun i => e (Fin.castLE h i), sq := ⋯ } (emb n k) = emb n k
  rw [show emb n k = submatrix 1 id (Fin.castLE h) by ext; /-> i✝ : Fin n;  j✝ : Fin k  ⊢ emb n k i✝ j✝ = submatrix 1 id (Fin.castLE h) i✝ j✝ -/ simp [emb, one_apply, Fin.ext_iff]]
  --> ⊢ re … … (submatrix 1 id (Fin.castLE h)) = submatrix 1 id (Fin.castLE h)
  ext; /-> i✝ : Fin n;  j✝ : Fin k  ⊢ re … … (submatrix 1 id (Fin.castLE h)) i✝ j✝ = submatrix 1 id (Fin.castLE h) i✝ j✝ -/ simp +contextual [re, one_apply, a]

def sw (P : Matrix a ι ℝ) (X : End W ι ι) : End W a a := fun w => P * X w * Pᵀ
theorem sw_mul (P : Matrix a κ ℝ) (Q) (X : End W ι ι) : sw (P * Q) X = sw P (sw Q X) := by funext; /-> x✝² : W;  x✝¹ x✝ : a  ⊢ sw (P * Q) X x✝² x✝¹ x✝ = sw P (sw Q X) x✝² x✝¹ x✝ -/ simp [sw, Matrix.mul_assoc]
theorem sw_sub (P : Matrix a ι ℝ) (X Y : End W ι ι) : sw P (X - Y) = sw P X - sw P Y := by funext; /-> x✝² : W;  x✝¹ x✝ : a  ⊢ sw P (X - Y) x✝² x✝¹ x✝ = (sw P X - sw P Y) x✝² x✝¹ x✝ -/ simp [sw, Matrix.mul_sub, Matrix.sub_mul]
@[simp] theorem sw_one (X : End W ι ι) : sw 1 X = X := by funext; /-> x✝² : W;  x✝¹ x✝ : ι  ⊢ sw 1 X x✝² x✝¹ x✝ = X x✝² x✝¹ x✝ -/ simp [sw]
theorem wide_sw (P : Matrix a ι ℝ) (X : End W ι ι) : wide (sw P X) = wide X * (P ⊗ₖ P)ᵀ := by net [sw]

theorem hs_sw {P : Matrix a ι ℝ} (o : OpLe P 1) (X : End W ι ι) : hs (wide (sw P X)) ≤ hs (wide X) := by
  grw [wide_sw, (o.kron o).transpose.hs_mul_right]; /-> ⊢ 1 * 1 * hs (wide X) ≤ hs (wide X) -/ simp

theorem Tn.cut {X : End H ι ι} {Y : End H κ κ} {I} {P Q : Sq κ} (i : Iᵀ * I = 1) (p : Qᵀ * P = 1) (a : hs (wide (sw Q Y)) ≤ N)
    (b : hs (wide (X - sw I Y)) ≤ d) (c : hs (wide (sw P (sw Iᵀ X - Y))) ≤ e) : Tn (gram X - gram Y) (d ^ 2 + 2 * N * e) := fun V N o => by
  --> ⊢ |(gram X - gram Y) ⬝ᵥ flat V| ≤ N * (d ^ 2 + 2 * N✝ * e)
  have k {a} [Fintype a] {A B : Matrix H a ℝ} {x y} (p : hs A ≤ x) (q : hs B ≤ y) : |ip (A * Bᵀ) V| ≤ x * (N * y) :=
    (abs_ip_le' p ((o.hs_mul_left B).trans (mul_le_mul_of_nonneg_left q o.1))).trans_eq' (congrArg abs (by net []))
  refine le_trans ?_ (((abs_add_three ..).trans (add_le_add_three (k b b) (k a c) (k c a))).trans_eq (by ring))
  --> ⊢ |(gram X - gram Y) ⬝ᵥ flat V| ≤ |ip (wide (X - sw I Y) * (wide (X - sw I Y))ᵀ) V + ip (wide (sw Q Y) * (wide (sw P (sw Iᵀ X - Y)))ᵀ) V + ip (wide (sw P (sw Iᵀ X - Y)) * (wide (sw Q Y))ᵀ) V|
  have s {a} (X Y : End H a a) : wide (X - Y) = wide X - wide Y := rfl
  have t {a b : Type} [Fintype a] {P : Matrix κ a ℝ} {Q : Matrix a κ ℝ} (h : P * Q = 1) (X : Matrix (κ × κ) b ℝ) : P ⊗ₖ P * (Q ⊗ₖ Q * X) = X := by
    rw [← Matrix.mul_assoc, ← mul_kronecker_mul, h, one_kronecker_one, Matrix.one_mul]
  rw [← ip_add_left, ← ip_add_left, ip_eq_dot, gram_wide, gram_wide]
  --> ⊢ |(flat (wide X * (wide X)ᵀ) - flat (wide Y * (wide Y)ᵀ)) ⬝ᵥ flat V| ≤ |flat (wide (X - sw I Y) * (wide (X - sw I Y))ᵀ + wide (sw Q Y) * (wide (sw P (sw Iᵀ X - Y)))ᵀ + wide (sw P (sw Iᵀ X - Y)) * (wide (sw Q Y))ᵀ) ⬝ᵥ flat V|
  refine (congrArg (|flat · ⬝ᵥ flat V|) (a₁ := wide X * (wide X)ᵀ - wide Y * (wide Y)ᵀ) ?_).le
  --> ⊢ wide X * (wide X)ᵀ - wide Y * (wide Y)ᵀ = … + …
  simp only [wide_sw, s, transpose_sub, transpose_mul, transpose_transpose, ← kroneckerMap_transpose, Matrix.mul_sub, Matrix.sub_mul, Matrix.mul_assoc,
    t i, t p, t (show Pᵀ * Q = 1 by simpa using congrArg transpose p)]
  --> ⊢ … = wide X * (wide X)ᵀ - wide Y * (kroneckerMap (fun x1 x2 => x1 * x2) Iᵀ Iᵀ * (wide X)ᵀ) - (wide X * (kroneckerMap (fun x1 x2 => x1 * x2) I I * (wide Y)ᵀ) - wide Y * (wide Y)ᵀ) + (wide Y * (kroneckerMap (fun x1 x2 => x1 * x2) Iᵀ Iᵀ * (wide X)ᵀ) - wide Y * (wide Y)ᵀ) + (wide X * (kroneckerMap (fun x1 x2 => x1 * x2) I I * (wide Y)ᵀ) - wide Y * (wide Y)ᵀ)
  abel

/-- A gate has the norm `c + δ` on the first `h` states, and `c` on the others. -/
structure Gt (L) [Fintype L] (h : ℕ) (c δ : ℝ) where
  {F : End L (Fin h) (Fin h)} {e : End L (Fin 1) (Fin 1)}
  tame : Tame F (c + δ) ∧ Tame e c
  pos : 1 ≤ c ∧ 0 ≤ δ

def wt (c δ : ℝ) (I : Matrix ι κ ℝ) : Sq ι := c • 1 + δ • (I * Iᵀ)

def Passes (h : ℕ) (P : Matrix (Fin m) (Fin n) ℝ) : Prop := ∃ t : ℝ, P * emb n h = t • emb m h ∧ emb h m * P = t • emb h n

theorem Passes.emb (a : h ≤ m) (b : h ≤ n) : Passes h (emb m n) := ⟨1, by simp [emb_mul, a, b]⟩
theorem Passes.tr {P : Matrix (Fin m) (Fin n) ℝ} : Passes h P → Passes h Pᵀ :=
  fun ⟨t, a⟩ => ⟨t, by simpa using congrArg transpose a.2, by simpa using congrArg transpose a.1⟩

theorem Passes.diag {a : Fin m → ℝ} (k : ∀ i : Fin m, h ≤ i ∨ a i = c) : Passes h (diagonal a) :=
  ⟨c, by constructor <;> ext <;> simp [Edge.emb] <;> grind⟩

namespace Gt
variable (G : Gt L h c δ) (F : Gt O h c δ)
protected def one : Gt (Fin 1) h c δ := ⟨⟨.one (by linr [G.pos]), .one G.pos.1⟩, G.pos⟩
def on (m) := pad (emb m h) G.F G.e
def both (X : End W (Fin m) (Fin m)) := cat (G.on m) (cat X (F.on m))

theorem comm {P : Matrix (Fin m) (Fin n) ℝ} : Passes h P → ∀ w, P * G.on n w = G.on m w * P := fun ⟨_, a, b⟩ w => by
  --> ⊢ P * G.on n w = G.on m w * P
  simp only [on, pad, emb_tr, Matrix.mul_add, Matrix.mul_sub, Matrix.mul_smul, ← Matrix.mul_assoc, a]
  --> ⊢ w✝ • emb m h * G.F w * emb h n + G.e w 0 0 • (P * 1 - w✝ • emb m h * emb h n) = (emb m h * G.F w * emb h m + G.e w 0 0 • (1 - emb m h * emb h m)) * P
  simp [Matrix.add_mul, Matrix.sub_mul, Matrix.mul_assoc, b]

theorem sw_both {P : Matrix (Fin m) (Fin n) ℝ} (p : Passes h P) (X : End W _ _) : sw P (G.both F X) = G.both F (sw P X) := by
  funext; simp only [sw, both, cat, ← Matrix.mul_assoc, G.comm p]; /-> x✝² : L × W × O;  x✝¹ x✝ : Fin m  ⊢ (G.on m x✝².1 * P * X x✝².2.1 * F.on n x✝².2.2 * Pᵀ) x✝¹ x✝ = (G.on m x✝².1 * P * X x✝².2.1 * Pᵀ * F.on m x✝².2.2) x✝¹ x✝ -/ simp only [Matrix.mul_assoc, F.comm p.tr]

theorem both_sub (X Y : End W (Fin m) _) : G.both F X - G.both F Y = G.both F (X - Y) := by funext; /-> x✝² : L × W × O;  x✝¹ x✝ : Fin m  ⊢ (G.both F X - G.both F Y) x✝² x✝¹ x✝ = G.both F (X - Y) x✝² x✝¹ x✝ -/ simp [both, cat, mul_sub, sub_mul]

theorem factor (a : h ≤ m) : ∃ g, Tame g 1 ∧ ∀ w, G.on m w = g w * wt c δ (emb m h) ∧ G.on m w = wt c δ (emb m h) * g w := by
  have k {a} [Fintype a] {F : End L a a} {c} (t : Tame F c) (p : 0 < c) : Tame (c⁻¹ • F) 1 := by
    refine t.imp ?_ ?_ <;> exact fun t => (t.smul c⁻¹).mono (by simp [abs_of_pos p, p.ne'])
  obtain ⟨p, q⟩ : 0 < c + δ ∧ 0 < c := by linr [G.pos]
  refine ⟨_, .pad (emb_iso a) (k G.tame.1 p) (k G.tame.2 q), fun w => ?_⟩
  --> w : L
  --> ⊢ G.on m w = pad (emb m h) ((c + δ)⁻¹ • G.F) (c⁻¹ • G.e) w * wt c δ (emb m h) ∧ G.on m w = wt c δ (emb m h) * pad (emb m h) ((c + δ)⁻¹ • G.F) (c⁻¹ • G.e) w
  constructor <;> simp [on, pad, wt, mul_add, add_mul, mul_sub, sub_mul, Matrix.mul_assoc, emb_mul', a] <;> match_scalars <;> field

theorem both_le (a : h ≤ m) {X : End W _ _} (k : hs2 (wide (sw (wt c δ (emb m h)) X)) ≤ d) : hs (wide (G.both F X)) ≤ √d := by
  obtain ⟨⟨g, a, b⟩, f, p, q⟩ := And.intro (G.factor a) (F.factor a)
  --> g : End L (Fin m) (Fin m);  a : Tame g 1
  --> b : ∀ (w : L), G.on m w = g w * wt c δ (emb m h) ∧ G.on m w = wt c δ (emb m h) * g w
  --> f : End O (Fin m) (Fin m);  p : Tame f 1
  --> q : ∀ (w : O), F.on m w = f w * wt c δ (emb m h) ∧ F.on m w = wt c δ (emb m h) * f w
  convert a.le p k using 3
  --> ⊢ G.both F X = cat g (cat (sw (wt c δ (emb m h)) X) f)
  · funext; /-> x✝² : L × W × O;  x✝¹ x✝ : Fin m  ⊢ G.both F X x✝² x✝¹ x✝ = cat g (cat (sw (wt c δ (emb m h)) X) f) x✝² x✝¹ x✝ -/ simp only [both, cat, sw, (b _).1, (q _).2, mul_assoc, show (wt c δ (emb m h))ᵀ = wt c δ (emb m h) by simp [wt]]
  --> ⊢ √d = 1 * 1 * √d
  · simp

include G in
theorem wt_le (a : h ≤ m) {X : End W _ _} (k : hs2 (wide (sw (wt c δ (emb m h)) X)) ≤ d) : hs (wide X) ≤ √d :=
  (G.one.both_le G.one a k).trans_eq' (by simp [hs, hs2, wide, both, cat, on, Gt.one, pad, Fintype.sum_prod_type])

theorem on_eq (a : h ≤ m ∧ m ≤ n) : let X m n w := emb m h * G.F w * emb h n + G.e w 0 0 • (emb m n - emb m h * emb h n)
    pre (emb n m) (G.on m) = X n m ∧ post (G.on m) (emb n m) = X m n := by
  constructor <;> funext <;> simp [pre, post, on, pad, Matrix.mul_add, Matrix.add_mul, Matrix.mul_sub, Matrix.sub_mul, Matrix.mul_assoc, emb_mul, emb_mul', a]
end Gt

theorem pad_apply (f : ℕ → ℕ → ℝ) : emb m h * of (fun i j : Fin h => f i j) * emb h n + c • (emb m n - emb m h * emb h n) =
    of fun (i : Fin m) (j : Fin n) => if i.1 < h ∧ j.1 < h then f i j else if i.1 = j then c else 0 := by
  ext i j; rw [← emb_tr (m := n) (n := h)]
  --> i : Fin m;  j : Fin n
  --> ⊢ ((emb m h * of fun i j => f ↑i ↑j) * (emb n h)ᵀ + c • (emb m n - emb m h * (emb n h)ᵀ)) i j = of (fun i j => …) i j
  simp only [emb, Matrix.add_apply, Matrix.smul_apply, Matrix.sub_apply, mul_apply, of_apply, transpose_apply, boole_mul, mul_boole, fun l => sum_emb (n := h) (k := i) (f · l),
    sum_emb (fun l => if i < h then f i l else 0), sum_emb (fun l => if i.1 = l then 1 else 0)]
  --> ⊢ (if ↑j < h then if ↑i < h then f ↑i ↑j else 0 else 0) + c • ((if ↑i = ↑j then 1 else 0) - if ↑j < h then if ↑i = ↑j then 1 else 0 else 0) = …
  split_ifs <;> first | omega | simp

def Val.wt (h : ℕ) (c δ : ℝ) (a : Val fun i : Fin n => if i.1 < h then c + δ else c) : Val (wt c δ (emb n h)) := ⟨diagonal a.1, by
  --> ⊢ diagonal a.v = Edge.wt c δ (emb n h)
  ext i j; simp only [a.2, Edge.wt, emb, Matrix.add_apply, Matrix.smul_apply, mul_apply, of_apply, transpose_apply, boole_mul, sum_emb (fun l => if j.1 = l then 1 else 0)]
  --> i j : Fin n
  --> ⊢ diagonal (fun i => if ↑i < h then c + δ else c) i j = c • 1 i j + δ • if ↑i < h then if ↑j = ↑i then 1 else 0 else 0
  simp only [one_apply, diagonal_apply, smul_eq_mul]; /-> ⊢ (if i = j then if ↑i < h then c + δ else c else 0) = (c * if i = j then 1 else 0) + δ * … -/ grind⟩

def Close (h : ℕ) (c δ : ℝ) (X : End W (Fin n) (Fin n)) (Y : End W (Fin m) (Fin m)) (d τ : ℝ) : Prop :=
  ∀ {L O : Type} [Fintype L] [DecidableEq L] [Fintype O] [DecidableEq O] (G : Gt L h c δ) (F : Gt O h c δ),
    Tn (gram (G.both F X) - gram (G.both F Y)) τ ∧ hs (wide X) ≤ d + hs (wide Y)

def dif (A : End (Fin 6) ι ι) (B : End (Fin 6) κ κ) (P : Matrix a ι ℝ) (Q : Matrix a κ ℝ) (k : ℕ) : ℝ :=
  hs2 (wide (sw P (word A (n := k)) - sw Q (word B)))

theorem Close.of_dif {l A B} (P : Val (emb n j)) (Q : Val (emb m l)) (I : Val (emb n m)) (x : Val (wt c δ (emb n h))) (y : Val (wt c δ (emb m h))) (o : h ≤ m ∧ m ≤ n)
    {a b : Fin m → ℝ} (p : ∀ i : Fin m, b i * a i = 1 ∧ (h ≤ i ∨ a i = τ)) (hd : dif A B (x.1 * P.1) (x.1 * (I.1 * Q.1)) k ≤ d)
    (he : let M := diagonal a * y.1; dif A B (M * (I.1ᵀ * P.1)) (M * Q.1) k ≤ e)
    (hn : let z := (Val.nil (a := Fin m)).1; dif B B (z * zᵀ * Q.1) (diagonal b * y.1 * Q.1) k ≤ N) :
    Close h c δ (sw (emb n j) (word A (n := k))) (sw (emb m l) (word B)) √d (√d ^ 2 + 2 * √N * √e) := fun G F => by
  --> ⊢ Tn (gram (G.both F (sw (emb n j) (word A))) - gram (G.both F (sw (emb m l) (word B)))) (√d ^ 2 + 2 * √N * √e) ∧ hs (wide (sw (emb n j) (word A))) ≤ √d + hs (wide (sw (emb m l) (word B)))
  have u := Passes.diag (p · |>.2)
  --> u : Passes h (diagonal a)
  have v : Passes h (diagonal b) := .diag fun i => (p i).2.imp_right (· ▸ eq_inv_of_mul_eq_one_left (p i).1)
  have w {P} : Passes h P → P * wt c δ (emb m h) = wt c δ (emb m h) * P := fun ⟨_, a, b⟩ => by
    --> p : ∀ (i : Fin m), b✝ i * a✝ i = 1 ∧ (h ≤ ↑i ∨ a✝ i = τ)
    --> hd : dif A B (x.v * P✝.v) (x.v * (I.v * Q.v)) k ≤ d
    --> he : let M := diagonal a✝ * y.v; dif A B (M * (I.vᵀ * P✝.v)) (M * Q.v) k ≤ e
    --> hn : let z := Val.nil.v; dif B B (z * zᵀ * Q.v) (diagonal b✝ * y.v * Q.v) k ≤ N
    --> u : Passes h (diagonal a✝);  v : Passes h (diagonal b✝);  P : Matrix (Fin m) (Fin m) ℝ
    --> x✝ : Passes h P;  a : P * emb m h = w✝ • emb m h;  b : emb h m * P = w✝ • emb h m
    --> ⊢ P * wt c δ (emb m h) = wt c δ (emb m h) * P
    simp [wt, mul_add, add_mul, ← Matrix.mul_assoc P, a, Matrix.mul_assoc (emb m h), b]
  have z (X : End (Word k) (Fin l) _) (Y : End _ (Fin m) _) : hs2 (wide (sw 0 X - Y)) = hs2 (wide Y) := by simp [hs2, wide, sw]
  simp only [dif, Val.eq, Matrix.zero_mul, Matrix.one_mul, w u, w v, sw_mul (_ * _), sw_mul (wt c δ (emb n h)), ← sw_sub, z] at hd he hn
  --> hd : hs2 (wide (sw (wt c δ (emb n h)) (sw (emb n j) (word A) - sw (emb n m * emb m l) (word B)))) ≤ d
  --> he : hs2 (wide (sw (wt c δ (emb m h) * diagonal a) (sw ((emb n m)ᵀ * emb n j) (word A) - sw (emb m l) (word B)))) ≤ e
  --> hn : hs2 (wide (sw (wt c δ (emb m h) * diagonal b) (sw (emb m l) (word B)))) ≤ N
  simp only [sw_mul] at hd he hn
  --> hd : hs2 (wide (sw (wt c δ (emb n h)) (sw (emb n j) (word A) - sw (emb n m) (sw (emb m l) (word B))))) ≤ d
  --> he : hs2 (wide (sw (wt c δ (emb m h)) (sw (diagonal a) (sw (emb n m)ᵀ (sw (emb n j) (word A)) - sw (emb m l) (word B))))) ≤ e
  --> hn : hs2 (wide (sw (wt c δ (emb m h)) (sw (diagonal b) (sw (emb m l) (word B))))) ≤ N
  have t := o.1.trans o.2
  --> t : h ≤ n
  generalize sw (emb n j) (word A (n := k)) = X, sw (emb m l) (word B (n := k)) = Y at *
  --> X : End (Fin k → Fin 6) (Fin n) (Fin n);  Y : End (Fin k → Fin 6) (Fin m) (Fin m)
  --> hd : hs2 (wide (sw (wt c δ (emb n h)) (X - sw (emb n m) Y))) ≤ d
  --> he : hs2 (wide (sw (wt c δ (emb m h)) (sw (diagonal a) (sw (emb n m)ᵀ X - Y)))) ≤ e
  --> hn : hs2 (wide (sw (wt c δ (emb m h)) (sw (diagonal b) Y))) ≤ N
  --> ⊢ Tn (gram (G.both F X) - gram (G.both F Y)) (√d ^ 2 + 2 * √N * √e) ∧ hs (wide X) ≤ √d + hs (wide Y)
  refine ⟨.cut (P := diagonal a) (Q := diagonal b) (emb_iso o.2) (by simp [p]) ?_ ?_ ?_, ?_⟩
  --> ⊢ hs (wide (sw (diagonal b) (G.both F Y))) ≤ √N
  · rw [G.sw_both F v]; /-> ⊢ hs (wide (G.both F (sw (diagonal b) Y))) ≤ √N -/ exact G.both_le F o.1 hn
  --> ⊢ hs (wide (G.both F X - sw (emb n m) (G.both F Y))) ≤ √d
  · rw [G.sw_both F (.emb t o.1), G.both_sub]; /-> ⊢ hs (wide (G.both F (X - sw (emb n m) Y))) ≤ √d -/ exact G.both_le F t hd
  --> ⊢ hs (wide (sw (diagonal a) (sw (emb n m)ᵀ (G.both F X) - G.both F Y))) ≤ √e
  · rw [G.sw_both F (.tr (.emb t o.1)), G.both_sub, G.sw_both F u]; /-> ⊢ hs (wide (G.both F (sw (diagonal a) (sw (emb n m)ᵀ X - Y)))) ≤ √e -/ exact G.both_le F o.1 he
  --> ⊢ hs (wide X) ≤ √d + hs (wide Y)
  · grw [← G.wt_le t hd, ← hs_sw (opLe_emb o.2) Y, ← hs_add_le]; /-> ⊢ hs (wide X) ≤ hs (wide (X - sw (emb n m) Y) + wide (sw (emb n m) Y)) -/ exact (congrArg (hs <| wide ·) (sub_add_cancel X (sw _ Y))).ge

/-- `t` stacks `k` copies of a wall under an end. -/
abbrev Stacker (L H) := ∀ {m n}, End (Fin 6) (Fin n) (Fin n) → End L (Fin n) (Fin m) → End H (Fin n) (Fin m)
def Tower (t : Stacker L H) (k : ℕ) : Prop := ∃ σ : H ≃ Word k × L, ∀ m n A f i, @t m n A f i = word A (σ i).1 * f (σ i).2

variable {t : Stacker O H}
theorem Tower.top : Tower (H := L) (fun _ f => f) 0 := ⟨.symm (.uniqueProd ..), by simp⟩

theorem Tower.step : Tower t k → Tower (fun A f => cat A (t A f)) (k + 1) := fun ⟨σ, a⟩ =>
  ⟨.trans (.prodCongr (.refl _) σ) (.trans (.symm (.prodAssoc ..)) (.prodCongr (Fin.consEquiv fun _ => Fin 6) (.refl _))),
    by simp [cat, a, Fin.consEquiv, FL.word_cons, Matrix.mul_assoc]⟩

def Gt.wall (G : Gt L h c δ) (F : Gt O h c δ) (t : Stacker O H) (A : End (Fin 6) (Fin n) (Fin n)) (m) :=
  cat (post (G.on m) (emb n m)) (t A (pre (emb n m) (F.on m)))

theorem Tower.close {l} {A : End _ (Fin j) (Fin j)} {B : End _ (Fin l) (Fin l)} (a : Tower t k) (G : Gt L h c δ) (F)
    (b : Close h c δ (sw (emb n j) (word A (n := k))) (sw (emb m l) (word B)) d τ) : Tn (gram (G.wall F t A n) - gram (G.wall F t B m)) τ := by
  obtain ⟨σ, a⟩ := a
  --> σ : H ≃ Word k × O
  --> a : ∀ (m n : ℕ) (A : End (Fin 6) (Fin n) (Fin n)) (f : End O (Fin n) (Fin m)) (i : H), (fun {m n} => t) A f i = word A (σ i).1 * f (σ i).2
  let π := (Equiv.refl L).prodCongr σ
  have e {n} (A m) : G.wall F t A m = G.both F (sw (emb m n) (word A)) ∘ π := by funext; /-> x✝² : L × H;  x✝¹ x✝ : Fin m  ⊢ G.wall F (fun {m n} => t) A m x✝² x✝¹ x✝ = (G.both F (sw (emb m n) (word A)) ∘ ⇑π) x✝² x✝¹ x✝ -/ simp [Gt.wall, Gt.both, cat, pre, post, sw, a, π, Matrix.mul_assoc]
  rw [e, e]
  --> ⊢ Tn (gram (G.both F (sw (emb n j) (word A)) ∘ ⇑π) - gram (G.both F (sw (emb m l) (word B)) ∘ ⇑π)) τ
  refine fun V N o => ((b G F).1 _ N (o.submatrix π.symm π.symm)).trans_eq' (congrArg abs (.symm ?_))
  --> V : Matrix (L × H) (L × H) ℝ;  N : ℝ;  o : OpLe V N
  --> ⊢ … ⬝ᵥ flat V = (gram (G.both F (sw (emb n j) (word A))) - gram (G.both F (sw (emb m l) (word B)))) ⬝ᵥ flat (V.submatrix ⇑π.symm ⇑π.symm)
  exact Fintype.sum_equiv (π.prodCongr π) _ _ fun _ => by simp [gram, flat]

end
end Edge
end

section -- Small.Gate
/-! The true slab. Its top cap is stored, and its bottom cap is the exact inverse, which is near the stored one. -/
namespace Small
open TN Matrix Finset
open scoped Kronecker
noncomputable section
set_option maxHeartbeats 200000
fintypes H H' a c d u o m p x y
variable [Chg H] [Chg H'] {n k : ℕ} {ε z : ZMod 4} {e e' e'' α β γ δ : ℝ}

theorem hs_tiny {A : Matrix a c ℝ} (h : hs2 A ≤ e) (k : e ≤ 0.00001) : hs A ≤ 0.009 := (hs_le_iff (by norm_num)).2 (by linr [h, k])

theorem exists_inv {h : Matrix a c ℝ} {g' : Matrix c a ℝ} (i : hs2 (h * g' - 1) ≤ e) (k : e ≤ 0.00001) (q : a ≃ c) : ∃ g : Matrix c a ℝ, h * g = 1 ∧ g * h = 1 := by
  obtain ⟨g, b⟩ := ((isUnit_iff_isUnit_det (h * g')).2 <| Ne.isUnit fun b => by
    --> b : (h * g').det = 0  ⊢ False
    obtain ⟨v, b, c⟩ := exists_mulVec_eq_zero_iff.2 b
    --> h : Matrix a c✝ ℝ;  g' : Matrix c✝ a ℝ;  q : a ≃ c✝;  v : a → ℝ;  b : v ≠ 0;  c : (h * g') *ᵥ v = 0
    exact absurd ((OpLe.of_hs (hs_tiny i k)).abs_eigen (d := -1) b (by simp [sub_mulVec, c])) (by norm_num)).exists_right_inv
  --> g : Matrix a a ℝ;  b : h * g' * g = 1
  rw [Matrix.mul_assoc] at b
  --> b : h * (g' * g) = 1
  exact ⟨_, b, (mul_eq_one_comm_of_equiv q).1 b⟩

theorem inv_near {h : Matrix a c ℝ} {g g' : Matrix c a ℝ} (i : hs2 (h * g' - 1) ≤ e) (k : e ≤ 0.00001) (b : g * h = 1) (s : hs g' ≤ α) :
    hs g ≤ 1.01 * α ∧ hs (g - g') ≤ 1.01 * α * √e := by
  have c : g' - g = g * (h * g' - 1) := by simp [Matrix.mul_sub, ← Matrix.mul_assoc, b]
  have t := hs_sub_le g' (g' - g)
  --> t : hs (g' - (g' - g)) ≤ hs g' + hs (g' - g)
  grw [sub_sub_cancel, c, hs_mul_le, hs_tiny i k, s] at t
  --> t : hs g ≤ α + hs g * 9e-3
  replace t : hs g ≤ 1.01 * α := by linr [t, hs_nonneg g]
  exact ⟨t, by rw [hs_sub_comm, c]; /-> ⊢ hs (g * (h * g' - 1)) ≤ 1.01 * α * √e -/ exact hs_mul_le' t (hs_of i)⟩

abbrev Arm (H : Type) := H → Fin 6 → Fin 6 → ℝ
def Gr (ε : ZMod 4) (R : Arm H) : Prop := ∀ w p y, R w p y = 0 ∨ cg w + ε * cg y = ε * cg p
def gate (L R : Arm H) : Matrix Two Two ℝ := of fun i j => ∑ w, R w i.1 j.1 * L w i.2 j.2
def wire (ε) (R : Arm H) : Matrix (Wire ε) H ℝ := of fun x w => R w x.o x.m
def m3 (R : Arm H) : Matrix H Two ℝ := of fun w j => R w j.1 j.2
def m6 (g : Fin 6 → Fin 6 → Fin 6 → Arm (Fin 6)) : Matrix Three Three ℝ := of fun i j => g i.1 i.2.1 i.2.2 j.1 j.2.1 j.2.2

variable {L R : Arm H} {L' R' : Arm H'} {g : Matrix Three Three ℝ}

theorem slice_cap (d u) : TN.slice (cap ε g (gate L R)) d u * wire ε R = wire ε R * TN.slice (capT L g R) d u := by net [cap, gate, wire, sum_wire]

theorem rng_cap [NeZero n] (h : Gr ε R) : rng (capT L g R) n z = rng (cap ε g (gate L R)) n z := by
  refine rng_move (g := wire ε R) (fun x w a => show ε * _ + 0 = _ by linear_combination -(h ..).resolve_left a)
    (fun l d r u => ∑ x, L l d.1 x * g (x, d.2.1, r.m) u * if d.2.2 = r.o then 1 else 0) ?_ ?_ <;> intros <;> net [cap, gate, wire, sum_wire]

theorem capT_cons {l d r u} (a : Gr (-ε) L) (b : Deg g 0) (c : Gr ε R) (h : capT L g R l d r u ≠ 0) : cg l + ε * cg d = cg r + ε * cg u := by
  obtain ⟨x, -, h⟩ := exists_ne_zero_of_sum_ne_zero h
  --> x : Fin 6;  h : ∑ y, L l d.1 x * g (x, d.2.1, y) u * R r d.2.2 y ≠ 0
  obtain ⟨y, -, h⟩ := exists_ne_zero_of_sum_ne_zero h
  --> y : Fin 6;  h : L l d.1 x * g (x, d.2.1, y) u * R r d.2.2 y ≠ 0
  simp only [mul_ne_zero_iff] at h
  --> h : (L l d.1 x ≠ 0 ∧ g (x, d.2.1, y) u ≠ 0) ∧ R r d.2.2 y ≠ 0
  simp only [← b _ _ h.1.2, cg_pair d, cg_pair d.2, cg_pair (_, _)]
  --> ⊢ cg l + ε * (cg d.1 + (cg d.2.1 + cg d.2.2)) = cg r + ε * (cg x + (cg d.2.1 + cg y) + 0)
  linear_combination (a ..).resolve_left h.1.1 - (c ..).resolve_left h.2

theorem tn_vcat (X : Ten H d H u) (Y : Ten H' u H' a) : tn (vcat X Y) ≤ tn X * tn Y := (hs_cat ..).trans_eq' (congrArg Real.sqrt (by net []))

theorem tn_cap : tn (capT L g R) ≤ hs (m3 L) * (hs g * hs (m3 R)) := by
  have := hs_cat (of <| L ·) (cat (stk fun x (m : _ × _) y => g (x, m.1, y) m.2) (tr (of <| R ·)))
  --> this : hs (wide (cat (fun x => of (L x)) (cat (stk fun x m y => g (x, m.1, y) m.2) (tr fun x => of (R x))))) ≤ hs (wide fun x => of (L x)) * hs (wide (cat (stk fun x m y => g (x, m.1, y) m.2) (tr fun x => of (R x))))
  grw [hs_cat (stk _)] at this
  --> this : … ≤ hs (wide fun x => of (L x)) * (hs (wide …) * hs (wide (tr fun x => of (R x))))
  refine le_of_eq_of_le ?_ (this.trans_eq (congrArg₂ _ ?_ (congrArg₂ _ ?_ ?_))) <;> refine congrArg Real.sqrt ?_ <;> net [m3]

def back : Three ≃ Three := Function.Involutive.toPerm (fun x => (FL.R x.2.2, FL.R x.2.1, FL.R x.1)) fun _ => by simp
theorem back_eq (x) : back x = (FL.R x.2.2, FL.R x.2.1, FL.R x.1) := rfl

structure Fine (ε : ZMod 4) (P : H → H → ℝ) (L : Arm H) (g : Fin 6 → Fin 6 → Fin 6 → Arm (Fin 6)) (R : Arm H) : Prop where
  symm : ∀ i j, P i j = P j i
  LR : ∀ w p y, ∑ v, P w v * L v p y = R w (FL.R p) (FL.R y)
  l : Gr (-ε) L
  r : Gr ε R
  g : ∀ a b c d e f, m6 g (back (a, b, c)) (back (d, e, f)) = g a b c d e f ∧ (g a b c d e f = 0 ∨ cg (a, b, c) = cg (d, e, f))

theorem Fine.deg {P g} (h : Fine ε P L g R) : Deg (m6 g) 0 := fun _ _ a => (add_zero _).trans ((h.g ..).2.resolve_left a)

theorem Fine.mir {P g} (h : Fine ε P L g R) : Mir (of P) (capT L (m6 g) R) back back := fun d u => by
  --> ⊢ (TN.slice (capT L (m6 g) R) d u)ᵀ * of P = of P * TN.slice (capT L (m6 g) R) (back d) (back u)
  ext i j
  --> i j : H
  --> ⊢ ((TN.slice (capT L (m6 g) R) d u)ᵀ * of P) i j = (of P * TN.slice (capT L (m6 g) R) (back d) (back u)) i j
  let e := Function.Involutive.toPerm _ FL.R_R
  refine .trans ?_ ((Fintype.sum_equiv ((e.prodCongr e).trans (.prodComm ..))
    (fun x => (∑ v, P v j * L v d.1 x.1) * m6 g (x.1, d.2.1, x.2) u * R i d.2.2 x.2)
    (fun x => R j (FL.R d.1) x.2 * m6 g (x.1, FL.R d.2.1, x.2) (back u) * ∑ v, P i v * L v (FL.R d.2.2) x.1) fun x => ?_).trans ?_)
  --> ⊢ … = ∑ x, (∑ v, P v j * L v d.1 x.1) * m6 g (x.1, d.2.1, x.2) u * R i d.2.2 x.2
  · net []
  --> x : Fin 6 × Fin 6  ⊢ (long)
  · simp [h.symm _ j, h.LR, show ⇑e = FL.R from rfl]; /-> ⊢ (m6 g (x.1, d.2.1, x.2) u = m6 g (FL.R x.2, FL.R d.2.1, FL.R x.1) (back u) ∨ R j (FL.R d.1) (FL.R x.1) = 0) ∨ R i d.2.2 x.2 = 0 -/ exact .inl (.inl (h.g ..).1.symm)
  --> ⊢ ∑ x, R j (FL.R d.1) x.2 * m6 g (x.1, FL.R d.2.1, x.2) (back u) * ∑ v, P i v * L v (FL.R d.2.2) x.1 = …
  · net [back_eq]

theorem mir_b3 : Mir (of fun i j => if j = FL.J i then 1 else 0) b3 back back := fun d u => by
  --> ⊢ ((TN.slice b3 d u)ᵀ * of fun i j => if j = FL.J i then 1 else 0) = (of fun i j => if j = FL.J i then 1 else 0) * TN.slice b3 (back d) (back u)
  generalize e : of _ = P
  --> P : Matrix (Fin 6) (Fin 6) ℝ;  e : (of fun i j => if j = FL.J i then 1 else 0) = P
  --> ⊢ (TN.slice b3 d u)ᵀ * P = P * TN.slice b3 (back d) (back u)
  have k (d u) : (TN.slice FL.b d u)ᵀ * P = P * TN.slice FL.b (FL.R d) (FL.R u) := by
    ext i j; rw [← FL.J_J j]; /-> i j : Fin 6  ⊢ ((TN.slice FL.b d u)ᵀ * P) i (FL.J (FL.J j)) = (P * TN.slice FL.b (FL.R d) (FL.R u)) i (FL.J (FL.J j)) -/ simp [← e, mul_apply, TN.slice, (Function.Involutive.injective FL.J_J).eq_iff, FL.b_flip, -FL.J_J]
  show (TN.slice FL.b _ _ * (TN.slice FL.b _ _ * TN.slice FL.b _ _))ᵀ * P = P * (TN.slice FL.b _ _ * (TN.slice FL.b _ _ * TN.slice FL.b _ _))
  --> ⊢ (TN.slice FL.b d.1 u.1 * (TN.slice FL.b d.2.1 u.2.1 * TN.slice FL.b d.2.2 u.2.2))ᵀ * P = P * (TN.slice FL.b (back d).1 (back u).1 * (TN.slice FL.b (back d).2.1 (back u).2.1 * TN.slice FL.b (back d).2.2 (back u).2.2))
  simp only [transpose_mul, mul_assoc, k, ← mul_assoc _ P, back_eq]

/-- A layer is sketched in two steps, one for each horizontal leg. -/
structure Sides (X : Ten H d H u) (a : Type) [Fintype a] where
  (l : Matrix (H × d) a ℝ) (r : Matrix (H × a) u ℝ)
  eq : vert X = cat (fun i => of fun d => l (i, d)) fun i => of fun d => r (i, d)

def Sides.bottom (L : H → o → x → ℝ) (g : Matrix (x × m × y) u ℝ) (R : H → p → y → ℝ) : Sides (capT L g R) (x × m × p) :=
  ⟨steps% "xmp lox lomp" L, (steps% "xmy rpy rxmp" R : Matrix _ (x × m × y) ℝ) * g, by layer []⟩
def Sides.top (L : H → o → x → ℝ) (g : Matrix (x × m × y) u ℝ) (R : H → p → y → ℝ) : Sides (flipH (flipV (capT L g R))) (x × m × p) :=
  ⟨(1 : Matrix H H ℝ) ⊗ₖ gᵀ * (steps% "xmp rpy rxmy" R : Matrix (H × x × m × y) (x × m × p) ℝ), steps% "omp lox lxmp" L, by layer []⟩
def Sides.row (K : Ten H d H u) : Sides K (H × d) := ⟨1, of fun i => K i.2.1 i.2.2 i.1, by net []⟩
def Sides.b3 : Sides b3 (Fin 6 × Three) := ⟨steps% "uvsc tbsv utbc latu labc" FL.b FL.b, steps% "uvw scrw ruvsc" FL.b, by layer [Small.b3, hcat]⟩

def abreast (A : Matrix (H × a) c ℝ) (B : Matrix (H × d) u ℝ) (S : Matrix (c ⊕ u) (c ⊕ u) ℝ) : Matrix (a ⊕ d) (a ⊕ d) ℝ :=
  let W : Matrix (H × (a ⊕ d)) _ ℝ := fromCols ((1 : Matrix H H ℝ) ⊗ₖ fromRows (1 : Matrix a a ℝ) (0 : Matrix d a ℝ) * A)
    ((1 : Matrix H H ℝ) ⊗ₖ fromRows (0 : Matrix a d ℝ) (1 : Matrix d d ℝ) * B)
  ptrace (W * S * Wᵀ)

theorem abreast_eq (A : Matrix (H × a) c ℝ) (B : Matrix (H × d) u ℝ) (X : End o c x) (Y : End o u x) :
    abreast A B (flow (atop X Y)) = flow (atop (cat (fun i => of fun d => A (i, d)) X) (cat (fun i => of fun d => B (i, d)) Y)) := by
  rw [← cat_blk, ← flow_cat, ← (Val.blk ⟨A, rfl⟩ ⟨B, rfl⟩ .nil : Val (tall (blk (fun i => of fun d => A (i, d)) fun i => of fun d => B (i, d)))).2]
  --> ⊢ abreast A B (flow (atop X Y)) = ptrace (({ v := A, eq := ⋯ }.blk { v := B, eq := ⋯ } Val.nil).v * flow (atop X Y) * ({ v := A, eq := ⋯ }.blk { v := B, eq := ⋯ } Val.nil).vᵀ)
  simp only [abreast, Val.blk]
  simp [Val.eq]

theorem flow_atop {X : End o a x} {Y : End o c x} {X' : End m a x} {Y'} (σ : o ≃ m) (h : X = X' ∘ σ) (k : Y = Y' ∘ σ) : flow (atop X Y) = flow (atop X' Y') := by
  subst h k; ext; /-> i✝ j✝ : a ⊕ c  ⊢ flow (atop (X' ∘ ⇑σ) (Y' ∘ ⇑σ)) i✝ j✝ = flow (atop X' Y') i✝ j✝ -/ exact Fintype.sum_equiv (σ.prodCongr (.refl _)) _ _ fun _ => rfl

theorem Sides.cat {X : Ten H d H u} (s : Sides X a) (M : Ten H' u H' c) : cat (fun i => of fun d => s.l (i, d)) (cat (fun i => of fun d => s.r (i, d)) (vert M)) =
    vert (vcat X M) ∘ (Equiv.prodAssoc ..).symm.trans (.prodProdProdComm ..) :=
  funext fun i => .trans (by rw [s.eq]; exact (Matrix.mul_assoc ..).symm) (show vert X (i.1, i.2.1) * vert M i.2.2 = _ from rfl)

def Val.gate (L R : Arm H) : Val (gate L R) := ⟨steps% "yx wpy wpx wox po" R L, by layer [Small.gate]⟩

/-- `M` is `k` rows under the cap `T`. -/
structure Twin (T : Ten (Wire (-1)) Three (Wire (-1)) Three) (k : ℕ) (P : Matrix H H ℝ) (M : Ten H Three H Three) (B : Ten H u H Three) where
  mir : Mir P M back back
  cons : Cons M (k * 2)
  rng : ∀ (n) [NeZero n] (z), rng M n z = rng b3 n z ^ k * (rng T n z)ᵀ
  eta : Val (flow (atop (vert M) (vert B)))

def Fine.twin {P g} (h : Fine (-1) P L g R) (L' : Arm H) (g' : Matrix Three u ℝ) (R' : Arm H) :
    Twin (cap (-1) (m6 g) (gate L R)) 0 (of P) (flipV (capT L (m6 g) R)) (flipV (capT L' g' R')) :=
  ⟨fun _ _ => h.mir _ _, fun _ _ _ _ a => by linear_combination capT_cons h.l h.deg h.r a, fun _ _ _ => by rw [pow_zero, one_mul, ← rng_cap h.r]; /-> ⊢ rng (flipV (capT L (m6 g) R)) x✝² x✝ = (rng (capT L (m6 g) R) x✝² x✝)ᵀ -/ rfl,
    .mk (let s := Sides.top L (m6 g) R; let t := Sides.top L' g' R'; let I : Matrix _ Three ℝ := fromRows 1 1
    abreast s.l t.l (abreast s.r t.r (I * (1 : Matrix Three Three ℝ) * Iᵀ))) <| by
    --> ⊢ (let s := Sides.top L (m6 g) R; let t := Sides.top L' g' R'; let I := fromRows 1 1; abreast s.l t.l (abreast s.r t.r (I * 1 * Iᵀ))) = flow (atop (vert (flipV (capT L (m6 g) R))) (vert (flipV (capT L' g' R'))))
    dsimp only
    --> ⊢ abreast (Sides.top L (m6 g) R).l (Sides.top L' g' R').l (abreast (Sides.top L (m6 g) R).r (Sides.top L' g' R').r (fromRows 1 1 * 1 * (fromRows 1 1)ᵀ)) = …
    rw [show _ * _ᵀ = flow (atop (1 : End Unit Three Three) 1) by rw [Matrix.mul_one]; ext; simp [flow, tall, tr, atop, mul_apply, Fintype.sum_prod_type, -fromRows_mul], abreast_eq, abreast_eq]
    --> ⊢ flow (atop (cat (fun i => of fun d => (Sides.top L (m6 g) R).l (i, d)) (cat (fun i => of fun d => (Sides.top L (m6 g) R).r (i, d)) 1)) (cat (fun i => of fun d => (Sides.top L' g' R').l (i, d)) (cat (fun i => of fun d => (Sides.top L' g' R').r (i, d)) 1))) = …
    apply flow_atop (((Equiv.refl H).prodCongr (.prodPUnit H)).trans (.prodComm ..)) <;>
    layer [Sides.top, Function.comp, Pi.one_apply, Equiv.trans_apply, Equiv.prodCongr_apply, Equiv.prodComm_apply, Equiv.prodPUnit_apply, Prod.map, Prod.swap, Equiv.refl_apply]⟩

variable {T : Ten (Wire (-1)) Three (Wire (-1)) Three} {P' : Matrix H' H' ℝ} {M : Ten H' Three H' Three} {B : Ten H' u H' Three} (t : Twin T k P' M B)

def Twin.step {P} (e : P = fun i j => if j = FL.J i then (1 : ℝ) else 0) (K : Ten (Fin 6) d (Fin 6) u) : Twin T (k + 1) (of P ⊗ₖ P') (vcat b3 M) (vcat K B) :=
  ⟨.vcat (e ▸ mir_b3) t.1, by convert (cons_b.hcat (cons_b.hcat cons_b)).vcat t.2 using 1 <;> [rfl; rw [Nat.cast_succ, add_mul, add_comm]]; /-> ⊢ 1 * 2 + ↑k * 2 = 2 + (2 + 2) + ↑k * 2 -/ rfl,
    fun _ _ _ => by rw [rng_vcat, t.3, pow_succ', mul_assoc],
    abreast Sides.b3.l (Sides.row K).l (abreast Sides.b3.r (Sides.row K).r t.4.1), by rw [t.4.2, abreast_eq, abreast_eq]; /-> ⊢ flow (atop (cat (fun i => of fun d => Sides.b3.l (i, d)) (cat (fun i => of fun d => Sides.b3.r (i, d)) (vert M))) (cat (fun i => of fun d_1 => (Sides.row K).l (i, d_1)) (cat (fun i => of fun d_1 => (Sides.row K).r (i, d_1)) (vert B)))) = flow (atop (vert (vcat b3 M)) (vert (vcat K B))) -/ exact flow_atop _ (Sides.cat ..) (Sides.cat ..)⟩

def Twin.diff {M' : Ten H d H Three} {B' : Ten H d H u} (x : Sides M' a) (y : Sides B' c) : Val (hs2 (wide (vert (vcat M' M - vcat B' B)))) :=
  (Val.beside (X := fun i => of fun d => x.l (i, d)) ⟨x.l, rfl⟩ (.smul (X := fun i => of fun d => y.l (i, d)) (-1) ⟨y.l, rfl⟩)).tap
    ⟨abreast x.r y.r t.4.1, (congrArg _ t.4.2).trans (abreast_eq ..)⟩ <| by
  --> ⊢ hs2 (wide (cat (beside (fun i => of fun d_1 => x.l (i, d_1)) (-1 • fun i => of fun d_1 => y.l (i, d_1))) (atop (cat (fun i => of fun d_1 => x.r (i, d_1)) (vert M)) (cat (fun i => of fun d_1 => y.r (i, d_1)) (vert B))))) = hs2 (wide (vert (vcat M' M - vcat B' B)))
  cats; rw [neg_one_smul, sub_eq_add_neg, x.cat, y.cat]; /-> ⊢ hs2 (wide (vert (vcat M' M) ∘ ⇑((Equiv.prodAssoc H H (H' × H')).symm.trans (Equiv.prodProdProdComm H H H' H')) + -vert (vcat B' B) ∘ ⇑((Equiv.prodAssoc H H (H' × H')).symm.trans (Equiv.prodProdProdComm H H H' H')))) = hs2 (wide (vert (vcat M' M + -vcat B' B))) -/ exact Fintype.sum_equiv ((Equiv.prodAssoc ..).symm.trans (.prodProdProdComm ..)) _ _ fun _ => rfl

def Twin.rest : Val (hs2 (wide (vert M))) :=
  let A : Matrix Three (Three ⊕ u) ℝ := fromCols 1 ((Val.nil (a := Three)).1 * (Val.nil (a := u)).1ᵀ)
  ⟨∑ i, 1 ^ 2 * (A * t.4.1 * Aᵀ) i i, by
    --> ⊢ ∑ i, 1 ^ 2 * (A * t.eta.v * Aᵀ) i i = hs2 (wide (vert M))
    refine .trans (b := hs2 (wide (pre A (atop (vert M) (vert B))))) (by layer []) ?_
    --> ⊢ hs2 (wide (pre A (atop (vert M) (vert B)))) = hs2 (wide (vert M))
    congr! 2; funext; /-> x✝² : H' × H';  x✝¹ x✝ : Three  ⊢ pre A (atop (vert M) (vert B)) x✝² x✝¹ x✝ = vert M x✝² x✝¹ x✝ -/ simp [pre, atop, A, fromCols_mul_fromRows, Val.eq]⟩

/-- The stored bottom gates nearly invert the stored top gates, and `S` nearly inverts `R`. -/
theorem Fine.gates {P P' g h} {S : Arm H} (s : Fine 1 P L g R) (t : Fine (-1) P' L' h R') (q : Two ≃ H) (i1 : hs2 ((m6 h)ᵀ * m6 g - 1) ≤ e)
    (i2 : hs2 ((Val.gate L' R').1ᵀ * (Val.gate L R).1 - 1) ≤ e') (i3 : hs2 ((m3 R)ᵀ * m3 S - 1) ≤ e'')
    (a1 : hs2 (m3 L) = α) (a2 : hs2 (m6 g) = β) (a3 : hs2 (m3 R) = γ) (a4 : hs2 (m3 S) = δ) (N : e ≤ 0.00001 ∧ e' ≤ 0.00001 ∧ e'' ≤ 0.00001) :
    ∃ (G : Gates) (K : Arm H), hs (m3 (K - L)) ≤ 1.01 * √δ * (1.01 * (√γ * √α) * √e') ∧ (G.h1ᵀ = m6 h ∧ G.h2ᵀ = gate L' R' ∧ G.g2 = gate K R ∧ Gr (-1) K) ∧
      tn (capT K G.g1 R - capT L (m6 g) R) ≤ 1.04 * √α * √β * √γ * (√e + √γ * √δ * √e') := by
  simp only [Val.eq] at i2
  --> i2 : hs2 ((gate L' R')ᵀ * gate L R - 1) ≤ e'
  obtain ⟨g1, b1, c1⟩ := exists_inv i1 N.1 (.refl _)
  --> g1 : Matrix Three Three ℝ;  b1 : (m6 h)ᵀ * g1 = 1;  c1 : g1 * (m6 h)ᵀ = 1
  obtain ⟨g2, b2, c2⟩ := exists_inv i2 N.2.1 (.refl _)
  --> g2 : Matrix Two Two ℝ;  b2 : (gate L' R')ᵀ * g2 = 1;  c2 : g2 * (gate L' R')ᵀ = 1
  obtain ⟨Q, b3, c3⟩ := exists_inv i3 N.2.2 q
  --> Q : Matrix H Two ℝ;  b3 : (m3 R)ᵀ * Q = 1;  c3 : Q * (m3 R)ᵀ = 1
  have d1 : Deg g1 0 := .inv (fun i j a => by linear_combination -t.deg j i a) b1 c1
  have d2 : Deg g2 0 := .inv (fun i j a => by
    --> i j : Two;  a : (gate L' R')ᵀ i j ≠ 0  ⊢ cg i + 0 = cg j
    obtain ⟨w, -, a⟩ := exists_ne_zero_of_sum_ne_zero a
    --> w : H';  a : R' w j.1 i.1 * L' w j.2 i.2 ≠ 0
    rw [mul_ne_zero_iff] at a
    --> a : R' w j.1 i.1 ≠ 0 ∧ L' w j.2 i.2 ≠ 0
    rw [cg_pair, cg_pair]; linear_combination (t.l ..).resolve_left a.2 - (t.r ..).resolve_left a.1) b2 c2
  have d3 := let _ : Chg Two := ⟨fun x => cg x.1 - cg x.2⟩
    Deg.inv (fun i j a => show _ - _ + _ = _ by linear_combination -(s.r ..).resolve_left a) b3 c3
  --> d3 : Deg Q 0
  let f (g : Matrix Two Two ℝ) : Matrix Two Two ℝ := of fun i j => g (i.1, j.1) (i.2, j.2)
  let K : Arm H := fun w o x => (Q * f g2) w (o, x)
  have k : m3 (K - L) = Q * f (g2 - gate L R) :=
    show _ = Q * (f g2 - (m3 R)ᵀ * m3 L) by rw [Matrix.mul_sub, ← Matrix.mul_assoc, c3, Matrix.one_mul]; /-> ⊢ m3 (K - L) = Q * f g2 - m3 L -/ rfl
  have l (g) : hs (f g) = hs g := congrArg Real.sqrt (by net [f])
  have n1 := inv_near i1 N.1 c1 (hs_of a2.le)
  --> n1 : hs g1 ≤ 1.01 * √β ∧ hs (g1 - m6 g) ≤ 1.01 * √β * √e
  have n2 := inv_near (α := √γ * √α) i2 N.2.1 c2 (show hs (f ((m3 R)ᵀ * m3 L)) ≤ √γ * √α by grw [l, hs_mul_le, hs_transpose, hs, hs, a1, a3])
  --> n2 : hs g2 ≤ 1.01 * (√γ * √α) ∧ hs (g2 - gate L R) ≤ 1.01 * (√γ * √α) * √e'
  replace k := (congrArg hs k).trans_le (hs_mul_le' (inv_near i3 N.2.2 c3 (hs_of a4.le)).1 ((l _).trans_le n2.2))
  --> k : hs (m3 (K - L)) ≤ 1.01 * √δ * (1.01 * (√γ * √α) * √e')
  refine ⟨⟨_, _, _, _, b1, b2, d1, d2⟩, K, k, ⟨rfl, rfl, show g2 = f ((m3 R)ᵀ * (Q * f g2)) by rw [← Matrix.mul_assoc, b3, one_mul]; /-> ⊢ g2 = f (f g2) -/ rfl,
    fun w o x => or_iff_not_imp_left.2 fun a => ?_⟩, ?_⟩
  --> w : H;  o x : Fin 6;  a : ¬K w o x = 0  ⊢ cg w + -1 * cg x = -1 * cg o
  · obtain ⟨i, -, a⟩ := exists_ne_zero_of_sum_ne_zero (mul_apply.symm.trans_ne a)
    --> i : Two;  a : Q w i * f g2 i (o, x) ≠ 0
    have b : cg w + 0 = cg i.1 - cg i.2 := d3 _ _ (left_ne_zero_of_mul a)
    have c : cg i.1 + cg o + 0 = cg i.2 + cg x := d2 (_, _) (_, _) (right_ne_zero_of_mul a)
    linear_combination b + c
  --> ⊢ tn (capT K { g1 := g1, h1 := (m6 h)ᵀ, g2 := g2, h2 := (gate L' R')ᵀ, i1 := b1, i2 := b2, d1 := d1, d2 := d2 }.g1 R - capT L (m6 g) R) ≤ …
  rw [tn, show wide (vert (_ - _)) = wide (vert (capT (K - L) g1 R)) + wide (vert (capT L (g1 - m6 g) R)) by
    ext; /-> i✝ : H × H;  j✝ : (Fin 6 × Fin 6 × Fin 6) × Three  ⊢ wide … i✝ j✝ = (wide (vert (capT (K - L) g1 R)) + wide (vert (capT L (g1 - m6 g) R))) i✝ j✝ -/ simp [wide, vert, leg, stk, capT, sub_mul, mul_sub]]
  --> ⊢ hs (wide (vert (capT (K - L) g1 R)) + wide (vert (capT L (g1 - m6 g) R))) ≤ …
  refine (hs_add_le ..).trans ((add_le_add tn_cap tn_cap).trans ?_)
  --> ⊢ hs (m3 (K - L)) * (hs g1 * hs (m3 R)) + hs (m3 L) * (hs (g1 - m6 g) * hs (m3 R)) ≤ …
  grw [k, n1.1, n1.2, hs, hs, a1, a3]
  --> ⊢ 1.01 * √δ * (1.01 * (√γ * √α) * √e') * (1.01 * √β * √γ) + √α * (1.01 * √β * √e * √γ) ≤ …
  linr [show 0 ≤ √α * √β * √γ * √e by positivity, show 0 ≤ √α * √β * √γ * (√γ * √δ * √e') by positivity]

theorem Twin.slab {G : Gates} {h1 h2} (t : Twin (cap (-1) h1 h2) 6 P' M B) (r : Gr 1 R) (h : G.h1ᵀ = h1 ∧ G.h2ᵀ = h2 ∧ G.g2 = gate L R ∧ Gr (-1) L) :
    Slab (vcat (capT L G.g1 R) M) := by
  obtain ⟨rfl, rfl, e, l⟩ := h
  --> t : Twin (cap (-1) G.h1ᵀ G.h2ᵀ) 6 P' M B;  e : G.g2 = gate L R;  l : Gr (-1) L
  exact G.slab_of (Cons.vcat (o := 0) (fun _ _ _ _ a => by linear_combination capT_cons l G.d1 r a) t.2) fun _ _ _ => by
    --> x✝² : ℕ;  x✝¹ : NeZero x✝²;  x✝ : ZMod 4
    --> ⊢ Small.rng (vcat (capT L G.g1 R) M) x✝² x✝ = Small.rng G.s x✝² x✝ * (Small.rng b3 x✝² x✝ ^ 6 * Small.rng G.s' x✝² x✝)
    rw [rng_vcat, t.3, rng_cap r, ← e]; /-> ⊢ Small.rng (cap 1 G.g1 G.g2) x✝² x✝ * (Small.rng b3 x✝² x✝ ^ 6 * (Small.rng (cap (-1) G.h1ᵀ G.h2ᵀ) x✝² x✝)ᵀ) = … -/ rfl

theorem tn_near {X M' : Ten H d H Three} {B} (h : tn (X - M') ≤ δ) (a : hs2 (wide (vert M)) ≤ α) (b : hs2 (wide (vert (vcat M' M - B))) ≤ β) :
    tn (vcat X M - B) ≤ δ * √α + √β ∧ tn (vcat M' M - B) ≤ δ * √α + √β := by
  have c := (tn_vcat _ M).trans (mul_le_mul h (hs_of a) (hs_nonneg _) ((hs_nonneg _).trans h))
  --> c : tn (vcat (X - M') M) ≤ δ * √α
  refine ⟨le_of_eq_of_le (congrArg hs ?_) ((hs_add_le ..).trans (add_le_add c (hs_of b))), le_add_of_nonneg_of_le ((hs_nonneg _).trans c) (hs_of b)⟩
  --> ⊢ wide (vert (vcat X M - B)) = wide (vert (vcat (X - M') M)) + wide (vert (vcat M' M - B))
  ext; /-> i✝ : (H × H') × H × H';  j✝ : d × Three  ⊢ wide (vert (vcat X M - B)) i✝ j✝ = (wide (vert (vcat (X - M') M)) + wide (vert (vcat M' M - B))) i✝ j✝ -/ simp [wide, vert, leg, stk, vcat, sub_mul]

/-- The wire in the basis of `R`. -/
def Leg (_ : ZMod 4) := Fin 36
instance : Fintype (Leg ε) := Fin.fintype 36
instance : DecidableEq (Leg ε) := instDecidableEqFin 36
instance : Chg (Leg ε) := ⟨fun w : Fin (6 * 6) => ε * (cg w.divNat - cg w.modNat)⟩
instance : Chg (Fin 1) := ⟨0⟩

theorem _root_.Clo.Spl.le {E : Matrix a a ℝ} (h : e ≤ α ∧ e' ≤ β ∧ e'' ≤ γ) : Clo.Spl E e e' e'' → Clo.Spl E α β γ
  | ⟨_, _, _, a, b, c, _, _, S, k⟩ => ⟨_, _, _, a, b.trans h.1, c.trans h.2.2, _, _, S, k.trans h.2.1⟩

end
end Small
end

section -- Edge.Kit
/-! The two caps with their ends. They are nearly inverse, and nearly flips of each other. -/
namespace Edge
open TN Small Finset
open Matrix hiding gram J
open scoped Kronecker
noncomputable section
set_option maxHeartbeats 200000
set_option synthInstance.maxSize 2000
fintypes H L O O' ι m α
variable {k : ℕ} {ε o : ZMod 4} {δ η κ : ℝ}
open FL (J R)

theorem flip_wall {S : Side.Sys ι} (h : S.Symm) : flip pR ⟨.refl _, S.e, h.e⟩ S.A = S.A := by
  ext s i j; simp only [flip, re, of_apply, transpose_apply, Equiv.refl_apply, pR_eq]; /-> s : Fin 6;  i j : ι  ⊢ S.e i * S.e j * S.A (R s) j i = S.A s i j -/ grind [h.A (R s) i j, h.e i, FL.R_R]

section
variable [Chg H] [Chg L] [Chg O] [Chg O'] {l : Lay ι O H} {l' : Lay ι O' L} {s s' : ℝ}
theorem refl_of {P} (s : Letter H k P) (h : ∀ i j, P i j = P j i) : Refl (of P) :=
  have a : (of P)ᵀ = of P := ext fun _ _ => h ..
  have b : (of P)ᵀ * of P = 1 := ext fun i j => (s.orth i j).1.trans (congrFun₂ s.I.2 i j)
  ⟨⟨.of_gram zero_le_one (by simpa [b] using .one), _, (s.orth · · |>.2)⟩, a, by rwa [a] at b⟩

structure Good (l : Lay ι O H) (s : ℝ) : Prop where
  ok : l.Ok
  cons : ∃ o, Cons l.X o
  refl : Refl l.P
  op : OpLe (bk (l.p false)) s

theorem Good.mul (h : Good l s) (k : Good l' s') : Good (l.mul l') (s * s') :=
  ⟨fun r => cons_vcat (h.1 r) (k.1 r), cons_vcat h.2 k.2, h.3.kron k.3, bk_vcat (X := l.p _) (Y := l'.p _) h.4 k.4⟩

theorem Good.keeps (h : Good l s) : Keeps l.val := fun _ => h.2.elim fun _ b => ⟨deg_loop b, h.1.comm b h.3.1⟩

theorem cons_flip {X : Ten H Three H Three} {σ : L ≃ H} (e : ∀ l, cg (σ l) = cg l) (h : Cons X o) : Cons (flipT σ J3 X) o := fun _ d _ u a => by
  --> ⊢ cg x✝¹ + cg d + o = cg x✝ + cg u
  have := h _ _ _ _ a
  --> this : cg (σ x✝¹) + cg (J3 u) + o = cg (σ x✝) + cg (J3 d)
  rw [e, e] at this
  --> this : cg x✝¹ + cg (J3 u) + o = cg x✝ + cg (J3 d)
  simp only [cg, J3, Equiv.prodCongr_apply, Prod.map, pJ_eq, FL.q_J] at this ⊢; /-> this : cg x✝¹ + (1 - q u.1 + (1 - q u.2.1 + (1 - q u.2.2))) + o = cg x✝ + (1 - q d.1 + (1 - q d.2.1 + (1 - q d.2.2)))  ⊢ cg x✝¹ + (q d.1 + (q d.2.1 + q d.2.2)) + o = cg x✝ + (q u.1 + (q u.2.1 + q u.2.2)) -/ linear_combination this
end

theorem bk_one : OpLe (bk fun (l : H) (_ : Fin 1) r (_ : Fin 1) => if l = r then 1 else 0) 1 := OpLe.one.submatrix (.prodUnique ..) (.prodUnique ..)

theorem base_good (A : End _ ι ι) : Good (base A) 1 :=
  have a : PJᵀ = PJ := ext fun _ _ => if_congr (by grind [FL.J_J]) rfl rfl
  have b : PJ * PJ = 1 := by ext; /-> i✝ j✝ : Fin 6  ⊢ (PJ * PJ) i✝ j✝ = 1 i✝ j✝ -/ simp [PJ, mul_apply, one_apply, -mul_ite, eq_comm]
  ⟨base_ok, ⟨_, cons_b3⟩, ⟨⟨.of_gram zero_le_one (by simpa [base, a, b] using .one), 1, fun i j => by by_cases j = J i <;> simp [base, PJ, cg, FL.q_J, ‹_›]⟩, a, b⟩, bk_one⟩

def triv (ι) [DecidableEq ι] (P : Sq (Fin 1) := 1) (L : Arm (Fin 1) := fun _ => (1 : Sq _)) : Lay ι (Fin 1) (Fin 1) :=
  ⟨capT L 1 L, P, 1, fun _ _ d _ => (1 : Sq _) d⟩

theorem triv_X : (triv ι).X = fun _ d _ => (1 : Sq _) d := by net [triv]

theorem triv_val : (triv ι).val = 1 := by
  have k (j l d r u) : hpow (triv ι).X j l d r u = (1 : Sq _) d u := by
    rw [triv_X, ← FL.line_eq]
    --> ⊢ FL.line (fun x d x_1 => 1 d) j l d r u = 1 d u
    induction j generalizing l with
    --> d u : Fin 0 → Three  ⊢ FL.line (fun x d x_1 => 1 d) 0 l d r u = 1 d u
    | zero => rw [FL.line_zero]; /-> ⊢ (if l = r then 1 else 0) = 1 d u -/ simp [one_apply, eq_iff_true_of_subsingleton]
    --> ih : ∀ (l : Fin 1) (d u : Fin j → Three), FL.line (fun x d x_1 => 1 d) j l d r u = 1 d u
    --> d u : Fin (j + 1) → Three  ⊢ FL.line (fun x d x_1 => 1 d) (j + 1) l d r u = 1 d u
    | succ j ih => simp only [FL.line_succ, ih]; /-> ⊢ ∑ x, 1 (d 0) (u 0) * 1 (Fin.tail d) (Fin.tail u) = 1 d u -/ simp [one_apply, funext_iff, Fin.forall_fin_succ, Fin.tail, -mul_ite, ite_and]
  --> k : ∀ (j : ℕ) (l : Fin 1) (d : Fin j → Three) (r : Fin 1) (u : Fin j → Three), hpow (triv ι).X j l d r u = 1 d u
  refine congrArg₂ Prod.mk ?_ (congrArg₂ Prod.mk ?_ ?_) <;> ext <;> ein_nf [band, duo, ten, app, leg, stk, psi, chan, row, loop, k, Pi.one_apply] <;>
    net [triv, up, Pi.one_apply, cg, Pi.zero_apply, Fin.sum_univ_one, show ∀ x y : ZMod 4, x = y + 0 ↔ y = x by decide]

theorem triv_good : Good (triv ι) 1 :=
  have k {α} [Chg α] [DecidableEq α] : ∃ o, Cons (fun (_ : Fin 1) d (_ : Fin 1) => (1 : Sq α) d) o :=
    ⟨0, fun _ _ _ _ h => (ite_ne_right_iff.1 h).1 ▸ add_zero _⟩
  ⟨fun _ => k, triv_X (ι := ι) ▸ k, ⟨⟨.one, 0, fun _ _ => .inr rfl⟩, transpose_one, mul_one 1⟩,
    OpLe.one.submatrix (.uniqueProd (Col false) _) (.uniqueProd ..)⟩

def JJ : Leg (-1) ≃ Leg 1 := finProdFinEquiv.permCongr (pJ.prodCongr pJ)
theorem cg_JJ : ∀ l, cg (JJ l) = cg l := by decide +kernel
def ss (p : α → H → L → ℝ) : ℝ := ∑ i, ∑ w, ∑ j, p i w j ^ 2

structure Ends (ε m) [Fintype m] where
  {P : Leg ε → Leg ε → ℝ} {L R : Arm (Leg ε)} {g : _}
  fine : Fine ε P L g R
  refl : Refl (of P)
  F : m → Leg ε → m → ℝ
  e : Fin 1 → Leg ε → Fin 1 → ℝ
  p r : Ten (Fin 1) (Col r) (Leg ε) (Col r)
  cons : ∀ r o d h u, p r o d h u = 0 ∨ cg d = cg h + cg u

namespace Ends
variable (u : Ends ε m) (I : Matrix ι m ℝ)
def lay (X : Ten (Leg ε) Three (Leg ε) Three) : Lay ι (Fin 1) (Leg ε) := ⟨X, of u.P, pad I (stk u.F) (stk u.e), u.p⟩
def s := √(ss (u.p false 0))

theorem good {X} (h : Cons X 0) : Good (u.lay I X) u.s :=
  ⟨fun r => ⟨0, fun _ _ _ _ a => (add_zero _).trans <| (zero_add _).trans <| (u.cons ..).resolve_left a⟩, ⟨_, h⟩, u.refl,
    .of_hs (hs_of (le_of_eq (by net [lay, bk, ss, Fin.sum_univ_one])))⟩

theorem mirror (w i j) : u.L w (FL.R i) (FL.R j) = ∑ v, u.P v w * u.R v i j := by
  have := u.fine.LR (p := FL.R i) (y := FL.R j)
  --> this : ∀ (w : Leg ε), ∑ v, u.P w v * u.L v (FL.R i) (FL.R j) = u.R w (FL.R (FL.R i)) (FL.R (FL.R j))
  simp only [FL.R_R] at this
  --> this : ∀ (w : Leg ε), ∑ v, u.P w v * u.L v (FL.R i) (FL.R j) = u.R w i j
  refine .trans ?_ ((congrArg (fun M => ∑ v, M w v * u.L v (FL.R i) (FL.R j)) u.refl.2.2).symm.trans ?_) <;> net [← this, u.fine.symm _ w]
end Ends

structure Gate (L : Arm (Leg 1)) (L' : Arm (Leg (-1))) (δ η : ℝ) (a : Sp α α) (p : α → Leg 1 → α → ℝ) (q : α → Leg (-1) → α → ℝ) : Prop where
  opp : ∀ w i j, a.s i * a.s j * p (a.e j) (JJ w) (a.e i) = q i w j
  near : ∃ e, hs2 ((steps% "bx wox bwo awb ao" L p) * (steps% "bo wox bwx awb ax" L' q) - 1) ≤ e ∧ √e + √(ss p) * δ * (√(ss q) * √(ss L')) ≤ η

theorem Gate.flip {L L' p q} {a : Sp α α} (h : Gate L L' δ η a p q) : flip JJ a (stk p) = stk q := funext₃ h.1

theorem Gate.le {L L' p q K} {a : Sp α α} (h : Gate L L' δ η a p q) (k : hs (m3 (K - L)) ≤ δ) :
    OpLe (duo (cat (stk p) (stk q)) (cat (of <| K ·) (tr (of <| L' ·))) - 1) η := by
  obtain ⟨e, h, n⟩ := h.2
  --> e : ℝ;  n : √e + √(ss p) * δ * (√(ss q) * √(ss L')) ≤ η
  have b {ε} (p : α → Leg ε → α → ℝ) (A : End _ (Fin 6) (Fin 6)) {x} (h : hs (wide A) ≤ x) : hs (duo (stk p) A) ≤ √(ss p) * x :=
    le_of_eq_of_le (congrArg Real.sqrt (by net [])) (hs_mul_le' (A := (wide (stk p))ᵀ) (hs_of (le_of_eq (by net [ss]))) h)
  refine .of_hs <| n.trans' <| le_of_eq_of_le (congrArg hs ?_) <| (hs_add_le ..).trans <| add_le_add (hs_of h) <|
    hs_mul_le' (b p (of <| (K - L) ·) k) (b q (tr (of <| L' ·)) (hs_of (le_of_eq (by net [ss]))))
  rw [sub_add_eq_add_sub, duo_cat, show duo _ (of <| K ·) = duo (stk p) (of <| L ·) + duo (stk p) (of <| (K - L) ·) by ext; simp [duo, ten, mul_sub], add_mul]
  congr 3 <;> layer []

structure Kit (χ m : ℕ) where
  {A : End (Fin 6) (Fin χ) (Fin χ)} {a : _} {t : _}
  symm : flip pR a A = A
  iso : (emb χ m)ᵀ * emb χ m = 1 ∧ re a t (emb χ m) = emb χ m
  u : Ends 1 (Fin m)
  v : Ends (-1) (Fin m)
  {G : Gates} {L : _} {δ δ' : ℝ}
  spec : (G.h1ᵀ = m6 v.g ∧ G.h2ᵀ = gate v.L v.R ∧ G.g2 = gate L u.R ∧ Gr (-1) L) ∧ tn (capT L G.g1 u.R - capT u.L (m6 u.g) u.R) ≤ δ
  arm : hs (m3 (L - u.L)) ≤ δ'
  P : ∀ i j, u.P (JJ i) (JJ j) = v.P i j
  LR : ∀ w x y, u.L (JJ w) (J x) (J y) = v.L w x y ∧ u.R (JJ w) (J x) (J y) = v.R w x y
  g : ∀ a b c d e f, u.g (J a) (J b) (J c) (J d) (J e) (J f) = v.g a b c d e f
  η : ℝ
  F : Gate u.L v.L δ' η t u.F v.F
  e : Gate u.L v.L δ' η (.of (.refl _)) u.e v.e
  {c c' : ℝ} (pos : 1 ≤ c ∧ 0 ≤ c')
  tame : (Tame (stk u.F) (c + c') ∧ Tame (stk u.e) c) ∧ Tame (stk v.F) (c + c') ∧ Tame (stk v.e) c
  p r : Gate u.L v.L δ' η (colJ r) (u.p r 0) (v.p r 0)

namespace Kit
variable {χ χ₀ : ℕ} (K : Kit χ χ₀)
abbrev I (_ : Kit χ χ₀) := emb χ χ₀
def bot := K.u.lay K.I (capT K.L K.G.g1 K.u.R)
def top := K.v.lay K.I (flipV (capT K.v.L (m6 K.v.g) K.v.R))

theorem cons : Cons K.bot.X 0 := fun _ _ _ _ a => by linear_combination capT_cons K.spec.1.2.2.2 K.G.d1 K.u.fine.r a
theorem top_good : Good K.top K.v.s := K.v.good _ fun _ _ _ _ a => by linear_combination capT_cons K.v.fine.l K.v.fine.deg K.v.fine.r a

theorem flip : (K.v.lay K.I (flipT JJ J3 K.bot.X)).val = flipM K.a K.bot.val := by
  rw [← Lay.val_flip _ (.refl _) JJ _ cg_JJ]
  --> ⊢ (K.v.lay K.I (flipT JJ J3 K.bot.X)).val = (K.bot.flip (Equiv.refl (Fin 1)) JJ K.a).val
  refine congrArg _ <| .symm <| (Lay.mk.injEq ..).mpr ⟨rfl, ext K.P, (flip_pad K.iso.2 ..).trans (by rw [K.F.flip, K.e.flip]), ?_⟩
  --> ⊢ (fun r o d h u => K.bot.p r ((Equiv.refl (Fin 1)) o) ((colJ r).e u) (JJ h) ((colJ r).e d)) = K.v.p
  ext r o d h u; /-> r : Bool;  o : Fin 1;  d : Col r;  h : Leg (-1);  u : Col r  ⊢ K.bot.p r ((Equiv.refl (Fin 1)) o) ((colJ r).e u) (JJ h) ((colJ r).e d) = K.v.p r o d h u -/ simpa [colJ, Sp.of, o.eq_zero, bot, Ends.lay] using (K.p r).1 h d u

theorem near : tn (flipT JJ J3 K.bot.X - K.top.X) ≤ K.δ := K.spec.2.trans_eq' <| congrArg Real.sqrt <| .symm <|
  Fintype.sum_equiv (JJ.prodCongr JJ) _ _ fun i => Fintype.sum_equiv ((J3.prodCongr J3).trans (.prodComm ..)) _ _ fun j =>
    congrArg (fun x => (wide (vert (flipT JJ J3 K.bot.X)) i j - x) ^ 2) <|
      show capT K.v.L (m6 K.v.g) K.v.R i.1 j.2 i.2 j.1 = capT K.u.L (m6 K.u.g) K.u.R (JJ i.1) (J3 j.2) (JJ i.2) (J3 j.1) from
        Fintype.sum_equiv pJ _ _ fun _ => Fintype.sum_equiv pJ _ _ fun _ => by simp [m6, J3, K.LR, K.g]

theorem mirror (p : End _ α α) : duo (act (of K.u.P ⊗ₖ of K.v.P) p) (cat (of <| K.u.R ·) (tr (of <| K.v.R ·))) =
    (duo p (cat (of <| K.u.L ·) (tr (of <| K.v.L ·)))).submatrix (fun i => (i.1, R i.2)) fun i => (i.1, R i.2) := by
  ext i j
  --> i j : α × Fin 6  ⊢ duo … … i j = … (fun i => (i.1, R i.2)) (fun i => (i.1, R i.2)) i j
  refine .trans ?_ (Fintype.sum_congr _ _ fun w => congrArg (p w i.1 j.1 * ·) (FL.sum_R fun x => K.u.L w.1 (R i.2) x * K.v.L w.2 (R j.2) x))
  --> ⊢ … = ∑ a, p a i.1 j.1 * ∑ s, K.u.L a.1 (R i.2) (R s) * K.v.L a.2 (R j.2) (R s)
  net [Ends.mirror]

theorem co {p : End _ α α} (h : 0 < κ ∧ κ⁻¹ ≤ 1 - η) (n : ∀ L, hs (m3 (L - K.u.L)) ≤ K.δ' → OpLe (duo p (cat (of <| L ·) (tr (of <| K.v.L ·))) - 1) η) :
    Co (duo p (cat (of <| K.L ·) (tr (of <| K.v.L ·)))) κ ∧ Co (duo (act (of K.u.P ⊗ₖ of K.v.P) p) (cat (of <| K.u.R ·) (tr (of <| K.v.R ·)))) κ :=
  ⟨.of_near (n _ K.arm) h, .sub (.prodCongr (.refl _) pR) (.of_near (n K.u.L (K.arm.trans' (by simp [m3, hs, hs2]))) h) (K.mirror p)⟩

theorem inv {N : Nums} (h : 0 < κ ∧ κ⁻¹ ≤ 1 - 3 * K.η) (e : N.κ = κ * κ) : N.Inv (K.bot.val * K.top.val) := fun j j0 => by
  --> ⊢ (Co ((K.bot.val * K.top.val).1 j) N.κ ∧ (K.bot.val * K.top.val).2.2 j = 1) ∧ ∀ (r r' : Bool), Co ((K.bot.val * K.top.val).2.1 r r' j) (N.κ ^ 2)
  obtain ⟨⟨a, b, c, -⟩, -⟩ := K.spec
  --> a : K.G.h1ᵀ = m6 K.v.g;  b : K.G.h2ᵀ = gate K.v.L K.v.R;  c : K.G.g2 = gate K.L K.u.R
  have i := Inv.of_caps (A := (of <| K.L ·)) (B := (of <| K.u.R ·)) (A' := (of <| K.v.L ·)) (B' := (of <| K.v.R ·)) (g' := m6 K.v.g) (g := K.G.g1) (by rw [← a]; /-> ⊢ K.G.h1ᵀᵀ * K.G.g1 = 1 -/ exact K.G.i1)
    (show (gate K.v.L K.v.R)ᵀ * gate K.L K.u.R = 1 by rw [← b, ← c]; /-> ⊢ K.G.h2ᵀᵀ * K.G.g2 = 1 -/ exact K.G.i2)
  --> i : Inv (vcat (capT (fun x => of (K.L x)) K.G.g1 fun x => of (K.u.R x)) (flipV (capT (fun x => of (K.v.L x)) (m6 K.v.g) fun x => of (K.v.R x)))) (cat (fun x => of (K.L x)) (tr fun x => of (K.v.L x))) (cat (fun x => of (K.u.R x)) (tr fun x => of (K.v.R x)))
  have w := K.co h fun L a => near_pad K.iso.1 (K.F.le a) (K.e.le a)
  --> w : Co (duo (pad (emb χ χ₀) (cat (stk K.u.F) (stk K.v.F)) (cat (stk K.u.e) (stk K.v.e))) (cat (fun x => of (K.L x)) (tr fun x => of (K.v.L x)))) κ ∧ Co (duo (act (kroneckerMap (fun x1 x2 => x1 * x2) (of K.u.P) (of K.v.P)) (pad (emb χ χ₀) (cat (stk K.u.F) (stk K.v.F)) (cat (stk K.u.e) (stk K.v.e)))) (cat (fun x => of (K.u.R x)) (tr fun x => of (K.v.R x)))) κ
  rw [← pad_cat K.iso.1] at w
  --> w : Co (duo (cat (pad (emb χ χ₀) (stk K.u.F) (stk K.u.e)) (pad (emb χ χ₀) (stk K.v.F) (stk K.v.e))) …) κ ∧ Co (duo (act … (cat (pad (emb χ χ₀) (stk K.u.F) (stk K.u.e)) (pad (emb χ χ₀) (stk K.v.F) (stk K.v.e)))) …) κ
  have p (r) := K.co h fun L a => have := (K.p r).le a; this.mono (by linr [this.1])
  --> p : ∀ (r : Bool), Co (duo (cat (stk (K.u.p r 0)) (stk (K.v.p r 0))) (cat (fun x => of (K.L x)) (tr fun x => of (K.v.L x)))) κ ∧ Co (duo (act (kroneckerMap (fun x1 x2 => x1 * x2) (of K.u.P) (of K.v.P)) (cat (stk (K.u.p r 0)) (stk (K.v.p r 0)))) (cat (fun x => of (K.u.R x)) (tr fun x => of (K.v.R x)))) κ
  rw [← Lay.val_mul, e]
  --> ⊢ (Co ((K.bot.mul K.top).val.1 j) (κ * κ) ∧ (K.bot.mul K.top).val.2.2 j = 1) ∧ ∀ (r r' : Bool), Co ((K.bot.mul K.top).val.2.1 r r' j) ((κ * κ) ^ 2)
  refine ⟨i.co j0 (w.1.up fun l x y a => ?_) w.2, fun r r' => ?_⟩
  --> l : Leg 1 × Leg (-1);  x y : Fin 6
  --> a : cat (fun x => of (K.L x)) (tr fun x => of (K.v.L x)) l x y ≠ 0  ⊢ cg x + cg l = cg y
  · obtain ⟨z, -, a⟩ := exists_ne_zero_of_sum_ne_zero (mul_apply.symm.trans_ne a)
    --> z : Fin 6;  a : (fun x => of (K.L x)) l.1 x z * tr (fun x => of (K.v.L x)) l.2 z y ≠ 0
    rw [cg_pair]; /-> ⊢ cg x + (cg l.1 + cg l.2) = cg y -/ linear_combination (K.spec.1.2.2.2 ..).resolve_left (left_ne_zero_of_mul a) + (K.v.fine.l ..).resolve_left (right_ne_zero_of_mul a)
  --> r r' : Bool
  · have := (i.co j0 (p r).1 (p r').2).1
    --> this : Co (band (cat (stk (K.u.p r 0)) (stk (K.v.p r 0))) (vcat (capT (fun x => of (K.L x)) K.G.g1 fun x => of (K.u.R x)) (flipV (capT (fun x => of (K.v.L x)) (m6 K.v.g) fun x => of (K.v.R x)))) (act (kroneckerMap (fun x1 x2 => x1 * x2) (of K.u.P) (of K.v.P)) (cat (stk (K.u.p r' 0)) (stk (K.v.p r' 0)))) j) (κ * κ)
    simp only [Lay.val, psi_eq, Fintype.sum_prod_type, Fin.sum_univ_one, sq]; /-> ⊢ Co (kroneckerMap (fun x1 x2 => x1 * x2) (leg (row ((K.bot.mul K.top).p r) (K.bot.mul K.top).X (K.bot.mul K.top).P ((K.bot.mul K.top).p r') j) (0, 0) (0, 0)) (leg (row ((K.bot.mul K.top).p r) (K.bot.mul K.top).X (K.bot.mul K.top).P ((K.bot.mul K.top).p r') j) (0, 0) (0, 0))) (κ * κ * (κ * κ)) -/ exact this.kron this

theorem dressed {N : Nums} (k : 0 < N.k) (h : 0 < κ ∧ κ⁻¹ ≤ 1 - 3 * K.η) (e : N.κ = κ * κ) (m : N.Main (K.bot.val * ((base K.A).val ^ 6 * K.top.val))) :
    let p i := N.Bds i ((base K.A).val ^ (N.k + i) * K.top.val) ∧ N.Bds i (K.bot.val * (base K.A).val ^ (N.k + i))
    p 0 → p 1 → p 2 → p 3 → Dressed N (base K.A).val K.bot.val K.top.val := fun a b c d =>
  ⟨k, ⟨(base_good _).keeps, (K.u.good K.I K.cons).keeps⟩, K.inv h e, m, fun i h => by interval_cases i; /-> h : 0 < 4  ⊢ N.Bds 0 ((base K.A).val ^ (N.k + 0) * K.top.val) ∧ N.Bds 0 (K.bot.val * (base K.A).val ^ (N.k + 0)) -/ exacts [a, b, c, d]⟩
end Kit

end
end Edge
end

section -- Edge.Sector
/-! Two operator norms that are far below the Hilbert-Schmidt norm. -/
namespace Edge
open TN Small Finset
open Matrix hiding gram J
open scoped Kronecker
set_option maxHeartbeats 200000
fintypes H O a
variable {n s vv : ℝ}

theorem opLe_chan {p : Ten O (Fin 1) H (Fin 1)} (h : OpLe (bk p) s) : OpLe (chan p) (s * s) := by
  replace h := h.submatrix (Equiv.prodUnique O _).symm (Equiv.prodUnique H _).symm
  --> h : OpLe ((bk p).submatrix ⇑(Equiv.prodUnique O (Fin 1)).symm ⇑(Equiv.prodUnique H (Fin 1)).symm) s
  convert h.kron h; ext; /-> i✝ : O × O;  j✝ : H × H  ⊢ chan p i✝ j✝ = kroneckerMap (fun x1 x2 => x1 * x2) ((bk p).submatrix ⇑(Equiv.prodUnique O (Fin 1)).symm ⇑(Equiv.prodUnique H (Fin 1)).symm) ((bk p).submatrix ⇑(Equiv.prodUnique O (Fin 1)).symm ⇑(Equiv.prodUnique H (Fin 1)).symm) i✝ j✝ -/ simp [chan, bk]

variable [Chg H]

theorem opLe_sec {x : H × H → ℝ} (h : ∀ Q, OpLe (sec Q * of x.curry * sec Q) n) : OpLe (of (pin H *ᵥ x).curry) n := ⟨(h 0).1, fun v => by
  --> ⊢ ∑ i, (of (Function.curry (pin H *ᵥ x)) *ᵥ v) i ^ 2 ≤ n ^ 2 * ∑ j, v j ^ 2
  refine le_of_eq_of_le ?_ ((sum_le_sum (s := univ) fun Q _ => (h Q).2 (sec Q *ᵥ v)).trans_eq ?_)
  --> ⊢ … = ∑ i, ∑ i_1, ((sec i * of (Function.curry x) * sec i) *ᵥ sec i *ᵥ v) i_1 ^ 2
  · rw [sum_comm]; congr! with i
    --> i : H;  a✝ : i ∈ univ
    --> ⊢ … = ∑ x_1, ((sec x_1 * of (Function.curry x) * sec x_1) *ᵥ sec x_1 *ᵥ v) i ^ 2
    rw [Fintype.sum_eq_single (cg i) fun Q e => by simp [sec, mulVec, dotProduct, e.symm]]
    --> ⊢ … = ((sec (cg i) * of (Function.curry x) * sec (cg i)) *ᵥ sec (cg i) *ᵥ v) i ^ 2
    refine congrArg (· ^ 2) (sum_congr rfl fun j _ => ?_)
    --> j : H;  x✝ : j ∈ univ
    --> ⊢ (fun j => of (Function.curry (pin H *ᵥ x)) i j) j * v j = (fun j => … i j) j * (sec (cg i) *ᵥ v) j
    simp +contextual [sec, pin, mulVec_diagonal, eq_comm]
  --> ⊢ ∑ i, n ^ 2 * ∑ j, (sec i *ᵥ v) j ^ 2 = n ^ 2 * ∑ j, v j ^ 2
  · rw [← mul_sum, sum_comm]; /-> ⊢ n ^ 2 * ∑ y, ∑ x, (sec x *ᵥ v) y ^ 2 = n ^ 2 * ∑ j, v j ^ 2 -/ simp [sec, mulVec_diagonal]⟩

/-- The four charge sectors share `vv`, and each has at least `s ^ 2`. -/
theorem opLe_lap {U : End H a a} {N} (e : N = lap U U) (h : hs2 (lap U U) ≤ vv) (y : a → Fin 1 → a → ℝ) (z : Fin 4 → Fin 1 → ℝ) (s δ)
    (k : hs2 ((steps% "aQc aPc QP" y from (N * steps% "() aPc aPc" y)) - steps% "() QP QP" z) = δ)
    (n : ∀ Q, ∑ i, ∑ j, y i 0 j ^ 2 ≤ 1 ∧ 0 ≤ s ∧ s + √δ ≤ z Q 0) : OpLe (of (pin H *ᵥ gram U).curry) √(vv - 3 * s ^ 2) := by
  let G Q := of fun i j : a × a => N (i.1, Q, j.1) (i.2, 0, j.2)
  let Y := of (y · 0)
  have p Q : s ^ 2 ≤ hs2 (G Q) := by
    obtain ⟨a, b, c⟩ := n Q
    --> U : End H a✝ a✝;  N : Matrix (a✝ × Fin 4 × a✝) (a✝ × Fin 1 × a✝) ℝ;  y : a✝ → Fin 1 → a✝ → ℝ
    --> G : Fin 4 → Matrix (a✝ × a✝) (a✝ × a✝) ℝ;  Y : Matrix a✝ a✝ ℝ;  a : ∑ i, ∑ j, y i 0 j ^ 2 ≤ 1
    --> b : 0 ≤ s;  c : s + √δ ≤ z Q 0
    have d : (ip (G Q) (Y ⊗ₖ Y) - z Q 0) ^ 2 ≤ δ := k ▸ le_of_eq_of_le (by rw [Fintype.sum_unique]; /-> ⊢ (ip (G Q) (kroneckerMap (fun x1 x2 => x1 * x2) Y Y) - z Q 0) ^ 2 = (Eng.act (of fun i j => y j.1 i j.2) (fun i => (i.2, i.1)) (fun i => (i.1.1, i.2, i.1.2)) (N * Eng.act (of fun i j => y i.1 i.2.1 i.2.2) (fun i => ((i.1, i.2.1, i.2.2), ())) (fun i => ()) (Legs.start Unit)) - Eng.act (of fun i j => z i.1 i.2) (fun i => ((i.1, i.2), ())) (fun i => ()) (Legs.start Unit)) (Q, 0) default ^ 2 -/ congr 2 <;> layer [G, Y, Fin.sum_univ_one])
      (single_le_sum (fun _ _ => by positivity) (mem_univ (Q, 0)))
    have f := abs_ip_le' (le_refl (hs (G Q))) (hs_of ((hs2_kron Y Y).trans_le (mul_le_one₀ a (hs2_nonneg _) a)))
    --> f : |ip (G Q) (kroneckerMap (fun x1 x2 => x1 * x2) Y Y)| ≤ hs (G Q) * √1
    rw [Real.sqrt_one] at f
    --> f : |ip (G Q) (kroneckerMap (fun x1 x2 => x1 * x2) Y Y)| ≤ hs (G Q) * 1
    grw [← hs_sq, show s ≤ hs (G Q) by linr [c, abs_le.1 (Real.abs_le_sqrt d), abs_le.1 f]]
  replace h : ∑ Q, hs2 (G Q) ≤ vv := h.trans_eq' (by rw [← e]; /-> ⊢ hs2 N = ∑ Q, hs2 (G Q) -/ net [G, Fin.sum_univ_one])
  refine opLe_sec fun Q => .of_hs (hs_of (le_of_eq_of_le (b := hs2 (G Q)) ?_ ?_))
  --> Q : ZMod 4  ⊢ hs2 (sec Q * of (Function.curry (gram U)) * sec Q) = hs2 (G Q)
  · let W := (sec Q : Sq H) * wide U
    trans hs2 (Wᵀ * W)
    --> ⊢ hs2 (sec Q * of (Function.curry (gram U)) * sec Q) = hs2 (Wᵀ * W)
    · rw [hs2_gram, ip_self]; congr 1
      --> ⊢ sec Q * of (Function.curry (gram U)) * sec Q = W * Wᵀ
      nth_rw 2 [show (sec Q : Sq H) = (sec Q)ᵀ from (diagonal_transpose _).symm]
      --> ⊢ sec Q * of (Function.curry (gram U)) * (sec Q)ᵀ = W * Wᵀ
      net [W, Function.curry]
    --> ⊢ hs2 (Wᵀ * W) = hs2 (G Q)
    · congr 1; ext i j
      --> i j : a × a  ⊢ (Wᵀ * W) i j = G Q i j
      simp +contextual [W, G, e, sec, lap, duo, ten, cnt, stk, wide, Matrix.sum_apply, ↓mul_apply, diagonal_apply, eq_comm (a := Q), show ((Q.1 : ℕ) : ZMod 4) = Q from Q.natCast_zmod_val]
  --> Q : ZMod 4  ⊢ hs2 (G Q) ≤ vv - 3 * s ^ 2
  · rw [Fin.sum_univ_four] at h
    --> h : hs2 (G 0) + hs2 (G 1) + hs2 (G 2) + hs2 (G 3) ≤ vv
    match Q with | (0 : Fin 4) | (1 : Fin 4) | (2 : Fin 4) | (3 : Fin 4) => linr [h, p 0, p 1, p 2, p 3]

end Edge
end

section -- Edge.Pile
/-! Rows of `b` under the top cap, and the two kinds of runs. -/
namespace Edge
open TN Small Finset
open Matrix hiding gram J
open scoped Kronecker
noncomputable section
set_option maxHeartbeats 200000
set_option synthInstance.maxSize 2000
fintypes H L O a b
variable [Chg H] [Chg L] [Chg O] {χ χ₀ i k m j m' j' : ℕ} {n d d' τ τ' s vv yu ε η : ℝ}
open FL (J Word word)
variable (K : Kit χ χ₀) (c : Bool → ℝ)

def Kit.lower : Gt (Leg 1) χ₀ K.c K.c' := ⟨K.tame.1, K.pos⟩
def Kit.upper : Gt (Leg (-1)) χ₀ K.c K.c' := ⟨K.tame.2, K.pos⟩

/-- A wall with `j` states, and `m` at its ends. -/
structure Stub (m j : ℕ) where
  le : χ₀ ≤ m
  B : End (Fin 6) (Fin j) (Fin j)
  Q : Val (emb m j)
  top : Val (pre (emb j m) (K.upper.on m))
  bot : Val (post (K.lower.on m) (emb j m))

def Val.emb (m n) (I : Val fun (i : Fin m) (j : Fin n) => if i.1 = j then (1 : ℝ) else 0) : Val (emb m n) := ⟨of I.1, I.2⟩
def Val.wall (A : End (Fin 6) a a) {P} (e : P = PJ) : Val (tall (A ∘ J)) := ⟨P ⊗ₖ (1 : Sq a) * tall A, by rw [← act_PJ, ← e]; /-> ⊢ kroneckerMap (fun x1 x2 => x1 * x2) P 1 * tall A = tall (act P A) -/ net []⟩
def Val.ends (A : End (Fin 6) a a) (x : Val (tall A)) (E : Matrix b a ℝ) : Val (tall fun s => A s * Eᵀ) × Val (tall fun s => E * A s) :=
  ⟨⟨x.1 * Eᵀ, by net [x.2]⟩, (1 : Sq (Fin 6)) ⊗ₖ E * x.1, by net [x.2]⟩
def Val.trim (A : End (Fin 6) (Fin j) (Fin j)) {P} (e : P = PJ) (I : Val (Edge.emb j m)) (o : m ≤ j) :
    let E := I.1ᵀ * (1 : Sq (Fin j)); Val (tall fun s => A (J s) * Eᵀ) × Val (tall fun s => E * A (J s)) :=
  have : I.1 = of fun j i => if i.castLE o = j then 1 else 0 := by simp [I.2, Edge.emb, Fin.ext_iff, eq_comm]
  have l {a b} (X : End (Fin 6) (Fin a) (Fin b)) : P ⊗ₖ (1 : Sq (Fin a)) * tall X = tall (X ∘ J) := by rw [← act_PJ, ← e]; /-> ⊢ kroneckerMap (fun x1 x2 => x1 * x2) P 1 * tall X = tall (act P X) -/ net []
  ⟨⟨_, (l fun s => of fun i j => A s i (j.castLE o)).trans (by ext; /-> i✝ : Fin 6 × Fin j;  j✝ : Fin m  ⊢ tall ((fun s => of fun i j_1 => A s i (Fin.castLE o j_1)) ∘ J) i✝ j✝ = tall (fun s => A (J s) * (I.vᵀ * 1)ᵀ) i✝ j✝ -/ simp [this, tall, mul_apply])⟩,
   ⟨_, (l fun s => of fun i => A s (i.castLE o)).trans (by ext; /-> i✝ : Fin 6 × Fin m;  j✝ : Fin j  ⊢ tall ((fun s => of fun i => A s (Fin.castLE o i)) ∘ J) i✝ j✝ = tall (fun s => I.vᵀ * 1 * A (J s)) i✝ j✝ -/ simp [this, tall, mul_apply])⟩⟩

def padded (h : ℕ) (f : ℕ → ℕ → ℕ → ℝ) (e : Fin 1 → Fin 36 → Fin 1 → ℝ) (a : Fin m) (w : Fin 36) (b : Fin j) : ℝ :=
  if a.1 < h ∧ b.1 < h then f a w b else if a.1 = b then e 0 w 0 else 0

def Stub.of (o : χ₀ ≤ m ∧ m ≤ j) (B : End (Fin 6) (Fin j) (Fin j)) (Q : Val (emb m j)) (f g : ℕ → ℕ → ℕ → ℝ) (e : K.u.F = (f ·.1 ·.1 ·.1) ∧ K.v.F = (g ·.1 ·.1 ·.1))
    (Z : Val (@padded m j χ₀ f K.u.e)) (T : Val (@padded j m χ₀ g K.v.e)) : Stub K m j := by
  refine ⟨o.1, B, Q, ⟨stk T.1, ?_⟩, stk Z.1, ?_⟩ <;> simp only [Val.eq, Gt.on_eq _ o] <;> simp only [Kit.lower, Kit.upper, e] <;> funext w
  --> w : Leg (-1)
  --> ⊢ stk (padded χ₀ g K.v.e) w = emb j χ₀ * stk (fun x1 x2 x3 => g ↑x1 ↑x2 ↑x3) w * emb χ₀ m + stk K.v.e w 0 0 • (emb j m - emb j χ₀ * emb χ₀ m)
  exacts [(pad_apply (g · w.1)).symm, (pad_apply (f · w.1)).symm]

/-- The twin has the flipped bottom cap on top. -/
structure Pile (k) (l : Lay (Fin χ) O H) (t : Stacker (Leg (-1)) H) (p : Cols O H) : Prop where
  tower : Tower t k ∧ l.w = t (K.A ∘ J) (K.upper.on χ)
  val : l.val = (base K.A).val ^ k * K.top.val
  good : Good l K.v.s
  scale r : l.p r = c r ^ k • p r
  twin : ∃ X, Lay.val {l with X} = (base K.A).val ^ k * flipM K.a K.bot.val ∧ (∃ o, Cons X o) ∧
    psi (X - l.X) = psi b3 ^ k * psi (flipT JJ J3 K.bot.X - K.top.X)

theorem Pile.top : Pile K c 0 K.top (fun _ f => f) K.v.p :=
  ⟨⟨.top, rfl⟩, (one_mul _).symm, K.top_good, fun _ => (one_smul ℝ _).symm, _, K.flip.trans (one_mul _).symm,
    ⟨_, cons_flip cg_JJ K.cons⟩, (one_mul _).symm⟩

variable {K c} {l : Lay (Fin χ) O H} {t : Stacker (Leg (-1)) H} {p : Cols O H} {N : Nums} {S : Stub K m j} {S' : Stub K m' j'}

def Stub.word (S : Stub K m j) (k) : End (Word k) (Fin m) (Fin m) := sw (emb m j) (FL.word S.B)

def Words (S : Stub K m j) (S' : Stub K m' j') (k : ℕ) (n d τ d' τ' : ℝ) : Prop := hs (wide (S'.word k)) = √n ∧
  Close χ₀ K.c K.c' (sw (emb χ χ) (word (K.A ∘ J))) (S.word k) d τ ∧ Close χ₀ K.c K.c' (S.word k) (S'.word k) d' τ'

theorem Stub.size (S : Stub K m j) (a : hs2 (wide (sw S.Q.1 (FL.word S.B (n := k)))) = n) : hs (wide (S.word k)) = √n := by rw [← a, S.Q.2]; /-> ⊢ hs (wide (S.word k)) = √(hs2 (wide (sw (emb m j) (FL.word S.B)))) -/ rfl

theorem Words.le (w : Words S S' k n d τ d' τ') : ∑ w : Word k, hs2 (word K.A w) ≤ (d + (d' + √n)) ^ 2 := by
  grw [show ∑ w : Word k, hs2 (word K.A w) = hs (wide (sw (emb χ χ) (word (K.A ∘ J) (n := k)))) ^ 2 by
    rw [hs_sq, ← FL.sum_comp_J]; simp [hs2, wide, Fintype.sum_prod_type, word], ← w.1, (w.2.1 K.lower K.lower).2.trans (add_le_add_right (w.2.2 K.lower K.lower).2 _)]

theorem col_eq (s t : ℝ) (q : Cols (Fin 6) (Fin 6)) (x : Ten _ _ _ _) (a : q false = col false) (e : ∀ l d r u, t * q true l d r u = x l d r u)
    (h : ∀ l d r u, |FL.b l d r u - s * x l d r u| ≤ 0) : ∀ r, col r = cond r (s * t) 1 • q r
  | false => by simp [a]
  | true => by ext; /-> x✝³ : Fin 6;  x✝² : Col true;  x✝¹ : Fin 6;  x✝ : Col true  ⊢ col true x✝³ x✝² x✝¹ x✝ = ((bif true then s * t else 1) • q true) x✝³ x✝² x✝¹ x✝ -/ exact (eq_of_abs_sub_nonpos (h ..)).trans ((congrArg _ (e ..).symm).trans (mul_assoc ..).symm)

def Par.fit (t : Par) (m n : ℝ) := (m + n * t.ζ, n)

theorem opLe_gram {U : End H a b} (h : hs2 (lap U U) ≤ vv) : OpLe (of (pin H *ᵥ gram U).curry) √vv :=
  .of_hs <| (hs_eq_vn _).trans_le <| Real.le_sqrt_of_sq_le (x := vn (pin H *ᵥ gram U)) (by rwa [vn_sq, pin_dot, pin_pin, ← hs2_cnt])

namespace Pile
variable (h : Pile K c k l t p)
include h

theorem step {P} {q : Cols _ _} (e : P = PJ ∧ ∀ r, col r = c r • q r) : 
    Pile K c (k + 1) ((base K.A P).mul l) (fun A f => cat A (t A f)) fun r => vcat (q r) (p r) := by
  obtain ⟨⟨rfl, e⟩, X, a, b, d⟩ := And.intro e h.5
  --> e✝ : ∀ (r : Bool), col r = c r • q r;  e : PJ = PJ ∧ ∀ (r : Bool), col r = c r • q r
  --> X : Ten H Three H Three
  --> a : { X := X, P := l.P, w := l.w, p := l.p }.val = (base K.A).val ^ k * flipM K.a K.bot.val
  --> b : ∃ o, Cons X o;  d : psi (X - l.X) = psi b3 ^ k * psi (flipT JJ J3 K.bot.X - K.top.X)
  --> ⊢ Pile K c (k + 1) ((base K.A).mul l) (fun {m n} A f => cat A (t A f)) fun r => vcat (q r) (p r)
  refine ⟨⟨h.1.1.step, congrArg (cat _) h.1.2⟩, by rw [Lay.val_mul, h.2, pow_succ', mul_assoc], one_mul K.v.s ▸ (base_good _).mul h.3, fun r => ?_, vcat b3 X, ?_, cons_vcat ⟨_, cons_b3⟩ b, ?_⟩
  --> r : Bool  ⊢ ((base K.A).mul l).p r = c r ^ (k + 1) • vcat (q r) (p r)
  · net [Lay.mul, base, e, h.4, pow_succ, Pi.smul_apply]
  --> ⊢ { X := vcat b3 X, P := ((base K.A).mul l).P, w := ((base K.A).mul l).w, p := ((base K.A).mul l).p }.val = (base K.A).val ^ (k + 1) * flipM K.a K.bot.val
  · rw [pow_succ', mul_assoc, ← a, ← Lay.val_mul]; /-> ⊢ … = ((base K.A).mul { X := X, P := l.P, w := l.w, p := l.p }).val -/ rfl
  --> ⊢ psi (vcat b3 X - ((base K.A).mul l).X) = psi b3 ^ (k + 1) * psi (flipT JJ J3 K.bot.X - K.top.X)
  · rw [pow_succ', mul_assoc, ← d, ← psi_vcat]; congr 1; ext; /-> x✝³ : Fin 6 × H;  x✝² : Three;  x✝¹ : Fin 6 × H;  x✝ : Three  ⊢ (vcat b3 X - ((base K.A).mul l).X) x✝³ x✝² x✝¹ x✝ = vcat b3 (X - l.X) x✝³ x✝² x✝¹ x✝ -/ simp [Lay.mul, base, vcat, mul_sub]

theorem chan_eq (z : Lay (Fin χ) (Fin 1) L) (r) : chan ((z.mul l).p r) = (c r ^ k) ^ 2 • chan (vcat (z.p r) (p r)) := by net [Lay.mul, h.4, Pi.smul_apply]

theorem wall (w : Words S S' k n d τ d' τ') (G : Gt L _ _ _) : let X := gram (cat (G.on χ) l.w)
    Tn (X - gram (G.wall K.upper t S.B m)) τ ∧ Tn (X - gram (G.wall K.upper t S'.B m')) (τ + τ') := by
  have a := h.1.1.close G K.upper w.2.1
  --> a : Tn (gram (G.wall K.upper (fun {m n} => t) (K.A ∘ J) χ) - gram (G.wall K.upper (fun {m n} => t) S.B m)) τ
  rw [show cat (G.on χ) l.w = G.wall K.upper t (K.A ∘ J) χ by unfold Gt.wall pre post; /-> ⊢ cat (G.on χ) l.w = cat (fun h => G.on χ h * (emb χ χ)ᵀ) ((fun {m n} => t) (K.A ∘ J) fun h => emb χ χ * K.upper.on χ h) -/ simp [h.1.2]]
  --> ⊢ let X := gram (G.wall K.upper (fun {m n} => t) (K.A ∘ J) χ); …
  exact ⟨a, a.add (h.1.1.close G K.upper w.2.2)⟩

theorem main {yy uy pp o} {pu : Bool → ℝ} {U : End (Leg 1 × H) a b} (X) (eq : X = K.bot.mul l)
    (lead : let t := N.t 4; Lead (ch0 X.X) (pin _ *ᵥ gram U) (pin _ *ᵥ gram (act X.P U)) t.c t.K t.d t.g t.ζ t.μ) (tw : ∀ w ≠ 0, chs2 (chw w X.X) ≤ N.T)
    (v : hs2 (lap U U) ≤ vv) (op : OpLe (of (pin _ *ᵥ gram U).curry) o) (w : Words S S' k n d τ d' τ')
    (f1 : let Y := cat S'.bot.1 (t S'.B S'.top.1); hs2 (lap (cat S.bot.1 (t S.B S.top.1)) U) ≤ yu ∧ hs2 (lap Y Y) ≤ yy ∧ uy ≤ hs2 (lap (act X.P U) Y))
    (f2 : ∀ r, let p := vcat (K.u.p r) (p r); let c := (c r ^ k) ^ 2
      hs2 (lap (app p U) (app p U)) ≤ pu r ∧ N.f 4 r.toNat = (N.t 4).fit (|c| * √(pu r)) (cond r (|c| * √√pp) ((K.u.s * K.v.s) ^ 2)))
    (f3 : hs2 (twice (vcat (K.u.p true) (p true))) ≤ pp)
    (f : let s := |uy / vv|; let T := τ + τ' + √(yy - 2 * s * uy + s ^ 2 * vv)
      N.f 4 2 = (o * τ + yu + |s| * (N.t 4).μ + T * (N.t 4).ζ, T + |s| * (N.t 4).ζ)) :
    N.Main (K.bot.val * ((base K.A).val ^ k * K.top.val)) := fun j j0 => by
  --> ⊢ hs2 ((K.bot.val * ((base K.A).val ^ k * K.top.val)).1 j) ≤ N.wall j ∧ (2 ≤ j → hs2 (sec 0 * (K.bot.val * ((base K.A).val ^ k * K.top.val)).2.2 j) ≤ N.ring 4 j + 3 * √N.T ^ j) ∧ ∀ (r r' : Bool), hs (pin (Open r r' j) * (K.bot.val * ((base K.A).val ^ k * K.top.val)).2.1 r r' j) ≤ N.box r.toNat r'.toNat j
  have g : Good X _ := eq ▸ (K.u.good K.I K.cons).mul h.3
  --> g : Good X (K.u.s * K.v.s)
  have R : Run X.P U (N.t 4) X.X := ⟨lead, g.2, g.3⟩
  have w := h.wall w K.lower
  --> w : have X := gram (cat (K.lower.on χ) l.w); Tn (X - gram (K.lower.wall K.upper (fun {m n} => t) S.B m)) τ ∧ Tn (X - gram (K.lower.wall K.upper (fun {m n} => t) S'.B m')) (τ + τ')
  simp only [Val.eq] at f1
  --> f1 : hs2 (lap (cat (post (K.lower.on m) (emb j✝ m)) (t S.B (pre (emb j✝ m) (K.upper.on m)))) U) ≤ yu ∧ hs2 (lap (cat (post (K.lower.on m') (emb j' m')) (t S'.B (pre (emb j' m') (K.upper.on m')))) (cat (post (K.lower.on m') (emb j' m')) (t S'.B (pre (emb j' m') (K.upper.on m'))))) ≤ yy ∧ uy ≤ hs2 (lap (act X.P U) (cat (post (K.lower.on m') (emb j' m')) (t S'.B (pre (emb j' m') (K.upper.on m')))))
  rw [← h.2, ← Lay.val_mul]
  --> ⊢ hs2 ((K.bot.mul l).val.1 j) ≤ N.wall j ∧ (2 ≤ j → hs2 (sec 0 * (K.bot.mul l).val.2.2 j) ≤ N.ring 4 j + 3 * √N.T ^ j) ∧ ∀ (r r' : Bool), hs (pin (Open r r' j) * (K.bot.mul l).val.2.1 r r' j) ≤ N.box r.toNat r'.toNat j
  subst eq
  --> lead : let t := N.t 4; Lead (ch0 (K.bot.mul l).X) (pin (Leg 1 × H) *ᵥ gram U) (pin (Leg 1 × H) *ᵥ gram (act (K.bot.mul l).P U)) t.c t.K t.d t.g t.ζ t.μ
  --> tw : ∀ (w : ZMod 4), w ≠ 0 → chs2 (chw w (K.bot.mul l).X) ≤ N.T
  --> g : Good (K.bot.mul l) (K.u.s * K.v.s);  R : Run (K.bot.mul l).P U (N.t 4) (K.bot.mul l).X
  --> f1 : … ∧ … ∧ uy ≤ hs2 (lap (act (K.bot.mul l).P U) …)
  have a := fit_wall w.1 op f1.1
  --> U : End (Leg 1 × H) a✝ b
  --> a : |gram (cat (K.lower.on χ) l.w) ⬝ᵥ pin (Leg 1 × H) *ᵥ gram U| ≤ o * τ + yu
  have T0 := (chs2_nonneg _).trans (tw 1 (by decide))
  --> T0 : 0 ≤ N.T
  have b (r) : Fit (K.bot.mul l).P U (N.t 4) (chan ((K.bot.mul l).p r)) (N.f 4 r.toNat) := by
    obtain ⟨a, e⟩ := f2 r
    --> U : End (Leg 1 × H) a✝¹ b
    --> a : hs2 (lap (app (vcat (K.u.p r) (p r)) U) (app (vcat (K.u.p r) (p r)) U)) ≤ pu r
    --> e : N.f 4 r.toNat = (N.t 4).fit (|(c r ^ k) ^ 2| * √(pu r)) (bif r then |(c r ^ k) ^ 2| * √√pp else (K.u.s * K.v.s) ^ 2)
    refine e ▸ .of_le ?_ ?_
    --> ⊢ vn (chan ((K.bot.mul l).p r) *ᵥ pin (Leg 1 × H) *ᵥ gram U) ≤ |(c r ^ k) ^ 2| * √(pu r)
    · rw [chan_pin (g.1 r).choose_spec, h.chan_eq, smul_mulVec, mulVec_smul, vn_smul, ← gram_app]; gcongr
      --> ⊢ vn (pin (Fin 1 × O) *ᵥ gram (app (vcat (K.bot.p r) (p r)) U)) ≤ √(pu r)
      exact Real.le_sqrt_of_sq_le (by rwa [vn_sq, pin_dot, pin_pin, ← hs2_cnt])
    --> ⊢ OpLe (chan ((K.bot.mul l).p r)) (bif r then |(c r ^ k) ^ 2| * √√pp else (K.u.s * K.v.s) ^ 2)
    cases r
    --> a : hs2 (lap (app (vcat (K.u.p false) (p false)) U) (app (vcat (K.u.p false) (p false)) U)) ≤ pu false
    --> e : N.f 4 false.toNat = (N.t 4).fit (|(c false ^ k) ^ 2| * √(pu false)) (bif false then |(c false ^ k) ^ 2| * √√pp else (K.u.s * K.v.s) ^ 2)
    --> ⊢ OpLe (chan ((K.bot.mul l).p false)) (bif false then |(c false ^ k) ^ 2| * √√pp else (K.u.s * K.v.s) ^ 2)
    · rw [cond_false, sq]; /-> ⊢ OpLe (chan ((K.bot.mul l).p false)) (K.u.s * K.v.s * (K.u.s * K.v.s)) -/ exact opLe_chan g.4
    --> a : hs2 (lap (app (vcat (K.u.p true) (p true)) U) (app (vcat (K.u.p true) (p true)) U)) ≤ pu true
    --> e : N.f 4 true.toNat = (N.t 4).fit (|(c true ^ k) ^ 2| * √(pu true)) (bif true then |(c true ^ k) ^ 2| * √√pp else (K.u.s * K.v.s) ^ 2)
    --> ⊢ OpLe (chan ((K.bot.mul l).p true)) (bif true then |(c true ^ k) ^ 2| * √√pp else (K.u.s * K.v.s) ^ 2)
    · refine h.chan_eq K.bot true ▸ .smul (.transpose (A := (chan (vcat (K.u.p true) (p true)))ᵀ) (.of_gram (Real.sqrt_nonneg _) (.of_hs ?_))) _
      --> ⊢ hs ((chan (vcat (K.u.p true) (p true)))ᵀᵀ * (chan (vcat (K.u.p true) (p true)))ᵀ) ≤ √√pp ^ 2
      grw [Real.sq_sqrt (Real.sqrt_nonneg _), ← hs_of f3, twice, psi, hs_chan_rot, chan_hcat]; /-> ⊢ … ≤ hs (chan (vcat (K.u.p true) (p true)) * chan (flipH (vcat (K.u.p true) (p true)))) -/ rfl
  refine ⟨?_, fun a => (loop_le _).trans
    (ring_le' g.2.choose_spec lead.spl (Real.sqrt_nonneg _) (by rwa [Real.sq_sqrt T0]) a), fun r r' => R.box (g.1 r).choose_spec (b r) (b r') tw j0⟩
  --> ⊢ hs2 ((K.bot.mul l).val.1 j) ≤ N.wall j
  rw [Lay.wall, Nums.wall, f]
  --> ⊢ 4 * pin (Leg 1 × H) *ᵥ gram (K.bot.mul l).w ⬝ᵥ chan (K.bot.mul l).X ^ j *ᵥ kroneckerMap (fun x1 x2 => x1 * x2) (K.bot.mul l).P (K.bot.mul l).P *ᵥ gram (K.bot.mul l).w ≤ 4 * (N.t 4).near (o * τ + yu + |(|uy / vv|)| * (N.t 4).μ + (τ + τ' + √(yy - 2 * |uy / vv| * uy + |uy / vv| ^ 2 * vv)) * (N.t 4).ζ, τ + τ' + √(yy - 2 * |uy / vv| * uy + |uy / vv| ^ 2 * vv) + |(|uy / vv|)| * (N.t 4).ζ) j
  exact mul_le_mul_of_nonneg_left (R.dot_near a (fit_dist w.2 g.3.1 f1.2.1 f1.2.2 v) j0) zero_le_four

end Pile

end
end Edge
end

section -- Edge.Enter
/-! A run without a bottom cap bounds the cost of entering the metric, and by its twin that of leaving it. -/
namespace Edge
open TN Small Finset
open Matrix hiding gram J
open scoped Kronecker
noncomputable section
set_option maxHeartbeats 200000
set_option synthInstance.maxSize 2000
fintypes H O ι a b
variable [Chg H] [Chg O] {χ χ₀ i k m j m' j' : ℕ} {n d d' τ τ' vv yu ε η : ℝ} {K : Kit χ χ₀} {W : Stub K m j} {W' : Stub K m' j'} {c : Bool → ℝ}
  {l : Lay (Fin χ) O H} {T : Stacker (Leg (-1)) H} {p : Cols O H} {N : Nums}

theorem triv_mir : Mir (triv ι).P (triv ι).X back back := fun _ _ => by rw [triv_X]; ext; /-> i✝ j✝ : Fin 1  ⊢ ((TN.slice (fun x d x_1 => 1 d) x✝¹ x✝)ᵀ * (triv ι).P) i✝ j✝ = ((triv ι).P * TN.slice (fun x d x_1 => 1 d) (back x✝¹) (back x✝)) i✝ j✝ -/ simp [triv, TN.slice, one_apply]

abbrev Flat (m j) := Val fun (i : Fin m) (_ : Fin 1) (j : Fin j) => if i.1 = j then (1 : ℝ) else 0

theorem Pile.enter (h : Pile K c k l T p) {P L q π yy uy pu pp x y} {U : End (Fin 1 × H) a b} {D : Ten (Fin 1 × H) Three (Fin 1 × H) Three}
    (z : P = (1 : Sq (Fin 1)) ∧ L = (fun _ : Fin 1 => (1 : Sq (Fin 6))) ∧ q = (triv (Fin χ)).p) (Z : Flat m j) (Z' : Flat m' j')
    (S : Mir l.P l.X back back)
    (lead : ∀ X, tn (X - D) ≤ ε → ∀ M, tn (M - D) ≤ ε → ∀ o σ τ, Cons X o → Mir (P ⊗ₖ l.P) M σ τ → let t := N.t i
      Lead (ch0 X) (pin _ *ᵥ gram U) (pin _ *ᵥ gram (act (P ⊗ₖ l.P) U)) t.c t.K t.d t.g t.ζ t.μ)
    (eta : hs2 (wide (vert (vcat (capT L 1 L) l.X - D))) ≤ η) (thin : pil 3 k ≤ π) (eps : √π * K.δ + √η = ε)
    (v : hs2 (lap U U) ≤ vv) (w : Words W W' k n d τ d' τ')
    (f1 : let Y := cat (stk Z'.1) (T W'.B W'.top.1); hs2 (lap (cat (stk Z.1) (T W.B W.top.1)) U) ≤ yu ∧ hs2 (lap Y Y) ≤ yy ∧ uy ≤ hs2 (lap (act (P ⊗ₖ l.P) U) Y))
    (f2 : one _ ⬝ᵥ gram (app (vcat (q true) (p true)) U) = pu) (f3 : tot (twice (vcat (q true) (p true))) = pp) (f4 : hs (wide (app D U)) ≤ x) (f5 : tn D ≤ y)
    (f : let c := (c true ^ k) ^ 2; let s := |uy / vv|
      N.f i 0 = (N.t i).fit ((1 * K.v.s * (3 * ε * √√(4 * vv) + x)) ^ 2) ((1 * K.v.s * (3 * ε + y)) ^ 2) ∧
      N.f i 1 = (N.t i).fit (c * pu) √(c * (c * pp)) ∧
      N.f i 2 = (√vv * τ + yu + |s| * (N.t i).μ + (τ + τ' + √(yy - 2 * s * uy + s ^ 2 * vv)) * (N.t i).ζ, τ + τ' + √yy)) :
    N.Bds i ((base K.A).val ^ k * K.top.val) ∧ N.Bds i (K.bot.val * (base K.A).val ^ k) := by
  obtain ⟨⟨rfl, rfl, rfl⟩, X, a, b, t⟩ := And.intro z h.5
  --> U : End (Fin 1 × H) a✝ b✝
  --> lead : ∀ (X : …), tn (X - D) ≤ ε → ∀ (M : …), tn (M - D) ≤ ε → ∀ (o : ZMod 4) (σ τ : Three ≃ Three), Cons X o → Mir (kroneckerMap (fun x1 x2 => x1 * x2) 1 l.P) M σ τ → let t := N.t i; Lead (ch0 X) (pin (Fin 1 × H) *ᵥ gram U) (pin (Fin 1 × H) *ᵥ gram (act (kroneckerMap (fun x1 x2 => x1 * x2) 1 l.P) U)) t.c t.K t.d t.g t.ζ t.μ
  --> f1 : let Y := cat (stk Z'.v) (T W'.B W'.top.v); … ∧ hs2 (lap Y Y) ≤ yy ∧ uy ≤ hs2 (lap (act (kroneckerMap (fun x1 x2 => x1 * x2) 1 l.P) U) Y)
  --> eta : hs2 (wide (vert (vcat (capT (fun x => 1) 1 fun x => 1) l.X - D))) ≤ η
  --> f2 : one (Fin 1 × O) ⬝ᵥ gram (app (vcat ((triv (Fin χ)).p true) (p true)) U) = pu
  --> f3 : tot (twice (vcat ((triv (Fin χ)).p true) (p true))) = pp
  --> z : 1 = 1 ∧ ((fun x => 1) = fun x => 1) ∧ (triv (Fin χ)).p = (triv (Fin χ)).p
  --> X : Ten H Three H Three
  --> a : { X := X, P := l.P, w := l.w, p := l.p }.val = (base K.A).val ^ k * flipM K.a K.bot.val
  --> b : ∃ o, Cons X o;  t : psi (X - l.X) = psi b3 ^ k * psi (flipT JJ J3 K.bot.X - K.top.X)
  have δ0 := (hs_nonneg _).trans K.near
  --> δ0 : 0 ≤ K.δ
  have near : tn (((triv (Fin χ)).mul l).X - D) ≤ ε := eps ▸ le_add_of_nonneg_of_le (by positivity) (hs_of eta)
  replace S := (triv_mir (ι := Fin χ)).vcat S
  --> S : Mir (kroneckerMap (fun x1 x2 => x1 * x2) (triv (Fin χ)).P l.P) (vcat (triv (Fin χ)).X l.X) back back
  have z {m j} (Z : Flat m j) : stk Z.1 = post (K.lower.one.on m) (emb j m) := by funext; simp [Z.2, post, Gt.on, Gt.one, pad]; /-> x✝² : Fin 1;  x✝¹ : Fin m;  x✝ : Fin j  ⊢ stk (fun i x j_1 => if ↑i = ↑j_1 then 1 else 0) x✝² x✝¹ x✝ = emb m j x✝¹ x✝ -/ rfl
  simp only [z, W.top.2, W'.top.2] at f1
  --> f1 : hs2 (lap (cat (post (K.lower.one.on m) (emb j m)) (T W.B (pre (emb j m) (K.upper.on m)))) U) ≤ yu ∧ hs2 (lap (cat (post (K.lower.one.on m') (emb j' m')) (T W'.B (pre (emb j' m') (K.upper.on m')))) (cat (post (K.lower.one.on m') (emb j' m')) (T W'.B (pre (emb j' m') (K.upper.on m'))))) ≤ yy ∧ uy ≤ hs2 (lap … (cat (post (K.lower.one.on m') (emb j' m')) (T W'.B (pre (emb j' m') (K.upper.on m')))))
  obtain ⟨u, w⟩ := h.wall w K.lower.one
  --> u : Tn (gram (cat (K.lower.one.on χ) l.w) - gram (K.lower.one.wall K.upper (fun {m n} => T) W.B m)) τ
  --> w : Tn (gram (cat (K.lower.one.on χ) l.w) - gram (K.lower.one.wall K.upper (fun {m n} => T) W'.B m')) (τ + τ')
  rw [show K.lower.one.on χ = 1 by funext; simp [Gt.on, Gt.one, pad]] at u w
  --> u : Tn (gram (cat 1 l.w) - gram (K.lower.one.wall K.upper (fun {m n} => T) W.B m)) τ
  --> w : Tn (gram (cat 1 l.w) - gram (K.lower.one.wall K.upper (fun {m n} => T) W'.B m')) (τ + τ')
  replace w (s) := fit_dist (s := s) w ((triv_good (ι := Fin χ)).mul h.3).3.1 f1.2.1 f1.2.2 v
  --> w : ∀ (s : ℝ), vn (pin (Fin 1 × H) *ᵥ (gram (cat 1 l.w) - |s| • gram (act ((triv (Fin χ)).mul l).P U))) ≤ τ + τ' + √(yy - 2 * |s| * uy + |s| ^ 2 * vv)
  have r {X} (b : ∃ o, Cons X o) (e : tn (vcat (triv (Fin χ)).X X - D) ≤ ε) : N.Bds i (Lay.val {l with X}) := by
    have g := triv_good.mul (l' := {l with X}) ⟨h.3.1, b, h.3.3, h.3.4⟩
    --> g : Good ((triv (Fin χ)).mul { X := X, P := l.P, w := l.w, p := l.p }) (1 * K.v.s)
    have R : Run ((triv (Fin χ)).mul {l with X}).P U (N.t i) ((triv (Fin χ)).mul {l with X}).X := ⟨lead _ e _ near _ _ _ g.2.choose_spec S, g.2, g.3⟩
    rw [← one_mul (Lay.val _), ← triv_val, ← Lay.val_mul]
    --> ⊢ N.Bds i ((triv (Fin χ)).mul { X := X, P := l.P, w := l.w, p := l.p }).val
    refine R.bds g.1 (f.2.2 ▸ .of_near (fit_wall u (opLe_gram v) f1.1) (w _) (le_of_eq_of_le (by simp; rfl) ((w 0).trans_eq (by simp))))
      (Bool.rec (f.1 ▸ ?_ : Corner _ _ _ _ (N.f i 0)) (f.2.1 ▸ .one g.1 ?_ ?_ : Corner _ _ _ _ (N.f i 1)))
    --> ⊢ Corner … U (N.t i) false ((N.t i).fit ((1 * K.v.s * (3 * ε * √√(4 * vv) + x)) ^ 2) ((1 * K.v.s * (3 * ε + y)) ^ 2))
    · exact R.corner g.1 S ⟨e, near⟩ g.4 (Real.le_sqrt_of_sq_le (by grw [vn_sq, pinch, ← v, lap, hs2_cnt])) f4 f5
    --> ⊢ hs2 (wide (app (….p true) U)) ≤ (c true ^ k) ^ 2 * pu
    all_goals have k : chan (((triv (Fin χ)).mul {l with X}).p true) = _ := h.chan_eq (triv (Fin χ)) true
    --> h : Pile K c k✝ l (fun {m n} => T) p;  thin : pil 3 k✝ ≤ π;  w✝ : Words W W' k✝ n d τ d' τ'
    --> f : let c := (c true ^ k✝) ^ 2; …
    --> a : { X := X✝, P := l.P, w := l.w, p := l.p }.val = (base K.A).val ^ k✝ * flipM K.a K.bot.val
    --> t : psi (X✝ - l.X) = psi b3 ^ k✝ * psi (flipT JJ J3 K.bot.X - K.top.X)
    --> k : chan (((triv (Fin χ)).mul { X := X, P := l.P, w := l.w, p := l.p }).p true) = (c true ^ k✝) ^ 2 • chan (vcat ((triv (Fin χ)).p true) (p true))
    --> ⊢ … ≤ (c true ^ k✝) ^ 2 * pu
    · rw [← one_gram, ← f2, gram_app, gram_app, k, smul_mulVec, dotProduct_smul]; /-> ⊢ (c true ^ k✝) ^ 2 • (one (Fin 1 × O) ⬝ᵥ chan (vcat ((triv (Fin χ)).p true) (p true)) *ᵥ gram U) ≤ (c true ^ k✝) ^ 2 * one (Fin 1 × O) ⬝ᵥ chan (vcat ((triv (Fin χ)).p true) (p true)) *ᵥ gram U -/ rfl
    --> h : Pile K c k✝ l (fun {m n} => T) p;  thin : pil 3 k✝ ≤ π;  w✝ : Words W W' k✝ n d τ d' τ'
    --> f : let c := (c true ^ k✝) ^ 2; …
    --> a : { X := X✝, P := l.P, w := l.w, p := l.p }.val = (base K.A).val ^ k✝ * flipM K.a K.bot.val
    --> t : psi (X✝ - l.X) = psi b3 ^ k✝ * psi (flipT JJ J3 K.bot.X - K.top.X)
    --> k : chan (((triv (Fin χ)).mul { X := X, P := l.P, w := l.w, p := l.p }).p true) = (c true ^ k✝) ^ 2 • chan (vcat ((triv (Fin χ)).p true) (p true))
    --> ⊢ tot (chan … * (chan (((triv (Fin χ)).mul { X := X, P := l.P, w := l.w, p := l.p }).p true))ᵀ) ≤ (c true ^ k✝) ^ 2 * ((c true ^ k✝) ^ 2 * pp)
    · rw [← f3, tot_psi, ← tot_chan, chan_hcat, k]; /-> ⊢ tot ((c true ^ k✝) ^ 2 • chan (vcat ((triv (Fin χ)).p true) (p true)) * ((c true ^ k✝) ^ 2 • chan (vcat ((triv (Fin χ)).p true) (p true)))ᵀ) ≤ (c true ^ k✝) ^ 2 * ((c true ^ k✝) ^ 2 * tot (chan (vcat ((triv (Fin χ)).p true) (p true)) * chan (flipH (vcat ((triv (Fin χ)).p true) (p true))))) -/ simp [tot, smul_mulVec, chan_flipH]
  refine ⟨h.2 ▸ r h.3.2 near, .of_flip (a := K.a) ?_⟩
  --> ⊢ Bds (flipM K.a (K.bot.val * (base K.A).val ^ k)) (N.t i) (N.f i 2) fun x => N.f i x.toNat
  rw [flipM_mul, base_flip K.symm, ← a]
  --> ⊢ Bds { X := X, P := l.P, w := l.w, p := l.p }.val (N.t i) (N.f i 2) fun x => N.f i x.toNat
  refine r b (eps ▸ tn_add (le_of_eq_of_le (b := tn (X - l.X)) (congrArg Real.sqrt ?_) (le_of_sq_le_sq ?_ (by positivity))) (hs_of eta))
  --> ⊢ hs2 (wide (vert (vcat (triv (Fin χ)).X X - vcat (capT (fun x => 1) 1 fun x => 1) l.X))) = hs2 (wide (vert (X - l.X)))
  · change hs2 (wide (vert (_ - vcat (triv (Fin χ)).X _))) = _
    --> ⊢ hs2 (wide (vert (vcat (triv (Fin χ)).X X - vcat (triv (Fin χ)).X l.X))) = hs2 (wide (vert (X - l.X)))
    simp [triv_X, hs2, wide, vert, leg, stk, vcat, one_apply, Fintype.sum_prod_type (α₂ := H), Fintype.sum_prod_type (α₂ := _ × H)]
  --> ⊢ tn (X - l.X) ^ 2 ≤ (√π * K.δ) ^ 2
  rw [Line.pil (X := b3) (.hcat (.one (.refl _)) (.hcat (.one (.refl _)) (.one (.refl _)))), psi, ← chan_hpow] at thin
  --> thin : tot (chan (hpow (rot b3) k)) ≤ π
  grw [← tot_psi, t, tot, ← mulVec_mulVec, dotProduct_mulVec, le_of_abs_le (abs_dot_le ..), mul_pow, Real.sq_sqrt', psi, ← chan_hpow]
  --> ⊢ vn (one Three ᵥ* chan (hpow (rot b3) k)) * vn (psi (flipT JJ J3 K.bot.X - K.top.X) *ᵥ one Three) ≤ max π 0 * K.δ ^ 2
  exact mul_le_mul ((vn_chan _).trans (le_max_of_le_left thin)) ((vn_chan' _).trans ((tot_psi _).trans_le (pow_le_pow_left₀ (hs_nonneg _) K.near 2))) (vn_nonneg _) (le_max_right ..)

end
end Edge
end

section -- Edge.Tile
/-! A row of `b` between two circuits of depth two is a staircase of tiles. Neighbours share three legs: up, across and down. -/
namespace Edge
open TN Small Finset
open Matrix hiding gram J
open scoped Kronecker
noncomputable section
set_option maxHeartbeats 200000
set_option synthInstance.maxSize 2000
fintypes O I α β
variable {m n : ℕ} {x y : ℝ} {P Z : Sq α}
local notation "V" => Fin 6

def Dom (P Z : Sq α) (t : ℝ) : Prop := 0 < t ∧ ∀ {γ : Type} [Fintype γ] (W : Matrix γ α ℝ), t * hs2 (W * P) ≤ hs2 (W * Z)

/-- Where `P` is above `x`, `Z` is below `y`. These are Chebyshev polynomials. -/
def Cheb (P Z : Sq α) (x y : ℝ) : Prop := y ≤ 0 ∧ ∀ z v, P *ᵥ v = z • v → x ≤ z → ∃ w ≤ y, Z *ᵥ v = w • v
def cheb (c y : ℝ) := y * (1 - c * y)

theorem Cheb.one (P : Sq α) (x) (h : 1 ≤ x) : Cheb P (P * (1 - P)) x (x * (1 - x)) :=
  ⟨by nlinarith only [h], fun z v e a => ⟨z * (1 - z), by nlinarith only [h, a], by
    --> ⊢ (P * (1 - P)) *ᵥ v = (z * (1 - z)) • v
    simp only [← mulVec_mulVec, sub_mulVec, one_mulVec, mulVec_sub, mulVec_smul, e]; /-> ⊢ z • v - z • z • v = (z * (1 - z)) • v -/ module⟩⟩

theorem Cheb.step (h : Cheb P Z x y) (C) (e : C = Z) (c) (p : 0 ≤ c) : Cheb P (C * (1 - c • C)) x (cheb c y) := by
  refine ⟨mul_nonpos_of_nonpos_of_nonneg h.1 (by nlinarith only [h.1, p]), fun z v a b => ?_⟩
  --> z : ℝ;  v : α → ℝ;  a : P *ᵥ v = z • v;  b : x ≤ z  ⊢ ∃ w ≤ cheb c y, (C * (1 - c • C)) *ᵥ v = w • v
  obtain ⟨w, a, b⟩ := h.2 z v a b
  --> w : ℝ;  a : w ≤ y;  b : Z *ᵥ v = w • v
  refine ⟨w * (1 - c * w), by unfold cheb; linr [a, mul_le_mul_of_nonneg_left (show y * y ≤ w * w by nlinarith only [a, h.1]) p], ?_⟩
  --> ⊢ (C * (1 - c • C)) *ᵥ v = (w * (1 - c * w)) • v
  simp only [← mulVec_mulVec, sub_mulVec, one_mulVec, mulVec_sub, mulVec_smul, smul_mulVec, e, b]; /-> ⊢ w • v - c • w • w • v = (w * (1 - c * w)) • v -/ module

theorem Dom.key {L G : Sq α} (u : IsUnit L) (s : G.IsSymm) (h : ∀ y, ∀ v ≠ 0, (Lᵀ * L * G) *ᵥ v = y • v → y ≤ x) : (x • 1 - L * G * Lᵀ).PosSemidef := by
  have H : (x • 1 - L * G * Lᵀ).IsHermitian := by simp [IsHermitian, mul_assoc, s.eq]
  refine H.posSemidef_iff_eigenvalues_nonneg.2 fun i => (sub_le_self_iff x).1 (h _ (Lᵀ *ᵥ H.eigenvectorBasis i) ?_ ?_)
  --> i : α  ⊢ Lᵀ *ᵥ (H.eigenvectorBasis i).ofLp ≠ 0
  · exact ((mulVec_injective_of_isUnit (by simpa)).ne_iff' (mulVec_zero _)).2 (by simpa using H.eigenvectorBasis.orthonormal.ne_zero i)
  --> i : α
  --> ⊢ (Lᵀ * L * G) *ᵥ Lᵀ *ᵥ (H.eigenvectorBasis i).ofLp = (x - H.eigenvalues i) • Lᵀ *ᵥ (H.eigenvectorBasis i).ofLp
  · rw [← mulVec_smul, sub_smul, ← H.mulVec_eigenvectorBasis]; /-> ⊢ … = Lᵀ *ᵥ (x • (H.eigenvectorBasis i).ofLp - (x • 1 - L * G * Lᵀ) *ᵥ (H.eigenvectorBasis i).ofLp) -/ simp [sub_mulVec, smul_mulVec, mul_assoc]

open scoped MatrixOrder in
/-- `H` is nearly the inverse of `Z * Zᵀ`, and `G` is nearly `P * Pᵀ`. -/
theorem Dom.near {H G : Sq α} {η r} (s : H.IsSymm) (t : G.IsSymm) (a : hs (Zᵀ * H * Z - 1) ≤ η) (b : hs (H * (r • (P * Pᵀ) - G)) ≤ η)
    (c : ∀ z, ∀ v ≠ 0, (H * G) *ᵥ v = z • v → z ≤ y) (n : 0 < x ∧ η < 1 ∧ 0 < r ∧ x * (y + η) ≤ r * (1 - η)) : IsUnit Z ∧ Dom P Z x := by
  have e {v y} (v0 : v ≠ 0) (h : -((Zᵀ * H * Z) *ᵥ v) = y • v) : y ≤ η - 1 := by
    linr [abs_le.1 ((OpLe.of_hs a).abs_eigen v0 (show _ = (-y - 1) • v by simp [sub_mulVec, sub_smul, ← h]))]
  have p : (Zᵀ * H * Z).PosDef := by
    convert (PosDef.one.smul (sub_pos.2 n.2.1)).add_posSemidef (key (G := -(Zᵀ * H * Z)) isUnit_one (by simp [Matrix.IsSymm, s.eq, mul_assoc])
      fun y v v0 h => e v0 (by simpa [neg_mulVec] using h))
    --> ⊢ Zᵀ * H * Z = (1 - η) • 1 + ((η - 1) • 1 - 1 * -(Zᵀ * H * Z) * 1ᵀ)
    simp [sub_smul, ← add_assoc]
  have u := isUnit_of_mul_isUnit_right p.isUnit
  --> u : IsUnit Z
  obtain ⟨L, l, rfl⟩ := CStarAlgebra.isStrictlyPositive_iff_eq_star_mul_self.1 (u.posDef_star_left_conjugate_iff.1 p).isStrictlyPositive
  --> L : Matrix α α ℝ;  l : IsUnit L;  s : (star L * L).IsSymm;  a : hs (Zᵀ * (star L * L) * Z - 1) ≤ η
  --> b : hs (star L * L * (r • (P * Pᵀ) - G)) ≤ η
  --> c : ∀ (z : ℝ) (v : α → ℝ), v ≠ 0 → (star L * L * G) *ᵥ v = z • v → z ≤ y
  --> e : ∀ {v : α → ℝ} {y : ℝ}, v ≠ 0 → -((Zᵀ * (star L * L) * Z) *ᵥ v) = y • v → y ≤ η - 1
  --> p : (Zᵀ * (star L * L) * Z).PosDef
  refine ⟨u, n.1, fun W => ?_⟩
  --> W : Matrix γ✝ α ℝ  ⊢ x * hs2 (W * P) ≤ hs2 (W * Z)
  obtain ⟨W, rfl⟩ : ∃ X : Matrix _ α ℝ, X * L = W := ⟨W * L⁻¹, nonsing_inv_mul_cancel_right _ _ (l.map detMonoidHom)⟩
  --> ⊢ x * hs2 (W * L * P) ≤ hs2 (W * L * Z)
  have k {G x} (s h) := ((key (G := G) (x := x) l s h).mul_mul_conjTranspose_same W).trace_nonneg
  --> k : ∀ {G : Sq α} {x : ℝ}, IsSymm G → (∀ (y : ℝ) (v : α → ℝ), v ≠ 0 → (Lᵀ * L * G) *ᵥ v = y • v → y ≤ x) → 0 ≤ (W * (x • 1 - L * G * Lᵀ) * Wᴴ).trace
  have q (P : Sq α) : hs2 (W * L * P) = (W * (L * (P * Pᵀ) * Lᵀ) * Wᵀ).trace := by net []
  replace a := k (isSymm_mul_transpose_self Z).neg fun y v v0 h => e (v := Zᵀ *ᵥ v) (((mulVec_injective_of_isUnit (by simpa)).ne_iff' (mulVec_zero _)).2 v0)
    (by simp [← mulVec_smul, ← h, neg_mulVec, mulVec_neg, mul_assoc, star])
  --> a : 0 ≤ (W * ((η - 1) • 1 - L * -(Z * Zᵀ) * Lᵀ) * Wᴴ).trace
  replace b := k (((isSymm_mul_transpose_self P).smul r).sub t) fun _ _ v0 h => le_of_abs_le ((OpLe.of_hs b).abs_eigen v0 h)
  --> b : 0 ≤ (W * (η • 1 - L * (r • (P * Pᵀ) - G) * Lᵀ) * Wᴴ).trace
  replace c := k t c
  --> c : 0 ≤ (W * (y • 1 - L * G * Lᵀ) * Wᴴ).trace
  have w := mul_le_mul_of_nonneg_right n.2.2.2 (posSemidef_self_mul_conjTranspose W).trace_nonneg
  --> w : x * (y + η) * (W * Wᴴ).trace ≤ r * (1 - η) * (W * Wᴴ).trace
  simp [q, Matrix.mul_sub, Matrix.sub_mul, Matrix.mul_add, Matrix.add_mul] at a b c w ⊢
  --> a : 0 ≤ (η - 1) * (W * Wᵀ).trace + (W * (L * (Z * Zᵀ) * Lᵀ) * Wᵀ).trace
  --> b : r * (W * (L * (P * Pᵀ) * Lᵀ) * Wᵀ).trace ≤ η * (W * Wᵀ).trace + (W * (L * G * Lᵀ) * Wᵀ).trace
  --> c : (W * (L * G * Lᵀ) * Wᵀ).trace ≤ y * (W * Wᵀ).trace
  --> w : x * (y + η) * (W * Wᵀ).trace ≤ r * (1 - η) * (W * Wᵀ).trace
  --> ⊢ x * (W * (L * (P * Pᵀ) * Lᵀ) * Wᵀ).trace ≤ (W * (L * (Z * Zᵀ) * Lᵀ) * Wᵀ).trace
  exact le_of_mul_le_mul_left (by nlinarith only [a, b, c, w, n.1, n.2.2.1]) n.2.2.1

theorem Dom.of_cheb (A P Z H C : Sq α) (M : Matrix α β ℝ) {G : Sq β} (x t s c e : ℝ) {r} (u : H.IsSymm) (v : G.IsSymm)
    (f : Cheb (H * (M * G * Mᵀ)) C s r) (h : hs2 C ≤ c) (g : hs2 (fromRows ((A * Z)ᵀ * H * (A * Z) - 1) (H * (t • (A * P * (A * P)ᵀ) - M * G * Mᵀ))) ≤ e)
    (a : c < r ^ 2 ∧ 0 < x ∧ √e < 1 ∧ 0 < t ∧ x * (s + √e) ≤ t * (1 - √e)) : Dom P Z x := by
  have r {X Y : Sq α} (h : hs2 (fromRows X Y) ≤ e) : hs X ≤ √e ∧ hs Y ≤ √e := .imp hs_of hs_of (by linr [h, hs2_rows X Y, hs2_nonneg X, hs2_nonneg Y])
  obtain ⟨u, p, q⟩ := near u (by simp [Matrix.IsSymm, v.eq, Matrix.mul_assoc]) (r g).1 (r g).2 (fun z v v0 e => le_of_not_gt fun l => a.1.not_ge <| by
    --> g : hs2 (((A * Z)ᵀ * H * (A * Z) - 1).fromRows (H * (t • (A * P * (A * P)ᵀ) - M * G * Mᵀ))) ≤ e✝
    --> a : c < r✝ ^ 2 ∧ 0 < x ∧ √e✝ < 1 ∧ 0 < t ∧ x * (s + √e✝) ≤ t * (1 - √e✝)
    --> r : ∀ {X Y : Sq α}, hs2 (fromRows X Y) ≤ e✝ → hs X ≤ √e✝ ∧ hs Y ≤ √e✝;  z : ℝ;  v : α → ℝ;  v0 : v ≠ 0
    --> e : (H * (M * G * Mᵀ)) *ᵥ v = z • v;  l : s < z  ⊢ r✝ ^ 2 ≤ c
    obtain ⟨w, b, e⟩ := f.2 z v e l.le
    --> g : hs2 (((A * Z)ᵀ * H * (A * Z) - 1).fromRows (H * (t • (A * P * (A * P)ᵀ) - M * G * Mᵀ))) ≤ e✝¹
    --> a : c < r✝ ^ 2 ∧ 0 < x ∧ √e✝¹ < 1 ∧ 0 < t ∧ x * (s + √e✝¹) ≤ t * (1 - √e✝¹)
    --> r : ∀ {X Y : Sq α}, hs2 (fromRows X Y) ≤ e✝¹ → hs X ≤ √e✝¹ ∧ hs Y ≤ √e✝¹;  w : ℝ;  b : w ≤ r✝
    --> e : C *ᵥ v = w • v
    grw [← h, ← hs_sq, ← (opLe_hs _).abs_eigen v0 e, sq_abs]; nlinarith only [b, f.1]) a.2
  --> u : IsUnit (A * Z);  p : 0 < x
  --> q : ∀ {γ : Type} [inst : Fintype γ] (W : Matrix γ α ℝ), x * hs2 (W * (A * P)) ≤ hs2 (W * (A * Z))
  obtain ⟨B, b⟩ := (isUnit_of_mul_isUnit_left u).exists_left_inv
  --> B : Sq α;  b : B * A = 1
  exact ⟨p, fun W => by simpa [Matrix.mul_assoc, ← mul_assoc B, b] using q (W * B)⟩

theorem symm_kron {Q : Sq β} (h : P.IsSymm) (k : Q.IsSymm) : (P ⊗ₖ Q).IsSymm := by simp [Matrix.IsSymm, ← kroneckerMap_transpose, h.eq, k.eq]
theorem symm_relab (h : P.IsSymm) {f : β → α} : ((P.submatrix f id).submatrix id f).IsSymm := h.submatrix f

theorem Dom.opLe (h : Dom P 1 x) : OpLe P √(1 / x) := .transpose (A := Pᵀ) ⟨Real.sqrt_nonneg _, fun v => by
  --> ⊢ ∑ i, (Pᵀ *ᵥ v) i ^ 2 ≤ √(1 / x) ^ 2 * ∑ j, v j ^ 2
  rw [Real.sq_sqrt (one_div_pos.2 h.1).le, one_div, le_inv_mul_iff₀ h.1]
  --> ⊢ x * ∑ i, (Pᵀ *ᵥ v) i ^ 2 ≤ ∑ j, v j ^ 2
  convert h.2 (of fun _ : Unit => v) using 1 <;> first | rfl | net []⟩

theorem Dom.comp {P' Z' : Sq β} (h : Dom P Z x) (k : Dom P' Z' y) {γ δ} [Fintype γ] [Fintype δ] (W : Matrix γ α ℝ) (W' : Matrix δ β ℝ) {a b}
    (c : a = hs2 (W * P)) (d : hs2 (W * Z) = hs2 (W' * P')) (e : b = hs2 (W' * Z')) : y * x * a ≤ b := by
  have := k.1; /-> this : 0 < y -/ grw [c, mul_assoc, h.2, d, k.2, e]

def relab (M : Sq α) (f : β → α) := (M.submatrix f id).submatrix id f
def lower (Y : Sq (O × V × I)) (X : Sq (I × α)) : Sq (O × V × I × α) :=
  (1 : Sq O) ⊗ₖ ((1 : Sq V) ⊗ₖ X) * relab (Y ⊗ₖ (1 : Sq α)) fun i : O × V × I × α => ((i.1, i.2.1, i.2.2.1), i.2.2.2)
def upper (T : Sq (V × I × α)) (X : Sq (I × α)) (g : Sq (O × I)) : Sq (O × V × I × α) :=
  (1 : Sq O) ⊗ₖ (T * (1 : Sq V) ⊗ₖ X) * relab (g ⊗ₖ (1 : Sq (V × α))) fun i : O × V × I × α => ((i.1, i.2.2.1), i.2.1, i.2.2.2)
def seam (Z : Sq (O × V × I × V)) (g : Sq Two) :=
  Z ⊗ₖ (1 : Sq V) * relab (g ⊗ₖ (1 : Sq (O × V × I))) fun i : (O × V × I × V) × V => ((i.1.2.2.2, i.2), i.1.1, i.1.2.1, i.1.2.2.1)
def pass (P : Sq (O × V × I × V)) (Y : Sq Three) :=
  P ⊗ₖ (1 : Sq V) * relab (Y ⊗ₖ (1 : Sq (O × I))) fun i : (O × V × I × V) × V => ((i.1.2.2.2, i.1.2.1, i.2), i.1.1, i.1.2.2.1)

structure Sites (X : Ten V α V α) (m : ℕ) extends Val (bk X) where line : Line X m

def Sites.one : Sites FL.b 1 := ⟨⟨_, rfl⟩, .one (.refl _)⟩
def Sites.add {X : Ten V α V α} {Y : Ten V β V β} (s : Sites X m) (t : Sites Y n) : Sites (hcat X Y) (m + n) :=
  ⟨⟨relab (s.v ⊗ₖ (1 : Sq β)) (fun i : V × α × β => ((i.1, i.2.1), i.2.2)) * relab (t.v ⊗ₖ (1 : Sq α)) fun i : V × α × β => ((i.1, i.2.2), i.2.1),
    by layer [relab, bk, hcat]⟩, s.2.hcat t.2⟩

/-- The right end of a row. The flags say whether there is a circuit below and above it. -/
inductive Tail (Y : Bool → Bool → Sq (O × V × I)) (g : Sq (O × I)) (m : ℕ) (x : Bool → Bool → ℝ) : Prop
  | mk {α : Type} [Fintype α] [DecidableEq α] {T : Ten V (I × α) V (I × α)} (s : Sites T m) (X)
    (h : ∀ d u, Dom (upper s.v (cond u X 1) (cond u g 1)) (lower (Y d u) (cond d X 1)) (x d u))

def Joint (Y : Bool → Bool → Sq Three) (g : Sq Two) (Y' : Bool → Bool → Sq (O × V × I)) (g' m y) :=
  ∀ n x, Tail Y g n x → Tail Y' g' (m + n) (y * x)

theorem Sites.joint {T : Ten V (I × V) V (I × V)} (s : Sites T m) (a Y g Y') (g' : Sq (O × I)) (y)
    (h : ∀ d u, Dom (pass (upper s.v (cond u a 1) (cond u g' 1)) (Y d u)) (seam (lower (Y' d u) (cond d a 1)) (cond d g 1)) (y d u)) :
    Joint Y g Y' g' m y := by
  rintro n x @⟨α, _, _, T', t, X, k⟩
  --> n : ℕ;  x : Bool → Bool → ℝ;  α : Type;  T' : Ten V (V × α) V (V × α);  t : Sites T' n
  --> X : Sq (V × α)
  --> k : ∀ (d u : Bool), Dom (upper t.v (bif u then X else 1) (bif u then g else 1)) (lower (Y d u) (bif d then X else 1)) (x d u)
  --> ⊢ Tail Y' g' (m + n) (y * x)
  let j (a : Sq (I × V)) (X : Sq (V × α)) (g : Sq Two) := of fun i j : I × V × V × α =>
    ∑ p, ∑ q, a (i.1, i.2.1) (j.1, p) * X i.2.2 (q, j.2.2.2) * g (p, q) (j.2.1, j.2.2.1)
  have c (r) : cond r (j a X g) 1 = j (cond r a 1) (cond r X 1) (cond r g 1) := r.rec (by net [j, cond_false]) rfl
  obtain ⟨e, l⟩ := s.2.hcat t.2
  --> e : (I × V) × V × α ≃ FL.Word (m + n)
  --> l : ∀ (l : V) (d : (I × V) × V × α) (r : V) (u : (I × V) × V × α), FL.line FL.b (m + n) l (e d) r (e u) = hcat T T' l d r u
  refine .mk (T := fun l d r u => hcat T T' l ((d.1, d.2.1), d.2.2) r ((u.1, u.2.1), u.2.2))
    ⟨⟨_, rfl⟩, .trans (.symm (.prodAssoc ..)) e, fun _ _ _ _ => l ..⟩ (j a X g) fun d u => ?_
  --> d u : Bool
  --> ⊢ Dom (upper { v := bk fun l d r u => hcat T T' l ((d.1, d.2.1), d.2.2) r ((u.1, u.2.1), u.2.2), eq := ⋯, line := ⋯ }.v (bif u then j a X g else 1) (bif u then g' else 1)) (lower (Y' d u) (bif d then j a X g else 1)) ((y * x) d u)
  specialize h d u; specialize k d u
  --> k : Dom (upper t.v (bif u then X else 1) (bif u then g else 1)) (lower (Y d u) (bif d then X else 1)) (x d u)
  --> h : Dom (pass (upper s.v (bif u then a else 1) (bif u then g' else 1)) (Y d u)) (seam (lower (Y' d u) (bif d then a else 1)) (bif d then g else 1)) (y d u)
  rw [Val.eq] at h k; rw [c, c]
  --> k : Dom (upper (bk T') (bif u then X else 1) (bif u then g else 1)) (lower (Y d u) (bif d then X else 1)) (x d u)
  --> h : Dom (pass (upper (bk T) (bif u then a else 1) (bif u then g' else 1)) (Y d u)) … (y d u)
  --> ⊢ Dom (upper … (j (bif u then a else 1) (bif u then X else 1) (bif u then g else 1)) (bif u then g' else 1)) (lower (Y' d u) (j (bif d then a else 1) (bif d then X else 1) (bif d then g else 1))) ((y * x) d u)
  generalize cond u a 1 = a', cond d a 1 = a, cond u X 1 = X', cond d X 1 = X, cond u g 1 = f, cond d g 1 = g, cond u g' 1 = g' at h k ⊢
  --> c : ∀ (r : Bool), (bif r then j a✝ X✝ g✝ else 1) = j (bif r then a✝ else 1) (bif r then X✝ else 1) (bif r then g✝ else 1)
  --> a' : Sq (I × V);  X' : Sq (V × α);  f : Sq Two
  --> h : Dom (pass (upper (bk T) a' g') (Y d u)) (seam (lower (Y' d u) a) g) (y d u)
  --> k : Dom (upper (bk T') X' f) (lower (Y d u) X) (x d u)
  --> ⊢ Dom (upper … (j a' X' f) g') (lower (Y' d u) (j a X g)) ((y * x) d u)
  refine ⟨mul_pos h.1 k.1, fun {γ} _ W => k.comp h
    (of fun (i : γ × O × I) j => ∑ k : O × V × I × V, W i.1 (k.1, k.2.1, k.2.2.1, k.2.2.2, j.2.2) * upper (bk T) a' g' k (i.2.1, j.2.1, i.2.2, j.1))
    (of fun (i : γ × α) j => ∑ k, W i.1 (j.1.1, j.1.2.1, j.1.2.2.1, j.1.2.2.2, k) * X k (j.2, i.2)) ?_ ?_ ?_⟩ <;>
    net [upper, lower, pass, seam, relab, j, bk, hcat]

theorem Tail.block {x} (h : Tail (O := Unit) (I := I) 1 1 m x) (n0 : 0 < n) :
    Bk m n √(1 / if n = 1 then x false false else x false true * x true true ^ (n - 2) * x true false) := by
  obtain @⟨α, _, _, T, ⟨⟨_, rfl⟩, e, l⟩, X, h⟩ := h
  --> α : Type;  T : Ten V (I × α) V (I × α);  X : Sq (I × α);  e : I × α ≃ FL.Word m
  --> l : ∀ (l : V) (d : I × α) (r : V) (u : I × α), FL.line FL.b m l (e d) r (e u) = T l d r u
  --> h : ∀ (d u : Bool), Dom (upper { v := bk T, eq := ⋯, line := ⋯ }.v (bif u then X else 1) (bif u then 1 else 1)) (lower (1 d u) (bif d then X else 1)) (x d u)
  replace h (d u) : Dom (bk T * (1 : Sq V) ⊗ₖ cond u X 1) ((1 : Sq V) ⊗ₖ cond d X 1) (x d u) := ⟨(h d u).1, fun W => by
    --> d u : Bool;  W : Matrix γ✝ (V × I × α) ℝ
    --> ⊢ x d u * hs2 (W * (bk T * kroneckerMap (fun x1 x2 => x1 * x2) 1 (bif u then X else 1))) ≤ hs2 (W * kroneckerMap (fun x1 x2 => x1 * x2) 1 (bif d then X else 1))
    refine le_of_eq_of_le ?_ (((h d u).2 (W.submatrix id Prod.snd)).trans_eq ?_) <;> net [upper, lower, relab, Bool.cond_self, Pi.one_apply]⟩
  have b : Blk (bk T) (.symm (.funUnique (Fin 1) _)) e := fun _ _ _ _ => (FL.line_one ..).trans (l ..)
  --> b : Blk (bk T) (Equiv.funUnique (Fin 1) V).symm e
  generalize bk T = T at h b
  --> l : ∀ (l : V) (d : I × α) (r : V) (u : I × α), FL.line FL.b m l (e d) r (e u) = T✝ l d r u
  --> T : Matrix (V × I × α) (V × I × α) ℝ;  h : ∀ (d u : Bool), Dom (T * …) … (x d u)
  --> b : Blk T (Equiv.funUnique (Fin 1) V).symm e
  have k (n) : ∃ (H : Type) (_ : Fintype H) (_ : DecidableEq H) (M : _) (f : H ≃ FL.Word (n + 1)), Blk M f e ∧
      ∀ u, Dom (M * (1 : Sq H) ⊗ₖ cond u X 1) 1 (if n + 1 = 1 then x false u else x false true * x true true ^ (n - 1) * x true u) := by
    induction n with
    --> n0 : 0 < n
    --> ⊢ ∃ H x_1 x_2 M f, Blk M f e ∧ ∀ (u : Bool), Dom … 1 (if 0 + 1 = 1 then x false u else x false true * x true true ^ (0 - 1) * x true u)
    | zero => exact ⟨V, inferInstance, inferInstance, _, _, b, fun u => by simpa using h false u⟩
    | succ n ih =>
      --> ih : ∃ H x_1 x_2 M f, Blk M f e ∧ ∀ (u : Bool), Dom (M * kroneckerMap (fun x1 x2 => x1 * x2) 1 (bif u then X else 1)) 1 (if n + 1 = 1 then x false u else x false true * x true true ^ (n - 1) * x true u)
      --> ⊢ ∃ H x_1 x_2 M f, Blk M f e ∧ ∀ (u : Bool), Dom … 1 (if n + 1 + 1 = 1 then x false u else x false true * x true true ^ (n + 1 - 1) * x true u)
      obtain ⟨H, _, _, M, f, a, k⟩ := ih
      --> H : Type;  w✝¹ : Fintype H;  w✝ : DecidableEq H;  M : Sq (H × I × α);  f : H ≃ FL.Word (n + 1)
      --> a : Blk M f e
      --> k : ∀ (u : Bool), Dom (M * kroneckerMap (fun x1 x2 => x1 * x2) 1 (bif u then X else 1)) 1 (if n + 1 = 1 then x false u else x false true * x true true ^ (n - 1) * x true u)
      refine ⟨_, inferInstance, inferInstance, _, _, a.step b, fun u => ?_⟩
      --> u : Bool
      --> ⊢ Dom (both (kroneckerMap (fun x1 x2 => x1 * x2) 1 M) swap * both (kroneckerMap (fun x1 x2 => x1 * x2) 1 T) (Equiv.prodAssoc H V (I × α)) * …) 1 …
      replace k : Dom (M * (1 : Sq H) ⊗ₖ X) 1 (x false true * x true true ^ n) := by cases n <;> simpa [pow_succ, mul_assoc] using k true
      refine ⟨mul_pos k.1 (h ..).1, fun {γ} _ W => (h true u).comp k (of fun (i : γ × H) j => ∑ k : H × I × α, W i.1 ((k.1, j.1), k.2) * M k (i.2, j.2))
        (of fun (i : γ × V) j => W i.1 ((j.1, i.2), j.2)) ?_ ?_ ?_⟩ <;> net [both, swap, Equiv.prodAssoc, Equiv.coe_fn_mk, cond_true]
  --> k : ∀ (n : ℕ), ∃ H x_1 x_2 M f, Blk M f e ∧ ∀ (u : Bool), Dom (M * kroneckerMap (fun x1 x2 => x1 * x2) 1 (bif u then X else 1)) 1 (if n + 1 = 1 then x false u else x false true * x true true ^ (n - 1) * x true u)
  obtain ⟨n, rfl⟩ := Nat.exists_eq_add_one.2 n0
  --> n0 : 0 < n + 1
  --> ⊢ Bk m (n + 1) √(1 / if n + 1 = 1 then x false false else x false true * x true true ^ (n + 1 - 2) * x true false)
  obtain ⟨H, _, _, M, f, a, k⟩ := k n
  --> H : Type;  w✝¹ : Fintype H;  w✝ : DecidableEq H;  M : Sq (H × I × α);  f : H ≃ FL.Word (n + 1)
  --> a : Blk M f e
  --> k : ∀ (u : Bool), Dom (M * kroneckerMap (fun x1 x2 => x1 * x2) 1 (bif u then X else 1)) 1 (if n + 1 = 1 then x false u else x false true * x true true ^ (n - 1) * x true u)
  exact a.iff.2 (Dom.opLe (by simpa using k false))

theorem Joint.block {Y g x x' y z} (a : Tail Y g 2 x) (b : Tail Y g 3 x') (c : Joint Y g Y g 2 y) (d : Joint (O := Unit) (I := Two) Y g 1 1 3 z) (m n)
    (h : 5 ≤ m ∧ 0 < n) : let w d u := z d u * (y d u ^ ((m - 5) / 2) * if m % 2 = 1 then x d u else x' d u)
    Bk m n √(1 / if n = 1 then w false false else w false true * w true true ^ (n - 2) * w true false) := by
  have k {n x} (a : Tail Y g n x) (i) : Tail Y g (2 * i + n) (y ^ i * x) :=
    i.recAux (by simpa) fun i h => by convert c _ _ h using 1 <;> ring
  intro w
  --> w : Bool → Bool → ℝ
  --> ⊢ Bk m n √(1 / if n = 1 then w false false else w false true * w true true ^ (n - 2) * w true false)
  refine Tail.block (I := Two) (x := w) ?_ h.2
  --> ⊢ Tail 1 1 m w
  by_cases e : m % 2 = 1 <;> simp only [w, e, ↓reduceIte] <;> [have := d _ _ (k a ((m - 5) / 2)); have := d _ _ (k b ((m - 5) / 2))] <;>
    exact cast (congrArg₂ _ (by omega) rfl) this

end
end Edge
end

section -- Eng.Step
/-! The machine `job` of vm.txt, in pieces. The generated file checks that they are the same by unfolding. -/
namespace Eng
theorem flag {c : Prop} {_ : Decidable c} (h : (if c then 1 else 0) = 1) : c := by simpa using h

namespace VM
open Finset Env Eqs
noncomputable section
scoped notation "H₀" => 4611686018427387904
scoped notation "H₂" => 9223372036854775808
scoped notation "OFF" => 288230376151711744
scoped notation "BAD" => 18446744073709551615
scoped notation "W₀" => 16777216

def rd (m : ℕ → ℕ) (p k : ℕ) := if k < p then m k else 0
def eight (w : ℕ → ℕ) := w 7 + w 6 + (w 5 + w 4) + (w 3 + w 2 + (w 1 + w 0))
def tree (w : ℕ → ℕ) (n g : ℕ) : ℕ → ℕ := g.rec w fun g t k => (if n ≤ k + 2 ^ g then 0 else t (k + 2 ^ g)) + t k

theorem tree_eq (w n g) : ∀ k < n, ∑ i ∈ range k, w i + tree w n g k = ∑ i ∈ range (min n (k + 2 ^ g)), w i := by
  induction g with
  | zero =>
    --> ⊢ ∀ k < n, ∑ i ∈ range k, w i + tree w n 0 k = ∑ i ∈ range (min n (k + 2 ^ 0)), w i
    intro k h
    --> k : ℕ;  h : k < n
    rw [pow_zero, min_eq_right (Nat.add_one_le_of_lt h), sum_range_succ]; /-> ⊢ ∑ i ∈ range k, w i + tree w n 0 k = ∑ x ∈ range k, w x + w k -/ rfl
  | succ g ih =>
    --> ih : ∀ k < n, ∑ i ∈ range k, w i + tree w n g k = ∑ i ∈ range (min n (k + 2 ^ g)), w i
    --> ⊢ ∀ k < n, ∑ i ∈ range k, w i + tree w n (g + 1) k = ∑ i ∈ range (min n (k + 2 ^ (g + 1))), w i
    intro k h
    --> k : ℕ;  h : k < n
    change _ + ((if _ then 0 else tree w n g _) + tree w n g k) = _
    --> ⊢ ∑ i ∈ range k, w i + ((if n ≤ k + 2 ^ g then 0 else tree w n g (k + 2 ^ g)) + tree w n g k) = …
    rw [add_left_comm, ih k h, Nat.two_pow_succ, ← add_assoc]
    --> ⊢ … + ∑ i ∈ range (min n (k + 2 ^ g)), w i = ∑ i ∈ range (min n (k + 2 ^ g + 2 ^ g)), w i
    split_ifs with c
    --> c : n ≤ k + 2 ^ g
    --> ⊢ 0 + ∑ i ∈ range (min n (k + 2 ^ g)), w i = ∑ i ∈ range (min n (k + 2 ^ g + 2 ^ g)), w i
    · rw [zero_add, min_eq_left c, min_eq_left (le_add_right c)]
    --> c : ¬n ≤ k + 2 ^ g
    --> ⊢ tree w n g (k + 2 ^ g) + ∑ i ∈ range (min n (k + 2 ^ g)), w i = ∑ i ∈ range (min n (k + 2 ^ g + 2 ^ g)), w i
    · rw [← ih _ (not_le.1 c), min_eq_right (le_of_not_ge c), add_comm]

theorem eight_eq {w g : ℕ → ℕ} (h : ∀ k < 8, w (7 - k) = g k) : eight w = ∑ k ∈ range 8, g k := by
  rw [← sum_congr rfl fun k l => h k (mem_range.1 l)]
  --> ⊢ eight w = ∑ k ∈ range 8, w (7 - k)
  simp only [eight, sum_range_succ, sum_range_zero, Nat.reduceSub, zero_add, add_assoc]

theorem tree_sum {n} (h : 0 < n) (w g) : tree w n g 0 = ∑ i ∈ range (min n (2 ^ g)), w i := by simpa using tree_eq w n g 0 h

def rise (w : ℕ → ℕ → ℕ) (n g : ℕ) : ℕ → ℕ := g.rec (fun j => eight fun k => w j (7 - k)) fun g t k => t k + if n ≤ k + 2 ^ g then 0 else t (k + 2 ^ g)

theorem rise_eq (w n g) : rise w n g = tree (fun j => eight (w j)) n g := by
  unfold rise tree; congr 1
  --> ⊢ (fun j => eight fun k => w j (7 - k)) = fun j => eight (w j)
  · funext j; simp only [eight, Nat.reduceSub]; /-> j : ℕ  ⊢ w j 0 + w j 1 + (w j 2 + w j 3) + (w j 4 + w j 5 + (w j 6 + w j 7)) = w j 7 + w j 6 + (w j 5 + w j 4) + (w j 3 + w j 2 + (w j 1 + w j 0)) -/ ac_rfl
  --> ⊢ (fun g t k => t k + if n ≤ k + 2 ^ g then 0 else t (k + 2 ^ g)) = fun g t k => (if n ≤ k + 2 ^ g then 0 else t (k + 2 ^ g)) + t k
  · funext _ _ _; /-> x✝¹ : ℕ → ℕ  ⊢ (x✝¹ x✝ + if n ≤ x✝ + 2 ^ x✝² then 0 else x✝¹ (x✝ + 2 ^ x✝²)) = (if n ≤ x✝ + 2 ^ x✝² then 0 else x✝¹ (x✝ + 2 ^ x✝²)) + x✝¹ x✝ -/ exact add_comm ..

theorem eights {n} {W : ℕ → ℕ → ℕ} {w : ℕ → ℕ} (l : n < 512) (h : ∀ q k, 8 * q + k < n → W q k = w (n - 1 - (8 * q + k))) :
    ∑ q ∈ range ((n + 7) / 8), tree (W q) (n - q % 64 * 8) 3 0 = ∑ i ∈ range n, w i := by
  refine (sum_range_induction _ (fun q => ∑ i ∈ range (min n (8 * q)), w (n - 1 - i)) (by simp) _ fun q l => ?_).trans
    (by rw [min_eq_left (by omega), sum_range_reflect])
  --> q : ℕ;  l : q < (n + 7) / 8
  --> ⊢ ∑ i ∈ range (min n (8 * (q + 1))), w (n - 1 - i) = ∑ i ∈ range (min n (8 * q)), w (n - 1 - i) + tree (W q) (n - q % 64 * 8) 3 0
  rw [tree_sum (by omega), sum_congr rfl fun k l => h q k (by rw [mem_range] at l; omega), min_eq_right (b := 8 * q) (by omega),
    ← sum_range_add fun i => w (n - 1 - i)]
  --> ⊢ … = ∑ x ∈ range (8 * q + min (n - q % 64 * 8) (2 ^ 3)), w (n - 1 - x)
  congr 2; /-> ⊢ min n (8 * (q + 1)) = 8 * q + min (n - q % 64 * 8) (2 ^ 3) -/ omega

abbrev Tests (k p : ℕ) (c : Prop) :=
  k < p / 3 ∨ k < p / 5 ∨ k < p / 7 ∨ k < p / 9 ∨ k < p / 11 ∨ k < p / 13 ∨ k < p / 15 ∨ c
def fastRd (m : ℕ → ℕ) (p k : ℕ) := if k < p ∨ Tests k p (k < p - 0) then m k else 0
def red (md w : ℕ) := (w + (md - H₀ % md)) % md

/-- The modulus (or 0), the input words and the noise words of a job. -/
structure Mode where (md : ℕ) (inp nz : ℕ → ℕ)

variable [Env] (f : ℕ) (c : Mode) (md : ℕ) (inp m : ℕ → ℕ) (p : ℕ)

def fast (k : ℕ) := if Tests k zz (0 = 0) then m k else 0
def wino (x y : ℕ → ℕ) (i e : ℕ) := letI u := max (8 * x e) 129 - 1; letI v := max (y e + 1) 256 - 1
  if v < p ∧ y i < p then (rise (fun j k => kf (fast F (u - (8 * j + k)) + m (v - (9 * j + k + 1)))) (e - i) 4 0 % H₀ +
    ((cum (x i) % H₀ + m (y i) % H₀) % H₀ + 11529215046068469760 - (cum (x e) % H₀ + m v % H₀) % H₀) % H₀ + fast F u * 0) % H₀ else 0
def chunk (a b c less : ℕ) := letI i := c % 8192 * 16
  excess (wino m p ((lb a + ls a) % 4294967296 + ·) ((la b + 9 * ls a - 1) % 4294967296 + 9 * ·) i (min (i + 16) ((min (ln a) (ln b) - ls a) % 4294967296))) less
def dot (a b : ℕ) := letI less := if nc a b ≤ 4 then 0 else 2 ^ 61 - H₂ / nc a b
  center (∑ c ∈ range (nc a b), chunk m p a b c less) (nc a b * (2 ^ 61 - less))
def sums (n h L : ℕ) (w g : ℕ → ℕ) := center (∑ i ∈ range n, times (w i) (g i) h (H₀ - L) (H₀ + L)) ((∑ i ∈ range n, g i / 2) * bias L h)
def acc (a y s L : ℕ) := letI r := row y
  sums (ck r) (nh y + s % nh y) L (fun i => m (a + cw y (tc (cp r + i)))) fun i => tw (ti r (s / nh y) + i)

def octet (u v h : ℕ) := if u < p ∧ v < p ∧ 7 ≤ u ∧ 7 ≤ v then under (eight fun k => mixer (share (m (u - k)) h) (m (v - k))) else BAD
def blend (a y h : ℕ) := center (∑ q ∈ range (cn y), octet m p (a + 8 * q + 7) (cr y + 8 * q + 7) h) (cn y * 54043195528445952)
def negate (w k x i : ℕ) := if k = 4 ∧ cnt x ≤ i then H₂ - w else w
def other (k x y i h a : ℕ) := negate (if k < 5 then m a else if k = 6 then inp x else blend m p a y h) k x i

def top (o : ℕ) := if md = 0 then ex (cell o (cnt o - 1)) + 494 else 0
def addend (T k x y i s a b : ℕ) :=
  if k = 8 then dot m p a b else if k = 5 then acc m (ad a) y s (limit T (ex a) (res (row y) (np y)) y) else other inp m p k x y i (nh y + s % nh y) (ad a)
abbrev window (w e lo hi : ℕ) := cut w e lo hi OFF
def piece (w e lo : ℕ) := if md = 0 then cut w e (lo - 17) 0 (2 ^ 61) else if mg w < H₀ then OFF + red md w * fast (powmod · 2 md) e else BAD
def plain (z e : ℕ) := if z = 0 then 0 else (red md z * fast (powmod · (md / 2 + 1) md) e + md / 2) % md + H₀ - md / 2
def finish (a z n o lo r : ℕ) := if md = 0 then rnd (if z < BAD then H₀ + 2 ^ 39 - n * 2 ^ 44 else 0) (z + 2) 4 r a else
  if cnt o = 1 then plain md (center z (OFF * n)) lo else 0
def whi (o j : ℕ) := if j = 0 then 0 else ex (cell o (j - 1)) + 512

section
variable (A : ℕ → ℕ → ℕ → ℕ → ℕ) (k x y : ℕ)
def nth (i : ℕ) := letI m := Env.inner k y; A (i / m) (i % m) (left k x y (i / m)) (right k y (i % m))
abbrev addends := outer k x y * Env.inner k y
def fold (g : ℕ → ℕ → ℕ) := ∑ i ∈ range (addends k x y), g (nth A k x y i) (nth (fun _ _ => expo k) k x y i)
end

abbrev Wide (n o : ℕ) := 6 < n ∨ o / W₀ % 64 ≠ 1
def total (S : (ℕ → ℕ → ℕ) → ℕ) (n lo hi : ℕ) := center (S (window · · lo hi)) (OFF * n)
def settle (S : (ℕ → ℕ → ℕ) → ℕ) (z n o j lo r a : ℕ) :=

  if md = 0 ∧ Wide n o then if j + 1 = cnt o then rnd (total S n lo (whi o j)) (total S n (lo - 23) lo) 256 r a else total S n lo (whi o j)
  else finish md a z n o lo r
def site (S : (ℕ → ℕ → ℕ) → ℕ) (n o j r : ℕ) := letI lo := ex (cell o j) + 512; settle md S (S (piece md · · lo)) n o j lo (if md = 0 then r else 0)

def get (y z : ℕ) := letI one (j) := cut (m (ad (cell z j))) (ex (cell z j)) (ex y) (lh y) OFF
  2 ^ 28 + ((if cnt z = 1 then 0 else ∑ j ∈ range (cnt z - 1), one (j + 1)) + one 0) - OFF * cnt z
def pack (u v : ℕ) := if 0 < u ∧ u < 2 ^ 29 ∧ 0 < v ∧ v < 2 ^ 29 then 2 ^ 34 * u + v else 0
def ninth (v : ℕ) := if v < p ∧ 9 ≤ p then H₀ + (eight (fun k => kf (576460752336977920 + m (v - k))) % H₀ + m (v - 8) % H₀) % H₀ else 0
def terms (t : ℕ) := addend inp m p (top md (fo t)) (kind t) (fx t) (fy t)
def scalar (t r a : ℕ) := letI A := terms md inp m p t
  site md (fold A (kind t) (fx t) (fy t)) (addends (kind t) (fx t) (fy t)) (fo t) (fj t) r a
def rest (t r : ℕ) :=
  if kind t = 2 then if fj t = 0 then pack (get m (fy t) (fo t)) (get m (fy t) (fx t)) else 2 ^ 34 + 1
  else if kind t = 1 then ninth m p (max p 9 - 1) else r / 32768 * gain t + (H₀ - 4096 * gain t)
def step (t r a : ℕ) := if 2 < kind t then scalar md inp m p t r a else rest m p t r

/-! The same step, as it is written for g++. -/
namespace Raw
def piece (w e lo : ℕ) := if lo = 0 then w else VM.piece md w e lo
def acc (r u a y h L : ℕ) := ∑ q ∈ range ((ck r + 7) / 8), letI n := ck r - q % 64 * 8
  tree (fun k => times (m (a + cw y (tc (max (cp r + n) 9 - 1 - k)))) (tw (max (ti r u + n) 9 - 1 - k)) h (H₀ - L) (H₀ + L)) n 3 0
def addend (T k x y i s a b : ℕ) := letI r := rowof k y; letI g (z) := if k = 5 then z else 0; letI u := g (quo s (nh y))
  letI h := if k = 8 then 0 else nh y + rem s (nh y); letI L := g (limit T (ex a) (res r (np y)) y)
  if k = 8 then dot m p a b else if k = 5 then center (acc m r u (ad a) y h L) (g (heft r u * bias L h)) else other inp m p k x y i h (ad a)
def pick (A : ℕ → ℕ → ℕ → ℕ → ℕ) (k x y n i : ℕ) := A (quo i n) (rem i n) (left k x y (quo i n)) (right k y (rem i n))
def nth (k o x y lo : ℕ) := pick (fun i s a b => piece md (addend inp m p (top md o) k x y i s a b) (expo k a b) lo) k x y
def step (t r a : ℕ) := letI k := kind t; letI g (z) := if 2 < k then z else 0; letI l := g (Env.inner k (fy t))
  letI n := g (outer k (fx t) (fy t) * l); letI lo := g (ex (cell (fo t) (fj t)) + 512); letI N := nth md inp m p k (fo t) (fx t) (fy t)
  letI B := fast fun i => if i % 2 = 0 then N 0 l (i / 2) else pick (fun _ _ => expo k) k (fx t) (fy t) l (i / 2)
  if 2 < k then settle md (fun g => ∑ i ∈ range n, g (B (2 * i)) (B (2 * i + 1))) (∑ i ∈ range n, N lo l i) n (fo t) (fj t) lo
    (if 2 < k ∧ md = 0 then r else 0) a else rest m p t r
end Raw

def sv (w : ℕ) : ℝ := w - H₀
/-- The value of the entry `x`. -/
def X (x : ℕ) : ℝ := ∑ j ∈ range (cnt x), sv (m (ad (cell x j))) * two (ex (cell x j))
def residue (x : ℕ) := (∑ j ∈ range (cnt x), red md (m (ad (cell x j))) * powmod (ex (cell x j)) 2 md) % md *
  powmod 512 (md / 2 + 1) md % md
def weighted (k u : ℕ) : ℝ := ∑ c ∈ range (nm k / 64 + 1), if live u c = 0 then 0 else ∑ i ∈ range 64,
  if c * 64 + i < nm k then weight u (c * 64 + i) ^ 2 * ∑ b ∈ range (parts (sg k)), X m (loc (st k) (b * nm k + (c * 64 + i))) ^ 2 else 0
def pairing (t n : ℕ) := (∑ i ∈ range n, residue md m (loc t i) * residue md m (loc t (n + i)) % md) % md
def wrong (z n k : ℕ) := if pairing md m (ff k 2) (nm (na k) / 2) * powmod (ff k 5) 2 md % md = claim (ff k 3) (ff k 4) md z n % md then 0 else 1

def sorted (t b k : ℕ) := if k < dim then loc t (b * dim + xindex k) else 0
def xlane (q : ℕ) := letI r := q / 128; letI x := sorted (xt r) (xb r) (xc r * 128 + q % 128)
  center (∑ j ∈ range (cnt x), if xmin r ≤ ex (cell x j) then window (m (ad (cell x j))) (ex (cell x j)) (xlo r) (xhi r) else BAD) (OFF * cnt x) - 4611686018158952448
def xhalf (a b : ℕ) := tree (fun j => eight fun k => m (max a 64 - 1 - (8 * j + k)) * m (max b 64 - 1 - (8 * j + k))) 8 3 0
def xwhole (a b : ℕ) := xhalf m (a + 64) (b + 64) + xhalf m (a + 128) (b + 128)
def xdot (a b n : ℕ) : ℝ := letI mass (r) := ∑ k ∈ range 128, m (r * 128 + k)
  ∑ c ∈ range n, (xwhole m ((a + c) * 128) ((b + c) * 128) : ℝ) + ((n * 34359738368 : ℕ) - (∑ c ∈ range n, (mass (a + c) + mass (b + c)) : ℕ)) * 268435456
def xinner (i b j c : ℕ) : ℝ := ∑ s ∈ range nseg, ∑ k ∈ range (xlimbs i s), two (xbit i s k) *
  ∑ l ∈ range (xlimbs j s), two (xbit j s l) * xdot m (xrow i b s k) (xrow j c s l) (xlen s)
def meets (n k : ℕ) : ℝ := ∏ j ∈ range k, report (n * lanes + j) (∑ b ∈ range (parts (sg (face (ma j)))), ∑ c ∈ range (parts (sg (face (mb j)))),
  (if (if crossing k = 1 ∧ ∀ q < nxrow * 128, fast (xlane m) q ≠ 0 then 1 else 0) = 1 then xinner (fast (xlane m)) (ma j) b (mb j) c
    else ∑ i ∈ range dim, X m (loc (st (face (ma j))) (b * dim + i)) * X m (loc (st (face (mb j))) (c * dim + i))) ^ 2)

abbrev Broken := size f % 32 + ∑ q ∈ range (size f / 32), tree (fun j => eight fun k => 1 - m (max (32 * q + 32) 32 - 1 - (8 * j + k))) 4 2 0 ≠ 0
def result (t n skip e z : ℕ) : ℝ :=
  if Broken f m then 10 ^ 30 else if md = 0 then if e = 0 then ∑ i ∈ range n, X m (loc t i) ^ 2 else
  (∏ j ∈ range n, ∏ l ∈ range lanes, report (j * lanes + l) (weighted m (tap j) (wt (tap j) l))) * meets m n skip else
  (∑ i ∈ range n, wrong md m z skip (t + i) : ℕ)
def modeOf (skip : ℕ) (d : Chance.Draw) (k : ℕ) : Mode :=
  ⟨md, fun x => if md = 0 then noise d k (2 * min skip x) / 32768 + 4611686018427383808 else cheb md k skip (x + 1) + H₀,
    fun p => noise d k (2 * p + 1)⟩

class _root_.Eng.Laws : Prop extends Eqs where
  job_eq (f t n skip e md d k) : ∃ m, job f t n skip e md d k = result f md (fast m) t n skip e k ∧
    ∀ p, m p = Raw.step md (modeOf md skip d k).inp (fastRd m p) p (ins f p) (noise d k (2 * p + 1)) (amp f)
  isValid : valid = 1
  isSound : sound = 1
  isBounded : bounds = 1
  close (v q) : |tv v q - val v q| ≤ tol v q

def next := step c.md c.inp m p (ins f p) (c.nz p) (amp f)
def mem : ℕ → ℕ := Nat.strongRec fun p m => next f c (fun k => if h : k < p then m k h else 0) p
theorem mem_eq (p) : mem f c p = next f c (rd (mem f c) p) p := Nat.strongRec_eq ..

theorem fast_eq : fast m = m := funext fun k => if_pos (by simp [Tests])

def Fine : Prop := ∀ p < size f, mem f c p ≠ 0

theorem quo_div [Eqs] (s n) : quo s n = s / n := by rw [quo_eq]; /-> ⊢ (if s < n then 0 else if n = 1 then s else if n = 2 then s / 2 else s / n) = s / n -/ split_ifs <;> simp_all [Nat.div_eq_of_lt]
theorem rem_mod [Eqs] (s n) : rem s n = s % n := by rw [rem_eq]; /-> ⊢ (if s < n then s else if n = 1 then 0 else if n = 2 then s % 2 else s % n) = s % n -/ split_ifs <;> simp_all [Nat.mod_eq_of_lt, Nat.mod_one]

theorem raw_acc [Eqs] (r u a y h L) : center (Raw.acc m r u a y h L) (heft r u * bias L h) =
    sums (ck r) h L (fun i => m (a + cw y (tc (cp r + i)))) fun i => tw (ti r u + i) := by
  have e (n) := sum_range_induction (tw · / 2) heaps ((heaps_eq 0).trans (if_pos rfl)) n fun k _ => (heaps_eq _).trans (if_neg k.succ_ne_zero)
  --> e : ∀ (n : ℕ), ∑ k ∈ range n, tw k / 2 = heaps n
  have l : ck r < 512 := by rw [ck_eq]; /-> ⊢ r / 4194304 % 512 < 512 -/ omega
  rw [heft_eq, heap_eq, heap_eq, ← e, ← e, sum_range_add, Nat.add_sub_cancel_left]
  --> ⊢ center (Raw.acc m r u a y h L) ((∑ x ∈ range (ck r), tw (ti r u + x) / 2) * bias L h) = …
  refine congrArg (center · _) (eights l fun q k z => ?_)
  --> q k : ℕ;  z : 8 * q + k < ck r
  --> ⊢ times (m (a + cw y (tc (max (cp r + (ck r - q % 64 * 8)) 9 - 1 - k)))) (tw (max (ti r u + (ck r - q % 64 * 8)) 9 - 1 - k)) h (4611686018427387904 - L) (4611686018427387904 + L) = times (… (ck r - 1 - (8 * q + k))) ((fun i => tw (ti r u + i)) (ck r - 1 - (8 * q + k))) h (4611686018427387904 - L) (4611686018427387904 + L)
  have e (a) : max (8 + a + (ck r - q % 64 * 8)) 9 - 1 - k = 8 + a + (ck r - 1 - (8 * q + k)) := by omega
  rw [cp_eq, ti_eq, e, e]

theorem raw_step [Eqs] (t r a) : Raw.step md inp m p t r a = step md inp m p t r a := if_ctx_congr .rfl (fun h => by
  have e (T k x y i s a b) : Raw.addend inp m p T k x y i s a b = addend inp m p T k x y i s a b := by
    simp +contextual only [Raw.addend, addend, rowof_eq, ↓reduceIte, Nat.reduceEqDiff, quo_div, rem_mod, raw_acc, acc]
  simp [h, scalar, site, Raw.nth, Raw.pick, Raw.piece, e, quo_div, rem_mod, fast_eq, Nat.mul_add_div, fold.eq_unfold, nth, terms]) fun _ => rfl

theorem job_eq [Laws] (t n skip e d k) : job f t n skip e md d k = result f md (mem f (modeOf md skip d k)) t n skip e k := by
  obtain ⟨m, a, h⟩ := Laws.job_eq f t n skip e md d k
  --> m : ℕ → ℕ;  a : job f t n skip e md d k = result f md (fast m) t n skip e k
  --> h : ∀ (p : ℕ), m p = Raw.step md (modeOf md skip d k).inp (fastRd m p) p (ins f p) (noise d k (2 * p + 1)) (amp f)
  refine a.trans (congrArg (result f md · t n skip e k) ((fast_eq m).trans <| funext fun p => ?_))
  --> p : ℕ  ⊢ m p = mem f (modeOf md skip d k) p
  induction p using Nat.strong_induction_on with | _ p ih

  --> ih : ∀ m_1 < p, m m_1 = mem f (modeOf md skip d k) m_1
  have b : fastRd m p = rd m p := funext fun k => if_congr (or_iff_left_of_imp <| by
    --> a : job f t n skip e md d k✝ = result f md (fast m) t n skip e k✝
    --> h : ∀ (p : ℕ), m p = Raw.step md (modeOf md skip d k✝).inp (fastRd m p) p (ins f p) (noise d k✝ (2 * p + 1)) (amp f)
    --> ih : ∀ m_1 < p, m m_1 = mem f (modeOf md skip d k✝) m_1  ⊢ Tests k p (k < p - 0) → k < p
    rintro (h | h | h | h | h | h | h | h) <;> first | exact h.trans_le (Nat.div_le_self ..) | exact h) rfl rfl
  rw [h p, mem_eq, b, show rd m p = rd _ p from funext fun k => if_ctx_congr .rfl (ih k) fun _ => rfl, raw_step]
  --> ⊢ step md (modeOf md skip d k).inp (rd (mem f (modeOf md skip d k)) p) p (ins f p) (noise d k (2 * p + 1)) (amp f) = next f (modeOf md skip d k) (rd (mem f (modeOf md skip d k)) p) p
  rfl

theorem fine_of_lt {f c md t n skip e z} (h : result f md (mem f c) t n skip e z < 10 ^ 30) :
    Fine f c ∧ ¬Broken f (mem f c) := by
  have a : ¬Broken f (mem f c) := fun a => h.ne (if_pos a)
  refine ⟨fun p hp => ?_, a⟩
  --> p : ℕ;  hp : p < size f  ⊢ mem f c p ≠ 0
  have e (w) := @eight_eq w _ fun _ _ => rfl
  --> h : result f md (mem f c) t n skip e✝ z < 10 ^ 30
  --> e : ∀ (w : ℕ → ℕ), eight w = ∑ k ∈ range 8, w (7 - k)
  simp only [not_not, Nat.add_eq_zero_iff, tree_sum four_pos, e, sum_eq_zero_iff, mem_range] at a
  --> a : size f % 32 = 0 ∧ ∀ i < size f / 32, ∀ i_1 < min 4 (2 ^ 2), ∀ i_2 < 8, 1 - mem f c (max (32 * i + 32) 32 - 1 - (8 * i_1 + (7 - i_2))) = 0
  have := a.2 (p / 32) (by omega) (3 - p / 8 % 4) (by omega) (p % 8) (by omega)
  --> this : 1 - mem f c (max (32 * (p / 32) + 32) 32 - 1 - (8 * (3 - p / 8 % 4) + (7 - p % 8))) = 0
  rw [show max (32 * (p / 32) + 32) 32 - 1 - (8 * (3 - p / 8 % 4) + (7 - p % 8)) = p by omega] at this; /-> this : 1 - mem f c p = 0 -/ omega

variable [Laws]
theorem tv_big {v} (q) (h : v < nbig) : tv v q = val v q := by simpa [tol_eq, h, sub_eq_zero] using Laws.close v q
theorem two_pos (k) : 0 < two k := by rw [two_eq]; /-> ⊢ 0 < 2 ^ k / 2 ^ 512 -/ positivity
theorem two_add (a b) : two (a + b) = two a * 2 ^ b := by rw [two_eq, two_eq, pow_add, mul_div_right_comm]
theorem two_base (k) : two k = two 0 * 2 ^ k := by rw [← two_add, zero_add]
theorem two_one : two 512 = 1 := by rw [two_eq, div_self (by positivity)]
theorem two_mul_two {a b c d} (h : a + b = c + d) : two a * two b = two c * two d := by
  rw [two_base b, two_base d, mul_left_comm, ← two_add, h, two_add, mul_left_comm]

end
end Eng.VM
end

section -- Eng.Den
/-! `Den k M`: node `k` of the literal in numerics.py is the matrix `M`. `Is` collects the conditions for one `decide`. -/
namespace Eng
open Finset Env Eqs Matrix
open scoped Kronecker
noncomputable section

class Idx (α : Type) extends Fintype α where
  len : ℕ
  enc : α → ℕ
  dec : ℕ → α
  enc_lt x : enc x < len
  dec_enc x : dec (enc x) = x
  enc_dec {q} : q < len → enc (dec q) = q
attribute [instance 10] Idx.toFintype
export Idx (len enc dec enc_lt dec_enc enc_dec)

theorem idx_lt {l L i n : ℕ} (h : l < L) (k : i < n) : l * n + i < L * n :=
  lt_of_lt_of_le (by rw [Nat.succ_mul]; omega) (Nat.mul_le_mul_right n h)
theorem idx_eq {a b n : ℕ} (h : b < n) : (a * n + b) / n = a ∧ (a * n + b) % n = b :=
  (Nat.div_mod_unique (by omega)).2 ⟨by ring, h⟩

variable {α ι κ m n m' n' : Type} [Idx α] [Idx ι] [Idx κ] [Idx m] [Idx n] [Idx m'] [Idx n']

instance (n) [NeZero n] : Idx (Fin n) where
  len := n
  enc := Fin.val
  dec := Fin.ofNat n
  enc_lt := Fin.isLt
  dec_enc := by simp
  enc_dec := Nat.mod_eq_of_lt
instance : Idx Unit where
  len := 1
  enc _ := 0
  dec _ := ()
  enc_lt _ := Nat.one_pos
  dec_enc _ := rfl
  enc_dec := by omega
instance : Idx (m × n) where
  len := len m * len n
  enc x := enc x.1 * len n + enc x.2
  dec q := (dec (q / len n), dec (q % len n))
  enc_lt _ := idx_lt (enc_lt _) (enc_lt _)
  dec_enc x := by simp only [idx_eq (enc_lt _), dec_enc]
  enc_dec h := by
    --> ⊢ enc (dec (q✝ / len n), dec (q✝ % len n)).1 * len n + enc (dec (q✝ / len n), dec (q✝ % len n)).2 = q✝
    rw [enc_dec (Nat.div_lt_of_lt_mul (mul_comm (len m) _ ▸ h)), enc_dec (Nat.mod_lt _ (Nat.pos_of_lt_mul_left h)), Nat.div_add_mod']
instance : Idx (m ⊕ n) where
  len := len m + len n
  enc := Sum.elim enc (len m + enc ·)
  dec q := if q < len m then .inl (dec q) else .inr (dec (q - len m))
  enc_lt | .inl x => Nat.lt_add_right _ (enc_lt x) | .inr x => Nat.add_lt_add_left (enc_lt x) _
  dec_enc := by simp [enc_lt, dec_enc]
  enc_dec h := by
    --> ⊢ (enc ⊕ᵥ fun x => len m + enc x) (if q✝ < len m then Sum.inl (dec q✝) else Sum.inr (dec (q✝ - len m))) = q✝
    split_ifs with k
    --> k : q✝ < len m  ⊢ (enc ⊕ᵥ fun x => len m + enc x) (Sum.inl (dec q✝)) = q✝
    exacts [enc_dec k, by rw [Sum.elim_inr, enc_dec] <;> omega]

theorem sum_dec {M : Type} [AddCommMonoid M] (g : ℕ → M) : ∑ i ∈ range (len α), g i = ∑ x : α, g (enc x) :=
  .symm (sum_nbij' enc dec (by simp [enc_lt]) (by simp) (by simp [dec_enc]) (fun _ h => enc_dec (mem_range.1 h)) (by simp))
theorem len_eq : len α = Fintype.card α := (card_range _).symm.trans ((card_eq_sum_ones _).trans ((sum_dec _).trans (card_eq_sum_ones _).symm))

theorem enc_prod (x : m × n) : enc x = enc x.1 * len n + enc x.2 := rfl
theorem enc_fin {n} [NeZero n] (x : Fin n) : enc x = x.1 := rfl
theorem enc_unit (x : Unit) : enc x = 0 := rfl
theorem len_prod : len (m × n) = len m * len n := rfl
theorem len_sum : len (m ⊕ n) = len m + len n := rfl
theorem len_fin {n} [NeZero n] : len (Fin n) = n := rfl
theorem len_unit : len Unit = 1 := rfl
macro "eng_index" : tactic => `(tactic| (intros; dsimp -failIfUnchanged only [enc_prod, enc_fin, enc_unit, len_prod, len_sum, len_fin, len_unit,
  Fin.val_castLE, Fin.coe_ofNat_eq_mod, Nat.reduceMod, Nat.reduceMul, Nat.reduceAdd] <;> ring))

open Classical in
def sel (f : m → n) : Matrix m n ℝ := of fun i j => if f i = j then 1 else 0
theorem sel_mul (f : m → n) (P : Matrix n ι ℝ) : sel f * P = P.submatrix f id := by
  classical ext; /-> i✝ : m;  j✝ : ι  ⊢ (sel f * P) i✝ j✝ = P.submatrix f id i✝ j✝ -/ simp [sel, Matrix.mul_apply]
theorem sel_apply (f : m → n) (i j) : sel f i j = if enc (f i) = enc j then 1 else 0 := by
  classical exact if_congr (Function.LeftInverse.injective (f := enc) dec_enc).eq_iff.symm rfl rfl

variable [Env]

structure Nd (o : ℕ) (m n : Type) [Idx m] [Idx n] (k : ℕ) : Prop where
  op : op k = o
  m : nm k = len m
  n : nn k = len n
def Ent (v q : ℕ) (x : ℝ) : Prop := q < asize v ∧ tv v q = x

inductive Den : ∀ {m n : Type} [Idx m] [Idx n], ℕ → Matrix m n ℝ → Prop
  | leaf {m n : Type} [Idx m] [Idx n] {k} {M : Matrix m n ℝ} (h : Nd 1 m n k) :
    (∀ i j, Ent (nv k) (0 + pat (na k) (enc i) + pat (nb k) (enc j)) (M i j)) → Den k M
  | diag {n : Type} [Idx n] [DecidableEq n] {k} {d : n → ℝ} (h : Nd 2 n n k) :
    (∀ i, Ent (nv k) (0 + pat (na k) (enc i)) (d i)) → (∀ i, Ent (nv k) (0 + pat (nb k) (enc i)) (d i)) → Den k (diagonal d)
  | blocks {κ m n : Type} [Idx κ] [DecidableEq κ] [Idx m] [Idx n] {k} {P : κ → Matrix m n ℝ} (h : Nd 11 (κ × m) (κ × n) k) : nv k = len κ → Nd 1 m n (na k) →
    (∀ e i j, Ent (nv (na k)) (pat (nb k) (enc e) + pat (na (na k)) (enc i) + pat (nb (na k)) (enc j)) (P e i j)) → Den k (blocks P)
  | add {m n : Type} [Idx m] [Idx n] {k} {A B : Matrix m n ℝ} (h : Nd 3 m n k) : Den (na k) A → Den (nb k) B → Den k (A + B)
  | sub {m n : Type} [Idx m] [Idx n] {k} {A B : Matrix m n ℝ} (h : Nd 4 m n k) : Den (na k) A → Den (nb k) B → Den k (A - B)
  | mul {m κ n : Type} [Idx m] [Idx κ] [Idx n] {k} {A : Matrix m κ ℝ} {B : Matrix κ n ℝ} (h : Nd 5 m n k) : Den (na k) A → Den (nb k) B → Den k (A * B)
  | transpose {m n : Type} [Idx m] [Idx n] {k} {A : Matrix m n ℝ} (h : Nd 6 n m k) : Den (na k) A → Den k Aᵀ
  | one {n : Type} [Idx n] [DecidableEq n] {k} (h : Nd 7 n n k) : Den k (1 : Matrix n n ℝ)
  | sel {m n : Type} [Idx m] [Idx n] {k} (h : Nd 8 m n k) (e : m ≃ n) : nv k = 0 →
    (∀ i, pat (na k) (enc i) = enc (e i)) → (∀ i, pat (nb k) (enc i) = enc (e.symm i)) → Den k (sel e)
  | take {m n : Type} [Idx m] [Idx n] {k} {M : Matrix m n ℝ} (h : Nd 8 m n k) : nv k = 1 →
    (∀ i j, M i j = if pat (na k) (enc i) = enc j then 1 else 0) → Den k M
  | kron {m n m' n' : Type} [Idx m] [Idx n] [Idx m'] [Idx n'] {k} {A : Matrix m n ℝ} {B : Matrix m' n' ℝ} (h : Nd 9 (m × m') (n × n') k) :
    Den (na k) A → Den (nb k) B → Den k (A ⊗ₖ B)
  | rows {m m' n : Type} [Idx m] [Idx m'] [Idx n] {k} {A : Matrix m n ℝ} {B : Matrix m' n ℝ} (h : Nd 10 (m ⊕ m') n k) :
    Den (na k) A → Den (nb k) B → Den k (fromRows A B)

theorem Den.dims {k} {M : Matrix m n ℝ} (h : Den k M) : nm k = len m ∧ nn k = len n := by
  induction h <;> exact ⟨Nd.m ‹_›, Nd.n ‹_›⟩

/-- The fields of a node, in a form that the kernel can evaluate. -/
def bits (j d m k : ℕ) : ℕ := ((code ((Nat.mul 2 k).add j)).div d).mod m
def op' := bits 0 1 16
def na' := bits 0 16 65536
def nb' := bits 0 1048576 65536
def nv' := bits 0 68719476736 0
def nm' := bits 1 1 4294967296
def nn' := bits 1 4294967296 0
theorem fields [Eqs] : op' = op ∧ na' = na ∧ nb' = nb ∧ nv' = nv ∧ nm' = nm ∧ nn' = nn := by
  have e (j d m k) : bits j d m k = node k j / d % m := by rw [node_eq, dag_eq]; /-> ⊢ bits j d m k = code (2 * k + j) / d % m -/ rfl
  simp [funext_iff, op', na', nb', nv', nm', nn', e, op_eq, na_eq, nb_eq, nv_eq, nm_eq, nn_eq]

def nd (o v m n : ℕ) (A B : ℕ → Bool) (k : ℕ) : Bool :=
  (op' k).beq o && (nm' k).beq m && (nn' k).beq n && ((nv' k).beq v && (A (na' k) && B (nb' k)))
theorem of_nd [Eqs] {o v A B k} (h : nd o v (len m) (len n) A B k) : Nd o m n k ∧ nv k = v ∧ A (na k) ∧ B (nb k) := by
  simp only [nd, fields, Bool.and_eq_true, Nat.beq_eq] at h
  --> h : ((op k = o ∧ nm k = len m) ∧ nn k = len n) ∧ nv k = v ∧ A (na k) = true ∧ B (nb k) = true
  exact ⟨⟨h.1.1.1, h.1.1.2, h.1.2⟩, h.2⟩
def yes (_ : ℕ) := true

structure Pat (A : ℕ → Bool) (f : α → ℕ) : Prop where eq {k} : A k → ∀ x, pat k (enc x) = f x
structure Is (A : ℕ → Bool) (M : Matrix m n ℝ) : Prop where den {k} : A k → Den k M
structure Arr (v : ℕ) (T : α → ℝ) : Prop where
  size : asize v = len α
  eq x : tv v (enc x) = T x
theorem Arr.of [Eqs] {v} {T : α → ℝ} (h : nm' v = len α) (e : ∀ q, tv v q = T (dec q)) : Arr v T :=
  ⟨by simpa only [fields, asize_eq] using h, fun _ => by rw [e, dec_enc]⟩
theorem Arr.ent {v q} {T : α → ℝ} (h : Arr v T) {x} (e : q = enc x) : Ent v q (T x) := by
  simp [Ent, e, h.1, h.2, enc_lt]

def override (g : ℕ → ℕ → ℝ) (v : ℕ) (T : α → ℝ) (u q : ℕ) : ℝ := if u = v then T (dec q) else g u q
theorem override_eq {g v q} {T : α → ℝ} : override g v T v q = T (dec q) := if_pos rfl
theorem override_ne {g u v q x} {T : α → ℝ} (h : u ≠ v) (k : g u q = x) : override g v T u q = x := (if_neg h).trans k
def Close (g : ℕ → ℕ → ℝ) : Prop := ∀ v q, |g v q - val v q| ≤ tol v q
theorem close_val [Eqs] : Close val := fun v q => by simp [tol_eq]
theorem Close.override [Eqs] {g} (h : Close g) (v) {T x e : α → ℝ} (p : ∀ i, |T i - x i| ≤ e i) (a : ∀ q, val v q = x (dec q))
    (b : ∀ q, (if v < nbig then 0 else utol v q) = e (dec q)) : Close (override g v T) := fun u q => by
  --> ⊢ |Eng.override g v T u q - Env.val u q| ≤ tol u q
  unfold Eng.override
  --> ⊢ |(if u = v then T (dec q) else g u q) - Env.val u q| ≤ tol u q
  split_ifs with k
  --> k : u = v  ⊢ |T (dec q) - Env.val u q| ≤ tol u q
  exacts [by rw [k, tol_eq, a, b]; exact (p _).trans (le_abs_self _), h u q]

open Lean Elab Term in
/-- Leaves it to the kernel to check that `t` has the expected type. -/
elab "kernel% " t:term : term <= type => do Meta.mkExpectedTypeHint (← withSynthesize (elabTerm t none)) type

/-- Replaces the `Fintype` instances of these types by those of `Idx`. -/
macro "canonical " ts:ident,* : tactic =>
  `(tactic| ($[(have e : (inferInstance : Fintype $(ts.getElems)) = Idx.toFintype := Subsingleton.elim ..; subst e)];*))

variable [Eqs] {A B C D : ℕ → Bool} {v : ℕ} {T : α → ℝ} {P Q : Matrix m n ℝ}

def lin (c d k : ℕ) := k.ble (na' k) && k.ble (nb' k) && (nm' k).beq c && (nn' k).beq d
theorem Pat.lin (α) [Idx α] (c d) : Pat (lin c d) fun x : α => c * enc x + d :=
  ⟨fun h x => by simp only [Eng.lin, fields, Bool.and_eq_true, Nat.beq_eq, Nat.ble_eq] at h; rw [pat_eq]; /-> h : ((k✝ ≤ na k✝ ∧ k✝ ≤ nb k✝) ∧ nm k✝ = c) ∧ nn k✝ = d  ⊢ (if k✝ ≤ na k✝ ∨ nb k✝ < k✝ then (if na k✝ < k✝ then pat (na k✝) (enc x / nm k✝) else nm k✝ * enc x + nn k✝) + if nb k✝ < k✝ then pat (nb k✝) (enc x % nm k✝) else 0 else if enc x < nm k✝ then nn k✝ else if na k✝ < k✝ then pat (na k✝) (enc x) else 0) = c * enc x + d -/ simp only [h, ← not_le, true_or, not_true, if_true, if_false, add_zero]⟩
def Pat.pair (n) (A B : ℕ → Bool) (k) := (na' k).blt k && (nb' k).blt k && (nm' k).beq n && A (na' k) && B (nb' k)
theorem Pat.prod {f : m → ℕ} {g : n → ℕ} (a : Pat A f) (b : Pat B g) :
    Pat (Pat.pair (len n) A B) fun x : m × n => f x.1 + g x.2 :=
  ⟨fun h x => by
    --> ⊢ pat k✝ (enc x) = f x.1 + g x.2
    simp only [pair, fields, Bool.and_eq_true, Nat.beq_eq, Nat.blt_eq] at h
    --> h : (((na k✝ < k✝ ∧ nb k✝ < k✝) ∧ nm k✝ = len n) ∧ A (na k✝) = true) ∧ B (nb k✝) = true
    rw [pat_eq]; /-> ⊢ (if k✝ ≤ na k✝ ∨ nb k✝ < k✝ then (if na k✝ < k✝ then pat (na k✝) (enc x / nm k✝) else nm k✝ * enc x + nn k✝) + if nb k✝ < k✝ then pat (nb k✝) (enc x % nm k✝) else 0 else if enc x < nm k✝ then nn k✝ else if na k✝ < k✝ then pat (na k✝) (enc x) else 0) = f x.1 + g x.2 -/ simp only [h, or_true, if_true, enc_prod, idx_eq (enc_lt _), a.eq h.1.2, b.eq h.2]⟩
theorem Pat.step {f : m → ℕ} (n c) (a : Pat A f) :
    Pat (fun k => k.ble (nb' k) && ((na' k).blt k && (nm' k).beq n && (nn' k).beq c) && A (na' k)) fun x => if enc x < n then c else f x :=
  ⟨fun h x => by
    --> ⊢ pat k✝ (enc x) = if enc x < n then c else f x
    simp only [fields, Bool.and_eq_true, Nat.beq_eq, Nat.blt_eq, Nat.ble_eq] at h
    --> h : (k✝ ≤ nb k✝ ∧ (na k✝ < k✝ ∧ nm k✝ = n) ∧ nn k✝ = c) ∧ A (na k✝) = true
    rw [pat_eq, if_neg (by omega)]; /-> ⊢ (if enc x < nm k✝ then nn k✝ else if na k✝ < k✝ then pat (na k✝) (enc x) else 0) = if enc x < n then c else f x -/ simp only [h, if_true, a.eq h.2]⟩
theorem Pat.congr {f : m → ℕ} (a : Pat A f) (g : m → ℕ) (h : ∀ x, f x = g x) : Pat A g := funext h ▸ a

namespace Is
theorem cut (h : Is A P) (k) (e : A k) : Is k.beq P := ⟨fun z => Nat.eq_of_beq_eq_true z ▸ h.den e⟩

theorem leaf (m n) [Idx m] [Idx n] {f : m → ℕ} {g : n → ℕ} (t : Arr v T) (a : Pat A f) (b : Pat B g) (x : m → n → α)
    (e : ∀ i j, f i + g j = enc (x i j)) : Is (nd 1 v (len m) (len n) A B) (of fun i j => T (x i j)) :=
  ⟨fun h => have h := of_nd h; .leaf h.1 fun i j => h.2.1 ▸ t.ent (by rw [a.eq h.2.2.1, b.eq h.2.2.2, zero_add, e])⟩
theorem diag (n) [Idx n] [DecidableEq n] {f : n → ℕ} (t : Arr v T) (a : Pat A f) (x : n → α) (e : ∀ i, f i = enc (x i)) :
    Is (nd 2 v (len n) (len n) A A) (diagonal fun i => T (x i)) :=
  have e {k} (h : A k) (i) : Ent v (0 + pat k (enc i)) (T (x i)) := t.ent (by rw [a.eq h, zero_add, e])
  ⟨fun h => have h := of_nd h; .diag h.1 (h.2.1 ▸ e h.2.2.1) (h.2.1 ▸ e h.2.2.2)⟩
theorem blocks [DecidableEq κ] (m n) [Idx m] [Idx n] {f : m → ℕ} {g : n → ℕ} {u : κ → ℕ} (t : Arr v T) (a : Pat A f) (b : Pat B g) (c : Pat C u)
    (x : κ → m → n → α) (e : ∀ e i j, u e + f i + g j = enc (x e i j)) :
    Is (nd 11 (len κ) (len (κ × m)) (len (κ × n)) (nd 1 v (len m) (len n) A B) C) (blocks fun e => of fun i j => T (x e i j)) :=
  ⟨fun h => have h := of_nd h; have k := of_nd h.2.2.1
    .blocks h.1 h.2.1 k.1 fun _ _ _ => k.2.1 ▸ t.ent (by rw [a.eq k.2.2.1, b.eq k.2.2.2, c.eq h.2.2.2, e])⟩

theorem binary {o} {Q : Matrix m' n' ℝ} {R : Matrix ι κ ℝ} (a : Is A P) (b : Is B Q)
    (r : ∀ {k}, Nd o ι κ k → Den (na k) P → Den (nb k) Q → Den k R) : Is (nd o 0 (len ι) (len κ) A B) R :=
  ⟨fun h => have h := of_nd h; r h.1 (a.den h.2.2.1) (b.den h.2.2.2)⟩
theorem add (a : Is A P) (b : Is B Q) : Is (nd 3 0 (len m) (len n) A B) (P + Q) := a.binary b .add
theorem sub (a : Is A P) (b : Is B Q) : Is (nd 4 0 (len m) (len n) A B) (P - Q) := a.binary b .sub
theorem mul [Fintype n] {Q : Matrix n ι ℝ} (a : Is A P) (b : Is B Q) : Is (nd 5 0 (len m) (len ι) A B) (P * Q) := by
  canonical n; exact a.binary b .mul
theorem kron {Q : Matrix m' n' ℝ} (a : Is A P) (b : Is B Q) : Is (nd 9 0 (len (m × m')) (len (n × n')) A B) (P ⊗ₖ Q) := a.binary b .kron
theorem rows {Q : Matrix m' n ℝ} (a : Is A P) (b : Is B Q) : Is (nd 10 0 (len (m ⊕ m')) (len n) A B) (fromRows P Q) := a.binary b .rows
theorem transpose (a : Is A P) : Is (nd 6 0 (len n) (len m) A yes) Pᵀ := ⟨fun h => .transpose (of_nd h).1 (a.den (of_nd h).2.2.1)⟩
theorem one (n) [Idx n] [DecidableEq n] : Is (nd 7 0 (len n) (len n) yes yes) (1 : Matrix n n ℝ) := ⟨fun h => .one (of_nd h).1⟩
theorem sel (f : m → n) (g : n → m) (l : g ∘ f = id) (r : f ∘ g = id) {x y} (a : Pat A x) (b : Pat B y)
    (p : ∀ i, x i = enc (f i)) (q : ∀ i, y i = enc (g i)) : Is (nd 8 0 (len m) (len n) A B) (sel f) :=
  ⟨fun h => have h := of_nd h; .sel h.1 ⟨f, g, congrFun l, congrFun r⟩ h.2.1 (fun i => (a.eq h.2.2.1 i).trans (p i)) fun i => (b.eq h.2.2.2 i).trans (q i)⟩
theorem take (f : m → n) (a : Pat A fun i => enc (f i)) : Is (nd 8 1 (len m) (len n) A yes) (Eng.sel f) :=
  ⟨fun h => have h := of_nd h; .take h.1 h.2.1 fun _ _ => by rw [a.eq h.2.2.1, sel_apply]⟩
theorem zero (m n) [Idx m] [Idx n] : Is (nd 8 1 (len m) (len n) (lin 0 (len n)) yes) (0 : Matrix m n ℝ) :=
  ⟨fun h => have h := of_nd h; .take h.1 h.2.1 fun _ j => by simp [(Pat.lin m ..).eq h.2.2.1, (enc_lt j).ne']⟩

open Lean Elab Term in
/-- The conditions of a derived rule. -/
elab "conds% " t:term : term => do return (← instantiateMVars (← Meta.inferType (← elabTermAndSynthesize t none))).appFn!.appArg!
theorem congr (a : Is A P) (h : P = Q) : Is A Q := h ▸ a

theorem cols {Q : Matrix m n' ℝ} (a : Is A P) (b : Is B Q) : Is (conds% (a.transpose.rows b.transpose).transpose) (fromCols P Q) :=
  congr (a.transpose.rows b.transpose).transpose (transpose_fromRows ..)
theorem smul {_ : DecidableEq m} {t : ℝ} (a : Is A (diagonal fun _ : m => t)) (b : Is B P) : Is (conds% (a.mul b)) (t • P) :=
  congr (a.mul b) (smul_eq_diagonal_mul ..).symm
theorem smul' {_ : DecidableEq n} {t : ℝ} (a : Is A (diagonal fun _ : n => t)) (b : Is B P) : Is (conds% (b.mul a)) (t • P) :=
  congr (b.mul a) (smul_eq_mul_diagonal ..).symm
theorem rowPerm {f : ι → m} (a : Is A (Eng.sel f)) (b : Is B P) : Is (conds% (a.mul b)) (P.submatrix f id) := congr (a.mul b) (sel_mul ..)
theorem colPerm {f : ι → n} (a : Is A (Eng.sel f)) (b : Is B P) : Is (conds% (b.mul a.transpose)) (P.submatrix id f) :=
  congr (b.mul a.transpose) (transpose_injective ((transpose_mul ..).trans (sel_mul ..)))
theorem act [Fintype κ] {f : m' → α × ι} {g : κ × ι → m} {T : Matrix α κ ℝ} (a : Is A (Eng.sel f)) (b : Is B T) (c : Is C (Eng.sel g)) (d : Is D P) :
    Is (conds% (a.mul ((b.kron (@one _ _ ι _ (Classical.decEq _))).mul (c.mul d)))) (act T f g P) :=
  congr (a.mul ((b.kron (@one _ _ ι _ (Classical.decEq _))).mul (c.mul d))) (by classical ext; rw [sel_mul, sel_mul]; /-> i✝ : m';  j✝ : n  ⊢ (kroneckerMap (fun x1 x2 => x1 * x2) T 1 * P.submatrix g id).submatrix f id i✝ j✝ = Eng.act T f g P i✝ j✝ -/ simp [Eng.act, Matrix.mul_apply, Fintype.sum_prod_type, Matrix.one_apply])
theorem pow [Fintype n] [DecidableEq n] {P : Matrix n n ℝ} (a : Is A P) (j k : ℕ) (h : k = j + 1) :
    Is (j.rec A fun _ => nd 5 0 (len n) (len n) A) (P ^ k) := by
  subst h
  --> ⊢ Is (Nat.rec (motive := fun x => ℕ → Bool) A (fun x => nd 5 0 (len n) (len n) A) j) (P ^ (j + 1))
  induction j with
  --> ⊢ Is (Nat.rec (motive := fun x => ℕ → Bool) A (fun x => nd 5 0 (len n) (len n) A) 0) (P ^ (0 + 1))
  | zero => simpa
  --> ih : Is (Nat.rec (motive := fun x => ℕ → Bool) A (fun x => nd 5 0 (len n) (len n) A) j) (P ^ (j + 1))
  --> ⊢ Is (Nat.rec (motive := fun x => ℕ → Bool) A (fun x => nd 5 0 (len n) (len n) A) (j + 1)) (P ^ (j + 1 + 1))
  | succ j ih => rw [pow_succ']; /-> ⊢ Is (Nat.rec (motive := fun x => ℕ → Bool) A (fun x => nd 5 0 (len n) (len n) A) (j + 1)) (P * P ^ (j + 1)) -/ exact a.mul ih
end Is
end
end Eng
end

section -- Eng.Cut
/-! The arithmetic of words. -/
namespace Eng.VM
open Finset Env Eqs
noncomputable section
variable {K : Type} [CommRing K]

/-- The multiples of `2 ^ -k`. -/
def Grid (K : Type) [CommRing K] (k : ℕ) : AddSubgroup K := (⊥ : Subring K).toAddSubgroup.comap (.mulRight (2 ^ k))
theorem mem_grid {k x} : x ∈ Grid K k ↔ x * 2 ^ k ∈ (⊥ : Subring K) := .rfl
theorem grid_mul {a b x y} (h : x ∈ Grid K a) (k : y ∈ Grid K b) : x * y ∈ Grid K (a + b) := by
  rw [mem_grid, pow_add, mul_mul_mul_comm]; /-> ⊢ x * 2 ^ a * (y * 2 ^ b) ∈ ⊥ -/ exact Subring.mul_mem _ h k
theorem grid_mono {a b x} (h : x ∈ Grid K a) (k : a ≤ b) : x ∈ Grid K b := by
  obtain ⟨b, rfl⟩ := Nat.exists_eq_add_of_le k
  --> k : a ≤ a + b  ⊢ x ∈ Grid K (a + b)
  simpa using grid_mul (y := 1) h (mem_grid.2 (Subring.mem_bot.2 ⟨2 ^ b, by simp⟩) : _ ∈ Grid K b)

def Dyad (K : Type) [CommRing K] : Subring K where
  carrier := {x | ∃ k, x ∈ Grid K k}
  zero_mem' := ⟨0, zero_mem _⟩
  one_mem' := ⟨0, by simp [mem_grid]⟩
  neg_mem' | ⟨k, h⟩ => ⟨k, neg_mem h⟩
  mul_mem' | ⟨_, h⟩, ⟨_, k⟩ => ⟨_, grid_mul h k⟩
  add_mem' | ⟨a, h⟩, ⟨b, k⟩ => ⟨a + b, add_mem (grid_mono h le_self_add) (grid_mono k le_add_self)⟩

def Null (md : ℕ) : AddSubgroup ℝ := (Dyad ℝ).toAddSubgroup.map (.mulLeft md)
theorem null_mul {md x y} (h : x ∈ Dyad ℝ) : y ∈ Null md → x * y ∈ Null md
  | ⟨z, k, e⟩ => ⟨x * z, (Dyad ℝ).mul_mem h k, e ▸ mul_left_comm ..⟩
theorem null_of {md x y} (z : ℤ) (d : x ∈ Dyad ℝ) (h : (z : ZMod md) = 0) (e : y = x * z) : y ∈ Null md := by
  obtain ⟨z, rfl⟩ := (ZMod.intCast_zmod_eq_zero_iff_dvd ..).1 h
  --> h : ↑(↑md * z) = 0;  e : y = x * ↑(↑md * z)
  exact e ▸ null_mul d ⟨z, intCast_mem (Dyad ℝ) z, by simp⟩

theorem red_cast {md} (h : md ≠ 0) (w) : (red md w : ZMod md) = w - H₀ := by
  rw [red, ZMod.natCast_mod, Nat.cast_add, Nat.cast_sub (Nat.mod_lt _ h.bot_lt).le]; /-> ⊢ ↑w + (↑md - ↑(4611686018427387904 % md)) = ↑w - 4611686018427387904 -/ simp [sub_eq_add_neg]
theorem half_cast {md} (h : md % 2 = 1) (k : ℕ) : ((md / 2 + 1 : ℕ) : ZMod md) ^ k * 2 ^ k = 1 := by
  rw [← mul_pow, ← Nat.cast_two (R := ZMod md), ← Nat.cast_mul, show (md / 2 + 1) * 2 = md + 1 by omega]; /-> ⊢ ↑(md + 1) ^ k = 1 -/ simp

theorem sum_grid {M} [AddCommMonoid M] (g : ℕ → M) (m n) : ∑ k ∈ range (m * n), g k = ∑ a ∈ range m, ∑ b ∈ range n, g (a * n + b) := by
  induction m with
  | zero => simp
  | succ m ih => rw [Nat.succ_mul, sum_range_add, ih, sum_range_succ]

theorem lt_of_sum {n b i} {g : ℕ → ℕ} (h : ∑ i ∈ range n, g i < b) (hi : i ∈ range n) : g i < b :=
  (single_le_sum (fun _ _ => Nat.zero_le _) hi).trans_lt h

theorem of_ite {c : Prop} {_ : Decidable c} {z a b : ℕ} (e : z = if c then a else b) (h : z ≠ b) : c ∧ a = z :=
  (ite_eq_iff.1 e.symm).resolve_right fun k => h k.2.symm

theorem rd_eq {m p a} (h : rd m p a ≠ 0) : rd m p a = m a := (of_ite rfl h).2.symm

def sgn (s : ℕ) : ℤ := -(-1) ^ s
theorem abs_sgn (s) : |sgn s| = 1 := by simp [sgn]

theorem signed {w h : ℕ} (hw : w < 2 * h) : (w - h : ℤ) = sgn (w / h) * (w - h + (h - w) : ℕ) := by
  obtain c | c := lt_or_ge w h
  --> c : w < h
  · simp [sgn, Nat.div_eq_of_lt c, c.le]
  --> c : h ≤ w
  · simp [sgn, Nat.div_eq_of_lt_le (k := 1) (by omega) hw, c]

/-- The bits below `k` of a word with the exponent `e`, or all of them if `k = 0`. -/
def bits (w e k : ℕ) : ℝ := ((w - H₀) * 2 ^ e : ℤ).tmod (if k = 0 then 0 else 2 ^ k : ℕ)
theorem bits_zero (w e) : bits w e 0 = sv w * 2 ^ e := by simp [bits, sv]
theorem bits_low {w e k} (h : k ≠ 0) (l : k ≤ e) : bits w e k = 0 := by
  rw [bits, if_neg h, Int.tmod_eq_zero_of_dvd (.mul_left (mod_cast pow_dvd_pow 2 l) _), Int.cast_zero]
theorem bits_le {w e k} (h : k ≠ 0) : |bits w e k| ≤ 2 ^ k := by
  rw [bits, if_neg h, ← Int.cast_abs, ← Nat.cast_natAbs, Int.natAbs_tmod, Int.natAbs_natCast]
  --> ⊢ ↑(((↑w - 4611686018427387904) * 2 ^ e).natAbs % 2 ^ k) ≤ 2 ^ k
  exact (Nat.cast_le.2 (Nat.mod_lt _ k.two_pow_pos).le).trans_eq (by simp)

variable [Env] [Laws] {f md : ℕ} {c : Mode} {m : ℕ → ℕ}

theorem powmod_cast (k b) : (powmod k b md : ZMod md) = (b : ZMod md) ^ k := by
  induction k using Nat.strong_induction_on with | _ k ih
  --> ih : ∀ m < k, ↑(powmod m b md) = ↑b ^ m
  rw [powmod_eq]
  --> ⊢ ↑(if k = 0 then 1 else powmod (k / 2) b md ^ 2 % md * b ^ (k % 2) % md) = ↑b ^ k
  split_ifs with h
  --> h : k = 0  ⊢ ↑1 = ↑b ^ k
  · simp [h]
  --> h : ¬k = 0  ⊢ ↑(powmod (k / 2) b md ^ 2 % md * b ^ (k % 2) % md) = ↑b ^ k
  · simp only [ZMod.natCast_mod, Nat.cast_mul, Nat.cast_pow, ih (k / 2) (by omega), ← pow_mul, ← pow_add, Nat.div_add_mod']


theorem two_dyad (k) : two k ∈ Dyad ℝ :=
  ⟨512, mem_grid.2 (by rw [← two_add, add_comm, two_add, two_one]; /-> ⊢ 1 * 2 ^ k ∈ ⊥ -/ exact Subring.mem_bot.2 ⟨2 ^ k, by simp⟩)⟩

/-- The unit of an addend. -/
def ulp (k : ℕ) : ℝ := two 0 * two k
theorem ulp_pos (k) : 0 < ulp k := mul_pos (two_pos _) (two_pos _)
theorem ulp_two (a b) : ulp (a + b) = two a * two b := two_mul_two (zero_add _)
theorem ulp_add (a b) : ulp (a + b) = ulp a * 2 ^ b := by rw [ulp, ulp, two_add, mul_assoc]
theorem ulp_base (k) : ulp k = ulp 0 * 2 ^ k := by rw [← ulp_add, zero_add]
theorem two_ulp (k) : two k = ulp (k + 512) := by rw [ulp_two, two_one, mul_one]

theorem center_sv {z n} (h : center z n ≠ 0) : z < BAD ∧ sv (center z n) = z - n := by
  rw [center_eq] at h ⊢
  --> h : (if z < 18446744073709551615 then 4611686018427387904 + z - n else 0) ≠ 0
  --> ⊢ z < 18446744073709551615 ∧ sv (if z < 18446744073709551615 then 4611686018427387904 + z - n else 0) = ↑z - ↑n
  obtain ⟨a, b⟩ := ite_ne_right_iff.1 h
  --> a : z < 18446744073709551615;  b : 4611686018427387904 + z - n ≠ 0
  rw [if_pos a, sv, Nat.cast_sub (Nat.lt_of_sub_ne_zero b).le]
  --> ⊢ z < 18446744073709551615 ∧ ↑(4611686018427387904 + z) - ↑n - 4611686018427387904 = ↑z - ↑n
  exact ⟨a, by push_cast; /-> ⊢ 4611686018427387904 + ↑z - ↑n - 4611686018427387904 = ↑z - ↑n -/ ring⟩

theorem mg_sv {w} (h : mg w < H₀) : (w ≠ 0 ∧ w < H₂) ∧ (w - H₀ : ℤ) = sgn (w / H₀) * mg w := by
  rw [mg_eq] at h ⊢
  --> h : max w (9223372036854775808 - w) - 4611686018427387904 < 4611686018427387904
  --> ⊢ (w ≠ 0 ∧ w < 9223372036854775808) ∧ ↑w - 4611686018427387904 = sgn (w / 4611686018427387904) * ↑(max w (9223372036854775808 - w) - 4611686018427387904)
  exact ⟨by omega, (@signed w H₀ (by omega)).trans (congrArg _ (by omega))⟩

theorem sign_cast {B t} (h : t ≤ B) (s) : (sign B t s - B : ℝ) = sgn s * t := by
  rw [sign_eq, sgn, neg_one_pow_eq_pow_mod_two]
  --> ⊢ ↑(B - t + 2 * t * (s % 2)) - ↑B = ↑(-(-1) ^ (s % 2)) * ↑t
  obtain e | e := s.mod_two_eq_zero_or_one <;> rw [e] <;> push_cast [h] <;> ring

theorem shift_div {m} (h : m < 2 ^ 62) (e lo) : shift m e lo = m * 2 ^ e / 2 ^ lo := by
  rw [shift_eq, pw_eq, pw_eq]
  --> ⊢ (if e + 62 ≤ lo then 0 else if e < lo then m / 2 ^ (lo - e) else if m = 0 then 0 else m * 2 ^ (e - lo)) = m * 2 ^ e / 2 ^ lo
  split_ifs with a b c
  --> a : e + 62 ≤ lo  ⊢ 0 = m * 2 ^ e / 2 ^ lo
  · exact .symm (Nat.div_eq_of_lt (by grw [← a, pow_add, mul_comm] <;> first | gcongr | decide))
  --> a : ¬e + 62 ≤ lo;  b : e < lo  ⊢ m / 2 ^ (lo - e) = m * 2 ^ e / 2 ^ lo
  · rw [← Nat.mul_div_mul_right _ _ e.two_pow_pos, Nat.pow_sub_mul_pow _ b.le]
  --> a : ¬e + 62 ≤ lo;  b : ¬e < lo;  c : m = 0  ⊢ 0 = m * 2 ^ e / 2 ^ lo
  · simp [c]
  --> a : ¬e + 62 ≤ lo;  b : ¬e < lo;  c : ¬m = 0  ⊢ m * 2 ^ (e - lo) = m * 2 ^ e / 2 ^ lo
  · rw [← Nat.pow_sub_mul_pow 2 (not_lt.1 b), ← mul_assoc, Nat.mul_div_cancel _ lo.two_pow_pos]

theorem shift_cut {m} (h : m < 2 ^ 62) (e lo hi) : shift (if hi = 0 ∨ e + 62 ≤ hi then m else if hi ≤ e then 0 else m % pw (hi - e)) e lo =
    m * 2 ^ e % (if hi = 0 then 0 else 2 ^ hi) / 2 ^ lo := by
  by_cases a : hi = 0; /-> a : hi = 0 -/ · simp [a, shift_div h]
  --> a : ¬hi = 0
  have k (b : hi = 0 ∨ e + 62 ≤ hi) := (Nat.mod_eq_of_lt (h.trans_le (Nat.pow_le_pow_right Nat.two_pos (show _ ≤ hi - e by omega)))).symm
  --> k : hi = 0 ∨ e + 62 ≤ hi → m = m % 2 ^ (hi - e)
  by_cases b : hi ≤ e
  --> b : hi ≤ e
  · rw [if_neg (by omega), if_pos b, if_neg a, Nat.mod_eq_zero_of_dvd ((pow_dvd_pow 2 b).mul_left m), shift_div (by simp), zero_mul]
  --> b : ¬hi ≤ e
  · rw [if_neg b, pw_eq, ite_eq_right_iff.2 k, shift_div (Nat.mod_lt_of_lt h), if_neg a, ← Nat.mul_mod_mul_right, Nat.pow_sub_mul_pow _ (le_of_not_ge b)]

theorem cut_bits {w e lo hi B} (l0 : lo ≠ 0) (l : hi = 0 ∨ lo ≤ hi) (h : cut w e lo hi B < BAD) :
    (cut w e lo hi B - B : ℝ) * 2 ^ lo = bits w e hi - bits w e lo := by
  obtain ⟨⟨a, b⟩, k⟩ := of_ite (cut_eq ..) h.ne
  --> k : sign B (shift (if hi = 0 ∨ e + 62 ≤ hi then mg w else if hi ≤ e then 0 else mg w % pw (hi - e)) e lo) (w / 4611686018427387904) = cut w e lo hi B
  --> a : shift (if hi = 0 ∨ e + 62 ≤ hi then mg w else if hi ≤ e then 0 else mg w % pw (hi - e)) e lo ≤ B
  --> b : mg w < 4611686018427387904
  have t (s) (x y : ℤ) : (sgn s * x).tmod y = sgn s * x.tmod y := by obtain e | e := neg_one_pow_eq_or ℤ s <;> simp [sgn, e]
  have r : 2 ^ lo ∣ if hi = 0 then 0 else 2 ^ hi := by clear * - l; split_ifs with z; /-> z : hi = 0  ⊢ 2 ^ lo ∣ 0 -/ exacts [dvd_zero _, pow_dvd_pow _ (l.resolve_left z)]
  rw [← k, sign_cast a, shift_cut b, bits, bits, (mg_sv b).2, mul_assoc (sgn _), t, t, if_neg l0,
    show (mg w * 2 ^ e : ℤ) = (mg w * 2 ^ e : ℕ) by simp, ← Int.ofNat_tmod, ← Int.ofNat_tmod, ← Nat.mod_mod_of_dvd _ r]
  --> ⊢ ↑(sgn (w / 4611686018427387904)) * ↑((mg w * 2 ^ e % if hi = 0 then 0 else 2 ^ hi) / 2 ^ lo) * 2 ^ lo = ↑(sgn (w / 4611686018427387904) * ↑(mg w * 2 ^ e % if hi = 0 then 0 else 2 ^ hi)) - ↑(sgn (w / 4611686018427387904) * ↑((mg w * 2 ^ e % if hi = 0 then 0 else 2 ^ hi) % 2 ^ lo))
  generalize mg w * 2 ^ e % _ = M
  --> M : ℕ
  --> ⊢ ↑(sgn (w / 4611686018427387904)) * ↑(M / 2 ^ lo) * 2 ^ lo = ↑(sgn (w / 4611686018427387904) * ↑M) - ↑(sgn (w / 4611686018427387904) * ↑(M % 2 ^ lo))
  nth_rw 2 [← M.div_add_mod (2 ^ lo)]
  --> ⊢ … = ↑(sgn (w / 4611686018427387904) * ↑(2 ^ lo * (M / 2 ^ lo) + M % 2 ^ lo)) - …
  simp only [Int.cast_mul, Int.cast_natCast]; push_cast; /-> ⊢ … = ↑(sgn (w / 4611686018427387904)) * (2 ^ lo * ↑(M / 2 ^ lo) + ↑(M % 2 ^ lo)) - ↑(sgn (w / 4611686018427387904)) * ↑(M % 2 ^ lo) -/ ring

theorem cuts_bits {n lo hi B} {w e : ℕ → ℕ} (l0 : lo ≠ 0) (l : hi = 0 ∨ lo ≤ hi) (h : ∑ i ∈ range n, cut (w i) (e i) lo hi B < BAD) :
    ((∑ i ∈ range n, cut (w i) (e i) lo hi B : ℕ) - (B * n : ℕ) : ℝ) * 2 ^ lo = ∑ i ∈ range n, bits (w i) (e i) hi - ∑ i ∈ range n, bits (w i) (e i) lo := by
  rw [← sum_sub_distrib, ← sum_congr rfl fun i k => cut_bits l0 l (lt_of_sum h k :), ← sum_mul]; /-> ⊢ … = (∑ i ∈ range n, (↑(cut (w i) (e i) lo hi B) - ↑B)) * 2 ^ lo -/ simp [mul_comm]

theorem limit_le {T e r y m} (h : m < limit T e r y) : m < H₀ ∧ (if r = 0 then 0 else two r) * m * two e ≤ if T = 0 then 0 else ulp T := by
  have p : 0 ≤ if T = 0 then 0 else ulp T := ite_nonneg le_rfl (ulp_pos _).le
  rw [limit_eq, pw_eq] at h
  --> h : m < 2 ^ min (if r = 0 then 62 else T - (e + r)) (62 - y / 144115188075855872)
  have l {k} (l : _ ≤ k) := h.trans_le (Nat.pow_le_pow_right Nat.two_pos l)
  --> l : ∀ {k : ℕ}, min (if r = 0 then 62 else T - (e + r)) (62 - y / 144115188075855872) ≤ k → m < 2 ^ k
  refine ⟨@l 62 (by omega), ?_⟩
  --> ⊢ (if r = 0 then 0 else two r) * ↑m * two e ≤ if T = 0 then 0 else ulp T
  by_cases a : r = 0; /-> a : r = 0 -/ · simpa [a]
  --> a : ¬r = 0
  rw [if_neg a] at l ⊢

  --> l : ∀ {k : ℕ}, min (T - (e + r)) (62 - y / 144115188075855872) ≤ k → m < 2 ^ k
  --> ⊢ two r * ↑m * two e ≤ if T = 0 then 0 else ulp T
  obtain b | b := lt_or_ge T (e + r); /-> b : T < e + r -/ · simpa [Nat.lt_one_iff.1 (@l 0 (by omega))]
  --> b : e + r ≤ T
  have := two_pos r
  --> this : 0 < two r
  have := two_pos e
  --> this : 0 < two e
  grw [(l (min_le_left ..)).le, if_neg (by omega), Nat.cast_pow, Nat.cast_two, ← two_add, ← ulp_two]
  --> ⊢ ulp (r + (T - (e + r)) + e) ≤ ulp T
  exact (congrArg ulp (by omega)).le

theorem times_lt {w g h L} (l : times w g h (H₀ - L) (H₀ + L) < BAD) : mg w < L := by
  have := (of_ite (times_eq ..) l.ne).1
  --> this : 4611686018427387904 - L < w ∧ w < 4611686018427387904 + L
  rw [mg_eq]; /-> ⊢ max w (9223372036854775808 - w) - 4611686018427387904 < L -/ omega

def digit (w h : ℕ) : ℝ := if h = 1 then sv w else sgn (w / H₀) * ((if h = 2 then mg w else mg w / 2147483648) % 2147483648 : ℕ)

theorem times_sv {w g h L} (k : L ≤ H₀) : letI z := times w g h (H₀ - L) (H₀ + L); z < BAD → z - (g / 2 : ℕ) * bias L h = coeff g * digit w h := fun l => by
  --> ⊢ ↑(times w g h (4611686018427387904 - L) (4611686018427387904 + L)) - ↑(g / 2) * ↑(bias L h) = coeff g * digit w h
  obtain ⟨⟨u, v⟩, e⟩ := of_ite (times_eq ..) l.ne
  --> e : (g / 2 * if h = 1 then if g % 2 = 0 then 4611686018427387904 + L - w else w - (4611686018427387904 - L) else halved w g h) = times w g h (4611686018427387904 - L) (4611686018427387904 + L)
  --> u : 4611686018427387904 - L < w;  v : w < 4611686018427387904 + L
  rw [← e, Nat.cast_mul, ← mul_sub, bias_eq, digit, coeff_eq]
  --> ⊢ ↑(g / 2) * (↑(if h = 1 then if g % 2 = 0 then 4611686018427387904 + L - w else w - (4611686018427387904 - L) else halved w g h) - ↑(if h = 1 then L else 2147483648)) = (if g % 2 = 0 then -↑(g / 2) else ↑(g / 2)) * if h = 1 then sv w else ↑(sgn (w / 4611686018427387904)) * ↑((if h = 2 then mg w else mg w / 2147483648) % 2147483648)
  by_cases a : h = 1 <;> simp only [a, if_true, if_false]
  --> a : h = 1
  --> ⊢ ↑(g / 2) * (↑(if g % 2 = 0 then 4611686018427387904 + L - w else w - (4611686018427387904 - L)) - ↑L) = … * sv w
  · split_ifs <;> push_cast [u.le, v.le, k, sv] <;> ring
  --> a : ¬h = 1  ⊢ ↑(g / 2) * (↑(halved w g h) - ↑2147483648) = … * (↑(sgn (w / 4611686018427387904)) * …)
  rw [halved_eq, sign_cast (Nat.mod_lt _ (by simp)).le]
  --> ⊢ ↑(g / 2) * (↑(sgn (w / 4611686018427387904 + g % 2 + 1)) * …) = (if g % 2 = 0 then -↑(g / 2) else ↑(g / 2)) * (↑(sgn (w / 4611686018427387904)) * ↑((if h = 2 then mg w else mg w / 2147483648) % 2147483648))
  obtain e | e := g.mod_two_eq_zero_or_one <;> simp [e, sgn, pow_succ]

theorem sums_sv {n y L} {w g : ℕ → ℕ} (hl : ∀ m < L, m < H₀) (h : ∀ s ∈ range (nh y), sums n (nh y + s) L w g ≠ 0) :
    (∀ i ∈ range n, mg (w i) < L) ∧ ∑ s ∈ range (nh y), sv (sums n (nh y + s) L w g) * 2 ^ (31 * s) = ∑ i ∈ range n, coeff (g i) * sv (w i) := by
  have T {s i} (hs) (hi : i ∈ range n) := lt_of_sum (center_sv (h s hs)).1 hi
  --> T : ∀ {s i : ℕ}, s ∈ range (nh y) → i ∈ range n → times (w i) (g i) (nh y + s) (4611686018427387904 - L) (4611686018427387904 + L) < 18446744073709551615
  have y1 : nh y = 1 ∨ nh y = 2 := by rw [nh_eq]; /-> ⊢ y / 134217728 % 2 + 1 = 1 ∨ y / 134217728 % 2 + 1 = 2 -/ omega
  have a (i) := @T 0 i (mem_range.2 (by omega))
  --> a : ∀ i ∈ range n, times (w i) (g i) (nh y + 0) (4611686018427387904 - L) (4611686018427387904 + L) < 18446744073709551615
  have e (s) (hs : s ∈ range (nh y)) : sv (sums n (nh y + s) L w g) = ∑ i ∈ range n, coeff (g i) * digit (w i) (nh y + s) := by
    rw [sums, (center_sv (h s hs)).2, ← sum_congr rfl fun i hi => times_sv (le_of_forall_lt hl) (T hs hi)]; /-> ⊢ ↑(∑ i ∈ range n, times (w i) (g i) (nh y + s) (4611686018427387904 - L) (4611686018427387904 + L)) - ↑((∑ i ∈ range n, g i / 2) * bias L (nh y + s)) = ∑ i ∈ range n, (↑(times (w i) (g i) (nh y + s) (4611686018427387904 - L) (4611686018427387904 + L)) - ↑(g i / 2) * ↑(bias L (nh y + s))) -/ simp [sum_mul]
  refine ⟨fun i l => times_lt (a i l), ?_⟩
  --> ⊢ ∑ s ∈ range (nh y), sv (sums n (nh y + s) L w g) * 2 ^ (31 * s) = ∑ i ∈ range n, coeff (g i) * sv (w i)
  rw [sum_congr rfl fun s hs => by rw [e s hs, sum_mul], sum_comm]
  --> ⊢ ∑ y_1 ∈ range n, ∑ x ∈ range (nh y), coeff (g y_1) * digit (w y_1) (nh y + x) * 2 ^ (31 * x) = …
  refine sum_congr rfl fun i hi => ?_
  --> i : ℕ;  hi : i ∈ range n
  --> ⊢ ∑ x ∈ range (nh y), coeff (g i) * digit (w i) (nh y + x) * 2 ^ (31 * x) = coeff (g i) * sv (w i)
  obtain e | e := y1; /-> e : nh y = 1 -/ · simp [e, digit]
  --> e : nh y = 2
  have l := hl _ (times_lt (a i hi))
  --> l : mg (w i) < 4611686018427387904
  have u := (mg_sv l).2
  --> u : ↑(w i) - 4611686018427387904 = sgn (w i / 4611686018427387904) * ↑(mg (w i))
  have v := congrArg (Nat.cast (R := ℝ)) (show mg (w i) % 2 ^ 31 + mg (w i) / 2 ^ 31 % 2 ^ 31 * 2 ^ 31 = mg (w i) by clear * - l; omega)
  --> v : ↑(mg (w i) % 2 ^ 31 + mg (w i) / 2 ^ 31 % 2 ^ 31 * 2 ^ 31) = ↑(mg (w i))
  rify at u
  --> u : ↑(w i) - 4611686018427387904 = ↑(sgn (w i / 4611686018427387904)) * ↑(mg (w i))
  rw [sv.eq_1 (w i), u]
  --> ⊢ … = coeff (g i) * (↑(sgn (w i / 4611686018427387904)) * ↑(mg (w i)))
  norm_num [e, digit, sum_range_succ, ← v]; /-> ⊢ coeff (g i) * (↑(sgn (w i / 4611686018427387904)) * ↑(mg (w i) % 2147483648)) + coeff (g i) * (↑(sgn (w i / 4611686018427387904)) * ↑(mg (w i) / 2147483648 % 2147483648)) * 2147483648 = coeff (g i) * (↑(sgn (w i / 4611686018427387904)) * (↑(mg (w i) % 2147483648) + ↑(mg (w i) / 2147483648 % 2147483648) * 2147483648)) -/ ring
theorem exact_two {w e lo} (h : exact w e lo < BAD) : (w - 33554432 : ℝ) * two e = (exact w e lo - (OFF : ℕ) : ℝ) * two lo := by
  obtain ⟨⟨a, b, c⟩, k⟩ := of_ite (exact_eq ..) h.ne
  --> k : (288230376151711744 - if w - 33554432 + (33554432 - w) = 0 then 0 else (w - 33554432 + (33554432 - w)) / pw (lo - e) * pw (e - lo)) + (2 * if w - 33554432 + (33554432 - w) = 0 then 0 else (w - 33554432 + (33554432 - w)) / pw (lo - e) * pw (e - lo)) * (w / 33554432) = exact w e lo
  --> a : w < 67108864
  --> b : (if w - 33554432 + (33554432 - w) = 0 then 0 else (w - 33554432 + (33554432 - w)) / pw (lo - e) * pw (e - lo)) ≤ 288230376151711744
  --> c : w - 33554432 + (33554432 - w) = 0 ∨ (w - 33554432 + (33554432 - w)) % pw (lo - e) = 0
  have x := congrArg (Int.cast (R := ℝ)) (signed (h := 33554432) a)
  --> x : ↑(↑w - ↑33554432) = ↑(sgn (w / 33554432) * ↑(w - 33554432 + (33554432 - w)))
  have y := sign_cast b (w / 33554432)
  --> y : ↑(sign 288230376151711744 (if w - 33554432 + (33554432 - w) = 0 then 0 else (w - 33554432 + (33554432 - w)) / pw (lo - e) * pw (e - lo)) (w / 33554432)) - ↑288230376151711744 = ↑(sgn (w / 33554432)) * ↑(if w - 33554432 + (33554432 - w) = 0 then 0 else (w - 33554432 + (33554432 - w)) / pw (lo - e) * pw (e - lo))
  rw [sign_eq, Nat.mod_eq_of_lt (Nat.div_lt_of_lt_mul a), k] at y
  --> y : ↑(exact w e lo) - ↑288230376151711744 = …
  simp only [Nat.cast_ofNat, Int.cast_sub, Int.cast_mul, Int.cast_natCast, Int.cast_ofNat] at x
  --> x : ↑w - 33554432 = ↑(sgn (w / 33554432)) * ↑(w - 33554432 + (33554432 - w))
  rw [x, y, mul_assoc, mul_assoc]
  --> ⊢ ↑(sgn (w / 33554432)) * (↑(w - 33554432 + (33554432 - w)) * two e) = ↑(sgn (w / 33554432)) * (↑(if w - 33554432 + (33554432 - w) = 0 then 0 else (w - 33554432 + (33554432 - w)) / pw (lo - e) * pw (e - lo)) * two lo)
  generalize w - 33554432 + (33554432 - w) = m at c
  --> m : ℕ;  c : m = 0 ∨ m % pw (lo - e) = 0
  --> ⊢ ↑(sgn (w / 33554432)) * (↑m * two e) = ↑(sgn (w / 33554432)) * (↑(if m = 0 then 0 else m / pw (lo - e) * pw (e - lo)) * two lo)
  clear * - c
  split_ifs with z
  --> z : m = 0  ⊢ ↑(sgn (w / 33554432)) * (↑m * two e) = ↑(sgn (w / 33554432)) * (↑0 * two lo)
  · simp [z]
  --> z : ¬m = 0
  --> ⊢ ↑(sgn (w / 33554432)) * (↑m * two e) = ↑(sgn (w / 33554432)) * (↑(m / pw (lo - e) * pw (e - lo)) * two lo)
  obtain ⟨m, rfl⟩ := Nat.dvd_of_mod_eq_zero (c.resolve_left z)
  --> c : pw (lo - e) * m = 0 ∨ pw (lo - e) * m % pw (lo - e) = 0;  z : ¬pw (lo - e) * m = 0
  --> ⊢ ↑(sgn (w / 33554432)) * (↑(pw (lo - e) * m) * two e) = ↑(sgn (w / 33554432)) * (↑(pw (lo - e) * m / pw (lo - e) * pw (e - lo)) * two lo)
  have := congrArg two (show e + (lo - e) = lo + (e - lo) by omega)
  --> this : two (e + (lo - e)) = two (lo + (e - lo))
  simp only [pw_eq, Nat.mul_div_cancel_left _ (Nat.two_pow_pos _), two_add] at this ⊢
  --> this : two e * 2 ^ (lo - e) = two lo * 2 ^ (e - lo)
  --> ⊢ ↑(sgn (w / 33554432)) * (↑(2 ^ (lo - e) * m) * two e) = ↑(sgn (w / 33554432)) * (↑(m * 2 ^ (e - lo)) * two lo)
  push_cast; /-> ⊢ ↑(sgn (w / 33554432)) * (2 ^ (lo - e) * ↑m * two e) = ↑(sgn (w / 33554432)) * (↑m * 2 ^ (e - lo) * two lo) -/ linear_combination sgn (w / 33554432) * m * this

end
end Eng.VM
end

section -- Eng.Dense
/-! The addends of a dense step are exact. -/
namespace Eng.VM
open Finset Env Eqs
noncomputable section

variable [Env] [Laws] {f : ℕ} {c : Mode}

def part (w h : ℕ) : ℤ := if h = 1 then w - H₀ else if h = 2 then w % 2147483648 else w / 2147483648 - 2147483648
def Mix (m : ℕ → ℕ) (a y h : ℕ) : ℤ := ∑ q ∈ range (cn y * 8), (m (cr y + q) - H₀ : ℤ) * part (m (a + q)) h

theorem mix_eq (m a y) : ∑ s ∈ range (nh y), (Mix m a y (nh y + s % nh y) : ℝ) * 2 ^ (31 * (s % nh y)) = ∑ q ∈ range (cn y * 8), sv (m (cr y + q)) * sv (m (a + q)) := by
  have e (w : ℕ) : ∑ s ∈ range (nh y), part w (nh y + s % nh y) * 2 ^ (31 * (s % nh y)) = w - H₀ := by
    obtain e | e : nh y = 1 ∨ nh y = 2 := by rw [nh_eq]; omega
    · simp [e, part]
    · simp [e, part, sum_range_succ]; /-> ⊢ ↑w % 2147483648 + (↑w / 2147483648 - 2147483648) * 2147483648 = ↑w - 4611686018427387904 -/ omega
  rify at e
  --> e : ∀ (w : ℕ), ∑ x ∈ range (nh y), ↑(part w (nh y + x % nh y)) * 2 ^ (31 * (x % nh y)) = ↑w - 4611686018427387904
  simp only [Mix, Int.cast_sum, Int.cast_mul, sum_mul, sum_comm (s := range (nh y)), mul_assoc]
  --> ⊢ ∑ y_1 ∈ range (cn y * 8), ∑ x ∈ range (nh y), ↑(↑(m (cr y + y_1)) - 4611686018427387904) * (↑(part (m (a + y_1)) (nh y + x % nh y)) * 2 ^ (31 * (x % nh y))) = …
  simp [← mul_sum, e, sv]


theorem blend_eq {m p a y h} (z : blend (rd m p) p a y h ≠ 0) : sv (blend (rd m p) p a y h) = Mix m a y h := by
  have M {u v} (l : mixer (share (rd m p u) h) (rd m p v) < 1152921504606846976) :
      (m v - H₀ : ℝ) * part (m u) h = mixer (share (rd m p u) h) (rd m p v) - 3 * 2 ^ 51 := by
    obtain ⟨⟨a, b, c⟩, e⟩ := of_ite (mixer_eq ..) l.ne
    --> z : blend (rd m p) p a✝ y h ≠ 0
    --> e : share (rd m p u) h * (rd m p v - 4611686018426339328) + 9007199254740992 - (share (rd m p u) h + 2048 * (rd m p v - 4611686018426339328)) * 1048576 = mixer (share (rd m p u) h) (rd m p v)
    --> a : share (rd m p u) h < 4294967296;  b : 4611686018426339328 < rd m p v
    --> c : rd m p v < 4611686018428436480
    have S {w} (a : share w h < 4294967296) : w ≠ 0 ∧ part w h = share w h - 2147483648 := by
      clear * - a; rw [share_eq] at a ⊢; rw [part]; split_ifs at a ⊢ <;> omega
    rw [← e, ← rd_eq b.ne_bot, ← rd_eq (S a).1, (S a).2, Nat.cast_sub (le_add_left (by clear * - a c; /-> ⊢ (share (rd m p u) h + 2048 * (rd m p v - 4611686018426339328)) * 1048576 ≤ 9007199254740992 -/ omega))]
    --> ⊢ (↑(rd m p v) - 4611686018427387904) * ↑(↑(share (rd m p u) h) - 2147483648) = ↑(share (rd m p u) h * (rd m p v - 4611686018426339328) + 9007199254740992) - ↑((share (rd m p u) h + 2048 * (rd m p v - 4611686018426339328)) * 1048576) - 3 * 2 ^ 51
    push_cast [b.le]; /-> ⊢ (↑(rd m p v) - 4611686018427387904) * … = ↑(share (rd m p u) h) * (↑(rd m p v) - 4611686018426339328) + 9007199254740992 - (↑(share (rd m p u) h) + 2048 * (↑(rd m p v) - 4611686018426339328)) * 1048576 - 3 * 2 ^ 51 -/ ring
  obtain ⟨l, e⟩ := center_sv z
  --> l : ∑ q ∈ range (cn y), octet (rd m p) p (a + 8 * q + 7) (cr y + 8 * q + 7) h < 18446744073709551615
  --> e : sv (center (∑ q ∈ range (cn y), octet (rd m p) p (a + 8 * q + 7) (cr y + 8 * q + 7) h) (cn y * 54043195528445952)) = ↑(∑ q ∈ range (cn y), octet (rd m p) p (a + 8 * q + 7) (cr y + 8 * q + 7) h) - ↑(cn y * 54043195528445952)
  rw [blend, e, Mix, sum_grid, ← (sum_const_nat fun _ _ => rfl).trans (congrArg (· * _) (card_range (cn y))), Nat.cast_sum, Nat.cast_sum, ← sum_sub_distrib, Int.cast_sum]
  --> ⊢ ∑ x ∈ range (cn y), (↑(octet (rd m p) p (a + 8 * x + 7) (cr y + 8 * x + 7) h) - ↑54043195528445952) = ∑ x ∈ range (cn y), ↑(∑ b ∈ range 8, (↑(m (cr y + (x * 8 + b))) - 4611686018427387904) * part (m (a + (x * 8 + b))) h)
  refine sum_congr rfl fun q hq => ?_
  --> q : ℕ;  hq : q ∈ range (cn y)
  --> ⊢ ↑(octet (rd m p) p (a + 8 * q + 7) (cr y + 8 * q + 7) h) - ↑54043195528445952 = ↑(∑ b ∈ range 8, (↑(m (cr y + (q * 8 + b))) - 4611686018427387904) * part (m (a + (q * 8 + b))) h)
  replace l := (lt_of_sum l hq).ne
  --> l : octet (rd m p) p (a + 8 * q + 7) (cr y + 8 * q + 7) h ≠ 18446744073709551615
  obtain ⟨l, e⟩ := of_ite ((of_ite (octet.eq_1 ..) l).2.symm.trans (under_eq _)) l
  --> l : (eight fun k => mixer (share (rd m p (a + 8 * q + 7 - k)) h) (rd m p (cr y + 8 * q + 7 - k))) < 1152921504606846976
  --> e : (eight fun k => mixer (share (rd m p (a + 8 * q + 7 - k)) h) (rd m p (cr y + 8 * q + 7 - k))) = …
  rw [eight_eq (g := fun k => mixer (share (rd m p (a + (q * 8 + k))) h) (rd m p (cr y + (q * 8 + k)))) fun k l => by
    clear * - l; congrm mixer (share (rd m p ?_) h) (rd m p ?_) <;> omega] at l e
  --> l : ∑ k ∈ range 8, mixer (share (rd m p (a + (q * 8 + k))) h) (rd m p (cr y + (q * 8 + k))) < 1152921504606846976
  --> e : ∑ k ∈ range 8, mixer (share (rd m p (a + (q * 8 + k))) h) (rd m p (cr y + (q * 8 + k))) = …
  push_cast [← e]
  --> ⊢ ∑ x ∈ range 8, ↑(mixer (share (rd m p (a + (q * 8 + x))) h) (rd m p (cr y + (q * 8 + x)))) - 54043195528445952 = ∑ x ∈ range 8, (↑(m (cr y + (q * 8 + x))) - 4611686018427387904) * ↑(part (m (a + (q * 8 + x))) h)
  rw [sum_congr rfl fun k hk => M (lt_of_sum l hk :)]; /-> ⊢ … = ∑ k ∈ range 8, (↑(mixer (share (rd m p (a + (q * 8 + k))) h) (rd m p (cr y + (q * 8 + k)))) - 3 * 2 ^ 51) -/ norm_num

theorem lane_ite (z s) : lane z s = if s < 16 * ls z ∨ 16 * ln z ≤ s then 33554432 else
    if s % 2 = 0 then F (8 * lb z + s / 2) % 17179869184 else F (8 * lb z + s / 2) / 17179869184 := by simp only [Eqs.lane_eq, or_true, if_true]; /-> ⊢ (if s % 2 = 0 then (if s < 16 * ls z ∨ 16 * ln z ≤ s then 576460752336977920 else F (8 * lb z + s / 2)) % 17179869184 else (if s < 16 * ls z ∨ 16 * ln z ≤ s then 576460752336977920 else F (8 * lb z + s / 2)) / 17179869184) = … -/ split_ifs <;> rfl

/-- A lane of a packed vector. -/
def YL (m : ℕ → ℕ) (b s : ℕ) : ℤ := letI w := m (la b + 9 * (s / 16) + s % 16 / 2); (if s % 2 = 0 then w / 2 ^ 34 else w % 2 ^ 34 : ℕ) - 2 ^ 28

/-- The first `n` terms of the product of two limbs. -/
def Dot (m : ℕ → ℕ) (a b n : ℕ) : ℤ := ∑ s ∈ range n, (lane a s - 33554432) * YL m b s
def Block (f q i : ℕ) : Prop := 256 ≤ q ∧ q + 9 * i + 8 < size f ∧ kind (ins f (q + 9 * i + 8)) = 1 ∧ ∀ k < 8, kind (ins f (q + 9 * i + k)) = 2
def Pair (f a b : ℕ) : Prop := 16 < lb a ∧ ∀ i < min (ln a) (ln b), Block f (la b) i

theorem pack_eq (h : Fine f c) {q} (l : q < size f) (k : kind (ins f q) = 2) : letI g := get (rd (mem f c) q) (fy (ins f q))
    (mem f c q / 2 ^ 34 < 2 ^ 29 ∧ mem f c q % 2 ^ 34 < 2 ^ 29) ∧ 0 < mem f c q / 2 ^ 34 ∧ 0 < mem f c q % 2 ^ 34 ∧
      (fj (ins f q) = 0 → mem f c q / 2 ^ 34 = g (fo (ins f q)) ∧ mem f c q % 2 ^ 34 = g (fx (ins f q))) := by
  have e := (mem_eq f c q).trans ((if_neg k.not_gt).trans (if_pos k))
  --> e : mem f c q = if fj (ins f q) = 0 then pack (get (rd (mem f c) q) (fy (ins f q)) (fo (ins f q))) (get (rd (mem f c) q) (fy (ins f q)) (fx (ins f q))) else 2 ^ 34 + 1
  split_ifs at e with z
  --> z : fj (ins f q) = 0;  e : mem f c q = …
  · have := of_ite e (h q l); /-> this : (0 < get (rd (mem f c) q) (fy (ins f q)) (fo (ins f q)) ∧ get (rd (mem f c) q) (fy (ins f q)) (fo (ins f q)) < 2 ^ 29 ∧ 0 < get (rd (mem f c) q) (fy (ins f q)) (fx (ins f q)) ∧ get (rd (mem f c) q) (fy (ins f q)) (fx (ins f q)) < 2 ^ 29) ∧ 2 ^ 34 * get (rd (mem f c) q) (fy (ins f q)) (fo (ins f q)) + get (rd (mem f c) q) (fy (ins f q)) (fx (ins f q)) = mem f c q -/ omega
  --> z : ¬fj (ins f q) = 0;  e : mem f c q = 2 ^ 34 + 1
  · simp [e, z]

theorem winograd {m a b i k} (hk : k < 8) (hi : ls a ≤ i ∧ i < ln a) : letI w := m (la b + 9 * i + k); letI x := F (8 * (lb a + i) + k)
    letI D := Dot m a b (16 * i + 2 * (k + 1)) - Dot m a b (16 * i + 2 * k)
    w / 2 ^ 34 < 2 ^ 29 ∧ w % 2 ^ 34 < 2 ^ 29 → |D| ≤ 2 ^ 54 ∧ D = kf (x + w) + 81 * 2 ^ 50 - ph x - kf (576460752336977920 + w) := fun h => by
  --> ⊢ |Dot m a b (16 * i + 2 * (k + 1)) - Dot m a b (16 * i + 2 * k)| ≤ 2 ^ 54 ∧ Dot m a b (16 * i + 2 * (k + 1)) - Dot m a b (16 * i + 2 * k) = ↑(kf (F (8 * (lb a + i) + k) + m (la b + 9 * i + k))) + 81 * 2 ^ 50 - ↑(ph (F (8 * (lb a + i) + k))) - ↑(kf (576460752336977920 + m (la b + 9 * i + k)))
  have e {t} (l : t < 2) : letI s := 16 * i + 2 * k + t; ¬(s < 16 * ls a ∨ 16 * ln a ≤ s) ∧ s / 16 = i ∧ s % 16 / 2 = k ∧ s % 2 = t ∧
    8 * lb a + s / 2 = 8 * (lb a + i) + k := by clear h; omega
  rw [mul_add 2, ← add_assoc, Dot, sum_range_add, ← Dot, add_sub_cancel_left, sum_range_succ, sum_range_one]
  --> ⊢ |(↑(lane a (16 * i + 2 * k + 0)) - 33554432) * YL m b (16 * i + 2 * k + 0) + (↑(lane a (16 * i + 2 * k + 1)) - 33554432) * YL m b (16 * i + 2 * k + 1)| ≤ 2 ^ 54 ∧ (↑(lane a (16 * i + 2 * k + 0)) - 33554432) * YL m b (16 * i + 2 * k + 0) + (↑(lane a (16 * i + 2 * k + 1)) - 33554432) * YL m b (16 * i + 2 * k + 1) = …
  simp only [lane_ite, YL, e Nat.two_pos, e Nat.one_lt_two, if_true, if_false, one_ne_zero, Nat.reducePow] at h ⊢
  --> h : m (la b + 9 * i + k) / 17179869184 < 536870912 ∧ m (la b + 9 * i + k) % 17179869184 < 536870912
  --> ⊢ (long)
  clear e hk hi
  have z (p) : F p / 17179869184 < 2 ^ 26 ∧ F p % 17179869184 < 2 ^ 26 := by clear h; rw [F_eq]; /-> ⊢ (fill p % 67108864 + fill p / 17179869184 % 67108864 * 17179869184) / 17179869184 < 2 ^ 26 ∧ (fill p % 67108864 + fill p / 17179869184 % 67108864 * 17179869184) % 17179869184 < 2 ^ 26 -/ omega
  replace z := z (8 * (lb a + i) + k)
  --> z : F (8 * (lb a + i) + k) / 17179869184 < 2 ^ 26 ∧ F (8 * (lb a + i) + k) % 17179869184 < 2 ^ 26
  --> ⊢ (long)
  generalize F _ = x, m _ = w at *
  --> x w : ℕ;  h : w / 17179869184 < 536870912 ∧ w % 17179869184 < 536870912
  --> z : x / 17179869184 < 2 ^ 26 ∧ x % 17179869184 < 2 ^ 26
  --> ⊢ |(↑(x % 17179869184) - 33554432) * (↑(w / 17179869184) - 2 ^ 28) + (↑(x / 17179869184) - 33554432) * (↑(w % 17179869184) - 2 ^ 28)| ≤ 2 ^ 54 ∧ (↑(x % 17179869184) - 33554432) * (↑(w / 17179869184) - 2 ^ 28) + (↑(x / 17179869184) - 33554432) * (↑(w % 17179869184) - 2 ^ 28) = ↑(kf (x + w)) + 81 * 2 ^ 50 - ↑(ph x) - ↑(kf (576460752336977920 + w))
  have K {x} (l : x % 17179869184 < 2 ^ 26) : kf (x + w) = (x % 17179869184 + w % 17179869184) * (x / 17179869184 + w / 17179869184) := by
    clear z; rw [kf_eq, mul_comm]; /-> ⊢ (x + w) % 4294967296 * ((x + w) / 17179869184) = … -/ exact congrArg₂ _ (by omega) (by omega)
  have B {x y : ℕ} (a : x < 2 ^ 26) (b : y < 536870912) : |((x - 33554432) * (y - 2 ^ 28) : ℤ)| ≤ 2 ^ 25 * 2 ^ 28 := by
    clear * - a b; rw [abs_mul]; /-> ⊢ |↑x - 33554432| * |↑y - 2 ^ 28| ≤ 2 ^ 25 * 2 ^ 28 -/ gcongr <;> exact abs_le.2 (by omega)
  refine ⟨(abs_add_le ..).trans (add_le_add (B z.2 h.1) (B z.1 h.2)), ?_⟩
  --> ⊢ (↑(x % 17179869184) - 33554432) * (↑(w / 17179869184) - 2 ^ 28) + (↑(x / 17179869184) - 33554432) * (↑(w % 17179869184) - 2 ^ 28) = ↑(kf (x + w)) + 81 * 2 ^ 50 - ↑(ph x) - ↑(kf (576460752336977920 + w))
  rw [K z.2, K (by simp), ph_eq]; push_cast; /-> ⊢ (↑x % 17179869184 - 33554432) * (↑w / 17179869184 - 268435456) + (↑x / 17179869184 - 33554432) * (↑w % 17179869184 - 268435456) = (↑x % 17179869184 + ↑w % 17179869184) * (↑x / 17179869184 + ↑w / 17179869184) + 91197892454252544 - (↑x % 17179869184 + 268435456) * (↑x / 17179869184 + 268435456) - (33554432 + ↑w % 17179869184) * (33554432 + ↑w / 17179869184) -/ ring

def corr (m : ℕ → ℕ) (a b i : ℕ) : ℤ := cum (lb a + i) + m (la b + 9 * i - 1) + Dot m a b (16 * i)

theorem block_eq (h : Fine f c) {a b i} (B : Block f (la b) i) (hi : ls a ≤ i ∧ i < ln a) : letI m := mem f c
    |Dot m a b (16 * (i + 1)) - Dot m a b (16 * i)| ≤ 2 ^ 57 ∧
    H₀ ∣ (∑ k ∈ range 8, kf (F (8 * (lb a + i) + k) + m (la b + 9 * i + k)) : ℕ) - (corr m a b (i + 1) - corr m a b i) := by
  obtain ⟨u, v, x, y⟩ := B
  --> u : 256 ≤ la b;  v : la b + 9 * i + 8 < size f;  x : kind (ins f (la b + 9 * i + 8)) = 1
  --> y : ∀ k < 8, kind (ins f (la b + 9 * i + k)) = 2
  have W (k) (l : k ∈ range 8) := have l := mem_range.1 l; winograd (m := mem f c) l hi (pack_eq h (by omega) (y k l)).1
  --> W : ∀ k ∈ range 8, |Dot (mem f c) a b (16 * i + 2 * (k + 1)) - Dot (mem f c) a b (16 * i + 2 * k)| ≤ 2 ^ 54 ∧ Dot (mem f c) a b (16 * i + 2 * (k + 1)) - Dot (mem f c) a b (16 * i + 2 * k) = ↑(kf (F (8 * (lb a + i) + k) + mem f c (la b + 9 * i + k))) + 81 * 2 ^ 50 - ↑(ph (F (8 * (lb a + i) + k))) - ↑(kf (576460752336977920 + mem f c (la b + 9 * i + k)))
  have s := sum_congr rfl fun k l => (W k l).2
  --> s : ∑ k ∈ range 8, (Dot (mem f c) a b (16 * i + 2 * (k + 1)) - Dot (mem f c) a b (16 * i + 2 * k)) = ∑ k ∈ range 8, (↑(kf (F (8 * (lb a + i) + k) + mem f c (la b + 9 * i + k))) + 81 * 2 ^ 50 - ↑(ph (F (8 * (lb a + i) + k))) - ↑(kf (576460752336977920 + mem f c (la b + 9 * i + k))))
  have t := (abs_sum_le_sum_abs ..).trans (sum_le_card_nsmul _ _ _ fun k l => (W k l).1)
  --> t : |∑ i_1 ∈ range 8, (Dot (mem f c) a b (16 * i + 2 * (i_1 + 1)) - Dot (mem f c) a b (16 * i + 2 * i_1))| ≤ #(range 8) • 2 ^ 54
  rw [sum_range_sub fun k => Dot _ a b (16 * i + 2 * k)] at s t
  --> s : Dot (mem f c) a b (16 * i + 2 * 8) - Dot (mem f c) a b (16 * i + 2 * 0) = …
  --> t : |Dot (mem f c) a b (16 * i + 2 * 8) - Dot (mem f c) a b (16 * i + 2 * 0)| ≤ #(range 8) • 2 ^ 54
  refine ⟨t, ?_⟩
  --> ⊢ 4611686018427387904 ∣ ↑(∑ k ∈ range 8, kf (F (8 * (lb a + i) + k) + mem f c (la b + 9 * i + k))) - (corr (mem f c) a b (i + 1) - corr (mem f c) a b i)
  clear W t y hi v
  have e := (mem_eq f c _).trans ((if_neg (x.trans_le one_le_two).not_gt).trans ((if_neg (by omega)).trans (if_pos x)))
  --> e : mem f c (la b + 9 * i + 8) = ninth (rd (mem f c) (la b + 9 * i + 8)) (la b + 9 * i + 8) (max (la b + 9 * i + 8) 9 - 1)
  rw [max_eq_left (by omega), ninth, if_pos (by omega), rd, if_pos (by omega), show _ + 8 - 1 - 8 = la b + 9 * i - 1 from Nat.add_sub_add_right _ 8 1,
    eight_eq (g := fun k => kf (576460752336977920 + mem f c (la b + 9 * i + k))) fun k l => by rw [rd, if_pos (by omega)]; congr 3; omega] at e
  --> e : mem f c (la b + 9 * i + 8) = 4611686018427387904 + ((∑ k ∈ range 8, kf (576460752336977920 + mem f c (la b + 9 * i + k))) % 4611686018427387904 + mem f c (la b + 9 * i - 1) % 4611686018427387904) % 4611686018427387904
  have g := (cums_eq (lb a + i + 1)).trans (if_neg (Nat.succ_ne_zero _))
  --> g : cums (lb a + i + 1) = (cums (lb a + i + 1 - 1) + ph8 (lb a + i + 1 - 1) + 3882102878793367552) % 4611686018427387904
  rw [Nat.add_sub_cancel, ph8_eq, add_assoc (lb a)] at g
  --> g : cums (lb a + (i + 1)) = (cums (lb a + i) + ∑ j ∈ range 8, ph (F (8 * (lb a + i) + j)) + 3882102878793367552) % 4611686018427387904
  simp only [sum_sub_distrib, sum_add_distrib, ← Nat.cast_sum, sum_const, card_range, nsmul_eq_mul, Nat.reduceMul, add_zero] at s
  --> s : Dot (mem f c) a b (16 * i + 16) - Dot (mem f c) a b (16 * i) = ↑(∑ x ∈ range 8, kf (F (8 * (lb a + i) + x) + mem f c (la b + 9 * i + x))) + ↑8 * (81 * 2 ^ 50) - ↑(∑ x ∈ range 8, ph (F (8 * (lb a + i) + x))) - ↑(∑ x ∈ range 8, kf (576460752336977920 + mem f c (la b + 9 * i + x)))
  rw [corr, corr, cum_eq, cum_eq, Nat.mul_succ 16, show la b + 9 * (i + 1) - 1 = la b + 9 * i + 8 from rfl]
  --> ⊢ 4611686018427387904 ∣ … - (↑(cums (lb a + (i + 1))) + ↑(mem f c (la b + 9 * i + 8)) + Dot (mem f c) a b (16 * i + 16) - (↑(cums (lb a + i)) + ↑(mem f c (la b + 9 * i - 1)) + Dot (mem f c) a b (16 * i)))
  omega

theorem wino_eq (h : Fine f c) {p a b I E w} (P : Pair f a b) (hi : I < E ∧ E - I ≤ 16) (he : ls a + E ≤ min (ln a) (ln b)) (z : w ≠ 0)
    (k : w = wino (rd (mem f c) p) p ((lb a + ls a) % 4294967296 + ·) ((la b + 9 * ls a - 1) % 4294967296 + 9 * ·) I E) :
    w = Dot (mem f c) a b (16 * (ls a + E)) - Dot (mem f c) a b (16 * (ls a + I)) + 2 ^ 61 := by
  have S (i) : (lb a + ls a) % 4294967296 + i = lb a + (ls a + i) ∧ (la b + 9 * ls a - 1) % 4294967296 + 9 * i = la b + 9 * (ls a + i) - 1 := by
    clear k z
    have := (P.2 0 (by omega)).1; have := la_eq b; have := lb_eq a; have := ln_eq a; /-> this✝² : 256 ≤ la b;  this✝¹ : la b = b / 4096 % 536870912;  this✝ : lb a = a / 32768 % 33554432;  this : ln a = a / 2199023255552 % 32768 -/ omega
  simp only [wino, S] at k
  rw [← Nat.add_sub_add_left (ls a) E] at k hi
  --> hi : I < E ∧ ls a + E - (ls a + I) ≤ 16
  replace hi := And.intro (Nat.le_add_right (ls a) I) (hi.imp_left (Nat.add_lt_add_left · (ls a)))
  --> hi : ls a ≤ ls a + I ∧ ls a + I < ls a + E ∧ ls a + E - (ls a + I) ≤ 16
  clear S
  generalize ls a + I = i, ls a + E = e at *
  --> i e : ℕ;  he : e ≤ min (ln a) (ln b);  hi : ls a ≤ i ∧ i < e ∧ e - i ≤ 16
  --> ⊢ ↑w = Dot (mem f c) a b (16 * e) - Dot (mem f c) a b (16 * i) + 2 ^ 61
  obtain ⟨u, P⟩ := P
  --> u : 16 < lb a;  P : ∀ i < min (ln a) (ln b), Block f (la b) i
  have v := (P i (hi.2.1.trans_le he)).1
  --> v : 256 ≤ la b
  have B (j) (l : j ∈ range (e - i)) := have l := mem_range.1 l
    (show e - (j + 1) + 1 = e - j by omega) ▸ block_eq h (a := a) (P (e - (j + 1)) (by omega)) (by omega)
  --> B : ∀ j ∈ range (e - i), |Dot (mem f c) a b (16 * (e - j)) - Dot (mem f c) a b (16 * (e - (j + 1)))| ≤ 2 ^ 57 ∧ 4611686018427387904 ∣ ↑(∑ k ∈ range 8, kf (F (8 * (lb a + (e - (j + 1))) + k) + mem f c (la b + 9 * (e - (j + 1)) + k))) - (corr (mem f c) a b (e - j) - corr (mem f c) a b (e - (j + 1)))
  have s := dvd_sum fun j l => (B j l).2
  --> s : 4611686018427387904 ∣ ∑ i ∈ range (e - i), (↑(∑ k ∈ range 8, kf (F (8 * (lb a + (e - (i + 1))) + k) + mem f c (la b + 9 * (e - (i + 1)) + k))) - (corr (mem f c) a b (e - i) - corr (mem f c) a b (e - (i + 1))))
  have t := (abs_sum_le_sum_abs ..).trans (sum_le_card_nsmul _ _ _ fun k l => (B k l).1)
  --> t : |∑ i ∈ range (e - i), (Dot (mem f c) a b (16 * (e - i)) - Dot (mem f c) a b (16 * (e - (i + 1))))| ≤ #(range (e - i)) • 2 ^ 57
  rw [sum_sub_distrib, sum_range_sub' fun j => corr _ a b (e - j), ← Nat.cast_sum, corr, corr] at s
  --> s : 4611686018427387904 ∣ ↑(∑ x ∈ range (e - i), ∑ k ∈ range 8, kf (F (8 * (lb a + (e - (x + 1))) + k) + mem f c (la b + 9 * (e - (x + 1)) + k))) - (↑(cum (lb a + (e - 0))) + ↑(mem f c (la b + 9 * (e - 0) - 1)) + Dot (mem f c) a b (16 * (e - 0)) - (↑(cum (lb a + (e - (e - i)))) + ↑(mem f c (la b + 9 * (e - (e - i)) - 1)) + Dot (mem f c) a b (16 * (e - (e - i)))))
  rw [sum_range_sub' fun j => Dot _ a b (16 * (e - j)), abs_le, card_range, nsmul_eq_mul] at t
  --> t : -(↑(e - i) * 2 ^ 57) ≤ Dot (mem f c) a b (16 * (e - 0)) - Dot (mem f c) a b (16 * (e - (e - i))) ∧ Dot (mem f c) a b (16 * (e - 0)) - Dot (mem f c) a b (16 * (e - (e - i))) ≤ ↑(e - i) * 2 ^ 57
  rw [Nat.sub_sub_self hi.2.1.le, Nat.sub_zero] at s t
  --> s : 4611686018427387904 ∣ … - (↑(cum (lb a + e)) + ↑(mem f c (la b + 9 * e - 1)) + Dot (mem f c) a b (16 * e) - (↑(cum (lb a + i)) + ↑(mem f c (la b + 9 * i - 1)) + Dot (mem f c) a b (16 * i)))
  --> t : -(↑(e - i) * 2 ^ 57) ≤ Dot (mem f c) a b (16 * e) - Dot (mem f c) a b (16 * i) ∧ Dot (mem f c) a b (16 * e) - Dot (mem f c) a b (16 * i) ≤ ↑(e - i) * 2 ^ 57
  clear B P he
  rw [Nat.sub_add_cancel (le_add_right (Nat.one_le_of_lt v)), max_eq_left (le_add_right v)] at k
  replace k := of_ite k z
  obtain ⟨l, k⟩ := k
  --> l : la b + 9 * e - 1 < p ∧ la b + 9 * i - 1 < p
  have T (w) := tree_eq w _ 4 0 (Nat.sub_pos_of_lt hi.2.1)
  --> T : ∀ (w : ℕ → ℕ), ∑ i ∈ range 0, w i + tree w (e - i) 4 0 = ∑ i ∈ range (min (e - i) (0 + 2 ^ 4)), w i
  simp only [sum_range_zero, zero_add, Nat.reducePow, min_eq_left hi.2.2] at T
  --> T : ∀ (w : ℕ → ℕ), tree w (e - i) 4 0 = ∑ i ∈ range (e - i), w i
  rw [rise_eq, mul_zero, T, rd.eq_1 _ _ (_ + 9 * i - 1), rd.eq_1 _ _ (_ + 9 * e - 1), if_pos l.1, if_pos l.2, sum_congr rfl fun j hj => eight_eq
    (g := fun k => kf (F (8 * (lb a + (e - (j + 1))) + k) + mem f c (la b + 9 * (e - (j + 1)) + k))) fun _ hk => ?_] at k
  · clear T u v l; omega
  --> j : ℕ;  hj : j ∈ range (e - i);  hk : x✝ < 8
  --> ⊢ kf (fast F (max (8 * (lb a + e)) 129 - 1 - (8 * j + (7 - x✝))) + rd (mem f c) p (la b + 9 * e - 1 - (9 * j + (7 - x✝) + 1))) = kf (F (8 * (lb a + (e - (j + 1))) + x✝) + mem f c (la b + 9 * (e - (j + 1)) + x✝))
  · rw [mem_range] at hj
    --> hj : j < e - i
    --> ⊢ (fun k => kf (fast F (max (8 * (lb a + e)) 129 - 1 - (8 * j + k)) + rd (mem f c) p (la b + 9 * e - 1 - (9 * j + k + 1)))) (7 - x✝) = …
    clear * - hj hk u v l
    beta_reduce; rw [fast_eq, max_eq_left (by omega), rd, if_pos (by omega)]; /-> ⊢ kf (F (8 * (lb a + e) - 1 - (8 * j + (7 - x✝))) + mem f c (la b + 9 * e - 1 - (9 * j + (7 - x✝) + 1))) = … -/ congr 3 <;> omega

theorem dot_eq (h : Fine f c) {p a b} (P : Pair f a b) (z : mg (dot (rd (mem f c) p) p a b) < H₀) :
    sv (dot (rd (mem f c) p) p a b) = Dot (mem f c) a b (16 * min (ln a) (ln b)) := by
  have W := @wino_eq _ _ f c h p a b
  --> W : ∀ {I E w : ℕ}, Pair f a b → I < E ∧ E - I ≤ 16 → ls a + E ≤ min (ln a) (ln b) → w ≠ 0 → w = wino (rd (mem f c) p) p (fun x => (lb a + ls a) % 4294967296 + x) (fun x => (la b + 9 * ls a - 1) % 4294967296 + 9 * x) I E → ↑w = Dot (mem f c) a b (16 * (ls a + E)) - Dot (mem f c) a b (16 * (ls a + I)) + 2 ^ 61
  have n := nc_eq a b
  --> n : nc a b = (min (ln a) (ln b) + 15 - ls a) / 16
  have u : min (ln a) (ln b) < 32768 := min_lt_of_left_lt (ln_eq a ▸ Nat.mod_lt _ (by simp))
  generalize hM : min (ln a) (ln b) = M at *
  --> M : ℕ;  hM : min (ln a) (ln b) = M
  --> W : ∀ {I E w : ℕ}, Pair f a b → I < E ∧ E - I ≤ 16 → ls a + E ≤ M → …
  --> n : nc a b = (M + 15 - ls a) / 16;  u : M < 32768
  --> ⊢ sv (dot (rd (mem f c) p) p a b) = ↑(Dot (mem f c) a b (16 * M))
  let G (j) : ℝ := Dot (mem f c) a b (16 * min (ls a + j * 16) M)
  have C {j less} (hj : j < nc a b) (l : chunk (rd (mem f c) p) p a b j less < BAD) : G (j + 1) - G j = chunk (rd (mem f c) p) p a b j less - (2 ^ 61 - less) := by
    obtain ⟨x, y⟩ := of_ite ((chunk.eq_1 ..).trans (excess_eq ..)) l.ne
    --> x : less < wino (rd (mem f c) p) p (fun x => (lb a + ls a) % 4294967296 + x) (fun x => (la b + 9 * ls a - 1) % 4294967296 + 9 * x) (j % 8192 * 16) (min (j % 8192 * 16 + 16) ((min (ln a) (ln b) - ls a) % 4294967296))
    --> y : wino (rd (mem f c) p) p (fun x => (lb a + ls a) % 4294967296 + x) (fun x => (la b + 9 * ls a - 1) % 4294967296 + 9 * x) (j % 8192 * 16) (min (j % 8192 * 16 + 16) ((min (ln a) (ln b) - ls a) % 4294967296)) - less = chunk (rd (mem f c) p) p a b j less
    rw [hM] at x y
    --> x : less < wino (rd (mem f c) p) p … … (j % 8192 * 16) (min (j % 8192 * 16 + 16) ((M - ls a) % 4294967296))
    --> y : wino (rd (mem f c) p) p … … (j % 8192 * 16) (min (j % 8192 * 16 + 16) ((M - ls a) % 4294967296)) - less = chunk (rd (mem f c) p) p a b j less
    have e : j % 8192 = j ∧ ls a + j * 16 < M ∧ ls a + min (j * 16 + 16) ((M - ls a) % 4294967296) = min (ls a + (j + 1) * 16) M := by clear * - hj n u; omega
    rw [← y, Nat.cast_sub x.le, ← Int.cast_natCast (wino ..), (W P (by clear * - e; omega) (by clear * - e; omega) x.ne_bot rfl :), e.1, e.2.2]
    --> ⊢ G (j + 1) - G j = ↑(Dot (mem f c) a b (16 * min (ls a + (j + 1) * 16) M) - Dot (mem f c) a b (16 * (ls a + j * 16)) + 2 ^ 61) - ↑less - (2 ^ 61 - ↑less)
    simp only [G, min_eq_left e.2.1.le]; push_cast; /-> ⊢ ↑(Dot (mem f c) a b (16 * min (ls a + (j + 1) * 16) M)) - ↑(Dot (mem f c) a b (16 * (ls a + j * 16))) = ↑(Dot (mem f c) a b (16 * min (ls a + (j + 1) * 16) M)) - ↑(Dot (mem f c) a b (16 * (ls a + j * 16))) + 2305843009213693952 - ↑less - (2 ^ 61 - ↑less) -/ ring
  have s : ∑ j ∈ range (nc a b), (G (j + 1) - G j) = Dot (mem f c) a b (16 * M) := by
    rw [sum_range_sub, show G 0 = 0 from Int.cast_eq_zero.2 (sum_eq_zero fun s l => ?_), sub_zero]
    --> ⊢ G (nc a b) = ↑(Dot (mem f c) a b (16 * M))
    · unfold G; /-> ⊢ ↑(Dot (mem f c) a b (16 * min (ls a + nc a b * 16) M)) = ↑(Dot (mem f c) a b (16 * M)) -/ rw [min_eq_right (by omega)]
    --> s : ℕ;  l : s ∈ range (16 * min (ls a + 0 * 16) M)  ⊢ (↑(lane a s) - 33554432) * YL (mem f c) b s = 0
    · rw [mem_range] at l
      --> l : s < 16 * min (ls a + 0 * 16) M
      rw [lane_ite, if_pos (by omega)]; /-> ⊢ (↑33554432 - 33554432) * YL (mem f c) b s = 0 -/ exact zero_mul _
  replace z := (mg_sv z).1
  --> z : dot (rd (mem f c) p) p a b ≠ 0 ∧ dot (rd (mem f c) p) p a b < 9223372036854775808
  rw [← s]
  --> ⊢ sv (dot (rd (mem f c) p) p a b) = ∑ j ∈ range (nc a b), (G (j + 1) - G j)
  unfold dot at z ⊢
  --> ⊢ sv (center (∑ c_1 ∈ range (nc a b), chunk (rd (mem f c) p) p a b c_1 (if nc a b ≤ 4 then 0 else 2 ^ 61 - 9223372036854775808 / nc a b)) (nc a b * (2 ^ 61 - if nc a b ≤ 4 then 0 else 2 ^ 61 - 9223372036854775808 / nc a b))) = …
  rw [(center_sv z.1).2, sum_congr rfl fun j l => C (mem_range.1 l) (lt_of_sum (center_sv z.1).1 l :), sum_sub_distrib, Nat.cast_mul, Nat.cast_sub (by split <;> simp)]
  --> ⊢ ↑… - ↑(nc a b) * (↑(2 ^ 61) - ↑(if nc a b ≤ 4 then 0 else …)) = ∑ x ∈ range (nc a b), ↑(chunk (rd (mem f c) p) p a b x (if nc a b ≤ 4 then 0 else 2 ^ 61 - 9223372036854775808 / nc a b)) - ∑ x ∈ range (nc a b), (2 ^ 61 - ↑(if nc a b ≤ 4 then 0 else 2 ^ 61 - 9223372036854775808 / nc a b))
  norm_num [-sum_sub_distrib]

theorem get_eq {m p y z} (h : 0 < cnt z) (l0 : ex y ≠ 0) (l : lh y = 0 ∨ ex y ≤ lh y) (a : 0 < get (rd m p) y z) (b : get (rd m p) y z < 2 ^ 29) :
    letI T (k) := ∑ j ∈ range (cnt z), bits (m (ad (cell z j))) (ex (cell z j)) k
    (get (rd m p) y z - 2 ^ 28) * 2 ^ ex y = T (lh y) - T (ex y) := by
  have e : get (rd m p) y z = 2 ^ 28 + ∑ j ∈ range (cnt z), cut (rd m p (ad (cell z j))) (ex (cell z j)) (ex y) (lh y) OFF - OFF * cnt z := by
    rw [get, ite_eq_right_iff.2 fun e => by rw [e]; rfl, ← sum_range_succ' fun j => cut (rd m p (ad (cell z j))) (ex (cell z j)) _ _ _, Nat.sub_add_cancel h]
  rw [e] at a b ⊢
  --> a : 0 < 2 ^ 28 + ∑ j ∈ range (cnt z), cut (rd m p (ad (cell z j))) (ex (cell z j)) (ex y) (lh y) 288230376151711744 - 288230376151711744 * cnt z
  --> b : 2 ^ 28 + ∑ j ∈ range (cnt z), cut (rd m p (ad (cell z j))) (ex (cell z j)) (ex y) (lh y) 288230376151711744 - 288230376151711744 * cnt z < 2 ^ 29
  --> ⊢ (↑(2 ^ 28 + ∑ j ∈ range (cnt z), cut (rd m p (ad (cell z j))) (ex (cell z j)) (ex y) (lh y) 288230376151711744 - 288230376151711744 * cnt z) - 2 ^ 28) * 2 ^ ex y = …
  have k {s} (h : 2 ^ 28 + s - OFF * cnt z < 2 ^ 29) : s < BAD := by clear * - h; rw [cnt_eq] at h; /-> h : 2 ^ 28 + s - 288230376151711744 * (z / 16777216 % 4) < 2 ^ 29 -/ omega
  have R (t) := sum_congr rfl fun j hj => congrArg (bits · (ex (cell z j)) t) (rd_eq (mg_sv (of_ite (cut_eq ..) (lt_of_sum (k b) hj).ne).1.2).1.1)
  --> R : ∀ (t : ℕ), ∑ j ∈ range (cnt z), bits (rd m p (ad (cell z j))) (ex (cell z j)) t = ∑ j ∈ range (cnt z), bits (m (ad (cell z j))) (ex (cell z j)) t
  beta_reduce
  --> ⊢ … = ∑ j ∈ range (cnt z), bits (m (ad (cell z j))) (ex (cell z j)) (lh y) - ∑ j ∈ range (cnt z), bits (m (ad (cell z j))) (ex (cell z j)) (ex y)
  rw [← R, ← R, ← cuts_bits l0 l (k b), Nat.cast_sub (Nat.lt_of_sub_pos a).le]; push_cast; /-> ⊢ (268435456 + ∑ x ∈ range (cnt z), ↑(cut (rd m p (ad (cell z x))) (ex (cell z x)) (ex y) (lh y) 288230376151711744) - 288230376151711744 * ↑(cnt z) - 2 ^ 28) * 2 ^ ex y = (∑ x ∈ range (cnt z), ↑(cut (rd m p (ad (cell z x))) (ex (cell z x)) (ex y) (lh y) 288230376151711744) - 288230376151711744 * ↑(cnt z)) * 2 ^ ex y -/ ring

theorem gather_eq (h : Fine f c) {g R n t l r y s} (k : block f g R n t l r y (s / 16) = 1) (hs : s < n) :
    X (mem f c) (loc t ((l * n + unslot g s) * R + r)) * 2 ^ ec g (s / 16) =
    ∑ b ∈ range (nl y), if s / 16 < ln (limb y b) then YL (mem f c) (limb y b) s * two (ex (limb y b)) else 0 := by
  obtain ⟨e0, e1, A, k⟩ := block_ok k
  --> e0 : edge g y (s / 16) 0 = 0;  e1 : edge g y (s / 16) (nl y) ≠ 0
  --> A : ∀ k < min (n - 16 * (s / 16)) 16, above (if k < zz / 3 ∨ k < zz / 5 ∨ k < zz / 7 ∨ k < zz / 9 ∨ k < zz / 11 ∨ k < zz / 13 ∨ k < zz / 15 ∨ 0 = 0 then loc t ((l * n + unslot g (16 * (s / 16) + k)) * R + r) else 0) (edge g y (s / 16) (nl y)) = 1
  simp only [or_true, if_true] at A k
  --> A : ∀ k < min (n - 16 * (s / 16)) 16, above (loc t …) (edge g y (s / 16) (nl y)) = 1
  have src {j} (e : j = s % 16) : 16 * (s / 16) + min j (min (n - 16 * (s / 16)) 16 - 1) = s := by omega
  replace A := above_ok (A (s % 16) (by omega))
  rw [Nat.div_add_mod] at A
  --> A : if cnt (loc t ((l * n + unslot g s) * R + r)) = 1 then edge g y (s / 16) (nl y) ≤ ex (cell (loc t ((l * n + unslot g s) * R + r)) 0) else 0 < cnt (loc t ((l * n + unslot g s) * R + r)) ∧ ∀ j < cnt (loc t ((l * n + unslot g s) * R + r)), edge g y (s / 16) (nl y) ≤ ex (cell (loc t ((l * n + unslot g s) * R + r)) j)
  generalize hx : loc t _ = x at A ⊢
  --> x : ℕ;  hx : loc t ((l * n + unslot g s) * R + r) = x
  --> A : if cnt x = 1 then edge g y (s / 16) (nl y) ≤ ex (cell x 0) else 0 < cnt x ∧ ∀ j < cnt x, edge g y (s / 16) (nl y) ≤ ex (cell x j)
  --> ⊢ X (mem f c) x * 2 ^ ec g (s / 16) = …
  replace A : 0 < cnt x ∧ ∀ j < cnt x, edge g y (s / 16) (nl y) ≤ ex (cell x j) := by split_ifs at A with z; /-> z : cnt x = 1;  A : edge g y (s / 16) (nl y) ≤ ex (cell x 0) -/ exacts [by simpa [z], A]
  let T (b) := (∑ j ∈ range (cnt x), bits (mem f c (ad (cell x j))) (ex (cell x j)) (edge g y (s / 16) b)) * two 0 * 2 ^ ec g (s / 16)
  refine Eq.trans ?_ ((sum_range_sub' T _).symm.trans (sum_congr rfl fun b hb => ?_)) <;> unfold T
  --> ⊢ X (mem f c) x * 2 ^ ec g (s / 16) = (∑ j ∈ range (cnt x), bits (mem f c (ad (cell x j))) (ex (cell x j)) (edge g y (s / 16) 0)) * two 0 * 2 ^ ec g (s / 16) - (∑ j ∈ range (cnt x), bits (mem f c (ad (cell x j))) (ex (cell x j)) (edge g y (s / 16) (nl y))) * two 0 * 2 ^ ec g (s / 16)
  · rw [sum_eq_zero fun j l => bits_low e1 (A.2 j (mem_range.1 l))]
    --> ⊢ X (mem f c) x * 2 ^ ec g (s / 16) = … - 0 * two 0 * 2 ^ ec g (s / 16)
    rw [e0, zero_mul, zero_mul, sub_zero, sum_mul]
    --> ⊢ X (mem f c) x * 2 ^ ec g (s / 16) = (∑ i ∈ range (cnt x), bits (mem f c (ad (cell x i))) (ex (cell x i)) 0 * two 0) * 2 ^ ec g (s / 16)
    exact congrArg (· * _) (sum_congr rfl fun _ _ => by rw [bits_zero, two_base]; /-> x✝ : x✝¹ ∈ range (cnt x)  ⊢ sv (mem f c (ad (cell x x✝¹))) * (two 0 * 2 ^ ex (cell x x✝¹)) = sv (mem f c (ad (cell x x✝¹))) * 2 ^ ex (cell x x✝¹) * two 0 -/ ring)

  --> b : ℕ;  hb : b ∈ range (nl y)
  --> ⊢ (∑ j ∈ range (cnt x), bits (mem f c (ad (cell x j))) (ex (cell x j)) (edge g y (s / 16) b)) * two 0 * 2 ^ ec g (s / 16) - (∑ j ∈ range (cnt x), bits (mem f c (ad (cell x j))) (ex (cell x j)) (edge g y (s / 16) (b + 1))) * two 0 * 2 ^ ec g (s / 16) = …
  replace k := flag (k b (mem_range.1 hb))
  split_ifs at k ⊢
  swap; /-> h✝ : ¬s / 16 < ln (limb y b);  k : edge g y (s / 16) (b + 1) = edge g y (s / 16) b  ⊢ (∑ j ∈ range (cnt x), bits (mem f c (ad (cell x j))) (ex (cell x j)) (edge g y (s / 16) b)) * two 0 * 2 ^ ec g (s / 16) - (∑ j ∈ range (cnt x), bits (mem f c (ad (cell x j))) (ex (cell x j)) (edge g y (s / 16) (b + 1))) * two 0 * 2 ^ ec g (s / 16) = 0 -/ · rw [k, sub_self]
  --> h✝ : s / 16 < ln (limb y b)
  --> ⊢ (∑ j ∈ range (cnt x), bits (mem f c (ad (cell x j))) (ex (cell x j)) (edge g y (s / 16) b)) * two 0 * 2 ^ ec g (s / 16) - (∑ j ∈ range (cnt x), bits (mem f c (ad (cell x j))) (ex (cell x j)) (edge g y (s / 16) (b + 1))) * two 0 * 2 ^ ec g (s / 16) = ↑(YL (mem f c) (limb y b) s) * two (ex (limb y b))
  obtain ⟨e, l0, l1, -, u, -, k⟩ := k
  --> e : ex (limb y b) = edge g y (s / 16) (b + 1) + ec g (s / 16);  l0 : edge g y (s / 16) (b + 1) ≠ 0
  --> l1 : edge g y (s / 16) b = 0 ∨ edge g y (s / 16) (b + 1) ≤ edge g y (s / 16) b
  --> u : la (limb y b) + 9 * (s / 16) + 8 < size f
  --> k : ∀ k < 8, gather (ins f (la (limb y b) + 9 * (s / 16) + k)) (n - (16 * (s / 16) + 2 * k)) (loc t ((l * n + unslot g (16 * (s / 16) + min (2 * k) (min (n - 16 * (s / 16)) 16 - 1))) * R + r)) (loc t ((l * n + unslot g (16 * (s / 16) + min (2 * k + 1) (min (n - 16 * (s / 16)) 16 - 1))) * R + r)) (edge g y (s / 16) (b + 1)) (edge g y (s / 16) b) = 1
  have j : s % 16 / 2 < 8 := by clear * -; omega
  obtain ⟨v, k⟩ := gather_ok (k _ j)
  --> v : kind (ins f (la (limb y b) + 9 * (s / 16) + s % 16 / 2)) = 2
  obtain ⟨z, fo, fx, lo, hi⟩ := k.resolve_left (by clear * - hs; /-> ⊢ ¬n - (16 * (s / 16) + 2 * (s % 16 / 2)) = 0 -/ omega)
  --> z : fj (ins f (la (limb y b) + 9 * (s / 16) + s % 16 / 2)) = 0
  --> fo : Env.fo (ins f (la (limb y b) + 9 * (s / 16) + s % 16 / 2)) = loc t ((l * n + unslot g (16 * (s / 16) + min (2 * (s % 16 / 2)) (min (n - 16 * (s / 16)) 16 - 1))) * R + r)
  --> fx : Env.fx (ins f (la (limb y b) + 9 * (s / 16) + s % 16 / 2)) = loc t ((l * n + unslot g (16 * (s / 16) + min (2 * (s % 16 / 2) + 1) (min (n - 16 * (s / 16)) 16 - 1))) * R + r)
  --> lo : ex (fy (ins f (la (limb y b) + 9 * (s / 16) + s % 16 / 2))) = edge g y (s / 16) (b + 1)
  --> hi : lh (fy (ins f (la (limb y b) + 9 * (s / 16) + s % 16 / 2))) = edge g y (s / 16) b
  obtain ⟨⟨a1, b1⟩, a0, b0, w⟩ := pack_eq h ((Nat.add_lt_add_left j _).trans u) v
  --> a1 : mem f c (la (limb y b) + 9 * (s / 16) + s % 16 / 2) / 2 ^ 34 < 2 ^ 29
  --> b1 : mem f c (la (limb y b) + 9 * (s / 16) + s % 16 / 2) % 2 ^ 34 < 2 ^ 29
  --> a0 : 0 < mem f c (la (limb y b) + 9 * (s / 16) + s % 16 / 2) / 2 ^ 34
  --> b0 : 0 < mem f c (la (limb y b) + 9 * (s / 16) + s % 16 / 2) % 2 ^ 34
  simp only [YL, w z] at a0 a1 b0 b1 ⊢
  --> a0 : 0 < get (rd (mem f c) …) (fy (ins f (la (limb y b) + 9 * (s / 16) + s % 16 / 2))) (Env.fo (ins f (la (limb y b) + 9 * (s / 16) + s % 16 / 2)))
  --> a1 : get (rd (mem f c) …) (fy (ins f (la (limb y b) + 9 * (s / 16) + s % 16 / 2))) (Env.fo (ins f (la (limb y b) + 9 * (s / 16) + s % 16 / 2))) < 2 ^ 29
  --> b0 : 0 < get (rd (mem f c) …) (fy (ins f (la (limb y b) + 9 * (s / 16) + s % 16 / 2))) (Env.fx (ins f (la (limb y b) + 9 * (s / 16) + s % 16 / 2)))
  --> b1 : get (rd (mem f c) …) (fy (ins f (la (limb y b) + 9 * (s / 16) + s % 16 / 2))) (Env.fx (ins f (la (limb y b) + 9 * (s / 16) + s % 16 / 2))) < 2 ^ 29
  --> ⊢ (long)
  rw [← sub_mul, ← sub_mul, e, two_add, two_base (edge ..)]
  simp only [← lo, ← hi] at l0 l1 ⊢
  --> l0 : ex (fy (ins f (la (limb y b) + 9 * (s / 16) + s % 16 / 2))) ≠ 0
  --> l1 : lh (fy (ins f (la (limb y b) + 9 * (s / 16) + s % 16 / 2))) = 0 ∨ ex (fy (ins f (la (limb y b) + 9 * (s / 16) + s % 16 / 2))) ≤ lh (fy (ins f (la (limb y b) + 9 * (s / 16) + s % 16 / 2)))
  --> ⊢ (long)
  split_ifs with e
  --> e : s % 2 = 0  ⊢ (long)
  · rw [fo, src (by clear * - e; omega), hx] at a0 a1 ⊢
    --> a0 : 0 < get … … x;  a1 : get … … x < 2 ^ 29  ⊢ (long)
    rw [← get_eq A.1 l0 l1 a0 a1]; push_cast; ring
  --> e : ¬s % 2 = 0  ⊢ (long)
  · rw [fx, src (by clear * - e; omega), hx] at b0 b1 ⊢
    --> b0 : 0 < get … … x;  b1 : get … … x < 2 ^ 29  ⊢ (long)
    rw [← get_eq A.1 l0 l1 b0 b1]; push_cast; ring

theorem entry_eq {v q x s e} (h : entry v q x s e = 1) (hv : v < nbig) :
    tv v q = (∑ a ∈ range (nl x), (lane (slab x a) s - 33554432 : ℝ) * two (ex (slab x a))) * 2 ^ e := by
  simp only [tv_big q hv, sum_mul, mul_assoc, ← two_add]
  --> ⊢ Env.val v q = ∑ x_1 ∈ range (nl x), (↑(lane (slab x x_1) s) - 33554432) * two (ex (slab x x_1) + e)
  replace h := entry_ok h
  --> h : if big v q % 2 = 0 then ∑ a ∈ range (nl x), exact (lane (slab x a) s) (ex (slab x a) + e) (big v q / 2 % 512 + 256) + 9007199254740992 = nl x * 288230376151711744 + big v q / 1024 % 18014398509481984 else ∑ a ∈ range (nl x), (↑(lane (slab x a) s) - 33554432) * two (ex (slab x a) + e) = Env.val v q
  split_ifs at h with c
  swap; /-> c : ¬big v q % 2 = 0;  h : ∑ a ∈ range (nl x), (↑(lane (slab x a) s) - 33554432) * two (ex (slab x a) + e) = Env.val v q -/ exact h.symm
  --> c : big v q % 2 = 0
  --> h : ∑ a ∈ range (nl x), exact (lane (slab x a) s) (ex (slab x a) + e) (big v q / 2 % 512 + 256) + 9007199254740992 = nl x * 288230376151711744 + big v q / 1024 % 18014398509481984
  have := nl_eq x
  --> this : nl x = x / 1099511627776 % 16
  rw [val_eq, if_neg hv.not_ge, if_pos c, add_zero, fl_eq, sum_congr rfl fun a ha => exact_two
    (lt_of_sum (g := fun a => exact (lane (slab x a) s) (ex (slab x a) + e) (big v q / 2 % 512 + 256)) (by omega) ha), ← sum_mul]
  --> ⊢ (↑(big v q / 1024 % 18014398509481984) - 9007199254740992) * two (big v q / 2 % 512 + 256) = (∑ i ∈ range (nl x), (↑(exact (lane (slab x i) s) (ex (slab x i) + e) (big v q / 2 % 512 + 256)) - ↑288230376151711744)) * two (big v q / 2 % 512 + 256)
  replace h := congrArg (Nat.cast (R := ℝ)) h
  --> h : ↑(… + 9007199254740992) = ↑(nl x * 288230376151711744 + big v q / 1024 % 18014398509481984)
  push_cast at h
  --> h : ∑ x_1 ∈ range (nl x), ↑(exact (lane (slab x x_1) s) (ex (slab x x_1) + e) (big v q / 2 % 512 + 256)) + 9007199254740992 = ↑(nl x) * 288230376151711744 + ↑(big v q / 1024 % 18014398509481984)
  rw [sum_sub_distrib, sum_const, card_range, nsmul_eq_mul]
  --> ⊢ … = (∑ x_1 ∈ range (nl x), ↑(exact (lane (slab x x_1) s) (ex (slab x x_1) + e) (big v q / 2 % 512 + 256)) - ↑(nl x) * ↑288230376151711744) * two (big v q / 2 % 512 + 256)
  exact congrArg (· * _) (by push_cast; /-> ⊢ … - 9007199254740992 = … - ↑(nl x) * 288230376151711744 -/ linarith only [h])

def Dots (m : ℕ → ℕ) (x y : ℕ) : ℝ := ∑ a ∈ range (nl x), ∑ b ∈ range (nl y),
  Dot m (slab x a) (limb y b) (16 * min (ln (slab x a)) (ln (limb y b))) * ulp (ex (slab x a) + ex (limb y b))

theorem dense_eq {g R m n s l r y v o a b i} (k : ∀ i < (n + 15) / 16, block f g R n s l r y i = 1) (hg : drows (i / 64 % 8) g v o a b m n = 1) (hi : i < m) :
    (∀ a < nl (lrow g i), ∀ b < nl y, Pair f (slab (lrow g i) a) (limb y b)) ∧ ∀ c, Fine f c →
    Dots (mem f c) (lrow g i) y = ∑ j ∈ range n, tv v (o + pat a i + pat b j) * X (mem f c) (loc s ((l * n + j) * R + r)) := by
  obtain ⟨hv, hs, hg⟩ := drows_ok hg
  --> hv : v < nbig;  hs : ∀ s < n, unslot g s < n ∧ slot g (unslot g s) = s
  obtain ⟨he, hz⟩ := flag ((hg i hi).neg_resolve_left rfl)
  --> he : ∀ s < n, entry v (o + pat a i + if s < zz / 3 ∨ s < zz / 5 ∨ s < zz / 7 ∨ s < zz / 9 ∨ s < zz / 11 ∨ s < zz / 13 ∨ s < zz / 15 ∨ 0 = 0 then pat b (unslot g s) else 0) (lrow g i) s (ec g (s / 16)) = 1
  --> hz : ∀ k < nl (lrow g i), 16 < lb (slab (lrow g i) k) ∧ 16 * ln (slab (lrow g i) k) < n + 16 ∧ ∀ j < 16, lane (slab (lrow g i) k) (n + j) = 33554432
  simp only [or_true, if_true] at he
  --> he : ∀ s < n, entry v (o + pat a i + pat b (unslot g s)) (lrow g i) s (ec g (s / 16)) = 1
  generalize lrow g i = x at he hz
  --> x : ℕ;  he : ∀ s < n, entry v (o + pat a i + pat b (unslot g s)) x s (ec g (s / 16)) = 1
  --> hz : ∀ k < nl x, 16 < lb (slab x k) ∧ 16 * ln (slab x k) < n + 16 ∧ ∀ j < 16, lane (slab x k) (n + j) = 33554432
  --> ⊢ (∀ a < nl x, ∀ b < nl y, Pair f (slab x a) (limb y b)) ∧ ∀ (c : Mode), Fine f c → Dots (mem f c) x y = …
  clear * - k hv hs he hz
  refine ⟨fun a ha b hb => ⟨(hz a ha).1, fun i l => ?_⟩, fun c h => ?_⟩
  --> k : ∀ i < (n + 15) / 16, block f g R n s l✝ r y i = 1
  --> he : ∀ s < n, entry v (o + pat a✝ i✝ + pat b✝ (unslot g s)) x s (ec g (s / 16)) = 1;  ha : a < nl x
  --> hb : b < nl y;  l : i < min (ln (slab x a)) (ln (limb y b))  ⊢ Block f (la (limb y b)) i
  · have := flag ((block_ok (k i (by have := (hz a ha).2.1; omega))).2.2.2 b hb)
    rw [if_pos (lt_min_iff.1 l).2] at this
    exact this.2.2.2.imp_right (.imp_right (.imp_right fun h k l => (gather_ok (h k l)).1))
  --> c : Mode;  h : Fine f c
  have inj : Set.InjOn (unslot g) (range n) := Set.LeftInvOn.injOn (f₁' := slot g) fun j hj => (hs j (mem_range.1 hj)).2
  have im : image (unslot g) (range n) = range n :=
    eq_of_subset_of_card_le (image_subset_iff.2 fun j hj => mem_range.2 (hs j (mem_range.1 hj)).1) (card_image_of_injOn inj).ge
  rw [← im, sum_image inj]
  --> ⊢ Dots (mem f c) x y = ∑ x ∈ range n, tv v (o + pat a i + pat b (unslot g x)) * X (mem f c) (loc s ((l * n + unslot g x) * R + r))
  refine Eq.trans ?_ (sum_congr rfl fun j hj => by
    --> j : ℕ;  hj : j ∈ range n
    --> ⊢ tv v (o + pat a i + pat b (unslot g j)) * X (mem f c) (loc s ((l * n + unslot g j) * R + r)) = ?m.373 j
    rw [entry_eq (he j (mem_range.1 hj)) hv, mul_right_comm, mul_assoc, gather_eq h (k _ (by rw [mem_range] at hj; omega)) (mem_range.1 hj)]).symm
  --> ⊢ Dots (mem f c) x y = ∑ j ∈ range n, (∑ a ∈ range (nl x), (↑(lane (slab x a) j) - 33554432) * two (ex (slab x a))) * ∑ b ∈ range (nl y), if j / 16 < ln (limb y b) then ↑(YL (mem f c) (limb y b) j) * two (ex (limb y b)) else 0
  simp only [sum_mul_sum, sum_comm (s := range n)]
  --> ⊢ Dots (mem f c) x y = ∑ x_1 ∈ range (nl x), ∑ y_1 ∈ range (nl y), ∑ x_2 ∈ range n, (↑(lane (slab x x_1) x_2) - 33554432) * two (ex (slab x x_1)) * if x_2 / 16 < ln (limb y y_1) then ↑(YL (mem f c) (limb y y_1) x_2) * two (ex (limb y y_1)) else 0
  refine sum_congr rfl fun a ha => sum_congr rfl fun b _ => ?_
  --> he : ∀ s < n, entry v (o + pat a✝ i + pat b✝ (unslot g s)) x s (ec g (s / 16)) = 1
  --> ha : a ∈ range (nl x);  x✝ : b ∈ range (nl y)
  --> ⊢ ↑(Dot (mem f c) (slab x a) (limb y b) (16 * min (ln (slab x a)) (ln (limb y b)))) * ulp (ex (slab x a) + ex (limb y b)) = ∑ x_1 ∈ range n, (↑(lane (slab x a) x_1) - 33554432) * two (ex (slab x a)) * if x_1 / 16 < ln (limb y b) then ↑(YL (mem f c) (limb y b) x_1) * two (ex (limb y b)) else 0
  obtain ⟨-, hp, hz⟩ := hz a (mem_range.1 ha)
  --> hp : 16 * ln (slab x a) < n + 16;  hz : ∀ j < 16, lane (slab x a) (n + j) = 33554432
  generalize slab x a = a, limb y b = b at hz hp
  --> he : ∀ s < n, entry v (o + pat a✝¹ i + pat b✝¹ (unslot g s)) x s (ec g (s / 16)) = 1
  --> ha : a✝ ∈ range (nl x);  x✝ : b✝ ∈ range (nl y);  hz : ∀ j < 16, lane a (n + j) = 33554432
  --> hp : 16 * ln a < n + 16
  --> ⊢ ↑(Dot (mem f c) a b (16 * min (ln a) (ln b))) * ulp (ex a + ex b) = ∑ x ∈ range n, (↑(lane a x) - 33554432) * two (ex a) * if x / 16 < ln b then ↑(YL (mem f c) b x) * two (ex b) else 0
  clear * - hz hp
  rw [Dot, Int.cast_sum, sum_mul]
  --> ⊢ ∑ i ∈ range (16 * min (ln a) (ln b)), ↑((↑(lane a i) - 33554432) * YL (mem f c) b i) * ulp (ex a + ex b) = …
  apply sum_congr_of_eq_on_inter <;> simp only [mem_range, not_lt] <;> intro s p q
  --> p : s < 16 * min (ln a) (ln b);  q : n ≤ s
  --> ⊢ ↑((↑(lane a s) - 33554432) * YL (mem f c) b s) * ulp (ex a + ex b) = 0
  · obtain ⟨j, rfl⟩ := Nat.exists_eq_add_of_le q
    --> j : ℕ;  p : n + j < 16 * min (ln a) (ln b);  q : n ≤ n + j
    --> ⊢ ↑((↑(lane a (n + j)) - 33554432) * YL (mem f c) b (n + j)) * ulp (ex a + ex b) = 0
    simp [hz j (by omega)]
  --> p : s < n;  q : 16 * min (ln a) (ln b) ≤ s
  --> ⊢ ((↑(lane a s) - 33554432) * two (ex a) * if s / 16 < ln b then ↑(YL (mem f c) b s) * two (ex b) else 0) = 0
  · split_ifs; /-> h✝ : s / 16 < ln b  ⊢ (↑(lane a s) - 33554432) * two (ex a) * (↑(YL (mem f c) b s) * two (ex b)) = 0 -/ exacts [by rw [lane_ite, if_pos (by omega)]; simp, mul_zero _]
  --> p : s < 16 * min (ln a) (ln b);  q : s < n
  --> ⊢ ↑((↑(lane a s) - 33554432) * YL (mem f c) b s) * ulp (ex a + ex b) = (↑(lane a s) - 33554432) * two (ex a) * if s / 16 < ln b then ↑(YL (mem f c) b s) * two (ex b) else 0
  · rw [if_pos (by omega), ulp_two]; push_cast; /-> ⊢ (↑(lane a s) - 33554432) * ↑(YL (mem f c) b s) * (two (ex a) * two (ex b)) = … * (↑(YL (mem f c) b s) * two (ex b)) -/ ring

end
end Eng.VM
end

section -- Eng.Cross
/-! The inner products at the end of a job are exact. -/
namespace Eng.VM
open Finset Env Eqs
noncomputable section

theorem xhalf_eq (w a b) : xhalf w (a + 64) (b + 64) = ∑ k ∈ range 64, w (a + k) * w (b + k) := by
  refine ((zero_add _).symm.trans (tree_eq _ 8 3 0 (by simp))).trans ?_
  --> ⊢ (∑ i ∈ range (min 8 (0 + 2 ^ 3)), eight fun k => w (max (a + 64) 64 - 1 - (8 * i + k)) * w (max (b + 64) 64 - 1 - (8 * i + k))) = …
  rw [← sum_range_reflect _ 64]
  --> ⊢ … = ∑ j ∈ range 64, w (a + (64 - 1 - j)) * w (b + (64 - 1 - j))
  refine (sum_congr rfl fun j hj => (eight_eq fun k hk => ?_).trans (sum_range_reflect ..)).trans (sum_grid _ 8 8).symm
  --> j : ℕ;  hj : j ∈ range (min 8 (0 + 2 ^ 3));  k : ℕ;  hk : k < 8
  --> ⊢ w (max (a + 64) 64 - 1 - (8 * j + (7 - k))) * w (max (b + 64) 64 - 1 - (8 * j + (7 - k))) = w (a + (64 - 1 - (j * 8 + (8 - 1 - k)))) * w (b + (64 - 1 - (j * 8 + (8 - 1 - k))))
  have : j < 8 := mem_range.1 hj
  congr 2 <;> omega

theorem xdot_eq (w a b n) : xdot w a b n = ∑ k ∈ range (n * 128), (w (a * 128 + k) - 2 ^ 28 : ℝ) * (w (b * 128 + k) - 2 ^ 28) := by
  have e (a b) : xwhole w a b = ∑ k ∈ range (64 + 64), w (a + k) * w (b + k) := by
    rw [sum_range_add]; simp only [← add_assoc, ← xhalf_eq]; /-> ⊢ xwhole w a b = xhalf w (a + 64) (b + 64) + xhalf w (a + 64 + 64) (b + 64 + 64) -/ rfl
  have k (n) (x y : ℕ → ℝ) (B) : ∑ k ∈ range n, (x k - B) * (y k - B) = ∑ k ∈ range n, x k * y k + (n * B - (∑ k ∈ range n, x k + ∑ k ∈ range n, y k)) * B := by
    simp [sub_mul, mul_sub, ← sum_mul, ← mul_sum]; /-> ⊢ ∑ x_1 ∈ range n, x x_1 * y x_1 - B * ∑ i ∈ range n, y i - ((∑ i ∈ range n, x i) * B - ↑n * (B * B)) = ∑ k ∈ range n, x k * y k + (↑n * B * B - (∑ i ∈ range n, x i + ∑ i ∈ range n, y i) * B) -/ ring
  rw [sum_grid, sum_congr rfl fun _ _ => k .., sum_add_distrib, ← sum_mul, sum_sub_distrib, xdot]
  push_cast [e, Nat.add_mul, Nat.add_assoc]
  norm_num

variable [Env]

def cross (m : ℕ → ℕ) (j : ℕ) : ℝ := letI k := face (ma j); letI k' := face (mb j)
  ∑ b ∈ range (parts (sg k)), ∑ b' ∈ range (parts (sg k')), (∑ i ∈ range dim, X m (loc (st k) (b * dim + i)) * X m (loc (st k') (b' * dim + i))) ^ 2

variable [Laws] {m : ℕ → ℕ} {n i b j c : ℕ}

def lowBits (m : ℕ → ℕ) (x t : ℕ) : ℝ := (∑ j ∈ range (cnt x), bits (m (ad (cell x j))) (ex (cell x j)) t) * two 0

theorem xlane_eq {q} (h : xlane m q ≠ 0) : letI r := q / 128; letI x := sorted (xt r) (xb r) (xc r * 128 + q % 128)
    xmin r ≠ 0 ∧ xlo r ≠ 0 ∧ (xhi r = 0 ∨ xlo r ≤ xhi r) →
    lowBits m x (xmin r) = 0 ∧ two (xlo r) * (xlane m q - 2 ^ 28) = lowBits m x (xhi r) - lowBits m x (xlo r) := by
  rintro ⟨a, b, c⟩
  --> a : xmin (q / 128) ≠ 0;  b : xlo (q / 128) ≠ 0;  c : xhi (q / 128) = 0 ∨ xlo (q / 128) ≤ xhi (q / 128)
  delta xlane at h ⊢
  obtain ⟨l, e⟩ := center_sv (Nat.lt_of_sub_ne_zero h).ne_bot
  have k (j hj) := of_ite rfl (lt_of_sum (i := j) l hj).ne
  refine ⟨mul_eq_zero_of_left (sum_eq_zero fun j hj => bits_low a (k j hj).1) _, ?_⟩
  rw [Nat.cast_sub (Nat.lt_of_sub_ne_zero h).le, eq_add_of_sub_eq e]
  rw [sum_congr rfl fun j hj => (k j hj).2.symm] at l ⊢
  --> l : ∑ j ∈ range (cnt (sorted (xt (q / 128)) (xb (q / 128)) (xc (q / 128) * 128 + q % 128))), window (m (ad (cell (sorted (xt (q / 128)) (xb (q / 128)) (xc (q / 128) * 128 + q % 128)) j))) (ex (cell (sorted (xt (q / 128)) (xb (q / 128)) (xc (q / 128) * 128 + q % 128)) j)) (xlo (q / 128)) (xhi (q / 128)) < 18446744073709551615
  --> ⊢ (long)
  rw [lowBits, lowBits, ← sub_mul, ← cuts_bits b c l, two_base]; push_cast; ring

variable (h : crossing n = 1) (z : ∀ q < nxrow * 128, xlane m q ≠ 0)
include h z

theorem limbs_eq {s k} (hi : i < nface) (hb : b ∈ range (parts (sg (face i)))) (hs : s ∈ range nseg) (hk : k ∈ range (xlen s * 128)) :
    ∑ l ∈ range (xlimbs i s), two (xbit i s l) * (xlane m (xrow i b s l * 128 + k) - 2 ^ 28) = X m (sorted (st (face i)) b (xseg s * 128 + k)) := by
  rw [mem_range] at hb hs hk
  --> hb : b < parts (sg (face i));  hs : s < nseg;  hk : k < xlen s * 128
  obtain ⟨p, h⟩ := (crossing_ok h).2.2.2 i hi b hb s hs
  --> p : 0 < xlimbs i s
  --> h : ∀ l < xlimbs i s, ∀ c < xlen s, (if xrow i b s l + c < nxrow ∧ xt (xrow i b s l + c) = st (face i) ∧ xb (xrow i b s l + c) = b ∧ xc (xrow i b s l + c) = xseg s + c ∧ xmin (xrow i b s l + c) = xbit i s 0 ∧ xlo (xrow i b s l + c) = xbit i s l ∧ xhi (xrow i b s l + c) = xbit i s (l + 1) then 1 else 0) = 1
  let T (l) := lowBits m (sorted (st (face i)) b (xseg s * 128 + k)) (xbit i s l)
  have e {l} (hl : l < xlimbs i s) : T 0 = 0 ∧ two (xbit i s l) * (xlane m (xrow i b s l * 128 + k) - 2 ^ 28) = T (l + 1) - T l := by
    obtain ⟨u, v⟩ := flag (h l hl (k / 128) (by omega))
    --> u : xrow i b s l + k / 128 < nxrow
    --> v : xt (xrow i b s l + k / 128) = st (face i) ∧ xb (xrow i b s l + k / 128) = b ∧ xc (xrow i b s l + k / 128) = xseg s + k / 128 ∧ xmin (xrow i b s l + k / 128) = xbit i s 0 ∧ xlo (xrow i b s l + k / 128) = xbit i s l ∧ xhi (xrow i b s l + k / 128) = xbit i s (l + 1)
    have a (r) : (r * 128 + k) / 128 = r + k / 128 ∧ (xseg s + k / 128) * 128 + (r * 128 + k) % 128 = xseg s * 128 + k := by omega
    have e := xlane_eq (z (xrow i b s l * 128 + k) (by omega))
    simp only [a, v] at e
    --> e : xbit i s 0 ≠ 0 ∧ xbit i s l ≠ 0 ∧ (xbit i s (l + 1) = 0 ∨ xbit i s l ≤ xbit i s (l + 1)) → lowBits m (sorted (st (face i)) b (xseg s * 128 + k)) (xbit i s 0) = 0 ∧ two (xbit i s l) * (↑(xlane m (xrow i b s l * 128 + k)) - 2 ^ 28) = lowBits m (sorted (st (face i)) b (xseg s * 128 + k)) (xbit i s (l + 1)) - lowBits m (sorted (st (face i)) b (xseg s * 128 + k)) (xbit i s l)
    exact e (by simp only [xbit_eq, if_neg hl.ne, if_neg p.ne]; /-> ⊢ xlow i s + 27 * 0 + 1 ≠ 0 ∧ xlow i s + 27 * l + 1 ≠ 0 ∧ ((if l + 1 = xlimbs i s then 0 else xlow i s + 27 * (l + 1) + 1) = 0 ∨ xlow i s + 27 * l + 1 ≤ if l + 1 = xlimbs i s then 0 else xlow i s + 27 * (l + 1) + 1) -/ split <;> omega)
  rw [sum_congr rfl fun l hl => (e (mem_range.1 hl)).2, sum_range_sub T, (e p).1, sub_zero]
  --> ⊢ T (xlimbs i s) = X m (sorted (st (face i)) b (xseg s * 128 + k))
  simp only [T, lowBits, xbit_eq, if_true, sum_mul]
  --> ⊢ ∑ x ∈ range (cnt …), bits (m (ad (cell (sorted (st (face i)) b (xseg s * 128 + k)) x))) (ex (cell (sorted (st (face i)) b (xseg s * 128 + k)) x)) 0 * two 0 = X m (sorted (st (face i)) b (xseg s * 128 + k))
  exact sum_congr rfl fun _ _ => by rw [bits_zero, two_base (ex _)]; /-> x✝ : x✝¹ ∈ range (cnt (sorted (st (face i)) b (xseg s * 128 + k)))  ⊢ sv (m (ad (cell … x✝¹))) * 2 ^ ex (cell … x✝¹) * two 0 = sv (m (ad (cell … x✝¹))) * (two 0 * 2 ^ ex (cell … x✝¹)) -/ ring

theorem xinner_eq (l : i < nface ∧ j < nface) (hb : b ∈ range (parts (sg (face i)))) (hc : c ∈ range (parts (sg (face j)))) :
    xinner (xlane m) i b j c = ∑ k ∈ range dim, X m (loc (st (face i)) (b * dim + k)) * X m (loc (st (face j)) (c * dim + k)) := by
  obtain ⟨-, p, ⟨u, v, w⟩, -⟩ := crossing_ok h
  --> p : ∀ k < dim, xindex k < dim ∧ xslot (xindex k) = k;  u : xseg 0 = 0;  v : dim ≤ xseg nseg * 128
  --> w : ∀ s < nseg, xseg (s + 1) = xseg s + xlen s
  let G (k) := X m (sorted (st (face i)) b k) * X m (sorted (st (face j)) c k)
  have inj : Set.InjOn xindex (range dim) := Set.LeftInvOn.injOn (f₁' := xslot) fun j hj => (p j (mem_range.1 hj)).2
  have into (j) (hj : j ∈ range dim) := mem_range.2 (p j (mem_range.1 hj)).1
  --> into : ∀ j ∈ range dim, xindex j ∈ range dim
  refine (sum_range_induction _ (fun s => ∑ k ∈ range (xseg s * 128), G k) (by simp [u]) _ fun s hs => ?_).trans ?_
  --> s : ℕ;  hs : s < nseg
  --> ⊢ ∑ k ∈ range (xseg (s + 1) * 128), G k = ∑ k ∈ range (xseg s * 128), G k + ∑ k ∈ range (xlimbs i s), two (xbit i s k) * ∑ l ∈ range (xlimbs j s), two (xbit j s l) * xdot (xlane m) (xrow i b s k) (xrow j c s l) (xlen s)
  · rw [w s hs, add_mul, sum_range_add, add_right_inj]
    --> ⊢ ∑ x ∈ range (xlen s * 128), G (xseg s * 128 + x) = …
    rw [← mem_range] at hs
    --> hs : s ∈ range nseg
    refine (sum_congr rfl fun k hk => congr($(limbs_eq h z l.1 hb hs hk) * $(limbs_eq h z l.2 hc hs hk)).symm).trans ?_
    --> ⊢ ∑ k ∈ range (xlen s * 128), (∑ l ∈ range (xlimbs i s), two (xbit i s l) * (↑(xlane m (xrow i b s l * 128 + k)) - 2 ^ 28)) * ∑ l ∈ range (xlimbs j s), two (xbit j s l) * (↑(xlane m (xrow j c s l * 128 + k)) - 2 ^ 28) = …
    simp only [sum_mul_sum, mul_mul_mul_comm (two _), sum_comm (s := range (_ * 128))]
    --> ⊢ ∑ x ∈ range (xlimbs i s), ∑ y ∈ range (xlimbs j s), ∑ x_1 ∈ range (xlen s * 128), two (xbit i s x) * two (xbit j s y) * ((↑(xlane m (xrow i b s x * 128 + x_1)) - 2 ^ 28) * (↑(xlane m (xrow j c s y * 128 + x_1)) - 2 ^ 28)) = …
    simp only [xdot_eq, mul_sum, mul_assoc]
  --> ⊢ ∑ k ∈ range (xseg nseg * 128), G k = …
  rw [← sum_subset (range_mono v) fun k _ l => by simp [G, sorted, X, cnt_eq, mem_range.not.1 l]]
  --> ⊢ ∑ x ∈ range dim, G x = …
  exact sum_nbij xindex into inj (surjOn_of_injOn_of_card_le _ into inj le_rfl) fun k l => by simp only [G, sorted, if_pos (mem_range.1 l)]

omit h z in
theorem meets_eq (m n k) : meets m n k = ∏ j ∈ range k, report (n * lanes + j) (cross m j) := by
  refine prod_congr rfl fun j hj => congrArg _ <| sum_congr rfl fun b hb => sum_congr rfl fun c hc => congrArg (· ^ 2) <| ite_eq_right_iff.2 fun h => ?_
  --> j : ℕ;  hj : j ∈ range k;  b : ℕ;  hb : b ∈ range (parts (sg (face (ma j))));  c : ℕ
  --> hc : c ∈ range (parts (sg (face (mb j))))
  --> h : (if crossing k = 1 ∧ ∀ q < nxrow * 128, fast (xlane m) q ≠ 0 then 1 else 0) = 1
  --> ⊢ xinner (fast (xlane m)) (ma j) b (mb j) c = ∑ i ∈ range dim, X m (loc (st (face (ma j))) (b * dim + i)) * X m (loc (st (face (mb j))) (c * dim + i))
  replace h := flag h
  --> h : crossing k = 1 ∧ ∀ q < nxrow * 128, fast (xlane m) q ≠ 0
  rw [fast_eq] at h ⊢
  --> h : crossing k = 1 ∧ ∀ q < nxrow * 128, xlane m q ≠ 0  ⊢ xinner (xlane m) (ma j) b (mb j) c = …
  exact xinner_eq h.1 h.2 ((crossing_ok h.1).1 j (mem_range.1 hj)) hb hc

end
end Eng.VM
end

section -- Eng.Scalar
/-! A scalar step is right up to its noise, or modulo `md`. -/
namespace Eng.VM
open Finset Env Eqs
noncomputable section
variable [Env] [Laws] {f md o k x y : ℕ} {c : Mode} {m : ℕ → ℕ}

/-- An addend, whichever word computes it. -/
def term (c : Mode) (m : ℕ → ℕ) (T k x y i s a b : ℕ) :=
  if k = 8 then (H₀ + Dot m a b (16 * min (ln a) (ln b))).toNat else
    if k = 7 then (H₀ + Mix m (ad a) y (nh y + s % nh y)).toNat else addend c.inp m 0 T k x y i s a b

theorem addend_eq (h : Fine f c) {p T i s a b} (hk : k ≤ 8) (P : k = 8 → Pair f a b) : letI z := addend c.inp (rd (mem f c) p) p T k x y i s a b
    mg z < H₀ → z = term c (mem f c) T k x y i s a b := fun l => by
  --> ⊢ addend c.inp (rd (mem f c) p) p T k x y i s a b = term c (mem f c) T k x y i s a b
  have S {n h lim w g w'} (l : ∀ m < lim, m < H₀) (z : sums n h lim w g ≠ 0) (a : ∀ i, w i ≠ 0 → w i = w' i) :
      sums n h lim w g = sums n h lim w' g := congrArg (center · _) <| sum_congr rfl fun i hi => by
    --> P : k = 8 → Pair f a✝ b
    --> l✝ : mg (addend c.inp (rd (mem f c) p) p T k x y i✝ s a✝ b) < 4611686018427387904;  n h lim : ℕ
    --> w g w' : ℕ → ℕ;  l : ∀ m < lim, m < 4611686018427387904;  z : sums n h lim w g ≠ 0
    --> a : ∀ (i : ℕ), w i ≠ 0 → w i = w' i;  hi : i ∈ range n
    --> ⊢ times (w i) (g i) h (4611686018427387904 - lim) (4611686018427387904 + lim) = times (w' i) (g i) h (4611686018427387904 - lim) (4611686018427387904 + lim)
    rw [a i (mg_sv (l _ (times_lt (lt_of_sum (center_sv z).1 hi :)))).1.1]
  have I {w} {z : ℤ} (h : sv w = z) : w = (H₀ + z).toNat := by
    rw [sv, sub_eq_iff_eq_add'] at h
    --> h : ↑w = 4611686018427387904 + ↑z
    norm_cast at h
    --> h : ↑w = 4611686018427387904 + z
    rw [← h, Int.toNat_natCast]

  have N {c : Prop} {_ : Decidable c} {w w'} (h : w ≠ 0 → w = w') : letI z (w) := if c then H₂ - w else w; z w ≠ 0 ∧ z w < H₂ → z w = z w' :=
    fun l => by rw [h fun e => by by_cases z : c <;> simp [e, z] at l]
  have z := (mg_sv l).1
  --> z : addend c.inp (rd (mem f c) p) p T k x y i s a b ≠ 0 ∧ addend c.inp (rd (mem f c) p) p T k x y i s a b < 9223372036854775808
  by_cases u : k = 8 <;> simp only [term, addend, u, if_true, if_false] at l z ⊢
  --> u : k = 8;  l : mg (dot (rd (mem f c) p) p a b) < 4611686018427387904
  --> z : dot (rd (mem f c) p) p a b ≠ 0 ∧ dot (rd (mem f c) p) p a b < 9223372036854775808
  --> ⊢ dot (rd (mem f c) p) p a b = (4611686018427387904 + Dot (mem f c) a b (16 * min (ln a) (ln b))).toNat
  · exact I (dot_eq h (P u) l)
  --> u : ¬k = 8
  --> l : mg (if k = 5 then acc (rd (mem f c) p) (ad a) y s (limit T (ex a) (res (row y) (np y)) y) else other c.inp (rd (mem f c) p) p k x y i (nh y + s % nh y) (ad a)) < 4611686018427387904
  --> z : (if k = 5 then acc (rd (mem f c) p) (ad a) y s (limit T (ex a) (res (row y) (np y)) y) else other c.inp (rd (mem f c) p) p k x y i (nh y + s % nh y) (ad a)) ≠ 0 ∧ (if k = 5 then acc (rd (mem f c) p) (ad a) y s (limit T (ex a) (res (row y) (np y)) y) else other c.inp (rd (mem f c) p) p k x y i (nh y + s % nh y) (ad a)) < 9223372036854775808
  --> ⊢ (if k = 5 then acc (rd (mem f c) p) (ad a) y s (limit T (ex a) (res (row y) (np y)) y) else other c.inp (rd (mem f c) p) p k x y i (nh y + s % nh y) (ad a)) = if k = 7 then (4611686018427387904 + Mix (mem f c) (ad a) y (nh y + s % nh y)).toNat else if k = 5 then acc (mem f c) (ad a) y s (limit T (ex a) (res (row y) (np y)) y) else other c.inp (mem f c) 0 k x y i (nh y + s % nh y) (ad a)
  by_cases u : k = 7
  --> u : k = 7
  · subst u; exact I (blend_eq z.1)
  --> u : ¬k = 7
  simp only [u, if_false] at z ⊢
  --> ⊢ (if k = 5 then acc (rd (mem f c) p) (ad a) y s (limit T (ex a) (res (row y) (np y)) y) else other c.inp (rd (mem f c) p) p k x y i (nh y + s % nh y) (ad a)) = if k = 5 then acc (mem f c) (ad a) y s (limit T (ex a) (res (row y) (np y)) y) else other c.inp (mem f c) 0 k x y i (nh y + s % nh y) (ad a)
  split_ifs at z ⊢
  --> h✝ : k = 5;  z : … ≠ 0 ∧ … < 9223372036854775808
  --> ⊢ acc (rd (mem f c) p) (ad a) y s (limit T (ex a) (res (row y) (np y)) y) = acc (mem f c) (ad a) y s (limit T (ex a) (res (row y) (np y)) y)
  · simp only [acc] at z ⊢
    --> z : (sums (ck (row y)) (nh y + s % nh y) … (fun i => rd (mem f c) p (ad a + cw y (tc (cp (row y) + i)))) fun i => tw (ti (row y) (s / nh y) + i)) ≠ 0 ∧ (sums (ck (row y)) (nh y + s % nh y) … (fun i => rd (mem f c) p (ad a + cw y (tc (cp (row y) + i)))) fun i => tw (ti (row y) (s / nh y) + i)) < 9223372036854775808
    --> ⊢ (sums (ck (row y)) (nh y + s % nh y) … (fun i => rd (mem f c) p (ad a + cw y (tc (cp (row y) + i)))) fun i => tw (ti (row y) (s / nh y) + i)) = sums (ck (row y)) (nh y + s % nh y) … (fun i => mem f c (ad a + cw y (tc (cp (row y) + i)))) fun i => tw (ti (row y) (s / nh y) + i)
    exact S (fun _ h => (limit_le h).1) z.1 fun _ => rd_eq
  --> h✝ : ¬k = 5;  z : … ≠ 0 ∧ … < 9223372036854775808
  --> ⊢ other c.inp (rd (mem f c) p) p k x y i (nh y + s % nh y) (ad a) = other c.inp (mem f c) 0 k x y i (nh y + s % nh y) (ad a)
  refine N ?_ z
  --> ⊢ (if k < 5 then rd (mem f c) p (ad a) else if k = 6 then c.inp x else blend (rd (mem f c) p) p (ad a) y (nh y + s % nh y)) ≠ 0 → (if k < 5 then rd (mem f c) p (ad a) else if k = 6 then c.inp x else blend (rd (mem f c) p) p (ad a) y (nh y + s % nh y)) = if k < 5 then mem f c (ad a) else if k = 6 then c.inp x else blend (mem f c) 0 (ad a) y (nh y + s % nh y)
  split_ifs; /-> h✝ : k < 5  ⊢ rd (mem f c) p (ad a) ≠ 0 → rd (mem f c) p (ad a) = mem f c (ad a) -/ exacts [rd_eq, fun _ => rfl, by omega]


def ideal (c : Mode) (m : ℕ → ℕ) (k x y : ℕ) : ℝ :=
  if k = 5 then ∑ k ∈ range (ck (row y)), tv (cv (row y)) (cq (cp (row y) + k)) * X (fun a => m (a + cw y (tc (cp (row y) + k)))) x
  else if k = 6 then sv (c.inp x)
  else if k = 7 then ∑ k ∈ range (cn y * 8), sv (m (cr y + k)) * two cex * X (fun a => m (a + k)) x
  else if k = 8 then Dots m x y else if k = 4 then X m x - X m y else X m x + X m y

theorem acc_near {a T e} (h : rowok (row y) = 1 ∧ np y ≤ pieces (row y)) : letI r := row y; letI z (s) := acc m a y s (limit T e (res r (np y)) y)
    (∀ s ∈ range (np y * nh y), z s ≠ 0) → |∑ k ∈ range (ck r), tv (cv r) (cq (cp r + k)) * sv (m (a + cw y (tc (cp r + k)))) -
      ∑ s ∈ range (np y * nh y), sv (z s) * two (pe r (s / nh y) + 31 * (s % nh y))| * two e ≤ if T = 0 then 0 else ulp T := fun k => by
  --> ⊢ |∑ k ∈ range (ck (row y)), tv (cv (row y)) (cq (cp (row y) + k)) * sv (m (a + cw y (tc (cp (row y) + k)))) - ∑ s ∈ range (np y * nh y), sv ((fun s => acc m a y s (limit T e (res (row y) (np y)) y)) s) * two (pe (row y) (s / nh y) + 31 * (s % nh y))| * two e ≤ if T = 0 then 0 else ulp T
  have n : np y - 1 + 1 = np y ∧ np y - 1 < pieces (row y) := by have := np_eq y; /-> this : np y = min (y / 16777216 % 8) 4 + 1 -/ omega
  have S (u) (hu : u ∈ range (np y)) := sums_sv (y := y) (fun m (h : m < limit T e (res (row y) (np y)) y) => (limit_le h).1) fun s hs =>
    have hs := mem_range.1 hs
    ne_of_eq_of_ne (by rw [acc, (idx_eq hs).1, (idx_eq hs).2] : _ = acc ..) (k (u * nh y + s) (mem_range.2 (idx_lt (mem_range.1 hu) hs)))
  --> S : ∀ u ∈ range (np y), (∀ i ∈ range (ck (row y)), mg (m (a + cw y (tc (cp (row y) + i)))) < limit T e (res (row y) (np y)) y) ∧ ∑ s ∈ range (nh y), sv (sums (ck (row y)) (nh y + s) (limit T e (res (row y) (np y)) y) (fun i => m (a + cw y (tc (cp (row y) + i)))) fun i => tw (ti (row y) u + i)) * 2 ^ (31 * s) = ∑ i ∈ range (ck (row y)), coeff (tw (ti (row y) u + i)) * sv (m (a + cw y (tc (cp (row y) + i))))
  refine (mul_le_mul_of_nonneg_right ?_ (two_pos e).le).trans (limit_le (r := res (row y) (np y)) (y := y) (Nat.sub_one_lt (by rw [limit_eq, pw_eq]; positivity))).2
  --> ⊢ … ≤ (if res (row y) (np y) = 0 then 0 else two (res (row y) (np y))) * ↑(limit T e (res (row y) (np y)) y - 1)
  rw [sum_grid, sum_congr (s₁ := range (np y)) rfl fun u hu => Eq.trans ?_ ((congrArg (two (pe (row y) u) * ·) (S u hu).2).trans (mul_sum ..))]
  --> ⊢ |… - ∑ u ∈ range (np y), ∑ i ∈ range (ck (row y)), two (pe (row y) u) * (coeff (tw (ti (row y) u + i)) * sv (m (a + cw y (tc (cp (row y) + i)))))| ≤ …
  · replace h := rowok_ok h.1 _ n.2
    --> h : ∑ k ∈ range (ck (row y)), (tol (cv (row y)) (cq (cp (row y) + k)) + |Env.val (cv (row y)) (cq (cp (row y) + k)) - ∑ s ∈ range (np y - 1 + 1), coeff (tw (ti (row y) s + k)) * two (pe (row y) s)|) ≤ if res (row y) (np y - 1 + 1) = 0 then 0 else two (res (row y) (np y - 1 + 1))
    rw [n.1] at h
    --> h : ∑ k ∈ range (ck (row y)), (… + |… - ∑ s ∈ range (np y), …|) ≤ if res (row y) (np y) = 0 then 0 else two (res (row y) (np y))
    grw [sum_comm, ← sum_sub_distrib, abs_sum_le_sum_abs, ← h, sum_mul]
    --> ⊢ ∑ i ∈ range (ck (row y)), |tv (cv (row y)) (cq (cp (row y) + i)) * … - ∑ x ∈ range (np y), two (pe (row y) x) * (coeff (tw (ti (row y) x + i)) * sv (m (a + cw y (tc (cp (row y) + i)))))| ≤ ∑ i ∈ range (ck (row y)), (tol (cv (row y)) (cq (cp (row y) + i)) + |Env.val (cv (row y)) (cq (cp (row y) + i)) - ∑ s ∈ range (np y), coeff (tw (ti (row y) s + i)) * two (pe (row y) s)|) * …
    refine sum_le_sum fun j hj => ?_
    --> j : ℕ;  hj : j ∈ range (ck (row y))
    --> ⊢ |tv (cv (row y)) (cq (cp (row y) + j)) * sv (m (a + cw y (tc (cp (row y) + j)))) - ∑ x ∈ range (np y), two (pe (row y) x) * (coeff (tw (ti (row y) x + j)) * sv (m (a + cw y (tc (cp (row y) + j)))))| ≤ (tol (cv (row y)) (cq (cp (row y) + j)) + |Env.val (cv (row y)) (cq (cp (row y) + j)) - ∑ s ∈ range (np y), coeff (tw (ti (row y) s + j)) * two (pe (row y) s)|) * …
    have l := (S 0 (mem_range.2 (by omega))).1 j hj
    --> l : mg (m (a + cw y (tc (cp (row y) + j)))) < limit T e (res (row y) (np y)) y
    have b {w} (h : mg w < H₀) : |sv w| = mg w := by simpa [sv, abs_sgn] using congrArg (fun z : ℤ => ((|z| : ℤ) : ℝ)) (mg_sv h).2
    simp only [← mul_assoc, mul_comm (two _) (coeff _)]
    --> ⊢ |… - ∑ x ∈ range (np y), coeff (tw (ti (row y) x + j)) * two (pe (row y) x) * …| ≤ …
    grw [← sum_mul, ← sub_mul, abs_mul, b (limit_le l).1, Nat.le_sub_one_of_lt l, ← Laws.close, ← abs_sub_le]
  --> u : ℕ;  hu : u ∈ range (np y)
  --> ⊢ ∑ b ∈ range (nh y), sv (… (u * nh y + b)) * two (pe (row y) ((u * nh y + b) / nh y) + 31 * ((u * nh y + b) % nh y)) = two (pe (row y) u) * ∑ s ∈ range (nh y), sv (sums (ck (row y)) (nh y + s) (limit T e (res (row y) (np y)) y) (fun i => m (a + cw y (tc (cp (row y) + i)))) fun i => tw (ti (row y) u + i)) * 2 ^ (31 * s)
  · rw [mul_sum]
    --> ⊢ … = ∑ i ∈ range (nh y), two (pe (row y) u) * (sv (sums (ck (row y)) (nh y + i) (limit T e (res (row y) (np y)) y) … fun i => tw (ti (row y) u + i)) * 2 ^ (31 * i))
    exact sum_congr rfl fun s hs => by simp only [acc, idx_eq (mem_range.1 hs), two_add]; /-> s : ℕ;  hs : s ∈ range (nh y)  ⊢ sv (sums (ck (row y)) (nh y + s) (limit T e (res (row y) (np y)) y) … fun i => tw (ti (row y) u + i)) * (two (pe (row y) u) * 2 ^ (31 * s)) = two (pe (row y) u) * (sv (sums (ck (row y)) (nh y + s) (limit T e (res (row y) (np y)) y) (fun i => m (a + cw y (tc (cp (row y) + i)))) fun i => tw (ti (row y) u + i)) * 2 ^ (31 * s)) -/ ring

structure Site (f o k x y : ℕ) : Prop where
  ok : scal f o k x y = 1
  ge : 2 < k ∧ k ≤ 8
  pre : (k = 5 → rowok (row y) = 1 ∧ np y ≤ pieces (row y)) ∧ (k = 8 → ∀ a < nl x, ∀ b < nl y, Pair f (slab x a) (limb y b))

def Bits (A : ℕ → ℕ → ℕ → ℕ → ℕ) (k x y t : ℕ) := (∑ i ∈ range (outer k x y * Env.inner k y), bits (nth A k x y i) (nth (fun _ _ => expo k) k x y i) t) * ulp 0
def Good (A : ℕ → ℕ → ℕ → ℕ → ℕ) (k x y : ℕ) := ∀ i ∈ range (outer k x y * Env.inner k y), mg (nth A k x y i) < H₀

theorem Site.near {T} (s : Site f o k x y) (g : Good (term c m T k x y) k x y) :
    |ideal c m k x y - Bits (term c m T k x y) k x y 0| ≤ 4 * if T = 0 then 0 else ulp T := by
  have p : 0 ≤ if T = 0 then 0 else ulp T := ite_nonneg le_rfl (ulp_pos _).le
  replace g (i) (hi : i ∈ range (outer k x y)) (s) (hs : s ∈ range (Env.inner k y)) : term c m T k x y i s (left k x y i) (right k y s) ≠ 0 := by
    rw [mem_range] at hi hs
    --> hi : i < outer k x y;  hs : s < Env.inner k y
    simpa only [nth, idx_eq hs] using (mg_sv (g _ (mem_range.2 (idx_lt hi hs)))).1.1
  have e (A) : Bits A k x y 0 = ∑ i ∈ range (outer k x y), ∑ s ∈ range (Env.inner k y), sv (A i s (left k x y i) (right k y s)) * ulp (expo k (left k x y i) (right k y s)) := by
    rw [Bits, sum_mul, sum_grid]
    --> ⊢ ∑ a ∈ range (outer k x y), ∑ b ∈ range (Env.inner k y), bits (nth A k x y (a * Env.inner k y + b)) (nth (fun x x_1 => expo k) k x y (a * Env.inner k y + b)) 0 * ulp 0 = …
    exact sum_congr rfl fun _ _ => sum_congr rfl fun _ h => by simp only [nth, idx_eq (mem_range.1 h), bits_zero, ulp_base (expo ..)]; /-> x✝¹ : x✝² ∈ range (outer k x y);  h : x✝ ∈ range (Env.inner k y)  ⊢ sv (A x✝² x✝ (left k x y x✝²) (right k y x✝)) * 2 ^ expo k (left k x y x✝²) (right k y x✝) * ulp 0 = sv (A x✝² x✝ (left k x y x✝²) (right k y x✝)) * (ulp 0 * 2 ^ expo k (left k x y x✝²) (right k y x✝)) -/ ring
  obtain ⟨-, ⟨u, v⟩, h, -⟩ := s
  --> u : 2 < k;  v : k ≤ 8;  h : k = 5 → rowok (row y) = 1 ∧ np y ≤ pieces (row y)
  simp only [e, ideal, term, addend, other, negate, outer_eq, inner_eq, left_eq, right_eq, factor_eq, expo_eq, rowof_eq, quo_div, rem_mod] at g ⊢
  clear e
  by_cases a : k = 5
  --> a : k = 5  ⊢ (long)
  · simp only [a, Nat.reduceEqDiff, Nat.reduceLT, true_or, ↓reduceIte, X, mul_sum, sum_comm (s := range (ck _)), ← sum_sub_distrib, add_comm (ex _),
      ulp_two _ (ex _), ← mul_assoc, ← sum_mul] at g ⊢
    --> g : ∀ i ∈ range (cnt x), ∀ s ∈ range (np y * nh y), acc m (ad (if i < cnt x then cell x i else cell y (i - cnt x))) y s (limit T (ex (if i < cnt x then cell x i else cell y (i - cnt x))) (res (row y) (np y)) y) ≠ 0
    --> ⊢ (long)
    grw [abs_sum_le_sum_abs, sum_le_card_nsmul _ _ (if T = 0 then 0 else ulp T) fun j hj => ?_, card_range, cnt_eq, (Nat.mod_lt _ four_pos).le, nsmul_eq_mul, Nat.cast_ofNat]
    --> j : ℕ;  hj : j ∈ range (cnt x)  ⊢ (long)
    replace g := g j hj
    --> g : ∀ s ∈ range (np y * nh y), acc m (ad (if j < cnt x then cell x j else cell y (j - cnt x))) y s (limit T (ex (if j < cnt x then cell x j else cell y (j - cnt x))) (res (row y) (np y)) y) ≠ 0
    --> ⊢ (long)
    rw [if_pos (mem_range.1 hj)] at g ⊢
    --> g : ∀ s ∈ range (np y * nh y), acc m (ad (cell x j)) y s (limit T (ex (cell x j)) (res (row y) (np y)) y) ≠ 0
    --> ⊢ |(∑ i ∈ range (ck (row y)), tv (cv (row y)) (cq (cp (row y) + i)) * sv (m (ad (cell x j) + cw y (tc (cp (row y) + i))))) * two (ex (cell x j)) - (∑ i ∈ range (np y * nh y), sv (acc m (ad (cell x j)) y i (limit T (ex (cell x j)) (res (row y) (np y)) y)) * two (pe (row y) (i / nh y) + 31 * (i % nh y))) * two (ex (cell x j))| ≤ if T = 0 then 0 else ulp T
    rw [← sub_mul, abs_mul, abs_of_pos (two_pos _)]; /-> ⊢ |∑ i ∈ range (ck (row y)), … - ∑ i ∈ range (np y * nh y), …| * two (ex (cell x j)) ≤ if T = 0 then 0 else ulp T -/ exact acc_near (h a) g
  --> a : ¬k = 5  ⊢ (long)
  rw [sub_eq_zero.2, abs_zero]; /-> ⊢ 0 ≤ 4 * if T = 0 then 0 else ulp T -/ exact mul_nonneg zero_le_four p
  clear p h
  have I {z : ℤ} (h : (H₀ + z).toNat ≠ 0) : sv (H₀ + z).toNat = z := by
    rw [sv, ← Int.cast_natCast, Int.toNat_of_nonneg (le_of_not_ge (mt Int.toNat_eq_zero.2 h))]; /-> ⊢ ↑(4611686018427387904 + z) - 4611686018427387904 = ↑z -/ simp
  obtain rfl | rfl | rfl | a : k = 6 ∨ k = 7 ∨ k = 8 ∨ k = 3 ∨ k = 4 := by omega
  · simp [ex_eq, ← two_ulp 512, two_one]
  · simp only [Nat.reduceEqDiff, Nat.reduceLT, or_true, ↓reduceIte, X, mul_sum, sum_comm (s := range (_ * 8)), mul_mul_mul_comm _ (two cex)] at g ⊢
    --> g : ∀ i ∈ range (cnt x), ∀ s ∈ range (nh y), (4611686018427387904 + Mix m (ad (if i < cnt x then cell x i else cell y (i - cnt x))) y (nh y + s % nh y)).toNat ≠ 0
    --> ⊢ ∑ y_1 ∈ range (cnt x), ∑ x_1 ∈ range (cn y * 8), sv (m (cr y + x_1)) * sv (m (ad (cell x y_1) + x_1)) * (two cex * two (ex (cell x y_1))) = ∑ x_1 ∈ range (cnt x), ∑ x_2 ∈ range (nh y), sv (4611686018427387904 + Mix m (ad (if x_1 < cnt x then cell x x_1 else cell y (x_1 - cnt x))) y (nh y + x_2 % nh y)).toNat * ulp (ex (if x_1 < cnt x then cell x x_1 else cell y (x_1 - cnt x)) + (cex + 31 * (x_2 % nh y)))
    refine sum_congr rfl fun j hj => ?_
    --> j : ℕ;  hj : j ∈ range (cnt x)
    --> ⊢ ∑ x_1 ∈ range (cn y * 8), sv (m (cr y + x_1)) * sv (m (ad (cell x j) + x_1)) * (two cex * two (ex (cell x j))) = ∑ x_1 ∈ range (nh y), sv (4611686018427387904 + Mix m (ad (if j < cnt x then cell x j else cell y (j - cnt x))) y (nh y + x_1 % nh y)).toNat * ulp (ex (if j < cnt x then cell x j else cell y (j - cnt x)) + (cex + 31 * (x_1 % nh y)))
    rw [← sum_mul, ← mix_eq, sum_mul]
    --> ⊢ ∑ i ∈ range (nh y), ↑(Mix m (ad (cell x j)) y (nh y + i % nh y)) * 2 ^ (31 * (i % nh y)) * (two cex * two (ex (cell x j))) = …
    exact sum_congr rfl fun s h => by rw [I (g j hj s h), if_pos (mem_range.1 hj), ulp_two, two_add]; /-> s : ℕ;  h : s ∈ range (nh y)  ⊢ ↑(Mix m (ad (cell x j)) y (nh y + s % nh y)) * 2 ^ (31 * (s % nh y)) * (two cex * two (ex (cell x j))) = ↑(Mix m (ad (cell x j)) y (nh y + s % nh y)) * (two (ex (cell x j)) * (two cex * 2 ^ (31 * (s % nh y)))) -/ ring
  · simp only [Nat.reduceEqDiff, ↓reduceIte] at g ⊢
    --> g : ∀ i ∈ range (nl x), ∀ s ∈ range (nl y), (4611686018427387904 + Dot m (slab x i) (limb y s) (16 * min (ln (slab x i)) (ln (limb y s)))).toNat ≠ 0
    --> ⊢ Dots m x y = ∑ x_1 ∈ range (nl x), ∑ x_2 ∈ range (nl y), sv (4611686018427387904 + Dot m (slab x x_1) (limb y x_2) (16 * min (ln (slab x x_1)) (ln (limb y x_2)))).toNat * ulp (ex (slab x x_1) + ex (limb y x_2))
    exact sum_congr rfl fun a u => sum_congr rfl fun b v => by rw [I (g a u b v)]
  · obtain rfl | rfl := a <;> simp only [Nat.reduceEqDiff, Nat.reduceLT, or_false, ↓reduceIte, sum_range_add, sum_range_one, ← two_ulp, X,
      sub_eq_add_neg, ← sum_neg_distrib] <;> congr! 2 with i h i h <;> simp only [mem_range] at h <;> simp [h, h.not_ge]
    --> u : 2 < 4;  v : 4 ≤ 8;  a : ¬4 = 5;  i : ℕ;  h : i < cnt y
    --> ⊢ -(sv (m (ad (cell y i))) * two (ex (cell y i))) = sv (9223372036854775808 - m (ad (cell y i))) * two (ex (cell y i))
    replace g : H₂ - m (ad (cell y i)) ≠ 0 := by simpa [h] using g (cnt x + i)
    rw [sv, sv, Nat.cast_sub (Nat.lt_of_sub_ne_zero g).le]; push_cast; /-> ⊢ -((↑(m (ad (cell y i))) - 4611686018427387904) * two (ex (cell y i))) = (9223372036854775808 - ↑(m (ad (cell y i))) - 4611686018427387904) * two (ex (cell y i)) -/ ring

theorem Site.words (s : Site f o k x y) : 0 < cnt o ∧ ∀ j < cnt o, word f o j k x y = 1 := by
  obtain ⟨w, z | z⟩ := scal_ok s.ok; /-> w : word f o 0 k x y = 1;  z : cnt o = 1 -/ exacts [by simpa [z], several_ok z]


def frac (f : ℕ) (c : Mode) (p : ℕ) := letI t := ins f p; letI lo := ex (cell (fo t) (fj t)) + 512
  letI S := fold (terms c.md c.inp (rd (mem f c) p) p t) (kind t) (fx t) (fy t); letI n := addends (kind t) (fx t) (fy t)
  if Wide n (fo t) then total S n (lo - 23) lo / 256 else (S (piece 0 · · lo) + 2) / 4

theorem good {A n j r a} (h : site md (fold A k x y) n o j r a ≠ 0) : Good A k x y := fun i l => by
  --> ⊢ mg (nth A k x y i) < 4611686018427387904
  by_contra z
  --> z : ¬mg (nth A k x y i) < 4611686018427387904  ⊢ False
  have B {g} (h : ∀ w e, ¬mg w < H₀ → g w e = BAD) : ¬fold A k x y g < BAD := fun b => (lt_of_sum b l).ne (h _ _ z)
  have u (lo hi) := @B (window · · lo hi) fun _ _ z => by simp [window, cut_eq, z]
  --> u : ∀ (lo hi : ℕ), ¬(fold A k x y fun x1 x2 => window x1 x2 lo hi) < 18446744073709551615
  have v (lo) := @B (piece md · · lo) fun _ _ z => by simp [piece, cut_eq, z]
  --> v : ∀ (lo : ℕ), ¬(fold A k x y fun x1 x2 => piece md x1 x2 lo) < 18446744073709551615
  simp [site, settle, total, finish, plain, center_eq, rnd_eq, u, v] at h

theorem rnd_sv {z y q w a} (h : rnd z y q w a ≠ 0) : (z ≠ 0 ∧ y ≠ 0) ∧
    |sv (rnd z y q w a) - sv z - ((y / q - 1 / 2) / 2 ^ 15 - 2 ^ 39) - (a * eta w + dither (y / q) w)| ≤ 1 / 2 ^ 16 := by
  rw [rnd_eq] at h ⊢
  --> h : (if z = 0 ∨ y = 0 then 0 else z + (y / q + w % 32768) / 32768 + w / 32768 * a - (549755813888 + 4096 * a)) ≠ 0
  --> ⊢ (z ≠ 0 ∧ y ≠ 0) ∧ |sv (if z = 0 ∨ y = 0 then 0 else z + (y / q + w % 32768) / 32768 + w / 32768 * a - (549755813888 + 4096 * a)) - sv z - … - (↑a * eta w + dither (y / q) w)| ≤ 1 / 2 ^ 16
  have k := fun z => h (if_pos z)
  --> k : z = 0 ∨ y = 0 → False
  rw [if_neg k] at h ⊢
  --> h : z + (y / q + w % 32768) / 32768 + w / 32768 * a - (549755813888 + 4096 * a) ≠ 0
  --> ⊢ (z ≠ 0 ∧ y ≠ 0) ∧ |sv (… - (549755813888 + 4096 * a)) - sv z - … - (↑a * eta w + dither (y / q) w)| ≤ 1 / 2 ^ 16
  refine ⟨not_or.1 k, ?_⟩
  --> ⊢ |sv (z + (y / q + w % 32768) / 32768 + w / 32768 * a - (549755813888 + 4096 * a)) - sv z - ((↑y / ↑q - 1 / 2) / 2 ^ 15 - 2 ^ 39) - (↑a * eta w + dither (y / q) w)| ≤ 1 / 2 ^ 16
  have a := Nat.cast_div_le (α := ℝ) (m := y) (n := q)
  --> h : z + (y / q + w % 32768) / 32768 + w / 32768 * a✝ - (549755813888 + 4096 * a✝) ≠ 0
  --> a : ↑(y / q) ≤ ↑y / ↑q
  --> ⊢ |sv (z + (y / q + w % 32768) / 32768 + w / 32768 * a✝ - (549755813888 + 4096 * a✝)) - sv z - … - (↑a✝ * eta w + dither (y / q) w)| ≤ 1 / 2 ^ 16
  have b := (y / q + w % 32768).div_add_mod 32768
  --> b : 32768 * ((y / q + w % 32768) / 32768) + (y / q + w % 32768) % 32768 = y / q + w % 32768
  have c := Nat.floor_div_eq_div (K := ℝ) y q ▸ Nat.lt_floor_add_one (y / q : ℝ)
  --> c : ↑y / ↑q < ↑(y / q) + 1
  rw [Nat.add_mod_mod, ← Nat.cast_inj (R := ℝ)] at b
  --> b : ↑(32768 * ((y / q + w % 32768) / 32768) + (y / q + w) % 32768) = ↑(y / q + w % 32768)
  rw [sv, sv, eta, dither, Nat.cast_sub (Nat.lt_of_sub_ne_zero h).le, abs_le]
  push_cast at a b c ⊢
  --> b : 32768 * ↑((y / q + w % 32768) / 32768) + ↑((y / q + w) % 32768) = ↑(y / q) + ↑(w % 32768)
  --> ⊢ (long)
  constructor <;> linarith only [a, b, c]

theorem Site.word {j} (s : Site f o k x y) (h : Fine f c) (hj : j < cnt o) : letI A := term c (mem f c) (top c.md o) k x y; letI p := ad (cell o j)
    letI S := fold A k x y; letI n := addends k x y; letI lo := ex (cell o j) + 512
    Good A k x y ∧ frac f c p = (if Wide n o then total S n (lo - 23) lo / 256 else (S (piece 0 · · lo) + 2) / 4) ∧ mem f c p ≠ 0 ∧
      mem f c p = site c.md S n o j (c.nz p) (amp f) := by
  obtain ⟨a, b, ej, ex, ey, l, -⟩ := word_ok (s.words.2 j hj)
  --> a : kind (ins f (ad (cell o j))) = k;  b : fo (ins f (ad (cell o j))) = o
  --> ej : fj (ins f (ad (cell o j))) = j;  ex : fx (ins f (ad (cell o j))) = x
  --> ey : fy (ins f (ad (cell o j))) = y;  l : ad (cell o j) < size f
  have e := mem_eq f c (ad (cell o j))
  --> e : mem f c (ad (cell o j)) = next f c (rd (mem f c) (ad (cell o j))) (ad (cell o j))
  --> ⊢ … ∧ (frac f c (ad (cell o j)) = if Wide (addends k x y) o then total … (addends k x y) (Env.ex (cell o j) + 512 - 23) (Env.ex (cell o j) + 512) / 256 else ((fold … k x y fun x1 x2 => piece 0 x1 x2 (Env.ex (cell o j) + 512)) + 2) / 4) ∧ …
  rw [next, step, scalar, terms, a, if_pos s.ge.1, b, ej, ex, ey] at e
  --> e : mem f c (ad (cell o j)) = site c.md (fold (addend c.inp (rd (mem f c) (ad (cell o j))) (ad (cell o j)) (top c.md o) k x y) k x y) (addends k x y) o j (c.nz (ad (cell o j))) (amp f)
  have g := good (e ▸ h _ l)
  --> g : Good (addend c.inp (rd (mem f c) (ad (cell o j))) (ad (cell o j)) (top c.md o) k x y) k x y
  let A := addend c.inp (rd (mem f c) (ad (cell o j))) (ad (cell o j)) (top c.md o) k x y
  have E (i l) : nth A k x y i = nth (term c (mem f c) (top c.md o) k x y) k x y i := addend_eq h s.ge.2 (fun z => by
    --> i : ℕ;  l : i ∈ range (outer k x y * Env.inner k y);  z : k = 8
    --> ⊢ Pair f (left k x y (i / Env.inner k y)) (right k y (i % Env.inner k y))
    simp only [z, outer_eq, inner_eq, left_eq, right_eq, if_true, mem_range] at l ⊢
    --> l : i < nl x * nl y  ⊢ Pair f (slab x (i / nl y)) (limb y (i % nl y))
    exact s.pre.2 z _ (Nat.div_lt_of_lt_mul (l.trans_eq (mul_comm ..))) _ (Nat.mod_lt _ (Nat.pos_of_lt_mul_left l))) (g i l)
  have T : fold A k x y = fold (term c (mem f c) (top c.md o) k x y) k x y := funext fun g => sum_congr rfl fun i l => congrArg (g · _) (E i l)
  rw [← T]
  --> ⊢ … ∧ (frac f c (ad (cell o j)) = if Wide (addends k x y) o then total (fold A k x y) (addends k x y) (Env.ex (cell o j) + 512 - 23) (Env.ex (cell o j) + 512) / 256 else ((fold A k x y …) + 2) / 4) ∧ mem f c (ad (cell o j)) ≠ 0 ∧ mem f c (ad (cell o j)) = site c.md (fold A k x y) (addends k x y) o j (c.nz (ad (cell o j))) (amp f)
  exact ⟨fun i l => E i l ▸ g i l, by rw [frac, terms, a, b, ej, ex, ey], h _ l, e⟩

theorem fold_bits {A lo hi B} (h : fold A k x y (cut · · lo hi B) < BAD) (a : lo ≠ 0) (b : hi = 0 ∨ lo ≤ hi) :
    (fold A k x y (cut · · lo hi B) - (B * addends k x y : ℕ)) * ulp lo = Bits A k x y hi - Bits A k x y lo := by
  rw [Bits, Bits, ← sub_mul, ← cuts_bits a b h, ulp_base, mul_comm (ulp 0), ← mul_assoc]; /-> ⊢ … * 2 ^ lo * ulp 0 = (↑(∑ i ∈ range (addends k x y), cut (nth A k x y i) (nth (fun x x_1 => expo k) k x y i) lo hi B) - ↑(B * addends k x y)) * 2 ^ lo * ulp 0 -/ rfl

theorem total_bits {A lo hi} : letI z := total (fold A k x y) (addends k x y) lo hi
    z ≠ 0 → lo ≠ 0 → hi = 0 ∨ lo ≤ hi → sv z * ulp lo = Bits A k x y hi - Bits A k x y lo := fun h => by
  --> ⊢ lo ≠ 0 → hi = 0 ∨ lo ≤ hi → sv (total (fold A k x y) (addends k x y) lo hi) * ulp lo = Bits A k x y hi - Bits A k x y lo
  rw [total, (center_sv h).2]; /-> ⊢ lo ≠ 0 → hi = 0 ∨ lo ≤ hi → (↑(fold A k x y fun x1 x2 => window x1 x2 lo hi) - ↑(288230376151711744 * addends k x y)) * ulp lo = Bits A k x y hi - Bits A k x y lo -/ exact fold_bits (center_sv h).1

theorem Bits_le (A) {n} (a : addends k x y ≤ n) (t) (h : t ≠ 0) : |Bits A k x y t| ≤ n * ulp t := by
  have u := ulp_pos 0
  --> u : 0 < ulp 0
  have := ulp_pos t
  --> this : 0 < ulp t
  grw [Bits, abs_mul, abs_of_pos u, abs_sum_le_sum_abs, sum_le_card_nsmul _ _ _ fun _ _ => bits_le h, card_range, nsmul_eq_mul, ← a, ulp_base t, mul_comm (ulp 0), mul_assoc]

theorem finish_sv {A a e r} (l : addends k x y ≤ 6) : letI z := fold A k x y (piece 0 · · (e + 512)); letI w := finish 0 a z (addends k x y) o (e + 512) r
    w ≠ 0 → |(sv w - (a * eta r + dither ((z + 2) / 4) r)) * ulp (e + 512) - Bits A k x y 0| ≤ ulp (e + 512) / 2 ^ 14 := fun h => by
  --> ⊢ |(sv (finish 0 a (fold A k x y fun x1 x2 => piece 0 x1 x2 (e + 512)) (addends k x y) o (e + 512) r) - (↑a * eta r + dither (((fold A k x y fun x1 x2 => piece 0 x1 x2 (e + 512)) + 2) / 4) r)) * ulp (e + 512) - Bits A k x y 0| ≤ ulp (e + 512) / 2 ^ 14
  simp only [finish, piece, if_true, Nat.reduceSubDiff] at h ⊢
  --> h : rnd (if (fold A k x y fun x1 x2 => cut x1 x2 (e + 495) 0 (2 ^ 61)) < 18446744073709551615 then 4611686018427387904 + 2 ^ 39 - addends k x y * 2 ^ 44 else 0) ((fold A k x y fun x1 x2 => cut x1 x2 (e + 495) 0 (2 ^ 61)) + 2) 4 r a ≠ 0
  --> ⊢ |(sv (rnd (if (fold A k x y fun x1 x2 => cut x1 x2 (e + 495) 0 (2 ^ 61)) < 18446744073709551615 then 4611686018427387904 + 2 ^ 39 - addends k x y * 2 ^ 44 else 0) ((fold A k x y fun x1 x2 => cut x1 x2 (e + 495) 0 (2 ^ 61)) + 2) 4 r a) - (↑a * eta r + dither (((fold A k x y fun x1 x2 => cut x1 x2 (e + 495) 0 (2 ^ 61)) + 2) / 4) r)) * ulp (e + 512) - Bits A k x y 0| ≤ ulp (e + 512) / 2 ^ 14
  obtain ⟨⟨z, -⟩, r⟩ := rnd_sv h
  --> h : rnd … … 4 r✝ a ≠ 0
  --> z : (if (fold A k x y fun x1 x2 => cut x1 x2 (e + 495) 0 (2 ^ 61)) < 18446744073709551615 then 4611686018427387904 + 2 ^ 39 - addends k x y * 2 ^ 44 else 0) ≠ 0
  --> ⊢ |(sv (rnd … … 4 r✝ a) - (↑a * eta r✝ + dither … r✝)) * ulp (e + 512) - Bits A k x y 0| ≤ ulp (e + 512) / 2 ^ 14
  obtain ⟨b, z⟩ := ite_ne_right_iff.1 z
  --> b : (fold A k x y fun x1 x2 => cut x1 x2 (e + 495) 0 (2 ^ 61)) < 18446744073709551615
  --> z : 4611686018427387904 + 2 ^ 39 - addends k x y * 2 ^ 44 ≠ 0
  generalize sv (rnd ..) = w at r ⊢
  --> w : ℝ
  --> r : |w - sv (if (fold A k x y fun x1 x2 => cut x1 x2 (e + 495) 0 (2 ^ 61)) < 18446744073709551615 then 4611686018427387904 + 2 ^ 39 - addends k x y * 2 ^ 44 else 0) - ((↑((fold A k x y fun x1 x2 => cut x1 x2 (e + 495) 0 (2 ^ 61)) + 2) / ↑4 - 1 / 2) / 2 ^ 15 - 2 ^ 39) - (↑a * eta r✝ + dither (((fold A k x y fun x1 x2 => cut x1 x2 (e + 495) 0 (2 ^ 61)) + 2) / 4) r✝)| ≤ 1 / 2 ^ 16
  --> ⊢ |(w - …) * ulp (e + 512) - Bits A k x y 0| ≤ ulp (e + 512) / 2 ^ 14
  rw [if_pos b, sv, Nat.cast_sub (Nat.lt_of_sub_ne_zero z).le] at r
  --> r : |w - (↑(4611686018427387904 + 2 ^ 39) - ↑(addends k x y * 2 ^ 44) - 4611686018427387904) - … - …| ≤ 1 / 2 ^ 16
  replace b := fold_bits b (by simp) (.inl rfl)
  --> b : (↑… - ↑(2 ^ 61 * addends k x y)) * ulp (e + 495) = Bits A k x y 0 - Bits A k x y (e + 495)
  replace l := Bits_le A l (e + 495) (by simp)
  --> l : |Bits A k x y (e + 495)| ≤ ↑6 * ulp (e + 495)
  have u := (ulp_pos (e + 495)).le
  --> u : 0 ≤ ulp (e + 495)
  rw [abs_le] at l r ⊢
  --> r : -(1 / 2 ^ 16) ≤ … ∧ w - (↑(4611686018427387904 + 2 ^ 39) - ↑(addends k x y * 2 ^ 44) - 4611686018427387904) - ((↑((fold A k x y fun x1 x2 => cut x1 x2 (e + 495) 0 (2 ^ 61)) + 2) / ↑4 - 1 / 2) / 2 ^ 15 - 2 ^ 39) - (↑a * eta r✝ + dither (((fold A k x y fun x1 x2 => cut x1 x2 (e + 495) 0 (2 ^ 61)) + 2) / 4) r✝) ≤ 1 / 2 ^ 16
  --> l : -(↑6 * ulp (e + 495)) ≤ Bits A k x y (e + 495) ∧ Bits A k x y (e + 495) ≤ ↑6 * ulp (e + 495)
  --> ⊢ -(ulp (e + 512) / 2 ^ 14) ≤ … ∧ (w - (↑a * eta r✝ + dither (((fold A k x y fun x1 x2 => cut x1 x2 (e + 495) 0 (2 ^ 61)) + 2) / 4) r✝)) * ulp (e + 512) - Bits A k x y 0 ≤ ulp (e + 512) / 2 ^ 14
  rw [ulp_add (e + 495) 17]
  --> ⊢ -(ulp (e + 495) * 2 ^ 17 / 2 ^ 14) ≤ … * (ulp (e + 495) * 2 ^ 17) - Bits A k x y 0 ∧ … * (ulp (e + 495) * 2 ^ 17) - Bits A k x y 0 ≤ ulp (e + 495) * 2 ^ 17 / 2 ^ 14
  push_cast at r b l ⊢
  --> l : -(6 * ulp (e + 495)) ≤ Bits A k x y (e + 495) ∧ Bits A k x y (e + 495) ≤ 6 * ulp (e + 495)
  --> b : (↑(fold A k x y fun x1 x2 => cut x1 x2 (e + 495) 0 2305843009213693952) - 2305843009213693952 * (↑(outer k x y) * ↑(Env.inner k y))) * ulp (e + 495) = …
  --> ⊢ -(ulp (e + 495) * 2 ^ 17 / 2 ^ 14) ≤ (w - (↑a * eta r✝ + dither (((fold A k x y fun x1 x2 => cut x1 x2 (e + 495) 0 2305843009213693952) + 2) / 4) r✝)) * (ulp (e + 495) * 2 ^ 17) - Bits A k x y 0 ∧ (w - (↑a * eta r✝ + dither (((fold A k x y fun x1 x2 => cut x1 x2 (e + 495) 0 2305843009213693952) + 2) / 4) r✝)) * (ulp (e + 495) * 2 ^ 17) - Bits A k x y 0 ≤ ulp (e + 495) * 2 ^ 17 / 2 ^ 14
  constructor <;> linarith only [l.1, l.2, b, mul_le_mul_of_nonneg_right r.1 u, mul_le_mul_of_nonneg_right r.2 u]

theorem Site.fixed {n} (s : Site f o k x y) (h : Fine f c) (c0 : c.md = 0) (hn : cnt o = n + 1) :
    letI p := ad (cell o n)
    |(X (mem f c) o - ideal c (mem f c) k x y) / two (ex (cell o n)) - (amp f * eta (c.nz p) + dither (frac f c p) (c.nz p))| ≤ 8e-5 := by
  have W := fun j => s.word h (j := j)
  have hv := s.near (W n (by omega)).1
  --> hv : |ideal c (mem f c) k x y - Bits (term c (mem f c) (top c.md o) k x y) k x y 0| ≤ 4 * if top c.md o = 0 then 0 else ulp (top c.md o)
  generalize term c _ _ k x y = A at W hv
  --> A : ℕ → ℕ → ℕ → ℕ → ℕ
  --> W : ∀ j < cnt o, Good A k x y ∧ (frac f c (ad (cell o j)) = if Wide (addends k x y) o then total (fold A k x y) (addends k x y) (ex (cell o j) + 512 - 23) (ex (cell o j) + 512) / 256 else ((fold A k x y fun x1 x2 => piece 0 x1 x2 (ex (cell o j) + 512)) + 2) / 4) ∧ mem f c (ad (cell o j)) ≠ 0 ∧ mem f c (ad (cell o j)) = site c.md (fold A k x y) (addends k x y) o j (c.nz (ad (cell o j))) (amp f)
  --> hv : |ideal c (mem f c) k x y - Bits A k x y 0| ≤ 4 * if top c.md o = 0 then 0 else ulp (top c.md o)
  rw [top, if_pos c0, if_neg (by simp), hn, Nat.add_sub_cancel] at hv
  --> hv : |ideal c (mem f c) k x y - Bits A k x y 0| ≤ 4 * ulp (ex (cell o n) + 494)
  by_cases wide : Wide (addends k x y) o <;> simp only [site, settle, wide, c0, hn, true_and, if_true, if_false, Nat.add_right_cancel_iff] at W
  swap
  --> wide : ¬Wide (addends k x y) o
  --> W : ∀ j < n + 1, Good A k x y ∧ frac f c (ad (cell o j)) = … ∧ mem f c (ad (cell o j)) ≠ 0 ∧ mem f c (ad (cell o j)) = finish 0 (amp f) (fold A k x y fun x1 x2 => piece 0 x1 x2 (ex (cell o j) + 512)) (addends k x y) o (ex (cell o j) + 512) (c.nz (ad (cell o j)))
  · obtain rfl : n = 0 := by rw [cnt_eq] at hn; clear * - hn wide; unfold Wide at wide; /-> hn : o / 16777216 % 4 = n + 1;  wide : ¬(6 < addends k x y ∨ o / 16777216 % 64 ≠ 1) -/ omega
    --> ⊢ |… / two (ex (cell o 0)) - (↑(amp f) * eta (c.nz (ad (cell o 0))) + dither (frac f c (ad (cell o 0))) (c.nz (ad (cell o 0))))| ≤ 8e-5
    obtain ⟨-, b, r, e⟩ := W 0 one_pos
    --> b : frac f c (ad (cell o 0)) = ((fold A k x y fun x1 x2 => piece 0 x1 x2 (ex (cell o 0) + 512)) + 2) / 4
    --> r : mem f c (ad (cell o 0)) ≠ 0
    --> e : mem f c (ad (cell o 0)) = finish 0 (amp f) (fold A k x y fun x1 x2 => piece 0 x1 x2 (ex (cell o 0) + 512)) (addends k x y) o (ex (cell o 0) + 512) (c.nz (ad (cell o 0)))
    replace r := finish_sv (not_lt.1 (mt .inl wide)) (e ▸ r)
    --> r : |(sv (finish 0 (amp f) (fold A k x y fun x1 x2 => piece 0 x1 x2 (ex (cell o 0) + 512)) (addends k x y) o (ex (cell o 0) + 512) (c.nz (ad (cell o 0)))) - (↑(amp f) * eta (c.nz (ad (cell o 0))) + dither (((fold A k x y fun x1 x2 => piece 0 x1 x2 (ex (cell o 0) + 512)) + 2) / 4) (c.nz (ad (cell o 0))))) * ulp (ex (cell o 0) + 512) - Bits A k x y 0| ≤ ulp (ex (cell o 0) + 512) / 2 ^ 14
    rw [b, X, hn, sum_range_one, e, two_ulp, div_sub' (ulp_pos _).ne', abs_div, abs_of_pos (ulp_pos _), div_le_iff₀ (ulp_pos _)]
    --> ⊢ |sv (finish 0 (amp f) (fold A k x y fun x1 x2 => piece 0 x1 x2 (ex (cell o 0) + 512)) (addends k x y) o (ex (cell o 0) + 512) (c.nz (ad (cell o 0)))) * ulp (ex (cell o 0) + 512) - ideal c (mem f c) k x y - ulp (ex (cell o 0) + 512) * (… + dither (((fold A k x y fun x1 x2 => piece 0 x1 x2 (ex (cell o 0) + 512)) + 2) / 4) (c.nz (ad (cell o 0))))| ≤ 8e-5 * ulp (ex (cell o 0) + 512)
    rw [ulp_add (_ + 494) 18] at r ⊢
    --> r : |… * (ulp (ex (cell o 0) + 494) * 2 ^ 18) - Bits A k x y 0| ≤ ulp (ex (cell o 0) + 494) * 2 ^ 18 / 2 ^ 14
    --> ⊢ |… * (ulp (ex (cell o 0) + 494) * 2 ^ 18) - ideal c (mem f c) k x y - ulp (ex (cell o 0) + 494) * 2 ^ 18 * …| ≤ 8e-5 * (ulp (ex (cell o 0) + 494) * 2 ^ 18)
    rw [abs_le] at r hv ⊢
    --> hv : -(4 * ulp (ex (cell o 0) + 494)) ≤ … ∧ ideal c (mem f c) k x y - Bits A k x y 0 ≤ 4 * ulp (ex (cell o 0) + 494)
    --> r : -(ulp (ex (cell o 0) + 494) * 2 ^ 18 / 2 ^ 14) ≤ … ∧ (sv (finish 0 (amp f) (fold A k x y fun x1 x2 => piece 0 x1 x2 (ex (cell o 0) + 512)) (addends k x y) o (ex (cell o 0) + 512) (c.nz (ad (cell o 0)))) - (↑(amp f) * eta (c.nz (ad (cell o 0))) + dither (((fold A k x y fun x1 x2 => piece 0 x1 x2 (ex (cell o 0) + 512)) + 2) / 4) (c.nz (ad (cell o 0))))) * (ulp (ex (cell o 0) + 494) * 2 ^ 18) - Bits A k x y 0 ≤ …
    --> ⊢ (long)
    constructor <;> linarith only [r.1, r.2, hv.1, hv.2, ulp_pos (ex (cell o 0) + 494)]
  --> wide : Wide (addends k x y) o
  --> W : ∀ j < n + 1, Good A k x y ∧ frac f c (ad (cell o j)) = … ∧ mem f c (ad (cell o j)) ≠ 0 ∧ mem f c (ad (cell o j)) = if j = n then rnd (total (fold A k x y) (addends k x y) (ex (cell o j) + 512) (whi o j)) (total (fold A k x y) (addends k x y) (ex (cell o j) + 512 - 23) (ex (cell o j) + 512)) 256 (c.nz (ad (cell o j))) (amp f) else total (fold A k x y) (addends k x y) (ex (cell o j) + 512) (whi o j)
  have l (j) (hj : j < cnt o) : whi o j = 0 ∨ ex (cell o j) + 512 ≤ whi o j := by
    have b := (word_ok (s.words.2 j hj)).2.2.2.2.2.2.2
    --> b : j = 0 ∨ ex (cell o j) ≤ ex (cell o (j - 1))
    clear * - b; rw [whi]; /-> ⊢ (if j = 0 then 0 else ex (cell o (j - 1)) + 512) = 0 ∨ ex (cell o j) + 512 ≤ if j = 0 then 0 else ex (cell o (j - 1)) + 512 -/ split_ifs <;> omega
  have S : ∑ j ∈ range n, sv (mem f c (ad (cell o j))) * two (ex (cell o j)) = Bits A k x y 0 - Bits A k x y (whi o n) := by
    refine sum_range_induction _ (fun j => Bits A k x y 0 - Bits A k x y (whi o j)) (sub_self _) _ fun j hj => ?_
    --> j : ℕ;  hj : j < n
    --> ⊢ Bits A k x y 0 - Bits A k x y (whi o (j + 1)) = Bits A k x y 0 - Bits A k x y (whi o j) + …
    obtain ⟨-, -, a, b⟩ := W j (by omega)
    --> a : mem f c (ad (cell o j)) ≠ 0
    --> b : mem f c (ad (cell o j)) = if j = n then rnd (total (fold A k x y) (addends k x y) (ex (cell o j) + 512) (whi o j)) (total (fold A k x y) (addends k x y) (ex (cell o j) + 512 - 23) (ex (cell o j) + 512)) 256 (c.nz (ad (cell o j))) (amp f) else total (fold A k x y) (addends k x y) (ex (cell o j) + 512) (whi o j)
    rw [if_neg hj.ne] at b
    --> b : mem f c (ad (cell o j)) = total (fold A k x y) (addends k x y) (ex (cell o j) + 512) (whi o j)
    rw [b, two_ulp, total_bits (b ▸ a) (by simp) (l j (by omega)), sub_add_sub_cancel]; /-> ⊢ Bits A k x y 0 - Bits A k x y (whi o (j + 1)) = Bits A k x y 0 - Bits A k x y (ex (cell o j) + 512) -/ rfl
  obtain ⟨-, b, r, e⟩ := W n n.lt_succ_self
  --> b : frac f c (ad (cell o n)) = total (fold A k x y) (addends k x y) (ex (cell o n) + 512 - 23) (ex (cell o n) + 512) / 256
  --> r : mem f c (ad (cell o n)) ≠ 0
  --> e : mem f c (ad (cell o n)) = if n = n then rnd (total (fold A k x y) (addends k x y) (ex (cell o n) + 512) (whi o n)) (total (fold A k x y) (addends k x y) (ex (cell o n) + 512 - 23) (ex (cell o n) + 512)) 256 (c.nz (ad (cell o n))) (amp f) else total (fold A k x y) (addends k x y) (ex (cell o n) + 512) (whi o n)
  rw [if_pos rfl] at e
  --> e : mem f c (ad (cell o n)) = …
  obtain ⟨⟨z, w⟩, r⟩ := rnd_sv (e ▸ r)
  --> z : total (fold A k x y) (addends k x y) (ex (cell o n) + 512) (whi o n) ≠ 0
  --> w : total (fold A k x y) (addends k x y) (ex (cell o n) + 512 - 23) (ex (cell o n) + 512) ≠ 0
  replace z := total_bits z (by simp) (l n (by omega))
  --> z : sv (total (fold A k x y) (addends k x y) (ex (cell o n) + 512) (whi o n)) * ulp (ex (cell o n) + 512) = Bits A k x y (whi o n) - Bits A k x y (ex (cell o n) + 512)
  replace w := total_bits w (by simp) (by simp)
  --> w : sv (total (fold A k x y) (addends k x y) (ex (cell o n) + 512 - 23) (ex (cell o n) + 512)) * ulp (ex (cell o n) + 512 - 23) = Bits A k x y (ex (cell o n) + 512) - Bits A k x y (ex (cell o n) + 512 - 23)
  have hT : addends k x y ≤ 16 * 16 := by
    clear * -
    have a : outer k x y ≤ 16 := by simp only [outer_eq, nl_eq, cnt_eq]; /-> ⊢ (if k = 8 then x / 1099511627776 % 16 else if k < 5 then x / 16777216 % 4 + y / 16777216 % 4 else if k = 6 then 1 else x / 16777216 % 4) ≤ 16 -/ split_ifs <;> omega
    have b : Env.inner k y ≤ 16 := by
      have a : np y ≤ 5 := by rw [np_eq]; /-> ⊢ min (y / 16777216 % 8) 4 + 1 ≤ 5 -/ omega
      have b : nh y ≤ 2 := by rw [nh_eq]; /-> ⊢ y / 134217728 % 2 + 1 ≤ 2 -/ omega
      have := Nat.mul_le_mul a b
      --> this : np y * nh y ≤ 5 * 2
      rw [inner_eq, nl_eq]; /-> ⊢ (if k = 8 then y / 1099511627776 % 16 else if k = 5 then np y * nh y else if k = 7 then nh y else 1) ≤ 16 -/ split_ifs <;> omega
    exact Nat.mul_le_mul a b
  replace hT := Bits_le A hT (ex (cell o n) + 489) (by simp)
  --> hT : |Bits A k x y (ex (cell o n) + 489)| ≤ ↑(16 * 16) * ulp (ex (cell o n) + 489)
  rw [sv] at w
  --> w : (↑… - 4611686018427387904) * ulp (ex (cell o n) + 512 - 23) = …
  have u := ulp_pos (ex (cell o n))
  --> u : 0 < ulp (ex (cell o n))
  rw [b, X, hn, sum_range_succ, S, e, two_ulp, abs_le, le_sub_iff_add_le, sub_le_iff_le_add, le_div_iff₀ (ulp_pos _), div_le_iff₀ (ulp_pos _)]
  simp only [abs_le, ulp_add, Nat.reduceSubDiff, pow_add (2 : ℝ) 489 23, pow_add (2 : ℝ) 489 5, Nat.reduceMul, Nat.cast_ofNat] at hT hv r z w ⊢
  --> hT : -(256 * (ulp (ex (cell o n)) * 2 ^ 489)) ≤ Bits A k x y (ex (cell o n) + 489) ∧ Bits A k x y (ex (cell o n) + 489) ≤ 256 * (ulp (ex (cell o n)) * 2 ^ 489)
  --> hv : -(4 * (ulp (ex (cell o n)) * (2 ^ 489 * 2 ^ 5))) ≤ … ∧ ideal c (mem f c) k x y - Bits A k x y 0 ≤ 4 * (ulp (ex (cell o n)) * (2 ^ 489 * 2 ^ 5))
  --> z : … * (ulp (ex (cell o n)) * (2 ^ 489 * 2 ^ 23)) = …
  --> w : (↑(total (fold A k x y) (addends k x y) (ex (cell o n) + 489) (ex (cell o n) + 512)) - 4611686018427387904) * (ulp (ex (cell o n)) * 2 ^ 489) = Bits A k x y (ex (cell o n) + 512) - Bits A k x y (ex (cell o n) + 489)
  --> ⊢ (long)
  replace u := mul_pos u (pow_pos (zero_lt_two (α := ℝ)) 489)
  --> u : 0 < ulp (ex (cell o n)) * 2 ^ 489  ⊢ (long)
  generalize (2 : ℝ) ^ 489 = q at hT hv z w u ⊢
  --> q : ℝ
  --> hT : -(256 * (ulp (ex (cell o n)) * q)) ≤ Bits A k x y (ex (cell o n) + 489) ∧ Bits A k x y (ex (cell o n) + 489) ≤ 256 * (ulp (ex (cell o n)) * q)
  --> hv : -(4 * (ulp (ex (cell o n)) * (q * 2 ^ 5))) ≤ … ∧ … ≤ 4 * (ulp (ex (cell o n)) * (q * 2 ^ 5))
  --> z : … * (ulp (ex (cell o n)) * (q * 2 ^ 23)) = …;  w : … * (ulp (ex (cell o n)) * q) = …
  --> u : 0 < ulp (ex (cell o n)) * q  ⊢ (long)
  constructor <;> linarith only [hT.1, hT.2, hv.1, hv.2, z, w, u, mul_le_mul_of_nonneg_right r.1 u.le, mul_le_mul_of_nonneg_right r.2 u.le]

theorem Site.modulo (s : Site f o k x y) (h : Fine f c) (c1 : c.md % 2 = 1) :
    X (mem f c) o - ideal c (mem f c) k x y ∈ Null c.md := by
  have c0 : c.md ≠ 0 := by omega
  obtain ⟨g, -, r, e⟩ := s.word h s.words.1
  --> g : Good (term c (mem f c) (top c.md o) k x y) k x y;  r : mem f c (ad (cell o 0)) ≠ 0
  --> e : mem f c (ad (cell o 0)) = site c.md (fold (term c (mem f c) (top c.md o) k x y) k x y) (addends k x y) o 0 (c.nz (ad (cell o 0))) (amp f)
  have hv := s.near g
  --> hv : |ideal c (mem f c) k x y - Bits (term c (mem f c) (top c.md o) k x y) k x y 0| ≤ 4 * if top c.md o = 0 then 0 else ulp (top c.md o)
  generalize term c _ _ k x y = T at *
  --> T : ℕ → ℕ → ℕ → ℕ → ℕ;  g : Good T k x y
  --> e : mem f c (ad (cell o 0)) = site c.md (fold T k x y) (addends k x y) o 0 (c.nz (ad (cell o 0))) (amp f)
  --> hv : |ideal c (mem f c) k x y - Bits T k x y 0| ≤ 4 * if top c.md o = 0 then 0 else ulp (top c.md o)
  rw [site, settle, if_neg (c0 ·.1), finish, if_neg c0] at e
  --> e : mem f c (ad (cell o 0)) = if cnt o = 1 then plain c.md (center (fold T k x y fun x1 x2 => piece c.md x1 x2 (ex (cell o 0) + 512)) (288230376151711744 * addends k x y)) (ex (cell o 0) + 512) else 0
  obtain ⟨n, e⟩ := of_ite e r
  --> n : cnt o = 1;  e : … = mem f c (ad (cell o 0))
  have a := fun z => r (e.symm.trans (if_pos z))
  --> a : center (fold T k x y fun x1 x2 => piece c.md x1 x2 (ex (cell o 0) + 512)) (288230376151711744 * addends k x y) = 0 → False
  rw [plain, if_neg a, fast_eq] at e
  --> e : (red c.md … * powmod (ex (cell o 0) + 512) (c.md / 2 + 1) c.md + c.md / 2) % c.md + 4611686018427387904 - c.md / 2 = mem f c (ad (cell o 0))
  rw [top, if_neg c0, if_pos rfl, mul_zero, abs_nonpos_iff, sub_eq_zero] at hv
  --> hv : ideal c (mem f c) k x y = Bits T k x y 0
  have A {lo} : letI z := center (fold T k x y (piece c.md · · lo)) (OFF * addends k x y); z ≠ 0 → sv z * ulp 0 - Bits T k x y 0 ∈ Null c.md := fun a => by
    --> lo : ℕ
    --> a : center (fold T k x y fun x1 x2 => piece c.md x1 x2 lo) (288230376151711744 * addends k x y) ≠ 0
    --> ⊢ sv (center (fold T k x y fun x1 x2 => piece c.md x1 x2 lo) (288230376151711744 * addends k x y)) * ulp 0 - Bits T k x y 0 ∈ Null c.md
    have P {w} (e) (l : mg w < H₀) : (piece c.md w e lo - OFF - bits w e 0) * ulp 0 ∈ Null c.md :=
      null_of (red c.md w * powmod e 2 c.md - (w - H₀) * 2 ^ e) (x := ulp 0) (mul_mem (two_dyad _) (two_dyad _))
        (by simp [red_cast c0, powmod_cast]) (by rw [piece, if_neg c0, if_pos l, fast_eq, bits_zero, sv]; push_cast; /-> w e : ℕ;  l : mg w < 4611686018427387904  ⊢ (288230376151711744 + ↑(red c.md w) * ↑(powmod e 2 c.md) - 288230376151711744 - (↑w - 4611686018427387904) * 2 ^ e) * ulp 0 = ulp 0 * (↑(red c.md w) * ↑(powmod e 2 c.md) - (↑w - 4611686018427387904) * 2 ^ e) -/ ring)
    refine Set.mem_of_eq_of_mem ?_ (sum_mem fun i l => P (nth (fun _ _ => expo k) k x y i) (g i l))
    --> ⊢ … = ∑ c_1 ∈ range (outer k x y * Env.inner k y), (↑(piece c.md (nth T k x y c_1) (nth (fun x x_1 => expo k) k x y c_1) lo) - 288230376151711744 - bits (nth T k x y c_1) (nth (fun x x_1 => expo k) k x y c_1) 0) * ulp 0
    rw [(center_sv a).2, fold, Bits, ← sum_mul, ← sub_mul]; simp [mul_comm]
  replace A := A a
  --> A : sv (center (fold T k x y fun x1 x2 => piece c.md x1 x2 (ex (cell o 0) + 512)) …) * ulp 0 - Bits T k x y 0 ∈ Null c.md
  generalize center _ _ = w at A e
  --> w : ℕ;  A : sv w * ulp 0 - Bits T k x y 0 ∈ Null c.md
  --> e : (red c.md w * … + c.md / 2) % c.md + 4611686018427387904 - c.md / 2 = mem f c (ad (cell o 0))
  rw [X, n, sum_range_one, hv, ← sub_add_sub_cancel _ (sv w * ulp 0), two_ulp, ulp_base]
  --> ⊢ sv (mem f c (ad (cell o 0))) * (ulp 0 * 2 ^ (ex (cell o 0) + 512)) - sv w * ulp 0 + (sv w * ulp 0 - Bits T k x y 0) ∈ Null c.md
  generalize ex _ + 512 = E at e
  --> E : ℕ
  --> e : (red c.md w * powmod E (c.md / 2 + 1) c.md + c.md / 2) % c.md + 4611686018427387904 - c.md / 2 = mem f c (ad (cell o 0))
  --> ⊢ sv (mem f c (ad (cell o 0))) * (ulp 0 * 2 ^ E) - sv w * ulp 0 + (sv w * ulp 0 - Bits T k x y 0) ∈ Null c.md
  refine add_mem (null_of ((mem f c (ad (cell o 0)) - H₀) * 2 ^ E - (w - H₀)) (x := ulp 0) (mul_mem (two_dyad _) (two_dyad _)) ?_
    (by rw [sv, sv]; push_cast; ring)) A
  --> ⊢ ↑((↑(mem f c (ad (cell o 0))) - 4611686018427387904) * 2 ^ E - (↑w - 4611686018427387904)) = 0
  rw [← e] at r ⊢
  --> r : (red c.md w * powmod E (c.md / 2 + 1) c.md + c.md / 2) % c.md + 4611686018427387904 - c.md / 2 ≠ 0
  --> ⊢ ↑((↑((red c.md w * powmod E (c.md / 2 + 1) c.md + c.md / 2) % c.md + 4611686018427387904 - c.md / 2) - 4611686018427387904) * 2 ^ E - (↑w - 4611686018427387904)) = 0
  have := half_cast c1 E
  --> this : ↑(c.md / 2 + 1) ^ E * 2 ^ E = 1
  generalize c.md / 2 = g at *
  --> g : ℕ;  r : (red c.md w * powmod E (g + 1) c.md + g) % c.md + 4611686018427387904 - g ≠ 0
  --> e : (red c.md w * powmod E (g + 1) c.md + g) % c.md + 4611686018427387904 - g = mem f c (ad (cell o 0))
  --> this : ↑(g + 1) ^ E * 2 ^ E = 1
  --> ⊢ ↑((↑((red c.md w * powmod E (g + 1) c.md + g) % c.md + 4611686018427387904 - g) - 4611686018427387904) * 2 ^ E - (↑w - 4611686018427387904)) = 0
  simp only [Int.cast_sub, Int.cast_mul, Int.cast_natCast]
  --> ⊢ (… - ↑4611686018427387904) * ↑(2 ^ E) - (↑w - ↑4611686018427387904) = 0
  push_cast [(Nat.lt_of_sub_ne_zero r).le, ZMod.natCast_mod, red_cast c0, powmod_cast] at this ⊢
  --> this : (↑g + 1) ^ E * 2 ^ E = 1
  --> ⊢ ((↑w - 4611686018427387904) * (↑g + 1) ^ E + ↑g + 4611686018427387904 - ↑g - 4611686018427387904) * 2 ^ E - (↑w - 4611686018427387904) = 0
  linear_combination (w - H₀) * this

end
end Eng.VM
end

section -- Eng.Judge
/-! The judgments are sound, modulo any subgroup that contains the errors of the scalar steps. -/
namespace Eng.VM
open Finset Env Eqs
open scoped Kronecker Matrix
noncomputable section
variable [Env] [Laws]

structure Backend (f : ℕ) (ι : Type) where
  c : ι → Mode
  N : AddSubgroup (ι → ℝ)
  fine ω : Fine f (c ω)
  smul {v w} (q) : modular f = 0 ∨ v < nbig → w ∈ N → tv v q • w ∈ N
  site {o k x y} : Site f o k x y → (fun ω => X (mem f (c ω)) o - ideal (c ω) (mem f (c ω)) k x y) ∈ N

theorem moved (m) {z x d} (h : z = x + d ∧ z / W₀ = x / W₀) : X (fun a => m (a + d)) x = X m z := by
  have : z % W₀ = x % W₀ + d := by omega
  simp only [X, cnt_eq, cell_eq, ad_eq, ex_eq, h.2, this, add_mul, ← add_assoc, Nat.add_mul_mod_self_right, Nat.add_mul_div_right _ _ (show 0 < 4096 by simp)]

theorem null_eq {v q} (h : null v q = 1) : tv v q = 0 := by
  replace h := null_ok h
  --> h : if v < nbig then (if v < nbig then big v q else 1) / 1024 = 9007199254740992 ∧ (if v < nbig then big v q else 1) % 2 = 0 else Env.val v q = 0 ∧ tol v q = 0
  split_ifs at h with c
  --> c : v < nbig;  h : big v q / 1024 = 9007199254740992 ∧ big v q % 2 = 0
  · simp [tv_big q c, val_eq, c.not_ge, fl_eq, h]
  --> c : ¬v < nbig;  h : Env.val v q = 0 ∧ tol v q = 0
  · simpa [h] using Laws.close v q

theorem has_rule {j f k tr L R s t} (h : has j f k tr L R s t = 1) : rule j f k tr L R s t = 1 := by
  have := has_ok h
  --> this : j < njud ∧ jf j 0 = f ∧ jf j 1 = k ∧ jf j 2 = tr ∧ jf j 3 = L ∧ jf j 4 = R ∧ jf j 5 = s ∧ jf j 6 = t
  simpa only [this] using sound_ok Laws.isSound j this.1

theorem loc_find : loc = find := by
  ext t e; rw [loc_eq]; /-> t e : ℕ  ⊢ (if tf t 0 ≠ 0 ∧ t ≠ 0 then place t e else find t e) = find t e -/ exact ite_eq_right_iff.2 fun h => by rw [find_eq, if_neg h.2, if_pos h.1, if_neg t.lt_irrefl]
theorem loc_zero (e) : loc 0 e = 0 := by rw [loc_find, find_eq, if_pos rfl]
theorem X_zero (m) : X m 0 = 0 := by simp [X, cnt_eq]
theorem nothing_eq {R n t l r i} (h : nothing R n t l r = 1) (k : i < n) : loc t ((l * n + i) * R + r) = 0 :=
  (nothing_ok h).elim (fun h => by rw [h, loc_zero]) (·.2 i k)

theorem cat_eq {L R m n a b t l r i} (h : cat L R m n a b t = 1) (hl : l < L) (hr : r < R) (hi : i < m + n) :
    loc t ((l * (m + n) + i) * R + r) = if i < m then loc a ((l * m + i) * R + r) else loc b ((l * n + (i - m)) * R + r) := by
  obtain h | h := (cat_ok h).symm; /-> h : ∀ l < L, ∀ r < R, ∀ i < m + n, loc t ((l * (m + n) + i) * R + r) = if i < m then loc a ((l * m + i) * R + r) else loc b ((l * n + (i - m)) * R + r) -/ · exact h l hl r hr i hi
  --> h : tf t 0 = 0 ∧ tf t 1 = (m + n) * R ∧ tf t 2 = m * R ∧ tf t 3 = a ∧ tf t 4 = b ∧ a < t ∧ b < t
  have e : i * R + r < m * R ↔ i < m := ⟨fun h => Nat.lt_of_mul_lt_mul_right (le_self_add.trans_lt h), (idx_lt · hr)⟩
  rw [add_mul, mul_assoc, add_assoc, loc_find, find_eq, if_neg (by omega)]
  --> ⊢ (if (if tf t 0 ≠ 0 then t else side t (l * ((m + n) * R) + (i * R + r))) < t then find (if tf t 0 ≠ 0 then t else side t (l * ((m + n) * R) + (i * R + r))) (inside (l * ((m + n) * R) + (i * R + r)) (tf t 1) (tf t 2)) else place t (l * ((m + n) * R) + (i * R + r))) = if i < m then find a ((l * m + i) * R + r) else find b ((l * n + (i - m)) * R + r)
  by_cases c : i < m <;> simp only [side_eq, inside_eq, h, idx_eq (idx_lt hi hr), e, c, ne_eq, not_true, if_true, if_false]
  --> c : i < m  ⊢ find a (l * (m * R) + (i * R + r)) = find a ((l * m + i) * R + r)
  · exact congrArg _ (by ring)
  --> c : ¬i < m
  --> ⊢ find b (l * ((m + n) * R - m * R) + (i * R + r - m * R)) = find b ((l * n + (i - m)) * R + r)
  obtain ⟨i, rfl⟩ := Nat.exists_eq_add_of_le (not_lt.1 c)
  --> hi : m + i < m + n;  e : (m + i) * R + r < m * R ↔ m + i < m;  c : ¬m + i < m
  --> ⊢ find b (l * ((m + n) * R - m * R) + ((m + i) * R + r - m * R)) = find b ((l * n + (m + i - m)) * R + r)
  simp only [add_mul, add_assoc, mul_assoc, Nat.add_sub_cancel_left]

theorem adds_eq {f n k a b t e} (h : adds f n k a b t = 1) (l : e < n) :
    (loc b e = 0 ∧ loc t e = loc a e ∨ k = 3 ∧ loc a e = 0 ∧ loc t e = loc b e) ∨ scal f (loc t e) k (loc a e) (loc b e) = 1 := by
  obtain h | h := adds_ok h
  --> h : alone k a b t = 1
  exacts [by obtain h | h := alone_ok h <;> simp [h, loc_zero], (flag (h e l)).imp_left alone_ok]

namespace Backend
variable {f : ℕ} {ι : Type} (B : Backend f ι)

def Val (x : ℕ) (w : ι → ℝ) : Prop := (fun ω => X (mem f (B.c ω)) x - w ω) ∈ B.N

variable {B}
theorem Val.congr {x a b} (h : B.Val x a) {w} (k : w ∈ B.N) (e : ∀ ω, a ω - b ω = w ω) : B.Val x b := by
  unfold Val; convert add_mem h k; /-> x✝ : ι  ⊢ X (mem f (B.c x✝)) x - b x✝ = ((fun ω => X (mem f (B.c ω)) x - a ω) + w) x✝ -/ simp [← e]

theorem Val.add {n s t o e a b} (h : adds f n 3 s t o = 1) (l : e < n) (p : B.Val (loc s e) a) (q : B.Val (loc t e) b) : B.Val (loc o e) (a + b) := by
  refine Val.congr (a := fun ω => ideal (B.c ω) (mem f (B.c ω)) 3 (loc s e) (loc t e)) ?_ (add_mem p q) fun _ => by simp [ideal]; /-> x✝ : ι  ⊢ X (mem f (B.c x✝)) (loc s e) + X (mem f (B.c x✝)) (loc t e) - (a x✝ + b x✝) = X (mem f (B.c x✝)) (loc s e) - a x✝ + (X (mem f (B.c x✝)) (loc t e) - b x✝) -/ ring
  --> ⊢ B.Val (loc o e) fun ω => ideal (B.c ω) (mem f (B.c ω)) 3 (loc s e) (loc t e)
  refine (adds_eq h l).elim (fun h => Set.mem_of_eq_of_mem (funext fun _ => ?_) B.N.zero_mem) fun h => B.site ⟨h, by simp, by simp⟩
  --> h : loc t e = 0 ∧ loc o e = loc s e ∨ 3 = 3 ∧ loc s e = 0 ∧ loc o e = loc t e;  x✝ : ι
  --> ⊢ X (mem f (B.c x✝)) (loc o e) - (fun ω => ideal (B.c ω) (mem f (B.c ω)) 3 (loc s e) (loc t e)) x✝ = 0 x✝
  obtain h | h := h <;> simp [ideal, h, X_zero]
theorem Val.sub {n s t o e a b} (h : adds f n 4 s t o = 1) (l : e < n) (p : B.Val (loc s e) a) (q : B.Val (loc t e) b) : B.Val (loc o e) (a - b) := …  -- left out, as it's much like another proof

theorem Val.lin {v o n a} {q x : ℕ → ℕ} {w : ℕ → ι → ℝ} (hv : modular f = 0 ∨ v < nbig) (h : B.Val o a)
    (k : ∀ j < n, B.Val (x j) (w j)) (e : ∀ ω, a ω = ∑ j ∈ range n, tv v (q j) * X (mem f (B.c ω)) (x j)) :
    B.Val o (∑ j ∈ range n, tv v (q j) • w j) :=
  h.congr (sum_mem fun j hj => B.smul (q j) hv (k j (mem_range.1 hj))) fun _ => by simp [e, mul_sub]

theorem fiber {g h v o a b m n R s t l r i} {w : ℕ → ι → ℝ} (hv : modular f = 0 ∨ v < nbig) (hg : lays g h v o a b m n = 1)
    (k : nothing R n s l r = 1 ∧ nothing R m t l r = 1 ∨ if h = 1 then dense f g R m n s t l r = 1 else sparse f g h R m n s t l r = 1)
    (hw : ∀ j < n, B.Val (loc s ((l * n + j) * R + r)) (w j)) (hi : i < m) (hn : h < 2 ∨ i < n) :
    B.Val (loc t ((l * m + i) * R + r)) (if h < 2 then ∑ j ∈ range n, tv v (o + pat a i + pat b j) • w j else tv v (o + pat a i) • w i) := by
  obtain k | k := k
  --> k : nothing R n s l r = 1 ∧ nothing R m t l r = 1
  · have z {j} (l : j < n) := hw j l
    --> z : ∀ {j : ℕ}, j < n → B.Val (loc s ((l * n + j) * R + r)) (w j)
    simp +contextual only [nothing_eq k.1, nothing_eq k.2 hi, Val, X_zero, zero_sub, ← Pi.neg_def, neg_mem_iff] at z ⊢
    --> z : ∀ {j : ℕ}, j < n → w j ∈ B.N
    --> ⊢ (if h < 2 then ∑ j ∈ range n, tv v (o + pat a i + pat b j) • w j else tv v (o + pat a i) • w i) ∈ B.N
    split_ifs with c
    --> c : h < 2  ⊢ ∑ j ∈ range n, tv v (o + pat a i + pat b j) • w j ∈ B.N
    exacts [sum_mem fun j l => B.smul _ hv (z (mem_range.1 l)), B.smul _ hv (z (hn.resolve_left c))]

  --> k : if h = 1 then dense f g R m n s t l r = 1 else sparse f g h R m n s t l r = 1
  replace hg := lays_ok hg
  --> hg : g < nlay ∧ gf g 0 = h ∧ gf g 1 = v ∧ gf g 2 = o ∧ gf g 3 = a ∧ gf g 4 = b ∧ gf g 5 = m ∧ gf g 6 = n
  have z : i / 64 % 8 < 8 := Nat.mod_lt _ (by simp)
  replace hg := layout_ok (by simpa only [hg, idx_eq z] using (flag (valid_ok Laws.isValid _ ((idx_lt hg.1 z).trans_eq (mul_comm ..)))).resolve_left (by
    --> ⊢ ¬gf ((g * 8 + i / 64 % 8) / 8) 5 ≤ 64 * ((g * 8 + i / 64 % 8) % 8)
    simp only [hg, idx_eq z]; clear * - hi; omega) : layout (i / 64 % 8) g h v o a b m n = 1)

  by_cases h1 : h = 1
  --> h1 : h = 1
  · rw [if_pos h1] at k hg
    --> k : dense f g R m n s t l r = 1;  hg : drows (i / 64 % 8) g v o a b m n = 1
    rw [if_pos (by omega)]
    --> ⊢ B.Val (loc t ((l * m + i) * R + r)) (∑ j ∈ range n, tv v (o + pat a i + pat b j) • w j)
    have D := dense_eq (dense_ok k).1 hg hi
    --> D : (∀ a < nl (lrow g i), ∀ b < nl (fy (made f (loc t ((l * m + 0) * R + r)))), Pair f (slab (lrow g i) a) (limb (fy (made f (loc t ((l * m + 0) * R + r)))) b)) ∧ ∀ (c : Mode), Fine f c → Dots (mem f c) (lrow g i) (fy (made f (loc t ((l * m + 0) * R + r)))) = ∑ j ∈ range n, tv v (o + pat a i + pat b j) * X (mem f c) (loc s ((l * n + j) * R + r))
    exact Val.lin hv (B.site ⟨flag ((dense_ok k).2 i hi), by simp, by simp, fun _ => D.1⟩) hw fun ω => D.2 _ (B.fine ω)

  --> h1 : ¬h = 1
  rw [if_neg h1] at k hg
  --> k : sparse f g h R m n s t l r = 1
  obtain ⟨hu, k⟩ := sparse_ok k
  --> hu : (if shares g = 0 then 0 else made f (loc t ((l * m + 0) * R + r))) = 0 ∨ h = 0 ∧ ∀ j < n, (if shifted (loc s ((l * n + j) * R + r)) (fx (if shares g = 0 then 0 else made f (loc t ((l * m + 0) * R + r)))) (cw (fy (if shares g = 0 then 0 else made f (loc t ((l * m + 0) * R + r)))) j) = 1 then 1 else 0) = 1
  obtain ⟨hs, hr, hp, hm⟩ := flag (k i hi)
  --> hs : scal f (loc t ((l * m + i) * R + r)) 5 (fx (made f (loc t ((l * m + i) * R + r)))) (fy (made f (loc t ((l * m + i) * R + r)))) = 1
  --> hr : row (fy (made f (loc t ((l * m + i) * R + r)))) = lrow g i
  --> hp : np (fy (made f (loc t ((l * m + i) * R + r)))) ≤ pieces (lrow g i)
  obtain ⟨ok, rfl, hh⟩ := flag ((hg i hi).neg_resolve_left rfl)
  --> ok : rowok (lrow g i) = 1;  hv : modular f = 0 ∨ cv (lrow g i) < nbig
  --> hh : if h = 0 then (if (∀ k < ck (lrow g i), col 0 i (cp (lrow g i) + k) < n ∧ cq (cp (lrow g i) + k) = o + pat a i + pat b (col 0 i (cp (lrow g i) + k))) ∧ ∀ j < n, null (cv (lrow g i)) (o + pat a i + pat b j) = 1 ∨ hits i (lrow g i) j = 1 then 1 else 0) = 1 else ck (lrow g i) = 1 ∧ col h i (cp (lrow g i)) = i ∧ i < n ∧ cq (cp (lrow g i)) = o + pat a i
  --> ⊢ B.Val (loc t ((l * m + i) * R + r)) (if h < 2 then ∑ j ∈ range n, tv (cv (lrow g i)) (o + pat a i + pat b j) • w j else tv (cv (lrow g i)) (o + pat a i) • w i)
  clear k hg
  generalize lrow g i = z, (if shares g = 0 then 0 else _) = q at *
  --> z q : ℕ
  --> hu : q = 0 ∨ h = 0 ∧ ∀ j < n, (if shifted (loc s ((l * n + j) * R + r)) (fx q) (cw (fy q) j) = 1 then 1 else 0) = 1
  --> hr : row (fy (made f (loc t ((l * m + i) * R + r)))) = z
  --> hp : np (fy (made f (loc t ((l * m + i) * R + r)))) ≤ pieces z
  --> hm : if q = 0 then ck z = 0 ∨ ck z = 1 ∧ (if shifted (loc s ((l * n + col h i (cp z)) * R + r)) (fx (made f (loc t ((l * m + i) * R + r)))) (cw (fy (made f (loc t ((l * m + i) * R + r)))) (tc (cp z))) = 1 then 1 else 0) = 1 else fx (made f (loc t ((l * m + i) * R + r))) = fx q ∧ cr (fy (made f (loc t ((l * m + i) * R + r)))) = cr (fy q)
  --> ok : rowok z = 1;  hv : modular f = 0 ∨ cv z < nbig
  --> hh : if h = 0 then (if (∀ k < ck z, col 0 i (cp z + k) < n ∧ cq (cp z + k) = o + pat a i + pat b (col 0 i (cp z + k))) ∧ ∀ j < n, null (cv z) (o + pat a i + pat b j) = 1 ∨ hits i z j = 1 then 1 else 0) = 1 else ck z = 1 ∧ col h i (cp z) = i ∧ i < n ∧ cq (cp z) = o + pat a i
  --> ⊢ B.Val (loc t ((l * m + i) * R + r)) (if h < 2 then ∑ j ∈ range n, tv (cv z) (o + pat a i + pat b j) • w j else tv (cv z) (o + pat a i) • w i)
  subst hr
  --> z : i / 64 % 8 < 8
  --> hp : np (fy (made f (loc t ((l * m + i) * R + r)))) ≤ pieces (row (fy (made f (loc t ((l * m + i) * R + r)))))
  --> ok : rowok (row (fy (made f (loc t ((l * m + i) * R + r))))) = 1
  --> hv : modular f = 0 ∨ cv (row (fy (made f (loc t ((l * m + i) * R + r))))) < nbig
  --> ⊢ B.Val (loc t ((l * m + i) * R + r)) (if h < 2 then ∑ j ∈ range n, tv (cv (row (fy (made f (loc t ((l * m + i) * R + r)))))) (o + pat a i + pat b j) • w j else tv (cv (row (fy (made f (loc t ((l * m + i) * R + r)))))) (o + pat a i) • w i)
  generalize fy (made ..) = y, fx (made ..) = x at *
  --> y x : ℕ;  hs : scal f (loc t ((l * m + i) * R + r)) 5 x y = 1;  hp : np y ≤ pieces (row y)
  --> hm : if q = 0 then ck (row y) = 0 ∨ ck (row y) = 1 ∧ (if shifted (loc s ((l * n + col h i (cp (row y))) * R + r)) x (cw y (tc (cp (row y)))) = 1 then 1 else 0) = 1 else x = fx q ∧ cr y = cr (fy q)
  --> ok : rowok (row y) = 1;  hv : modular f = 0 ∨ cv (row y) < nbig
  --> hh : if h = 0 then (if (∀ k < ck (row y), col 0 i (cp (row y) + k) < n ∧ cq (cp (row y) + k) = o + pat a i + pat b (col 0 i (cp (row y) + k))) ∧ ∀ j < n, null (cv (row y)) (o + pat a i + pat b j) = 1 ∨ hits i (row y) j = 1 then 1 else 0) = 1 else ck (row y) = 1 ∧ col h i (cp (row y)) = i ∧ i < n ∧ cq (cp (row y)) = o + pat a i
  --> ⊢ B.Val (loc t ((l * m + i) * R + r)) (if h < 2 then ∑ j ∈ range n, tv (cv (row y)) (o + pat a i + pat b j) • w j else tv (cv (row y)) (o + pat a i) • w i)
  have M {k} (c : k < ck (row y)) : letI j := col h i (cp (row y) + k); j < n → shifted (loc s ((l * n + j) * R + r)) x (cw y (tc (cp (row y) + k))) = 1 := fun l => by
    --> hw : ∀ j < n, B.Val (loc s ((l✝ * n + j) * R + r)) (w j);  k✝ : sparse f g h R m n s t l✝ r = 1
    --> hu : q = 0 ∨ h = 0 ∧ ∀ j < n, (if shifted (loc s ((l✝ * n + j) * R + r)) (fx q) (cw (fy q) j) = 1 then 1 else 0) = 1
    --> hs : scal f (loc t ((l✝ * m + i) * R + r)) 5 x y = 1
    --> hm : if q = 0 then ck (row y) = 0 ∨ ck (row y) = 1 ∧ (if shifted (loc s ((l✝ * n + col h i (cp (row y))) * R + r)) x (cw y (tc (cp (row y)))) = 1 then 1 else 0) = 1 else x = fx q ∧ cr y = cr (fy q)
    --> k : ℕ;  c : k < ck (row y);  l : col h i (cp (row y) + k) < n
    --> ⊢ shifted (loc s ((l✝ * n + col h i (cp (row y) + k)) * R + r)) x (cw y (tc (cp (row y) + k))) = 1
    obtain ⟨-, hm⟩ | ⟨e, u⟩ := ite_prop_iff_or.1 hm
    --> hm : ck (row y) = 0 ∨ ck (row y) = 1 ∧ (if shifted (loc s ((l✝ * n + col h i (cp (row y))) * R + r)) x (cw y (tc (cp (row y)))) = 1 then 1 else 0) = 1
    · obtain rfl : k = 0 := by omega
      --> ⊢ shifted (loc s ((l✝ * n + col h i (cp (row y) + 0)) * R + r)) x (cw y (tc (cp (row y) + 0))) = 1
      exact flag (hm.resolve_left c.ne').2
    --> e : ¬q = 0;  u : x = fx q ∧ cr y = cr (fy q)
    obtain ⟨rfl, z⟩ := hu.resolve_left e
    --> c : k✝ < ck (row y)
    --> z : ∀ j < n, (if shifted (loc s ((l✝ * n + j) * R + r)) (fx q) (cw (fy q) j) = 1 then 1 else 0) = 1
    --> hn : 0 < 2 ∨ i < n;  k : sparse f g 0 R m n s t l✝ r = 1;  h1 : ¬0 = 1;  hu : q = 0 ∨ 0 = 0 ∧ …
    --> hm : if q = 0 then ck (row y) = 0 ∨ ck (row y) = 1 ∧ (if shifted (loc s ((l✝ * n + col 0 i (cp (row y))) * R + r)) x (cw y (tc (cp (row y)))) = 1 then 1 else 0) = 1 else x = fx q ∧ cr y = cr (fy q)
    --> hh : if 0 = 0 then … else ck (row y) = 1 ∧ col 0 i (cp (row y)) = i ∧ …
    --> l : col 0 i (cp (row y) + k✝) < n
    --> ⊢ shifted (loc s ((l✝ * n + col 0 i (cp (row y) + k✝)) * R + r)) x (cw y (tc (cp (row y) + k✝))) = 1
    simpa [u, cw_eq, col_eq] using flag (z _ l)
  have V (hc : ∀ k < ck (row y), col h i (cp (row y) + k) < n) := Val.lin (q := fun k => cq (cp (row y) + k)) hv
    (B.site ⟨hs, by simp, fun _ => ⟨ok, hp⟩, by simp⟩) (fun k hk => hw _ (hc k hk)) fun ω =>
      (if_pos rfl).trans (sum_congr rfl fun k hk => by rw [mem_range] at hk; /-> hc : ∀ k < ck (row y), col h i (cp (row y) + k) < n;  ω : ι;  k : ℕ;  hk : k < ck (row y)  ⊢ tv (cv (row y)) (cq (cp (row y) + k)) * X (fun a => mem f (B.c ω) (a + cw y (tc (cp (row y) + k)))) x = tv (cv (row y)) (cq (cp (row y) + k)) * X (mem f (B.c ω)) (loc s ((l * n + col h i (cp (row y) + k)) * R + r)) -/ rw [moved _ (shifted_ok (M hk (hc k hk)))])
  --> V : (∀ k < ck (row y), col h i (cp (row y) + k) < n) → B.Val (loc t ((l * m + i) * R + r)) (∑ j ∈ range (ck (row y)), tv (cv (row y)) (cq (cp (row y) + j)) • w (col h i (cp (row y) + j)))
  by_cases h0 : h = 0
  swap; /-> h0 : ¬h = 0 -/ · rw [if_neg h0] at hh; rw [if_neg (by omega)]; /-> hh : ck (row y) = 1 ∧ col h i (cp (row y)) = i ∧ i < n ∧ cq (cp (row y)) = o + pat a i  ⊢ B.Val (loc t ((l * m + i) * R + r)) (tv (cv (row y)) (o + pat a i) • w i) -/ simpa [hh] using V
  --> h0 : h = 0
  rw [if_pos h0] at hh
  --> hh : (if (∀ k < ck (row y), col 0 i (cp (row y) + k) < n ∧ cq (cp (row y) + k) = o + pat a i + pat b (col 0 i (cp (row y) + k))) ∧ ∀ j < n, null (cv (row y)) (o + pat a i + pat b j) = 1 ∨ hits i (row y) j = 1 then 1 else 0) = 1
  subst h0
  --> hn : 0 < 2 ∨ i < n;  k : sparse f g 0 R m n s t l r = 1;  h1 : ¬0 = 1
  --> hu : q = 0 ∨ 0 = 0 ∧ ∀ j < n, (if shifted (loc s ((l * n + j) * R + r)) (fx q) (cw (fy q) j) = 1 then 1 else 0) = 1
  --> hm : if q = 0 then ck (row y) = 0 ∨ ck (row y) = 1 ∧ (if shifted (loc s ((l * n + col 0 i (cp (row y))) * R + r)) x (cw y (tc (cp (row y)))) = 1 then 1 else 0) = 1 else x = fx q ∧ cr y = cr (fy q)
  --> M : ∀ {k : ℕ}, k < ck (row y) → col 0 i (cp (row y) + k) < n → shifted (loc s ((l * n + col 0 i (cp (row y) + k)) * R + r)) x (cw y (tc (cp (row y) + k))) = 1
  --> V : (∀ k < ck (row y), col 0 i (cp (row y) + k) < n) → B.Val (loc t ((l * m + i) * R + r)) (∑ j ∈ range (ck (row y)), … • w (col 0 i (cp (row y) + j)))
  --> ⊢ B.Val (loc t ((l * m + i) * R + r)) (if 0 < 2 then … else tv (cv (row y)) (o + pat a i) • w i)
  obtain ⟨hc, hh⟩ := flag hh
  --> hc : ∀ k < ck (row y), col 0 i (cp (row y) + k) < n ∧ cq (cp (row y) + k) = o + pat a i + pat b (col 0 i (cp (row y) + k))
  --> hh : ∀ j < n, null (cv (row y)) (o + pat a i + pat b j) = 1 ∨ hits i (row y) j = 1
  convert V fun k hk => (hc k hk).1
  --> ⊢ … = ∑ j ∈ range (ck (row y)), tv (cv (row y)) (cq (cp (row y) + j)) • w (col 0 i (cp (row y) + j))
  rw [if_pos Nat.two_pos, sum_congr (s₁ := range (ck _)) rfl fun k hk => by rw [(hc k (mem_range.1 hk)).2],
    ← sum_fiberwise_of_maps_to' (fun k hk => mem_range.2 (hc k (mem_range.1 hk)).1) fun j => tv (cv (row y)) (o + pat a i + pat b j) • w j]
  --> ⊢ … = ∑ j ∈ range n, ∑ i_1 ∈ range (ck (row y)) with col 0 i (cp (row y) + i_1) = j, tv (cv (row y)) (o + pat a i + pat b j) • w j
  refine sum_congr rfl fun j hj => ?_
  --> j : ℕ;  hj : j ∈ range n
  --> ⊢ tv (cv (row y)) (o + pat a i + pat b j) • w j = ∑ i_1 ∈ range (ck (row y)) with col 0 i (cp (row y) + i_1) = j, tv (cv (row y)) (o + pat a i + pat b j) • w j
  rw [sum_const, card_filter, ← hits_eq]
  --> ⊢ … = hits i (row y) j • …
  obtain e | e := hh j (mem_range.1 hj)
  --> e : null (cv (row y)) (o + pat a i + pat b j) = 1
  · rw [null_eq e, zero_smul, smul_zero]
  --> e : hits i (row y) j = 1
  · rw [e, one_smul]


attribute [local irreducible] Val
variable {κ m n m' n' : Type} [Idx κ] [Idx m] [Idx n] [Idx m'] [Idx n'] (B)

def Has (R s l r : ℕ) (w : n → ι → ℝ) : Prop := ∀ i, B.Val (loc s ((l * len n + enc i) * R + r)) (w i)
def Fib (M : Matrix m n ℝ) (R s t l r : ℕ) : Prop := ∀ ⦃w⦄, B.Has R s l r w → B.Has R t l r fun i => ∑ j, M i j • w j
def J (M : Matrix m n ℝ) (L R s t : ℕ) : Prop := ∀ ⦃l r⦄, l < L → r < R → B.Fib M R s t l r

variable {B} {L R s t u v x y k tr g N N' : ℕ} {P Q : Matrix m n ℝ}

theorem Has.dec {l r} {w : n → ι → ℝ} (h : B.Has R s l r w) : ∀ j < len n, B.Val (loc s ((l * len n + j) * R + r)) (w (dec j)) :=
  fun j hj => by simpa only [enc_dec hj] using h (Idx.dec j)


theorem Fib.leaf {h o c e l r} (H : leaf f k tr g h o L c e R s t = 1) (h2 : h < 2) (hm : (if tr = 0 then nm k else nn k) = len m)
    (hn : (if tr = 0 then nn k else nm k) = len n) (hl : l < L) (hr : r < R)
    (he : ∀ i j, tv (nv k) (o + pat (if tr = 0 then na k else nb k) (enc i) + pat (if tr = 0 then nb k else na k) (enc j)) = P i j) :
    B.Fib P R s t (l * c + e) r := fun w hw i => by
  --> ⊢ B.Val (loc t (((l * c + e) * len m + enc i) * R + r)) ((fun i => ∑ j, P i j • w j) i)
  replace H := leaf_ok H
  rw [hm, hn] at H
  --> H : (modular f = 0 ∨ nv k < nbig) ∧ lays g h (nv k) o (if tr = 0 then na k else nb k) (if tr = 0 then nb k else na k) (len m) (len n) = 1 ∧ ∀ l < L, ∀ r < R, (if nothing R (len n) s (l * c + e) r = 1 ∧ nothing R (len m) t (l * c + e) r = 1 ∨ if h = 1 then dense f g R (len m) (len n) s t (l * c + e) r = 1 else sparse f g h R (len m) (len n) s t (l * c + e) r = 1 then 1 else 0) = 1
  simpa only [if_pos h2, sum_dec, he, dec_enc] using fiber H.1 H.2.1 (flag (H.2.2 l hl r hr)) hw.dec (enc_lt i) (.inl h2)

theorem J.diag [DecidableEq n] {d : n → ℝ} {h} (H : leaf f k tr g h 0 L 1 0 R s t = 1) (h2 : h = 2) (hk : Nd 2 n n k)
    (he : ∀ i, tv (nv k) (0 + pat (if tr = 0 then na k else nb k) (enc i)) = d i) : B.J (Matrix.diagonal d) L R s t := fun l r hl hr w hw i => by
  --> ⊢ B.Val (loc t ((l * len n + enc i) * R + r)) ((fun i => ∑ j, Matrix.diagonal d i j • w j) i)
  replace H := leaf_ok H
  simp only [hk.m, hk.n, ite_self, mul_one, add_zero] at H
  --> H : (modular f = 0 ∨ nv k < nbig) ∧ lays g h (nv k) 0 (if tr = 0 then na k else nb k) (if tr = 0 then nb k else na k) (len n) (len n) = 1 ∧ ∀ l < L, ∀ r < R, (if nothing R (len n) s l r = 1 ∧ nothing R (len n) t l r = 1 ∨ if h = 1 then dense f g R (len n) (len n) s t l r = 1 else sparse f g h R (len n) (len n) s t l r = 1 then 1 else 0) = 1
  simpa [h2, ← he, Matrix.diagonal_apply, dec_enc] using fiber H.1 H.2.1 (flag (H.2.2 l hl r hr)) hw.dec (enc_lt i) (.inr (enc_lt i))

theorem has_left {l r} {w : m × n → ι → ℝ} : B.Has R s l r w ↔ ∀ i, B.Has R s (l * len m + enc i) r fun j => w (i, j) := by
  simp only [Has, Prod.forall, enc_prod, len_prod, add_mul, mul_assoc, add_assoc]
theorem has_right {l r} {w : m × n → ι → ℝ} : B.Has R s l r w ↔ ∀ j, B.Has (len n * R) s l (enc j * R + r) fun i => w (i, j) := by
  simp only [Has, Prod.forall, enc_prod, len_prod, add_mul, mul_assoc, add_assoc]; /-> ⊢ (∀ (a : m) (b : n), B.Val (loc s (l * (len m * (len n * R)) + (enc a * (len n * R) + (enc b * R + r)))) (w (a, b))) ↔ ∀ (j : n) (i : m), B.Val (loc s (l * (len m * (len n * R)) + (enc i * (len n * R) + (enc j * R + r)))) (w (i, j)) -/ exact forall_comm

theorem J.blocks [DecidableEq κ] {P : κ → Matrix m n ℝ} (h : ∀ e, ∀ l < L, ∀ r < R, B.Fib (P e) R s t (l * len κ + enc e) r) :
    B.J (blocks P) L R s t := fun l r hl hr w hw => has_left.2 fun e => by
  --> ⊢ B.Has R t (l * len κ + enc e) r fun j => ∑ j_1, Eng.blocks P (e, j) j_1 • w j_1
  simpa [Eng.blocks, Fintype.sum_prod_type] using h e l hl r hr (has_left.1 hw e)

theorem J.add (p : B.J P L R s u) (q : B.J Q L R s v) (h : adds f (L * N * R) 3 u v t = 1) (e : N = len m) : B.J (P + Q) L R s t :=
  fun l r hl hr w hw i => by
    --> ⊢ B.Val (loc t ((l * len m + enc i) * R + r)) ((fun i => ∑ j, (P + Q) i j • w j) i)
    simpa only [Matrix.add_apply, add_smul, sum_add_distrib] using
      (p hl hr hw i).add (e ▸ h :) (idx_lt (idx_lt hl (enc_lt i)) hr) (q hl hr hw i)
theorem J.sub (p : B.J P L R s u) (q : B.J Q L R s v) (h : adds f (L * N * R) 4 u v t = 1) (e : N = len m) : B.J (P - Q) L R s t :=
  fun l r hl hr w hw i => by
    --> ⊢ B.Val (loc t ((l * len m + enc i) * R + r)) ((fun i => ∑ j, (P - Q) i j • w j) i)
    simpa only [Matrix.sub_apply, sub_smul, sum_sub_distrib] using
      (p hl hr hw i).sub (e ▸ h :) (idx_lt (idx_lt hl (enc_lt i)) hr) (q hl hr hw i)

theorem J.mul {Q : Matrix n κ ℝ} (p : B.J P L R u t) (q : B.J Q L R s u) : B.J (P * Q) L R s t := fun l r hl hr w hw => by
  --> ⊢ B.Has R t l r fun i => ∑ j, (P * Q) i j • w j
  simpa only [Matrix.mul_apply, sum_smul, smul_sum, mul_smul, sum_comm (γ := n)] using p hl hr (q hl hr hw)

theorem J.one [DecidableEq n] (h : s = t) : B.J (1 : Matrix n n ℝ) L R s t := fun l r _ _ w hw => by
  --> ⊢ B.Has R t l r fun i => ∑ j, 1 i j • w j
  simpa [Matrix.one_apply, h] using hw

theorem J.take (h : view L R N N' k s t = 1) (hN : N = len m) (hN' : N' = len n) (he : ∀ i j, P i j = if pat k (enc i) = enc j then 1 else 0) : B.J P L R s t :=
  fun l r hl hr w hw i => by
    --> ⊢ B.Val (loc t ((l * len m + enc i) * R + r)) ((fun i => ∑ j, P i j • w j) i)
    subst hN hN'

    --> h : view L R (len m) (len n) k s t = 1
    have v (i) : letI m := if na k < k ∧ nb k < k then nm k else 0
        (if m = 0 then 0 else pat (na k) (i / m)) + pat (if m = 0 then k else nb k) (i % m) = pat k i := by
      clear * -
      by_cases a : na k < k ∧ nb k < k <;> by_cases b : nm k = 0 <;> simp [a, b]
      --> a : na k < k ∧ nb k < k;  b : ¬nm k = 0  ⊢ pat (na k) (i / nm k) + pat (nb k) (i % nm k) = pat k i
      simp [pat_eq k, a]
    replace h := flag (view_ok h _ (enc_lt i))
    rw [v] at h
    --> h : (if pat k (enc i) < len n then t = s ∧ len m = len n ∧ enc i = pat k (enc i) else t = 0) ∨ ∀ l < L, ∀ r < R, loc t ((l * len m + enc i) * R + r) = if pat k (enc i) < len n then loc s ((l * len n + pat k (enc i)) * R + r) else 0
    have e := sum_dec (α := n) fun j => if pat k (enc i) = j then w (Idx.dec j) else 0
    --> e : (∑ i_1 ∈ range (len n), if pat k (enc i) = i_1 then w (dec i_1) else 0) = ∑ x, if pat k (enc i) = enc x then w (dec (enc x)) else 0
    simp only [dec_enc, sum_ite_eq, mem_range] at e
    --> e : (if pat k (enc i) < len n then w (dec (pat k (enc i))) else 0) = ∑ x, if pat k (enc i) = enc x then w x else 0
    simp only [he, ite_smul, one_smul, zero_smul, ← e]
    --> ⊢ B.Val (loc t ((l * len m + enc i) * R + r)) (if pat k (enc i) < len n then w (dec (pat k (enc i))) else 0)
    clear e v
    split_ifs at h ⊢ with c
    --> c : pat k (enc i) < len n;  h : … ∨ ∀ l < L, ∀ r < R, loc t ((l * len m + enc i) * R + r) = …
    --> ⊢ B.Val (loc t ((l * len m + enc i) * R + r)) (w (dec (pat k (enc i))))
    · convert hw.dec _ c using 1
      --> ⊢ loc t ((l * len m + enc i) * R + r) = loc s ((l * len n + pat k (enc i)) * R + r)
      exact h.elim (fun ⟨a, b, c⟩ => by rw [a, b, ← c]) (· l hl r hr)
    --> c : ¬pat k (enc i) < len n;  h : t = 0 ∨ ∀ l < L, ∀ r < R, loc t ((l * len m + enc i) * R + r) = 0
    --> ⊢ B.Val (loc t ((l * len m + enc i) * R + r)) 0
    · rw [h.elim (right := (· l hl r hr)) fun h => by rw [h, loc_zero], Val]
      --> ⊢ (fun ω => X (mem f (B.c ω)) 0 - 0 ω) ∈ B.N
      convert B.N.zero_mem; /-> x✝ : ι  ⊢ X (mem f (B.c x✝)) 0 - 0 x✝ = 0 x✝ -/ simp [X_zero]


theorem J.kron {Q : Matrix m' n' ℝ} (p : B.J P L (N * R) u t) (q : B.J Q (L * N') R s u) (a : N = len m') (b : N' = len n) :
    B.J (P ⊗ₖ Q) L R s t := fun l r hl hr w hw => by
  --> ⊢ B.Has R t l r fun i => ∑ j, Matrix.kroneckerMap (fun x1 x2 => x1 * x2) P Q i j • w j
  subst a b
  --> p : B.J P L (len m' * R) u t;  q : B.J Q (L * len n) R s u
  have h : B.Has R u l r fun i : n × m' => ∑ j, Q i.2 j • w (i.1, j) := has_left.2 fun i => q (idx_lt hl (enc_lt i)) hr (has_left.1 hw i)
  refine has_right.2 fun j => ?_
  --> j : m'
  --> ⊢ B.Has (len m' * R) t l (enc j * R + r) fun i => ∑ j_1, Matrix.kroneckerMap (fun x1 x2 => x1 * x2) P Q (i, j) j_1 • w j_1
  simpa only [Fintype.sum_prod_type, Matrix.kronecker_apply, mul_smul, smul_sum] using p hl (idx_lt (enc_lt j) hr) (has_right.1 h j)

theorem has_cat {l r} {w : m ⊕ m' → ι → ℝ} (h : cat L R (len m) (len m') u v t = 1) (hl : l < L) (hr : r < R) :
    B.Has R t l r w ↔ (B.Has R u l r fun i => w (.inl i)) ∧ B.Has R v l r fun i => w (.inr i) := by
  refine Sum.forall.trans (and_congr ?_ ?_) <;> refine forall_congr' fun i => iff_of_eq (congrArg (B.Val · _) ?_) <;>
    refine (cat_eq h hl hr (enc_lt (α := m ⊕ m') _)).trans ?_
  --> i : m
  --> ⊢ (if enc (Sum.inl i) < len m then loc u ((l * len m + enc (Sum.inl i)) * R + r) else loc v ((l * len m' + (enc (Sum.inl i) - len m)) * R + r)) = loc u ((l * len m + enc i) * R + r)
  exacts [if_pos (enc_lt i), by simp [enc]]

theorem J.rows {Q : Matrix m' n ℝ} (p : B.J P L R x u) (q : B.J Q L R y v) (h : x = s ∧ y = s ∧ cat L R (len m) (len m') u v t = 1) :
    B.J (Matrix.fromRows P Q) L R s t := fun _ _ hl hr _ hw => (has_cat h.2.2 hl hr).2 ⟨p hl hr (h.1 ▸ hw), q hl hr (h.2.1 ▸ hw)⟩

theorem J.cols {Q : Matrix m n' ℝ} (p : B.J P L R x u) (q : B.J Q L R y v) (h : cat L R (len n) (len n') x y s = 1 ∧ adds f (L * N * R) 3 u v t = 1)
    (e : N = len m) : B.J (Matrix.fromCols P Q) L R s t := fun l r hl hr w hw i => by
  --> ⊢ B.Val (loc t ((l * len m + enc i) * R + r)) ((fun i => ∑ j, P.fromCols Q i j • w j) i)
  rw [has_cat h.1 hl hr] at hw
  --> hw : (B.Has R x l r fun i => w (Sum.inl i)) ∧ B.Has R y l r fun i => w (Sum.inr i)
  simp only [Fintype.sum_sum_type]
  --> ⊢ B.Val … (∑ a₁, P.fromCols Q i (Sum.inl a₁) • w (Sum.inl a₁) + ∑ a₂, P.fromCols Q i (Sum.inr a₂) • w (Sum.inr a₂))
  exact (p hl hr hw.1 i).add (e ▸ h.2 :) (idx_lt (idx_lt hl (enc_lt i)) hr) (q hl hr hw.2 i)

/-- Leaves the clause `H` of `rule` that belongs to the node `h`, in both directions. -/
local macro "clause" h:ident H:ident : tactic => `(tactic| constructor <;> intro j L R s t z <;> have $H := rule_ok (has_rule z) <;>
  simp only [Nd.op $h, ne_eq, Nat.reduceEqDiff, Nat.reduceLT, not_false_eq_true, not_true_eq_false, true_or, false_or, true_and, and_true,
    and_false, false_and, ↓reduceIte] at $H:ident)

theorem sound (B : Backend f ι) (h : Den k P) :
    (∀ ⦃j L R s t⦄, has j f k 0 L R s t = 1 → B.J P L R s t) ∧ ∀ ⦃j L R s t⦄, has j f k 1 L R s t = 1 → B.J Pᵀ L R s t := by
  induction h with
  | leaf h e =>
    --> M✝ : Matrix m✝ n✝ ℝ;  h : Nd 1 m✝ n✝ k✝
    --> e : ∀ (i : m✝) (j : n✝), Ent (nv k✝) (0 + pat (na k✝) (enc i) + pat (nb k✝) (enc j)) (M✝ i j)
    --> ⊢ (∀ ⦃j L R s t : ℕ⦄, has j f k✝ 0 L R s t = 1 → B.J M✝ L R s t) ∧ ∀ ⦃j L R s t : ℕ⦄, has j f k✝ 1 L R s t = 1 → B.J M✝ᵀ L R s t
    clause h H <;> intro l r a b <;> rw [← show l * 1 + 0 = l by simp]
    --> z✝ : has j✝ f k✝ 0 L✝ R✝ s✝ t✝ = 1
    --> H : jf j✝ 11 < 2 ∧ leaf f k✝ 0 (jf j✝ 7) (jf j✝ 11) 0 L✝ 1 0 R✝ s✝ t✝ = 1;  l r : ℕ;  a : l < L✝
    --> b : r < R✝  ⊢ B.Fib M✝ R✝ s✝ t✝ (l * 1 + 0) r
    exacts [.leaf H.2 H.1 h.m h.n a b fun i j => (e i j).2, .leaf H.2 H.1 h.n h.m a b fun i j => by rw [add_right_comm]; /-> z✝ : has j✝ f k✝ 1 L✝ R✝ s✝ t✝ = 1;  H : jf j✝ 11 < 2 ∧ leaf f k✝ 1 (jf j✝ 7) (jf j✝ 11) 0 L✝ 1 0 R✝ s✝ t✝ = 1;  i : n✝;  j : m✝  ⊢ tv (nv k✝) (0 + pat (if 1 = 0 then nb k✝ else na k✝) (enc j) + pat (if 1 = 0 then na k✝ else nb k✝) (enc i)) = M✝ᵀ i j -/ exact (e j i).2]
  | diag h a b =>
    --> d✝ : n✝ → ℝ;  h : Nd 2 n✝ n✝ k✝;  a : ∀ (i : n✝), Ent (nv k✝) (0 + pat (na k✝) (enc i)) (d✝ i)
    --> b : ∀ (i : n✝), Ent (nv k✝) (0 + pat (nb k✝) (enc i)) (d✝ i)
    --> ⊢ (∀ ⦃j L R s t : ℕ⦄, has j f k✝ 0 L R s t = 1 → B.J (Matrix.diagonal d✝) L R s t) ∧ ∀ ⦃j L R s t : ℕ⦄, has j f k✝ 1 L R s t = 1 → B.J (Matrix.diagonal d✝)ᵀ L R s t
    clause h H
    --> z✝ : has j✝ f k✝ 0 L✝ R✝ s✝ t✝ = 1
    --> H : jf j✝ 11 = 2 ∧ leaf f k✝ 0 (jf j✝ 7) (jf j✝ 11) 0 L✝ 1 0 R✝ s✝ t✝ = 1
    --> ⊢ B.J (Matrix.diagonal d✝) L✝ R✝ s✝ t✝
    exacts [.diag H.2 H.1 h fun i => (a i).2, by simpa using .diag H.2 H.1 h fun i => (b i).2]
  | @blocks _ _ _ _ _ _ _ _ P h c k e =>
    --> P : κ✝ → Matrix m✝ n✝ ℝ;  h : Nd 11 (κ✝ × m✝) (κ✝ × n✝) k✝;  c : nv k✝ = len κ✝
    --> k : Nd 1 m✝ n✝ (na k✝)
    --> e : ∀ (e : κ✝) (i : m✝) (j : n✝), Ent (nv (na k✝)) (pat (nb k✝) (enc e) + pat (na (na k✝)) (enc i) + pat (nb (na k✝)) (enc j)) (P e i j)
    --> ⊢ (∀ ⦃j L R s t : ℕ⦄, has j f k✝ 0 L R s t = 1 → B.J (blocks P) L R s t) ∧ ∀ ⦃j L R s t : ℕ⦄, has j f k✝ 1 L R s t = 1 → B.J (blocks P)ᵀ L R s t
    clause h H <;> rw [c] at H
    --> z✝ : has j✝ f k✝ 0 L✝ R✝ s✝ t✝ = 1
    --> H : ∀ e < len κ✝, leaf f (na k✝) 0 (Env.slice (jf j✝ 7) e) 1 (pat (nb k✝) e) L✝ (len κ✝) e R✝ s✝ t✝ = 1
    --> ⊢ B.J (blocks P) L✝ R✝ s✝ t✝
    · exact .blocks fun z l a r b => .leaf (H _ (enc_lt z)) (by simp) k.m k.n a b fun i j => (e z i j).2
    --> z✝ : has j✝ f k✝ 1 L✝ R✝ s✝ t✝ = 1
    --> H : ∀ e < len κ✝, leaf f (na k✝) 1 (Env.slice (jf j✝ 7) e) 1 (pat (nb k✝) e) L✝ (len κ✝) e R✝ s✝ t✝ = 1
    --> ⊢ B.J (blocks P)ᵀ L✝ R✝ s✝ t✝
    rw [show (blocks P)ᵀ = blocks fun e => (P e)ᵀ from Matrix.ext fun i j => if_ctx_congr eq_comm (fun h => by rw [h]; rfl) fun _ => rfl]
    --> ⊢ B.J (blocks fun e => (P e)ᵀ) L✝ R✝ s✝ t✝
    exact .blocks fun z l a r b => .leaf (H _ (enc_lt z)) (by simp) k.n k.m a b fun i j => by rw [add_right_comm]; /-> z : κ✝;  l : ℕ;  a : l < L✝;  r : ℕ;  b : r < R✝;  i : n✝;  j : m✝  ⊢ tv (nv (na k✝)) (pat (nb k✝) (enc z) + pat (if 1 = 0 then nb (na k✝) else na (na k✝)) (enc j) + pat (if 1 = 0 then na (na k✝) else nb (na k✝)) (enc i)) = (P z)ᵀ i j -/ exact (e z j i).2
  --> A✝ B✝ : Matrix m✝ n✝ ℝ;  h : Nd 3 m✝ n✝ k✝;  a✝¹ : Den (na k✝) A✝;  a✝ : Den (nb k✝) B✝
  --> a : (∀ ⦃j L R s t : ℕ⦄, has j f (na k✝) 0 L R s t = 1 → B.J A✝ L R s t) ∧ ∀ ⦃j L R s t : ℕ⦄, has j f (na k✝) 1 L R s t = 1 → B.J A✝ᵀ L R s t
  --> b : (∀ ⦃j L R s t : ℕ⦄, has j f (nb k✝) 0 L R s t = 1 → B.J B✝ L R s t) ∧ ∀ ⦃j L R s t : ℕ⦄, has j f (nb k✝) 1 L R s t = 1 → B.J B✝ᵀ L R s t
  --> ⊢ (∀ ⦃j L R s t : ℕ⦄, has j f k✝ 0 L R s t = 1 → B.J (A✝ + B✝) L R s t) ∧ ∀ ⦃j L R s t : ℕ⦄, has j f k✝ 1 L R s t = 1 → B.J (A✝ + B✝)ᵀ L R s t
  | add h _ _ a b => clause h H; /-> z✝ : has j✝ f k✝ 0 L✝ R✝ s✝ t✝ = 1;  H : has (jf j✝ 7) f (na k✝) 0 L✝ R✝ s✝ (jf j✝ 9) = 1 ∧ has (jf j✝ 8) f (nb k✝) 0 L✝ R✝ s✝ (jf j✝ 10) = 1 ∧ adds f (L✝ * nm k✝ * R✝) 3 (jf j✝ 9) (jf j✝ 10) t✝ = 1  ⊢ B.J (A✝ + B✝) L✝ R✝ s✝ t✝ -/ exacts [(a.1 H.1).add (b.1 H.2.1) H.2.2 h.m, (a.2 H.1).add (b.2 H.2.1) H.2.2 h.n]
  --> A✝ B✝ : Matrix m✝ n✝ ℝ;  h : Nd 4 m✝ n✝ k✝;  a✝¹ : Den (na k✝) A✝;  a✝ : Den (nb k✝) B✝
  --> a : (∀ ⦃j L R s t : ℕ⦄, has j f (na k✝) 0 L R s t = 1 → B.J A✝ L R s t) ∧ ∀ ⦃j L R s t : ℕ⦄, has j f (na k✝) 1 L R s t = 1 → B.J A✝ᵀ L R s t
  --> b : (∀ ⦃j L R s t : ℕ⦄, has j f (nb k✝) 0 L R s t = 1 → B.J B✝ L R s t) ∧ ∀ ⦃j L R s t : ℕ⦄, has j f (nb k✝) 1 L R s t = 1 → B.J B✝ᵀ L R s t
  --> ⊢ (∀ ⦃j L R s t : ℕ⦄, has j f k✝ 0 L R s t = 1 → B.J (A✝ - B✝) L R s t) ∧ ∀ ⦃j L R s t : ℕ⦄, has j f k✝ 1 L R s t = 1 → B.J (A✝ - B✝)ᵀ L R s t
  | sub h _ _ a b => clause h H; /-> z✝ : has j✝ f k✝ 0 L✝ R✝ s✝ t✝ = 1;  H : has (jf j✝ 7) f (na k✝) 0 L✝ R✝ s✝ (jf j✝ 9) = 1 ∧ has (jf j✝ 8) f (nb k✝) 0 L✝ R✝ s✝ (jf j✝ 10) = 1 ∧ adds f (L✝ * nm k✝ * R✝) 4 (jf j✝ 9) (jf j✝ 10) t✝ = 1  ⊢ B.J (A✝ - B✝) L✝ R✝ s✝ t✝ -/ exacts [(a.1 H.1).sub (b.1 H.2.1) H.2.2 h.m, (a.2 H.1).sub (b.2 H.2.1) H.2.2 h.n]
  --> A✝ : Matrix m✝ κ✝ ℝ;  B✝ : Matrix κ✝ n✝ ℝ;  h : Nd 5 m✝ n✝ k✝;  a✝¹ : Den (na k✝) A✝
  --> a✝ : Den (nb k✝) B✝
  --> a : (∀ ⦃j L R s t : ℕ⦄, has j f (na k✝) 0 L R s t = 1 → B.J A✝ L R s t) ∧ ∀ ⦃j L R s t : ℕ⦄, has j f (na k✝) 1 L R s t = 1 → B.J A✝ᵀ L R s t
  --> b : (∀ ⦃j L R s t : ℕ⦄, has j f (nb k✝) 0 L R s t = 1 → B.J B✝ L R s t) ∧ ∀ ⦃j L R s t : ℕ⦄, has j f (nb k✝) 1 L R s t = 1 → B.J B✝ᵀ L R s t
  --> ⊢ (∀ ⦃j L R s t : ℕ⦄, has j f k✝ 0 L R s t = 1 → B.J (A✝ * B✝) L R s t) ∧ ∀ ⦃j L R s t : ℕ⦄, has j f k✝ 1 L R s t = 1 → B.J (A✝ * B✝)ᵀ L R s t
  | mul h _ _ a b => clause h H; /-> z✝ : has j✝ f k✝ 0 L✝ R✝ s✝ t✝ = 1;  H : has (jf j✝ 7) f (nb k✝) 0 L✝ R✝ s✝ (jf j✝ 9) = 1 ∧ has (jf j✝ 8) f (na k✝) 0 L✝ R✝ (jf j✝ 9) t✝ = 1  ⊢ B.J (A✝ * B✝) L✝ R✝ s✝ t✝ -/ exacts [(a.1 H.2).mul (b.1 H.1), by rw [Matrix.transpose_mul]; /-> z✝ : has j✝ f k✝ 1 L✝ R✝ s✝ t✝ = 1;  H : has (jf j✝ 7) f (na k✝) 1 L✝ R✝ s✝ (jf j✝ 9) = 1 ∧ has (jf j✝ 8) f (nb k✝) 1 L✝ R✝ (jf j✝ 9) t✝ = 1  ⊢ B.J (B✝ᵀ * A✝ᵀ) L✝ R✝ s✝ t✝ -/ exact (b.2 H.2).mul (a.2 H.1)]
  --> A✝ : Matrix m✝ n✝ ℝ;  h : Nd 6 n✝ m✝ k✝;  a✝ : Den (na k✝) A✝
  --> a : (∀ ⦃j L R s t : ℕ⦄, has j f (na k✝) 0 L R s t = 1 → B.J A✝ L R s t) ∧ ∀ ⦃j L R s t : ℕ⦄, has j f (na k✝) 1 L R s t = 1 → B.J A✝ᵀ L R s t
  --> ⊢ (∀ ⦃j L R s t : ℕ⦄, has j f k✝ 0 L R s t = 1 → B.J A✝ᵀ L R s t) ∧ ∀ ⦃j L R s t : ℕ⦄, has j f k✝ 1 L R s t = 1 → B.J A✝ᵀᵀ L R s t
  | transpose h _ a => clause h H; /-> z✝ : has j✝ f k✝ 0 L✝ R✝ s✝ t✝ = 1;  H : has (jf j✝ 7) f (na k✝) (1 - 0) L✝ R✝ s✝ t✝ = 1  ⊢ B.J A✝ᵀ L✝ R✝ s✝ t✝ -/ exacts [a.2 H, a.1 H]
  --> h : Nd 7 n✝ n✝ k✝
  --> ⊢ (∀ ⦃j L R s t : ℕ⦄, has j f k✝ 0 L R s t = 1 → B.J 1 L R s t) ∧ ∀ ⦃j L R s t : ℕ⦄, has j f k✝ 1 L R s t = 1 → B.J 1ᵀ L R s t
  | one h => clause h H <;> simpa using .one H
  | sel h e _ a b =>
    --> h : Nd 8 m✝ n✝ k✝;  e : m✝ ≃ n✝;  a✝ : nv k✝ = 0;  a : ∀ (i : m✝), pat (na k✝) (enc i) = enc (e i)
    --> b : ∀ (i : n✝), pat (nb k✝) (enc i) = enc (e.symm i)
    --> ⊢ (∀ ⦃j L R s t : ℕ⦄, has j f k✝ 0 L R s t = 1 → B.J (sel ⇑e) L R s t) ∧ ∀ ⦃j L R s t : ℕ⦄, has j f k✝ 1 L R s t = 1 → B.J (sel ⇑e)ᵀ L R s t
    clause h H
    --> z✝ : has j✝ f k✝ 0 L✝ R✝ s✝ t✝ = 1;  H : view L✝ R✝ (nm k✝) (nn k✝) (na k✝) s✝ t✝ = 1
    --> ⊢ B.J (sel ⇑e) L✝ R✝ s✝ t✝
    · exact .take H h.m h.n fun _ _ => by rw [a, sel_apply]
    --> z✝ : has j✝ f k✝ 1 L✝ R✝ s✝ t✝ = 1;  H : nv k✝ = 0 ∧ view L✝ R✝ (nn k✝) (nm k✝) (nb k✝) s✝ t✝ = 1
    --> ⊢ B.J (sel ⇑e)ᵀ L✝ R✝ s✝ t✝
    · exact .take H.2 h.n h.m fun _ _ => by classical rw [b, ← sel_apply]; /-> x✝¹ : n✝;  x✝ : m✝  ⊢ (sel ⇑e)ᵀ x✝¹ x✝ = sel (⇑e.symm) x✝¹ x✝ -/ exact if_congr (eq_comm.trans e.symm_apply_eq.symm) rfl rfl
  --> M✝ : Matrix m✝ n✝ ℝ;  h : Nd 8 m✝ n✝ k✝;  c : nv k✝ = 1
  --> e : ∀ (i : m✝) (j : n✝), M✝ i j = if pat (na k✝) (enc i) = enc j then 1 else 0
  --> ⊢ (∀ ⦃j L R s t : ℕ⦄, has j f k✝ 0 L R s t = 1 → B.J M✝ L R s t) ∧ ∀ ⦃j L R s t : ℕ⦄, has j f k✝ 1 L R s t = 1 → B.J M✝ᵀ L R s t
  | take h c e => clause h H; /-> z✝ : has j✝ f k✝ 0 L✝ R✝ s✝ t✝ = 1;  H : view L✝ R✝ (nm k✝) (nn k✝) (na k✝) s✝ t✝ = 1  ⊢ B.J M✝ L✝ R✝ s✝ t✝ -/ exacts [.take H h.m h.n e, by omega]
  | kron h p q a b =>
    --> A✝ : Matrix m✝ n✝ ℝ;  B✝ : Matrix m'✝ n'✝ ℝ;  h : Nd 9 (m✝ × m'✝) (n✝ × n'✝) k✝;  p : Den (na k✝) A✝
    --> q : Den (nb k✝) B✝
    --> a : (∀ ⦃j L R s t : ℕ⦄, has j f (na k✝) 0 L R s t = 1 → B.J A✝ L R s t) ∧ ∀ ⦃j L R s t : ℕ⦄, has j f (na k✝) 1 L R s t = 1 → B.J A✝ᵀ L R s t
    --> b : (∀ ⦃j L R s t : ℕ⦄, has j f (nb k✝) 0 L R s t = 1 → B.J B✝ L R s t) ∧ ∀ ⦃j L R s t : ℕ⦄, has j f (nb k✝) 1 L R s t = 1 → B.J B✝ᵀ L R s t
    --> ⊢ (∀ ⦃j L R s t : ℕ⦄, has j f k✝ 0 L R s t = 1 → B.J (Matrix.kroneckerMap (fun x1 x2 => x1 * x2) A✝ B✝) L R s t) ∧ ∀ ⦃j L R s t : ℕ⦄, has j f k✝ 1 L R s t = 1 → B.J (Matrix.kroneckerMap (fun x1 x2 => x1 * x2) A✝ B✝)ᵀ L R s t
    clause h H
    --> z✝ : has j✝ f k✝ 0 L✝ R✝ s✝ t✝ = 1
    --> H : has (jf j✝ 7) f (nb k✝) 0 (L✝ * nn (na k✝)) R✝ s✝ (jf j✝ 9) = 1 ∧ has (jf j✝ 8) f (na k✝) 0 L✝ (nm (nb k✝) * R✝) (jf j✝ 9) t✝ = 1
    --> ⊢ B.J (Matrix.kroneckerMap (fun x1 x2 => x1 * x2) A✝ B✝) L✝ R✝ s✝ t✝
    exacts [(a.1 H.2).kron (b.1 H.1) q.dims.1 p.dims.2, by rw [← Matrix.kroneckerMap_transpose]; /-> z✝ : has j✝ f k✝ 1 L✝ R✝ s✝ t✝ = 1;  H : has (jf j✝ 7) f (nb k✝) 1 (L✝ * nm (na k✝)) R✝ s✝ (jf j✝ 9) = 1 ∧ has (jf j✝ 8) f (na k✝) 1 L✝ (nn (nb k✝) * R✝) (jf j✝ 9) t✝ = 1  ⊢ B.J (Matrix.kroneckerMap (fun x1 x2 => x1 * x2) A✝ᵀ B✝ᵀ) L✝ R✝ s✝ t✝ -/ exact (a.2 H.2).kron (b.2 H.1) q.dims.2 p.dims.1]
  | rows h p q a b =>
    --> A✝ : Matrix m✝ n✝ ℝ;  B✝ : Matrix m'✝ n✝ ℝ;  h : Nd 10 (m✝ ⊕ m'✝) n✝ k✝;  p : Den (na k✝) A✝
    --> q : Den (nb k✝) B✝
    --> a : (∀ ⦃j L R s t : ℕ⦄, has j f (na k✝) 0 L R s t = 1 → B.J A✝ L R s t) ∧ ∀ ⦃j L R s t : ℕ⦄, has j f (na k✝) 1 L R s t = 1 → B.J A✝ᵀ L R s t
    --> b : (∀ ⦃j L R s t : ℕ⦄, has j f (nb k✝) 0 L R s t = 1 → B.J B✝ L R s t) ∧ ∀ ⦃j L R s t : ℕ⦄, has j f (nb k✝) 1 L R s t = 1 → B.J B✝ᵀ L R s t
    --> ⊢ (∀ ⦃j L R s t : ℕ⦄, has j f k✝ 0 L R s t = 1 → B.J (A✝.fromRows B✝) L R s t) ∧ ∀ ⦃j L R s t : ℕ⦄, has j f k✝ 1 L R s t = 1 → B.J (A✝.fromRows B✝)ᵀ L R s t
    clause h H <;> rw [p.dims.1, q.dims.1] at H
    --> z✝ : has j✝ f k✝ 0 L✝ R✝ s✝ t✝ = 1
    --> H : has (jf j✝ 7) f (na k✝) 0 L✝ R✝ (jf j✝ 11) (jf j✝ 9) = 1 ∧ has (jf j✝ 8) f (nb k✝) 0 L✝ R✝ (jf j✝ 12) (jf j✝ 10) = 1 ∧ jf j✝ 11 = s✝ ∧ jf j✝ 12 = s✝ ∧ cat L✝ R✝ (len m✝) (len m'✝) (jf j✝ 9) (jf j✝ 10) t✝ = 1
    --> ⊢ B.J (A✝.fromRows B✝) L✝ R✝ s✝ t✝
    exacts [(a.1 H.1).rows (b.1 H.2.1) H.2.2, by rw [Matrix.transpose_fromRows]; /-> z✝ : has j✝ f k✝ 1 L✝ R✝ s✝ t✝ = 1;  H : has (jf j✝ 7) f (na k✝) 1 L✝ R✝ (jf j✝ 11) (jf j✝ 9) = 1 ∧ has (jf j✝ 8) f (nb k✝) 1 L✝ R✝ (jf j✝ 12) (jf j✝ 10) = 1 ∧ cat L✝ R✝ (len m✝) (len m'✝) (jf j✝ 11) (jf j✝ 12) s✝ = 1 ∧ adds f (L✝ * nn k✝ * R✝) 3 (jf j✝ 9) (jf j✝ 10) t✝ = 1  ⊢ B.J (A✝ᵀ.fromCols B✝ᵀ) L✝ R✝ s✝ t✝ -/ exact (a.2 H.1).cols (b.2 H.2.1) H.2.2 h.n]

theorem root (B : Backend f ι) {j} (h : Den k P) (r : root j f k t = 1) (i) :
    B.Val (loc t (enc i)) fun ω => (P *ᵥ fun j => sv ((B.c ω).inp (enc j))) i := by
  obtain ⟨a, b⟩ := root_ok r
  --> a : has j f k 0 1 1 (jf j 5) t = 1;  b : ∀ i < nn k, scal f (loc (jf j 5) i) 6 i 0 = 1
  have := (B.sound h).1 a Nat.one_pos Nat.one_pos (w := fun j ω => sv ((B.c ω).inp (enc j))) (fun i => by
    --> i : n  ⊢ B.Val (loc (jf j 5) ((0 * len n + enc i) * 1 + 0)) ((fun j ω => sv ((B.c ω).inp (enc j))) i)
    simpa [Val, ideal] using B.site ⟨b _ (h.dims.2 ▸ enc_lt i), by simp, by simp⟩) i
  --> this : B.Val (loc t ((0 * len m + enc i) * 1 + 0)) ((fun i => ∑ j, P i j • fun ω => sv ((B.c ω).inp (enc j))) i)
  simpa [Val, Matrix.mulVec, dotProduct] using this

end Backend
end
end Eng.VM
end

section -- Eng.Quick
/-! `quick "…"` adds many declarations without elaborating their text. Each line is an application to earlier lines, by number; see py/eng/lean.py.
Implicit arguments are inferred, `_` is a proof by evaluation, and all other checking is left to the kernel. Line 1 is a proof of `Facts`. -/
namespace Eng
variable {α : Type} {a b : ℕ} {x y z : α}
theorem pick_left (h : a.blt b) (e : x = z) : (if a < b then x else y) = z := (if_pos (Nat.blt_eq ▸ h)).trans e
theorem pick_right (h : b.ble a) (e : y = z) : (if a < b then x else y) = z := (if_neg (Nat.le_of_ble_eq_true h).not_gt).trans e
theorem picked {p} {_ : Decidable p} (h : a = 1) (e : a = ite p 1 0) : p := by simpa [e] using h
theorem member (a) {f : ℕ → ℕ} {p} {_ : Decidable p} (h : ∀ a < b, f a = 1) (l : a.blt b) (e : f a = ite p 1 0) : p := picked (h a (Nat.blt_eq ▸ l)) e
theorem matrix (a) (p : ℕ → (ℕ → ℕ → ℝ) → Prop) {f : ℕ → ℕ} {g : ℕ → ℕ → ℕ → ℝ} {n} {m : ℕ → ℕ → ℝ} (h : ∀ a < b, p (f a) fun i j => g a i j) (l : a.blt b) (e : f a = n)
    (k : ∀ i j, g a i j = m i j) : p n m := e ▸ funext₂ k ▸ h a (Nat.blt_eq ▸ l)
theorem always (n : ℕ) {p : Prop} (h : p) : ∀ i < n, p := fun _ _ => h
def constant (x : ℝ) (_ : ℕ) := x

namespace Quick
open Lean Meta Elab
abbrev M := StateRefT (Std.HashMap Expr Expr) MetaM

partial def inst (t : Expr) : M Expr := do
  if let some e := (← get)[t]? then return e
  let e ← match t with
    | .app c@(.const ``Idx _) (mkApp2 (.const ``Prod _) a b) => pure (mkApp4 (.const ``instIdxProd []) a b (← inst (c.app a)) (← inst (c.app b)))
    | .app c@(.const ``Fintype _) (mkApp2 (.const ``Prod us) a b) => pure (mkApp4 (.const ``instFintypeProd us) a b (← inst (c.app a)) (← inst (c.app b)))
    | _ => synthInstance t
  modify (·.insert t e)
  return e

def arity : Expr → ℕ → ℕ
  | .forallE _ _ t i, n => if !i.isExplicit then arity t n + 1 else if n = 0 then 0 else arity t (n - 1) + 1
  | _, _ => 0

def app (f : Name) (args : List Expr) : M Expr := do
  let f ← mkConstWithFreshMVarLevels f
  let t ← inferType f
  let (xs, is, _) ← forallMetaBoundedTelescope t (arity t args.length)
  let mut args := args
  let mut rest := #[]
  for x in xs, i in is do
    if i.isInstImplicit then rest := rest.push (x.mvarId!, true)
    if i.isExplicit then
      let a := args.head!
      args := args.tail
      if a.isBVar then rest := rest.push (x.mvarId!, false); continue
      let t ← instantiateMVars (← x.mvarId!.getType)
      if t.hasMVar then unless ← isDefEq t (← inferType a) do throwError "{f} expects {t}, not {← inferType a}"
      x.mvarId!.assign a
  for (x, i) in rest do
    unless ← x.isAssigned do
      let t := (← instantiateMVars (← x.getType)).cleanupAnnotations
      x.assign (← if i then inst t else if t.isEq then mkEqRefl t.appArg! else mkDecideProof t)
  instantiateMVars (mkAppN f xs)

def body (e : Expr) : MetaM Expr := return (← getConstInfo e.getAppFn.constName!).value!.beta e.getAppArgs

/-- From `f x = 1`, the condition in the definition of `f`. -/
elab "flag% " h:term : term => do
  let h ← Term.elabTerm h none
  let e ← whnfCore (← body (← instantiateMVars (← inferType h)).appFn!.appArg!)
  return mkApp3 (.const `Eng.flag []) (e.getArg! 1) (e.getArg! 2) h

/-- Follows comparisons of numerals to a leaf, and proves that `e` equals it. -/
partial def leaf (e : Expr) : MetaM (Expr × Expr) := do
  if let .const (.str _ s) _ := e.getAppFn then if s.startsWith "e_fork" then return ← leaf (← body e)
  if let mkApp5 (.const ``ite _) t (mkApp4 (.const ``LT.lt _) _ _ a b) _ x y := e then
    if let (some i, some j) := (a.nat?, b.nat?) then
      let (z, p) ← leaf (if i < j then x else y)
      return (z, mkApp8 (.const (if i < j then ``pick_left else ``pick_right) []) t a b x y z reflBoolTrue p)
  return (e, ← mkEqRefl e)

def pick (f : Expr) : MetaM Expr := do forallTelescope (← inferType f) fun xs _ => do
  let (z, p) ← leaf (← body (mkAppN f xs))
  mkLambdaFVars xs (← mkExpectedTypeHint p (← mkEq (mkAppN f xs) z))

def declare (kind : String) (name : Name) (t v : Expr) : MetaM Expr := do
  let (type, value) := ShareCommon.shareCommon' (t, v)
  let c : ConstantVal := ⟨name, [], type⟩
  if kind == "theorem" then addDecl (.thmDecl {c with value}) else
    let height := getMaxHeight (← getEnv) value + 1
    addDecl (.defnDecl {c with value, safety := .safe, hints := if kind == "def" then .regular height else .abbrev})
    modifyEnv (addNoncomputable · name)
    if kind == "abbrev" then setReducibleAttribute name
    enableRealizationsForConst name
  return .const name []

def nth (n p : Expr) : Expr := .proj ``And 0 ((Expr.proj ``And 1)^[n.nat?.get!] p)

def step (F h : Expr) : List String → List Expr → M Expr
  | ["nth"], [n, p] => return nth n p
  | ["passes"], [n] => withLocalDeclD `draw (.const ``Chance.Draw []) fun d => withLocalDeclD `p (.app (.const `Passes []) d) fun p => mkLambdaFVars #[d, p] (nth n p)
  | ["body"], [e] => body e
  | ["pick"], [e] => pick e
  | ["flag"], [p] => do app ``picked [p, ← pick (← inferType p).appFn!.appArg!]
  | ["last"], [p] => return (← inferType p).appArg!
  | ["def", n], [e, t] => declare "def" n.toName t e
  | ["theorem", n], e :: t => do declare "theorem" n.toName (← mkForallFVars #[F] (← t.head?.getDM (inferType e))) (← mkLambdaFVars #[F] e)
  | ["fact", n], [e] => do
    let t ← deltaExpand (← inferType e) (·.toString.startsWith "Numerics.e_sum")
    declare "theorem" n.toName (← mkForallFVars #[h] t) (← mkLambdaFVars #[h] (e.replaceFVar F (← app ``Fact.mk [h])))
  | [k, n], [e] => do declare k n.toName (← inferType e) e
  | s, args => if let some n := s.head!.toNat? then return mkNatLit n else app s.head!.toName args

elab "quick " s:str : command => Command.liftTermElabM do
  withLocalDeclD `h (.const `Facts []) fun h =>
  withLocalDecl `inst .instImplicit (.app (.const ``Fact []) (.const `Facts [])) fun F => StateRefT'.run' (s := {}) (m := MetaM) <| show M _ from do
    let mut xs := #[.bvar 0, h]
    for l in s.getString.splitOn "\n" do
      let w := l.splitOn " "
      try xs := xs.push (← withNewMCtxDepth (step F h (w.head!.splitOn ":") (w.tail.map (xs[·.toNat!]!))))
      catch e => throwError "{l}: {e.toMessageData}"

end Eng.Quick
end

section -- Eng.Runs
/-! The rounding backend: a job computes `M x` plus a fixed linear combination of the noises. -/
namespace Eng.VM
open Finset Env Eqs
noncomputable section
variable [Env] {f : ℕ}

theorem causal {i ρ ρ' p} (h : ∀ q < p, ρ q = ρ' q) : rd (mem f ⟨0, i, ρ⟩) p = rd (mem f ⟨0, i, ρ'⟩) p := by
  induction p using Nat.strong_induction_on with | _ p ih
  --> ih : ∀ m < p, (∀ q < m, ρ q = ρ' q) → rd (mem f { md := 0, inp := i, nz := ρ }) m = rd (mem f { md := 0, inp := i, nz := ρ' }) m
  refine funext fun k => if_ctx_congr .rfl (fun l => ?_) fun _ => rfl
  --> k : ℕ;  l : k < p  ⊢ mem f { md := 0, inp := i, nz := ρ } k = mem f { md := 0, inp := i, nz := ρ' } k
  rw [mem_eq, mem_eq, ih k l fun q z => h q (z.trans l)]
  --> ⊢ next f { md := 0, inp := i, nz := ρ } (rd (mem f { md := 0, inp := i, nz := ρ' }) k) k = next f { md := 0, inp := i, nz := ρ' } (rd (mem f { md := 0, inp := i, nz := ρ' }) k) k
  exact congrArg (step 0 i _ _ _ · _) (h k l)

def delta (f : ℕ) (c : Mode) (p : ℕ) : ℝ :=
  let t := ins f p
  min 8e-5 (max (-8e-5) ((X (mem f c) (fo t) - ideal c (mem f c) (kind t) (fx t) (fy t)) / two (ex (cell (fo t) (fj t))) -
    (amp f * eta (c.nz p) + dither (frac f c p) (c.nz p))))
def nu (f : ℕ) (c : Mode) (p : ℕ) : ℝ := eta (c.nz p) + (dither (frac f c p) (c.nz p) + delta f c p) / amp f

variable [Laws]

def rounding {ι : Type} (c : ι → Mode) (h : ∀ ω, Fine f (c ω)) (c0 : ∀ ω, (c ω).md = 0) (a : amp f ≠ 0)
    (N : Submodule ℝ (ι → ℝ)) (hN : ∀ p : Fin (size f), base f ≤ p → (fun ω => nu f (c ω) p) ∈ N) : Backend f ι where
  c := c
  N := N.toAddSubgroup
  fine := h
  smul _ _ h := Submodule.smul_mem _ _ h
  site {o k x y} s := by
    --> ⊢ (fun ω => X (mem f (c ω)) o - ideal (c ω) (mem f (c ω)) k x y) ∈ N.toAddSubgroup
    obtain ⟨n, e⟩ := Nat.exists_eq_add_one.2 s.words.1
    --> n : ℕ;  e : cnt o = n + 1
    have w := word_ok (s.words.2 n (by omega))
    --> w : kind (ins f (ad (cell o n))) = k ∧ fo (ins f (ad (cell o n))) = o ∧ fj (ins f (ad (cell o n))) = n ∧ fx (ins f (ad (cell o n))) = x ∧ fy (ins f (ad (cell o n))) = y ∧ ad (cell o n) < size f ∧ base f ≤ ad (cell o n) ∧ (n = 0 ∨ ex (cell o n) ≤ ex (cell o (n - 1)))
    rw [Submodule.mem_toAddSubgroup]
    --> ⊢ (fun ω => X (mem f (c ω)) o - ideal (c ω) (mem f (c ω)) k x y) ∈ N
    refine Set.mem_of_eq_of_mem (funext fun ω => ?_)
      (Submodule.smul_mem _ (two (ex (cell o n)) * amp f) (hN ⟨_, w.2.2.2.2.2.1⟩ w.2.2.2.2.2.2.1))
    --> ω : ι  ⊢ … = ((two (ex (cell o n)) * ↑(amp f)) • fun ω => nu f (c ω) ↑⟨ad (cell o n), ⋯⟩) ω
    have b := abs_le.1 (s.fixed (h ω) (c0 ω) e)
    --> b : -8e-5 ≤ (X (mem f (c ω)) o - ideal (c ω) (mem f (c ω)) k x y) / two (ex (cell o n)) - (↑(amp f) * eta ((c ω).nz (ad (cell o n))) + dither (frac f (c ω) (ad (cell o n))) ((c ω).nz (ad (cell o n)))) ∧ (X (mem f (c ω)) o - ideal (c ω) (mem f (c ω)) k x y) / two (ex (cell o n)) - (↑(amp f) * eta ((c ω).nz (ad (cell o n))) + dither (frac f (c ω) (ad (cell o n))) ((c ω).nz (ad (cell o n)))) ≤ 8e-5
    have := two_pos (ex (cell o n))
    --> this : 0 < two (ex (cell o n))
    simp only [Pi.smul_apply, smul_eq_mul, nu, delta, w]
    --> ⊢ … = two (ex (cell o n)) * ↑(amp f) * (eta ((c ω).nz (ad (cell o n))) + (dither (frac f (c ω) (ad (cell o n))) ((c ω).nz (ad (cell o n))) + min 8e-5 (max (-8e-5) ((X (mem f (c ω)) o - ideal (c ω) (mem f (c ω)) k x y) / two (ex (cell o n)) - (↑(amp f) * eta ((c ω).nz (ad (cell o n))) + dither (frac f (c ω) (ad (cell o n))) ((c ω).nz (ad (cell o n))))))) / ↑(amp f))
    rw [max_eq_right b.1, min_eq_right b.2]
    --> ⊢ … = two (ex (cell o n)) * ↑(amp f) * (eta ((c ω).nz (ad (cell o n))) + (… + …) / ↑(amp f))
    field_simp; /-> ⊢ … = two (ex (cell o n)) * ↑(amp f) * eta ((c ω).nz (ad (cell o n))) + (two (ex (cell o n)) * … + (X (mem f (c ω)) o - ideal (c ω) (mem f (c ω)) k x y - two (ex (cell o n)) * …)) -/ ring

theorem runs {m n : Type} [Idx m] [Idx n] {j k t} {M : Matrix m n ℝ} (h : Is (Nat.beq k) M) {N a}
    (r : root j f k t = 1 ∧ size f = N ∧ amp f = a) (R S) (ok : R = len m ∧ S + 1 = len n ∧ a ≠ 0 := by decide +kernel) :
    Runs M N a noise (job f t R S 0 0) := by
  obtain ⟨r, rfl, rfl⟩ := r
  --> r : root j f k t = 1;  ok : R = len m ∧ S + 1 = len n ∧ amp f ≠ 0
  --> ⊢ Runs M (size f) (amp f) noise (job f t R S 0 0)
  obtain ⟨rfl, s, a⟩ := ok
  --> s : S + 1 = len n;  a : amp f ≠ 0  ⊢ Runs M (size f) (amp f) noise (job f t (len m) S 0 0)
  let c (x ρ : ℕ → ℕ) : Mode := ⟨0, fun i => x (min S i) / 32768 + 4611686018427383808, ρ⟩
  let B := rounding (fun ω : {ω : _ × _ // Fine f (c ω.1 ω.2)} => c ω.1.1 ω.1.2) (·.2) (fun _ => rfl) a
    (.span ℝ (.range fun (p : Fin (size f)) ω => nu f (c ω.1.1 ω.1.2) p)) fun p _ => Submodule.subset_span ⟨p, rfl⟩
  choose G hG using fun i => (Submodule.mem_span_range_iff_exists_fun ℝ).1 (B.root (h.den (Nat.beq_refl k)) r i)
  --> G : m → Fin (size f) → ℝ
  --> hG : ∀ (i : m), (∑ i_1, G i i_1 • fun ω => nu f (c (↑ω).1 (↑ω).2) ↑i_1) = fun ω => X (mem f (B.c ω)) (loc t (enc i)) - (fun ω => M.mulVec (fun j => sv ((B.c ω).inp (enc j))) i) ω
  refine ⟨enc, fun x ρ => result f 0 (mem f (c x ρ)) t (len m) S 0 0, ⟨Function.LeftInverse.injective dec_enc, fun _ _ => ?_, G,
    fun x ρ => frac f (c x ρ), fun x x' ρ ρ' p u v => ?_, fun x ρ l => ⟨(delta f (c x ρ) ·), fun _ => ?_, ?_⟩⟩, job_eq f 0 _ _ _ _⟩ <;> beta_reduce
  --> x✝¹ x✝ : ℕ → ℕ  ⊢ 0 ≤ result f 0 (mem f (c x✝¹ x✝)) t (len m) S 0 0
  · rw [result, if_pos rfl, if_pos rfl]; /-> ⊢ 0 ≤ if Broken f (mem f (c x✝¹ x✝)) then 10 ^ 30 else ∑ i ∈ range (len m), X (mem f (c x✝¹ x✝)) (loc t i) ^ 2 -/ positivity
  --> x x' ρ ρ' : ℕ → ℕ;  p : ℕ;  u : ∀ (j : n), x (enc j) = x' (enc j);  v : ∀ q < p, ρ q = ρ' q
  --> ⊢ frac f (c x ρ) p = frac f (c x' ρ') p
  · have this (i) : x (min S i) = x' (min S i) := enc_dec (show min S i < len n by omega) ▸ u _
    simp only [frac, c, this, causal v]
  --> x ρ : ℕ → ℕ;  l : (fun x ρ => result f 0 (mem f (c x ρ)) t (len m) S 0 0) x ρ < 1e30
  --> x✝ : Fin (size f)  ⊢ |delta f (c x ρ) ↑x✝| ≤ 8e-5
  · exact abs_le.2 ⟨le_min (by norm_num) (le_max_left ..), min_le_left ..⟩
  --> x ρ : ℕ → ℕ;  l : (fun x ρ => result f 0 (mem f (c x ρ)) t (len m) S 0 0) x ρ < 1e30
  --> ⊢ result f 0 (mem f (c x ρ)) t (len m) S 0 0 = ∑ i, (M.mulVec (fun j => eta (x (enc j))) i + Matrix.mulVec G (fun p => eta (ρ ↑p) + (dither (frac f (c x ρ) ↑p) (ρ ↑p) + delta f (c x ρ) ↑p) / ↑(amp f)) i) ^ 2
  obtain ⟨u, v⟩ := fine_of_lt (l.trans_eq (by norm_num))
  --> u : Fine f (c x ρ);  v : ¬Broken f (mem f (c x ρ))
  rw [result, if_neg v, if_pos rfl, if_pos rfl, sum_dec]
  --> ⊢ ∑ x_1, X (mem f (c x ρ)) (loc t (enc x_1)) ^ 2 = …
  have e (j : n) : sv ((c x ρ).inp (enc j)) = eta (x (enc j)) := by
    simp only [sv, c, eta, min_eq_right (Nat.le_of_lt_succ ((enc_lt j).trans_eq s.symm))]; push_cast; /-> ⊢ ↑(x (enc j) / 32768) + 4611686018427383808 - 4611686018427387904 = ↑(x (enc j) / 32768) - 4096 -/ ring
  refine sum_congr rfl fun i _ => congrArg (· ^ 2) (eq_add_of_sub_eq' ?_)
  --> i : m;  x✝ : i ∈ univ  ⊢ X (mem f (c x ρ)) (loc t (enc i)) - … = …
  simp only [← e]
  --> ⊢ X (mem f (c x ρ)) (loc t (enc i)) - M.mulVec (fun j => sv ((c x ρ).inp (enc j))) i = …
  exact (congrFun (hG i) ⟨(x, ρ), u⟩).symm.trans (Finset.sum_apply ..)

end
end Eng.VM
end

section -- Prob.Basic
/-! From `Chance.law` to finite averages. -/
namespace Prob
open Chance Finset MeasureTheory
open scoped BigOperators

-- Otherwise `Module.IsTorsionFree ℝ ℝ` is found through étale algebras, which take 120 s to replay.
attribute [instance high] DivisionSemiring.to_moduleIsTorsionFree

/-- The last conjunct of `Facts` is `Likely Passes`. -/
def Likely (P : Draw → Prop) : Prop := (1 : ℝ) / 10 ^ 9 < law.real {d | P d}

variable {P Q : Draw → Prop}

theorem Likely.mono (h : Likely P) (k : ∀ d, P d → Q d) : Likely Q := h.trans_le (measureReal_mono k)

theorem Likely.exists (h : Likely P) : ∃ d, P d :=
  nonempty_of_measureReal_ne_zero (lt_trans (by norm_num) h).ne'

theorem Likely.part {i} (h : Likely fun d => P (part d i)) : Likely P :=
  h.trans_le (ENNReal.toReal_mono (measure_ne_top law _) ((law_part i).measure_preimage_le {d | P d}))

variable {ι : Type} [Fintype ι] {e q : ι → ℕ}

theorem law_point (he : e.Injective) {B} (ω : Fin B → ∀ i, Fin (q i)) :
    law.real {d | ∀ b : Fin B, ∀ i, randint (part d b) (e i) (q i) = ω b i} = (∏ i, (q i : ℝ))⁻¹ ^ B := by
  have m (b) : MeasurableSet (⋂ i, {d | randint d (e i) (q i) = ω b i}) :=
    .iInter fun i => measurable_randint _ _ (.singleton _)
  have k (b) := (indep_uniform.precomp he).meas_iInter (s := fun i => {d | randint d (e i) (q i) = ω b i})
    fun i => ⟨{u | ⌊q i * u⌋₊ % q i = ω b i},
      (measurable_from_nat (f := … (left out)
  --> k : ∀ (b : Fin B), law (⋂ i, {d | randint d (e i) (q i) = ↑(ω b i)}) = ∏ i, law {d | randint d (e i) (q i) = ↑(ω b i)}
  have h := congrArg ENNReal.toReal
    ((indep_part.precomp (@Fin.val_injective B)).meas_iInter fun b => ⟨_, m b, rfl⟩)
  --> h : (law (⋂ i, (fun d => part d ↑i) ⁻¹' ⋂ i_1, {d | randint d (e i_1) (q i_1) = ↑(ω i i_1)})).toReal = (∏ i, law ((fun d => part d ↑i) ⁻¹' ⋂ i_1, {d | randint d (e i_1) (q i_1) = ↑(ω i i_1)})).toReal
  simp only [(law_part _).measure_preimage (m _).nullMeasurableSet, k, ENNReal.toReal_prod,
    ← measureReal_def, law_randint _ (Fin.is_lt _)] at h
  --> h : law.real … = ∏ x, ∏ i, 1 / ↑(q i)
  simpa [Set.ofPred_forall, Set.preimage_iInter] using h

/-- Markov's inequality for a product over independent parts. -/
theorem law_le [DecidableEq ι] (he : e.Injective) (hq : ∀ i, 0 < q i) (B : ℕ) {p : ℝ}
    (F : (∀ i, Fin (q i)) → ℝ) (h0 : ∀ ω, 0 ≤ F ω) (hp : 𝔼 ω, F ω ≤ p)
    (h1 : ∀ d, P d → 1 ≤ ∏ b ∈ range B, F fun i => ⟨_, randint_lt (Chance.part d b) (e i) (hq i)⟩) :
    law.real {d | P d} ≤ p ^ B := by
  let S : Finset (Fin B → ∀ i, Fin (q i)) := {ω | 1 ≤ ∏ b, F (ω b)}
  calc _ ≤ law.real (⋃ ω ∈ S, {d | ∀ b : Fin B, ∀ i, randint (Chance.part d b) (e i) (q i) = ω b i}) :=
        measureReal_mono (h₂ := measure_ne_top law _) fun d hd => Set.mem_iUnion₂.2
          ⟨_, (mem_filter_univ _).2 ((h1 d hd).trans_eq (prod_range _)), fun _ _ => rfl⟩
    _ ≤ (∑ ω ∈ S, 1) * (∏ i, (q i : ℝ))⁻¹ ^ B :=
        (measureReal_biUnion_finset_le ..).trans (by simp [law_point he])
    _ ≤ (∑ ω, F ω) ^ B * (∏ i, (q i : ℝ))⁻¹ ^ B := by
        rw [Fintype.sum_pow, sum_filter]
        --> ⊢ (∑ a, if 1 ≤ ∏ b, F (a b) then 1 else 0) * (∏ i, ↑(q i))⁻¹ ^ B ≤ (∑ p, ∏ i, F (p i)) * (∏ i, ↑(q i))⁻¹ ^ B
        gcongr
        --> a : Fin B → (i : ι) → Fin (q i);  a✝ : a ∈ univ  ⊢ (if 1 ≤ ∏ b, F (a b) then 1 else 0) ≤ ∏ i, F (a i)
        split_ifs with k
        --> k : 1 ≤ ∏ b, F (a b)  ⊢ 1 ≤ ∏ b, F (a b)
        exacts [k, prod_nonneg fun _ _ => h0 _]
    _ = (𝔼 ω, F ω) ^ B := by simp [expect_eq_sum_div_card, div_eq_mul_inv, mul_pow]
    _ ≤ _ := pow_le_pow_left₀ (expect_nonneg fun _ _ => h0 _) hp B

theorem Likely.markov [DecidableEq ι] (h : Likely P) (he : e.Injective) (hq : ∀ i, 0 < q i) (B : ℕ) {p : ℝ}
    (F : (∀ i, Fin (q i)) → ℝ) (h0 : ∀ ω, 0 ≤ F ω) (hp : 𝔼 ω, F ω ≤ p)
    (h1 : ∀ d, P d → 1 ≤ ∏ b ∈ range B, F fun i => ⟨_, randint_lt (Chance.part d b) (e i) (hq i)⟩) :
    1 / 10 ^ 9 < p ^ B := h.trans_le (law_le he hq B F h0 hp h1)

theorem expect_pair {α : Fin 2 → Type} [∀ i, Fintype (α i)] (F : α 0 → α 1 → ℝ) :
    𝔼 ω : ∀ i, α i, F (ω 0) (ω 1) = 𝔼 a, 𝔼 b, F a b := by
  rw [← expect_product']
  --> ⊢ 𝔼 ω, F (ω 0) (ω 1) = 𝔼 i ∈ univ ×ˢ univ, F i.1 i.2
  exact Fintype.expect_equiv (piFinTwoEquiv α) _ _ fun _ => rfl

theorem expect_boole {α : Type} [Fintype α] (p : α → Prop) [DecidablePred p] :
    (𝔼 a, if p a then 1 else 0 : ℝ) = #{a | p a} / Fintype.card α := by simp [expect_eq_sum_div_card]

end Prob
end

section -- Prob.MA
/-! Merlin-Arthur: an integer polynomial that vanishes at random points modulo random primes is zero. -/
namespace Prob
open Chance Finset Polynomial
open scoped BigOperators

/-- `Q p x` holds for enough primes `p` and points `x` to detect any nonzero coefficient of at most `L`
bits in a polynomial of degree at most `D`. -/
def Generic (L D : ℕ) (Q : ℕ → ℕ → Prop) : Prop :=
  ∀ (F : ℤ[X]) k, F.natDegree ≤ D → |F.coeff k| ≤ 2 ^ L →
    (∀ p x, p.Prime → Q p x → F.eval₂ (Int.castRingHom (ZMod p)) x = 0) → F.coeff k = 0

def MAOk (N W R L D : ℕ) : Prop :=
  0 < W ∧ 0 < N.log2 ∧ ((L / N.log2 : ℕ) / W + D / N : ℚ) ^ R ≤ 1 / 10 ^ 9
deriving Decidable

theorem few_primes {z N L : ℕ} (h0 : z ≠ 0) (h : z ≤ 2 ^ L) (hN : 0 < N.log2) :
    #{p ∈ z.primeFactors | N ≤ p} ≤ L / N.log2 := by
  rw [Nat.le_div_iff_mul_le hN, ← Nat.pow_le_pow_iff_right one_lt_two, pow_mul']
  --> ⊢ (2 ^ N.log2) ^ #({p ∈ z.primeFactors | N ≤ p}) ≤ 2 ^ L
  refine (pow_card_le_prod _ id _ fun p hp => ?_).trans ((Nat.le_of_dvd (by omega)
    ((prod_dvd_prod_of_subset _ _ _ (filter_subset ..)).trans z.prod_primeFactors_dvd)).trans h)
  --> p : ℕ;  hp : p ∈ {p ∈ z.primeFactors | N ≤ p}  ⊢ 2 ^ N.log2 ≤ id p
  exact (Nat.log2_self_le (by rintro rfl; simp at hN)).trans (mem_filter.1 hp).2

/-- `f s` is a prime from which `s` can be recovered. -/
theorem Likely.generic {P} (hP : Likely P) {N W L D : ℕ} (R : ℕ) (f g : ℕ → ℕ) {Q : ℕ → ℕ → Prop}
    (h : ∀ d, P d → ∀ r < R, letI s := randint (Chance.part d r) 0 W
      ((f s).Prime ∧ N ≤ f s ∧ g (f s) = s) ∧ Q (f s) (randint (Chance.part d r) 1 N))
    (ok : MAOk N W R L D := by decide +kernel) : Generic L D Q := by
  classical
  intro F k hD hL hF
  --> F : ℤ[X];  k : ℕ;  hD : F.natDegree ≤ D;  hL : |F.coeff k| ≤ 2 ^ L
  --> hF : ∀ (p x : ℕ), Nat.Prime p → Q p x → eval₂ (Int.castRingHom (ZMod p)) (↑x) F = 0  ⊢ F.coeff k = 0
  by_contra h0
  --> h0 : ¬F.coeff k = 0  ⊢ False
  obtain ⟨hW, hN, ok⟩ := ok
  --> hW : 0 < W;  hN : 0 < N.log2;  ok : (↑(L / N.log2) / ↑W + ↑D / ↑N) ^ R ≤ 1 / 10 ^ 9
  have : NeZero W := ⟨hW.ne'⟩
  have : NeZero N := ⟨by rintro rfl; /-> h : ∀ (d : Draw), P d → ∀ r < R, (… ∧ 0 ≤ f (randint (Chance.part d r) 0 W) ∧ …) ∧ Q (f (randint (Chance.part d r) 0 W)) (randint (Chance.part d r) 1 0);  hN : 0 < Nat.log2 0;  ok : (↑(L / Nat.log2 0) / ↑W + ↑D / ↑0) ^ R ≤ 1 / 10 ^ 9 -/ simp at hN⟩
  let S := image g {p ∈ (F.coeff k).natAbs.primeFactors | N ≤ p}
  have hS : #{s : Fin W | s.1 ∈ S} ≤ L / N.log2 := by
    grw [card_le_card_of_injOn Fin.val (t := S) (fun _ => by simp) Fin.val_injective.injOn,
      card_image_le, few_primes (L := L) (by simpa) (by zify; exact hL) hN]
  let T (p x : ℕ) := p.Prime ∧ ¬(p : ℤ) ∣ F.coeff k ∧ Q p x
  have hT (p) : #{x : Fin N | N ≤ p ∧ T p x} ≤ D := by
    by_contra! c
    --> c : D < #{x | N ≤ p ∧ T p ↑x}  ⊢ False
    obtain ⟨_, m⟩ := card_pos.1 (D.zero_le.trans_lt c)
    --> w✝ : Fin N;  m : w✝ ∈ {x | N ≤ p ∧ T p ↑x}
    obtain ⟨hN, hp, hd, -⟩ := (mem_filter_univ _).1 m
    --> hN : N ≤ p;  hp : Nat.Prime p;  hd : ¬↑p ∣ F.coeff k
    have := Fact.mk hp
    --> this : Fact (Nat.Prime p)
    refine c.not_ge (le_trans ?_ ((card_le_degree_of_subset_roots (p := F.map (Int.castRingHom (ZMod p)))
      (Z := image (fun x : Fin N => (x.1 : ZMod p)) {x : Fin N | N ≤ p ∧ T p x}) fun y hy => ?_).trans (natDegree_map_le.trans hD)))
    --> ⊢ #{x | N ≤ p ∧ T p ↑x} ≤ #(image (fun x => ↑↑x) {x | N ≤ p ∧ T p ↑x})
    · refine (card_image_of_injective _ fun x y e => Fin.ext ?_).ge
      --> x y : Fin N;  e : ↑↑x = ↑↑y  ⊢ ↑x = ↑y
      exact CharP.natCast_injOn_Iio (ZMod p) p (x.2.trans_le hN) (y.2.trans_le hN) e
    --> y : ZMod p;  hy : y ∈ (image (fun x => ↑↑x) {x | N ≤ p ∧ T p ↑x}).val
    --> ⊢ y ∈ (Polynomial.map (Int.castRingHom (ZMod p)) F).roots
    · obtain ⟨x, hx, rfl⟩ := mem_image.1 (mem_def.2 hy)
      --> x : Fin N;  hx : x ∈ {x | N ≤ p ∧ T p ↑x};  hy : ↑↑x ∈ (image (fun x => ↑↑x) {x | N ≤ p ∧ T p ↑x}).val
      --> ⊢ ↑↑x ∈ (Polynomial.map (Int.castRingHom (ZMod p)) F).roots
      rw [mem_roots', IsRoot, eval_map]
      --> ⊢ Polynomial.map (Int.castRingHom (ZMod p)) F ≠ 0 ∧ eval₂ (Int.castRingHom (ZMod p)) (↑↑x) F = 0
      exact ⟨fun e => hd (by simpa [ZMod.intCast_zmod_eq_zero_iff_dvd] using congrArg (coeff · k) e),
        hF p x hp ((mem_filter_univ _).1 hx).2.2.2⟩
  let G (s : Fin W) (x : Fin N) : ℝ :=
    (if s.1 ∈ S then 1 else 0) + if N ≤ f s ∧ T (f s) x then 1 else 0
  refine (hP.markov (q := ![W, N]) Fin.val_injective (by simp [hW, NeZero.pos N]) R
    (p := (L / N.log2 : ℕ) / W + D / N) (fun ω => G (ω 0) (ω 1)) (fun _ => by positivity) ?_
    fun d hd => one_le_prod fun r hr => ?_).not_ge (by simpa using (Rat.cast_le (K := ℝ)).2 ok)
  --> ⊢ 𝔼 ω, G (ω 0) (ω 1) ≤ ↑(L / N.log2) / ↑W + ↑D / ↑N
  · refine (expect_pair (α := fun i => Fin (![W, N] i)) G).trans_le (?_ : 𝔼 s, 𝔼 x, G s x ≤ _)
    --> ⊢ 𝔼 s, 𝔼 x, G s x ≤ ↑(L / N.log2) / ↑W + ↑D / ↑N
    simp only [G, expect_add_distrib, Fintype.expect_const, expect_boole, Fintype.card_fin]
    --> ⊢ (↑(#{a | ↑a ∈ S}) / ↑W + 𝔼 i, 𝔼 i_1, if N ≤ f ↑i ∧ T (f ↑i) ↑i_1 then 1 else 0) ≤ ↑(L / N.log2) / ↑W + ↑D / ↑N
    gcongr
    --> ⊢ (𝔼 i, 𝔼 i_1, if N ≤ f ↑i ∧ T (f ↑i) ↑i_1 then 1 else 0) ≤ ↑D / ↑N
    exact expect_le univ_nonempty fun s _ => by grw [expect_boole, hT, Fintype.card_fin]
  --> d : Draw;  hd : P d;  r : ℕ;  hr : r ∈ range R
  --> ⊢ 1 ≤ G ((fun i => ⟨randint (Chance.part d r) (↑i) (![W, N] i), ⋯⟩) 0) ((fun i => ⟨randint (Chance.part d r) (↑i) (![W, N] i), ⋯⟩) 1)
  · obtain ⟨⟨hp, a, b⟩, q⟩ := h d hd r (mem_range.1 hr)
    --> q : Q (f (randint (Chance.part d r) 0 W)) (randint (Chance.part d r) 1 N)
    --> hp : Nat.Prime (f (randint (Chance.part d r) 0 W));  a : N ≤ f (randint (Chance.part d r) 0 W)
    --> b : g (f (randint (Chance.part d r) 0 W)) = randint (Chance.part d r) 0 W
    show 1 ≤ G ⟨randint _ 0 W, _⟩ ⟨randint _ 1 N, _⟩
    --> ⊢ 1 ≤ G ⟨randint (Chance.part d r) 0 W, ⋯⟩ ⟨randint (Chance.part d r) 1 N, ⋯⟩
    simp only [G]
    --> ⊢ 1 ≤ (if randint (Chance.part d r) 0 W ∈ S then 1 else 0) + if N ≤ f (randint (Chance.part d r) 0 W) ∧ T (f (randint (Chance.part d r) 0 W)) (randint (Chance.part d r) 1 N) then 1 else 0
    split_ifs with u v v <;> norm_num
    --> u : randint (Chance.part d r) 0 W ∉ S
    --> v : ¬(N ≤ f (randint (Chance.part d r) 0 W) ∧ T (f (randint (Chance.part d r) 0 W)) (randint (Chance.part d r) 1 N))
    --> ⊢ False
    exact v ⟨a, hp, fun c => u (mem_image.2 ⟨_, by simp [hp, Int.natCast_dvd.1 c, h0, a], b⟩), q⟩
theorem of_flag {c : Prop} {_ : Decidable c} (h : (if c then 1 else 0) = 1) : c := by simpa using h

/-- `1 < p and p < (s + 2) ** 2 and sum(1 - p % (k + 2) for k in range(s)) == 0`. -/
theorem prime_of_trial {p s : ℕ} (h1 : 1 < p) (h2 : p < (s + 2) ^ 2)
    (h : ∑ k ∈ range s, (1 - p % (k + 2)) = 0) : p.Prime :=
  Nat.prime_def_le_sqrt.2 ⟨h1, fun m a b c => by
    --> ⊢ False
    have := Nat.sqrt_lt'.2 h2
    --> this : p.sqrt < s + 2
    simpa [a, Nat.mod_eq_zero_of_dvd c] using sum_eq_zero_iff.1 h (m - 2) (mem_range.2 (by omega))⟩

end Prob
end

section -- Eng.Trace
/-! The exact backend. With the inputs `z ^ (m + j) + z ^ (m - j)`, `j = 1..m`, the sum of
`P x ⬝ Q x` is a polynomial in `z` whose middle coefficient is `2 trace (Pᵀ Q)`. The hints give all its coefficients. -/
namespace Eng.VM
open Finset Env Eqs
open scoped Matrix
noncomputable section
variable {m n : Type} [Idx m] [Idx n] {d d' g g' : ℕ} {x y : ℝ}

structure Small (d g : ℕ) (x : ℝ) : Prop where
  grid : x ∈ Grid ℝ d
  le : |x| ≤ 2 ^ g

namespace Small
theorem mono (h : Small d g x) (a : d ≤ d') (b : g ≤ g') : Small d' g' x :=
  ⟨grid_mono h.1 a, h.2.trans (pow_le_pow_right₀ one_le_two b)⟩
theorem zero : Small d g 0 := ⟨zero_mem _, by simp⟩
theorem one : Small d g 1 := mono ⟨by simp [mem_grid], by simp⟩ d.zero_le g.zero_le
theorem ite {c : Prop} {_ : Decidable c} (h : Small d g x) : Small d g (if c then x else 0) := by split_ifs; /-> h✝ : c  ⊢ Small d g x -/ exacts [h, zero]

theorem add (h : Small d (g - 1) x) (k : Small d (g - 1) y) (z : 0 < g) : Small d g (x + y) :=
  ⟨add_mem h.1 k.1, by grw [abs_add_le, h.2, k.2, ← mul_two, pow_sub_one_mul z.ne']⟩

theorem sum_le {x : n → ℝ} (h : ∀ i, Small d g (x i)) : |∑ i, x i| ≤ len n * 2 ^ g := by
  grw [abs_sum_le_sum_abs, sum_le_card_nsmul _ _ _ fun i _ => (h i).2, len_eq, nsmul_eq_mul, card_univ]
end Small

structure Tame (d g : ℕ) (P : Matrix m n ℝ) : Prop where
  grid (i j) : P i j ∈ Grid ℝ d
  le : TN.OpLe P (2 ^ g)

theorem Tame.mono {P : Matrix m n ℝ} (h : Tame d g P) (a : d ≤ d') (b : g ≤ g') : Tame d' g' P :=
  ⟨fun i j => grid_mono (h.1 i j) a, h.2.mono (pow_le_pow_right₀ one_le_two b)⟩
theorem Tame.small {P : Matrix m n ℝ} (h : Tame d g P) (i j) : Small d g (P i j) :=
  ⟨h.1 i j, by classical simpa [TN.vn] using h.2.abs_dot (Pi.single i 1) (Pi.single j 1)⟩
theorem tame {P : Matrix m n ℝ} (h : ∀ i j, Small d g (P i j)) (b : g ≤ g') (c : len m * len n ≤ (2 ^ (g' - g)) ^ 2) : Tame d g' P := by
  refine ⟨fun i j => (h i j).1, .of_hs ((TN.hs_le_iff (by simp)).2 ?_)⟩
  --> ⊢ TN.hs2 P ≤ (2 ^ g') ^ 2
  grw [TN.hs2, ← Fintype.sum_prod_type', sum_le_card_nsmul _ _ ((2 ^ g) ^ 2) fun i _ => by grw [← sq_abs, (h ..).2], card_univ, ← len_eq, len_prod, nsmul_eq_mul, c]
  --> ⊢ ↑((2 ^ (g' - g)) ^ 2) * (2 ^ g) ^ 2 ≤ (2 ^ g') ^ 2
  simp [← mul_pow, pow_sub_mul_pow _ b]

section
open Polynomial
def Ch (c k : ℕ) : ℤ[X] := .X ^ (c + k) + .X ^ (c - k)

theorem Ch_degree {c k} (h : k ≤ c) : (Ch c k).natDegree ≤ 2 * c :=
  (natDegree_add_le ..).trans (by simp only [natDegree_X_pow]; /-> ⊢ max (c + k) (c - k) ≤ 2 * c -/ omega)
theorem Ch_mul {m i j} (a : i < m) (b : j < m) : (Ch m (i + 1) * Ch m (j + 1)).coeff (2 * m) = if i = j then 2 else 0 := by
  simp only [Ch, mul_add, add_mul, ← pow_add, coeff_add, coeff_X_pow]; /-> ⊢ ((if 2 * m = m + (i + 1) + (m + (j + 1)) then 1 else 0) + if 2 * m = m - (i + 1) + (m + (j + 1)) then 1 else 0) + ((if 2 * m = m + (i + 1) + (m - (j + 1)) then 1 else 0) + if 2 * m = m - (i + 1) + (m - (j + 1)) then 1 else 0) = if i = j then 2 else 0 -/ omega
theorem Ch_coeff {c} (h : 0 < c) (k) : (Ch c k).coeff c = if k = 0 then 2 else 0 := by
  simp only [Ch, coeff_add, coeff_X_pow]; /-> ⊢ ((if c = c + k then 1 else 0) + if c = c - k then 1 else 0) = if k = 0 then 2 else 0 -/ omega
end

theorem dyad_eq {p : ℕ} {z : ℤ} {u} (h : p % 2 = 1) : ((z : ℝ), u) ∈ Dyad (ℝ × ZMod p) → u = z := fun ⟨k, a⟩ => by
  --> ⊢ u = ↑z
  obtain ⟨w, a⟩ := Subring.mem_bot.1 (mem_grid.1 a)
  --> w : ℤ;  a : ↑w = (↑z, u) * 2 ^ k
  obtain ⟨a, b⟩ : (w : ℝ) = z * 2 ^ k ∧ w = u * 2 ^ k := Prod.ext_iff.1 a
  obtain rfl : w = z * 2 ^ k := mod_cast a
  push_cast at b
  --> b : ↑z * 2 ^ k = u * 2 ^ k
  linear_combination (z - u) * half_cast h k - b * ((p / 2 + 1 : ℕ) : ZMod p) ^ k

theorem dyad_null {p u} (h : (x, u) ∈ Dyad (ℝ × ZMod p)) : x - y ∈ Null p → (y, u) ∈ Dyad (ℝ × ZMod p) := fun ⟨z, ⟨k, a⟩, e⟩ => by
  --> ⊢ (y, u) ∈ Dyad (ℝ × ZMod p)
  obtain ⟨w, a⟩ := Subring.mem_bot.1 (mem_grid.1 a)
  --> w : ℤ;  a : ↑w = z * 2 ^ k
  have : (x - y, 0) ∈ Dyad (ℝ × ZMod p) := ⟨k, mem_grid.2 (Subring.mem_bot.2 ⟨p * w, by ext <;> simp [← e, a, mul_assoc]⟩)⟩
  simpa using sub_mem h this

variable [Env] [Laws] {f j k t : ℕ} {P Q : Matrix m n ℝ}

theorem small_fl {w} (h : whole w d g = 1) : Small d (g - 1) (fl w) := by
  rw [fl_eq]
  --> ⊢ Small d (g - 1) ((↑(w / 1024 % 18014398509481984) - 9007199254740992) * two (w / 2 % 512 + 256))
  obtain e | ⟨a, b, c⟩ := whole_ok h; /-> e : w / 1024 % 18014398509481984 = 9007199254740992 -/ · simpa [e] using .zero
  --> a : 256 ≤ w / 2 % 512 + d;  b : w / 2 % 512 ≤ g + 255
  --> c : w / 1024 % 18014398509481984 - 9007199254740992 + (9007199254740992 - w / 1024 % 18014398509481984) ≤ pw (min (g + 255 - w / 2 % 512) 63)
  generalize w / 1024 % _ = z, w / 2 % _ = e at *
  --> z e : ℕ;  a : 256 ≤ e + d;  b : e ≤ g + 255
  --> c : z - 9007199254740992 + (9007199254740992 - z) ≤ pw (min (g + 255 - e) 63)
  --> ⊢ Small d (g - 1) ((↑z - 9007199254740992) * two (e + 256))
  have T {a b} (h : 512 ≤ a + b) : two a * 2 ^ b = 2 ^ (a + b - 512) := by
    rw [← two_add, ← one_mul (2 ^ _), ← two_one, ← two_add, Nat.add_sub_cancel' h]
  refine ⟨mem_grid.2 ?_, ?_⟩
  --> ⊢ (↑z - 9007199254740992) * two (e + 256) * 2 ^ d ∈ ⊥
  · rw [mul_assoc, T (by omega)]; /-> ⊢ (↑z - 9007199254740992) * 2 ^ (e + 256 + d - 512) ∈ ⊥ -/ exact mul_mem (sub_mem (natCast_mem ..) (ofNat_mem ..)) (pow_mem (ofNat_mem ..) _)
  --> ⊢ |(↑z - 9007199254740992) * two (e + 256)| ≤ 2 ^ (g - 1)
  rw [pw_eq] at c
  --> c : z - 9007199254740992 + (9007199254740992 - z) ≤ 2 ^ min (g + 255 - e) 63
  replace c := c.trans (Nat.pow_le_pow_right Nat.two_pos (show _ ≤ g - 1 + 256 - e by omega))
  --> c : z - 9007199254740992 + (9007199254740992 - z) ≤ 2 ^ (g - 1 + 256 - e)
  replace c : |(z - 9007199254740992 : ℤ)| ≤ (2 ^ (g - 1 + 256 - e) : ℕ) := abs_le.2 (by omega)
  rify at c
  --> c : |↑z - 9007199254740992| ≤ 2 ^ (g - 1 + 256 - e)
  grw [abs_mul, c, abs_of_pos (two_pos _), mul_comm, T (by omega)]
  --> ⊢ 2 ^ (e + 256 + (g - 1 + 256 - e) - 512) ≤ 2 ^ (g - 1)
  exact pow_le_pow_right₀ one_le_two (by omega)

theorem small_ent {v q} (h : Ent v q x) {c} (a : v < nbig ∧ amg v ≠ 0 ∧ c) : Small (adn v) (amg v) x := by

  obtain ⟨b, c⟩ := wholes_ok (((bounds_ok Laws.isBounded).1 v a.1).resolve_left a.2.1) q h.1
  --> a : v < nbig ∧ amg v ≠ 0 ∧ c✝;  b : whole (big v q) (adn v) (amg v) = 1
  --> c : big v q % 2 = 0 ∨ whole (low v q) (adn v) (amg v) = 1
  rw [← h.2, tv_big q a.1, val_eq, if_neg a.1.not_ge]
  --> ⊢ Small (adn v) (amg v) (fl (big v q) + if big v q % 2 = 0 then 0 else fl (low v q))
  refine (small_fl b).add ?_ a.2.1.bot_lt
  --> ⊢ Small (adn v) (amg v - 1) (if big v q % 2 = 0 then 0 else fl (low v q))
  split_ifs with e; /-> e : big v q % 2 = 0  ⊢ Small (adn v) (amg v - 1) 0 -/ exacts [.zero, small_fl (c.resolve_left e)]

theorem small (h : Den k P) : k < ndag → 0 < mag k → Tame (den k) (mag k) P := by
  have S {c k} {m n : Type} [Idx m] [Idx n] {P : Matrix m n ℝ} (a : c < ndag → 0 < mag c → Tame (den c) (mag c) P) (l : k < ndag)
      (h : (if c < k ∧ 0 < mag c ∧ den c ≤ den k ∧ mag c < mag k then 1 else 0) = 1) :
      Tame (den c) (mag c) P ∧ TN.OpLe P (2 ^ mag k / 2) ∧ Tame (den k) (mag k) P :=
    have ⟨p, q, r, s⟩ := flag h
    have := a (p.trans l) q
    ⟨this, this.2.mono ((le_div_iff₀ zero_lt_two).2 (pow_le_pow_right₀ (n := mag k) (m := _ + 1) one_le_two s)), this.mono r s.le⟩
  have L {o k v} {m n : Type} [Idx m] [Idx n] {P : Matrix m n ℝ} (h : Nd o m n k) {p q} (a : p ∧ q ∧ adn v ≤ den k ∧ amg v ≤ mag k ∧ nm k * nn k ≤ pw (mag k - amg v) ^ 2)
      (s : ∀ i j, Small (adn v) (amg v) (P i j)) : Tame (den k) (mag k) P :=
    (tame s a.2.2.2.1 (pw_eq _ ▸ h.m ▸ h.n ▸ a.2.2.2.2)).mono a.2.2.1 le_rfl
  induction h <;> intro l z <;> have H := (bounded_ok ((bounds_ok Laws.isBounded).2 _ l)).resolve_left z.ne'
  case one => exact ⟨fun _ _ => (@Small.one _ 0).ite.1, .mono .one (one_le_pow₀ one_le_two)⟩
  case take h c _ => simp [h.op, c] at H
  case sel e _ _ _ => exact ⟨fun _ _ => (@Small.one _ 0).ite.1, .mono ((@TN.OpLe.one _ _ (Classical.decEq _)).submatrix e (.refl _)) (one_le_pow₀ one_le_two)⟩
  --> M✝ : Matrix m✝ n✝ ℝ;  h✝ : Nd 1 m✝ n✝ k✝
  --> a✝ : ∀ (i : m✝) (j : n✝), Ent (nv k✝) (0 + pat (na k✝) (enc i) + pat (nb k✝) (enc j)) (M✝ i j)
  --> l : k✝ < ndag;  z : 0 < mag k✝  ⊢ Tame (den k✝) (mag k✝) M✝
  case' leaf h e | diag h e _ | blocks h _ _ e | transpose h _ a | add h p _ a b | sub h p _ a b | mul h p _ a b | kron h p _ a b | rows h p _ a b =>
    simp only [h.op, ne_eq, Nat.reduceEqDiff, Nat.reduceLeDiff, not_false_eq_true, not_true_eq_false, true_or, false_or, and_true, and_false, ↓reduceIte] at H
  --> h : Nd 1 m✝ n✝ k✝
  --> e : ∀ (i : m✝) (j : n✝), Ent (nv k✝) (0 + pat (na k✝) (enc i) + pat (nb k✝) (enc j)) (M✝ i j)
  --> H : (if nv k✝ < nbig ∧ ¬amg (nv k✝) = 0 ∧ adn (nv k✝) ≤ den k✝ ∧ amg (nv k✝) ≤ mag k✝ ∧ nm k✝ * nn k✝ ≤ pw (mag k✝ - amg (nv k✝)) ^ 2 then 1 else 0) = 1
  case leaf => exact L h (flag H) fun i j => small_ent (e i j) (flag H)
  --> d✝ : n✝ → ℝ;  h : Nd 2 n✝ n✝ k✝;  e : ∀ (i : n✝), Ent (nv k✝) (0 + pat (na k✝) (enc i)) (d✝ i)
  --> a✝ : ∀ (i : n✝), Ent (nv k✝) (0 + pat (nb k✝) (enc i)) (d✝ i)
  --> H : (if nv k✝ < nbig ∧ ¬amg (nv k✝) = 0 ∧ adn (nv k✝) ≤ den k✝ ∧ amg (nv k✝) ≤ mag k✝ ∧ nm k✝ * nn k✝ ≤ pw (mag k✝ - amg (nv k✝)) ^ 2 then 1 else 0) = 1
  --> ⊢ Tame (den k✝) (mag k✝) (Matrix.diagonal d✝)
  case diag => exact L h (flag H) fun i _ => .ite (small_ent (e i) (flag H))
  --> P✝ : κ✝ → Matrix m✝ n✝ ℝ;  h : Nd 11 (κ✝ × m✝) (κ✝ × n✝) k✝;  a✝¹ : nv k✝ = len κ✝
  --> a✝ : Nd 1 m✝ n✝ (na k✝)
  --> e : ∀ (e : κ✝) (i : m✝) (j : n✝), Ent (nv (na k✝)) (pat (nb k✝) (enc e) + pat (na (na k✝)) (enc i) + pat (nb (na k✝)) (enc j)) (P✝ e i j)
  --> H : (if nv (na k✝) < nbig ∧ ¬amg (nv (na k✝)) = 0 ∧ adn (nv (na k✝)) ≤ den k✝ ∧ amg (nv (na k✝)) ≤ mag k✝ ∧ nm k✝ * nn k✝ ≤ pw (mag k✝ - amg (nv (na k✝))) ^ 2 then 1 else 0) = 1
  --> ⊢ Tame (den k✝) (mag k✝) (blocks P✝)
  case blocks => exact L h (flag H) fun _ _ => .ite (small_ent (e ..) (flag H))
  --> h : Nd 6 n✝ m✝ k✝;  a✝ : Den (na k✝) A✝
  --> a : na k✝ < ndag → 0 < mag (na k✝) → Tame (den (na k✝)) (mag (na k✝)) A✝
  --> H : (if na k✝ < k✝ ∧ 0 < mag (na k✝) ∧ den (na k✝) ≤ den k✝ ∧ mag (na k✝) < mag k✝ then 1 else 0) = 1
  --> ⊢ Tame (den k✝) (mag k✝) A✝ᵀ
  case transpose => exact have a := (S a l H).2.2; ⟨fun _ _ => a.1 .., a.2.transpose⟩
  --> h : Nd 3 m✝ n✝ k✝;  p : Den (na k✝) A✝;  a✝ : Den (nb k✝) B✝
  --> a : na k✝ < ndag → 0 < mag (na k✝) → Tame (den (na k✝)) (mag (na k✝)) A✝
  --> b : nb k✝ < ndag → 0 < mag (nb k✝) → Tame (den (nb k✝)) (mag (nb k✝)) B✝
  --> H : (if na k✝ < k✝ ∧ 0 < mag (na k✝) ∧ den (na k✝) ≤ den k✝ ∧ mag (na k✝) < mag k✝ then 1 else 0) = 1 ∧ (if nb k✝ < k✝ ∧ 0 < mag (nb k✝) ∧ den (nb k✝) ≤ den k✝ ∧ mag (nb k✝) < mag k✝ then 1 else 0) = 1
  --> ⊢ Tame (den k✝) (mag k✝) (A✝ + B✝)
  all_goals obtain ⟨a, u, x, -⟩ := S a l H.1
  --> a : Tame (den (na k✝)) (mag (na k✝)) A✝;  u : TN.OpLe A✝ (2 ^ mag k✝ / 2)
  --> x : ∀ (i : m✝) (j : n✝), A✝ i j ∈ Grid ℝ (den k✝)
  case' add | sub | rows => obtain ⟨-, v, y, -⟩ := S b l H.2; refine ⟨fun i j => ?_, .mono ?_ (add_halves _).le⟩
  case' mul | kron => obtain ⟨b, -⟩ := S b l H.2.1; refine .mono ⟨fun i j => ?_, .mono ?_ (pow_add ..).ge⟩ H.2.2.1 H.2.2.2
  --> A✝ : Matrix m✝ κ✝ ℝ;  B✝ : Matrix κ✝ n✝ ℝ;  h : Nd 5 m✝ n✝ k✝
  --> H : … ∧ … ∧ den (na k✝) + den (nb k✝) ≤ den k✝ ∧ mag (na k✝) + mag (nb k✝) ≤ mag k✝
  --> x : ∀ (i : m✝) (j : κ✝), A✝ i j ∈ Grid ℝ (den k✝);  b : Tame (den (nb k✝)) (mag (nb k✝)) B✝;  i : m✝
  --> j : n✝  ⊢ (A✝ * B✝) i j ∈ Grid ℝ (den (na k✝) + den (nb k✝))
  exacts [sum_mem fun _ _ => grid_mul (a.1 ..) (b.1 ..), a.2.mul b.2, grid_mul (a.1 ..) (b.1 ..), a.2.kron b.2,
    add_mem (x ..) (y ..), u.add v, sub_mem (x ..) (y ..), u.sub v, i.rec (x · j) (y · j), u.rows v]


theorem residue_dyad {p} (h : p % 2 = 1) (m x) : (X m x, (residue p m x : ZMod p)) ∈ Dyad (ℝ × ZMod p) := by
  have a (k) : two k * 2 ^ 512 = 2 ^ k := by rw [← two_add, add_comm, two_add, two_one, one_mul]
  unfold residue
  --> ⊢ (X m x, ↑((∑ j ∈ range (cnt x), red p (m (ad (cell x j))) * powmod (ex (cell x j)) 2 p) % p * powmod 512 (p / 2 + 1) p % p)) ∈ Dyad (ℝ × ZMod p)
  generalize 512 = E at *
  --> E : ℕ;  a : ∀ (k : ℕ), two k * 2 ^ E = 2 ^ k
  --> ⊢ (X m x, ↑(… * powmod E (p / 2 + 1) p % p)) ∈ Dyad (ℝ × ZMod p)
  refine ⟨E, mem_grid.2 (Subring.mem_bot.2 ⟨∑ j ∈ range (cnt x), (m (ad (cell x j)) - H₀) * 2 ^ ex (cell x j), Prod.ext ?_ ?_⟩)⟩
  --> ⊢ (↑(∑ j ∈ range (cnt x), (↑(m (ad (cell x j))) - 4611686018427387904) * 2 ^ ex (cell x j))).1 = (… * 2 ^ E).1
  · simp [X, Prod.fst_sum, sum_mul, mul_assoc, a, sv]
  --> ⊢ (↑(∑ j ∈ range (cnt x), (↑(m (ad (cell x j))) - 4611686018427387904) * 2 ^ ex (cell x j))).2 = (… * 2 ^ E).2
  · simp [-Nat.cast_add, Prod.snd_sum, mul_assoc, powmod_cast, half_cast h, red_cast (show p ≠ 0 by omega)]

theorem job_mod {p a l B d w} (h : Den a (P.fromRows Q)) (r : root j f a (ff k 2) = 1) (hf : modular f ≠ 0) (hp : p % 2 = 1)
    (hN : job f l B (len n) 0 p d w = 0) (ok : nm (na k) / 2 = len m ∧ l ≤ k ∧ k < l + B) {G : n → n → ℤ} (hG : ∀ i j, G i j = (Pᵀ * Q) i j * 2 ^ (ff k 5 + g)) :
    (2 ^ g * claim (ff k 3) (ff k 4) p w (len n) : ZMod p) = (∑ i, ∑ j, G i j * (cheb p w (len n) (enc i + 1) * cheb p w (len n) (enc j + 1)) : ℤ) := by
  rw [job_eq] at hN
  --> hN : result f p (mem f (modeOf p (len n) d w)) l B (len n) 0 w = 0
  have p0 : p ≠ 0 := by omega
  obtain ⟨u, v⟩ := fine_of_lt (hN.trans_lt (by positivity))
  --> u : Fine f (modeOf p (len n) d w);  v : ¬Broken f (mem f (modeOf p (len n) d w))
  rw [result, if_neg v, if_neg p0, Nat.cast_eq_zero, sum_eq_zero_iff] at hN
  --> hN : ∀ i ∈ range B, wrong p (mem f (modeOf p (len n) d w)) w (len n) (l + i) = 0
  replace hN := (ZMod.natCast_eq_natCast_iff' ..).2 (zero_ne_one.ite_eq_left_iff.1 (hN (k - l) (mem_range.2 (by omega))))
  --> hN : ↑(pairing p (mem f (modeOf p (len n) d w)) (ff (l + (k - l)) 2) (nm (na (l + (k - l))) / 2) * powmod (ff (l + (k - l)) 5) 2 p) = ↑(claim (ff (l + (k - l)) 3) (ff (l + (k - l)) 4) p w (len n))
  rw [Nat.add_sub_cancel' ok.2.1, ok.1] at hN
  --> hN : ↑(pairing p (mem f (modeOf p (len n) d w)) (ff k 2) (len m) * powmod (ff k 5) 2 p) = ↑(claim (ff k 3) (ff k 4) p w (len n))
  let B : Backend f Unit := ⟨fun _ => modeOf p (len n) d w, (Null p).comap (Pi.evalAddMonoidHom _ ()), fun _ => u, fun q a => null_mul <| by
    --> h : Den a✝ (P.fromRows Q);  r : root j f a✝ (ff k 2) = 1;  w✝ : Unit → ℝ;  q : ℕ
    --> a : modular f = 0 ∨ v✝ < nbig  ⊢ tv v✝ q ∈ Dyad ℝ
    have this (w) : fl w ∈ Dyad ℝ := fl_eq w ▸ mul_mem (sub_mem (natCast_mem ..) (ofNat_mem ..)) (two_dyad _)
    rw [tv_big q (a.resolve_left hf), val_eq, if_neg (by omega)]
    --> ⊢ (fl (big v✝ q) + if big v✝ q % 2 = 0 then 0 else fl (low v✝ q)) ∈ Dyad ℝ
    exact add_mem (this _) (by split_ifs <;> simp [this]), fun s => s.modulo u hp⟩
  have A (i) := dyad_null (residue_dyad hp _ _) (B.root h r i)
  --> A : ∀ (i : m ⊕ m), ((fun ω => (P.fromRows Q *ᵥ fun j => sv ((B.c ω).inp (enc j))) i) (), ↑(residue p (mem f (B.c ())) (loc (ff k 2) (enc i)))) ∈ Dyad (ℝ × ZMod p)
  refine dyad_eq hp (Set.mem_of_eq_of_mem (Prod.ext ?_ ?_)
    (mul_mem (sum_mem fun i (_ : i ∈ univ) => mul_mem (A (.inl i)) (A (.inr i))) (pow_mem (ofNat_mem _ 2) (ff k 5 + g))))
  --> ⊢ (…, 2 ^ g * ↑(claim (ff k 3) (ff k 4) p w (len n))).1 = ((∑ c, ((fun ω => (P.fromRows Q *ᵥ fun j => sv ((B.c ω).inp (enc j))) (Sum.inl c)) (), ↑(residue p (mem f (B.c ())) (loc (ff k 2) (enc (Sum.inl c))))) * ((fun ω => (P.fromRows Q *ᵥ fun j => sv ((B.c ω).inp (enc j))) (Sum.inr c)) (), ↑(residue p (mem f (B.c ())) (loc (ff k 2) (enc (Sum.inr c)))))) * OfNat.ofNat 2 ^ (ff k 5 + g)).1
  · have this (i) : sv ((B.c ()).inp i) = cheb p w (len n) (i + 1) := by simp [B, sv, modeOf, p0]
    simp only [this, Prod.fst_mul, Prod.fst_sum, Matrix.mulVec, dotProduct, sum_mul_sum]
    --> ⊢ … = (∑ x, ∑ i, ∑ j, P.fromRows Q (Sum.inl x) i * ↑(cheb p w (len n) (enc i + 1)) * (P.fromRows Q (Sum.inr x) j * ↑(cheb p w (len n) (enc j + 1)))) * (OfNat.ofNat 2 ^ (ff k 5 + g)).1
    push_cast
    --> ⊢ ∑ x, ∑ x_1, ↑(G x x_1) * (↑(cheb p w (len n) (enc x + 1)) * ↑(cheb p w (len n) (enc x_1 + 1))) = …
    simp only [hG, Matrix.mul_apply, sum_mul, sum_comm (γ := m)]
    --> ⊢ ∑ x, ∑ x_1, ∑ i, Pᵀ x i * Q i x_1 * 2 ^ (ff k 5 + g) * … = ∑ x, ∑ x_1, ∑ i, P.fromRows Q (Sum.inl i) x * ↑(cheb p w (len n) (enc x + 1)) * (P.fromRows Q (Sum.inr i) x_1 * ↑(cheb p w (len n) (enc x_1 + 1))) * (OfNat.ofNat 2 ^ (ff k 5 + g)).1
    congr! 3; simp; /-> x✝² : n;  a✝² : x✝² ∈ univ;  x✝¹ : n;  a✝¹ : x✝¹ ∈ univ;  x✝ : m;  a✝ : x✝ ∈ univ  ⊢ P x✝ x✝² * Q x✝ x✝¹ * 2 ^ (ff k 5 + g) * (↑(cheb p w (len n) (enc x✝² + 1)) * ↑(cheb p w (len n) (enc x✝¹ + 1))) = P x✝ x✝² * ↑(cheb p w (len n) (enc x✝² + 1)) * (Q x✝ x✝¹ * ↑(cheb p w (len n) (enc x✝¹ + 1))) * OfNat.ofNat 2 ^ (ff k 5 + g) -/ ring
  --> ⊢ (…, 2 ^ g * ↑(claim (ff k 3) (ff k 4) p w (len n))).2 = ((∑ c, ((fun ω => (P.fromRows Q *ᵥ fun j => sv ((B.c ω).inp (enc j))) (Sum.inl c)) (), ↑(residue p (mem f (B.c ())) (loc (ff k 2) (enc (Sum.inl c))))) * ((fun ω => (P.fromRows Q *ᵥ fun j => sv ((B.c ω).inp (enc j))) (Sum.inr c)) (), ↑(residue p (mem f (B.c ())) (loc (ff k 2) (enc (Sum.inr c)))))) * OfNat.ofNat 2 ^ (ff k 5 + g)).2
  · simp [← hN, pairing, sum_dec, Prod.snd_sum, powmod_cast, pow_add, mul_assoc, mul_comm (2 ^ g : ZMod p)]; /-> ⊢ (∑ x, ↑(residue p (mem f (modeOf p (len n) d w)) (loc (ff k 2) (enc x))) * ↑(residue p (mem f (modeOf p (len n) d w)) (loc (ff k 2) (len m + enc x)))) * (2 ^ ff k 5 * 2 ^ g) = (∑ x, ↑(residue p (mem f (B.c ())) (loc (ff k 2) (enc (Sum.inl x)))) * ↑(residue p (mem f (B.c ())) (loc (ff k 2) (enc (Sum.inr x))))) * (OfNat.ofNat 2 ^ ff k 5 * OfNat.ofNat 2 ^ g) -/ rfl

theorem cheb_cast (p z c k) : cheb p z c k = (Ch c k).eval₂ (Int.castRingHom (ZMod p)) z := by simp [cheb_eq, Ch, powmod_cast]

theorem trace_test {a k' s b B L R} (h : Is (Nat.beq a) (P.fromRows Q)) (h' : Is (Nat.beq k') (Pᵀ * Q))
    (r : root j f a (ff k 2) = 1 ∧ sized f k' (ff k 5) s L (outcome k) = 1) (l : Prob.Likely fun d => rounds f b B s R d = 1)
    (mem : nm (na k) / 2 = len m ∧ b ≤ k ∧ k < b + B) (ok : Prob.MAOk 67108864 8503296 R L (4 * s)) : (Pᵀ * Q).trace = outcome k := by
  obtain ⟨hf, u, v, he, hB, hL⟩ := sized_ok r.2
  --> hf : modular f ≠ 0;  u : k' < ndag;  v : 0 < mag k';  he : ff k 5 ≤ den k';  hB : nn k' = s
  --> hL : (↑(nn k') * 2 ^ mag k' + |outcome k|) * 2 ^ (den k' + 1) ≤ 2 ^ L
  obtain ⟨g, he⟩ := Nat.exists_eq_add_of_le he
  --> g : ℕ;  he : den k' = ff k 5 + g
  replace h' := h'.den (Nat.beq_refl _)
  --> h' : Den k' (Pᵀ * Q)
  have S := (small h' u v).small
  --> S : ∀ (i j : n), Small (den k') (mag k') ((Pᵀ * Q) i j)
  rw [h'.dims.2] at hB hL
  --> hB : len n = s;  hL : (↑(len n) * 2 ^ mag k' + |outcome k|) * 2 ^ (den k' + 1) ≤ 2 ^ L
  rw [he] at S hL
  --> hL : (↑(len n) * 2 ^ mag k' + |outcome k|) * 2 ^ (ff k 5 + g + 1) ≤ 2 ^ L
  --> S : ∀ (i j : n), Small (ff k 5 + g) (mag k') ((Pᵀ * Q) i j)
  subst hB
  --> r : root j f a (ff k 2) = 1 ∧ sized f k' (ff k 5) (len n) L (outcome k) = 1
  --> l : Prob.Likely fun d => rounds f b B (len n) R d = 1
  --> ok : Prob.MAOk 67108864 8503296 R L (4 * len n)
  choose G hG using fun i j => Subring.mem_bot.1 (mem_grid.1 (S i j).1)
  --> G : n → n → ℤ;  hG : ∀ (i j : n), ↑(G i j) = (Pᵀ * Q) i j * 2 ^ (ff k 5 + g)
  let H (a) : ℤ := (1 - 2 * hint a) * ∑ l ∈ range (ff k 4), (hint (a + 1 + l) : ℤ) * 2 ^ (64 * l)
  let F := ∑ i, ∑ j, G i j • (Ch (len n) (enc i + 1) * Ch (len n) (enc j + 1)) -
    (2 ^ g : ℤ) • ∑ i ∈ range (2 * len n + 1), H (ff k 3 + (ff k 4 + 1) * i) • Ch (2 * len n) i
  have hF : F.coeff (2 * len n) = ((Pᵀ * Q).trace - outcome k) * 2 ^ (ff k 5 + g + 1) := by
    classical
    have := enc_lt (dec 0 : n)
    --> this : enc (dec 0) < len n
    simp only [F, Polynomial.coeff_sub, Polynomial.finsetSum_coeff, Polynomial.coeff_smul, Ch_mul (enc_lt _) (enc_lt _), @Ch_coeff (2 * len n) (by omega),
      (Function.LeftInverse.injective dec_enc).eq_iff]
    --> ⊢ ↑((∑ x, ∑ x_1, G x x_1 • if x = x_1 then 2 else 0) - 2 ^ g • ∑ x ∈ range (2 * len n + 1), H (ff k 3 + (ff k 4 + 1) * x) • if x = 0 then 2 else 0) = …
    simp [hG, H, outcome_eq, number_eq, Matrix.trace, ← sum_mul]
    --> ⊢ (∑ i, (Pᵀ * Q) i i) * 2 ^ (ff k 5 + g) * 2 - 2 ^ g * (((1 - 2 * ↑(hint (ff k 3))) * ∑ x ∈ range (ff k 4), ↑(hint (ff k 3 + 1 + x)) * 2 ^ (64 * x)) * 2) = (∑ i, (Pᵀ * Q) i i - ((1 - 2 * ↑(hint (ff k 3))) * ∑ l ∈ range (ff k 4), ↑(hint (ff k 3 + 1 + l)) * 2 ^ (64 * l)) / 2 ^ ff k 5) * 2 ^ (ff k 5 + g + 1)
    field_simp; /-> ⊢ 2 * (… - 2 ^ g * (1 - 2 * ↑(hint (ff k 3))) * …) * 2 ^ ff k 5 = ((∑ i, (Pᵀ * Q) i i) * 2 ^ ff k 5 - (1 - 2 * ↑(hint (ff k 3))) * ∑ x ∈ range (ff k 4), ↑(hint (ff k 3 + 1 + x)) * 2 ^ (64 * x)) * 2 ^ (ff k 5 + g + 1) -/ ring
  suffices F.coeff (2 * len n) = 0 by simpa [this, sub_eq_zero] using hF
  refine l.generic R prime rank (Q := fun p z => F.eval₂ (Int.castRingHom (ZMod p)) z = 0) (fun d hd i hi => ?_) ok F _ ?_ ?_ fun _ _ _ => id
  --> d : Chance.Draw;  hd : rounds f b B (len n) R d = 1;  i : ℕ;  hi : i < R
  --> ⊢ (Nat.Prime (prime (Chance.randint (Chance.part d i) 0 8503296)) ∧ 67108864 ≤ prime (Chance.randint (Chance.part d i) 0 8503296) ∧ rank (prime (Chance.randint (Chance.part d i) 0 8503296)) = Chance.randint (Chance.part d i) 0 8503296) ∧ Polynomial.eval₂ (Int.castRingHom (ZMod (prime (Chance.randint (Chance.part d i) 0 8503296)))) (↑(Chance.randint (Chance.part d i) 1 67108864)) F = 0
  · obtain ⟨u, v, x, w⟩ := flag (rounds_ok hd i hi)
    --> u : 67108864 ≤ prime (Chance.randint (Chance.part d i) 0 8503296) ∧ rank (prime (Chance.randint (Chance.part d i) 0 8503296)) = Chance.randint (Chance.part d i) 0 8503296
    --> v : prime (Chance.randint (Chance.part d i) 0 8503296) < 268435456
    --> x : factors (prime (Chance.randint (Chance.part d i) 0 8503296)) 16384 = 0
    --> w : job f b B (len n) 0 (prime (Chance.randint (Chance.part d i) 0 8503296)) d (Chance.randint (Chance.part d i) 1 67108864) = 0
    generalize Chance.randint _ 1 _ = z, prime _ = p at u v x w ⊢
    --> z p : ℕ;  u : 67108864 ≤ p ∧ rank p = Chance.randint (Chance.part d i) 0 8503296;  v : p < 268435456
    --> x : factors p 16384 = 0;  w : job f b B (len n) 0 p d z = 0
    --> ⊢ (Nat.Prime p ∧ 67108864 ≤ p ∧ rank p = …) ∧ Polynomial.eval₂ (Int.castRingHom (ZMod p)) (↑z) F = 0
    clear hL
    have pp : p.Prime := Prob.prime_of_trial (s := 16384) (by omega) (by omega) (factors_eq .. ▸ x)
    refine ⟨⟨pp, u⟩, ?_⟩
    --> ⊢ Polynomial.eval₂ (Int.castRingHom (ZMod p)) (↑z) F = 0
    have J (a) : (reduced a (ff k 4) p : ZMod p) = H a := by simp [reduced_eq, H, powmod_cast, pp.two_le, sub_eq_add_neg]
    simp only [F, Polynomial.eval₂_sub, Polynomial.eval₂_finsetSum, Polynomial.eval₂_smul]
    --> ⊢ ∑ x, ∑ x_1, (Int.castRingHom (ZMod p)) (G x x_1) * Polynomial.eval₂ (Int.castRingHom (ZMod p)) (↑z) (Ch (len n) (enc x + 1) * Ch (len n) (enc x_1 + 1)) - (Int.castRingHom (ZMod p)) (2 ^ g) * ∑ x ∈ range (2 * len n + 1), (Int.castRingHom (ZMod p)) (H (ff k 3 + (ff k 4 + 1) * x)) * Polynomial.eval₂ (Int.castRingHom (ZMod p)) (↑z) (Ch (2 * len n) x) = 0
    simpa [J, claim_eq, cheb_cast, sub_eq_zero] using (job_mod (h.den (Nat.beq_refl _)) r.1 hf (pp.eq_two_or_odd.resolve_left (by omega)) w mem hG).symm
  --> ⊢ F.natDegree ≤ 4 * len n
  · have e (p : Polynomial ℤ) : p.natDegree ≤ 4 * len n ↔ p ∈ Polynomial.degreeLE ℤ (4 * len n : ℕ) := Polynomial.natDegree_le_iff_degree_le.trans Polynomial.mem_degreeLE.symm
    refine (e F).2 (sub_mem (sum_mem fun i _ => sum_mem fun j _ => zsmul_mem ((e _).1 ?_) _) (zsmul_mem (sum_mem fun _ h => zsmul_mem ((e _).1 ?_) _) _))
    --> r : root j✝ f a (ff k 2) = 1 ∧ sized f k' (ff k 5) (len n) L (outcome k) = 1;  i : n;  x✝¹ : i ∈ univ
    --> j : n;  x✝ : j ∈ univ  ⊢ (Ch (len n) (enc i + 1) * Ch (len n) (enc j + 1)).natDegree ≤ 4 * len n
    · grw [Polynomial.natDegree_mul_le, Ch_degree (enc_lt i), Ch_degree (enc_lt j), ← add_mul]
    --> h : x✝ ∈ range (2 * len n + 1)  ⊢ (Ch (2 * len n) x✝).natDegree ≤ 4 * len n
    · exact (Ch_degree (mem_range_succ_iff.1 h)).trans (mul_assoc 2 2 _).ge
  --> ⊢ |F.coeff (2 * len n)| ≤ 2 ^ L
  · rify
    --> ⊢ |↑(F.coeff (2 * len n))| ≤ 2 ^ L
    grw [hF, abs_mul, abs_sub, abs_pow, abs_two, Matrix.trace, Small.sum_le (x := (Pᵀ * Q).diag) fun i => S i i, hL]

omit [Env] [Laws] [Idx m] [Idx n]
variable [Fintype m] [Fintype n]
theorem trace_one [DecidableEq n] {P : Matrix n n ℝ} (h : ((1 : Matrix n n ℝ)ᵀ * P).trace = x) : P.trace = x := by simpa using h
theorem trace_self (h : (Pᵀ * P).trace = x) : TN.hs2 P = x := by simp only [TN.hs2, sq]; /-> ⊢ ∑ x, ∑ x_1, P x x_1 * P x x_1 = x -/ exact sum_comm.trans h

end
end Eng.VM
end

section -- Prob.Probe
/-! Linear forms in independent centred uniform variables: moments and the Laplace transform of the square. -/
namespace Prob
open Finset Real TN Matrix
open scoped BigOperators
noncomputable section

def uni (q j : ℕ) : ℝ := j - (q - 1) / 2

def uvar (q : ℕ) : ℝ := (q ^ 2 - 1) / 12

variable {ι : Type} [Fintype ι] [DecidableEq ι] {q : ℕ} [NeZero q] {s : Finset ι}

def lin (s : Finset ι) (a : ι → ℝ) (ω : ι → Fin q) : ℝ := ∑ i ∈ s, a i * uni q (ω i)

theorem lin_step {i} (h : i ∉ s) (a b : ι → ℝ) (F : ℝ → ℝ → ℝ) :
    𝔼 ω : ι → Fin q, F (lin (insert i s) a ω) (lin (insert i s) b ω) =
    𝔼 ω : ι → Fin q, 𝔼 j : Fin q, F (a i * uni q j + lin s a ω) (b i * uni q j + lin s b ω) := by
  rw [← Fintype.expect_const (ι := Fin q) (𝔼 _, _), expect_comm, ← expect_product', ← expect_product']
  --> ⊢ 𝔼 i_1 ∈ univ ×ˢ univ, F (lin (insert i s) a i_1.1) (lin (insert i s) b i_1.1) = 𝔼 i_1 ∈ univ ×ˢ univ, F (a i * uni q ↑i_1.2 + lin s a i_1.1) (b i * uni q ↑i_1.2 + lin s b i_1.1)
  refine Fintype.expect_bijective (fun p => (Function.update p.1 i p.2, p.1 i))
    (Function.Involutive.bijective fun p => by simp) _ _ fun p => ?_
  --> p : (ι → Fin q) × Fin q
  --> ⊢ F (lin (insert i s) a p.1) (lin (insert i s) b p.1) = F (a i * uni q ↑(Function.update p.1 i p.2, p.1 i).2 + lin s a (Function.update p.1 i p.2, p.1 i).1) (b i * uni q ↑(Function.update p.1 i p.2, p.1 i).2 + lin s b (Function.update p.1 i p.2, p.1 i).1)
  have k (j) (hj : j ∈ s) := Function.update_of_ne (ne_of_mem_of_not_mem hj h) p.2 p.1
  --> k : ∀ j ∈ s, Function.update p.1 i p.2 j = p.1 j
  simp +contextual only [lin, sum_insert h, k]

theorem quartic {F : ℝ → ℝ} (a b c d e : ℝ) (h : ∀ u, F u = a + b * u + c * u ^ 2 + d * u ^ 3 + e * u ^ 4) :
    𝔼 j : Fin q, F (uni q j) = a + c * uvar q + e * (uvar q * (1.8 * uvar q - 0.2)) := by
  let G (x : ℝ) := a * x + b * x ^ 2 / 2 + c * (x ^ 3 / 3 - x / 12) + d * (x ^ 4 / 4 - x ^ 2 / 8) +
    e * (x ^ 5 / 5 - x ^ 3 / 6 + 7 * x / 240)
  rw [Fintype.expect_eq_sum_div_card, Fintype.card_fin, div_eq_iff (NeZero.ne _),
    ← sum_range fun j => F (uni q j)]
  --> ⊢ ∑ i ∈ range q, F (uni q i) = (a + c * uvar q + e * (uvar q * (1.8 * uvar q - 0.2))) * ↑q
  convert sum_range_sub (fun j => G (j - q / 2)) q using 1
  --> ⊢ ∑ i ∈ range q, F (uni q i) = ∑ i ∈ range q, (G (↑(i + 1) - ↑q / 2) - G (↑i - ↑q / 2))
  · congr! 1; simp only [h, uni, G]; push_cast; /-> a✝ : x✝ ∈ range q  ⊢ (long) -/ ring
  --> ⊢ (a + c * uvar q + e * (uvar q * (1.8 * uvar q - 0.2))) * ↑q = G (↑q - ↑q / 2) - G (↑0 - ↑q / 2)
  · simp only [uvar, G]; ring

theorem uvar_nonneg : 0 ≤ uvar q :=
  div_nonneg (sub_nonneg.2 (one_le_pow₀ (mod_cast NeZero.one_le))) (by simp)

theorem moment2 (a b : ι → ℝ) : 𝔼 ω : ι → Fin q, lin s a ω * lin s b ω = uvar q * ∑ i ∈ s, a i * b i := by
  induction s using Finset.induction with
  --> ⊢ 𝔼 ω, lin ∅ a ω * lin ∅ b ω = uvar q * ∑ i ∈ ∅, a i * b i
  | empty => simp [lin]
  | insert i s h ih =>
    --> i : ι;  h : i ∉ s;  ih : 𝔼 ω, lin s a ω * lin s b ω = uvar q * ∑ i ∈ s, a i * b i
    --> ⊢ 𝔼 ω, lin (insert i s) a ω * lin (insert i s) b ω = uvar q * ∑ i ∈ insert i s, a i * b i
    have k (x y) := quartic (q := q) (F := fun u => (a i * u + x) * (b i * u + y))
      (x * y) (a i * y + b i * x) (a i * b i) 0 0 fun u => by ring
    --> k : ∀ (x y : ℝ), 𝔼 j, (a i * uni q ↑j + x) * (b i * uni q ↑j + y) = x * y + a i * b i * uvar q + 0 * (uvar q * (1.8 * uvar q - 0.2))
    simp only [lin_step h a b (· * ·), k, expect_add_distrib, Fintype.expect_const, ih, sum_insert h]
    --> ⊢ uvar q * ∑ i ∈ s, a i * b i + a i * b i * uvar q + 0 * (uvar q * (1.8 * uvar q - 0.2)) = uvar q * (a i * b i + ∑ i ∈ s, a i * b i)
    ring

theorem moment4 (a b : ι → ℝ) : 𝔼 ω : ι → Fin q, lin s a ω ^ 2 * lin s b ω ^ 2 ≤
    uvar q ^ 2 * ((∑ i ∈ s, a i ^ 2) * ∑ i ∈ s, b i ^ 2 + 2 * (∑ i ∈ s, a i * b i) ^ 2) := by
  induction s using Finset.induction with
  --> ⊢ 𝔼 ω, lin ∅ a ω ^ 2 * lin ∅ b ω ^ 2 ≤ uvar q ^ 2 * ((∑ i ∈ ∅, a i ^ 2) * ∑ i ∈ ∅, b i ^ 2 + 2 * (∑ i ∈ ∅, a i * b i) ^ 2)
  | empty => simp [lin]
  | insert i s h ih =>
    --> i : ι;  h : i ∉ s
    --> ih : 𝔼 ω, lin s a ω ^ 2 * lin s b ω ^ 2 ≤ uvar q ^ 2 * ((∑ i ∈ s, a i ^ 2) * ∑ i ∈ s, b i ^ 2 + 2 * (∑ i ∈ s, a i * b i) ^ 2)
    --> ⊢ 𝔼 ω, lin (insert i s) a ω ^ 2 * lin (insert i s) b ω ^ 2 ≤ uvar q ^ 2 * ((∑ i ∈ insert i s, a i ^ 2) * ∑ i ∈ insert i s, b i ^ 2 + 2 * (∑ i ∈ insert i s, a i * b i) ^ 2)
    have k (a b x y) := quartic (q := q) (F := fun u => (a * u + x) ^ 2 * (b * u + y) ^ 2)
      (x ^ 2 * y ^ 2) (2 * x * y * (a * y + b * x)) (a ^ 2 * (y * y) + b ^ 2 * (x * x) + 4 * a * b * (x * y))
      (2 * a * b * (a * y + b * x)) ((a * b) ^ 2) fun u => by ring
    --> k : ∀ (a b x y : ℝ), 𝔼 j, (a * uni q ↑j + x) ^ 2 * (b * uni q ↑j + y) ^ 2 = x ^ 2 * y ^ 2 + (a ^ 2 * (y * y) + b ^ 2 * (x * x) + 4 * a * b * (x * y)) * uvar q + (a * b) ^ 2 * (uvar q * (1.8 * uvar q - 0.2))
    simp only [lin_step h a b (· ^ 2 * · ^ 2), k, expect_add_distrib, Fintype.expect_const, sum_insert h,
      ← expect_mul, ← mul_expect, moment2]
    --> ⊢ 𝔼 i, lin s a i ^ 2 * lin s b i ^ 2 + (a i ^ 2 * (uvar q * ∑ i ∈ s, b i * b i) + b i ^ 2 * (uvar q * ∑ i ∈ s, a i * a i) + 4 * a i * b i * (uvar q * ∑ i ∈ s, a i * b i)) * uvar q + (a i * b i) ^ 2 * (uvar q * (1.8 * uvar q - 0.2)) ≤ uvar q ^ 2 * ((a i ^ 2 + ∑ i ∈ s, a i ^ 2) * (b i ^ 2 + ∑ i ∈ s, b i ^ 2) + 2 * (a i * b i + ∑ i ∈ s, a i * b i) ^ 2)
    simp only [← sq]
    --> ⊢ 𝔼 i, lin s a i ^ 2 * lin s b i ^ 2 + (a i ^ 2 * (uvar q * ∑ x ∈ s, b x ^ 2) + b i ^ 2 * (uvar q * ∑ x ∈ s, a x ^ 2) + …) * uvar q + … ≤ uvar q ^ 2 * ((a i ^ 2 + ∑ x ∈ s, a x ^ 2) * (b i ^ 2 + ∑ x ∈ s, b x ^ 2) + …)
    nlinarith [sq_nonneg (a i * b i * uvar q), mul_nonneg (sq_nonneg (a i * b i)) (uvar_nonneg (q := q))]

/-- The characteristic function of `uni (2 ^ w)`. -/
def phi (w : ℕ) (t : ℝ) : ℝ := ∏ j ∈ range w, cos (2 ^ j * t / 2)

theorem expect_cos (w : ℕ) (t x : ℝ) : 𝔼 j : Fin (2 ^ w), cos (t * uni (2 ^ w) j + x) = phi w t * cos x := by
  rw [Fintype.expect_eq_sum_div_card, Fintype.card_fin, div_eq_iff (NeZero.ne _),
    ← sum_range fun j => cos (t * uni _ j + x)]
  --> ⊢ ∑ i ∈ range (2 ^ w), cos (t * uni (2 ^ w) i + x) = phi w t * cos x * ↑(2 ^ w)
  induction w generalizing x with
  --> ⊢ ∑ i ∈ range (2 ^ 0), cos (t * uni (2 ^ 0) i + x) = phi 0 t * cos x * ↑(2 ^ 0)
  | zero => simp [phi, uni]
  | succ w ih =>
    --> ih : ∀ (x : ℝ), ∑ i ∈ range (2 ^ w), cos (t * uni (2 ^ w) i + x) = phi w t * cos x * ↑(2 ^ w)
    --> ⊢ ∑ i ∈ range (2 ^ (w + 1)), cos (t * uni (2 ^ (w + 1)) i + x) = phi (w + 1) t * cos x * ↑(2 ^ (w + 1))
    rw [Nat.two_pow_succ, sum_range_add]
    --> ⊢ ∑ x_1 ∈ range (2 ^ w), cos (t * uni (2 ^ w + 2 ^ w) x_1 + x) + ∑ x_1 ∈ range (2 ^ w), cos (t * uni (2 ^ w + 2 ^ w) (2 ^ w + x_1) + x) = phi (w + 1) t * cos x * ↑(2 ^ w + 2 ^ w)
    convert congr($(ih (x - 2 ^ w * t / 2)) + $(ih (x + 2 ^ w * t / 2))) using 1
    --> ⊢ … = ∑ i ∈ range (2 ^ w), cos (t * uni (2 ^ w) i + (x - 2 ^ w * t / 2)) + ∑ i ∈ range (2 ^ w), cos (t * uni (2 ^ w) i + (x + 2 ^ w * t / 2))
    · congr! 3 <;> simp only [uni] <;> push_cast <;> ring
    --> ⊢ … = phi w t * cos (x - 2 ^ w * t / 2) * ↑(2 ^ w) + phi w t * cos (x + 2 ^ w * t / 2) * ↑(2 ^ w)
    · simp only [phi, prod_range_succ, cos_add, cos_sub]; push_cast; /-> ⊢ (∏ j ∈ range w, cos (2 ^ j * t / 2)) * cos (2 ^ w * t / 2) * cos x * (2 ^ w + 2 ^ w) = (∏ j ∈ range w, cos (2 ^ j * t / 2)) * (cos x * cos (2 ^ w * t / 2) + sin x * sin (2 ^ w * t / 2)) * 2 ^ w + (∏ j ∈ range w, cos (2 ^ j * t / 2)) * (cos x * cos (2 ^ w * t / 2) - sin x * sin (2 ^ w * t / 2)) * 2 ^ w -/ ring

theorem expect_cos_lin (w : ℕ) (a : ι → ℝ) (t : ℝ) :
    𝔼 ω : ι → Fin (2 ^ w), cos (t * lin s a ω) = ∏ i ∈ s, phi w (t * a i) := by
  induction s using Finset.induction with
  --> ⊢ 𝔼 ω, cos (t * lin ∅ a ω) = ∏ i ∈ ∅, phi w (t * a i)
  | empty => simp [lin]
  | insert i s h ih =>
    --> i : ι;  h : i ∉ s;  ih : 𝔼 ω, cos (t * lin s a ω) = ∏ i ∈ s, phi w (t * a i)
    --> ⊢ 𝔼 ω, cos (t * lin (insert i s) a ω) = ∏ i ∈ insert i s, phi w (t * a i)
    simp only [lin_step h a a fun x _ => cos (t * x), mul_add, ← mul_assoc, expect_cos, ← mul_expect, ih,
      prod_insert h]

theorem cos_le_exp {x : ℝ} (h : |x| ≤ 3 / 2) : |cos x| ≤ exp (-(x ^ 2 / 2)) := by
  obtain ⟨y, rfl⟩ : ∃ y, x = 2 * y := ⟨x / 2, by ring⟩
  --> ⊢ |cos (2 * y)| ≤ rexp (-((2 * y) ^ 2 / 2))
  rw [abs_mul, abs_two] at h
  --> h : 2 * |y| ≤ 3 / 2
  have b := abs_le.1 (cos_bound (x := y) (by linarith))
  --> b : -(|y| ^ 4 * (5 / 96)) ≤ cos y - (1 - y ^ 2 / 2) ∧ cos y - (1 - y ^ 2 / 2) ≤ |y| ^ 4 * (5 / 96)
  rw [Even.pow_abs (by decide)] at b
  --> b : -(y ^ 4 * (5 / 96)) ≤ cos y - (1 - y ^ 2 / 2) ∧ cos y - (1 - y ^ 2 / 2) ≤ y ^ 4 * (5 / 96)
  have h2 : y ^ 2 ≤ 9 / 16 := by nlinarith [abs_nonneg y, sq_abs y]
  have l : 0.7 ≤ cos y := by nlinarith [sq_nonneg y]
  have u : cos y ≤ (1 - y ^ 2 / 4) ^ 2 := by nlinarith [sq_nonneg (y ^ 2)]
  have l2 : 0.49 ≤ cos y ^ 2 := by nlinarith
  calc _ ≤ cos y ^ 4 := by rw [cos_two_mul, abs_le]; /-> ⊢ -cos y ^ 4 ≤ 2 * cos y ^ 2 - 1 ∧ 2 * cos y ^ 2 - 1 ≤ cos y ^ 4 -/ constructor <;> nlinarith [sq_nonneg (cos y ^ 2 - 1)]
    _ ≤ (exp (-(y ^ 2 / 4)) ^ 2) ^ 4 := by grw [u, one_sub_le_exp_neg]; /-> ⊢ 0 ≤ 1 - y ^ 2 / 4 -/ linarith
    _ = _ := by simp only [← exp_nat_mul]; /-> ⊢ rexp (↑4 * (↑2 * -(y ^ 2 / 4))) = rexp (-((2 * y) ^ 2 / 2)) -/ ring_nf

theorem phi_le {w : ℕ} (hw : 3 ≤ w) {t : ℝ} (h : |t| ≤ 3) :
    |phi w t| ≤ exp (-(uvar (2 ^ w) * t ^ 2 / 2)) ∨ |phi w t| ≤ 0.35 := by
  by_cases! c : 2 ^ w * |t| ≤ 6
  --> c : 2 ^ w * |t| ≤ 6
  · left
    --> ⊢ |phi w t| ≤ rexp (-(uvar (2 ^ w) * t ^ 2 / 2))
    clear hw
    induction w with
    --> c : 2 ^ 0 * |t| ≤ 6  ⊢ |phi 0 t| ≤ rexp (-(uvar (2 ^ 0) * t ^ 2 / 2))
    | zero => simp [phi, uvar]
    | succ w ih =>
      --> ih : 2 ^ w * |t| ≤ 6 → |phi w t| ≤ rexp (-(uvar (2 ^ w) * t ^ 2 / 2));  c : 2 ^ (w + 1) * |t| ≤ 6
      --> ⊢ |phi (w + 1) t| ≤ rexp (-(uvar (2 ^ (w + 1)) * t ^ 2 / 2))
      rw [pow_succ] at c
      --> c : 2 ^ w * 2 * |t| ≤ 6
      grw [phi, prod_range_succ, abs_mul, ← phi, ih (by linarith), cos_le_exp (by simp [abs_div]; /-> ⊢ 2 ^ w * |t| / 2 ≤ 3 / 2 -/ linarith),
        ← exp_add, exp_le_exp]
      --> ⊢ -(uvar (2 ^ w) * t ^ 2 / 2) + -((2 ^ w * t / 2) ^ 2 / 2) ≤ -(uvar (2 ^ (w + 1)) * t ^ 2 / 2)
      simp only [uvar]; push_cast; apply le_of_eq; /-> ⊢ -(((2 ^ w) ^ 2 - 1) / 12 * t ^ 2 / 2) + -((2 ^ w * t / 2) ^ 2 / 2) = -(((2 ^ (w + 1)) ^ 2 - 1) / 12 * t ^ 2 / 2) -/ ring
  --> c : 6 < 2 ^ w * |t|
  · right
    --> ⊢ |phi w t| ≤ 0.35
    have e (w) : phi w t * 2 ^ w * sin (t / 2) = sin (2 ^ w * t / 2) := by
      induction w with
      --> hw : 3 ≤ w;  c : 6 < 2 ^ w * |t|  ⊢ phi 0 t * 2 ^ 0 * sin (t / 2) = sin (2 ^ 0 * t / 2)
      | zero => simp [phi]
      | succ w ih =>
        --> ih : phi w t * 2 ^ w * sin (t / 2) = sin (2 ^ w * t / 2)
        --> ⊢ phi (w + 1) t * 2 ^ (w + 1) * sin (t / 2) = sin (2 ^ (w + 1) * t / 2)
        rw [show 2 ^ (w + 1) * t / 2 = 2 * (2 ^ w * t / 2) by ring, sin_two_mul, ← ih, phi,
          prod_range_succ, phi]; /-> ⊢ (∏ x ∈ range w, cos (2 ^ x * t / 2)) * cos (2 ^ w * t / 2) * 2 ^ (w + 1) * sin (t / 2) = 2 * ((∏ j ∈ range w, cos (2 ^ j * t / 2)) * 2 ^ w * sin (t / 2)) * cos (2 ^ w * t / 2) -/ ring
    have a := e w ▸ abs_sin_le_one _
    --> a : |phi w t * 2 ^ w * sin (t / 2)| ≤ 1
    have b (x : ℝ) (h0 : 0 ≤ x) (h1 : x ≤ 3 / 2 ^ 3) (h2 : x ≤ |t| / 2) : 0.96 * x ≤ |sin (t / 2)| := by
      have p := pi_gt_three
      --> p : 3 < π
      have b := (abs_le.1 (sin_bound (x := x) (by rw [abs_of_nonneg h0]; linarith))).1
      --> b : -(|x| ^ 5 / 100) ≤ sin x - (x - x ^ 3 / 6)
      rw [abs_of_nonneg h0] at b
      --> b : -(x ^ 5 / 100) ≤ sin x - (x - x ^ 3 / 6)
      have k (n) : x ^ n * x ≤ (3 / 2 ^ 3) ^ n * x := by gcongr
      rw [abs_sin_eq_sin_abs_of_abs_le_pi] <;> rw [abs_div, abs_two]
      --> ⊢ 0.96 * x ≤ sin (|t| / 2)
      · linarith [k 2, k 3, k 4, sin_le_sin_of_le_of_le_pi_div_two (by linarith) (by linarith) h2]
      --> ⊢ |t| / 2 ≤ π
      · linarith
    simp only [abs_mul, abs_pow, abs_two] at a
    --> a : |phi w t| * 2 ^ w * |sin (t / 2)| ≤ 1
    grw [← b (3 / 2 ^ w) (by positivity) (by gcongr; simp) (by field_simp; linarith)] at a
    --> a : |phi w t| * 2 ^ w * (0.96 * (3 / 2 ^ w)) ≤ 1
    field_simp at a
    --> a : |phi w t| * 0.96 * 3 ≤ 1
    linarith

/-- The variance of a probe entry. -/
def pvar (w : ℕ) : ℝ := 2 * (4 ^ w - 1) / 3

theorem pvar_eq (w) : pvar w = 8 * uvar (2 ^ w) := by
  rw [pvar, uvar, Nat.cast_pow, pow_right_comm]; norm_num; /-> ⊢ 2 * (4 ^ w - 1) / 3 = 8 * ((4 ^ w - 1) / 12) -/ ring

theorem pvar_pos {w} (hw : 3 ≤ w) : 0 < pvar w := by grw [pvar, ← hw] <;> norm_num

omit [DecidableEq ι] in
theorem prod_phi {w} (hw : 3 ≤ w) {a : ι → ℝ} (ha : ∑ i, a i ^ 2 = 1) (g : ℝ) :
    ∏ p : ι × Fin 8, phi w (g * a p.1) ≤
      exp (-(pvar w * g ^ 2 / 2)) + 0.35 ^ 8 + (exp (20 / 3 * g - 20) + exp (-20 / 3 * g - 20)) := by
  have one (t) : |phi w t| ≤ 1 := by rw [phi, abs_prod]; /-> ⊢ ∏ x ∈ range w, |cos (2 ^ x * t / 2)| ≤ 1 -/ exact prod_le_one (by simp) fun _ _ => abs_cos_le_one _
  simp only [Fintype.prod_prod_type, Fin.prod_const, prod_pow]
  --> ⊢ (∏ x, phi w (g * a x)) ^ 8 ≤ …
  rw [← Even.pow_abs (by decide), abs_prod]
  --> ⊢ (∏ x, |phi w (g * a x)|) ^ 8 ≤ …
  by_cases! h : 3 < |g|
  --> h : 3 < |g|
  · grw [prod_le_one (by simp) fun _ _ => one _, one_pow]
    --> ⊢ 1 ≤ rexp (-(pvar w * g ^ 2 / 2)) + 0.35 ^ 8 + (rexp (20 / 3 * g - 20) + rexp (-20 / 3 * g - 20))
    refine le_add_of_nonneg_of_le (by positivity) ?_
    --> ⊢ 1 ≤ rexp (20 / 3 * g - 20) + rexp (-20 / 3 * g - 20)
    obtain h | h := lt_abs.1 h
    --> h : 3 < g
    exacts [le_add_of_le_of_nonneg (one_le_exp (by linarith)) (exp_nonneg _),
      le_add_of_nonneg_of_le (exp_nonneg _) (one_le_exp (by linarith))]
  --> h : |g| ≤ 3
  refine le_add_of_le_of_nonneg ?_ (by positivity)
  --> ⊢ (∏ x, |phi w (g * a x)|) ^ 8 ≤ rexp (-(pvar w * g ^ 2 / 2)) + 0.35 ^ 8
  by_cases c : ∃ i, |phi w (g * a i)| ≤ 0.35
  --> c : ∃ i, |phi w (g * a i)| ≤ 0.35
  · obtain ⟨i, c⟩ := c
    --> i : ι;  c : |phi w (g * a i)| ≤ 0.35
    grw [prod_le_prod_of_subset_of_le_one (subset_univ {i}) (by simp) (by simp [one]), prod_singleton, c]
    --> ⊢ 0.35 ^ 8 ≤ rexp (-(pvar w * g ^ 2 / 2)) + 0.35 ^ 8
    simp [exp_nonneg]
  --> c : ¬∃ i, |phi w (g * a i)| ≤ 0.35
  have k (i) := (phi_le hw (t := g * a i) (by
    --> i : ι  ⊢ |g * a i| ≤ 3
    grw [abs_mul, h, (sq_le_one_iff_abs_le_one _).1 (ha ▸ single_le_sum (fun i _ => sq_nonneg (a i))
      (mem_univ i)), mul_one])).resolve_right fun h => c ⟨i, h⟩
  --> k : ∀ (i : ι), |phi w (g * a i)| ≤ rexp (-(uvar (2 ^ w) * (g * a i) ^ 2 / 2))
  refine le_add_of_le_of_nonneg ?_ (by positivity)
  --> ⊢ (∏ x, |phi w (g * a x)|) ^ 8 ≤ rexp (-(pvar w * g ^ 2 / 2))
  grw [prod_le_prod (by simp) fun i _ => k i]
  --> ⊢ (∏ i, rexp (-(uvar (2 ^ w) * (g * a i) ^ 2 / 2))) ^ 8 ≤ rexp (-(pvar w * g ^ 2 / 2))
  simp only [← exp_sum, ← exp_nat_mul, exp_le_exp, sum_neg_distrib, ← sum_div, mul_pow, ← mul_sum, ha, pvar_eq]
  --> ⊢ ↑8 * -(uvar (2 ^ w) * (g ^ 2 * 1) / 2) ≤ -(8 * uvar (2 ^ w) * g ^ 2 / 2)
  push_cast; /-> ⊢ 8 * -(uvar (2 ^ w) * (g ^ 2 * 1) / 2) ≤ -(8 * uvar (2 ^ w) * g ^ 2 / 2) -/ linarith

theorem expect_sign (F : ℝ → ℝ) : 𝔼 j : Fin 2, F (2 * uni 2 j) = (F (-1) + F 1) / 2 := by
  norm_num [expect_eq_sum_div_card, uni]

theorem sign_exp (t x : ℝ) : exp (x - t) + exp (x + t) ≤ 2 * exp (x + t ^ 2 / 2) := by
  grw [sub_eq_add_neg, exp_add, exp_add, exp_add, ← cosh_le_exp_half_sq, cosh_eq]; /-> ⊢ rexp x * rexp (-t) + rexp x * rexp t ≤ 2 * (rexp x * ((rexp t + rexp (-t)) / 2)) -/ linarith

theorem signs_exp (t x : ℝ) :
    𝔼 ω : ι → Fin 2, exp (t * lin s (fun _ => 2) ω - x) ≤ exp (#s * t ^ 2 / 2 - x) := by
  induction s using Finset.induction generalizing x with
  --> ⊢ 𝔼 ω, rexp (t * lin ∅ (fun x => 2) ω - x) ≤ rexp (↑(#∅) * t ^ 2 / 2 - x)
  | empty => simp [lin]
  | insert i s h ih =>
    --> i : ι;  h : i ∉ s
    --> ih : ∀ (x : ℝ), 𝔼 ω, rexp (t * lin s (fun x => 2) ω - x) ≤ rexp (↑(#s) * t ^ 2 / 2 - x)
    --> ⊢ 𝔼 ω, rexp (t * lin (insert i s) (fun x => 2) ω - x) ≤ rexp (↑(#(insert i s)) * t ^ 2 / 2 - x)
    rw [lin_step h _ 0 fun y _ => exp (t * y - x)]
    --> ⊢ 𝔼 ω, 𝔼 j, rexp (t * (2 * uni 2 ↑j + lin s (fun x => 2) ω) - x) ≤ rexp (↑(#(insert i s)) * t ^ 2 / 2 - x)
    refine (expect_le_expect fun ω _ => ?_).trans ((ih (x - t ^ 2 / 2)).trans (by simp [h]; /-> ⊢ ↑(#s) * t ^ 2 / 2 ≤ (↑(#s) + 1) * t ^ 2 / 2 - t ^ 2 / 2 -/ linarith))
    --> ω : ι → Fin 2;  x✝ : ω ∈ univ
    --> ⊢ 𝔼 j, rexp (t * (2 * uni 2 ↑j + lin s (fun x => 2) ω) - x) ≤ rexp (t * lin s (fun x => 2) ω - (x - t ^ 2 / 2))
    rw [expect_sign fun y => exp (t * (y + _) - x)]
    --> ⊢ (rexp (t * (-1 + lin s (fun x => 2) ω) - x) + rexp (t * (1 + lin s (fun x => 2) ω) - x)) / 2 ≤ …
    have := sign_exp t (t * lin s (fun _ => 2) ω - x)
    --> this : rexp (t * lin s (fun x => 2) ω - x - t) + rexp (t * lin s (fun x => 2) ω - x + t) ≤ 2 * rexp (t * lin s (fun x => 2) ω - x + t ^ 2 / 2)
    ring_nf at this ⊢; /-> this : rexp (-t + t * lin s (fun x => 2) ω - x) + rexp (t + t * lin s (fun x => 2) ω - x) ≤ rexp (t * lin s (fun x => 2) ω + t ^ 2 * (1 / 2) - x) * 2  ⊢ rexp (-t + t * lin s (fun x => 2) ω - x) * (1 / 2) + rexp (t + t * lin s (fun x => 2) ω - x) * (1 / 2) ≤ rexp (t * lin s (fun x => 2) ω + t ^ 2 * (1 / 2) - x) -/ linarith

theorem signs_sq {t : ℝ} (h0 : 0 ≤ t) (h1 : t ≤ 1 / 2) :
    (𝔼 ω : ι → Fin 2, exp (-(t * lin s (fun _ => 2) ω ^ 2))) ^ 2 * (1 + 2 * #s * t * (1 - 2 * t)) ≤ 1 := by
  induction s using Finset.induction generalizing t with
  --> ⊢ (𝔼 ω, rexp (-(t * lin ∅ (fun x => 2) ω ^ 2))) ^ 2 * (1 + 2 * ↑(#∅) * t * (1 - 2 * t)) ≤ 1
  | empty => simp [lin]
  | insert i s h ih =>
    --> i : ι;  h : i ∉ s
    --> ih : ∀ {t : ℝ}, 0 ≤ t → t ≤ 1 / 2 → (𝔼 ω, rexp (-(t * lin s (fun x => 2) ω ^ 2))) ^ 2 * (1 + 2 * ↑(#s) * t * (1 - 2 * t)) ≤ 1
    --> ⊢ (𝔼 ω, rexp (-(t * lin (insert i s) (fun x => 2) ω ^ 2))) ^ 2 * (1 + 2 * ↑(#(insert i s)) * t * (1 - 2 * t)) ≤ 1
    have p : 0 ≤ 1 - 2 * t := by linarith
    have k (x) : 𝔼 j : Fin 2, exp (-(t * (2 * uni 2 j + x) ^ 2)) ≤ exp (-(t * (1 - 2 * t) * x ^ 2)) / exp t := by
      rw [expect_sign fun y => exp (-(t * (y + x) ^ 2)), ← exp_sub]
      --> ⊢ (rexp (-(t * (-1 + x) ^ 2)) + rexp (-(t * (1 + x) ^ 2))) / 2 ≤ rexp (-(t * (1 - 2 * t) * x ^ 2) - t)
      have := sign_exp (2 * t * x) (-t - t * x ^ 2)
      --> this : rexp (-t - t * x ^ 2 - 2 * t * x) + rexp (-t - t * x ^ 2 + 2 * t * x) ≤ 2 * rexp (-t - t * x ^ 2 + (2 * t * x) ^ 2 / 2)
      ring_nf at this ⊢; /-> this : rexp (-t - t * x * 2 - t * x ^ 2) + rexp (-t + t * x * 2 - t * x ^ 2) ≤ rexp (-t - t * x ^ 2 + t ^ 2 * x ^ 2 * 2) * 2  ⊢ rexp (-t - t * x * 2 - t * x ^ 2) * (1 / 2) + rexp (-t + t * x * 2 - t * x ^ 2) * (1 / 2) ≤ rexp (-t - t * x ^ 2 + t ^ 2 * x ^ 2 * 2) -/ linarith
    have p2 : 0 ≤ 1 - 2 * (t * (1 - 2 * t)) := by nlinarith
    refine le_trans ?_ (ih (mul_nonneg h0 p) (by linarith))
    --> ⊢ … ≤ (𝔼 ω, rexp (-(t * (1 - 2 * t) * lin s (fun x => 2) ω ^ 2))) ^ 2 * (1 + 2 * ↑(#s) * (t * (1 - 2 * t)) * (1 - 2 * (t * (1 - 2 * t))))
    grw [lin_step h _ 0 fun y _ => exp (-(t * y ^ 2)), expect_le_expect fun _ _ => k _]
    --> ⊢ (𝔼 i, rexp (-(t * (1 - 2 * t) * lin s (fun x => 2) i ^ 2)) / rexp t) ^ 2 * … ≤ …
    rw [← expect_div, div_pow, div_mul_eq_mul_div, mul_div_assoc, card_insert_of_notMem h]
    --> ⊢ (𝔼 i, …) ^ 2 * ((1 + 2 * ↑(#s + 1) * t * (1 - 2 * t)) / rexp t ^ 2) ≤ …
    gcongr
    --> ⊢ … / rexp t ^ 2 ≤ 1 + …
    grw [div_le_iff₀ (by positivity), ← exp_nat_mul, ← add_one_le_exp]
    --> ⊢ 1 + 2 * ↑(#s + 1) * t * (1 - 2 * t) ≤ (1 + …) * (↑2 * t + 1)
    push_cast
    --> ⊢ 1 + 2 * (↑(#s) + 1) * t * (1 - 2 * t) ≤ … * (2 * t + 1)
    linarith [show 0 ≤ #s * t ^ 4 * (1 - 2 * t) by positivity, sq_nonneg t]

theorem exp_le_cos {n : ℕ} (hn : 0 < n) (x : ℝ) : exp (-(n * x ^ 2)) ≤ cos x ^ (2 * n) + 2 / n := by
  have a : 1 - x ^ 2 ≤ cos x ^ 2 := by linarith [sin_sq_le_sq (x := x), sin_sq x]
  have b := one_add_mul_sub_le_pow (a := cos x ^ 2 * exp (x ^ 2)) (le_trans (b := 0) (by simp) (by positivity)) n
  --> b : 1 + ↑n * (cos x ^ 2 * rexp (x ^ 2) - 1) ≤ (cos x ^ 2 * rexp (x ^ 2)) ^ n
  nth_grw 1 [← add_one_le_exp] at b
  --> b : 1 + ↑n * (cos x ^ 2 * (x ^ 2 + 1) - 1) ≤ (cos x ^ 2 * rexp (x ^ 2)) ^ n
  nth_grw 1 [← a] at b
  --> b : 1 + ↑n * ((1 - x ^ 2) * (x ^ 2 + 1) - 1) ≤ (cos x ^ 2 * rexp (x ^ 2)) ^ n
  rw [mul_pow, ← exp_nat_mul, ← pow_mul] at b
  --> b : 1 + ↑n * ((1 - x ^ 2) * (x ^ 2 + 1) - 1) ≤ cos x ^ (2 * n) * rexp (↑n * x ^ 2)
  grw [exp_neg, inv_le_iff_one_le_mul₀ (exp_pos _), add_mul, ← b, ← pow_div_factorial_le_exp _ (by positivity) 2]
  --> ⊢ 1 ≤ 1 + ↑n * ((1 - x ^ 2) * (x ^ 2 + 1) - 1) + 2 / ↑n * ((↑n * x ^ 2) ^ 2 / ↑(Nat.factorial 2))
  simp only [Nat.factorial_two]; push_cast
  --> ⊢ 1 ≤ 1 + ↑n * ((1 - x ^ 2) * (x ^ 2 + 1) - 1) + 2 / ↑n * ((↑n * x ^ 2) ^ 2 / 2)
  field_simp
  --> ⊢ 1 ≤ 1 + ↑n * ((1 - x ^ 2) * (x ^ 2 + 1) - 1) + ↑n * x ^ 4
  linarith

def probe (ω : ι × Fin 8 → Fin q) (i : ι) : ℝ := ∑ l, uni q (ω (i, l))

omit [DecidableEq ι] [NeZero q] in
theorem dot_probe (a : ι → ℝ) (ω : ι × Fin 8 → Fin q) : a ⬝ᵥ probe ω = lin univ (a ·.1) ω := by
  simp [dotProduct, probe, lin, Fintype.sum_prod_type, mul_sum]

theorem laplace_one {w} (hw : 3 ≤ w) {a : ι → ℝ} (ha : ∑ i, a i ^ 2 = 1) {s t : ℝ} (h0 : 0 ≤ t)
    (ht : t ≤ 9 / 40) (hs : 1 ≤ s) (e : s ^ 2 = 1 + 2 * t * pvar w) :
    𝔼 ω : _ → Fin (2 ^ w), exp (-(t * (a ⬝ᵥ probe ω) ^ 2)) ≤ 1 / s + 1 / 2500 := by
  have v := pvar_pos hw
  --> v : 0 < pvar w
  obtain ⟨n, hn⟩ := exists_nat_ge (10 ^ 6 * (1 + t * pvar w) ^ 2)
  --> n : ℕ;  hn : 10 ^ 6 * (1 + t * pvar w) ^ 2 ≤ ↑n
  have n1 : (10 ^ 6 : ℝ) ≤ n := by nlinarith [mul_nonneg h0 v.le]
  have n0 : 0 < n := by rify; /-> ⊢ 0 < ↑n -/ linarith
  obtain ⟨h, rfl⟩ : ∃ h : ℝ, t = n * h ^ 2 := ⟨√(t / n), by rw [sq_sqrt (by positivity)]; /-> ⊢ t = ↑n * (t / ↑n) -/ field_simp⟩
  --> ⊢ 𝔼 ω, rexp (-(↑n * h ^ 2 * (a ⬝ᵥ probe ω) ^ 2)) ≤ 1 / s + 1 / 2500
  let g (z : Fin (2 * n) → Fin 2) := lin univ (fun _ => 2) z
  have k (x) : exp (-(n * h ^ 2 * x ^ 2)) ≤ 𝔼 z, cos (h * g z * x) + 2 / n := by
    have := expect_cos_lin (ι := Fin (2 * n)) (s := univ) 1 (fun _ => 2) (h * x)
    --> this : 𝔼 ω, cos (h * x * lin univ (fun x => 2) ω) = ∏ i, phi 1 (h * x * 2)
    simp only [mul_right_comm h _ x]
    --> ⊢ rexp (-(↑n * h ^ 2 * x ^ 2)) ≤ 𝔼 i, cos (h * x * g i) + 2 / ↑n
    erw [this]
    --> ⊢ rexp (-(↑n * h ^ 2 * x ^ 2)) ≤ ∏ i, phi 1 (h * x * 2) + 2 / ↑n
    simpa [phi, mul_pow, ← mul_assoc] using exp_le_cos n0 (h * x)
  have tail (c : ℝ) (hc : c ^ 2 = 400 / 9) : 𝔼 z, exp (c * (h * g z) - 20) ≤ 0.37 ^ 10 := by
    simp only [← mul_assoc, g]
    --> ⊢ 𝔼 i, rexp (c * h * lin univ (fun x => 2) i - 20) ≤ 0.37 ^ 10
    grw [signs_exp, ← show exp (-1) ≤ 0.37 by linarith [exp_neg_one_lt_d9]]
    --> ⊢ rexp (↑(#univ) * (c * h) ^ 2 / 2 - 20) ≤ rexp (-1) ^ 10
    simp [← exp_nat_mul, mul_pow, hc]; /-> ⊢ 10 + 2 * ↑n * (400 / 9 * h ^ 2) / 2 ≤ 20 -/ linarith
  have main : 𝔼 z, exp (-(pvar w * (h * g z) ^ 2 / 2)) ≤ 1 / s + 1e-5 := by
    obtain ⟨τ, τ0, hτ⟩ : ∃ τ, 0 ≤ τ ∧ h ^ 2 * pvar w = 2 * τ := ⟨h ^ 2 * pvar w / 2, by positivity, by ring⟩
    simp only [mul_assoc, hτ] at e hn
    --> e : s ^ 2 = 1 + 2 * (↑n * (2 * τ));  hn : 10 ^ 6 * (1 + ↑n * (2 * τ)) ^ 2 ≤ ↑n
    have p : 0 ≤ n * τ := by positivity
    have b := signs_sq (ι := Fin (2 * n)) (s := univ) τ0 (by nlinarith [sq_nonneg (n * τ)])
    --> b : (𝔼 ω, rexp (-(τ * lin univ (fun x => 2) ω ^ 2))) ^ 2 * (1 + 2 * ↑(#univ) * τ * (1 - 2 * τ)) ≤ 1
    have c : 4e6 * (n * τ ^ 2) ≤ 1 := le_of_mul_le_mul_left (a := (n : ℝ)) (by linarith) (by linarith)
    simp only [show ∀ x, pvar w * (h * x) ^ 2 / 2 = τ * x ^ 2 from fun x => by linear_combination x ^ 2 / 2 * hτ, g]
    --> ⊢ 𝔼 i, rexp (-(τ * lin univ (fun x => 2) i ^ 2)) ≤ 1 / s + 1e-5
    grw [← show (s / (1 + 1e-5)) ^ 2 ≤ 1 + 2 * #(univ : Finset (Fin (2 * n))) * τ * (1 - 2 * τ) by
      norm_num; linarith, ← mul_pow, sq_le_one_iff_abs_le_one, ← le_abs_self] at b
    --> b : (𝔼 ω, rexp (-(τ * lin univ (fun x => 2) ω ^ 2))) * (s / (1 + 1e-5)) ≤ 1
    rw [← sub_le_iff_le_add, le_div_iff₀ (by positivity)]
    --> ⊢ (𝔼 i, rexp (-(τ * lin univ (fun x => 2) i ^ 2)) - 1e-5) * s ≤ 1
    norm_num at b ⊢; /-> b : (𝔼 ω, rexp (-(τ * lin univ (fun x => 2) ω ^ 2))) * (s / (100001 / 100000)) ≤ 1  ⊢ (𝔼 i, rexp (-(τ * lin univ (fun x => 2) i ^ 2)) - 1 / 100000) * s ≤ 1 -/ linarith
  grw [expect_le_expect fun _ _ => k _, expect_add_distrib, expect_comm]
  --> ⊢ 𝔼 j, 𝔼 i, cos (h * g j * a ⬝ᵥ probe i) + 𝔼 i, 2 / ↑n ≤ 1 / s + 1 / 2500
  simp only [dot_probe, expect_cos_lin]
  --> ⊢ 𝔼 i, ∏ i_1, phi w (h * g i * a i_1.1) + 𝔼 i, 2 / ↑n ≤ 1 / s + 1 / 2500
  grw [expect_le_expect fun _ _ => prod_phi hw ha _]
  --> ⊢ 𝔼 i, (rexp (-(pvar w * (h * g i) ^ 2 / 2)) + 0.35 ^ 8 + (rexp (20 / 3 * (h * g i) - 20) + rexp (-20 / 3 * (h * g i) - 20))) + 𝔼 i, 2 / ↑n ≤ 1 / s + 1 / 2500
  simp only [expect_add_distrib, Fintype.expect_const]
  --> ⊢ 𝔼 i, … + 0.35 ^ 8 + (𝔼 i, rexp (20 / 3 * (h * g i) - 20) + 𝔼 i, rexp (-20 / 3 * (h * g i) - 20)) + 2 / ↑n ≤ 1 / s + 1 / 2500
  grw [main, tail _ (by norm_num), tail _ (by norm_num), ← n1]
  --> ⊢ 1 / s + 1e-5 + 0.35 ^ 8 + (0.37 ^ 10 + 0.37 ^ 10) + 2 / 10 ^ 6 ≤ 1 / s + 1 / 2500
  linarith

/-- The squared length of `M x`. -/
def nsq {m : Type} [Fintype m] (M : Matrix m ι ℝ) (x : ι → ℝ) : ℝ := ∑ r, (M *ᵥ x) r ^ 2

variable {m : Type} [Fintype m] (M : Matrix m ι ℝ)

/-- For a Gaussian probe the right side would be `1 / s`. -/
theorem laplace {w} (hw : 3 ≤ w) {s t : ℝ} (h0 : 0 ≤ t) (hs : 1 ≤ s) (hv : s ^ 2 ≤ 0.45 * pvar w)
    (e : s ^ 2 ≤ 1 + 2 * t * pvar w * hs2 M) :
    𝔼 ω : _ → Fin (2 ^ w), exp (-(t * nsq M (probe ω))) ≤ 1 / s + 1 / 2500 := by
  have v := pvar_pos hw
  --> v : 0 < pvar w
  have s1 : 0 ≤ s ^ 2 - 1 := by nlinarith
  obtain z | z := (show 0 ≤ hs2 M by unfold hs2; positivity).eq_or_lt
  --> z : 0 = hs2 M
  · obtain rfl : s = 1 := by rw [← z] at e; /-> e : s ^ 2 ≤ 1 + 2 * t * pvar w * 0 -/ nlinarith
    --> ⊢ 𝔼 ω, rexp (-(t * nsq M (probe ω))) ≤ 1 / 1 + 1 / 2500
    exact expect_le univ_nonempty fun _ _ => (exp_le_one_iff.2 (by simp [nsq]; positivity)).trans (by norm_num)
  --> z : 0 < hs2 M
  let τ := (s ^ 2 - 1) / (2 * pvar w)
  let A (r) := ∑ i, M r i ^ 2
  have A0 (r) : 0 ≤ A r := by positivity
  have A1 : ∑ r, A r / hs2 M = 1 := by rw [← sum_div]; /-> ⊢ (∑ i, A i) / hs2 M = 1 -/ exact div_self z.ne'
  have k (x) : exp (-(t * nsq M x)) ≤ ∑ r, A r / hs2 M * exp (-(τ * (((√(A r))⁻¹ • M r) ⬝ᵥ x) ^ 2)) := by
    refine le_trans ?_ (convexOn_exp.map_sum_le (fun _ _ => by positivity) A1 (by simp))
    --> ⊢ rexp (-(t * nsq M x)) ≤ rexp (∑ i, (A i / hs2 M) • -(τ * ((√(A i))⁻¹ • M i ⬝ᵥ x) ^ 2))
    simp only [exp_le_exp, smul_eq_mul, mul_neg, sum_neg_distrib, neg_le_neg_iff, nsq, mul_sum,
      smul_dotProduct, mul_pow, inv_pow, sq_sqrt (A0 _), mulVec]
    --> ⊢ ∑ x_1, A x_1 / hs2 M * (τ * ((A x_1)⁻¹ * (M x_1 ⬝ᵥ x) ^ 2)) ≤ ∑ i, t * ((fun j => M i j) ⬝ᵥ x) ^ 2
    gcongr 1 with r
    --> r : m;  a✝ : r ∈ univ
    --> ⊢ A r / hs2 M * (τ * ((A r)⁻¹ * (M r ⬝ᵥ x) ^ 2)) ≤ t * ((fun j => M r j) ⬝ᵥ x) ^ 2
    calc _ = τ / hs2 M * (M r ⬝ᵥ x) ^ 2 * (A r / A r) := by ring
      _ ≤ _ := by grw [div_self_le_one, mul_one]; gcongr; simp only [τ]; field_simp; /-> ⊢ s ^ 2 - 1 ≤ 2 * pvar w * hs2 M * t -/ linarith
  grw [expect_le_expect fun _ _ => k _, expect_sum_comm, ← one_mul (_ + _)]
  --> ⊢ ∑ j, 𝔼 i, A j / hs2 M * rexp (-(τ * ((√(A j))⁻¹ • M j ⬝ᵥ probe i) ^ 2)) ≤ 1 * (1 / s + 1 / 2500)
  nth_rw 1 [← A1, sum_mul]
  --> ⊢ … ≤ ∑ i, A i / hs2 M * (1 / s + 1 / 2500)
  refine sum_le_sum fun r _ => ?_
  --> r : m;  x✝ : r ∈ univ
  --> ⊢ 𝔼 i, A r / hs2 M * rexp (-(τ * ((√(A r))⁻¹ • M r ⬝ᵥ probe i) ^ 2)) ≤ A r / hs2 M * (1 / s + 1 / 2500)
  obtain p | p := (A0 r).eq_or_lt
  --> p : 0 = A r
  · simp [← p]
  --> p : 0 < A r
  grw [← mul_expect, laplace_one hw _ (by positivity) _ hs]
  --> ⊢ s ^ 2 = 1 + 2 * τ * pvar w
  · simp only [τ]; field_simp; /-> ⊢ s ^ 2 = 1 + (s ^ 2 - 1) -/ ring
  --> ⊢ ∑ i, ((√(A r))⁻¹ • M r) i ^ 2 = 1
  · simpa [mul_pow, ← mul_sum, p.le] using inv_mul_cancel₀ p.ne'
  --> ⊢ τ ≤ 9 / 40
  · simp only [τ]; field_simp; /-> ⊢ (s ^ 2 - 1) * 40 ≤ 2 * pvar w * 9 -/ linarith

omit [DecidableEq ι] in
theorem dot_rep (a b : ι → ℝ) : ∑ p : ι × Fin 8, a p.1 * b p.1 = 8 * ∑ i, a i * b i := by
  simp [Fintype.sum_prod_type, mul_sum]

theorem nsq_mean (w) : 𝔼 ω : _ → Fin (2 ^ w), nsq M (probe ω) = pvar w * hs2 M := by
  simp only [nsq, mulVec, dot_probe, expect_sum_comm, sq, moment2, dot_rep, ← mul_sum, hs2, pvar_eq]
  --> ⊢ uvar (2 ^ w) * (8 * ∑ i, ∑ i_1, M i i_1 * M i i_1) = 8 * uvar (2 ^ w) * ∑ x, ∑ x_1, M x x_1 * M x x_1
  ring

theorem nsq_sq (w) :
    𝔼 ω : _ → Fin (2 ^ w), nsq M (probe ω) ^ 2 ≤ pvar w ^ 2 * (hs2 M ^ 2 + 2 * hs2 (M * Mᵀ)) := by
  simp only [nsq, mulVec, dot_probe, sq (∑ _, _), sum_mul_sum, expect_sum_comm]
  --> ⊢ ∑ x, ∑ j, 𝔼 i, lin univ (fun x_1 => M x x_1.1) i ^ 2 * lin univ (fun x => M j x.1) i ^ 2 ≤ …
  grw [sum_le_sum fun _ _ => sum_le_sum fun _ _ => moment4 ..]
  --> ⊢ ∑ i, ∑ i_1, uvar (2 ^ w) ^ 2 * ((∑ i_2, M i i_2.1 ^ 2) * ∑ i, M i_1 i.1 ^ 2 + 2 * (∑ i_2, M i i_2.1 * M i_1 i_2.1) ^ 2) ≤ …
  simp only [sq (M _ _), dot_rep, mul_pow, sum_add_distrib, ← mul_sum, ← sum_mul, hs2, pvar_eq,
    mul_apply, transpose_apply]
  --> ⊢ uvar (2 ^ w) ^ 2 * ((8 * ∑ i, ∑ i_1, M i i_1 * M i i_1) * (8 * ∑ i, ∑ i_1, M i i_1 * M i i_1) + 2 * (8 ^ 2 * ∑ i, ∑ i_1, (∑ i_2, M i i_2 * M i_1 i_2) ^ 2)) ≤ 8 ^ 2 * uvar (2 ^ w) ^ 2 * ((∑ x, ∑ x_1, M x x_1 * M x x_1) ^ 2 + 2 * ∑ x, ∑ x_1, (∑ j, M x j * M x_1 j) ^ 2)
  linarith

end
end Prob
end

section -- Prob.Dither
/-! The engine's noise words as finite uniform samples, and its rounding errors as a martingale. -/
namespace Prob
open Finset Real TN Matrix Eng
open Chance (Draw randint)
open scoped BigOperators
noncomputable section

def dig (q r : ℕ) : ℕ := r % q + r / q % q + r / q / q % q + r / q / q / q % q + r / q / q / q / q % q +
  r / q / q / q / q / q % q + r / q / q / q / q / q / q % q + r / q / q / q / q / q / q / q % q

def plainWord (q o r : ℕ) : ℕ := 32768 * (dig q (r / 32768) + o) + r % 32768

def pairWord (mode r u : ℕ) : ℕ := plainWord 64 (if mode = 6 then 3592 + u else 4096 - u) r

/-- Modes 0-3: digits of 3-6 bits. 4: input 0. 5: input 1 and no noise. 6, 7: sum and difference. -/
def noise (d : Draw) (mode j : ℕ) : ℕ :=
  if mode = 0 then plainWord 8 4068 (randint d j 549755813888) else
  if mode = 1 then plainWord 16 4036 (randint d j 140737488355328) else
  if mode = 2 then plainWord 32 3972 (randint d j 36028797018963968) else
  if mode ≤ 3 + j % 2 then plainWord 64 3844 (randint d j 9223372036854775808) else
  if mode = 4 then 134217728 + randint d j 9223372036854775808 % 32768 else
  if mode = 5 then 134266880 - 32768 * (j % 2) else
  pairWord mode (randint d (2 * j) 9223372036854775808) (dig 64 (randint d (2 * j + 1) 9223372036854775808 / 32768))

variable {κ m n Ω : Type} {P : Draw → Prop} {B : ℕ}

/-- `f` is uniformly distributed, in the only form that we use. -/
def Sampler [Fintype Ω] (f : Draw → Ω) : Prop := ∀ {P}, Likely P → ∀ (B) {p : ℝ} (F : Ω → ℝ), (∀ ω, 0 ≤ F ω) →
  𝔼 ω, F ω ≤ p → (∀ d, P d → 1 ≤ ∏ b ∈ range B, F (f (Chance.part d b))) → 1 / 10 ^ 9 < p ^ B

def splitWord (q) : Fin (q ^ 8 * 32768) ≃ (Fin 8 → Fin q) × Fin 32768 :=
  finProdFinEquiv.symm.trans (finFunctionFinEquiv.symm.prodCongr (.refl _))

/-- Digits and dithers. -/
abbrev Smp (κ : Type) (w : ℕ) := (κ × Fin 8 → Fin (2 ^ w)) × (κ → Fin 32768)

def splitAll (w) : (κ → Fin ((2 ^ w) ^ 8 * 32768)) ≃ Smp κ w :=
  ((Equiv.piCongrRight fun _ => splitWord _).trans (.arrowProdEquivProdArrow ..)).trans
    ((Equiv.curry ..).symm.prodCongr (.refl _))

def sample (w) (e : κ → ℕ) (d : Draw) : Smp κ w :=
  splitAll w fun i => ⟨_, Chance.randint_lt d (e i) (by positivity)⟩

theorem sampler [Fintype κ] [DecidableEq κ] (w) {e : κ → ℕ} (he : e.Injective) : Sampler (sample w e) :=
  fun h B _ F h0 hp => h.markov he (fun _ => by positivity) B (F ∘ splitAll w) (fun _ => h0 _)
    ((Fintype.expect_equiv (splitAll w) _ _ fun _ => rfl).trans_le hp)

def total {q} (ω : κ × Fin 8 → Fin q) (i : κ) : ℕ := ∑ l, (ω (i, l)).1

theorem dig_sample (w) (e : κ → ℕ) (d i) :
    dig (2 ^ w) (randint d (e i) ((2 ^ w) ^ 8 * 32768) / 32768) = total (sample w e d).1 i := by
  have k (q r) : dig q r = ∑ l : Fin 8, r / q ^ l.1 % q := by
    simp [dig, Fin.sum_univ_eight, pow_succ, Nat.div_div_eq_div_mul]
  exact k ..

theorem probe_eq {q} (ω : κ × Fin 8 → Fin q) (i) : probe ω i = total ω i - 4 * (q - 1) := by
  simp [probe, total, uni]; /-> ⊢ 8 * ((↑q - 1) / 2) = 4 * (↑q - 1) -/ ring

def word (h : κ → ℕ) (θ : κ → Fin 32768) (i : κ) : ℕ := 32768 * h i + θ i

theorem eta_word (h : κ → ℕ) (θ) : eta ∘ word h θ = fun i => (h i : ℝ) - 4096 := by
  ext i; simp [eta, word]; /-> i : κ  ⊢ (32768 * h i + ↑(θ i)) / 32768 = h i -/ omega

theorem plainWord_eq (w) (e o : κ → ℕ) (d i) : plainWord (2 ^ w) (o i) (randint d (e i) ((2 ^ w) ^ 8 * 32768)) =
    word (total (sample w e d).1 + o) (sample w e d).2 i := by rw [plainWord, dig_sample]; /-> ⊢ 32768 * (total (sample w e d).1 i + o i) + randint d (e i) ((2 ^ w) ^ 8 * 32768) % 32768 = … -/ rfl

theorem dither_cases (y w) : ∃ f : ℝ, f = (y % 32768 : ℕ) / 32768 ∧ 0 ≤ f ∧ f ≤ 1 ∧
    (dither y w = -f ∨ dither y w = 1 - f) := by
  refine ⟨_, rfl, by positivity, div_le_one_of_le₀ (by norm_cast; omega) (by simp), ?_⟩
  --> ⊢ dither y w = -(↑(y % 32768) / 32768) ∨ dither y w = 1 - ↑(y % 32768) / 32768
  have k : y % 32768 + w % 32768 = (y + w) % 32768 ∨ y % 32768 + w % 32768 = (y + w) % 32768 + 32768 := by omega
  simp only [← Nat.cast_inj (R := ℝ), Nat.cast_add, Nat.cast_ofNat] at k
  --> k : ↑(y % 32768) + ↑(w % 32768) = ↑((y + w) % 32768) ∨ ↑(y % 32768) + ↑(w % 32768) = ↑((y + w) % 32768) + 32768
  apply k.imp <;> intro <;> rw [dither] <;> linarith

variable [Fintype κ] [DecidableEq κ] [Fintype m] [Fintype n]

theorem dither_mean (h : κ → ℕ) (i) (y : (κ → Fin 32768) → ℕ) (F : (κ → Fin 32768) → ℝ)
    (hy : ∀ θ j, y (Function.update θ i j) = y θ) (hF : ∀ θ j, F (Function.update θ i j) = F θ) :
    𝔼 θ, dither (y θ) (word h θ i) * F θ = 0 := by
  simp only [dither, sub_div, sub_mul, expect_sub_distrib, sub_eq_zero]
  --> ⊢ 𝔼 i_1, ↑(word h i_1 i % 32768) / 32768 * F i_1 = 𝔼 i_1, ↑((y i_1 + word h i_1 i) % 32768) / 32768 * F i_1
  refine .symm (Fintype.expect_equiv ⟨fun θ => Function.update θ i (θ i + .ofNat _ (y θ)),
    fun θ => Function.update θ i (θ i - .ofNat _ (y θ)), fun θ => by simp [hy], fun θ => by simp [hy]⟩
    _ _ fun θ => ?_)
  --> θ : κ → Fin 32768  ⊢ (long)
  simp only [Equiv.coe_fn_mk, hF, word, Function.update_self, Fin.val_add, Fin.val_ofNat]
  --> ⊢ ↑((y θ + (32768 * h i + ↑(θ i))) % 32768) / 32768 * F θ = ↑((32768 * h i + (↑(θ i) + y θ % 32768) % 32768) % 32768) / 32768 * F θ
  congrm ((?_ : ℕ) : ℝ) / _ * _
  --> ⊢ (y θ + (32768 * h i + ↑(θ i))) % 32768 = (32768 * h i + (↑(θ i) + y θ % 32768) % 32768) % 32768
  omega

def Rounding (E : (κ → ℕ) → m → ℝ) (v : ℝ) : Prop :=
  ∀ h, (∀ r, 𝔼 θ, E (word h θ) r = 0) ∧ 𝔼 θ, vn (E (word h θ)) ^ 2 ≤ v

theorem rounding [DecidableEq n] {N} (G : Matrix m (Fin N) ℝ) (y : (n ⊕ Fin N → ℕ) → Fin N → ℕ)
    (hy : ∀ V W p, (∀ i, (∀ q ≥ p, i ≠ .inr q) → V i = W i) → y V p = y W p) :
    Rounding (fun W => G *ᵥ fun p => dither (y W p) (W (.inr p))) (hs2 G / 4) := by
  intro h
  --> h : n ⊕ Fin N → ℕ
  --> ⊢ (∀ (r : m), 𝔼 θ, … (word h θ) r = 0) ∧ 𝔼 θ, vn ((fun W => G *ᵥ fun p => dither (y W p) (W (Sum.inr p))) (word h θ)) ^ 2 ≤ hs2 G / 4
  let D (θ p) := dither (y (word h θ) p) (word h θ (.inr p))
  have u {p q} (l : p ≤ q) (θ j) : y (word h (Function.update θ (.inr q) j)) p = y (word h θ) p :=
    hy _ _ _ fun i k => by simp [word, k q l]
  have z (p F) := dither_mean h (.inr p) (fun θ => y (word h θ) p) F (u le_rfl)
  --> z : ∀ (p : Fin N) (F : (n ⊕ Fin N → Fin 32768) → ℝ), (∀ (θ : n ⊕ Fin N → Fin 32768) (j : Fin 32768), F (Function.update θ (Sum.inr p) j) = F θ) → 𝔼 θ, dither (y (word h θ) p) (word h θ (Sum.inr p)) * F θ = 0
  have o {p q} (l : q < p) : 𝔼 θ, D θ p * D θ q = 0 := z _ _ fun θ j => by simp [D, u l.le, word, l.ne]
  have v (p) : 𝔼 θ, D θ p * D θ p ≤ 1 / 4 := by
    rw [← sub_zero (𝔼 _, _), ← z p (fun θ => 1 - 2 * ((y (word h θ) p % 32768 : ℕ) / 32768))
      (by simp [u le_rfl]), ← expect_sub_distrib]
    --> ⊢ 𝔼 i, (D i p * D i p - dither (y (word h i) p) (word h i (Sum.inr p)) * (1 - 2 * (↑(y (word h i) p % 32768) / 32768))) ≤ 1 / 4
    refine expect_le univ_nonempty fun θ _ => ?_
    --> θ : n ⊕ Fin N → Fin 32768;  x✝ : θ ∈ univ
    --> ⊢ D θ p * D θ p - dither (y (word h θ) p) (word h θ (Sum.inr p)) * (1 - 2 * (↑(y (word h θ) p % 32768) / 32768)) ≤ 1 / 4
    obtain ⟨f, e, -, -, k | k⟩ := dither_cases (y (word h θ) p) (word h θ (.inr p)) <;>
      simp only [D, k, ← e] <;> linarith [sq_nonneg (f - 1 / 2)]
  show (∀ r, 𝔼 θ, ∑ p, G r p * D θ p = 0) ∧ 𝔼 θ, vn (fun r => ∑ p, G r p * D θ p) ^ 2 ≤ _
  --> ⊢ (∀ (r : m), 𝔼 θ, ∑ p, G r p * D θ p = 0) ∧ 𝔼 θ, (vn fun r => ∑ p, G r p * D θ p) ^ 2 ≤ hs2 G / 4
  simp only [vn_sq, dotProduct, sum_mul_sum, mul_mul_mul_comm (G _ _), expect_sum_comm, ← mul_expect, hs2, sum_div]
  --> ⊢ (∀ (r : m), ∑ x, G r x * 𝔼 i, D i x = 0) ∧ ∑ x, ∑ x_1, ∑ x_2, G x x_1 * G x x_2 * 𝔼 i, D i x_1 * D i x_2 ≤ ∑ x, ∑ i, G x i ^ 2 / 4
  refine ⟨fun r => sum_eq_zero fun p _ => mul_eq_zero_of_right _ (by simpa using z p 1),
    sum_le_sum fun r _ => sum_le_sum fun p _ => ?_⟩
  --> r : m;  x✝¹ : r ∈ univ;  p : Fin N;  x✝ : p ∈ univ
  --> ⊢ ∑ x, G r p * G r x * 𝔼 i, D i p * D i x ≤ G r p ^ 2 / 4
  grw [Fintype.sum_eq_single p fun q l => mul_eq_zero_of_right _ <|
    l.lt_or_gt.elim o fun l => by simpa only [mul_comm] using o l, ← sq, v]
  --> ⊢ G r p ^ 2 * (1 / 4) ≤ G r p ^ 2 / 4
  linarith

variable {M : Matrix m n ℝ} {N amp : ℕ} {job : Draw → ℕ → ℝ}

theorem vn_le_of_abs {x : Fin N → ℝ} {a r : ℝ} (ha : 0 ≤ a) (hr : 0 ≤ r) (hN : N ≤ r ^ 2) (h : ∀ p, |x p| ≤ a) :
    vn x ≤ a * r := by
  grw [vn, sqrt_le_left (by positivity), dot_self_eq, sum_le_sum fun p _ => sq_le_sq.2 ((h p).trans (le_abs_self a)),
    Fin.sum_const, nsmul_eq_mul, hN]
  --> ⊢ r ^ 2 * a ^ 2 ≤ (a * r) ^ 2
  linarith

theorem runs_model [DecidableEq n] {nz} (R : Runs M N amp nz job) (hn : ∀ d k j, k ≤ 7 → nz d k j = noise d k j)
    {r : ℝ} (hr : 0 ≤ r) (hN : N ≤ r ^ 2) :
    ∃ (e : n ⊕ Fin N → ℕ) (G : Matrix m (Fin N) ℝ) (E : _), e.Injective ∧ (∀ i, e i % 2 = i.isRight.toNat) ∧
      Rounding E (hs2 G / amp ^ 2 / 4) ∧ (∀ W, vn (E W) ≤ hs G / amp * r) ∧ (∀ d k, 0 ≤ job d k) ∧
      ∀ d k, job d k < 1e30 → k ≤ 7 →
        |√(job d k) - vn (fromCols M G *ᵥ (eta ∘ noise d k ∘ e) + E (noise d k ∘ e))| ≤ hs G / amp * (8e-5 * r) := by
  obtain ⟨e, run, ⟨he, h0, G, y, hy, h⟩, hj⟩ := R
  --> e : n → ℕ;  run : (ℕ → ℕ) → (ℕ → ℕ) → ℝ
  --> hj : ∀ (d : Draw) (mode : ℕ), job d mode = run (fun j => nz d mode (2 * j)) fun p => nz d mode (2 * p + 1)
  --> he : Function.Injective e;  h0 : ∀ (x ρ : ℕ → ℕ), 0 ≤ run x ρ;  G : Matrix m (Fin N) ℝ
  --> y : (ℕ → ℕ) → (ℕ → ℕ) → ℕ → ℕ
  --> hy : ∀ (x x' ρ ρ' : ℕ → ℕ) (p : ℕ), (∀ (j : n), x (e j) = x' (e j)) → (∀ q < p, ρ q = ρ' q) → y x ρ p = y x' ρ' p
  --> h : ∀ (x ρ : ℕ → ℕ), run x ρ < 1e30 → ∃ δ, (∀ (p : Fin N), |δ p| ≤ 8e-5) ∧ run x ρ = ∑ i, ((M *ᵥ fun j => eta (x (e j))) i + (G *ᵥ fun p => eta (ρ ↑p) + (dither (y x ρ ↑p) (ρ ↑p) + δ p) / ↑amp) i) ^ 2
  let Y (W : n ⊕ Fin N → ℕ) (p : Fin N) := y (e.extend (W ∘ .inl) 0) (Fin.val.extend (W ∘ .inr) 0) p
  have hY (W) (p : Fin N) (x ρ : ℕ → ℕ) (a : ∀ j, W (.inl j) = x (e j)) (b : ∀ q < p, W (.inr q) = ρ q) :
      Y W p = y x ρ p := hy _ _ _ _ _ (by simp [he.extend_apply, a]) fun q l =>
    (Fin.val_injective.extend_apply _ _ ⟨q, l.trans p.2⟩).trans (b _ l)
  have op : OpLe ((amp : ℝ)⁻¹ • G) (hs G / amp) := .of_hs (by simp [hs_smul, inv_mul_eq_div])
  have k := rounding ((amp : ℝ)⁻¹ • G) Y fun V W p k => hY _ _ _ _ (by simp [he.extend_apply, k])
    fun q l => by rw [Fin.val_injective.extend_apply]; /-> V W : n ⊕ Fin N → ℕ;  p : Fin N;  k : ∀ (i : n ⊕ Fin N), (∀ q ≥ p, i ≠ Sum.inr q) → V i = W i;  q : Fin N;  l : q < p  ⊢ V (Sum.inr q) = (W ∘ Sum.inr) q -/ exact k _ (by simp; /-> ⊢ ∀ (q_1 : Fin N), p ≤ q_1 → ¬q = q_1 -/ omega)
  --> k : Rounding (fun W => ((↑amp)⁻¹ • G) *ᵥ fun p => dither (Y W p) (W (Sum.inr p))) (hs2 ((↑amp)⁻¹ • G) / 4)
  rw [hs2_smul, inv_pow, inv_mul_eq_div] at k
  --> k : Rounding (fun W => ((↑amp)⁻¹ • G) *ᵥ fun p => dither (Y W p) (W (Sum.inr p))) (hs2 G / ↑amp ^ 2 / 4)
  refine ⟨Sum.elim (2 * e ·) (2 * ·.1 + 1), G, _, .sumElim (fun _ _ => by simp [he.eq_iff])
    (fun _ _ => by simp [Fin.ext_iff]) (by omega), by simp, k, fun W => ?_, fun d k => hj d k ▸ h0 .., fun d k l k7 => ?_⟩
  --> W : n ⊕ Fin N → ℕ  ⊢ vn (((↑amp)⁻¹ • G) *ᵥ fun p => dither (Y W p) (W (Sum.inr p))) ≤ hs G / ↑amp * r
  · grw [op.vn_le, vn_le_of_abs zero_le_one hr hN fun p => ?_, one_mul]
    --> p : Fin N  ⊢ |dither (Y W p) (W (Sum.inr p))| ≤ 1
    obtain ⟨f, -, a, b, k | k⟩ := dither_cases (Y W p) (W (.inr p)) <;> rw [k, abs_le] <;> constructor <;> linarith
  --> d : Draw;  k : ℕ;  l : job d k < 1e30;  k7 : k ≤ 7
  --> ⊢ |√(job d k) - vn (M.fromCols G *ᵥ eta ∘ noise d k ∘ ((fun x => 2 * e x) ⊕ᵥ fun x => 2 * ↑x + 1) + ((↑amp)⁻¹ • G) *ᵥ fun p => dither (Y (noise d k ∘ ((fun x => 2 * e x) ⊕ᵥ fun x => 2 * ↑x + 1)) p) ((noise d k ∘ ((fun x => 2 * e x) ⊕ᵥ fun x => 2 * ↑x + 1)) (Sum.inr p)))| ≤ hs G / ↑amp * (8e-5 * r)
  rw [hj, funext (hn d k · k7)] at l ⊢
  --> l : (run (fun j => noise d k (2 * j)) fun p => noise d k (2 * p + 1)) < 1e30
  --> ⊢ |√(run (fun j => noise d k (2 * j)) fun p => noise d k (2 * p + 1)) - …| ≤ hs G / ↑amp * (8e-5 * r)
  obtain ⟨δ, hδ, h⟩ := h _ _ l
  --> δ : Fin N → ℝ;  hδ : ∀ (p : Fin N), |δ p| ≤ 8e-5
  --> h : (run (fun j => noise d k (2 * j)) fun p => noise d k (2 * p + 1)) = ∑ i, ((M *ᵥ fun j => eta (noise d k (2 * e j))) i + (G *ᵥ fun p => eta (noise d k (2 * ↑p + 1)) + (dither (y (fun j => noise d k (2 * j)) (fun p => noise d k (2 * p + 1)) ↑p) (noise d k (2 * ↑p + 1)) + δ p) / ↑amp) i) ^ 2
  refine le_trans ?_ ((op.vn_le δ).trans (mul_le_mul_of_nonneg_left (vn_le_of_abs (by norm_num) hr hN hδ) op.1))
  --> ⊢ … ≤ vn (((↑amp)⁻¹ • G) *ᵥ δ)
  rw [h, ← dot_self_eq, ← vn]
  --> ⊢ |(vn fun i => (M *ᵥ fun j => eta (noise d k (2 * e j))) i + (G *ᵥ fun p => eta (noise d k (2 * ↑p + 1)) + (dither (y (fun j => noise d k (2 * j)) (fun p => noise d k (2 * p + 1)) ↑p) (noise d k (2 * ↑p + 1)) + δ p) / ↑amp) i) - …| ≤ vn (((↑amp)⁻¹ • G) *ᵥ δ)
  simp only [vn_eq_norm]
  --> ⊢ |‖WithLp.toLp 2 …‖ - ‖WithLp.toLp 2 …‖| ≤ ‖WithLp.toLp 2 (((↑amp)⁻¹ • G) *ᵥ δ)‖
  refine (abs_norm_sub_norm_le ..).trans_eq (congrArg _ ?_)
  --> ⊢ (WithLp.toLp 2 …) - … = WithLp.toLp 2 (((↑amp)⁻¹ • G) *ᵥ δ)
  ext i
  --> i : m  ⊢ (… - …).ofLp i = (WithLp.toLp 2 (((↑amp)⁻¹ • G) *ᵥ δ)).ofLp i
  simp only [fun p => hY (noise d k ∘ Sum.elim (2 * e ·) (2 * ·.1 + 1)) p (fun j => noise d k (2 * j))
    (fun p => noise d k (2 * p + 1)) (fun _ => rfl) fun _ _ => rfl]
  --> ⊢ (… - WithLp.toLp 2 (… + ((↑amp)⁻¹ • G) *ᵥ fun p => dither (y (fun j => noise d k (2 * j)) (fun p => noise d k (2 * p + 1)) ↑p) …)).ofLp i = (((↑amp)⁻¹ • G) *ᵥ δ) i
  simp [mulVec, dotProduct, add_assoc, ← sum_add_distrib, ← sum_sub_distrib]
  --> ⊢ ∑ x, (G i x * (eta (noise d k (2 * ↑x + 1)) + (dither (y (fun j => noise d k (2 * j)) (fun p => noise d k (2 * p + 1)) ↑x) (noise d k (2 * ↑x + 1)) + δ x) / ↑amp) - (G i x * eta (noise d k (2 * ↑x + 1)) + (↑amp)⁻¹ * G i x * dither (y (fun j => noise d k (2 * j)) (fun p => noise d k (2 * p + 1)) ↑x) (noise d k (2 * ↑x + 1)))) = ∑ x, (↑amp)⁻¹ * G i x * δ x
  congr! 1; /-> x✝ : Fin N;  a✝ : x✝ ∈ univ  ⊢ G i x✝ * (eta (noise d k (2 * ↑x✝ + 1)) + (dither (y (fun j => noise d k (2 * j)) (fun p => noise d k (2 * p + 1)) ↑x✝) (noise d k (2 * ↑x✝ + 1)) + δ x✝) / ↑amp) - (G i x✝ * eta (noise d k (2 * ↑x✝ + 1)) + (↑amp)⁻¹ * G i x✝ * dither (y (fun j => noise d k (2 * j)) (fun p => noise d k (2 * p + 1)) ↑x✝) (noise d k (2 * ↑x✝ + 1))) = (↑amp)⁻¹ * G i x✝ * δ x✝ -/ ring

theorem exp_taylor {a b c : ℝ} (hc : 0 ≤ c) (h : b ^ 2 ≤ a * c) :
    exp (-(a + 2 * b + c)) ≤ exp (-a) * (1 - 2 * b) + 0.45 * c := by
  let u (x : ℝ) := a + 2 * b * x + c * x ^ 2
  have l (k x : ℝ) := (hasDerivAt_id' x).const_mul k
  --> l : ∀ (k x : ℝ), HasDerivAt (fun y => k * y) (k * 1) x
  have q (k x : ℝ) := (hasDerivAt_pow 2 x).const_mul k
  --> q : ∀ (k x : ℝ), HasDerivAt (fun y => k * y ^ 2) (k * (↑2 * x ^ (2 - 1))) x
  have d (x) := (((l (2 * b) x).const_add a).fun_add (q c x)).fun_neg.exp
  --> d : ∀ (x : ℝ), HasDerivAt (fun x => rexp (-(a + 2 * b * x + c * x ^ 2))) (rexp (-(a + 2 * b * x + c * x ^ 2)) * -(2 * b * 1 + c * (↑2 * x ^ (2 - 1)))) x
  have d1 (x) := (q (0.45 * c) x).fun_sub (d x)
  --> d1 : ∀ (x : ℝ), HasDerivAt (fun i => 0.45 * c * i ^ 2 - rexp (-(a + 2 * b * i + c * i ^ 2))) (0.45 * c * (↑2 * x ^ (2 - 1)) - rexp (-(a + 2 * b * x + c * x ^ 2)) * -(2 * b * 1 + c * (↑2 * x ^ (2 - 1)))) x
  have mono := monotone_of_hasDerivAt_nonneg
    (fun x => (l (0.9 * c) x).fun_add ((d x).fun_mul ((l (2 * c) x).const_add (2 * b)))) fun x => by
    --> x : ℝ
    --> ⊢ 0 x ≤ 0.9 * c * 1 + (rexp (-(a + 2 * b * x + c * x ^ 2)) * -(2 * b * 1 + c * (↑2 * x ^ (2 - 1))) * (2 * b + 2 * c * x) + rexp (-(a + 2 * b * x + c * x ^ 2)) * (2 * c * 1))
    have e : exp (-1 / 2) ^ 2 = exp (-1) := by rw [← exp_nat_mul]; /-> ⊢ rexp (↑2 * (-1 / 2)) = rexp (-1) -/ norm_num
    have k : exp (-1 / 2) * ((u x - 1 / 2) * exp (-(u x - 1 / 2))) ≤ 0.61 * 0.3678794412 := by
      grw [mul_exp_neg_le_exp_neg_one, exp_neg_one_lt_d9]; /-> ⊢ rexp (-1 / 2) * 0.3678794412 ≤ 0.61 * 0.3678794412 -/ nlinarith [exp_neg_one_lt_d9]
    rw [mul_left_comm, ← exp_add, show -1 / 2 + -(u x - 1 / 2) = -u x by ring] at k
    --> k : (u x - 1 / 2) * rexp (-u x) ≤ 0.61 * 0.3678794412
    have := mul_le_mul_of_nonneg_left h (exp_nonneg (-u x))
    --> this : rexp (-u x) * b ^ 2 ≤ rexp (-u x) * (a * c)
    dsimp [u] at *
    --> q : ∀ (k x : ℝ), HasDerivAt (fun y => k * y ^ 2) (k * (2 * x ^ 1)) x
    --> d : ∀ (x : ℝ), HasDerivAt … (rexp (-(a + 2 * b * x + c * x ^ 2)) * -(2 * b * 1 + c * (2 * x ^ 1))) x
    --> d1 : ∀ (x : ℝ), HasDerivAt … (0.45 * c * (2 * x ^ 1) - rexp (-(a + 2 * b * x + c * x ^ 2)) * -(2 * b * 1 + c * (2 * x ^ 1))) x
    --> k : (a + 2 * b * x + c * x ^ 2 - 1 / 2) * rexp (-(a + 2 * b * x + c * x ^ 2)) ≤ 0.61 * 0.3678794412
    --> this : rexp (-(a + 2 * b * x + c * x ^ 2)) * b ^ 2 ≤ rexp (-(a + 2 * b * x + c * x ^ 2)) * (a * c)
    --> ⊢ 0 ≤ 0.9 * c * 1 + (rexp (-(a + 2 * b * x + c * x ^ 2)) * -(2 * b * 1 + c * (2 * x ^ 1)) * (2 * b + 2 * c * x) + …)
    linarith [mul_le_mul_of_nonneg_left k hc]
  --> mono : Monotone fun i => 0.9 * c * i + rexp (-(a + 2 * b * i + c * i ^ 2)) * (2 * b + 2 * c * i)
  obtain ⟨x, hx, e⟩ := exists_hasDerivAt_eq_slope _ _ one_pos (by fun_prop) fun x _ => d1 x
  --> x : ℝ;  hx : x ∈ Set.Ioo 0 1
  --> e : 0.45 * c * (↑2 * x ^ (2 - 1)) - rexp (-(a + 2 * b * x + c * x ^ 2)) * -(2 * b * 1 + c * (↑2 * x ^ (2 - 1))) = (0.45 * c * 1 ^ 2 - rexp (-(a + 2 * b * 1 + c * 1 ^ 2)) - (0.45 * c * 0 ^ 2 - rexp (-(a + 2 * b * 0 + c * 0 ^ 2)))) / (1 - 0)
  have := mono hx.1.le
  --> this : (fun i => 0.9 * c * i + rexp (-(a + 2 * b * i + c * i ^ 2)) * (2 * b + 2 * c * i)) 0 ≤ (fun i => 0.9 * c * i + rexp (-(a + 2 * b * i + c * i ^ 2)) * (2 * b + 2 * c * i)) x
  norm_num at e this ⊢
  --> e : 9 / 20 * c * (2 * x) - rexp (-(c * x ^ 2) + (-(2 * b * x) + -a)) * (-(c * (2 * x)) + -(2 * b)) = 9 / 20 * c - rexp (-c + (-(2 * b) + -a)) + rexp (-a)
  --> this : rexp (-a) * (2 * b) ≤ 9 / 10 * c * x + rexp (-(c * x ^ 2) + (-(2 * b * x) + -a)) * (2 * b + 2 * c * x)
  --> ⊢ rexp (-c + (-(2 * b) + -a)) ≤ rexp (-a) * (1 - 2 * b) + 9 / 20 * c
  linarith

theorem exp_rounding {E : (κ → ℕ) → m → ℝ} {v t : ℝ} (hE : Rounding E v) (ht : 0 ≤ t) (z h) :
    𝔼 θ, exp (-(t * vn (z + E (word h θ)) ^ 2)) ≤ exp (-(t * vn z ^ 2)) + 0.45 * (t * v) := by
  have k (e) : exp (-(t * vn (z + e) ^ 2)) ≤ _ := le_trans (le_of_eq (by
      --> e : m → ℝ  ⊢ rexp (-(t * vn (z + e) ^ 2)) = rexp (-(t * vn z ^ 2 + 2 * (t * z ⬝ᵥ e) + t * vn e ^ 2))
      simp only [vn_sq, add_dotProduct, dotProduct_add, dotProduct_comm e z]; ring_nf)) <|
    @exp_taylor (t * vn z ^ 2) (t * z ⬝ᵥ e) (t * vn e ^ 2) (by positivity)
      (by grw [mul_pow, ← sq_abs (z ⬝ᵥ e), abs_dot_le]; /-> e : m → ℝ  ⊢ t ^ 2 * (vn z * vn e) ^ 2 ≤ t * vn z ^ 2 * (t * vn e ^ 2) -/ linarith)
  --> k : ∀ (e : m → ℝ), rexp (-(t * vn (z + e) ^ 2)) ≤ rexp (-(t * vn z ^ 2)) * (1 - 2 * (t * z ⬝ᵥ e)) + 0.45 * (t * vn e ^ 2)
  grw [expect_le_expect fun _ _ => k _, ← (hE h).2]
  --> ⊢ 𝔼 i, (rexp (-(t * vn z ^ 2)) * (1 - 2 * (t * z ⬝ᵥ E (word h i))) + 0.45 * (t * vn (E (word h i)) ^ 2)) ≤ rexp (-(t * vn z ^ 2)) + 0.45 * (t * 𝔼 θ, vn (E (word h θ)) ^ 2)
  simp [expect_add_distrib, expect_sub_distrib, ← mul_expect, dotProduct, expect_sum_comm, (hE h).1]

theorem expect_prod [Fintype Ω] (F : Ω × n → ℝ) : 𝔼 p, F p = 𝔼 a, 𝔼 b, F (a, b) := expect_product univ univ F

end
end Prob
end

section -- Prob.Noisy
/-! The tests `hs` and `near` for the engine's jobs. -/
namespace Prob
open Finset Real TN Matrix Eng
open Chance (Draw)
open scoped BigOperators

variable {κ m n : Type} [Fintype κ] [DecidableEq κ] [Fintype m] [Fintype n] {B N amp : ℕ}

theorem sq_le_split {a x y ε : ℝ} (h0 : 0 ≤ a) (h : a ≤ x + y) (hε : 0 < ε) :
    a ^ 2 ≤ (1 + ε) * (x ^ 2 + y ^ 2 / ε) := by
  grw [h]; field_simp; /-> ⊢ (x + y) ^ 2 * ε ≤ (1 + ε) * (x ^ 2 * ε + y ^ 2) -/ linarith [sq_nonneg (ε * x - y)]

def NoisyOk (w B N amp : ℕ) (s ε r : ℚ) : Prop :=
  letI x := (1 - 1 / s ^ 2) / 2
  letI v : ℚ := 2 * (4 ^ w - 1) / 3
  (0 ≤ r ∧ N ≤ r ^ 2) ∧ 3 ≤ w ∧ 1 ≤ s ∧ 0 < ε ∧ 20 * s ^ 2 ≤ 9 * v ∧
    s ^ 2 * (1 + ε) * ((r / 12500 / amp) ^ 2 / ε) ≤ v / amp ∧
    ((1 + x + x ^ 2 / 2 + x ^ 3 / 6 + x ^ 4 * 5 / 96) *
      (1 / s + 1 / 2500 + 9 / 80 * x * s ^ 2 / v / amp ^ 2)) ^ B ≤ 1 / 10 ^ 9
deriving Decidable

theorem noisy_sum {w s ε r} (ok : NoisyOk w B N amp s ε r) {e : κ → ℕ} (he : e.Injective) (A : Matrix m κ ℝ)
    {G : Matrix m n ℝ} (hG : hs2 G ≤ hs2 A) {E} (hE : Rounding E (hs2 G / amp ^ 2 / 4))
    (H : (κ × Fin 8 → Fin (2 ^ w)) → κ → ℕ) {J : Draw → ℝ} (h0 : ∀ d, 0 ≤ J d) {c : ℝ} (hc : c < 1e30)
    (L : Likely fun d => ∑ b ∈ range B, J (Chance.part d b) ≤ c)
    (h : ∀ d, J d < 1e30 → letI ω := sample w e d
      |√(J d) - vn (A *ᵥ probe ω.1 + E (word (H ω.1) ω.2))| ≤ hs G / amp * (8e-5 * r)) :
    hs2 A - hs2 G / amp ≤ s ^ 2 * (1 + ε) * (c / B) / pvar w := by
  obtain ⟨-, hw, s1, hε, hv, hr, ok⟩ := ok
  --> hw : 3 ≤ w;  s1 : 1 ≤ s;  hε : 0 < ε;  hv : 20 * s ^ 2 ≤ 9 * (2 * (4 ^ w - 1) / 3)
  --> hr : s ^ 2 * (1 + ε) * ((r / 12500 / ↑amp) ^ 2 / ε) ≤ 2 * (4 ^ w - 1) / 3 / ↑amp
  --> ok : ((1 + (1 - 1 / s ^ 2) / 2 + ((1 - 1 / s ^ 2) / 2) ^ 2 / 2 + ((1 - 1 / s ^ 2) / 2) ^ 3 / 6 + ((1 - 1 / s ^ 2) / 2) ^ 4 * 5 / 96) * (1 / s + 1 / 2500 + 9 / 80 * ((1 - 1 / s ^ 2) / 2) * s ^ 2 / (2 * (4 ^ w - 1) / 3) / ↑amp ^ 2)) ^ B ≤ 1 / 10 ^ 9
  rify at s1 hε hv hr ok
  --> s1 : 1 ≤ ↑s;  hε : 0 < ↑ε;  hv : 20 * ↑s ^ 2 ≤ 9 * (2 * (4 ^ w - 1) / 3)
  --> hr : ↑s ^ 2 * (1 + ↑ε) * ((↑r / 12500 / ↑amp) ^ 2 / ↑ε) ≤ 2 * (4 ^ w - 1) / 3 / ↑amp
  --> ok : ((1 + (1 - 1 / ↑s ^ 2) / 2 + ((1 - 1 / ↑s ^ 2) / 2) ^ 2 / 2 + ((1 - 1 / ↑s ^ 2) / 2) ^ 3 / 6 + ((1 - 1 / ↑s ^ 2) / 2) ^ 4 * 5 / 96) * (1 / ↑s + 1 / 2500 + 9 / 80 * ((1 - 1 / ↑s ^ 2) / 2) * ↑s ^ 2 / (2 * (4 ^ w - 1) / 3) / ↑amp ^ 2)) ^ B ≤ 1 / 10 ^ 9
  rw [← pvar] at hv hr ok
  --> hv : 20 * ↑s ^ 2 ≤ 9 * pvar w
  --> hr : ↑s ^ 2 * (1 + ↑ε) * ((↑r / 12500 / ↑amp) ^ 2 / ↑ε) ≤ pvar w / ↑amp
  --> ok : (… * (1 / ↑s + 1 / 2500 + … / pvar w / ↑amp ^ 2)) ^ B ≤ 1 / 10 ^ 9
  have v := pvar_pos hw
  --> v : 0 < pvar w
  have B0 : B ≠ 0 := by rintro rfl; /-> L : Likely fun d => ∑ b ∈ range 0, J (Chance.part d b) ≤ c;  ok : … ^ 0 ≤ 1 / 10 ^ 9  ⊢ False -/ norm_num at ok
  have c0 : 0 ≤ c := L.exists.elim fun d => (sum_nonneg fun _ _ => h0 _).trans
  have G0 := hs2_nonneg G
  --> G0 : 0 ≤ hs2 G
  rw [le_div_iff₀ v]
  --> ⊢ (hs2 A - hs2 G / ↑amp) * pvar w ≤ ↑s ^ 2 * (1 + ↑ε) * (c / ↑B)
  by_contra! k
  --> k : ↑s ^ 2 * (1 + ↑ε) * (c / ↑B) < (hs2 A - hs2 G / ↑amp) * pvar w  ⊢ False
  let y := (r / 12500 / amp) ^ 2 / ε * hs2 G
  replace k : s ^ 2 * ((1 + ε) * (c / B + y)) < pvar w * hs2 A := by linear_combination k + hs2 G * hr
  have z : 0 < hs2 A := pos_of_mul_pos_right (lt_of_le_of_lt (by positivity) k) v.le
  have x0 : (0 : ℝ) ≤ (1 - 1 / s ^ 2) / 2 := by grw [← s1]; /-> ⊢ 0 ≤ (1 - 1 / 1 ^ 2) / 2 -/ simp
  have x1 : (1 - 1 / s ^ 2 : ℝ) / 2 ≤ 1 := by linarith [show (0 : ℝ) ≤ 1 / s ^ 2 by positivity]
  have xs : (s : ℝ) ^ 2 = 1 + 2 * ((1 - 1 / s ^ 2) / 2) * s ^ 2 := by field_simp; /-> ⊢ ↑s ^ 2 = 1 + (↑s ^ 2 - 1) -/ ring
  generalize (1 - 1 / s ^ 2 : ℝ) / 2 = x at *
  --> x : ℝ
  --> ok : ((1 + x + x ^ 2 / 2 + x ^ 3 / 6 + x ^ 4 * 5 / 96) * (1 / ↑s + 1 / 2500 + 9 / 80 * x * ↑s ^ 2 / pvar w / ↑amp ^ 2)) ^ B ≤ 1 / 10 ^ 9
  --> x0 : 0 ≤ x;  x1 : x ≤ 1;  xs : ↑s ^ 2 = 1 + 2 * x * ↑s ^ 2
  let t := x * (s ^ 2 / pvar w / hs2 A)
  have t0 : 0 ≤ t := by positivity
  refine ok.not_gt (sampler w he L B (fun ω => exp x * exp (-(t * vn (A *ᵥ probe ω.1 + E (word (H ω.1) ω.2)) ^ 2)))
    (fun _ => by positivity) ?_ fun d hd => ?_) <;> clear ok hr
  --> ⊢ 𝔼 ω, rexp x * rexp (-(t * vn (A *ᵥ probe ω.1 + E (word (H ω.1) ω.2)) ^ 2)) ≤ (1 + x + x ^ 2 / 2 + x ^ 3 / 6 + x ^ 4 * 5 / 96) * (1 / ↑s + 1 / 2500 + 9 / 80 * x * ↑s ^ 2 / pvar w / ↑amp ^ 2)
  · have l := laplace A hw t0 s1 (by linarith) (xs.trans_le (by simp only [t]; field_simp; /-> ⊢ 1 ≤ 1 -/ rfl))
    --> l : 𝔼 ω, rexp (-(t * nsq A (probe ω))) ≤ 1 / ↑s + 1 / 2500
    simp only [nsq, ← dot_self_eq, ← vn_sq] at l
    --> l : 𝔼 i, rexp (-(t * vn (A *ᵥ probe i) ^ 2)) ≤ 1 / ↑s + 1 / 2500
    simp only [← mul_expect, expect_prod]
    --> ⊢ rexp x * 𝔼 i, 𝔼 i_1, rexp (-(t * vn (A *ᵥ probe i + E (word (H i) i_1)) ^ 2)) ≤ …
    grw [expect_le_expect fun _ _ => exp_rounding hE t0 _ _, expect_add_distrib, l, Fintype.expect_const, hG]
    --> ⊢ rexp x * (1 / ↑s + 1 / 2500 + 0.45 * (t * (hs2 A / ↑amp ^ 2 / 4))) ≤ …
    gcongr ?_ * (_ + ?_)
    --> ⊢ rexp x ≤ 1 + x + x ^ 2 / 2 + x ^ 3 / 6 + x ^ 4 * 5 / 96
    · grw [exp_bound' x0 x1 (Nat.succ_pos 3)]
      --> ⊢ ∑ m ∈ range (Nat.succ 3), x ^ m / ↑m.factorial + x ^ Nat.succ 3 * (↑(Nat.succ 3) + 1) / (↑(Nat.succ 3).factorial * ↑(Nat.succ 3)) ≤ …
      norm_num [sum_range_succ, Nat.factorial]
    --> ⊢ 0.45 * (t * (hs2 A / ↑amp ^ 2 / 4)) ≤ 9 / 80 * x * ↑s ^ 2 / pvar w / ↑amp ^ 2
    · linear_combination 9 / 80 * x * s ^ 2 / pvar w / amp ^ 2 * div_self z.ne'
  --> d : Draw;  hd : ∑ b ∈ range B, J (Chance.part d b) ≤ c
  --> ⊢ 1 ≤ ∏ b ∈ range B, rexp x * rexp (-(t * vn (A *ᵥ probe (sample w e (Chance.part d b)).1 + E (word (H (sample w e (Chance.part d b)).1) (sample w e (Chance.part d b)).2)) ^ 2))
  have u (b) (hb : b ∈ range B) := sq_le_split (vn_nonneg _) (sub_le_iff_le_add'.1
    (abs_sub_le_iff.1 (h _ (((single_le_sum (fun _ _ => h0 _) hb).trans hd).trans_lt hc))).2) hε
  --> u : ∀ b ∈ range B, vn (A *ᵥ probe (sample w e (Chance.part d b)).1 + E (word (H (sample w e (Chance.part d b)).1) (sample w e (Chance.part d b)).2)) ^ 2 ≤ (1 + ↑ε) * (√(J (Chance.part d b)) ^ 2 + (hs G / ↑amp * (8e-5 * ↑r)) ^ 2 / ↑ε)
  simp only [sq_sqrt (h0 _), show (hs G / amp * (8e-5 * r)) ^ 2 / ε = y by simp only [y, ← hs_sq]; ring] at u
  --> u : ∀ b ∈ range B, … ≤ (1 + ↑ε) * (J (Chance.part d b) + y)
  simp only [← exp_add, ← exp_sum, one_le_exp_iff, sum_add_distrib, sum_neg_distrib, ← mul_sum]
  --> ⊢ 0 ≤ ∑ x_1 ∈ range B, x + -(t * ∑ i ∈ range B, vn (A *ᵥ probe (sample w e (Chance.part d i)).1 + E (word (H (sample w e (Chance.part d i)).1) (sample w e (Chance.part d i)).2)) ^ 2)
  grw [sum_le_sum u, ← mul_sum, sum_add_distrib, hd]
  --> ⊢ 0 ≤ ∑ x_1 ∈ range B, x + -(t * ((1 + ↑ε) * (c + ∑ x ∈ range B, y)))
  simp [t]
  --> ⊢ x * (↑s ^ 2 / pvar w / hs2 A) * ((1 + ↑ε) * (c + ↑B * y)) ≤ ↑B * x
  field_simp at k ⊢
  --> k : ↑s ^ 2 * (1 + ↑ε) * (c + ↑B * y) < ↑B * pvar w * hs2 A
  --> ⊢ ↑s ^ 2 * (1 + ↑ε) * (c + ↑B * y) * x ≤ ↑B * pvar w * hs2 A * x
  linear_combination x * k.le

variable {M : Matrix m n ℝ} {job : Draw → ℕ → ℝ} {nz : Draw → ℕ → ℕ → ℕ}

theorem hs2_fromCols' {k} [Fintype k] (M : Matrix m n ℝ) (G : Matrix m k ℝ) :
    hs2 (fromCols M G) = hs2 M + hs2 G := by simp [hs2, sum_add_distrib]

theorem hs_test (R : Runs M N amp nz job) (hn : ∀ d k j, k ≤ 7 → nz d k j = noise d k j) (k B : ℕ) (s ε r : ℚ) (c b : ℝ)
    (L : Likely fun d => ∑ b ∈ range B, job (Chance.part d b) k ≤ c)
    (ok : k ≤ 3 ∧ NoisyOk (k + 3) B N amp s ε r := by decide +kernel)
    (hb : c < 1e30 ∧ s ^ 2 * (1 + ε) * (c / B) / pvar (k + 3) ≤ b := by norm_num [Prob.pvar]) : hs2 M ≤ b := by
  classical
  obtain ⟨hk, ok⟩ := ok
  --> hk : k ≤ 3;  ok : NoisyOk (k + 3) B N amp s ε r
  obtain ⟨e, G, E, he, -, hE, -, h0, h⟩ := runs_model R hn (r := r) (mod_cast ok.1.1) (mod_cast ok.1.2)
  --> e : n ⊕ Fin N → ℕ;  G : Matrix m (Fin N) ℝ;  E : (n ⊕ Fin N → ℕ) → m → ℝ;  he : Function.Injective e
  --> hE : Rounding E (hs2 G / ↑amp ^ 2 / 4);  h0 : ∀ (d : Draw) (k : ℕ), 0 ≤ job d k
  --> h : ∀ (d : Draw) (k : ℕ), job d k < 1e30 → k ≤ 7 → |√(job d k) - vn (M.fromCols G *ᵥ eta ∘ noise d k ∘ e + E (noise d k ∘ e))| ≤ hs G / ↑amp * (8e-5 * ↑r)
  let o (k) (_ : n ⊕ Fin N) := 4100 - 4 * 2 ^ (k + 3)
  refine le_trans ?_ ((noisy_sum ok he (fromCols M G) (by simp [hs2_fromCols', hs2_nonneg]) hE (total · + o k)
    (h0 · k) hb.1 L fun d l => ?_).trans hb.2)
  --> ⊢ hs2 M ≤ hs2 (M.fromCols G) - hs2 G / ↑amp
  · grw [hs2_fromCols', div_nat_le_self_of_nonnneg (hs2_nonneg G), add_sub_cancel_right]
  --> d : Draw;  l : job d k < 1e30
  --> ⊢ |√(job d k) - vn (M.fromCols G *ᵥ probe (sample (k + 3) e d).1 + E (word (total (sample (k + 3) e d).1 + o k) (sample (k + 3) e d).2))| ≤ hs G / ↑amp * (8e-5 * ↑r)
  have a : noise d k ∘ e = word (total (sample (k + 3) e d).1 + o k) (sample (k + 3) e d).2 := by
    ext i; rw [← plainWord_eq]; /-> i : n ⊕ Fin N  ⊢ (noise d k ∘ e) i = plainWord (2 ^ (k + 3)) (o k i) (Chance.randint d (e i) ((2 ^ (k + 3)) ^ 8 * 32768)) -/ interval_cases k <;> simp [noise, o]
  replace h := h d k l (by omega)
  --> h : |√(job d k) - vn (M.fromCols G *ᵥ eta ∘ noise d k ∘ e + E (noise d k ∘ e))| ≤ hs G / ↑amp * (8e-5 * ↑r)
  rw [a, eta_word] at h
  --> h : |√(job d k) - vn ((M.fromCols G *ᵥ fun i => ↑((total (sample (k + 3) e d).1 + o k) i) - 4096) + E (word (total (sample (k + 3) e d).1 + o k) (sample (k + 3) e d).2))| ≤ hs G / ↑amp * (8e-5 * ↑r)
  convert h using 7
  --> x✝ : n ⊕ Fin N  ⊢ probe (sample (k + 3) e d).1 x✝ = ↑((total (sample (k + 3) e d).1 + o k) x✝) - 4096
  rw [probe_eq]; /-> ⊢ ↑(total (sample (k + 3) e d).1 x✝) - 4 * (↑(2 ^ (k + 3)) - 1) = … -/ interval_cases k <;> simp [o] <;> ring

/-- Seven runs bound `hs G` by `g`, and the eighth gives `x = hs2 M` up to `hs G * √N / amp`. -/
theorem near_test [Unique n] (R : Runs M N amp nz job) (hn : ∀ d k j, k ≤ 7 → nz d k j = noise d k j) (r : ℚ)
    (c g x u a b lo hi : ℝ)
    (L : Likely fun d => (∑ b ∈ range 8, if b < 7 then job (Chance.part d b) 4 else |job d 5 - x| / u * c) ≤ c)
    (ok : 16 ≤ amp ∧ NoisyOk 6 7 N amp 33 (1 / 100) r := by decide +kernel)
    (hb : 0 < c ∧ c < 1e30 ∧ 0 < u ∧ x + u < 1e30 ∧ 0 ≤ g ∧ c ≤ 16 * g ^ 2 ∧ 0 ≤ b ∧ a ^ 2 ≤ x - u ∧ x + u ≤ b ^ 2 ∧
      letI z := 1.0001 * (g / amp * r)
      z ≤ a ∧ lo ≤ (a - z) ^ 2 ∧ (b + z) ^ 2 ≤ hi := by norm_num) : lo ≤ hs2 M ∧ hs2 M ≤ hi := by
  classical
  obtain ⟨a16, ok⟩ := ok
  --> a16 : 16 ≤ amp;  ok : NoisyOk 6 7 N amp 33 (1 / 100) r
  obtain ⟨c0, c1, u0, u1, g0, cg, b0, ax, xb, za, l, u⟩ := hb
  --> L : Likely fun d => (∑ b ∈ range 8, if b < 7 then job (Chance.part d b) 4 else |job d 5 - x| / u✝ * c) ≤ c
  --> c0 : 0 < c;  c1 : c < 1e30;  u0 : 0 < u✝;  u1 : x + u✝ < 1e30;  g0 : 0 ≤ g;  cg : c ≤ 16 * g ^ 2
  --> b0 : 0 ≤ b;  ax : a ^ 2 ≤ x - u✝;  xb : x + u✝ ≤ b ^ 2;  za : 1.0001 * (g / ↑amp * ↑r) ≤ a
  --> l : lo ≤ (a - 1.0001 * (g / ↑amp * ↑r)) ^ 2;  u : (b + 1.0001 * (g / ↑amp * ↑r)) ^ 2 ≤ hi
  have r0 : (0 : ℝ) ≤ r := mod_cast ok.1.1
  obtain ⟨e, G, E, he, par, hE, hv, h0, h⟩ := runs_model R hn r0 (mod_cast ok.1.2)
  --> e : n ⊕ Fin N → ℕ;  G : Matrix m (Fin N) ℝ;  E : (n ⊕ Fin N → ℕ) → m → ℝ;  he : Function.Injective e
  --> par : ∀ (i : n ⊕ Fin N), e i % 2 = i.isRight.toNat;  hE : Rounding E (hs2 G / ↑amp ^ 2 / 4)
  --> hv : ∀ (W : n ⊕ Fin N → ℕ), vn (E W) ≤ hs G / ↑amp * ↑r;  h0 : ∀ (d : Draw) (k : ℕ), 0 ≤ job d k
  --> h : ∀ (d : Draw) (k : ℕ), job d k < 1e30 → k ≤ 7 → |√(job d k) - vn (M.fromCols G *ᵥ eta ∘ noise d k ∘ e + E (noise d k ∘ e))| ≤ hs G / ↑amp * (8e-5 * ↑r)
  simp only [sum_range_succ _ 7, sum_ite_of_true fun _ => mem_range.1, lt_irrefl, if_false] at L
  --> L : Likely fun d => ∑ x ∈ range 7, job (Chance.part d x) 4 + |job d 5 - x| / u✝ * c ≤ c
  let H (ω : _ → Fin (2 ^ 6)) : n ⊕ Fin N → ℕ := Sum.elim 4096 fun p => total ω (Sum.inr (α := n) p) + 3844
  have k := noisy_sum ok he (fromCols 0 G) (by simp [hs2]) hE H (h0 · 4) c1
    (L.mono fun d => (le_add_of_nonneg_right (by positivity)).trans) fun d l => by
    --> d : Draw;  l : job d 4 < 1e30
    --> ⊢ |√(job d 4) - vn (fromCols 0 G *ᵥ probe (sample 6 e d).1 + E (word (H (sample 6 e d).1) (sample 6 e d).2))| ≤ hs G / ↑amp * (8e-5 * ↑r)
    have a : noise d 4 ∘ e = word (H (sample 6 e d).1) (sample 6 e d).2 := by
      ext (i | i)
      --> i : n  ⊢ (noise d 4 ∘ e) (Sum.inl i) = word (H (sample 6 e d).1) (sample 6 e d).2 (Sum.inl i)
      · simp [noise, par]; /-> ⊢ 134217728 + Chance.randint d (e (Sum.inl i)) 9223372036854775808 % 32768 = … -/ rfl
      --> i : Fin N  ⊢ (noise d 4 ∘ e) (Sum.inr i) = word (H (sample 6 e d).1) (sample 6 e d).2 (Sum.inr i)
      · exact .trans (by simp [noise, par]) (plainWord_eq 6 e 3844 d (.inr i))
    replace h := h d 4 l (by omega)
    --> h : |√(job d 4) - vn (M.fromCols G *ᵥ eta ∘ noise d 4 ∘ e + E (noise d 4 ∘ e))| ≤ hs G / ↑amp * (8e-5 * ↑r)
    rw [a, eta_word] at h
    --> h : |√(job d 4) - vn ((M.fromCols G *ᵥ fun i => ↑(H (sample 6 e d).1 i) - 4096) + E (word (H (sample 6 e d).1) (sample 6 e d).2))| ≤ hs G / ↑amp * (8e-5 * ↑r)
    convert h using 5
    --> ⊢ fromCols 0 G *ᵥ probe (sample 6 e d).1 = M.fromCols G *ᵥ fun i => ↑(H (sample 6 e d).1 i) - 4096
    ext; simp [mulVec, dotProduct, H, probe_eq]; /-> x✝ : m  ⊢ ∑ a₂, G x✝ a₂ * (↑(total (sample 6 e d).1 (Sum.inr a₂)) - 4 * (64 - 1)) = ∑ a₂, G x✝ a₂ * (↑(total (sample 6 e d).1 (Sum.inr a₂)) + 3844 - 4096) -/ ring_nf
  --> k : hs2 (fromCols 0 G) - hs2 G / ↑amp ≤ ↑33 ^ 2 * (1 + ↑(1 / 100)) * (c / ↑7) / pvar 6
  replace k : hs G ≤ g := by
    have G0 := hs2_nonneg G
    --> G0 : 0 ≤ hs2 G
    grw [hs2_fromCols', ← a16, ← hs2_nonneg 0] at k
    --> k : 0 + hs2 G - hs2 G / ↑16 ≤ ↑33 ^ 2 * (1 + ↑(1 / 100)) * (c / ↑7) / pvar 6
    norm_num [pvar] at k
    --> k : hs2 G ≤ 109989 / 100 * (c / 7) / 2730 + hs2 G / 16
    exact (hs_le_iff g0).2 (by linarith)
  obtain ⟨d, hd⟩ := L.exists
  --> d : Draw;  hd : ∑ x ∈ range 7, job (Chance.part d x) 4 + |job d 5 - x| / u✝ * c ≤ c
  grw [← sum_nonneg fun _ _ => h0 .., zero_add, mul_le_iff_le_one_left c0, div_le_one u0, abs_le] at hd
  --> hd : -u✝ ≤ job d 5 - x ∧ job d 5 - x ≤ u✝
  replace h := abs_le.1 (h d 5 (by linarith) (by omega))
  --> h : -(hs G / ↑amp * (8e-5 * ↑r)) ≤ √(job d 5) - vn (M.fromCols G *ᵥ eta ∘ noise d 5 ∘ e + E (noise d 5 ∘ e)) ∧ √(job d 5) - vn (M.fromCols G *ᵥ eta ∘ noise d 5 ∘ e + E (noise d 5 ∘ e)) ≤ hs G / ↑amp * (8e-5 * ↑r)
  have y : vn (fromCols M G *ᵥ (eta ∘ noise d 5 ∘ e)) = hs M := by
    rw [vn, dot_self_eq]; /-> ⊢ √(∑ i, (M.fromCols G *ᵥ eta ∘ noise d 5 ∘ e) i ^ 2) = hs M -/ norm_num [hs, hs2, mulVec, dotProduct, noise, par, eta]
  replace hv := hv (noise d 5 ∘ e)
  --> hv : vn (E (noise d 5 ∘ e)) ≤ hs G / ↑amp * ↑r
  generalize fromCols M G *ᵥ _ = p, E _ = q at h y hv
  --> p q : m → ℝ
  --> h : -(hs G / ↑amp * (8e-5 * ↑r)) ≤ √(job d 5) - vn (p + q) ∧ √(job d 5) - vn (p + q) ≤ hs G / ↑amp * (8e-5 * ↑r)
  --> y : vn p = hs M;  hv : vn q ≤ hs G / ↑amp * ↑r
  have t := vn_sub_le (p + q) q
  --> t : vn (p + q - q) ≤ vn (p + q) + vn q
  rw [add_sub_cancel_right] at t
  --> t : vn p ≤ vn (p + q) + vn q
  have := vn_add_le p q
  --> this : vn (p + q) ≤ vn p + vn q
  have : a ≤ √(job d 5) := le_sqrt_of_sq_le (by linarith)
  have : √(job d 5) ≤ b := (sqrt_le_left b0).2 (by linarith)
  have : hs G / amp * r ≤ g / amp * r := by gcongr
  have := vn_nonneg q
  --> this : 0 ≤ vn q
  rw [← hs_sq]
  --> ⊢ lo ≤ hs M ^ 2 ∧ hs M ^ 2 ≤ hi
  exact ⟨l.trans (pow_le_pow_left₀ (by linarith) (by linarith) 2),
    (pow_le_pow_left₀ (hs_nonneg M) (by linarith) 2).trans u⟩

end Prob
end

section -- Prob.Stein
/-! One step of a sketch. Orthonormal combinations of binomial noises have the lower tail of a χ², in spite of rounding. -/
namespace Prob.Sk
open Finset Real TN Matrix Function
open Eng (dither eta)
open scoped BigOperators
noncomputable section
variable {κ m α : Type} [Fintype κ] [LinearOrder κ] [Fintype m] [Fintype α] [Nonempty α] {h ρ : ℕ} {s t b : ℝ}

def ss (x : m → ℝ) : ℝ := x ⬝ᵥ x
theorem ss_nonneg (x : m → ℝ) : 0 ≤ ss x := sum_nonneg fun _ _ => mul_self_nonneg _

theorem expect_splice (p : κ → Prop) [DecidablePred p] (F : (κ → α) → ℝ) :
    𝔼 ω, F ω = 𝔼 a : κ → α, 𝔼 b : κ → α, F fun i => if p i then a i else b i := by
  let f (a b : κ → α) (i) := if p i then a i else b i
  rw [← Fintype.expect_const (ι := κ → α) (𝔼 _, _), ← expect_product', ← expect_product']
  --> ⊢ 𝔼 i ∈ univ ×ˢ univ, F i.2 = 𝔼 i ∈ univ ×ˢ univ, F fun i_1 => if p i_1 then i.1 i_1 else i.2 i_1
  exact .symm (Fintype.expect_bijective (fun x => (f x.2 x.1, f x.1 x.2))
    (Involutive.bijective fun _ => by simp +contextual [f]) _ _ fun _ => rfl)

theorem expect_update (i) (F : (κ → α) → ℝ) : 𝔼 ω, F ω = 𝔼 ω, 𝔼 x, F (update ω i x) := by
  rw [← Fintype.expect_const (ι := α) (𝔼 _, _), expect_comm, ← expect_product', ← expect_product']
  --> ⊢ 𝔼 i ∈ univ ×ˢ univ, F i.1 = 𝔼 i_1 ∈ univ ×ˢ univ, F (update i_1.1 i i_1.2)
  exact .symm (Fintype.expect_bijective (fun x => (update x.1 i x.2, x.1 i)) (Involutive.bijective fun _ => by simp) _ _ fun _ => rfl)

/-- The heads in `2 h` tosses. -/
abbrev Bin (h : ℕ) := Finset (Fin (2 * h))
def bin (x : Bin h) : ℝ := #x - h

theorem expect_bin (F : ℕ → ℝ) : 𝔼 x : Bin h, F #x = (∑ k ∈ range (2 * h + 1), (2 * h).choose k * F k) / 2 ^ (2 * h) := by
  rw [Fintype.expect_eq_sum_div_card, ← powerset_univ, sum_powerset_apply_card]; /-> ⊢ (∑ m ∈ range (#univ + 1), (#univ).choose m • F m) / ↑(Fintype.card (Bin h)) = … -/ simp

theorem balance (F G : ℝ → ℝ) (k : ∀ x, 0 ≤ F (x + 1) + G x) :
    0 ≤ 𝔼 x : Bin h, ((h + bin x) * F (bin x) + (h - bin x) * G (bin x)) := by
  refine (div_nonneg ?_ (by positivity)).trans (expect_bin fun k => (h + (k - h)) * F (k - h) + (h - (k - h)) * G (k - h)).ge
  --> ⊢ 0 ≤ ∑ k ∈ range (2 * h + 1), ↑((2 * h).choose k) * ((↑h + (↑k - ↑h)) * F (↑k - ↑h) + (↑h - (↑k - ↑h)) * G (↑k - ↑h))
  simp only [mul_add, sum_add_distrib]
  --> ⊢ 0 ≤ ∑ x ∈ range (2 * h + 1), ↑((2 * h).choose x) * ((↑h + (↑x - ↑h)) * F (↑x - ↑h)) + ∑ x ∈ range (2 * h + 1), ↑((2 * h).choose x) * ((↑h - (↑x - ↑h)) * G (↑x - ↑h))
  rw [sum_range_succ', sum_range_succ, add_add_add_comm, ← sum_add_distrib]
  --> ⊢ 0 ≤ ∑ x ∈ range (2 * h), (↑((2 * h).choose (x + 1)) * ((↑h + (↑(x + 1) - ↑h)) * F (↑(x + 1) - ↑h)) + …) + (↑((2 * h).choose 0) * ((↑h + (↑0 - ↑h)) * F (↑0 - ↑h)) + ↑((2 * h).choose (2 * h)) * ((↑h - (↑(2 * h) - ↑h)) * G (↑(2 * h) - ↑h)))
  refine add_nonneg (sum_nonneg fun i l => ?_) (by simp [two_mul])
  --> i : ℕ;  l : i ∈ range (2 * h)
  --> ⊢ 0 ≤ ↑((2 * h).choose (i + 1)) * ((↑h + (↑(i + 1) - ↑h)) * F (↑(i + 1) - ↑h)) + ↑((2 * h).choose i) * ((↑h - (↑i - ↑h)) * G (↑i - ↑h))
  have e := (2 * h).choose_succ_right_eq i
  --> e : (2 * h).choose (i + 1) * (i + 1) = (2 * h).choose i * (2 * h - i)
  rify [(mem_range.1 l).le, add_sub_right_comm _ (1 : ℝ)] at e ⊢
  --> e : ↑((2 * h).choose (i + 1)) * (↑i + 1) = ↑((2 * h).choose i) * (2 * ↑h - ↑i)
  --> ⊢ 0 ≤ ↑((2 * h).choose (i + 1)) * ((↑h + (↑i - ↑h + 1)) * F (↑i - ↑h + 1)) + …
  linear_combination ((2 * h).choose (i + 1) * (i + 1) : ℝ) * k (i - h) + G (i - h) * e

theorem two_point (t0 : 0 ≤ t) (t1 : t ≤ 1) {a : ℝ} (a1 : a ≤ 1) (b : ℝ) :
    0 ≤ ((1 - t) * b + t * (b + a / 2) ^ 2) + (t * (b - a / 2) ^ 2 - (1 - t) * b) * exp (2 * t * b) := by
  wlog b0 : 0 ≤ b
  --> this : ∀ {t : ℝ}, 0 ≤ t → t ≤ 1 → ∀ {a : ℝ}, a ≤ 1 → ∀ (b : ℝ), 0 ≤ b → 0 ≤ (1 - t) * b + t * (b + a / 2) ^ 2 + (t * (b - a / 2) ^ 2 - (1 - t) * b) * rexp (2 * t * b)
  --> b0 : ¬0 ≤ b
  · have e : exp (2 * t * -b) * exp (2 * t * b) = 1 := by simp [← exp_add]
    linear_combination exp (2 * t * b) * this t0 t1 a1 (-b) (by linarith) + (t * (b + a / 2) ^ 2 + (1 - t) * b) * e
  --> b0 : 0 ≤ b
  have x0 : 0 ≤ 2 * t * b := by positivity
  have l := sub_nonneg.2 (one_le_exp x0)
  --> l : 0 ≤ rexp (2 * t * b) - 1
  have k : exp (2 * t * b) * (2 - 2 * t * b) ≤ 2 + 2 * t * b := (lt_or_ge (2 * t * b) 2).elim
    (fun h => (le_div_iff₀ (sub_pos.2 h)).1 (exp_le_two_add_div_two_sub x0 h)) fun _ => by nlinarith
  linear_combination b / 2 * k + t * b * (exp (2 * t * b) - 1) * a1 + t / 4 * (1 + exp (2 * t * b)) * sq_nonneg a

structure Proj (ρ : ℕ) (G : Matrix κ κ ℝ) : Prop where
  symm : Gᵀ = G
  idem : G * G = G
  rank : G.trace = ρ

variable {G : Matrix κ κ ℝ}

theorem Proj.dot (g : Proj ρ G) (x y) : G *ᵥ x ⬝ᵥ G *ᵥ y = G *ᵥ x ⬝ᵥ y := by
  rw [dotProduct_mulVec, ← mulVec_transpose, g.symm, mulVec_mulVec, g.idem]

theorem Proj.add (g : Proj ρ G) (x y) : ss (G *ᵥ (x + y)) = ss (G *ᵥ x) + 2 * G *ᵥ x ⬝ᵥ y + ss (G *ᵥ y) := by
  simp only [ss, ← g.dot x y, mulVec_add, add_dotProduct, dotProduct_add, dotProduct_comm (G *ᵥ y)]; /-> ⊢ G *ᵥ x ⬝ᵥ G *ᵥ x + G *ᵥ x ⬝ᵥ G *ᵥ y + (G *ᵥ x ⬝ᵥ G *ᵥ y + G *ᵥ y ⬝ᵥ G *ᵥ y) = G *ᵥ x ⬝ᵥ G *ᵥ x + 2 * G *ᵥ x ⬝ᵥ G *ᵥ y + G *ᵥ y ⬝ᵥ G *ᵥ y -/ ring

theorem Proj.stein (g : Proj ρ G) (t0 : 0 ≤ t) (t1 : t ≤ 1) (h) : 0 ≤ 𝔼 ω : κ → Bin h,
    letI y := ss (G *ᵥ bin ∘ ω); ((1 - t + h * t) * y - ρ / 2 * h * (1 - t)) * exp (-(t * y)) := by
  let F (s : ℝ) (p x) := ((1 - t) * (s * (G *ᵥ x) p - G p p / 2) + t * (G *ᵥ x) p ^ 2) * (exp (-(t * ss (G *ᵥ x))) / 2)
  have k (p) : 0 ≤ 𝔼 ω : κ → Bin h, ((h + bin (ω p)) * F 1 p (bin ∘ ω) + (h - bin (ω p)) * F (-1) p (bin ∘ ω)) := by
    rw [expect_update p]
    --> ⊢ 0 ≤ 𝔼 ω, 𝔼 x, ((↑h + bin (update ω p x p)) * F 1 p (bin ∘ update ω p x) + (↑h - bin (update ω p x p)) * F (-1) p (bin ∘ update ω p x))
    refine expect_nonneg fun ω _ => (balance (F 1 p <| update (bin ∘ ω) p ·) (F (-1) p <| update (bin ∘ ω) p ·) fun x => ?_).trans_eq
      (expect_congr rfl fun _ _ => by rw [comp_update bin, update_self])
    --> ω : κ → Bin h;  x✝ : ω ∈ univ;  x : ℝ
    --> ⊢ 0 ≤ F 1 p (update (bin ∘ ω) p (x + 1)) + F (-1) p (update (bin ∘ ω) p x)
    rw [show update (bin ∘ ω) p (x + 1) = update (bin ∘ ω) p x + Pi.single p 1 by simp [Pi.single, ← update_add]]
    --> ⊢ 0 ≤ F 1 p (update (bin ∘ ω) p x + Pi.single p 1) + F (-1) p (update (bin ∘ ω) p x)
    generalize update (bin ∘ ω) p x = x
    --> x : κ → ℝ  ⊢ 0 ≤ F 1 p (x + Pi.single p 1) + F (-1) p x
    have e : ss (G *ᵥ Pi.single p 1) = G p p := by rw [ss, g.dot]; /-> ⊢ G *ᵥ Pi.single p 1 ⬝ᵥ Pi.single p 1 = G p p -/ simp
    have a : G p p * G p p ≤ ss (G *ᵥ Pi.single p 1) := (single_le_sum (fun _ _ => mul_self_nonneg _) (mem_univ p)).trans' (by simp)
    have k := mul_nonneg (two_point t0 t1 (a := G p p) (by nlinarith) ((G *ᵥ x) p + G p p / 2)) (exp_nonneg (-(t * ss (G *ᵥ (x + Pi.single p 1)))))
    --> k : 0 ≤ ((1 - t) * ((G *ᵥ x) p + G p p / 2) + t * ((G *ᵥ x) p + G p p / 2 + G p p / 2) ^ 2 + (t * ((G *ᵥ x) p + G p p / 2 - G p p / 2) ^ 2 - (1 - t) * ((G *ᵥ x) p + G p p / 2)) * rexp (2 * t * ((G *ᵥ x) p + G p p / 2))) * rexp (-(t * ss (G *ᵥ (x + Pi.single p 1))))
    rw [add_mul, mul_assoc _ (exp _), ← exp_add] at k
    --> k : 0 ≤ ((1 - t) * ((G *ᵥ x) p + G p p / 2) + …) * … + (t * ((G *ᵥ x) p + G p p / 2 - G p p / 2) ^ 2 - (1 - t) * ((G *ᵥ x) p + G p p / 2)) * rexp (2 * t * ((G *ᵥ x) p + G p p / 2) + -(t * ss (G *ᵥ (x + Pi.single p 1))))
    simp only [F, g.add, e, dotProduct_single_one] at k ⊢
    --> k : 0 ≤ … * rexp (-(t * (ss (G *ᵥ x) + 2 * (G *ᵥ x) p + G p p))) + … * rexp (2 * t * ((G *ᵥ x) p + G p p / 2) + -(t * (ss (G *ᵥ x) + 2 * (G *ᵥ x) p + G p p)))
    --> ⊢ 0 ≤ ((1 - t) * (1 * (G *ᵥ (x + Pi.single p 1)) p - G p p / 2) + t * (G *ᵥ (x + Pi.single p 1)) p ^ 2) * (rexp (-(t * (ss (G *ᵥ x) + 2 * (G *ᵥ x) p + G p p))) / 2) + ((1 - t) * (-1 * (G *ᵥ x) p - G p p / 2) + t * (G *ᵥ x) p ^ 2) * (rexp (-(t * ss (G *ᵥ x))) / 2)
    simp only [mulVec_add, mulVec_single_one, Pi.add_apply, col_apply]
    --> ⊢ 0 ≤ ((1 - t) * (1 * ((G *ᵥ x) p + G p p) - G p p / 2) + t * ((G *ᵥ x) p + G p p) ^ 2) * … + …
    ring_nf at k ⊢; linarith
  refine (univ.sum_nonneg' k).trans_eq ((expect_sum_comm ..).symm.trans (expect_congr rfl fun ω _ => ?_))
  --> ω : κ → Bin h;  x✝ : ω ∈ univ
  --> ⊢ ∑ j, ((↑h + bin (ω j)) * F 1 j (bin ∘ ω) + (↑h - bin (ω j)) * F (-1) j (bin ∘ ω)) = …
  let w := G *ᵥ bin ∘ ω
  trans (2 * (1 - t) * w ⬝ᵥ bin ∘ ω + 2 * h * t * ss w - h * (1 - t) * G.trace) * (exp (-(t * ss w)) / 2)
  --> ⊢ … = (2 * (1 - t) * w ⬝ᵥ bin ∘ ω + 2 * ↑h * t * ss w - ↑h * (1 - t) * G.trace) * (rexp (-(t * ss w)) / 2)
  · rw [ss, dotProduct, dotProduct, trace, mul_sum, mul_sum, mul_sum, ← sum_add_distrib, ← sum_sub_distrib, sum_mul]
    --> ⊢ … = ∑ i, (2 * (1 - t) * (w i * (bin ∘ ω) i) + 2 * ↑h * t * (w i * w i) - ↑h * (1 - t) * G.diag i) * (rexp (-(t * ∑ i, w i * w i)) / 2)
    congr! 1; simp only [F, w, ss, dotProduct, comp_def, Matrix.diag]; /-> x✝ : κ;  a✝ : x✝ ∈ univ  ⊢ (long) -/ ring
  --> ⊢ (2 * (1 - t) * w ⬝ᵥ bin ∘ ω + 2 * ↑h * t * ss w - ↑h * (1 - t) * G.trace) * (rexp (-(t * ss w)) / 2) = …
  · rw [g.rank, ← g.dot, ← ss]; /-> ⊢ (2 * (1 - t) * ss (G *ᵥ bin ∘ ω) + 2 * ↑h * t * ss w - ↑h * (1 - t) * ↑ρ) * (rexp (-(t * ss w)) / 2) = … -/ ring

def Lap (κ) [Fintype κ] [LinearOrder κ] (ρ h : ℕ) (t b : ℝ) : Prop :=
  0 ≤ t ∧ ∀ G : Matrix κ κ ℝ, Proj ρ G → 𝔼 ω : κ → Bin h, exp (-(t * ss (G *ᵥ bin ∘ ω))) ≤ b

theorem Lap.one (t0 : 0 ≤ t) : Lap κ ρ h t 1 :=
  ⟨t0, fun _ _ => expect_le univ_nonempty fun _ _ => by simp [mul_nonneg t0, ss_nonneg]⟩

theorem Lap.next (l : Lap κ ρ h s b) (k : s ≤ t ∧ t < 1) : Lap κ ρ h t (b / (1 + (t - s) * (ρ / 2 * h * (1 - t) / (1 - t + h * t)))) := by
  have t0 := l.1.trans k.1
  --> t0 : 0 ≤ t
  have := sub_nonneg.2 k.1
  --> this : 0 ≤ t - s
  have := sub_pos.2 k.2
  --> this : 0 < 1 - t
  refine ⟨t0, fun G g => ?_⟩
  --> G : Matrix κ κ ℝ;  g : Proj ρ G
  --> ⊢ 𝔼 ω, rexp (-(t * ss (G *ᵥ bin ∘ ω))) ≤ b / (1 + (t - s) * (↑ρ / 2 * ↑h * (1 - t) / (1 - t + ↑h * t)))
  have a := g.stein t0 k.2.le h
  --> a : 0 ≤ 𝔼 ω, ((1 - t + ↑h * t) * ss (G *ᵥ bin ∘ ω) - ↑ρ / 2 * ↑h * (1 - t)) * rexp (-(t * ss (G *ᵥ bin ∘ ω)))
  simp only [sub_mul _ _ (exp _), mul_assoc _ (ss _), expect_sub_distrib, ← mul_expect, sub_nonneg] at a
  --> a : ↑ρ / 2 * ↑h * (1 - t) * 𝔼 i, rexp (-(t * ss (G *ᵥ bin ∘ i))) ≤ (1 - t + ↑h * t) * 𝔼 i, ss (G *ᵥ bin ∘ i) * rexp (-(t * ss (G *ᵥ bin ∘ i)))
  rw [← div_le_iff₀' (by positivity), mul_div_right_comm] at a
  --> a : ↑ρ / 2 * ↑h * (1 - t) / (1 - t + ↑h * t) * … ≤ …
  grw [le_div_iff₀' (by positivity), one_add_mul, mul_assoc, a, ← l.2 G g, mul_expect, ← expect_add_distrib]
  --> ⊢ 𝔼 i, (rexp (-(t * ss (G *ᵥ bin ∘ i))) + (t - s) * (ss (G *ᵥ bin ∘ i) * rexp (-(t * ss (G *ᵥ bin ∘ i))))) ≤ 𝔼 ω, rexp (-(s * ss (G *ᵥ bin ∘ ω)))
  gcongr 1
  --> i : κ → Bin h;  a✝ : i ∈ univ
  --> ⊢ rexp (-(t * ss (G *ᵥ bin ∘ i))) + … ≤ rexp (-(s * ss (G *ᵥ bin ∘ i)))
  generalize ss (G *ᵥ _) = y
  --> y : ℝ  ⊢ rexp (-(t * y)) + (t - s) * (y * rexp (-(t * y))) ≤ rexp (-(s * y))
  grw [← add_sub_cancel (-(t * y)) (-(s * y)), exp_add, ← add_one_le_exp (_ - _)]
  --> ⊢ rexp (-(t * y)) + (t - s) * (y * rexp (-(t * y))) ≤ rexp (-(t * y)) * (-(s * y) - -(t * y) + 1)
  linarith

def Causal (y : (κ → ℕ) → κ → ℕ) : Prop := ∀ V W p, (∀ q < p, V q = W q) → y V p = y W p

theorem azuma {y} (hy : Causal y) (H : κ → ℕ) (w : κ → ℝ) (s) :
    𝔼 θ, exp (∑ p ∈ s, dither (y (word H θ) p) (word H θ p) * w p) ≤ exp (∑ p ∈ s, w p ^ 2 / 2) := by
  induction s using induction_on_max with
  --> ⊢ 𝔼 θ, rexp (∑ p ∈ ∅, dither (y (word H θ) p) (word H θ p) * w p) ≤ rexp (∑ p ∈ ∅, w p ^ 2 / 2)
  | empty => simp
  | insert p s l ih =>
    --> p : κ;  l : ∀ x ∈ s, x < p
    --> ih : 𝔼 θ, rexp (∑ p ∈ s, dither (y (word H θ) p) (word H θ p) * w p) ≤ rexp (∑ p ∈ s, w p ^ 2 / 2)
    --> ⊢ 𝔼 θ, rexp (∑ p ∈ insert p s, …) ≤ rexp (∑ p ∈ insert p s, w p ^ 2 / 2)
    have u {q} (l : q ≤ p) (θ j) : y (word H (update θ p j)) q = y (word H θ) q := hy _ _ _ fun i k => by simp [word, (k.trans_le l).ne]
    have z := dither_mean H p (fun θ => y (word H θ) p) (fun θ => exp (∑ p ∈ s, dither (y (word H θ) p) (word H θ p) * w p)) (u le_rfl)
      fun θ j => congrArg exp (sum_congr rfl fun q m => by simp [u (l q m).le, word, (l q m).ne])
    --> z : 𝔼 θ, dither (y (word H θ) p) (word H θ p) * rexp (∑ p ∈ s, dither (y (word H θ) p) (word H θ p) * w p) = 0
    have d (y w) : |dither y w| ≤ 1 := by
      obtain ⟨f, -, a, b, k | k⟩ := dither_cases y w <;> rw [k, abs_le] <;> constructor <;> linarith
    simp only [sum_insert fun m => (l p m).false, exp_add]
    --> ⊢ 𝔼 i, rexp (dither (y (word H i) p) (word H i p) * w p) * rexp (∑ p ∈ s, dither (y (word H i) p) (word H i p) * w p) ≤ rexp (w p ^ 2 / 2) * rexp (∑ p ∈ s, w p ^ 2 / 2)
    refine (expect_le_expect fun _ _ => mul_le_mul_of_nonneg_right (exp_mul_le_cosh_add_mul_sinh (d ..) _) (exp_nonneg _)).trans ?_
    --> ⊢ 𝔼 i, (cosh (w p) + … * sinh (w p)) * … ≤ …
    simp only [add_mul, expect_add_distrib, mul_right_comm _ (sinh _), ← expect_mul, ← mul_expect, z]
    --> ⊢ cosh (w p) * 𝔼 i, … + 0 * sinh (w p) ≤ …
    grw [ih, cosh_le_exp_half_sq, zero_mul, add_zero]

theorem whiten {A : Matrix m κ ℝ} (s0 : 0 < s) (k : ∀ y, s * ss y ≤ y ⬝ᵥ (A * Aᵀ) *ᵥ y) :
    ∃ G, Proj (Fintype.card m) G ∧ ∀ x, s * ss (G *ᵥ x) ≤ ss (A *ᵥ x) := by
  classical
  have u : IsUnit (A * Aᵀ).det := Ne.isUnit fun e => by
    --> e : (A * Aᵀ).det = 0  ⊢ False
    obtain ⟨y, a, b⟩ := exists_mulVec_eq_zero_iff.2 e
    --> y : m → ℝ;  a : y ≠ 0;  b : (A * Aᵀ) *ᵥ y = 0
    exact a (dotProduct_self_eq_zero.1 ((ss_nonneg y).antisymm' (nonpos_of_mul_nonpos_right (by simpa [b] using k y) s0)))
  have e := mul_nonsing_inv _ u
  --> e : A * Aᵀ * (A * Aᵀ)⁻¹ = 1
  have g : Proj (Fintype.card m) (Aᵀ * ((A * Aᵀ)⁻¹ * A)) := ⟨by simp [transpose_nonsing_inv, Matrix.mul_assoc],
    by rw [Matrix.mul_assoc, Matrix.mul_assoc, ← Matrix.mul_assoc A, mul_nonsing_inv_cancel_left _ _ u],
    by simp [trace_mul_comm Aᵀ, Matrix.mul_assoc, nonsing_inv_mul _ u]⟩
  refine ⟨_, g, fun x => ?_⟩
  --> x : κ → ℝ  ⊢ s * ss ((Aᵀ * ((A * Aᵀ)⁻¹ * A)) *ᵥ x) ≤ ss (A *ᵥ x)
  rw [ss, g.dot, ← mulVec_mulVec, mulVec_transpose, ← dotProduct_mulVec, ← mulVec_mulVec]
  --> ⊢ s * (A * Aᵀ)⁻¹ *ᵥ A *ᵥ x ⬝ᵥ A *ᵥ x ≤ ss (A *ᵥ x)
  generalize A *ᵥ x = x
  --> x : m → ℝ  ⊢ s * (A * Aᵀ)⁻¹ *ᵥ x ⬝ᵥ x ≤ ss x
  replace k := k ((A * Aᵀ)⁻¹ *ᵥ x)
  --> k : s * ss ((A * Aᵀ)⁻¹ *ᵥ x) ≤ (A * Aᵀ)⁻¹ *ᵥ x ⬝ᵥ (A * Aᵀ) *ᵥ (A * Aᵀ)⁻¹ *ᵥ x
  rw [mulVec_mulVec, e, one_mulVec] at k
  --> k : s * ss ((A * Aᵀ)⁻¹ *ᵥ x) ≤ (A * Aᵀ)⁻¹ *ᵥ x ⬝ᵥ x
  generalize _ *ᵥ x = y at k
  --> y : m → ℝ;  k : s * ss y ≤ y ⬝ᵥ x  ⊢ s * y ⬝ᵥ x ≤ ss x
  have l := ss_nonneg (x - s • y)
  --> l : 0 ≤ ss (x - s • y)
  simp only [ss, sub_dotProduct, dotProduct_sub, smul_dotProduct, dotProduct_smul, dotProduct_comm x y] at k l ⊢
  --> k : s * y ⬝ᵥ y ≤ y ⬝ᵥ x;  l : 0 ≤ x ⬝ᵥ x - s • (y ⬝ᵥ x) - s • (y ⬝ᵥ x - s • (y ⬝ᵥ y))
  --> ⊢ s * y ⬝ᵥ x ≤ x ⬝ᵥ x
  linear_combination l + s * k

def nu (a : ℕ) (y : ℕ) (δ : ℝ) (w : ℕ) : ℝ := eta w + (dither y w + δ) / a

abbrev Word (h : ℕ) := Bin h × Fin 32768
def wd (x : Word h) : ℕ := 32768 * (#x.1 + (4096 - h)) + x.2

def Step (m κ) [Fintype m] [Fintype κ] [LinearOrder κ] (h a : ℕ) (s b : ℝ) : Prop :=
  ∀ (A : Matrix m κ ℝ) y (δ : (κ → Word h) → κ → ℝ), Causal y → (∀ ω p, |δ ω p| ≤ 8e-5) → (∀ x, s * ss x ≤ x ⬝ᵥ (A * Aᵀ) *ᵥ x) →
    𝔼 ω, exp (-ss (A *ᵥ fun p => nu a (y (wd ∘ ω) p) (δ ω p) (wd (ω p)))) ≤ b

theorem Lap.step (l : Lap κ (Fintype.card m) h t b) (h1 : h ≤ 4096) {a : ℕ} {ε} (s0 : 0 < s) (e0 : 0 < ε) (k : t ≤ s * (1 - ε - 2 * s / a ^ 2)) :
    Step m κ h a s (exp (s * Fintype.card κ * (8e-5 / a) ^ 2 / ε) * b) := fun A y δ hy hδ hA => by
  --> ⊢ 𝔼 ω, rexp (-ss (A *ᵥ fun p => nu a (y (wd ∘ ω) p) (δ ω p) (wd (ω p)))) ≤ rexp (s * ↑(Fintype.card κ) * (8e-5 / ↑a) ^ 2 / ε) * b
  obtain ⟨G, g, c⟩ := whiten s0 hA
  --> G : Matrix κ κ ℝ;  g : Proj (Fintype.card m) G;  c : ∀ (x : κ → ℝ), s * ss (G *ᵥ x) ≤ ss (A *ᵥ x)
  grw [← Fintype.expect_equiv (Equiv.arrowProdEquivProdArrow κ (fun _ => Bin h) fun _ => Fin 32768).symm _ _ fun _ => rfl, expect_prod, ← l.2 G g, mul_expect]
  --> ⊢ 𝔼 a_1, 𝔼 b, rexp (-ss (A *ᵥ fun p => nu a (y (wd ∘ (Equiv.arrowProdEquivProdArrow κ (fun x => Bin h) fun x => Fin 32768).symm (a_1, b)) p) (δ ((Equiv.arrowProdEquivProdArrow κ (fun x => Bin h) fun x => Fin 32768).symm (a_1, b)) p) (wd ((Equiv.arrowProdEquivProdArrow κ (fun x => Bin h) fun x => Fin 32768).symm (a_1, b) p)))) ≤ 𝔼 i, … * rexp (-(t * ss (G *ᵥ bin ∘ i)))
  refine expect_le_expect fun ω _ => ?_
  --> ω : κ → Bin h;  x✝ : ω ∈ univ
  --> ⊢ 𝔼 b, rexp (-ss (A *ᵥ fun p => nu a (y (wd ∘ … (ω, b)) p) (δ (… (ω, b)) p) (wd (… (ω, b) p)))) ≤ … * rexp (-(t * ss (G *ᵥ bin ∘ ω)))
  let H (p) := #(ω p) + (4096 - h)
  let w := G *ᵥ bin ∘ ω
  have := ss_nonneg w
  --> this : 0 ≤ ss w
  refine (expect_le_expect fun θ _ => ?_).trans ((mul_expect ..).ge.trans ((mul_le_mul_of_nonneg_left
    (azuma hy H (-2 * s / a * w ·) univ) (exp_nonneg (∑ p, s * ((8e-5 / a) ^ 2 / ε + (ε - 1) * w p ^ 2)))).trans ?_))
  --> θ : κ → Fin 32768;  x✝ : θ ∈ univ
  --> ⊢ rexp (-ss (A *ᵥ fun p => nu a (y (wd ∘ … (ω, θ)) p) (δ (… (ω, θ)) p) (wd (… (ω, θ) p)))) ≤ rexp (∑ p, s * ((8e-5 / ↑a) ^ 2 / ε + (ε - 1) * w p ^ 2)) * rexp (∑ p, dither (y (word H θ) p) (word H θ p) * (-2 * s / ↑a * w p))
  · specialize hδ ((Equiv.arrowProdEquivProdArrow ..).symm (ω, θ))
    --> hδ : ∀ (p : κ), |δ ((Equiv.arrowProdEquivProdArrow κ (fun a => Bin h) fun a => Fin 32768).symm (ω, θ)) p| ≤ 8e-5
    generalize δ _ = δ at hδ
    --> δ : κ → ℝ;  hδ : ∀ (p : κ), |δ p| ≤ 8e-5  ⊢ rexp (-ss (A *ᵥ fun p => nu a … (δ p) …)) ≤ …
    show exp (-ss (A *ᵥ (eta ∘ word H θ + fun p => (dither (y (word H θ) p) (word H θ p) + δ p) / a))) ≤ _
    --> ⊢ rexp (-ss (A *ᵥ (eta ∘ word H θ + fun p => (… + δ p) / ↑a))) ≤ rexp (∑ p, s * ((8e-5 / ↑a) ^ 2 / ε + (ε - 1) * w p ^ 2)) * rexp (∑ p, dither (y (word H θ) p) (word H θ p) * (-2 * s / ↑a * w p))
    grw [← c, show eta ∘ word H θ = bin ∘ ω by rw [eta_word]; ext; simp [H, h1, bin]; ring, g.add, ← ss_nonneg (G *ᵥ fun _ => _ / _),
      ← exp_add, exp_le_exp]
    --> ⊢ -(s * ((ss (G *ᵥ bin ∘ ω) + 2 * G *ᵥ bin ∘ ω ⬝ᵥ …) + 0)) ≤ ∑ p, … + ∑ p, …
    simp only [ss, dotProduct, mul_sum, add_zero, ← sum_add_distrib, ← sum_neg_distrib]
    --> ⊢ ∑ x, -(s * ((G *ᵥ bin ∘ ω) x * (G *ᵥ bin ∘ ω) x + 2 * ((G *ᵥ bin ∘ ω) x * ((dither (y (word H θ) x) (word H θ x) + δ x) / ↑a)))) ≤ ∑ x, (s * ((8e-5 / ↑a) ^ 2 / ε + (ε - 1) * w x ^ 2) + dither (y (word H θ) x) (word H θ x) * (-2 * s / ↑a * w x))
    gcongr 1 with p
    --> p : κ;  a✝ : p ∈ univ
    --> ⊢ -(s * ((G *ᵥ bin ∘ ω) p * (G *ᵥ bin ∘ ω) p + 2 * ((G *ᵥ bin ∘ ω) p * ((dither (y (word H θ) p) (word H θ p) + δ p) / ↑a)))) ≤ s * ((8e-5 / ↑a) ^ 2 / ε + (ε - 1) * w p ^ 2) + dither (y (word H θ) p) (word H θ p) * (-2 * s / ↑a * w p)
    have u := div_nonneg (sq_nonneg (ε * w p + δ p / a)) e0.le
    --> u : 0 ≤ (ε * w p + δ p / ↑a) ^ 2 / ε
    have v := sq_le_sq.2 ((hδ p).trans (le_abs_self _))
    --> v : δ p ^ 2 ≤ 8e-5 ^ 2
    linear_combination s * u + s / a ^ 2 / ε * v + s * (ε * w p ^ 2 + 2 * w p * δ p / a) * div_self e0.ne'
  --> ⊢ rexp (∑ p, s * ((8e-5 / ↑a) ^ 2 / ε + (ε - 1) * w p ^ 2)) * rexp (∑ p, (-2 * s / ↑a * w p) ^ 2 / 2) ≤ …
  · grw [← exp_add, ← exp_add, k]
    --> ⊢ rexp (∑ p, … + ∑ p, (-2 * s / ↑a * w p) ^ 2 / 2) ≤ rexp (… / ε + -(s * (1 - ε - 2 * s / ↑a ^ 2) * ss (G *ᵥ bin ∘ ω)))
    simp only [mul_pow _ (w _), ← sum_div, ← mul_sum, sum_add_distrib, ← dot_self_eq w, sum_const, card_univ, nsmul_eq_mul, ss, w]
    --> ⊢ rexp (s * (↑(Fintype.card κ) * (8e-5 / ↑a) ^ 2 / ε + (ε - 1) * G *ᵥ bin ∘ ω ⬝ᵥ G *ᵥ bin ∘ ω) + (-2 * s / ↑a) ^ 2 * G *ᵥ bin ∘ ω ⬝ᵥ G *ᵥ bin ∘ ω / 2) ≤ rexp (… + -(s * (1 - ε - 2 * s / ↑a ^ 2) * G *ᵥ bin ∘ ω ⬝ᵥ G *ᵥ bin ∘ ω))
    ring_nf; /-> ⊢ rexp (s * ↑(Fintype.card κ) * (↑a)⁻¹ ^ 2 * ε⁻¹ * (1 / 156250000) + s * ε * G *ᵥ bin ∘ ω ⬝ᵥ G *ᵥ bin ∘ ω - s * G *ᵥ bin ∘ ω ⬝ᵥ G *ᵥ bin ∘ ω + s ^ 2 * (↑a)⁻¹ ^ 2 * G *ᵥ bin ∘ ω ⬝ᵥ G *ᵥ bin ∘ ω * 2) ≤ rexp (s * ↑(Fintype.card κ) * (↑a)⁻¹ ^ 2 * ε⁻¹ * (1 / 156250000) + s * ε * G *ᵥ bin ∘ ω ⬝ᵥ G *ᵥ bin ∘ ω - s * G *ᵥ bin ∘ ω ⬝ᵥ G *ᵥ bin ∘ ω + s ^ 2 * (↑a)⁻¹ ^ 2 * G *ᵥ bin ∘ ω ⬝ᵥ G *ᵥ bin ∘ ω * 2) -/ rfl

end
end Prob.Sk
end

section -- Prob.Chain
/-! The invariant of a sketch. Given the past, a state is a linear function of the coins of its stage, plus later noise.
A label `z` stands for the coins `addr (z / 8)`, as octonions, times the unit `z % 8`. -/
namespace Prob.Sk
open Finset Real TN Matrix Function
open scoped BigOperators Kronecker
noncomputable section
variable {c ι κ σ τ : Type} [Fintype c] [Fintype ι] [Fintype κ] [Fintype σ] [Fintype τ]

/-- Partial trace. -/
def _root_.Prob.ptr (S : Matrix (σ × ι) (σ × ι) ℝ) : Matrix ι ι ℝ := of fun i j => ∑ s, S (s, i) (s, j)

open Aux
open Eng (len enc enc_lt idx_lt idx_eq)
variable [Eng.Env] [Aux] [Rules]

/-- The particles of the stage `g`. -/
abbrev Par (g : ℕ) := Fin (width (sw g) + 1) × Fin 8
abbrev Ω := Fin words → Word half
def Past {α} (n : ℕ) (F : Ω → α) : Prop := ∀ ⦃ω ω' : Ω⦄, (∀ p : Fin words, p < n → ω p = ω' p) → F ω = F ω'

/-- `ok n`: none of the first `n` words has failed. -/
structure Run where
  ok : ℕ → Ω → Prop
  y : (Fin words → ℕ) → Fin words → ℕ
  δ : Ω → Fin words → ℝ
  mono {m n ω} : ok n ω → m ≤ n → ok m ω
  past n : Past n (ok n)
  causal : Causal y
  small ω p : |δ ω p| ≤ 8e-5
  step {g} : sw g < nwidth → ∀ x, Step (Par g) (Fin words) half samp (unit (sw g) ^ 2 * x) (mixture (sw g) x)
  one (b a : Fin 8) : octo 0 b a = if b = a then 1 else 0
  clifford (b c : Fin 8) : ∀ s < 8, ∀ t < 8, ∑ a : Fin 8, (octo s b a * octo t c a + octo t b a * octo s c a) = if s = t ∧ b = c then 2 else 0

variable (R : Run) {g n n' q q' : ℕ} {L L' : Multiset ℕ} {T Y Z : Ω → ℝ}

open Classical in
def Run.ind (n : ℕ) (ω : Ω) : ℝ := if R.ok n ω then 1 else 0

def splice (q : ℕ) (u v : Ω) : Ω := fun p => if p < q then u p else v p
def act (u : ℕ) (φ : ℝ → ℝ) (x : ℝ) : ℝ := ∑ j ∈ range 25, |coef u j| * φ (grid (atom u j) * x)
instance : LeftCommutative act := ⟨fun _ _ _ => funext fun _ => by simp only [act, mul_sum]; rw [sum_comm]; /-> ⊢ ∑ y ∈ range 25, ∑ x ∈ range 25, |coef x✝³ x| * (|coef x✝² y| * x✝¹ (grid (atom x✝² y) * (grid (atom x✝³ x) * x✝))) = ∑ j ∈ range 25, ∑ i ∈ range 25, |coef x✝² j| * (|coef x✝³ i| * x✝¹ (grid (atom x✝³ i) * (grid (atom x✝² j) * x✝))) -/ simp only [mul_left_comm]⟩
/-- Bounds the Laplace transform of a product of factors with the widths `L`. -/
def transform (L : Multiset ℕ) : ℝ → ℝ := L.foldr act fun x => exp (-x)

theorem transform_cons (u) : transform (u ::ₘ L) = act u (transform L) := Multiset.foldr_cons ..
theorem grid_nonneg (i) : 0 ≤ grid i := by rw [Rules.grid_eq]; /-> ⊢ 0 ≤ if i = 0 then 0 else rexp ((↑i - 180) / 20 / fuzz) -/ positivity

/-- Given the first `q` words, `Y / T` is as large as such a product. -/
structure Weak (L : Multiset ℕ) (q n : ℕ) (Y T : Ω → ℝ) : Prop where
  T0 ω : 0 ≤ T ω
  Y0 ω : 0 ≤ Y ω
  le u : ∀ t ≥ 0, 𝔼 v, |R.ind n (splice q u v)| * exp (-(t * Y (splice q u v))) ≤ |R.ind q u| * transform L (t * T u)
  qn : q ≤ n

/-- The combinations of the noises from `q` on. -/
def Err (q n : ℕ) : Submodule ℝ (Ω → ℝ) where
  carrier := {x | ∃ G : Fin words → ℝ, (∀ p : Fin words, p < q → G p = 0) ∧ ∀ ω, R.ok n ω → x ω = G ⬝ᵥ fun p => nu samp (R.y (wd ∘ ω) p) (R.δ ω p) (wd (ω p))}
  zero_mem' := ⟨0, by simp⟩
  add_mem' | ⟨G, a⟩, ⟨H, b⟩ => ⟨G + H, by simp +contextual [a.1, a.2, b.1, b.2]⟩
  smul_mem' t _ | ⟨G, a⟩ => ⟨t • G, by simp +contextual [a.1, a.2]⟩

variable {R}

theorem Err.mono (h : n ≤ n') : Err R q n ≤ Err R q n' | _, ⟨G, a, b⟩ => ⟨G, a, fun _ k => b _ (R.mono k h)⟩

theorem ind_mono (h : n ≤ n') (ω) : |R.ind n' ω| ≤ |R.ind n ω| := by
  by_cases k : R.ok n' ω <;> simp [Run.ind, k, (R.mono · h)]

theorem ind_le (ω) : |R.ind n ω| ≤ 1 := by unfold Run.ind; /-> ⊢ |if R.ok n ω then 1 else 0| ≤ 1 -/ split <;> simp

theorem Weak.mono (w : Weak R L q n Y T) (b : n ≤ n') : Weak R L q n' Y T :=
  ⟨w.1, w.2, fun u t h => by grw [← w.3 u t h]; gcongr 2; exact ind_mono b _, w.4.trans b⟩

theorem Weak.congr {S : Ω → ℝ} (w : Weak R L q n Y T) (a : ∀ ω, Z ω = Y ω) (b : ∀ ω, S ω = T ω) : Weak R L q n Z S := by rwa [funext a, funext b]

theorem Weak.given {α} {Y T : α → Ω → ℝ} {y : Ω → α} (w : ∀ a, Weak R L q n (Y a) (T a)) (h : Past q y) :
    Weak R L q n (fun ω => Y (y ω) ω) fun ω => T (y ω) ω :=
  ⟨fun _ => (w _).1 _, fun _ => (w _).2 _, fun u => by simpa only [fun v => @h (splice q u v) u fun _ k => if_pos k] using (w _).3 u, (w (y default)).4⟩

theorem Weak.trans (v : Weak R L' q' n Y Z) (w : Weak R L q q' Z T) : Weak R (L' + L) q n Y T := by
  refine ⟨w.1, v.2, fun u t t0 => ?_, w.4.trans v.4⟩
  --> u : Ω;  t : ℝ;  t0 : t ≥ 0
  --> ⊢ 𝔼 v, |R.ind n (splice q u v)| * rexp (-(t * Y (splice q u v))) ≤ |R.ind q u| * transform (L' + L) (t * T u)
  trans 𝔼 v, |R.ind q' (splice q u v)| * transform L' (t * Z (splice q u v))
  --> ⊢ … ≤ 𝔼 v, |R.ind q' (splice q u v)| * transform L' (t * Z (splice q u v))
  · have e (a b : Ω) : splice q u (fun p => if p < q' then a p else b p) = splice q' (splice q u a) b :=
      funext fun p => by have := w.4; simp only [splice]; /-> a b : Ω;  p : Fin words;  this : q ≤ q'  ⊢ (if ↑p < q then u p else if ↑p < q' then a p else b p) = if ↑p < q' then if ↑p < q then u p else a p else b p -/ split_ifs <;> first | rfl | omega
    rw [expect_splice fun p : Fin words => p < q']
    --> ⊢ 𝔼 a, 𝔼 b, |R.ind n (splice q u fun i => if ↑i < q' then a i else b i)| * rexp (-(t * Y (splice q u fun i => if ↑i < q' then a i else b i))) ≤ …
    exact expect_le_expect fun _ _ => by simpa only [e] using v.3 _ t t0
  --> ⊢ 𝔼 v, |R.ind q' (splice q u v)| * transform L' (t * Z (splice q u v)) ≤ …
  clear v
  induction L' using Multiset.induction generalizing t with
  --> ⊢ 𝔼 v, |R.ind q' (splice q u v)| * transform 0 (t * Z (splice q u v)) ≤ |R.ind q u| * transform (0 + L) (t * T u)
  | empty => rw [zero_add]; /-> ⊢ 𝔼 v, |R.ind q' (splice q u v)| * transform 0 (t * Z (splice q u v)) ≤ |R.ind q u| * transform L (t * T u) -/ exact w.3 u t t0
  | cons a L' ih =>
    --> a : ℕ
    --> ih : ∀ t ≥ 0, 𝔼 v, |R.ind q' (splice q u v)| * transform L' (t * Z (splice q u v)) ≤ |R.ind q u| * transform (L' + L) (t * T u)
    --> ⊢ 𝔼 v, |R.ind q' (splice q u v)| * transform (a ::ₘ L') (t * Z (splice q u v)) ≤ |R.ind q u| * transform (a ::ₘ L' + L) (t * T u)
    simp only [Multiset.cons_add, transform_cons, act, mul_sum, expect_sum_comm, mul_left_comm |R.ind ..|, ← mul_expect, ← mul_assoc (grid _)]
    --> ⊢ ∑ x ∈ range 25, |coef a x| * 𝔼 i, |R.ind q' (splice q u i)| * transform L' (grid (atom a x) * t * Z (splice q u i)) ≤ ∑ x ∈ range 25, |coef a x| * (|R.ind q u| * transform (L' + L) (grid (atom a x) * t * T u))
    gcongr 2; /-> x : ℕ;  a✝ : x ∈ range 25  ⊢ … ≤ |R.ind q u| * … -/ exact ih _ (mul_nonneg (grid_nonneg _) t0)

theorem Weak.sum [e : Nonempty c] {Y x : c → Ω → ℝ} (w : ∀ i, Weak R L q n (Y i) (x i)) : Weak R L q n (∑ i, Y i ·) (∑ i, x i ·) := by
  have T0 (ω) := univ.sum_nonneg' fun i => (w i).1 ω
  --> T0 : ∀ (ω : Ω), 0 ≤ ∑ i, x i ω
  refine ⟨T0, fun ω => sum_nonneg' fun i => (w i).2 ω, fun u t t0 => ?_, (w e.some).4⟩
  --> u : Ω;  t : ℝ;  t0 : t ≥ 0
  --> ⊢ 𝔼 v, |R.ind n (splice q u v)| * rexp (-(t * ∑ i, Y i (splice q u v))) ≤ |R.ind q u| * transform L (t * ∑ i, x i u)
  obtain z | T0 := (T0 u).eq_or_lt'
  --> z : ∑ i, x i u = 0
  · grw [z, ← (sum_eq_zero_iff_of_nonneg fun i _ => (w i).1 u).1 z e.some (mem_univ _), ← (w _).3 u t t0]
    --> ⊢ … ≤ 𝔼 v, |R.ind n (splice q u v)| * rexp (-(t * Y e.some (splice q u v)))
    gcongr; /-> v : Ω;  a✝ : v ∈ univ  ⊢ Y e.some (splice q u v) ≤ ∑ i, Y i (splice q u v) -/ exact single_le_sum (fun i _ => (w i).2 _) (mem_univ _)
  --> T0 : 0 < ∑ i, x i u
  generalize e : ∑ i, x i u = T at T0
  --> T : ℝ;  e : ∑ i, x i u = T;  T0 : 0 < T
  --> ⊢ 𝔼 v, |R.ind n (splice q u v)| * rexp (-(t * ∑ i, Y i (splice q u v))) ≤ |R.ind q u| * transform L (t * T)
  have one : ∑ i, x i u / T = 1 := by rw [← sum_div, e, div_self T0.ne']
  calc _ ≤ 𝔼 v, |R.ind n (splice q u v)| * ∑ i, x i u / T * exp (-(t * T / x i u * Y i (splice q u v))) := by
        gcongr with v
        --> v : Ω;  a✝ : v ∈ univ
        --> ⊢ rexp (-(t * ∑ i, Y i (splice q u v))) ≤ ∑ i, x i u / T * rexp (-(t * T / x i u * Y i (splice q u v)))
        generalize splice q u v = ω
        --> ω : Ω  ⊢ rexp (-(t * ∑ i, Y i ω)) ≤ ∑ i, x i u / T * rexp (-(t * T / x i u * Y i ω))
        refine le_trans ?_ (convexOn_exp.map_sum_le (fun i _ => div_nonneg ((w i).1 u) T0.le) one (by simp))
        --> ⊢ rexp (-(t * ∑ i, Y i ω)) ≤ rexp (∑ i, (x i u / T) • -(t * T / x i u * Y i ω))
        rw [exp_le_exp, mul_sum, ← sum_neg_distrib]
        --> ⊢ ∑ x, -(t * Y x ω) ≤ ∑ i, (x i u / T) • -(t * T / x i u * Y i ω)
        gcongr 1 with i
        --> i : c;  a✝ : i ∈ univ  ⊢ -(t * Y i ω) ≤ (x i u / T) • -(t * T / x i u * Y i ω)
        have := (w i).2 ω
        --> this : 0 ≤ Y i ω
        linear_combination t * Y i ω * (T / T * div_self_le_one (x i u) + div_self_le_one T)
    _ ≤ _ := by
      simp only [mul_sum, expect_sum_comm, mul_left_comm |_|, ← mul_expect]
      --> ⊢ ∑ x_1, x x_1 u / T * 𝔼 i, |R.ind n (splice q u i)| * rexp (-(t * T / x x_1 u * Y x_1 (splice q u i))) ≤ |R.ind q u| * transform L (t * T)
      rw [← one_mul (_ * transform ..), ← one, sum_mul]
      --> ⊢ … ≤ ∑ i, x i u / T * (|R.ind q u| * transform L (t * T))
      gcongr 1 with i
      --> i : c;  a✝ : i ∈ univ
      --> ⊢ x i u / T * 𝔼 i_1, |R.ind n (splice q u i_1)| * rexp (-(t * T / x i u * Y i (splice q u i_1))) ≤ …
      obtain p | p := ((w i).1 u).eq_or_lt
      --> p : 0 = x i u
      · simp [← p]
      --> p : 0 < x i u
      grw [(w i).3 u _ (by positivity), div_mul_cancel₀ _ p.ne']

theorem enc_inj {α} [Eng.Idx α] : (enc : α → ℕ).Injective := LeftInverse.injective Eng.dec_enc
theorem parts_eq : Eng.Env.parts g = len (Par g) := Rules.parts_eq g

def addr (z : ℕ) (b : Par g) : ℕ := sc g + (enc b * sn g + z)
theorem addr_mem {z} (h : z < sn g) (b : Par g) : sc g ≤ addr z b ∧ addr z b < last g := by
  simpa [addr, Rules.last_eq, parts_eq] using idx_lt (enc_lt b) h

def coin (g : ℕ) (ω : Ω) (j : ℕ) : ℝ := ∑ p : Fin words, (if p = j then 1 else 0) * (Eng.eta (wd (ω p)) * unit (sw g))
def oct (z : ℕ) (b : Par g) (ω : Ω) : ℝ := ∑ a : Fin 8, octo (z % 8) b.2 a * coin g ω (addr (z / 8) (b.1, a))

theorem sum_at {j} (h : j < words) (f : Fin words → ℝ) : ∑ p : Fin words, (if p = j then 1 else 0) * f p = f ⟨j, h⟩ := by
  simp [← Fin.eq_mk_iff_val_eq (hk := h)]

theorem oct_eq (R : Run) (j) (b : Par g) (ω) : oct (8 * j) b ω = coin g ω (addr j b) := by simp [oct, R.one]

def orow (z : ℕ) (b : Par g) (p : Fin words) : ℝ := ∑ a : Fin 8, (if p = addr (z / 8) (b.1, a) then 1 else 0) * octo (z % 8) b.2 a

theorem orow_dot (R : Run) (l : last g ≤ words) {y z} (hy : y / 8 < sn g) (hz : z / 8 < sn g) (b c : Par g) :
    orow y b ⬝ᵥ orow z c + orow z b ⬝ᵥ orow y c = if y = z ∧ b = c then 2 else 0 := by
  have k {y z} (hy : y / 8 < sn g) (hz : z / 8 < sn g) :
      orow y b ⬝ᵥ orow z c = ∑ a : Fin 8, if y / 8 = z / 8 ∧ b.1 = c.1 then octo (y % 8) b.2 a * octo (z % 8) c.2 a else 0 := by
    simp only [dotProduct, orow.eq_1 y, sum_mul, sum_comm (γ := Fin words), mul_assoc]
    --> ⊢ ∑ y_1, ∑ x, (if ↑x = addr (y / 8) (b.1, y_1) then 1 else 0) * (octo (y % 8) ↑b.2 ↑y_1 * orow z c x) = …
    congr! 1 with a
    --> a : Fin 8;  a✝ : a ∈ univ
    --> ⊢ ∑ x, (if ↑x = addr (y / 8) (b.1, a) then 1 else 0) * (octo (y % 8) ↑b.2 ↑a * orow z c x) = …
    rw [sum_at ((addr_mem hy _).2.trans_le l)]
    --> ⊢ octo (y % 8) ↑b.2 ↑a * orow z c ⟨addr (y / 8) (b.1, a), ⋯⟩ = …
    have e (p q : Par g) : addr (y / 8) p = addr (z / 8) q ↔ y / 8 = z / 8 ∧ p = q := .trans (by
      --> p q : Par g  ⊢ addr (y / 8) p = addr (z / 8) q ↔ p = q ∧ y / 8 = z / 8
      simp only [addr, add_right_inj, Nat.ext_div_mod_iff (sn g) (_ * _ + _), idx_eq hy, idx_eq hz, enc_inj.eq_iff]) and_comm
    simp [orow, ite_and, e]
  rw [k hy hz, k hz hy, ← sum_add_distrib]
  --> ⊢ ∑ x, ((if y / 8 = z / 8 ∧ b.1 = c.1 then octo (y % 8) ↑b.2 ↑x * octo (z % 8) ↑c.2 ↑x else 0) + if z / 8 = y / 8 ∧ b.1 = c.1 then octo (z % 8) ↑b.2 ↑x * octo (y % 8) ↑c.2 ↑x else 0) = if y = z ∧ b = c then 2 else 0
  by_cases e : y / 8 = z / 8 <;> by_cases f : b.1 = c.1 <;> simp [e, f, Prod.ext_iff, @eq_comm _ (z / 8), Nat.ext_div_mod_iff 8 y z, R.clifford, Nat.mod_lt]

theorem orow_gram (R : Run) (w : last g ≤ words) {e : c → ℕ} (he : e.Injective) (l : ∀ k, e k / 8 < sn g) (P : c → ℝ) :
    letI A := of fun (b : Par g) p => ∑ k, P k * orow (e k) b p; A * Aᵀ = ss P • 1 := by
  ext b d
  --> b d : Par g
  --> ⊢ ((of fun b p => ∑ k, P k * orow (e k) b p) * (of fun b p => ∑ k, P k * orow (e k) b p)ᵀ) b d = (ss P • 1) b d
  trans (∑ i, ∑ j, P i * P j * (orow (e i) b ⬝ᵥ orow (e j) d + orow (e j) b ⬝ᵥ orow (e i) d)) / 2
  --> ⊢ … = (∑ i, ∑ j, P i * P j * (orow (e i) b ⬝ᵥ orow (e j) d + orow (e j) b ⬝ᵥ orow (e i) d)) / 2
  · simp only [eq_div_iff (two_ne_zero' ℝ), mul_two, mul_add, sum_add_distrib]; /-> ⊢ … + ((of fun b p => ∑ k, P k * orow (e k) b p) * (of fun b p => ∑ k, P k * orow (e k) b p)ᵀ) b d = ∑ x, ∑ x_1, P x * P x_1 * orow (e x) b ⬝ᵥ orow (e x_1) d + ∑ x, ∑ x_1, P x * P x_1 * orow (e x_1) b ⬝ᵥ orow (e x) d -/ congr 1 <;> einsum []
  --> ⊢ (∑ i, ∑ j, P i * P j * (orow (e i) b ⬝ᵥ orow (e j) d + orow (e j) b ⬝ᵥ orow (e i) d)) / 2 = (ss P • 1) b d
  · classical simp [orow_dot R w (l _) (l _), he.eq_iff, ite_and, ite_div, sum_div, Matrix.one_apply]; /-> ⊢ (if b = d then ∑ x, P x * P x else 0) = if b = d then ss P else 0 -/ rfl

def widths (l : ℕ) : Multiset ℕ := ∑ u ∈ range nwidth, mult l u • {u}

theorem widths_zero : widths 0 = 0 := by simp [widths, Rules.mult_eq]
theorem widths_add {a b c} (h : joins a b c = 1) : widths a + widths b = widths c :=
  sum_add_distrib.symm.trans (sum_congr rfl fun u l => by rw [← add_smul, Rules.joins_ok h u (mem_range.1 l)])
theorem widths_cons {u b c} (l : u < nwidth) (h : joins (u + 1) b c = 1) : {u} + widths b = widths c := by
  simp [← widths_add h, widths.eq_1 (u + 1), Rules.mult_eq, l]

/-- `X` sketches `S`. It uses the labels `U` of the stage `g`, and the noises up to `n`. -/
def State (R : Run) (g n : ℕ) (U : ℕ → Prop) (X : Par g → ι → Ω → ℝ) (S : Matrix ι ι ℝ) : Prop :=
  (sw g < nwidth ∧ last g ≤ n ∧ last g ≤ words) ∧ ∃ L, {sw g} + L = widths (sl g) ∧ ∃ (c : Type) (_ : Fintype c) (e : c → ℕ) (P : Ω → Matrix ι c ℝ), e.Injective ∧
    (∀ k, U (e k) ∧ e k / 8 < sn g) ∧ Past (sc g) P ∧
    (∀ b i, (fun ω => X b i ω - ∑ k, P ω i k * oct (e k) b ω) ∈ Err R (last g) n) ∧ ∀ y, Weak R L (sb g) (sc g) (fun ω => ss (y ᵥ* P ω)) fun _ => y ⬝ᵥ S *ᵥ y

theorem Step.offset {s b} (h : Step (Par g) (Fin words) half samp s b) {A G : Matrix (Par g) (Fin words) ℝ} (hA : A * Aᵀ = s • 1)
    (zA : ∀ b (p : Fin words), p < q ∨ ¬p < q' → A b p = 0) (zG : ∀ b (p : Fin words), p < q' → G b p = 0) (l : q ≤ q') (u : Ω) :
    𝔼 v : Ω, (letI ω : Ω := fun p => if p < q then u p else v p
      exp (-ss (A *ᵥ (fun p => Eng.eta (wd (ω p))) + G *ᵥ fun p => nu samp (R.y (wd ∘ ω) p) (R.δ ω p) (wd (ω p))))) ≤ b := by
  refine le_of_eq_of_le ?_ (h (A + G) (fun W p => if p < q' then 0 else R.y (fun p => if p < q then wd (u p) else W p) p)
    (fun v p => if p < q' then 0 else R.δ (fun p => if p < q then u p else v p) p)
    (fun _ _ _ k => congrArg _ (R.causal _ _ _ fun _ l => by rw [k _ l])) (fun _ _ => by split; norm_num; exact R.small ..) fun x => ?_)
  --> ⊢ … = 𝔼 ω, rexp (-ss ((A + G) *ᵥ fun p => nu samp (if ↑p < q' then 0 else R.y (fun p => if ↑p < q then wd (u p) else (wd ∘ ω) p) p) (if ↑p < q' then 0 else R.δ (fun p => if ↑p < q then u p else ω p) p) (wd (ω p))))
  · congr! 4; ext b
    --> h : Step (Par g) (Fin words) half samp s b✝;  a✝ : i✝ ∈ univ;  b : Par g  ⊢ (long)
    simp only [Pi.add_apply, mulVec, dotProduct, ← sum_add_distrib]; congr! 1 with p
    --> p : Fin words;  a✝ : p ∈ univ
    --> ⊢ A b p * Eng.eta (wd (if ↑p < q then u p else i✝ p)) + G b p * nu samp (R.y (wd ∘ fun p => if ↑p < q then u p else i✝ p) p) (R.δ (fun p => if ↑p < q then u p else i✝ p) p) (wd (if ↑p < q then u p else i✝ p)) = (A + G) b p * nu samp (if ↑p < q' then 0 else R.y (fun p => if ↑p < q then wd (u p) else (wd ∘ i✝) p) p) (if ↑p < q' then 0 else R.δ (fun p => if ↑p < q then u p else i✝ p) p) (wd (i✝ p))
    by_cases k : p < q'
    --> k : ↑p < q'
    · by_cases j : p < q <;> simp [zA, zG, j, k, nu, Eng.dither]
    --> k : ¬↑p < q'
    · simp [zA b p (.inr k), k, show ¬p < q by omega, comp_def, apply_ite wd]
  --> x : Par g → ℝ  ⊢ s * ss x ≤ x ⬝ᵥ ((A + G) * (A + G)ᵀ) *ᵥ x
  have z : A * Gᵀ = 0 := by ext a b; rw [Matrix.mul_apply]; /-> h : Step (Par g) (Fin words) half samp s b✝;  a b : Par g  ⊢ ∑ j, A a j * Gᵀ j b = 0 a b -/ exact sum_eq_zero fun p _ => mul_eq_zero.2 ((em' _).imp (zA a p <| .inr ·) (zG b p))
  have z' : G * Aᵀ = 0 := by simpa using congr($zᵀ)
  simpa [Matrix.add_mul, Matrix.mul_add, z, z', hA, add_mulVec, smul_mulVec, ss] using
    (ss_nonneg (x ᵥ* G)).trans_eq (by einsum [ss] : _ = x ⬝ᵥ (G * Gᵀ) *ᵥ x)

theorem mem_lin {E : Submodule ℝ (Ω → ℝ)} {x : c → Ω → ℝ} {y z} (w : c → ℝ) (a : ∀ i, x i ∈ E) (b : y ∈ E)
    (e : ∀ ω, z ω - y ω = ∑ i, w i * x i ω) : z ∈ E := by
  convert add_mem (sum_mem fun i (_ : i ∈ univ) => E.smul_mem (w i) (a i)) b; ext; /-> x✝ : Ω  ⊢ z x✝ = (∑ c, w c • x c + y) x✝ -/ simp [← e]

variable {U V U' : ℕ → Prop} {X X' X₂ : Par g → ι → Ω → ℝ} {S S₂ : Matrix ι ι ℝ}

theorem State.norm (h : State R g n U X S) (y) :
    Weak R (widths (sl g)) (sb g) n (fun ω => ss fun b => ∑ i, y i * X b i ω) fun _ => y ⬝ᵥ S *ᵥ y := by
  obtain ⟨qn, L, hL, c, _, e, P, he, hU, hP, hE, w⟩ := h
  --> qn : sw g < nwidth ∧ last g ≤ n ∧ last g ≤ words;  L : Multiset ℕ;  hL : {sw g} + L = widths (sl g)
  --> c : Type;  w✝ : Fintype c;  e : c → ℕ;  P : Ω → Matrix ι c ℝ;  he : Injective e
  --> hU : ∀ (k : c), U (e k) ∧ e k / 8 < sn g;  hP : Past (sc g) P
  --> hE : ∀ (b : Par g) (i : ι), (fun ω => X b i ω - ∑ k, P ω i k * oct (e k) b ω) ∈ Err R (last g) n
  --> w : ∀ (y : ι → ℝ), Weak R L (sb g) (sc g) (fun ω => ss (y ᵥ* P ω)) fun x => y ⬝ᵥ S *ᵥ y
  specialize w y
  --> w : Weak R L (sb g) (sc g) (fun ω => ss (y ᵥ* P ω)) fun x => y ⬝ᵥ S *ᵥ y
  have l : sc g ≤ last g := Rules.last_eq g ▸ le_self_add
  refine hL ▸ .trans ⟨w.2, fun _ => ss_nonneg _, fun u t t0 => ?_, l.trans qn.2.1⟩ w
  --> u : Ω;  t : ℝ;  t0 : t ≥ 0
  --> ⊢ 𝔼 v, |R.ind n (splice (sc g) u v)| * rexp (-(t * ss fun b => ∑ i, y i * X b i (splice (sc g) u v))) ≤ |R.ind (sc g) u| * transform {sw g} (t * ss (y ᵥ* P u))
  obtain ⟨t, rfl⟩ : ∃ s, s ^ 2 = t := ⟨_, sq_sqrt t0⟩
  --> ⊢ 𝔼 v, |R.ind n (splice (sc g) u v)| * rexp (-(t ^ 2 * …)) ≤ |R.ind (sc g) u| * transform {sw g} (t ^ 2 * ss (y ᵥ* P u))
  rw [show transform {sw g} _ = _ from (Rules.mixture_eq ..).symm]
  --> ⊢ … ≤ |R.ind (sc g) u| * mixture (sw g) (t ^ 2 * ss (y ᵥ* P u))
  choose G zG hG using fun b => sum_mem fun i (_ : i ∈ univ) => Submodule.smul_mem _ (t * y i) (hE b i)
  --> G : Par g → Fin words → ℝ;  zG : ∀ (b : Par g) (p : Fin words), ↑p < last g → G b p = 0
  --> hG : ∀ (b : Par g) (ω : Ω), R.ok n ω → (∑ c_1, (t * y c_1) • fun ω => X b c_1 ω - ∑ k, P ω c_1 k * oct (e k) b ω) ω = G b ⬝ᵥ fun p => nu samp (R.y (wd ∘ ω) p) (R.δ ω p) (wd (ω p))
  unfold splice
  --> ⊢ 𝔼 v, |R.ind n fun p => if ↑p < sc g then u p else v p| * rexp (-(t ^ 2 * ss fun b => ∑ i, y i * X b i fun p => if ↑p < sc g then u p else v p)) ≤ …
  grw [← (R.step qn.1 _).offset (R := R) (G := of G)
    ((orow_gram R qn.2.2 he (fun k => (hU k).2) ((unit (sw g) * t) • y ᵥ* P u)).trans (by congr 1; /-> ⊢ ss ((unit (sw g) * t) • y ᵥ* P u) = unit (sw g) ^ 2 * (t ^ 2 * ss (y ᵥ* P u)) -/ einsum [ss, sq]))
    (fun b p o => sum_eq_zero fun k _ => mul_eq_zero_of_right _ <| sum_eq_zero fun a _ =>
      mul_eq_zero_of_left (if_neg (by have := addr_mem (hU k).2 (b.1, a); omega)) _) zG l u, mul_expect]
  --> ⊢ … ≤ 𝔼 i, |R.ind (sc g) u| * rexp (-ss (((of fun b p => ∑ k, ((unit (sw g) * t) • y ᵥ* P u) k * orow (e k) b p) *ᵥ fun p => Eng.eta (wd ((fun p => if ↑p < sc g then u p else i p) p))) + of G *ᵥ fun p => nu samp (R.y (wd ∘ fun p => if ↑p < sc g then u p else i p) p) (R.δ (fun p => if ↑p < sc g then u p else i p) p) (wd ((fun p => if ↑p < sc g then u p else i p) p))))
  gcongr 1 with v
  --> v : Ω;  a✝ : v ∈ univ
  --> ⊢ … ≤ |R.ind (sc g) u| * rexp (-ss ((… *ᵥ fun p => Eng.eta (wd ((fun p => if ↑p < sc g then u p else v p) p))) + of G *ᵥ fun p => nu samp (R.y (wd ∘ fun p => if ↑p < sc g then u p else v p) p) (R.δ (fun p => if ↑p < sc g then u p else v p) p) (wd ((fun p => if ↑p < sc g then u p else v p) p))))
  have s (p : Fin words) (h : p < sc g) : (if p < sc g then u p else v p) = u p := if_pos h
  rw [← hP s, Run.ind.eq_1 R (sc g), ← R.past _ s]
  --> ⊢ … ≤ |if R.ok (sc g) … then 1 else 0| * rexp (-ss (((of fun b p => ∑ k, ((unit (sw g) * t) • y ᵥ* P fun p => if ↑p < sc g then u p else v p) k * orow (e k) b p) *ᵥ fun p => Eng.eta …) + of G *ᵥ fun p => nu samp (R.y (wd ∘ fun p => if ↑p < sc g then u p else v p) p) (R.δ (fun p => if ↑p < sc g then u p else v p) p) (wd ((fun p => if ↑p < sc g then u p else v p) p))))
  obtain ⟨ω, k⟩ : ∃ ω : Ω, ∀ p : Fin words, (if p < sc g then u p else v p) = ω p := ⟨_, fun _ => rfl⟩
  simp only [k]; rw [funext k, Run.ind]
  --> ⊢ |if R.ok n fun p => ω p then 1 else 0| * rexp (-(t ^ 2 * ss fun b => ∑ x, y x * X b x fun p => ω p)) ≤ |if R.ok (sc g) ω then 1 else 0| * rexp (-ss (((of fun b p => ∑ x, ((unit (sw g) * t) • y ᵥ* P fun p => ω p) x * orow (e x) b p) *ᵥ fun p => Eng.eta (wd (ω p))) + of G *ᵥ fun p => nu samp (R.y (wd ∘ fun p => ω p) p) (R.δ (fun p => ω p) p) (wd (ω p))))
  by_cases o : R.ok n ω; swap
  --> o : ¬R.ok n ω
  · rw [if_neg o, abs_zero, zero_mul]; /-> ⊢ 0 ≤ |if R.ok (sc g) ω then 1 else 0| * rexp (-ss (((of fun b p => ∑ x, ((unit (sw g) * t) • y ᵥ* P fun p => ω p) x * orow (e x) b p) *ᵥ fun p => Eng.eta (wd (ω p))) + of G *ᵥ fun p => nu samp (R.y (wd ∘ fun p => ω p) p) (R.δ (fun p => ω p) p) (wd (ω p)))) -/ positivity
  --> o : R.ok n ω
  rw [if_pos o, if_pos (R.mono o (l.trans qn.2.1)), show ∀ x : Par g → ℝ, t ^ 2 * ss x = ss (t • x) by intro; /-> x✝ : Par g → ℝ  ⊢ t ^ 2 * ss x✝ = ss (t • x✝) -/ einsum [ss, sq]]
  --> ⊢ |1| * rexp (-ss (t • …)) ≤ |1| * …
  refine le_of_eq ?_
  --> ⊢ |1| * rexp (-ss (t • fun b => ∑ x, y x * X b x fun p => ω p)) = |1| * rexp (-ss (((of fun b p => ∑ x, ((unit (sw g) * t) • y ᵥ* P fun p => ω p) x * orow (e x) b p) *ᵥ fun p => Eng.eta (wd (ω p))) + of G *ᵥ fun p => nu samp (R.y (wd ∘ fun p => ω p) p) (R.δ (fun p => ω p) p) (wd (ω p))))
  congr 4; ext b
  --> b : Par g
  --> ⊢ (t • fun b => ∑ x, y x * X b x fun p => ω p) b = (((of fun b p => ∑ x, ((unit (sw g) * t) • y ᵥ* P fun p => ω p) x * orow (e x) b p) *ᵥ fun p => Eng.eta (wd (ω p))) + of G *ᵥ fun p => nu samp (R.y (wd ∘ fun p => ω p) p) (R.δ (fun p => ω p) p) (wd (ω p))) b
  refine .trans ?_ (congrArg (_ + ·) (hG b ω o))
  --> ⊢ … = … b + (∑ c_1, (t * y c_1) • fun ω => X b c_1 ω - ∑ k, P ω c_1 k * oct (e k) b ω) ω
  simp only [Finset.sum_apply, Pi.smul_apply, smul_sub, sum_sub_distrib]
  --> ⊢ (t • ∑ x, y x * X b x fun p => ω p) = ((of fun b p => ∑ x, (unit (sw g) * t) • (y ᵥ* P fun p => ω p) x * orow (e x) b p) *ᵥ fun p => Eng.eta (wd (ω p))) b + (∑ x, (t * y x) • X b x ω - ∑ x, (t * y x) • ∑ k, P ω x k * oct (e k) b ω)
  refine eq_add_of_sub_eq' ?_
  --> ⊢ (t • ∑ x, y x * X b x fun p => ω p) - … = ∑ x, (t * y x) • X b x ω - …
  congr 1 <;> einsum [orow, oct, coin]

theorem State.trace [Nonempty ι] (h : State R g n U X S) (w : ι → ℝ) :
    Weak R (widths (sl g)) (sb g) n (∑ i, w i ^ 2 * ∑ b, X b i · ^ 2) fun _ => ∑ i, w i ^ 2 * S i i := by
  classical exact (Weak.sum fun j => h.norm fun i => (if i = j then 1 else 0) * w j).congr (fun _ => by einsum [ss, sq]) fun _ => by einsum [sq]

/-- A combination of the new coins `z..z + C`. -/
theorem State.fresh {z C} {e : c → ℕ} (P : Ω → Matrix ι c ℝ) (he : e.Injective) (lt : ∀ k, e k < C)
    (qn : sw g < nwidth ∧ last g ≤ n ∧ last g ≤ words) (l : z + C ≤ sn g) (hU : ∀ i < C, U (8 * (z + i))) (hL : {sw g} + L = widths (sl g)) (hP : Past (sc g) P)
    (hE : ∀ b i, (fun ω => X b i ω - ∑ k, P ω i k * coin g ω (addr (z + e k) b)) ∈ Err R (last g) n)
    (w : ∀ y, Weak R L (sb g) (sc g) (fun ω => ss (y ᵥ* P ω)) fun _ => y ⬝ᵥ S *ᵥ y) : State R g n U X S :=
  ⟨by omega, L, hL, c, ‹_›, fun k => 8 * (z + e k), P, fun _ _ => by simp [he.eq_iff], fun k => ⟨hU _ (lt k), by have := lt k; dsimp; omega⟩, hP,
    by simpa only [oct_eq R], w⟩

theorem State.mul (h : State R g n U X S) (l : n ≤ n') {W : Matrix κ ι ℝ} {X' : Par g → κ → Ω → ℝ}
    (k : ∀ b i, (fun ω => X' b i ω - ∑ j, W i j * X b j ω) ∈ Err R (last g) n') : State R g n' U X' (W * S * Wᵀ) := by
  obtain ⟨qn, L, hL, c, _, e, P, he, hU, hP, hE, w⟩ := h
  --> qn : sw g < nwidth ∧ last g ≤ n ∧ last g ≤ words;  L : Multiset ℕ;  hL : {sw g} + L = widths (sl g)
  --> c : Type;  w✝ : Fintype c;  e : c → ℕ;  P : Ω → Matrix ι c ℝ;  he : Injective e
  --> hU : ∀ (k : c), U (e k) ∧ e k / 8 < sn g;  hP : Past (sc g) P
  --> hE : ∀ (b : Par g) (i : ι), (fun ω => X b i ω - ∑ k, P ω i k * oct (e k) b ω) ∈ Err R (last g) n
  --> w : ∀ (y : ι → ℝ), Weak R L (sb g) (sc g) (fun ω => ss (y ᵥ* P ω)) fun x => y ⬝ᵥ S *ᵥ y
  refine ⟨by omega, L, hL, c, ‹_›, e, (W * P ·), he, hU, fun _ _ s => congrArg _ (hP s), fun b i =>
    mem_lin (W i) (fun j => Err.mono l (hE b j)) (k b i) fun ω => ?_, fun y => (w (y ᵥ* W)).congr (by simp) fun _ => by einsum []⟩
  --> b : Par g;  i : κ;  ω : Ω
  --> ⊢ X' b i ω - ∑ k, (fun x => W * P x) ω i k * oct (e k) b ω - (X' b i ω - ∑ j, W i j * X b j ω) = ∑ i_1, W i i_1 * (X b i_1 ω - ∑ k, P ω i_1 k * oct (e k) b ω)
  simp only [sub_sub_sub_cancel_left, mul_sub, sum_sub_distrib]; congr 1; /-> ⊢ ∑ x, (W * P ω) i x * oct (e x) b ω = ∑ x, W i x * ∑ k, P ω x k * oct (e k) b ω -/ einsum []

theorem State.fold [Nonempty σ] {X : _ → σ × ι → _} {S} (h : State R g n U X S) (l : n ≤ n') {o : σ → ℕ} (ho : o.Injective) (o8 : ∀ s, o s < 8)
    (hV : ∀ z < 8 * sn g, U z → z % 8 = 0 ∧ ∀ s, V (z + o s))
    (k : ∀ b i, (fun ω => X' b i ω - ∑ j : Fin 8 × σ, octo (o j.2) b.2 j.1 * X (b.1, j.1) (j.2, i) ω) ∈ Err R (last g) n') : State R g n' V X' (ptr S) := by
  classical
  obtain ⟨qn, L, hL, c, _, e, P, he, hU, hP, hE, w⟩ := h
  --> qn : sw g < nwidth ∧ last g ≤ n ∧ last g ≤ words;  L : Multiset ℕ;  hL : {sw g} + L = widths (sl g)
  --> c : Type;  w✝ : Fintype c;  e : c → ℕ;  P : Ω → Matrix (σ × ι) c ℝ;  he : Injective e
  --> hU : ∀ (k : c), U (e k) ∧ e k / 8 < sn g;  hP : Past (sc g) P
  --> hE : ∀ (b : Par g) (i : σ × ι), (fun ω => X b i ω - ∑ k, P ω i k * oct (e k) b ω) ∈ Err R (last g) n
  --> w : ∀ (y : σ × ι → ℝ), Weak R L (sb g) (sc g) (fun ω => ss (y ᵥ* P ω)) fun x => y ⬝ᵥ S *ᵥ y
  have a (s k) : V (e k + o s) ∧ (e k + o s) % 8 = o s ∧ (e k + o s) / 8 = e k / 8 ∧ e k % 8 = 0 := by
    obtain ⟨a, b⟩ := hV (e k) (by have := hU k; omega) (hU k).1
    --> a : e k % 8 = 0;  b : ∀ (s : σ), V (e k + o s)
    exact ⟨b s, by have := o8 s; /-> this : o s < 8  ⊢ (e k + o s) % 8 = o s ∧ (e k + o s) / 8 = e k / 8 ∧ e k % 8 = 0 -/ omega⟩
  refine ⟨by omega, L, hL, σ × c, inferInstance, fun k => e k.2 + o k.1, fun ω => of fun i k => P ω (k.1, i) k.2, fun i j k => ?_,
    fun k => by simp only [a, hU, and_self], fun _ _ s => by simp only [hP s], fun b i =>
    mem_lin (fun j : Fin 8 × σ => octo (o j.2) b.2 j.1) (fun j => Err.mono l (hE (b.1, j.1) (j.2, i))) (k b i) fun ω => ?_,
    fun y => (Weak.sum fun s => w fun j => (if j.1 = s then 1 else 0) * y j.2).congr (fun _ => by einsum [ss]) fun _ => by einsum [ptr]⟩
  --> i j : σ × c;  k : (fun k => e k.2 + o k.1) i = (fun k => e k.2 + o k.1) j  ⊢ i = j
  · have s : i.1 = j.1 := ho (by simpa only [a] using congr($k % 8))
    exact Prod.ext s (he (by simpa [s] using k))
  --> b : Par g;  i : ι;  ω : Ω
  --> ⊢ X' b i ω - ∑ k, (fun ω => of fun i k => P ω (k.1, i) k.2) ω i k * oct ((fun k => e k.2 + o k.1) k) b ω - (X' b i ω - ∑ j, octo (o j.2) ↑b.2 ↑j.1 * X (b.1, j.1) (j.2, i) ω) = ∑ i_1, octo (o i_1.2) ↑b.2 ↑i_1.1 * (X (b.1, i_1.1) (i_1.2, i) ω - ∑ k, P ω (i_1.2, i) k * oct (e k) (b.1, i_1.1) ω)
  · simp only [sub_sub_sub_cancel_left, mul_sub, sum_sub_distrib]; congr 1
    --> ⊢ ∑ x, of (fun i k => P ω (k.1, i) k.2) i x * oct (e x.2 + o x.1) b ω = ∑ x, octo (o x.2) ↑b.2 ↑x.1 * ∑ k, P ω (x.2, i) k * oct (e k) (b.1, x.1) ω
    ein_nf [oct, a]; rw [sum_comm (γ := Fin 8)]; congr! 1 with s; /-> s : σ;  a✝ : s ∈ univ  ⊢ ∑ y, ∑ i_1, P ω (s, i) y * (octo (o s) ↑b.2 ↑i_1 * coin g ω (addr (e y / 8) (b.1, i_1))) = ∑ x, ∑ i_1, ∑ i_2, octo (o s) ↑b.2 ↑x * (P ω (s, i) i_1 * (octo (e i_1 % 8) ↑x ↑i_2 * coin g ω (addr (e i_1 / 8) (b.1, i_2)))) -/ einsum [a s, R.one]

open MatrixOrder in
theorem State.meet [Nonempty ι] {g'} {X₂ : Par g' → ι → Ω → ℝ} (h : State R g n U X S) (h' : State R g' n' U' X₂ S₂) (l : n' ≤ sb g)
    (p : ∀ c, Past (sb g) fun ω i => X₂ c i ω) (s : S.PosSemidef) :
    Weak R (widths (sl g) + widths (sl g')) (sb g') n (fun ω => ∑ b, ∑ c, (∑ i, X b i ω * X₂ c i ω) ^ 2) fun _ => (S * S₂).trace := by
  classical
  obtain ⟨B, rfl : S = Bᵀ * B⟩ := CStarAlgebra.nonneg_iff_eq_star_mul_self.1 s.nonneg
  --> B : Matrix ι ι ℝ;  h : State R g n U X (Bᵀ * B);  s : (Bᵀ * B).PosSemidef
  --> ⊢ Weak R (widths (sl g) + widths (sl g')) (sb g') n … fun x => (Bᵀ * B * S₂).trace
  refine ((Weak.sum fun c => .given h.norm (p c)).trans (((Weak.sum fun j => h'.norm (B j)).mono l).congr ?_ fun _ => rfl)).congr ?_ ?_ <;>
    intro <;> einsum [ss, sq, Matrix.trace, Matrix.diag]

end
end Prob.Sk
end

section -- Prob.Tables
/-! What the tables of sketch.txt mean. -/
namespace Prob.Sk
open Finset Real Eng Env Aux Rules Chance
open scoped BigOperators
noncomputable section

def Dom {α β γ : Type} [Fintype α] [Fintype β] (f : α → γ) (g : β → γ) (C : ℝ) : Prop :=
  ∀ F : γ → ℝ, (∀ x, 0 ≤ F x) → 𝔼 x, F (f x) ≤ C * 𝔼 y, F (g y)

theorem Dom.pow {α β γ} [Fintype α] [Fintype β] {f : α → γ} {g : β → γ} {C} (h : Dom f g C) (C0 : 0 ≤ C) (n) :
    Dom (fun x : Fin n → α => f ∘ x) (g ∘ ·) (C ^ n) := by
  have k {α} [Fintype α] {n} (F : (Fin (n + 1) → α) → ℝ) : 𝔼 x, F x = 𝔼 a : α, 𝔼 x, F (Fin.cons a x) :=
    (Fintype.expect_equiv (Fin.consEquiv _) _ _ fun _ => rfl).symm.trans (expect_prod _)
  induction n <;> intro F F0
  --> F : (Fin 0 → γ) → ℝ;  F0 : ∀ (x : Fin 0 → γ), 0 ≤ F x
  --> ⊢ 𝔼 x, F ((fun x => f ∘ x) x) ≤ C ^ 0 * 𝔼 y, F ((fun x => g ∘ x) y)
  · simp [show ∀ x, F x = F ![] from fun _ => congrArg F (Subsingleton.elim ..)]
  --> a✝ : Dom (fun x => f ∘ x) (fun x => g ∘ x) (C ^ n✝);  F : (Fin (n✝ + 1) → γ) → ℝ
  --> F0 : ∀ (x : Fin (n✝ + 1) → γ), 0 ≤ F x
  --> ⊢ 𝔼 x, F ((fun x => f ∘ x) x) ≤ C ^ (n✝ + 1) * 𝔼 y, F ((fun x => g ∘ x) y)
  rename_i n ih
  --> ih : Dom (fun x => f ∘ x) (fun x => g ∘ x) (C ^ n);  F : (Fin (n + 1) → γ) → ℝ
  --> F0 : ∀ (x : Fin (n + 1) → γ), 0 ≤ F x
  --> ⊢ 𝔼 x, F ((fun x => f ∘ x) x) ≤ C ^ (n + 1) * 𝔼 y, F ((fun x => g ∘ x) y)
  simp only [k, Fin.comp_cons]
  --> ⊢ 𝔼 i, 𝔼 i_1, F (Fin.cons (f i) (f ∘ i_1)) ≤ C ^ (n + 1) * 𝔼 i, 𝔼 i_1, F (Fin.cons (g i) (g ∘ i_1))
  grw [h (fun a => 𝔼 x, F (Fin.cons a (f ∘ x))) fun _ => expect_nonneg fun _ _ => F0 _, pow_succ', mul_assoc, mul_expect _ _ (C ^ n)]
  --> ⊢ C * 𝔼 y, 𝔼 x, F (Fin.cons (g y) (f ∘ x)) ≤ C * 𝔼 i, C ^ n * 𝔼 i_1, F (Fin.cons (g i) (g ∘ i_1))
  gcongr 2
  --> y : β;  a✝ : y ∈ univ  ⊢ 𝔼 x, F (Fin.cons (g y) (f ∘ x)) ≤ C ^ n * 𝔼 i, F (Fin.cons (g y) (g ∘ i))
  exact ih (F <| Fin.cons _ ·) fun _ => F0 _

variable [Env] [Aux]

class Ready : Prop extends Laws, Rules where
  isPrepared : prepared = 1
  noise_eq (d j) : Env.noise d 8 j = if j % 2 = 0 then 0 else gauss (randint d j 9223372036854775808)

variable [Ready]

theorem ready : type_of% (prepared_ok Ready.isPrepared) := prepared_ok Ready.isPrepared

theorem descend_spec {x k} (h : x < cdf (k + 1)) : descend x k ≤ k ∧ (descend x k ≠ 0 → cdf (descend x k) ≤ x) ∧ x < cdf (descend x k + 1) := by
  induction k <;> rw [descend_eq] <;> grind

theorem gauss_dom : Dom (fun r : Fin 9223372036854775808 => gauss r) (wd (h := half)) 1.000000000003 := fun F F0 => by
  --> ⊢ 𝔼 x, F ((fun r => gauss ↑r) x) ≤ 1.000000000003 * 𝔼 y, F (wd y)
  obtain ⟨z, -, a, b⟩ := sampling_ok ready.1
  --> z : cdf 0 = 0;  a : ∀ j < 4096, (j + 1) * 68719476736 ≤ cdf (guide j + 1) ∧ guide j ≤ 2 * half
  --> b : ∀ k < 2 * half + 1, cdf (k + 1) - cdf k = 0 ∨ ↑(cdf (k + 1) - cdf k) / 281474976710656 ≤ 1.000000000003 * ↑((2 * half).choose k) / 2 ^ (2 * half)
  let G (k) := 𝔼 θ : Fin 32768, F (32768 * (k + (4096 - half)) + θ)
  obtain ⟨n, hn⟩ : ∃ n, n = 281474976710656 := exists_eq
  rw [show 9223372036854775808 = n * 32768 by omega]
  have s {x} (h : x ∈ range n) := @descend_spec _ _ _ x (guide (x / 68719476736)) ((a _ (by grind)).1.trans_lt' (by omega))
  --> s : ∀ {x : ℕ}, x ∈ range n → descend x (guide (x / 68719476736)) ≤ guide (x / 68719476736) ∧ (descend x (guide (x / 68719476736)) ≠ 0 → cdf (descend x (guide (x / 68719476736))) ≤ x) ∧ x < cdf (descend x (guide (x / 68719476736)) + 1)
  have e (H : ℕ → ℝ) : 𝔼 r : Fin (n * 32768), H r = (∑ x ∈ range n, 𝔼 θ : Fin 32768, H (θ + 32768 * x)) / n := by
    rw [← Fintype.expect_equiv finProdFinEquiv _ _ fun _ => rfl, expect_prod, Fintype.expect_eq_sum_div_card, sum_range, Fintype.card_fin]; /-> ⊢ (∑ i, 𝔼 b, H ↑(finProdFinEquiv (i, b))) / ↑n = (∑ i, 𝔼 θ, H (↑θ + 32768 * ↑i)) / ↑n -/ rfl
  refine (e (F <| gauss ·)).trans_le ?_
  --> ⊢ (∑ x ∈ range n, 𝔼 θ, F (gauss (↑θ + 32768 * x))) / ↑n ≤ 1.000000000003 * 𝔼 y, F (wd y)
  rw [show 𝔼 y, F (wd y) = _ from (expect_prod _).trans (expect_bin G), sum_congr rfl (g := fun x => G (descend x (guide (x / 68719476736))))
    fun x _ => by simp only [gauss_eq]; /-> x : ℕ;  x✝ : x ∈ range n  ⊢ 𝔼 i, F (32768 * (descend ((↑i + 32768 * x) / 32768) (guide ((↑i + 32768 * x) / 2251799813685248)) + (4096 - half)) + (↑i + 32768 * x) % 32768) = G (descend x (guide (x / 68719476736))) -/ congrm 𝔼 _, F (_ * (descend ?_ (guide ?_) + _) + ?_) <;> omega,
    ← sum_fiberwise_of_maps_to' fun x h => mem_range_succ_iff.2 ((s h).1.trans (a _ (by grind)).2), sum_div, sum_div, mul_sum]
  --> ⊢ ∑ i ∈ range (2 * half).succ, (∑ i_1 ∈ range n with descend i_1 (guide (i_1 / 68719476736)) = i, G i) / ↑n ≤ ∑ i ∈ range (2 * half + 1), 1.000000000003 * (↑((2 * half).choose i) * G i / 2 ^ (2 * half))
  refine sum_le_sum fun k h => ?_
  --> k : ℕ;  h : k ∈ range (2 * half).succ
  --> ⊢ (∑ i ∈ range n with descend i (guide (i / 68719476736)) = k, G k) / ↑n ≤ 1.000000000003 * (↑((2 * half).choose k) * G k / 2 ^ (2 * half))
  have G0 : 0 ≤ G k := expect_nonneg fun _ _ => F0 _
  grw [sum_const, nsmul_eq_mul, card_le_card (t := Ico (cdf k) (cdf (k + 1))) fun x h => ?_, Nat.card_Ico]
  --> ⊢ ↑(cdf (k + 1) - cdf k) * G k / ↑n ≤ 1.000000000003 * (↑((2 * half).choose k) * G k / 2 ^ (2 * half))
  · obtain b | b := b k (mem_range.1 h)
    --> b : cdf (k + 1) - cdf k = 0
    · rw [b, Nat.cast_zero, zero_mul, zero_div]; /-> ⊢ 0 ≤ 1.000000000003 * (↑((2 * half).choose k) * G k / 2 ^ (2 * half)) -/ positivity
    --> b : ↑(cdf (k + 1) - cdf k) / 281474976710656 ≤ 1.000000000003 * ↑((2 * half).choose k) / 2 ^ (2 * half)
    · push_cast [hn]; /-> ⊢ ↑(cdf (k + 1) - cdf k) * G k / 281474976710656 ≤ … -/ linear_combination G k * b
  --> x : ℕ;  h : x ∈ {i ∈ range n | descend i (guide (i / 68719476736)) = k}
  --> ⊢ x ∈ Ico (cdf k) (cdf (k + 1))
  · obtain ⟨l, rfl⟩ := mem_filter.1 h
    --> l : x ∈ range n;  h✝ : descend x (guide (x / 68719476736)) ∈ range (2 * half).succ
    --> G0 : 0 ≤ G (descend x (guide (x / 68719476736)))
    --> h : x ∈ {i ∈ range n | descend i (guide (i / 68719476736)) = descend x (guide (x / 68719476736))}
    --> ⊢ x ∈ Ico (cdf (descend x (guide (x / 68719476736)))) (cdf (descend x (guide (x / 68719476736)) + 1))
    exact mem_Ico.2 ⟨(em' _).elim (s l).2.1 fun e => by simp [e, z], (s l).2.2⟩

theorem step_ok {g} (hg : sw g < nwidth) (x) : Step (Par g) (Fin words) half samp (unit (sw g) ^ 2 * x) (mixture (sw g) x) := by
  obtain ⟨z, a, b, c, d⟩ := tails_ok (ready.2.1 _ hg)
  --> z : atom (sw g) 24 = 0;  a : 0 ≤ rate (sw g) 0;  b : 1 ≤ mixture (sw g) (knot (sw g) 0)
  --> c : ∀ i < ncell (sw g), rate (sw g) i ≤ rate (sw g) (i + 1) ∧ rate (sw g) (i + 1) < 1
  --> d : ∀ i < ncell (sw g) + 1, (if 0 < unit (sw g) ^ 2 * knot (sw g) i ∧ 0 < eps (sw g) i ∧ rate (sw g) i ≤ unit (sw g) ^ 2 * knot (sw g) i * (1 - eps (sw g) i - 2 * (unit (sw g) ^ 2 * knot (sw g) i) / ↑samp ^ 2) ∧ rexp (unit (sw g) ^ 2 * knot (sw g) i * ↑words * (8 / 100000 / ↑samp) ^ 2 / eps (sw g) i) * lap (sw g) i ≤ if i < ncell (sw g) then mixture (sw g) (knot (sw g) (i + 1)) else |coef (sw g) 24| then 1 else 0) = 1
  have l (i) (h : i ≤ ncell (sw g)) : Lap (Fin words) (Fintype.card (Par g)) half (rate (sw g) i) (lap (sw g) i) := by
    induction i with rw [lap_eq]
    --> h : 0 ≤ ncell (sw g)
    --> ⊢ Lap (Fin words) (Fintype.card (Par g)) half (rate (sw g) 0) (if 0 = 0 then 1 else lap (sw g) (0 - 1) / (1 + (rate (sw g) 0 - rate (sw g) (0 - 1)) * (↑((width (sw g) + 1) * 8) / 2 * ↑half * (1 - rate (sw g) 0) / (1 - rate (sw g) 0 + ↑half * rate (sw g) 0))))
    | zero => exact .one a
    --> ih : i ≤ ncell (sw g) → Lap (Fin words) (Fintype.card (Par g)) half (rate (sw g) i) (lap (sw g) i)
    --> h : i + 1 ≤ ncell (sw g)
    --> ⊢ Lap (Fin words) (Fintype.card (Par g)) half (rate (sw g) (i + 1)) (if i + 1 = 0 then 1 else lap (sw g) (i + 1 - 1) / (1 + (rate (sw g) (i + 1) - rate (sw g) (i + 1 - 1)) * (↑((width (sw g) + 1) * 8) / 2 * ↑half * (1 - rate (sw g) (i + 1)) / (1 - rate (sw g) (i + 1) + ↑half * rate (sw g) (i + 1)))))
    | succ i ih => simpa using (ih (by omega)).next (c i h)
  have m {y} (h : x ≤ y) : mixture (sw g) y ≤ mixture (sw g) x := by simp only [mixture_eq]; gcongr; /-> j : ℕ;  a✝ : j ∈ range 25  ⊢ 0 ≤ grid (atom (sw g) j) -/ exact grid_nonneg _
  obtain h | h := le_total x (knot (sw g) 0)
  --> h : x ≤ knot (sw g) 0
  · exact fun _ _ _ _ _ _ => expect_le univ_nonempty fun _ _ => by grw [← m h, ← b]; simp [ss_nonneg]
  --> h : knot (sw g) 0 ≤ x
  obtain ⟨i, u, v, w⟩ : ∃ i ≤ ncell (sw g), knot (sw g) i ≤ x ∧ (i < ncell (sw g) → x ≤ knot (sw g) (i + 1)) := ⟨_, Nat.findGreatest_le _,
    Nat.findGreatest_spec (P := (knot (sw g) · ≤ x)) zero_le h, fun l => le_of_not_ge (Nat.findGreatest_is_greatest (P := (knot (sw g) · ≤ x)) (lt_add_one _) l)⟩
  obtain ⟨s0, e0, r, k⟩ := flag (d i (by omega))
  --> s0 : 0 < unit (sw g) ^ 2 * knot (sw g) i;  e0 : 0 < eps (sw g) i
  --> r : rate (sw g) i ≤ unit (sw g) ^ 2 * knot (sw g) i * (1 - eps (sw g) i - 2 * (unit (sw g) ^ 2 * knot (sw g) i) / ↑samp ^ 2)
  --> k : rexp (unit (sw g) ^ 2 * knot (sw g) i * ↑words * (8 / 100000 / ↑samp) ^ 2 / eps (sw g) i) * lap (sw g) i ≤ if i < ncell (sw g) then mixture (sw g) (knot (sw g) (i + 1)) else |coef (sw g) 24|
  replace k := k.trans (c := mixture (sw g) x) <| by
    --> ⊢ (if i < ncell (sw g) then mixture (sw g) (knot (sw g) (i + 1)) else |coef (sw g) 24|) ≤ mixture (sw g) x
    split_ifs with h; /-> h : i < ncell (sw g)  ⊢ mixture (sw g) (knot (sw g) (i + 1)) ≤ mixture (sw g) x -/ exacts [m (w h), by rw [mixture_eq, sum_range_succ, z]; simp [grid_eq 0]; /-> h : ¬i < ncell (sw g)  ⊢ 0 ≤ ∑ x_1 ∈ range 24, |coef (sw g) x_1| * rexp (-(grid (atom (sw g) x_1) * x)) -/ positivity]
  --> k : … ≤ mixture (sw g) x
  refine fun A y δ p q s => ((l i u).step (sampling_ok ready.1).2.1 s0 e0 r A y δ p q fun y => ?_).trans (k.trans_eq' (by norm_num))
  --> A : Matrix (Par g) (Fin words) ℝ;  y✝ : (Fin words → ℕ) → Fin words → ℕ
  --> δ : (Fin words → Word half) → Fin words → ℝ;  p : Causal y✝
  --> q : ∀ (ω : Fin words → Word half) (p : Fin words), |δ ω p| ≤ 8e-5
  --> s : ∀ (x_1 : Par g → ℝ), unit (sw g) ^ 2 * x * ss x_1 ≤ x_1 ⬝ᵥ (A * A.transpose).mulVec x_1
  --> y : Par g → ℝ  ⊢ unit (sw g) ^ 2 * knot (sw g) i * ss y ≤ y ⬝ᵥ (A * A.transpose).mulVec y
  grw [← s, v]; /-> ⊢ 0 ≤ ss y -/ exact ss_nonneg _

theorem radix_eq (j) : radix j = (1 / 2) ^ 16777216 ^ j := by
  induction j with rw [Rules.radix_eq]
  --> ⊢ (if 0 = 0 then 1 / 2 else radix (0 - 1) ^ 16777216) = (1 / 2) ^ 16777216 ^ 0
  | zero => simp
  --> ih : radix j = (1 / 2) ^ 16777216 ^ j
  --> ⊢ (if j + 1 = 0 then 1 / 2 else radix (j + 1 - 1) ^ 16777216) = (1 / 2) ^ 16777216 ^ (j + 1)
  | succ j ih => rw [if_neg j.add_one_ne_zero, Nat.add_sub_cancel, ih, pow_succ _ j, pow_mul]

theorem radix_pos (j) : 0 < radix j := by rw [radix_eq]; /-> ⊢ 0 < (1 / 2) ^ 16777216 ^ j -/ positivity

theorem strip_spec {K} {s : ℕ → ℕ} (l : ∀ j, s j < 16777216) (h : strip (∏ j ∈ range K, radix j ^ s j) K = 1) {j} (hj : j < K) : s j < 65536 := by
  have a (K x) (h : strip x K = 1) : ∃ q : Fin K → Fin 65536, x = ∏ j : Fin K, radix j ^ (q j).1 := by
    induction K generalizing x with rw [strip_eq] at h
    --> hj : j < K
    --> h : (if 0 = 0 then x else strip (x / radix (0 - 1) ^ (lead x (0 - 1) % 65536)) (0 - 1)) = 1
    | zero => exact ⟨0, h⟩
    | succ K ih =>
      --> ih : ∀ (x : ℝ), strip x K = 1 → ∃ q, x = ∏ j, radix ↑j ^ ↑(q j)
      --> h : (if K + 1 = 0 then x else strip (x / radix (K + 1 - 1) ^ (lead x (K + 1 - 1) % 65536)) (K + 1 - 1)) = 1
      obtain ⟨q, e⟩ := ih _ h
      --> q : Fin K → Fin 65536
      --> e : x / radix (K + 1 - 1) ^ (lead x (K + 1 - 1) % 65536) = ∏ j, radix ↑j ^ ↑(q j)
      exact ⟨Fin.snoc q (.ofNat _ (lead x K)), by simp [Fin.prod_univ_castSucc, ← e, (radix_pos _).ne']⟩
  obtain ⟨q, e⟩ := a _ _ h
  --> q : Fin K → Fin 65536;  e : ∏ j ∈ range K, radix j ^ s j = ∏ j, radix ↑j ^ ↑(q j)
  simp only [sum_range, radix_eq, ← pow_mul', prod_pow_eq_pow_sum] at e
  --> e : (1 / 2) ^ ∑ i, s ↑i * 16777216 ^ ↑i = (1 / 2) ^ ∑ i, ↑(q i) * 16777216 ^ ↑i
  have := finFunctionFinEquiv.injective (a₁ := fun j : Fin K => ⟨_, l j⟩) (a₂ := fun j => (q j).castLE (by omega))
    (Fin.ext (pow_right_injective₀ (a := (1 / 2 : ℝ)) (by norm_num) (by norm_num) e))
  --> this : (fun j => ⟨s ↑j, ⋯⟩) = fun j_1 => Fin.castLE ⋯ (q j_1)
  exact (q ⟨j, hj⟩).2.trans_eq' congr(($this ⟨j, hj⟩).1).symm

theorem fuzz_one : fuzz = 1 := by rw [fuzz_eq]; /-> ⊢ huge + 1 / 3 - huge + 2 / 3 = 1 -/ ring

theorem quant_spec (x) : quant x ≤ 65536 ∧ (quant x < 65536 → exp ((65536 / runs - quant x) / 512) ≤ x) := by
  rw [quant_eq, fuzz_one, div_one]; split_ifs with h; /-> h : rexp ((65536 / ↑runs - ↑(min (guess x) 65536)) / 512) ≤ x  ⊢ min (guess x) 65536 ≤ 65536 ∧ (min (guess x) 65536 < 65536 → rexp ((65536 / ↑runs - ↑(min (guess x) 65536)) / 512) ≤ x) -/ exacts [⟨by omega, fun _ => h⟩, by simp]

theorem grid_plus (i j) : grid (plus i j) ≤ grid i * grid j := by
  rw [grid_eq]; split_ifs with h
  --> h : plus i j = 0  ⊢ 0 ≤ grid i * grid j
  · exact mul_nonneg (grid_nonneg _) (grid_nonneg _)
  --> h : ¬plus i j = 0  ⊢ rexp ((↑(plus i j) - 180) / 20 / fuzz) ≤ grid i * grid j
  obtain ⟨a, b, c⟩ : i ≠ 0 ∧ j ≠ 0 ∧ plus i j + 180 ≤ i + j := by rw [plus_eq] at *; /-> h : ¬(if i = 0 ∨ j = 0 then 0 else min (i + j - 180) 719) = 0  ⊢ i ≠ 0 ∧ j ≠ 0 ∧ (if i = 0 ∨ j = 0 then 0 else min (i + j - 180) 719) + 180 ≤ i + j -/ grind
  simp [grid_eq, fuzz_one, a, b, ← exp_add]; rify at c; /-> c : ↑(plus i j) + 180 ≤ ↑i + ↑j  ⊢ (↑(plus i j) - 180) / 20 ≤ (↑i - 180) / 20 + (↑j - 180) / 20 -/ linarith

theorem transform_le {l i x} (h : l < nlaw) (k : grid i ≤ x) : transform (widths l) x ≤ after l i := by
  have five (f : ℕ → ℝ) : ∑ j ∈ range 5, ∑ k ∈ range 5, f (5 * j + k) = ∑ j ∈ range 25, f j := by simp [sum_range_succ, add_assoc]
  rw [after_eq, five fun j => |coef (lw l) j| * after (Aux.lp l) (plus (atom (lw l) j) i)]; clear five
  --> ⊢ transform (widths l) x ≤ if Aux.lp l < l then (∑ j ∈ range 25, |coef (lw l) j| * after (Aux.lp l) (plus (atom (lw l) j) i)) / fuzz else rexp (-grid i)
  obtain rfl | ⟨a, b, c⟩ := ready.2.2.1 l h
  --> h : 0 < nlaw
  --> ⊢ transform (widths 0) x ≤ if Aux.lp 0 < 0 then (∑ j ∈ range 25, |coef (lw 0) j| * after (Aux.lp 0) (plus (atom (lw 0) j) i)) / fuzz else rexp (-grid i)
  · simpa [widths_zero, transform]
  --> a : Aux.lp l < l;  b : lw l < nwidth;  c : joins (lw l + 1) (Aux.lp l) l = 1
  rw [if_pos a, fuzz_one, div_one, ← widths_cons b c, Multiset.singleton_add, transform_cons, act]
  --> ⊢ ∑ j ∈ range 25, |coef (lw l) j| * transform (widths (Aux.lp l)) (grid (atom (lw l) j) * x) ≤ ∑ j ∈ range 25, …
  gcongr; /-> j : ℕ;  a✝ : j ∈ range 25  ⊢ transform (widths (Aux.lp l)) (grid (atom (lw l) j) * x) ≤ after (Aux.lp l) (plus (atom (lw l) j) i) -/ exact transform_le (a.trans h) ((grid_plus ..).trans (mul_le_mul_of_nonneg_left k (grid_nonneg _)))

end
end Prob.Sk
end

section -- Prob.Machine
/-! `Gram k S`: the node `k` of numerics.py sketches `S`. -/
namespace Prob.Sk
open Finset Eng Env Eqs Aux Rules VM
open scoped Kronecker Matrix
noncomputable section
variable [Env] [Aux] [Ready] {f g k a b q : ℕ} {m n p σ τ : Type} [Idx p] [Idx m] [Idx n] [Idx σ] [Idx τ]

scoped instance (priority := 10) : Nonempty n := ⟨dec 0⟩

def mode (W : Fin words → ℕ) : Mode := ⟨0, fun _ => 4611686018427383808, fun p => if h : p < words then W ⟨p, h⟩ else 0⟩
def M (f) (ω : Ω) := mem f (mode (wd ∘ ω))

theorem mode_causal {V W} (h : ∀ p : Fin words, p < q → V p = W p) : rd (mem f (mode V)) q = rd (mem f (mode W)) q :=
  causal fun _ l => dite_congr rfl (fun _ => h _ l) fun _ => rfl

theorem of_rd {x y p} (h : rd x q = rd y q) (l : p < q) : x p = y p := by simpa [rd, l] using congrFun h p

theorem M_past : Past q fun ω => rd (M f ω) q := fun _ _ h => mode_causal fun p l => congrArg wd (h p l)

theorem below_eq {x y t N i q'} (c : below t N q = 1) (e : q ≤ q') (h : rd x q' = rd y q') (l : i < N) : X x (loc t i) = X y (loc t i) :=
  sum_congr rfl fun j k => by rw [of_rd h (e.trans' (flag (below_ok c i l) j (mem_range.1 k)))]

def run (f : ℕ) : Run where
  ok n ω := ∀ p < n, M f ω p ≠ 0
  y W p := frac f (mode W) p
  δ ω p := delta f (mode (wd ∘ ω)) p
  mono h l p k := h p (k.trans_le l)
  past _ _ _ h := propext (forall₂_congr fun _ l => by rw [of_rd (M_past h) l])
  causal V W p h := by simp only [frac, mode_causal h]; rfl
  small _ _ := abs_le.2 ⟨le_min (by norm_num) (le_max_left ..), min_le_left ..⟩
  step := step_ok
  one b a := by simp only [ready.2.2.2.2.2.2.1 b b.2 a a.2, Fin.val_inj]
  clifford b c := by simpa only [sum_range, Fin.val_inj] using ready.2.2.2.2.2.2.2.1 b b.2 c c.2

theorem within_eq (h : within g f = 1) : mem g = mem f ∧ run g = run f := by
  obtain ⟨a, -, -, b, c⟩ := within_ok h
  --> a : g / 1099511627776 = f / 1099511627776;  b : amp g = samp;  c : amp f = samp
  replace a : ins g = ins f := funext fun _ => by rw [ins_eq, ins_eq, a]
  have e : mem g = mem f := by unfold mem next; /-> ⊢ (fun c t => Nat.strongRec (fun p m => step c.md c.inp (fun k => if h : k < p then m k h else 0) p (ins g p) (c.nz p) (amp g)) t) = fun c t => Nat.strongRec (fun p m => step c.md c.inp (fun k => if h : k < p then m k h else 0) p (ins f p) (c.nz p) (amp f)) t -/ rw [a, b, c]
  exact ⟨e, by simp only [run, M, delta, frac, a, b, c, e]⟩

def back (s : stage a k = 1) : Backend (sf k) {ω // (run (sf k)).ok (size (sf k)) ω} :=
  have h := within_ok (stage_ok s).1
  VM.rounding (mode <| wd ∘ ·.1) (·.2) (fun _ => rfl) (h.2.2.2.2 ▸ ready.2.2.2.1) ((Err (run (sf k)) (last (sg k)) (size (sf k))).map (.funLeft ℝ ℝ (·.1))) fun p l =>
    let q := p.castLE h.2.2.1
    ⟨_, ⟨Pi.single q 1, fun _ k => Pi.single_eq_of_ne (Fin.ne_of_lt (k.trans_le ((stage_ok s).2.2.trans l))) _, fun _ _ => rfl⟩,
      funext fun ω => by
        --> ⊢ (LinearMap.funLeft ℝ ℝ fun x => ↑x) (fun x => Pi.single q 1 ⬝ᵥ fun p => nu samp ((run (sf k)).y (wd ∘ x) p) ((run (sf k)).δ x p) (wd (x p))) ω = VM.nu (sf k) (mode (wd ∘ ↑ω)) ↑p
        rw [LinearMap.funLeft_apply, single_one_dotProduct, VM.nu, h.2.2.2.2, show (mode (wd ∘ ω.1)).nz p = wd (ω.1 q) from dif_pos q.2]; /-> ⊢ nu samp ((run (sf k)).y (wd ∘ ↑ω) q) ((run (sf k)).δ (↑ω) q) (wd (↑ω q)) = eta (wd (↑ω q)) + (dither (frac (sf k) (mode (wd ∘ ↑ω)) ↑p) (wd (↑ω q)) + delta (sf k) (mode (wd ∘ ↑ω)) ↑p) / ↑samp -/ rfl⟩

theorem of_val {h : stage a k = 1} {x} (w : Ω → ℝ) : (back h).Val x (w ·.1) → (fun ω => X (M (sf k) ω) x - w ω) ∈ Err (run (sf k)) (last (sg k)) (size (sf k))
  | ⟨_, ⟨G, a, b⟩, e⟩ => ⟨G, a, fun ω k => (congrFun e ⟨ω, k⟩).symm.trans (b ω k)⟩

theorem val_self (h : stage a k = 1) (x) : (back h).Val x fun ω => X (M (sf k) ω) x := by
  unfold Backend.Val; convert (back h).N.zero_mem; /-> x✝ : { ω // (run (sf k)).ok (size (sf k)) ω }  ⊢ X (mem (sf k) ((back h).c x✝)) x - (fun ω => X (M (sf k) ↑ω) x) x✝ = 0 x✝ -/ exact sub_self _

def tensor (f t : ℕ) (b : p) (i : n) (ω : Ω) : ℝ := X (M f ω) (loc t (enc (b, i)))

/-- The state `a`, seen from the stage of `k`. -/
def Seen (a k : ℕ) (S : Matrix n n ℝ) (g := sg k) : Prop :=
  State (run (sf k)) g (size (sf a)) (uses (su a) · = 1) (tensor (sf k) (st a)) S

structure Gram (k : ℕ) (S : Matrix n n ℝ) : Prop where out : Seen k k S

variable {S T : Matrix n n ℝ}

theorem Gram.inside (h : Gram a S) (s : within (sf a) f = 1) : State (run f) (sg a) (size (sf a)) (uses (su a) · = 1) (tensor f (st a)) S := by
  unfold tensor M
  --> ⊢ State (run f) (sg a) (size (sf a)) (fun x => uses (su a) x = 1) (fun b i ω => X (mem f (mode (wd ∘ ω))) (loc (st a) (enc (b, i)))) S
  rw [← (within_eq s).1, ← (within_eq s).2]; /-> ⊢ State (run (sf a)) (sg a) (size (sf a)) (fun x => uses (su a) x = 1) (fun b i ω => X (mem (sf a) (mode (wd ∘ ω))) (loc (st a) (enc (b, i)))) S -/ exact h.out

theorem Gram.seen (h : Gram a S) (s : stage a k = 1) : Seen a k S := (stage_ok s).2.1 ▸ h.inside (stage_ok s).1

theorem stage_le (s : stage a k = 1) : size (sf a) ≤ size (sf k) := (within_ok (stage_ok s).1).2.1

def node? (k o v a b m n : ℕ) : Bool := k.blt ndag && nd o v m n a.beq b.beq k

theorem of_node {o v m n} (h : node? k o v a b m n) (l : 12 ≤ o := by decide) :
    state k = 1 ∧ op k = o ∧ nv k = v ∧ na k = a ∧ nb k = b ∧ nm k = m ∧ nn k = n := by
  simp only [node?, nd, fields, Bool.and_eq_true, Nat.beq_eq, Nat.blt_eq] at h
  --> h : k < ndag ∧ ((op k = o ∧ nm k = m) ∧ nn k = n) ∧ nv k = v ∧ a = na k ∧ b = nb k
  exact ⟨(ready.2.2.2.2.2.1 k h.1).resolve_left (by omega), by omega⟩

local macro "checks" c:ident H:ident : tactic => `(tactic| (have $H := state_ok (of_node $c).1; simp only [(of_node $c).2, Sk.parts_eq, Nat.reduceEqDiff, ↓reduceIte] at $H:ident))

theorem M_coin {N i L} (h : fresh k N L q = 1) (l : i < N) (b : Par (sg k)) (ω) :
    sv (M (sf k) ω (addr (sj k + i) b)) * two cex = coin (sg k) ω (addr (sj k + i) b) := by
  obtain ⟨-, a, n, -, c, -⟩ := fresh_ok h
  --> a : sw (sg k) < nwidth ∧ last (sg k) ≤ size (sf k) ∧ last (sg k) ≤ words;  n : sj k + N ≤ sn (sg k)
  --> c : ∀ i < N, ∀ b < parts (sg k), (if kind (ins (sf k) (sc (sg k) + (b * sn (sg k) + (sj k + i)))) = 0 ∧ gain (ins (sf k) (sc (sg k) + (b * sn (sg k) + (sj k + i)))) = kappa (sw (sg k)) ∧ kappa (sw (sg k)) ≤ 4096 then 1 else 0) = 1
  have p := (addr_mem (z := sj k + i) (by omega) b).2.trans_le a.2.2
  --> p : addr (sj k + i) b < words
  replace c := flag (c i l _ (parts_eq ▸ enc_lt b))
  --> c : kind (ins (sf k) (sc (sg k) + (enc b * sn (sg k) + (sj k + i)))) = 0 ∧ gain (ins (sf k) (sc (sg k) + (enc b * sn (sg k) + (sj k + i)))) = kappa (sw (sg k)) ∧ kappa (sw (sg k)) ≤ 4096
  rw [← addr] at c
  --> c : kind (ins (sf k) (addr (sj k + i) b)) = 0 ∧ gain (ins (sf k) (addr (sj k + i) b)) = kappa (sw (sg k)) ∧ kappa (sw (sg k)) ≤ 4096
  rw [coin, sum_at p, M, mem_eq, next, step, rest]
  simp only [c, Nat.reduceLT, Nat.reduceEqDiff, ↓reduceIte, mode, dif_pos p, sv, eta, Function.comp, unit_eq]
  --> ⊢ (↑(wd (ω ⟨addr (sj k + i) b, ⋯⟩) / 32768 * kappa (sw (sg k)) + (4611686018427387904 - 4096 * kappa (sw (sg k)))) - 4611686018427387904) * two cex = (↑(wd (ω ⟨addr (sj k + i) b, p⟩) / 32768) - 4096) * (↑(kappa (sw (sg k))) * two cex)
  rw [Nat.cast_add, Nat.cast_sub (by omega)]; push_cast; /-> ⊢ (↑(wd (ω ⟨addr (sj k + i) b, ⋯⟩) / 32768) * ↑(kappa (sw (sg k))) + (4611686018427387904 - 4096 * ↑(kappa (sw (sg k)))) - 4611686018427387904) * two cex = … -/ ring

namespace Gram

theorem one (k n) [Idx n] [DecidableEq n] (c : node? k 12 0 65535 65535 (len n) 1 := by decide +kernel) : Gram k (1 : Matrix n n ℝ) := by
  checks c H
  --> H : fresh k (len n) 0 (sc (sg k)) = 1 ∧ ∀ i < len n, ∀ c < len (Par (sg k)), source (loc (st k) (c * len n + i)) (sc (sg k) + (c * sn (sg k) + (sj k + i))) = 1
  have F := fresh_ok H.1
  refine ⟨.fresh (fun _ => 1) enc_inj enc_lt F.2.1 F.2.2.1 F.2.2.2.1 (widths_cons F.2.1.1 F.2.2.2.2.2.1) (fun _ _ _ => rfl) (fun b i => ?_)
    fun y => ?_⟩; swap
  --> y : n → ℝ
  --> ⊢ Weak (run (sf k)) (widths 0) (sb (sg k)) (sc (sg k)) (fun ω => ss (y ᵥ* 1)) fun x => y ⬝ᵥ 1 *ᵥ y
  · rw [F.2.2.2.2.2.2, widths_zero, Matrix.vecMul_one, Matrix.one_mulVec]
    --> ⊢ Weak (run (sf k)) 0 (sc (sg k)) (sc (sg k)) (fun ω => ss y) fun x => y ⬝ᵥ y
    refine ⟨fun _ => ss_nonneg y, fun _ => ss_nonneg y, fun u _ _ => expect_le univ_nonempty fun v _ => ?_, le_rfl⟩
    --> u : Ω;  x✝² : ℝ;  x✝¹ : x✝² ≥ 0;  v : Ω;  x✝ : v ∈ univ
    --> ⊢ |(run (sf k)).ind (sc (sg k)) (splice (sc (sg k)) u v)| * Real.exp (-(x✝² * ss y)) ≤ |(run (sf k)).ind (sc (sg k)) u| * transform 0 (x✝² * y ⬝ᵥ y)
    rw [Run.ind, Run.past _ _ (ω := splice _ u v) (ω' := u) fun _ k => if_pos k]; /-> ⊢ |if (run (sf k)).ok (sc (sg k)) u then 1 else 0| * Real.exp (-(x✝² * ss y)) ≤ … -/ rfl
  --> b : Par (sg k);  i : n
  --> ⊢ (fun ω => tensor (sf k) (st k) b i ω - ∑ k_1, 1 i k_1 * coin (sg k) ω (addr (sj k + enc k_1) b)) ∈ Err (run (sf k)) (last (sg k)) (size (sf k))
  convert (Err _ _ _).zero_mem
  --> x✝ : Ω
  --> ⊢ tensor (sf k) (st k) b i x✝ - ∑ k_1, 1 i k_1 * coin (sg k) x✝ (addr (sj k + enc k_1) b) = 0 x✝
  simp [tensor, X, enc_prod (b, i), source_ok (H.2 _ (enc_lt i) _ (enc_lt b)), ← addr.eq_1, M_coin H.1 (enc_lt i), Matrix.one_apply]

theorem mul (k) {W : Matrix m n ℝ} (h : Gram a S) (w : Is b.beq W) (c : node? k 12 1 a b (len m) 1 := by decide +kernel) : Gram k (W * S * Wᵀ) := by
  checks c H
  --> H : stage a k = 1 ∧ su a = su k ∧ has (sj k) (sf k) b 0 (len (Par (sg k))) 1 (st a) (st k) = 1
  refine ⟨by_contra fun z => z ?_⟩
  --> z : ¬Seen k k (W * S * Wᵀ)  ⊢ Seen k k (W * S * Wᵀ)
  rw [Seen, ← H.2.1]
  --> ⊢ State (run (sf k)) (sg k) (size (sf k)) (fun x => uses (su a) x = 1) (tensor (sf k) (st k)) (W * S * Wᵀ)
  refine (h.seen H.1).mul (stage_le H.1) fun b i => of_val (h := H.1) _ ?_
  --> w : Is b✝.beq W;  c : node? k 12 1 a b✝ (len m) 1 = true
  --> H : stage a k = 1 ∧ su a = su k ∧ has (sj k) (sf k) b✝ 0 (len (Par (sg k))) 1 (st a) (st k) = 1
  --> b : Par (sg k);  i : m
  --> ⊢ (back ⋯).Val (loc (st k) (enc (b, i))) fun x => ∑ j, W i j * tensor (sf k) (st a) b j ↑x
  simpa only [mul_one, add_zero, sum_fn] using! ((back _).sound (w.den (Nat.beq_refl _))).1 H.2.2 (enc_lt b) Nat.one_pos (fun _ => val_self ..) i

theorem fold (k) {S : Matrix (σ × n) _ ℝ} (h : Gram a S) (c : node? k 12 2 a (nb' k) (len n) (len σ) := by decide +kernel) : Gram k (ptr S) := by
  have H := state_ok (of_node c).1
  obtain ⟨-, c₁, c₂, c₃, -, c⟩ := of_node c
  --> c₁ : op k = 12;  c₂ : nv k = 2;  c₃ : na k = a;  c : nm k = len n ∧ nn k = len σ
  simp only [c₁, c₂, c₃, c, Nat.reduceEqDiff, ↓reduceIte] at H
  --> H : stage a k = 1 ∧ folds k (nb k) = 1 ∧ has (sj k) (sf k) (nb k) 0 (width (sw (sg k)) + 1) (len n) (st a) (st k) = 1
  obtain ⟨p, q, r, v, l, e, u⟩ := c₃ ▸ c.2 ▸ folds_ok H.2.1
  --> p : op (nb k) = 1;  q : nm (nb k) = 8;  r : nn (nb k) = 8 * len σ;  v : nv (nb k) < nbig
  --> l : so k + len σ ≤ 8
  --> e : ∀ b < 8, ∀ a < 8, ∀ s < len σ, (if 0 + pat (na (nb k)) b + pat (nb (nb k)) (a * len σ + s) < asize (nv (nb k)) ∧ Env.val (nv (nb k)) (0 + pat (na (nb k)) b + pat (nb (nb k)) (a * len σ + s)) = octo (so k + s) b a then 1 else 0) = 1
  --> u : ∀ z < 8 * sn (sg k), uses (su a) z ≠ 1 ∨ z % 8 = 0 ∧ ∀ s < len σ, uses (su k) (z + (so k + s)) = 1
  have d : Den (nb k) (.of fun (b : Fin 8) (j : Fin 8 × σ) => octo (so k + enc j.2) b j.1) :=
    .leaf ⟨p, q, r⟩ fun b j => (flag (e b b.2 j.1 j.1.2 _ (enc_lt j.2))).imp_right (tv_big _ v).trans
  refine ⟨(h.seen H.1).fold (stage_le H.1) (o := (so k + enc ·)) (fun _ _ => by simp [enc_inj.eq_iff]) (fun s => by have := enc_lt s; /-> s : σ;  this : enc s < len σ  ⊢ so k + enc s < 8 -/ omega)
    (fun z l k => ((u z l).resolve_left (· k)).imp_right fun h _ => h _ (enc_lt _)) fun b i => of_val (h := H.1) _ ?_⟩
  --> b : Par (sg k);  i : n
  --> ⊢ (back ⋯).Val (loc (st k) (enc (b, i))) fun x => ∑ j, octo (so k + enc j.2) ↑b.2 ↑j.1 * tensor (sf k) (st a) (b.1, j.1) (j.2, i) ↑x
  simpa only [tensor, enc_prod, len_prod, add_mul, mul_assoc, add_assoc, sum_fn] using!
    ((back _).sound d).1 H.2.2 b.1.2 (enc_lt i) (fun _ => val_self ..) b.2

theorem mix (k τ) [Idx τ] [DecidableEq τ] {S : Matrix (σ × n) _ ℝ} (h : Gram a S) (c : node? k 13 (len τ) a 65535 (len n) (len σ) := by decide +kernel) :
    Gram k ((1 : Matrix τ τ ℝ) ⊗ₖ ptr S) := by
  classical
  checks c H
  --> H : within (sf a) (sf k) = 1 ∧ size (sf a) ≤ sc (sg k) ∧ fresh k (len τ * (len (Par (sg a)) * len σ)) (sl (sg a)) (sb (sg a)) = 1 ∧ below (st a) (len (Par (sg a)) * (len σ * len n)) (sc (sg k)) = 1 ∧ ∀ r < len n, mixes k r (loc (st a) r) = 1
  obtain ⟨s, l, F, B, H⟩ := H
  --> s : within (sf a) (sf k) = 1;  l : size (sf a) ≤ sc (sg k)
  --> F : fresh k (len τ * (len (Par (sg a)) * len σ)) (sl (sg a)) (sb (sg a)) = 1
  --> B : below (st a) (len (Par (sg a)) * (len σ * len n)) (sc (sg k)) = 1
  --> H : ∀ r < len n, mixes k r (loc (st a) r) = 1
  have f := fresh_ok F
  refine ⟨State.fresh (fun ω => .of fun i (j : τ × Par (sg a) × σ) => (if i.1 = j.1 then 1 else 0) * tensor (sf a) (st a) j.2.1 (j.2.2, i.2) ω)
    enc_inj enc_lt f.2.1 f.2.2.1 f.2.2.2.1 (widths_cons f.2.1.1 f.2.2.2.2.2.1)
    (fun _ _ e => Matrix.ext fun _ _ => congrArg _ (below_eq B le_rfl (M_past e) (enc_lt (α := Par (sg a) × σ × n) _)))
    (fun b (t, i) => of_val (h := f.1) _ ?_) fun y => ?_⟩
  --> b : Par (sg k);  x✝ : τ × n;  t : τ;  i : n
  --> ⊢ (back ⋯).Val (loc (st k) (enc (b, t, i))) fun x => ∑ k_1, Matrix.of (fun i j => (if i.1 = j.1 then 1 else 0) * tensor (sf a) (st a) j.2.1 (j.2.2, i.2) ↑x) (t, i) k_1 * coin (sg k) (↑x) (addr (sj k + enc k_1) b)
  · obtain ⟨u, v⟩ := mixes_ok (H _ (enc_lt i))
    --> u : ∀ j < parts (sg (na k)) * nn k, if loc (st a) (enc i) = 0 then loc (st (na k)) (j * nm k + enc i) = 0 else (if loc (st (na k)) (j * nm k + enc i) = loc (st a) (enc i) + j ∧ loc (st (na k)) (j * nm k + enc i) / 16777216 = loc (st a) (enc i) / 16777216 then 1 else 0) = 1
    simp only [(of_node c).2, Sk.parts_eq] at u v
    --> u : ∀ j < len (Par (sg a)) * len σ, if loc (st a) (enc i) = 0 then loc (st a) (j * len n + enc i) = 0 else (if loc (st a) (j * len n + enc i) = loc (st a) (enc i) + j ∧ loc (st a) (j * len n + enc i) / 16777216 = loc (st a) (enc i) / 16777216 then 1 else 0) = 1
    replace v := flag (v _ (enc_lt b) _ (enc_lt t))
    generalize loc _ (enc i) = x at u v
    --> x : ℕ
    --> u : ∀ j < len (Par (sg a)) * len σ, if x = 0 then loc (st a) (j * len n + enc i) = 0 else (if loc (st a) (j * len n + enc i) = x + j ∧ … = x / 16777216 then 1 else 0) = 1
    have e (j : Par (sg a) × σ) (ω) : tensor (sf a) (st a) j.1 (j.2, i) ω = X (fun a => M (sf k) ω (a + enc j)) x := by
      rw [tensor, M, (within_eq s).1, show enc (j.1, j.2, i) = enc j * len n + enc i by eng_index]
      --> ⊢ X (mem (sf k) (mode (wd ∘ ω))) (loc (st a) (enc j * len n + enc i)) = …
      replace u := u _ (enc_lt j)
      --> u : if x = 0 then loc (st a) (enc j * len n + enc i) = 0 else (if loc (st a) (enc j * len n + enc i) = x + enc j ∧ loc (st a) (enc j * len n + enc i) / 16777216 = x / 16777216 then 1 else 0) = 1
      by_cases z : x = 0
      --> z : x = 0
      exacts [by rw [if_pos z] at u; rw [u, z, X_zero, X_zero], (moved _ (flag (if_neg z ▸ u :))).symm]
    conv => enter [3, ω]; rw [Fintype.sum_prod_type, Fintype.sum_eq_single t (by simp +contextual [eq_comm])]
    --> ⊢ (back ⋯).Val (loc (st k) (enc (b, t, i))) fun ω => ∑ y, Matrix.of (fun i j => (if i.1 = j.1 then 1 else 0) * tensor (sf a) (st a) j.2.1 (j.2.2, i.2) ↑ω) (t, i) (t, y) * coin (sg k) (↑ω) (addr (sj k + enc (t, y)) b)
    simp only [↓reduceIte, Matrix.of_apply, one_mul, e, ← M_coin F (enc_lt (α := τ × Par (sg a) × σ) _)]
    --> ⊢ (back ⋯).Val (loc (st k) (enc (b, t, i))) fun ω => ∑ x_1, X (fun a_1 => M (sf k) (↑ω) (a_1 + enc x_1)) x * (sv (M (sf k) (↑ω) (addr (sj k + enc (t, x_1)) b)) * two cex)
    obtain ⟨rfl, z⟩ | ⟨p, K, r⟩ := v
    --> z : loc (st k) (enc b * (len τ * len n) + (enc t * len n + enc i)) = 0
    --> u : ∀ j < len (Par (sg a)) * len σ, if 0 = 0 then loc (st a) (j * len n + enc i) = 0 else (if loc (st a) (j * len n + enc i) = 0 + j ∧ … = 0 / 16777216 then 1 else 0) = 1
    --> e : ∀ (j : Par (sg a) × σ) (ω : Ω), tensor (sf a) (st a) j.1 (j.2, i) ω = X … 0
    --> ⊢ (back ⋯).Val (loc (st k) (enc (b, t, i))) fun ω => ∑ x, X (fun a_1 => M (sf k) (↑ω) (a_1 + enc x)) 0 * (sv (M (sf k) (↑ω) (addr (sj k + enc (t, x)) b)) * two cex)
    · simpa [X_zero, show loc (st k) (enc (b, t, i)) = 0 from z] using val_self f.1 0
    --> p : scal (sf k) (loc (st k) (enc b * (len τ * len n) + (enc t * len n + enc i))) 7 x (fy (ins (sf k) (ad (cell (loc (st k) (enc b * (len τ * len n) + (enc t * len n + enc i))) 0)))) = 1
    --> K : cn (fy (ins (sf k) (ad (cell (loc (st k) (enc b * (len τ * len n) + (enc t * len n + enc i))) 0)))) * 8 = len (Par (sg a)) * len σ
    --> r : cr (fy (ins (sf k) (ad (cell (loc (st k) (enc b * (len τ * len n) + (enc t * len n + enc i))) 0)))) = sc (sg k) + (enc b * sn (sg k) + (sj k + enc t * (len (Par (sg a)) * len σ)))
    refine Backend.Val.congr ((back f.1).site ⟨p, by simp, by simp⟩) (zero_mem _) fun ω => sub_eq_zero.2 ?_
    --> ω : { ω // (run (sf k)).ok (size (sf k)) ω }
    --> ⊢ ideal ((back ⋯).c ω) (mem (sf k) ((back ⋯).c ω)) 7 x (fy (ins (sf k) (ad (cell (loc (st k) (enc b * (len τ * len n) + (enc t * len n + enc i))) 0)))) = …
    simp only [ideal, Nat.reduceEqDiff, ↓reduceIte, K, r]
    --> ⊢ ∑ x_1 ∈ range (len (Par (sg a)) * len σ), sv (mem (sf k) ((back ⋯).c ω) (sc (sg k) + (enc b * sn (sg k) + (sj k + enc t * (len (Par (sg a)) * len σ))) + x_1)) * two cex * X (fun a_1 => mem (sf k) ((back ⋯).c ω) (a_1 + x_1)) x = …
    refine (sum_dec (α := Par (sg a) × σ) _).trans (sum_congr rfl fun j _ => ?_)
    --> j : Par (sg a) × σ;  x✝ : j ∈ univ
    --> ⊢ sv (mem (sf k) ((back ⋯).c ω) (… + enc j)) * two cex * X (fun a_1 => mem (sf k) ((back ⋯).c ω) (a_1 + enc j)) x = X (fun a_1 => M (sf k) (↑ω) (a_1 + enc j)) x * (sv (M (sf k) (↑ω) (addr (sj k + enc (t, j)) b)) * two cex)
    rw [mul_comm, addr]
    --> ⊢ … * (sv (mem (sf k) ((back ⋯).c ω) (sc (sg k) + (enc b * sn (sg k) + (sj k + enc t * (len (Par (sg a)) * len σ))) + enc j)) * two cex) = … * (sv (M (sf k) (↑ω) (sc (sg k) + (enc b * sn (sg k) + (sj k + enc (t, j))))) * two cex)
    congrm _ * (sv (M _ _ ?_) * _); /-> ⊢ … + enc j = sc (sg k) + … -/ eng_index
  --> y : τ × n → ℝ
  --> ⊢ Weak (run (sf k)) (widths (sl (sg a))) (sb (sg k)) (sc (sg k)) (fun ω => ss (y ᵥ* Matrix.of fun i j => (if i.1 = j.1 then 1 else 0) * tensor (sf a) (st a) j.2.1 (j.2.2, i.2) ω)) fun x => y ⬝ᵥ Matrix.kroneckerMap (fun x1 x2 => x1 * x2) 1 (ptr S) *ᵥ y
  · rw [← (within_eq s).2, f.2.2.2.2.2.2]
    --> ⊢ Weak (run (sf a)) (widths (sl (sg a))) (sb (sg a)) (sc (sg k)) … …
    exact ((Weak.sum fun j : τ × σ => h.out.norm fun i => (if i.1 = j.2 then 1 else 0) * y (j.1, i.2)).mono l).congr
      (fun _ => by einsum [ss]) fun _ => by einsum [ptr]

theorem cast {T : Matrix m m ℝ} (h : Gram k S) (e : m ≃ n) (he : ∀ i, enc (e i) = enc i) (hT : S.submatrix e e = T) : Gram k T := by
  classical
  rw [← hT, show S.submatrix e e = sel e * S * (sel e)ᵀ by ext; /-> i✝ j✝ : m  ⊢ S.submatrix (⇑e) (⇑e) i✝ j✝ = (sel ⇑e * S * (sel ⇑e)ᵀ) i✝ j✝ -/ simp [sel, Matrix.mul_apply]]
  --> ⊢ Gram k (sel ⇑e * S * (sel ⇑e)ᵀ)
  refine ⟨h.out.mul le_rfl fun b i => ?_⟩
  --> b : Par (sg k);  i : m
  --> ⊢ (fun ω => tensor (sf k) (st k) b i ω - ∑ j, sel (⇑e) i j * tensor (sf k) (st k) b j ω) ∈ Err (run (sf k)) (last (sg k)) (size (sf k))
  convert (Err _ _ _).zero_mem
  --> x✝ : Ω  ⊢ tensor (sf k) (st k) b i x✝ - ∑ j, sel (⇑e) i j * tensor (sf k) (st k) b j x✝ = 0 x✝
  simp [sel, tensor, enc_prod, he, len_eq, Fintype.card_congr e]

theorem wrap (h : Gram k S) : Gram k (S.submatrix (@Prod.snd Unit n) Prod.snd) := h.cast (.punitProd n) (by simp [enc_prod, enc_unit]) rfl
theorem unwrap (h : Gram k ((1 : Matrix Unit Unit ℝ) ⊗ₖ S)) : Gram k S := h.cast (.symm (.punitProd n)) (by simp [enc_prod, enc_unit]) (by ext; /-> i✝ j✝ : n  ⊢ (Matrix.kroneckerMap (fun x1 x2 => x1 * x2) 1 S).submatrix (⇑(Equiv.punitProd n).symm) (⇑(Equiv.punitProd n).symm) i✝ j✝ = S i✝ j✝ -/ simp)
theorem congr (h : Gram k S) (e : S = T) : Gram k T := e ▸ h

theorem copy (k τ) [Idx τ] [DecidableEq τ] (h : Gram a S) (c : node? k 13 (len τ) a 65535 (len n) 1 := by decide +kernel) :
    Gram k ((1 : Matrix τ τ ℝ) ⊗ₖ S) := (h.wrap.mix k τ c).congr (by ext; /-> i✝ j✝ : τ × n  ⊢ Matrix.kroneckerMap (fun x1 x2 => x1 * x2) 1 (ptr (S.submatrix Prod.snd Prod.snd)) i✝ j✝ = Matrix.kroneckerMap (fun x1 x2 => x1 * x2) 1 S i✝ j✝ -/ simp [ptr])

end Gram
end
end Prob.Sk
end

section -- Prob.Luck
/-! The bounds on the taps and the meets. -/
namespace Prob.Sk
open Finset Real Eng Env Aux Rules VM Chance MeasureTheory
open scoped BigOperators
noncomputable section

@[to_additive] theorem prod_blocks {M} [CommMonoid M] (f : ℕ → M) (m n) : ∏ i ∈ range (m * n), f i = ∏ j ∈ range m, ∏ l ∈ range n, f (j * n + l) := by
  induction m <;> simp [add_mul, prod_range_add, *]

theorem scale_eq {n} [Fintype n] [DecidableEq n] (t : ℝ) (S : Matrix n n ℝ) : t • 1 * S * (t • 1 : Matrix n n ℝ).transpose = t ^ 2 • S := by
  simp [sq, mul_smul]

variable [Env] [Aux]

def Fits (z : ℕ) : Prop := Likely (sketches · = 1)

variable [Ready]

theorem Weak.mean {R l q n Y T t i} (w : Weak R (widths l) q n Y fun _ => T) (h : l < nlaw) (t0 : 0 ≤ t) (k : grid i ≤ t * T) :
    𝔼 ω, |R.ind n ω| * exp (-(t * Y ω)) ≤ after l i := by
  have p (L : Multiset ℕ) : ∀ x, 0 ≤ transform L x :=
    L.induction_on (fun _ => exp_nonneg _) fun u _ h _ => transform_cons u ▸ sum_nonneg' fun _ => mul_nonneg (abs_nonneg _) (h _)
  rw [expect_splice fun p : Fin words => p < q]
  --> ⊢ 𝔼 a, 𝔼 b, |R.ind n fun i => if ↑i < q then a i else b i| * rexp (-(t * Y fun i => if ↑i < q then a i else b i)) ≤ after l i
  exact expect_le univ_nonempty fun u _ => (w.3 u t t0).trans ((mul_le_of_le_one_left (p ..) (ind_le _)).trans (transform_le h k))

def drawn (d : Draw) (p : Fin words) : ℕ := gauss (randint d (2 * p + 1) 9223372036854775808)
def size2 (m : ℕ → ℕ) (k u : ℕ) : ℝ := ∑ i ∈ range (nm k), weight u i ^ 2 * ∑ b ∈ range (parts (sg k)), X m (loc (st k) (b * nm k + i)) ^ 2
def reading (m : ℕ → ℕ) (j : ℕ) : ℝ := letI k := tap (j / lanes); if j < ntap * lanes then size2 m k (wt k (j % lanes)) else cross m (j - ntap * lanes)

theorem weighted_eq (m k u) : weighted m k u = size2 m k u := by
  rw [size2, show range (nm k) = {i ∈ range ((nm k / 64 + 1) * 64) | i < nm k} by grind, sum_filter, sum_blocks]
  --> ⊢ weighted m k u = ∑ j ∈ range (nm k / 64 + 1), ∑ l ∈ range 64, if j * 64 + l < nm k then weight u (j * 64 + l) ^ 2 * ∑ b ∈ range (parts (sg k)), X m (loc (st k) (b * nm k + (j * 64 + l))) ^ 2 else 0
  refine sum_congr rfl fun c _ => ite_eq_right_iff.2 fun h => (sum_eq_zero fun i l => ?_).symm
  --> c : ℕ;  x✝ : c ∈ range (nm k / 64 + 1);  h : live u c = 0;  i : ℕ;  l : i ∈ range 64
  --> ⊢ (if c * 64 + i < nm k then weight u (c * 64 + i) ^ 2 * ∑ b ∈ range (parts (sg k)), X m (loc (st k) (b * nm k + (c * 64 + i))) ^ 2 else 0) = 0
  simp [(zero_ne_one.ite_eq_left_iff).1 (sum_eq_zero_iff.1 (live_eq .. ▸ h) i l)]

variable {a b j q z : ℕ} {n : Type} [Idx n] {S S' : Matrix n n ℝ}

theorem rest_ready : type_of% ready.2.2.2.2.2.2.2.2 := ready.2.2.2.2.2.2.2.2

theorem passes {d} (h : sketches d = 1) (l : j < ntap * lanes + nmeet) :
    letI c (b) := modeOf 0 nmeet (part d b) 8; (∀ b < runs, Fine prog (c b)) ∧ 1 ≤ ∏ b ∈ range runs, evidence j (reading (mem prog (c b)) j) := by
  obtain ⟨-, u, v⟩ := sketches_ok h
  --> u : ∀ b < Aux.runs, todo (turn b) = b ∧ (if todo (turn b) < Aux.runs then job prog 0 ntap nmeet 1 0 (Chance.part d (todo (turn b))) 8 else if todo (turn b) < Aux.runs + nfact ∧ trial (todo (turn b) - Aux.runs) d = 1 then 1 else 0) < 2
  --> v : strip (∏ b ∈ range Aux.runs, if todo (turn b) < Aux.runs then job prog 0 ntap nmeet 1 0 (Chance.part d (todo (turn b))) 8 else if todo (turn b) < Aux.runs + nfact ∧ trial (todo (turn b) - Aux.runs) d = 1 then 1 else 0) (ntap * lanes + nmeet) = 1
  have e (b) (l : b < runs) : job prog 0 ntap nmeet 1 0 (part d b) 8 < 2 := by simpa only [(u b l).1, if_pos l] using (u b l).2
  simp only [VM.job_eq] at e
  --> e : ∀ b < Aux.runs, result prog 0 (mem prog (modeOf 0 nmeet (Chance.part d b) 8)) 0 ntap nmeet 1 8 < 2
  have F (b l) := fine_of_lt ((e b l).trans (by norm_num))
  --> F : ∀ b < Aux.runs, Fine prog (modeOf 0 nmeet (Chance.part d b) 8) ∧ ¬Broken prog (mem prog (modeOf 0 nmeet (Chance.part d b) 8))
  have s := @strip_spec _ _ _ _ (fun j => ∑ b ∈ range runs, quant (evidence j (reading (mem prog (modeOf 0 nmeet (part d b) 8)) j)))
    (fun j => (sum_le_card_nsmul _ _ _ fun _ _ => (quant_spec _).1).trans_lt (by have := rest_ready.2.2.2.1; simp; omega)) (by
      --> ⊢ strip (∏ j ∈ range (ntap * lanes + nmeet), radix j ^ ∑ b ∈ range Aux.runs, quant (evidence j (reading (mem prog (modeOf 0 nmeet (Chance.part d b) 8)) j))) (ntap * lanes + nmeet) = 1
      simp only [← prod_pow_eq_pow_sum]
      --> ⊢ strip (∏ x ∈ range (ntap * lanes + nmeet), ∏ i ∈ range Aux.runs, radix x ^ quant (evidence x (reading (mem prog (modeOf 0 nmeet (Chance.part d i) 8)) x))) (ntap * lanes + nmeet) = 1
      refine (congrArg (strip · _) (prod_comm.trans (prod_congr rfl fun b l => ?_))).trans v
      --> b : ℕ;  l : b ∈ range Aux.runs
      --> ⊢ ∏ x ∈ range (ntap * lanes + nmeet), radix x ^ quant (evidence x (reading (mem prog (modeOf 0 nmeet (Chance.part d b) 8)) x)) = if todo (turn b) < Aux.runs then job prog 0 ntap nmeet 1 0 (Chance.part d (todo (turn b))) 8 else if todo (turn b) < Aux.runs + nfact ∧ trial (todo (turn b) - Aux.runs) d = 1 then 1 else 0
      rw [mem_range] at l
      --> l : b < Aux.runs
      rw [(u b l).1, if_pos l, VM.job_eq, result, if_neg (F b l).2, meets_eq, prod_range_add, prod_blocks]
      refine congrArg₂ _ (prod_congr rfl fun _ u => prod_congr rfl fun _ v => ?_) (by simp [report_eq, reading])
      --> u : x✝¹ ∈ range ntap;  v : x✝ ∈ range lanes
      --> ⊢ radix (x✝¹ * lanes + x✝) ^ quant (evidence (x✝¹ * lanes + x✝) (reading … (x✝¹ * lanes + x✝))) = report (x✝¹ * lanes + x✝) (weighted (mem prog (modeOf 0 nmeet (Chance.part d b) 8)) (tap x✝¹) (wt (tap x✝¹) x✝))
      rw [mem_range] at u v
      --> u : x✝¹ < ntap;  v : x✝ < lanes
      simp only [reading, report_eq, weighted_eq, idx_eq v, if_pos (idx_lt u v)]) _ l
  --> s : ∑ b ∈ range Aux.runs, quant (evidence j (reading (mem prog (modeOf 0 nmeet (Chance.part d b) 8)) j)) < 65536
  refine ⟨fun b l => (F b l).1, le_trans ?_ (prod_le_prod (fun _ _ => exp_nonneg _) fun b l => (quant_spec _).2 ((single_le_sum (by simp) l).trans_lt s :))⟩
  --> ⊢ 1 ≤ ∏ i ∈ range Aux.runs, rexp ((65536 / ↑Aux.runs - ↑(quant (evidence j (reading (mem prog (… i)) j)))) / 512)
  by_cases z : runs = 0
  --> z : Aux.runs = 0
  · simp [z]
  --> z : ¬Aux.runs = 0
  rw [← exp_sum, ← sum_div]; rify at s; simp [mul_div_cancel₀, z]; /-> s : ∑ x ∈ range Aux.runs, ↑(quant (evidence j (reading (mem prog (modeOf 0 nmeet (Chance.part d x) 8)) j))) < 65536  ⊢ 0 ≤ (65536 - ∑ x ∈ range Aux.runs, ↑(quant (evidence j (reading (mem prog (modeOf 0 nmeet (Chance.part d x) 8)) j)))) / 512 -/ linarith

theorem tested {T} (f : Fits z) (N : size prog ≤ words) (l : j < ntap * lanes + nmeet) (G : (ℕ → ℕ) → ℝ) (w : Weak (run prog) (widths (tl j)) q (size prog) (G <| M prog ·) fun _ => T)
    (hG : ∀ x y, rd x (size prog) = rd y (size prog) → G x = reading y j) : T ≤ exp ((cap j - 2 ^ 30) / 2 ^ 15) := by
  classical
  have e := evidence_eq j
  --> e : ∀ (x : ℝ), evidence j x = |odds / ∑ k ∈ range 16, |mass j k| * after (tl j) (spot j k)| * ∑ k ∈ range 16, |mass j k| * rexp (-(grid (spot j k) * (x / rexp ((↑(cap j) - 1073741824) / 32768 / fuzz))))
  rw [fuzz_one, div_one] at e
  --> e : ∀ (x : ℝ), evidence j x = … * ∑ k ∈ range 16, |mass j k| * rexp (-(grid (spot j k) * (x / rexp ((↑(cap j) - 1073741824) / 32768))))
  norm_num
  --> ⊢ T ≤ rexp ((↑(cap j) - 1073741824) / 32768)
  have C0 := exp_pos ((cap j - 1073741824) / 32768)
  --> C0 : 0 < rexp ((↑(cap j) - 1073741824) / 32768)
  generalize exp (_ / _) = C at *
  --> C : ℝ
  --> e : ∀ (x : ℝ), evidence j x = … * ∑ k ∈ range 16, |mass j k| * rexp (-(grid (spot j k) * (x / C)))
  --> C0 : 0 < C  ⊢ T ≤ C
  let F (W) := |if Fine prog (mode W) then 1 else 0| * evidence j (G (mem prog (mode W)))
  have F0 (W) : 0 ≤ F W := by simp only [F, e]; /-> ⊢ 0 ≤ |if Fine prog (mode W) then 1 else 0| * (|odds / ∑ k ∈ range 16, |mass j k| * after (tl j) (spot j k)| * ∑ k ∈ range 16, |mass j k| * rexp (-(grid (spot j k) * (G (mem prog (mode W)) / C)))) -/ positivity
  refine le_of_not_gt fun k => rest_ready.2.2.2.2.not_gt <| Likely.markov f (e := fun p : Fin words => 2 * p + 1) (q := fun _ => 9223372036854775808)
    (fun _ _ => by simp [Fin.ext_iff]) (by simp) _ (fun r => F fun p => gauss (r p)) (fun _ => F0 _) ?_ fun d p => ?_
  --> k : C < T  ⊢ (𝔼 ω, F fun p => gauss ↑(ω p)) ≤ 1002 / 1000 * |odds|
  · have a (i) := w.mean (rest_ready.2.2.1 j l) (div_nonneg (grid_nonneg i) C0.le) (i := i) (by have := grid_nonneg i; /-> i : ℕ;  this : 0 ≤ grid i  ⊢ grid i ≤ grid i / C * T -/ grw [← k, div_mul_cancel₀ _ C0.ne'])
    --> a : ∀ (i : ℕ), 𝔼 ω, |(run prog).ind (size prog) ω| * rexp (-(grid i / C * G (M prog ω))) ≤ after (tl j) i
    refine (gauss_dom.pow (by norm_num) _ F F0).trans (mul_le_mul ?_ ?_ (expect_nonneg fun _ _ => F0 _) (by norm_num))
    --> ⊢ 1.000000000003 ^ words ≤ 1002 / 1000
    · grw [show (1.000000000003 : ℝ) = 3e-12 + 1 by norm_num, add_one_le_exp, ← exp_nat_mul, ready.2.2.2.2.1,
        exp_bound_div_one_sub_of_interval] <;> norm_num
    --> ⊢ 𝔼 y, F ((fun x => wd ∘ x) y) ≤ |odds|
    simp only [F, e, ← mul_comm_div _ C, mul_left_comm |ite ..|, ← mul_expect, mul_sum _ _ |ite ..|, expect_sum_comm]
    --> ⊢ |odds / ∑ k ∈ range 16, |mass j k| * after (tl j) (spot j k)| * ∑ x ∈ range 16, |mass j x| * 𝔼 i, |if Fine prog (mode (wd ∘ i)) then 1 else 0| * rexp (-(grid (spot j x) / C * G (mem prog (mode (wd ∘ i))))) ≤ |odds|
    refine (mul_le_mul_of_nonneg_left ((sum_le_sum fun _ _ => mul_le_mul_of_nonneg_left (a _) (abs_nonneg _)).trans (le_abs_self _)) (abs_nonneg _)).trans ?_
    --> ⊢ … * |∑ i ∈ range 16, |mass j i| * after (tl j) (spot j i)| ≤ |odds|
    grw [abs_div, mul_comm_div, div_self_le_one, mul_one]
  --> k : C < T;  d : Draw;  p : sketches d = 1
  --> ⊢ 1 ≤ ∏ b ∈ range Aux.runs, F fun p => gauss ↑((fun i => ⟨randint (Chance.part d b) (2 * ↑i + 1) 9223372036854775808, ⋯⟩) p)
  refine (passes p l).2.trans (prod_le_prod (g := fun b => F (drawn (part d b))) (fun _ _ => by rw [e]; positivity) fun b u => ?_)
  --> b : ℕ;  u : b ∈ range Aux.runs
  --> ⊢ evidence j (reading (mem prog ((fun b => modeOf 0 nmeet (Chance.part d b) 8) b)) j) ≤ F (drawn (Chance.part d b))
  replace u := (passes p l).1 b (mem_range.1 u)
  --> u : Fine prog ((fun b => modeOf 0 nmeet (Chance.part d b) 8) b)
  have r : rd (mem prog (mode (drawn (part d b)))) (size prog) = rd (mem prog (modeOf 0 nmeet (part d b) 8)) (size prog) := by
    simp only [modeOf, Ready.noise_eq, Nat.mul_mod_right, Nat.mul_add_mod, ↓reduceIte]
    --> ⊢ … = rd (mem prog { md := 0, inp := fun x => 0 / 32768 + 4611686018427383808, nz := fun p => if 1 % 2 = 0 then 0 else gauss (randint (Chance.part d b) (2 * p + 1) 9223372036854775808) }) (size prog)
    exact causal fun p _ => dif_pos (by omega)
  simp only [F, if_pos (show Fine prog _ from fun p l => of_rd r l ▸ u p l), abs_one, one_mul, hG _ _ r, le_refl]

theorem tensor_eq {x y t q'} (c : below t (parts a * len n) q = 1) (e : q ≤ q') (h : rd x q' = rd y q') (b : Par a) (i : n) :
    X x (loc t (enc (b, i))) = X y (loc t (enc (b, i))) := below_eq c e h (Sk.parts_eq ▸ enc_lt (b, i))

theorem Gram.tap (h : Gram a S) (k v) (w : ℕ → ℕ → ℝ) {z} (f : Fits z) (hw : ∀ e q, uweight v e q = w e q)
    (c : node? k 12 4 a 65535 (len n) v := by decide +kernel) :
    ∀ e, bound z k e < 2 ^ 31 → ∑ i, w e (enc i) ^ 2 * S i i ≤ exp ((bound z k e - 2 ^ 30) / 2 ^ 15) := fun e l => by
  --> ⊢ ∑ i, w e (enc i) ^ 2 * S i i ≤ rexp ((↑(bound z k e) - 2 ^ 30) / 2 ^ 15)
  have H := state_ok (of_node c).1
  rw [bound_eq] at l ⊢
  --> l : (if which k e < lanes ∧ wf (wt k (which k e)) 0 = nn k ∧ wf (wt k (which k e)) 1 = e ∧ nm k ≤ wf (wt k (which k e)) 2 then cap (sj k * lanes + which k e) else 2147483648) < 2 ^ 31
  --> ⊢ ∑ i, w e (enc i) ^ 2 * S i i ≤ rexp ((↑(if which k e < lanes ∧ wf (wt k (which k e)) 0 = nn k ∧ wf (wt k (which k e)) 1 = e ∧ nm k ≤ wf (wt k (which k e)) 2 then cap (sj k * lanes + which k e) else 2147483648) - 2 ^ 30) / 2 ^ 15)
  replace l := (ite_ne_right_iff.1 l.ne).1
  --> l : which k e < lanes ∧ wf (wt k (which k e)) 0 = nn k ∧ wf (wt k (which k e)) 1 = e ∧ nm k ≤ wf (wt k (which k e)) 2
  rw [if_pos l]
  --> ⊢ ∑ i, w e (enc i) ^ 2 * S i i ≤ rexp ((↑(cap (sj k * lanes + which k e)) - 2 ^ 30) / 2 ^ 15)
  simp only [(of_node c).2, Nat.reduceEqDiff, ↓reduceIte] at H l ⊢
  --> H : placed a (len n) = 1 ∧ sj k < ntap ∧ Env.tap (sj k) = k ∧ st k = st a ∧ sg k = sg a ∧ ∀ l < lanes, tl (sj k * lanes + l) = sl (sg k)
  --> l : which k e < lanes ∧ wf (wt k (which k e)) 0 = v ∧ wf (wt k (which k e)) 1 = e ∧ len n ≤ wf (wt k (which k e)) 2
  obtain ⟨K, lt, tk, s, g, L⟩ := H
  --> K : placed a (len n) = 1;  lt : sj k < ntap;  tk : Env.tap (sj k) = k;  s : st k = st a
  --> g : sg k = sg a;  L : ∀ l < lanes, tl (sj k * lanes + l) = sl (sg k)
  replace K := placed_ok K
  --> K : within (sf a) prog = 1 ∧ below (st a) (parts (sg a) * len n) (size (sf a)) = 1
  have W := within_ok K.1
  --> W : sf a / 1099511627776 = prog / 1099511627776 ∧ size (sf a) ≤ size prog ∧ size prog ≤ words ∧ amp (sf a) = samp ∧ amp prog = samp
  refine tested f W.2.2.1 ((idx_lt lt l.1).trans_le le_self_add) (fun m => ∑ i : n, w e (enc i) ^ 2 * ∑ b : Par (sg a), X m (loc (st a) (enc (b, i))) ^ 2)
    (by rw [L _ l.1, g]; exact ((h.inside K.1).trace _).mono W.2.1) fun _ _ r => ?_
  --> x✝¹ x✝ : ℕ → ℕ;  r : rd x✝¹ (size prog) = rd x✝ (size prog)
  --> ⊢ ∑ i, w e (enc i) ^ 2 * ∑ b, X x✝¹ (loc (st a) (enc (b, i))) ^ 2 = reading x✝ (sj k * lanes + which k e)
  simp only [reading, if_pos (idx_lt lt l.1), idx_eq l.1, tk, size2, s, g, (of_node c).2, Sk.parts_eq, sum_dec, weight_eq, l, (enc_lt _).trans_le l.2.2.2, if_true, hw,
    tensor_eq K.2 W.2.1 r]
  --> ⊢ ∑ x, w e (enc x) ^ 2 * ∑ x_1, X x✝ (loc (st a) (enc (x_1, x))) ^ 2 = ∑ x, w e (enc x) ^ 2 * ∑ x_1, X x✝ (loc (st a) (enc x_1 * len n + enc x)) ^ 2
  rfl

theorem Gram.met (h : Gram a S) (h' : Gram b S') (f : Fits z) (e : len n = dim) (s : S.PosSemidef) (l : j < nmeet) (c : face (ma j) = a ∧ face (mb j) = b) :
    (S * S').trace ≤ exp ((cap (ntap * lanes + j) - 2 ^ 30) / 2 ^ 15) := by
  obtain ⟨u, v, o, L⟩ := met_ok (rest_ready.2.1 j l)
  --> u : ma j < nface;  v : mb j < nface;  o : size (sf (face (mb j))) ≤ sb (sg (face (ma j)))
  --> L : joins (sl (sg (face (ma j)))) (sl (sg (face (mb j)))) (tl (ntap * lanes + j)) = 1
  have A := placed_ok (rest_ready.1 _ u); have B := placed_ok (rest_ready.1 _ v)
  --> A : within (sf (face (ma j))) prog = 1 ∧ below (st (face (ma j))) (parts (sg (face (ma j))) * dim) (size (sf (face (ma j)))) = 1
  --> B : within (sf (face (mb j))) prog = 1 ∧ below (st (face (mb j))) (parts (sg (face (mb j))) * dim) (size (sf (face (mb j)))) = 1
  simp only [c, ← e] at A B o L
  --> A : within (sf a) prog = 1 ∧ below (st a) (parts (sg a) * len n) (size (sf a)) = 1
  --> B : within (sf b) prog = 1 ∧ below (st b) (parts (sg b) * len n) (size (sf b)) = 1
  --> o : size (sf b) ≤ sb (sg a);  L : joins (sl (sg a)) (sl (sg b)) (tl (ntap * lanes + j)) = 1
  have W := within_ok A.1
  --> W : sf a / 1099511627776 = prog / 1099511627776 ∧ size (sf a) ≤ size prog ∧ size prog ≤ words ∧ amp (sf a) = samp ∧ amp prog = samp
  refine tested f W.2.2.1 (by omega) (fun m => ∑ x : Par (sg a), ∑ y : Par (sg b), (∑ i : n, X m (loc (st a) (enc (x, i))) * X m (loc (st b) (enc (y, i)))) ^ 2)
    (widths_add L ▸ ((h.inside A.1).meet (h'.inside B.1) o (fun _ _ _ p => funext (tensor_eq B.2 o (M_past p) _)) s).mono W.2.1)
    fun _ _ r => ?_
  --> x✝¹ x✝ : ℕ → ℕ;  r : rd x✝¹ (size prog) = rd x✝ (size prog)
  --> ⊢ ∑ x, ∑ y, (∑ i, X x✝¹ (loc (st a) (enc (x, i))) * X x✝¹ (loc (st b) (enc (y, i)))) ^ 2 = reading x✝ (ntap * lanes + j)
  rw [reading, if_neg (by omega), Nat.add_sub_cancel_left, cross]
  --> ⊢ … = ∑ b ∈ range (parts (sg (face (ma j)))), ∑ b' ∈ range (parts (sg (face (mb j)))), (∑ i ∈ range dim, X x✝ (loc (st (face (ma j))) (b * dim + i)) * X x✝ (loc (st (face (mb j))) (b' * dim + i))) ^ 2
  simp only [c, ← e, Sk.parts_eq, sum_dec, tensor_eq A.2 W.2.1 r, tensor_eq B.2 (within_ok B.1).2.1 r]
  --> ⊢ ∑ x, ∑ x_1, (∑ x_2, X x✝ (loc (st a) (enc (x, x_2))) * X x✝ (loc (st b) (enc (x_1, x_2)))) ^ 2 = ∑ x, ∑ x_1, (∑ x_2, X x✝ (loc (st a) (enc x * len n + enc x_2)) * X x✝ (loc (st b) (enc x_1 * len n + enc x_2))) ^ 2
  rfl

theorem Gram.meet (h : Gram a S) (h' : Gram b S') (f : Fits z) (e : len n = dim) (s : S.PosSemidef) (s' : S'.PosSemidef) (l : Aux.meet a b < 2 ^ 31) :
    (S * S').trace ≤ exp ((Aux.meet a b - 2 ^ 30) / 2 ^ 15) := by
  rw [meet_eq] at l ⊢
  --> l : (if pair a b < nmeet ∧ (face (ma (pair a b)) = a ∧ face (mb (pair a b)) = b ∨ face (ma (pair a b)) = b ∧ face (mb (pair a b)) = a) then cap (ntap * lanes + pair a b) else 2147483648) < 2 ^ 31
  --> ⊢ (S * S').trace ≤ rexp ((↑(if pair a b < nmeet ∧ (face (ma (pair a b)) = a ∧ face (mb (pair a b)) = b ∨ face (ma (pair a b)) = b ∧ face (mb (pair a b)) = a) then cap (ntap * lanes + pair a b) else 2147483648) - 2 ^ 30) / 2 ^ 15)
  replace l := (ite_ne_right_iff.1 l.ne).1
  --> l : pair a b < nmeet ∧ (face (ma (pair a b)) = a ∧ face (mb (pair a b)) = b ∨ face (ma (pair a b)) = b ∧ face (mb (pair a b)) = a)
  rw [if_pos l]
  --> ⊢ (S * S').trace ≤ rexp ((↑(cap (ntap * lanes + pair a b)) - 2 ^ 30) / 2 ^ 15)
  exact l.2.elim (h.met h' f e s l.1) (S.trace_mul_comm S' ▸ h'.met h f e s' l.1)

end
end Prob.Sk
end

section -- Eng.Test
/-! What Net.lean applies to each fact, and how it reads the literals. -/
namespace Eng
open Finset Env Eqs Matrix Prob

def branch (n : ℕ) (f g : ℕ → ℕ) (c : ℕ) : ℕ := (n.ble c).rec (f c) (g c)
def unpack (n N : ℕ) (g : ℕ → ℕ) (k : ℕ) : ℕ := branch N (fun c => ((g c).shiftRight (.mul 64 (k.mod n))).mod 18446744073709551616) (fun _ => 0) (k.div n)
theorem branch_eq (n f g c) : branch n f g c = if c < n then f c else g c := by
  unfold branch; /-> ⊢ Bool.rec (f c) (g c) (n.ble c) = if c < n then f c else g c -/ cases h : n.ble c <;> simp_all [← Bool.not_eq_true]

theorem last_eq (m s e v : ℕ) (c : Fin m) (p : v.beq (c.1 * s)) : 0 * e + v = c.1 * s := by simpa using p
theorem step_eq (m s e v : ℕ) (c : Fin m) (p : v.beq (c.1 * s)) (n : ℕ) {x} {y : Fin m} (h : x = y.1 * s) :
    (if e < n then v else x) = (if e < n then c else y).1 * s := by split <;> simp_all

def Literal (f : ℕ → ℝ) (g : ℕ → ℕ) : Prop := ∀ c, f c = g c
theorem Literal.leaf (n : ℕ) [n.AtLeastTwo] : Literal (fun _ => OfNat.ofNat n) fun _ => n := fun _ => rfl
theorem Literal.branch (n) {f g f' g'} (a : Literal f g) (b : Literal f' g') : Literal (fun c => if c < n then f c else f' c) (branch n g g') :=
  fun c => by simp [branch_eq, a c, b c]

theorem digit_eq {B n} {x : ℕ → ℕ} (h : ∀ j, x j < B) : ∀ j < n, (∑ i ∈ range n, x i * B ^ i) / B ^ j % B = x j := by
  induction n generalizing x with
  --> ⊢ ∀ j < 0, (∑ i ∈ range 0, x i * B ^ i) / B ^ j % B = x j
  | zero => simp
  | succ n ih =>
    --> ih : ∀ {x : ℕ → ℕ}, (∀ (j : ℕ), x j < B) → ∀ j < n, (∑ i ∈ range n, x i * B ^ i) / B ^ j % B = x j
    --> ⊢ ∀ j < n + 1, (∑ i ∈ range (n + 1), x i * B ^ i) / B ^ j % B = x j
    simp only [sum_range_succ', pow_succ, ← mul_assoc, ← sum_mul, pow_zero, mul_one]
    --> ⊢ ∀ j < n + 1, ((∑ i ∈ range n, x (i + 1) * B ^ i) * B + x 0) / B ^ j % B = x j
    rintro (_ | j) l
    --> l : 0 < n + 1  ⊢ ((∑ i ∈ range n, x (i + 1) * B ^ i) * B + x 0) / B ^ 0 % B = x 0
    · rw [pow_zero, Nat.div_one, (idx_eq (h 0)).2]
    --> j : ℕ;  l : j + 1 < n + 1
    --> ⊢ ((∑ i ∈ range n, x (i + 1) * B ^ i) * B + x 0) / B ^ (j + 1) % B = x (j + 1)
    · rw [pow_succ', ← Nat.div_div_eq_div_mul, (idx_eq (h 0)).1, ih (fun _ => h _) j (by omega)]

theorem unpack_eq (n N) [NeZero n] (w x : ℕ → ℕ) (f g) (e : ∀ k, x k = if k / n < N then min (w k) 18446744073709551615 else 0) (l : Literal f g)
    (h : ∀ c < N, ∑ j ∈ range n, (x (n * c + j) : ℝ) * 2 ^ (64 * j) = f c) (k) : x k = unpack n N g k := by
  rw [unpack, branch_eq]
  --> ⊢ x k = if k.div n < N then ((g (k.div n)).shiftRight (Nat.mul 64 (k.mod n))).mod 18446744073709551616 else 0
  split_ifs with c
  --> c : k.div n < N  ⊢ x k = ((g (k.div n)).shiftRight (Nat.mul 64 (k.mod n))).mod 18446744073709551616
  · have a : ∑ j ∈ range n, x (n * (k / n) + j) * 2 ^ (64 * j) = g (k / n) := mod_cast (h _ c).trans (l _)
    change _ = g (k / n) >>> (64 * (k % n)) % 2 ^ 64
    --> ⊢ x k = g (k / n) >>> (64 * (k % n)) % 2 ^ 64
    simp only [← a, Nat.shiftRight_eq_div_pow, pow_mul]
    --> ⊢ x k = (∑ x_1 ∈ range n, x (n * (k / n) + x_1) * (2 ^ 64) ^ x_1) / (2 ^ 64) ^ (k % n) % 2 ^ 64
    rw [digit_eq (fun _ => by rw [e]; split <;> omega) _ (Nat.mod_lt _ (NeZero.pos n)), Nat.div_add_mod]
  --> c : ¬k.div n < N  ⊢ x k = 0
  · exact (e k).trans (if_neg c)

variable [Env] {m n : Type} [Idx m] [Idx n] {k v a b : ℕ} {P Q : Matrix m n ℝ}
def trial? (k v a b : ℕ) : Bool := k.blt nfact && ((nv' k).beq v && (na' k).beq a && (nb' k).beq b)

def Tried := Likely fun d => ∀ k < nfact, trial k d = 1
theorem Tried.of [Laws] (L : Likely (trials · = 1)) : Tried := L.mono fun _ => trials_ok
theorem tried_of [Sk.Aux] [Sk.Ready] (L : Likely (Sk.Aux.sketches · = 1)) : Tried := L.mono fun d h k l => by
  --> ⊢ trial k d = 1
  obtain ⟨a, b⟩ := (Sk.Rules.sketches_ok h).1 k l
  --> a : Sk.Aux.todo (ff k 15) = Sk.Aux.runs + k
  --> b : (if Sk.Aux.todo (ff k 15) < Sk.Aux.runs then job Sk.Aux.prog 0 Sk.Aux.ntap Sk.Aux.nmeet 1 0 (Chance.part d (Sk.Aux.todo (ff k 15))) 8 else if Sk.Aux.todo (ff k 15) < Sk.Aux.runs + nfact ∧ trial (Sk.Aux.todo (ff k 15) - Sk.Aux.runs) d = 1 then 1 else 0) = 1
  simpa [a, l] using b

section
variable [Laws] [Fintype m] [Fintype n] (L : Tried)
include L

theorem tried (c : trial? k v a b) : Likely (trial k · = 1) ∧ (nv k = v ∧ na k = a) ∧ nb k = b := by
  simp only [trial?, fields, Bool.and_eq_true, Nat.beq_eq, Nat.blt_eq] at c
  --> c : k < nfact ∧ (nv k = v ∧ na k = a) ∧ nb k = b
  exact ⟨Likely.mono L fun d h => h k c.1, c.2⟩

theorem trial_hs (e : ∀ d k j, k ≤ 7 → Env.noise d k j = Prob.noise d k j) (i : Is a.beq P) (c : trial? k 0 a b) : TN.hs2 P ≤ outcome k := by
  canonical m, n
  obtain ⟨L, ⟨v, rfl⟩, -⟩ := tried L c
  --> L : Likely fun x => trial k x = 1;  v : nv k = 0;  i : Is (na k).beq P
  --> c : trial? k 0 (na k) b = true
  replace L := L.mono fun d h => (trial_ok h).imp_right (if_pos v).mp
  obtain ⟨-, r, h, z, -⟩ := L.exists
  --> r : root (ff k 0) (ff (ff k 14) 1) (na k) (ff k 2) = 1
  --> h : allowed (ff (ff k 14) 7) (ff (ff k 14) 6) (size (ff (ff k 14) 1)) (amp (ff (ff k 14) 1)) (↑(ff (ff k 14) 8) / 1000) (↑(ff (ff k 14) 9) / 1000000000000000000) (ff k 10) (number (ff k 11) (ff k 12) (ff k 13)) (outcome k) = 1
  --> z : amp (ff (ff k 14) 1) ≠ 0
  have d := (i.den (Nat.beq_refl _)).dims
  --> d : nm (na k) = len m ∧ nn (na k) = len n
  have := enc_lt (dec 0 : n)
  --> this : enc (dec 0) < len n
  obtain ⟨h, p, q⟩ := allowed_ok h
  --> p : number (ff k 11) (ff k 12) (ff k 13) < 10 ^ 30
  --> q : (↑(ff (ff k 14) 8) / 1000) ^ 2 * (1 + ↑(ff (ff k 14) 9) / 1000000000000000000) * (number (ff k 11) (ff k 12) (ff k 13) / ↑(ff (ff k 14) 6)) / (2 * (4 ^ (ff (ff k 14) 7 + 3) - 1) / 3) ≤ outcome k
  refine hs_test (VM.runs i ⟨r, rfl, rfl⟩ _ _ ⟨d.1, show nn (na k) - 1 + 1 = _ by omega, z⟩) e _ _ (ff (ff k 14) 8 / 1000) (ff (ff k 14) 9 / 1000000000000000000)
    (ff k 10) _ _ (L.mono fun _ => (·.2.2.2)) ⟨h.1, ?_⟩ ⟨p.trans_eq (by norm_num), by push_cast; /-> ⊢ (↑(ff (ff k 14) 8) / 1000) ^ 2 * (1 + ↑(ff (ff k 14) 9) / 1000000000000000000) * (number (ff k 11) (ff k 12) (ff k 13) / ↑(ff (ff k 14) 6)) / pvar (ff (ff k 14) 7 + 3) ≤ outcome k -/ exact q⟩
  --> ⊢ NoisyOk (ff (ff k 14) 7 + 3) (ff (ff k 14) 6) (size (ff (ff k 14) 1)) (amp (ff (ff k 14) 1)) (↑(ff (ff k 14) 8) / 1000) (↑(ff (ff k 14) 9) / 1000000000000000000) ↑(ff k 10)
  simp only [NoisyOk, ← Rat.cast_le (K := ℝ), ← Rat.cast_lt (K := ℝ)]
  push_cast
  exact ⟨⟨Nat.cast_nonneg _, h.2.1⟩, by simp, h.2.2⟩

theorem trial_trace (i : Is a.beq (P.fromRows Q)) (j : Is b.beq (Pᵀ * Q)) (c : trial? k 1 a b) : (Pᵀ * Q).trace = outcome k := by
  canonical m, n
  obtain ⟨K, ⟨v, rfl⟩, rfl⟩ := tried L c
  --> K : Likely fun x => trial k x = 1;  v : nv k = 1;  i : Is (na k).beq (P.fromRows Q)
  --> j : Is (nb k).beq (Pᵀ * Q);  c : trial? k 1 (na k) (nb k) = true
  obtain ⟨_, h⟩ := K.exists
  --> w✝ : Chance.Draw;  h : trial k w✝ = 1
  obtain ⟨r, h, ⟨p, q, e, t⟩, z, -⟩ := (trial_ok h).imp_right (if_neg (v.trans_ne one_ne_zero)).mp
  --> r : root (ff k 0) (ff (ff k 14) 1) (na k) (ff k 2) = 1
  --> h : sized (ff (ff k 14) 1) (nb k) (ff k 5) (ff (ff k 14) 7) (ff (ff k 14) 8) (outcome k) = 1
  --> p : ff k 14 ≤ k;  q : k < ff k 14 + ff (ff k 14) 6;  e : ff (ff k 14) 14 = ff k 14
  --> t : nv (ff k 14) ≠ 0
  --> z : (↑(ff (ff k 14) 8 / 26) / 8503296 + ↑(4 * ff (ff k 14) 7) / 67108864) ^ ff (ff k 14) 9 ≤ 1 / 10 ^ 9
  have d := (i.den (Nat.beq_refl _)).dims.1.trans len_sum
  --> d : nm (na k) = len m + len m
  refine VM.trace_test (R := ff (ff k 14) 9) i j ⟨r, h⟩ (Likely.mono L fun _ h => ?_) ⟨by omega, p, q⟩ ⟨by decide, by decide, ?_⟩
  --> h : ∀ k < nfact, trial k x✝ = 1
  --> ⊢ rounds (ff (ff k 14) 1) (ff k 14) (ff (ff k 14) 6) (ff (ff k 14) 7) (ff (ff k 14) 9) x✝ = 1
  · exact e ▸ ((if_neg t).mp (trial_ok (h _ (p.trans_lt (Nat.blt_eq.mp (Bool.and_eq_true_iff.1 c).1)))).2).2.2.2.neg_resolve_left e.symm
  --> ⊢ (↑(ff (ff k 14) 8 / Nat.log2 67108864) / ↑8503296 + ↑(4 * ff (ff k 14) 7) / ↑67108864) ^ ff (ff k 14) 9 ≤ 1 / 10 ^ 9
  rw [show Nat.log2 67108864 = 26 by decide, ← Rat.cast_le (K := ℝ)]
  --> ⊢ ↑((↑(ff (ff k 14) 8 / 26) / ↑8503296 + ↑(4 * ff (ff k 14) 7) / ↑67108864) ^ ff (ff k 14) 9) ≤ ↑(1 / 10 ^ 9)
  simpa using z
end
end Eng

namespace Prob.Sk.Gram
open Eng Matrix Kronecker
variable [Env] [Aux] [Ready] {m n σ : Type} [Idx m] [Idx n] [Idx σ] {k a b : ℕ} {S : Matrix n n ℝ} {T : Matrix (σ × n) (σ × n) ℝ}

theorem mul' [Fintype n] (k) {W : Matrix m n ℝ} (h : Gram a S) (w : Is b.beq W) (c : node? k 12 1 a b (len m) 1) : Gram k (W * S * Wᵀ) := by
  canonical n; exact h.mul k w c
theorem fold' [Fintype σ] (k) (h : Gram a T) (c : node? k 12 2 a (nb' k) (len n) (len σ)) : Gram k (ptr T) := by canonical σ; exact h.fold k c
theorem mix' [Fintype σ] (k τ) [Idx τ] [DecidableEq τ] (h : Gram a T) (c : node? k 13 (len τ) a 65535 (len n) (len σ)) :
    Gram k ((1 : Matrix τ τ ℝ) ⊗ₖ ptr T) := by canonical σ; exact h.mix k τ c
theorem scale [Fintype n] [DecidableEq n] {t : ℝ} (h : Gram k (t • 1 * S * (t • 1 : Matrix n n ℝ)ᵀ)) : Gram k (t ^ 2 • S) := h.congr (scale_eq ..)

end Prob.Sk.Gram
end

section -- Exact.Half
/-! `Z` as the pairing of two half rings. The letter 6 is the corner, and `L k` are the letters at position `k` from the right. -/
namespace Exact
open Matrix TN FL
set_option maxHeartbeats 200000
variable {ι S S' K K' : Type} [Fintype ι] [DecidableEq ι] [Ring S] [Ring S'] [CommRing K] [CommRing K'] {m : ℕ}

def ln : ∀ {m}, Fin 6 → Word m → Fin 6 → Word m → ℤ
  | 0, l, _, r, _ => if l = r then 1 else 0
  | _ + 1, l, d, r, u => ∑ s, bInt l (d 0) s (u 0) * ln s (Fin.tail d) r (Fin.tail u)

def wd (L : ℕ → ℕ → S) : ∀ {m}, Word m → S
  | 0, _ => L 0 6
  | m + 1, w => L (m + 1) (w 0) * wd L (Fin.tail w)

def half (L : ℕ → ℕ → S) : ℕ → Word m → S
  | 0, d => L (m + 1) 6 * wd L d
  | j + 1, d => ∑ l, ∑ r, L (m + 2 + 2 * j + 1) (J l) * ((∑ u, ln l d r u • half (fun k => L (k + 1)) j u) * L 0 (R r))

def gram (W : ℕ → Matrix ι ι K) (e : ι → ℕ) (m n : ℕ) (i j : ι) : K :=
  ∑ w : Word m, ∑ k, (-1) ^ e k * (half (fun _ => W) (n / 2) (J ∘ w) k i * half (fun _ => W) ((n + 1) / 2) w k j)

def tr (W : ℕ → Matrix ι ι K) (e : ι → ℕ) (m n : ℕ) : K := ∑ i, gram W e m n i i * (-1) ^ e i

theorem map_half (f : S →+* S') (L j) (d : Word m) : f (half L j d) = half (fun k s => f (L k s)) j d := by
  have (L m) (d : Word m) : f (wd L d) = wd (fun k s => f (L k s)) d := by induction m <;> simp [wd, *]
  induction j generalizing L d <;> simp only [half, map_sum f, f.map_mul, map_zsmul f, *]

theorem map_tr (W : ℕ → Matrix ι ι ℤ) (e m n) : (tr W e m n : ℤ) = tr (K := K) (fun s => (W s).map Int.cast) e m n := by
  have (j) (d : Word m) := (map_half (Int.castRingHom K).mapMatrix (fun _ => W) j d).symm
  --> this : ∀ (j : ℕ) (d : Word m), half (fun k s => (Int.castRingHom K).mapMatrix (W s)) j d = (Int.castRingHom K).mapMatrix (half (fun x => W) j d)
  simp only [RingHom.mapMatrix_apply, Int.coe_castRingHom] at this
  --> this : ∀ (j : ℕ) (d : Word m), half (fun k s => (W s).map fun x => ↑x) j d = (half (fun x => W) j d).map fun x => ↑x
  push_cast [tr, gram, this, map_apply]; /-> ⊢ ∑ x, (∑ x_1, ∑ x_2, (-1) ^ e x_2 * (↑(half (fun x => W) (n / 2) (FL.J ∘ x_1) x_2 x) * ↑(half (fun x => W) ((n + 1) / 2) x_1 x_2 x))) * (-1) ^ e x = ∑ x, (∑ x_1, ∑ x_2, (-1) ^ e x_2 * (↑(half (fun x => W) (n / 2) (FL.J ∘ x_1) x_2 x) * ↑(half (fun x => W) ((n + 1) / 2) x_1 x_2 x))) * (-1) ^ e x -/ rfl

theorem line_ln (l d r u) : line b m l d r u = (al / (16 * 84 ^ 4)) ^ m * ln l d r u := by
  induction m generalizing l with
  --> d u : Fin 0 → Fin 6  ⊢ line b 0 l d r u = (al / (16 * 84 ^ 4)) ^ 0 * ↑(ln l d r u)
  | zero => simp [line_zero, ln]
  --> ih : ∀ (l : Fin 6) (d u : Fin m → Fin 6), line b m l d r u = (al / (16 * 84 ^ 4)) ^ m * ↑(ln l d r u)
  --> d u : Fin (m + 1) → Fin 6  ⊢ line b (m + 1) l d r u = (al / (16 * 84 ^ 4)) ^ (m + 1) * ↑(ln l d r u)
  | succ m ih => einsum [line_succ, ln, ih, b_eq, Int.cast_sum, Int.cast_mul, pow_succ _ m]

section real
variable (W : ℕ → Matrix ι ι ℝ)

theorem half_zero (d : Word m) : half (fun _ => W) 0 d = W 6 * word (fun s : Fin 6 => W s) d * W 6 := by
  rw [half, mul_assoc]; congr 1
  --> ⊢ wd (fun x => W) d = word (fun s => W ↑s) d * W 6
  induction m <;> simp [wd, word_succ, mul_assoc, *]

theorem top_half (j) : strip (W ·) (W ·) m *ᵥ top (half (fun _ => W) j) = (al / (16 * 84 ^ 4)) ^ m • top (half (fun _ => W) (j + 1)) := by
  ext; /-> x✝ : ι × Word m × ι  ⊢ (… *ᵥ top (half (fun x => W) j)) x✝ = ((al / (16 * 84 ^ 4)) ^ m • top (half (fun x => W) (j + 1))) x✝ -/ einsum [strip_apply, top, half, Matrix.sum_apply, line_ln, Matrix.smul_apply, ← Int.cast_smul_eq_zsmul ℝ]

variable {W} {e : ι → ℕ} (hW : ∀ s : Fin 6, ∀ i j, W (R s) j i = (-1) ^ e i * W s i j * (-1) ^ e j)
  (hC : ∀ i j, W 6 j i = (-1) ^ e i * W 6 i j * (-1) ^ e j)
include hW hC in
theorem Z_tr (m n) : Z (W ·) (W 6) m n = (al / (16 * 84 ^ 4)) ^ (m * n) * tr W e m n := by
  obtain ⟨σ, hσ⟩ : ∃ σ : ι → ℝ, ∀ i, (-1) ^ e i = σ i := ⟨_, fun _ => rfl⟩
  have σ2 (i) : σ i * σ i = 1 := by simp [← hσ, ← mul_pow]
  simp only [hσ] at hW hC
  --> hW : ∀ (s : Fin 6) (i j : ι), W (↑(R s)) j i = σ i * W (↑s) i j * σ j
  --> hC : ∀ (i j : ι), W 6 j i = σ i * W 6 i j * σ j
  let T := strip (W ·) (W ·) m
  let θ (v : ι × Word m × ι → ℝ) (x : ι × Word m × ι) := σ x.1 * σ x.2.2 * v (x.1, J ∘ x.2.1, x.2.2)
  have h0 : bot (fun d => W 6 * word (fun s : Fin 6 => W s) d * W 6) = θ (top (half (fun _ => W) 0)) := by
    have k {X Y : Matrix ι ι ℝ} (h : ∀ i j, X j i = σ i * Y i j * σ j) : SemiconjBy (diagonal σ) Y Xᵀ := by
      ext; /-> i✝ j✝ : ι  ⊢ (diagonal σ * Y) i✝ j✝ = (Xᵀ * diagonal σ) i✝ j✝ -/ simp [h, mul_assoc, σ2]
    ext ⟨i, w, j⟩
    --> i : ι;  w : Word m;  j : ι
    --> ⊢ bot (fun d => W 6 * word (fun s => W ↑s) d * W 6) (i, w, j) = θ (top (half (fun x => W) 0)) (i, w, j)
    have := congrFun₂ ((k hC).mul_right (.mul_right (word_mul (fun s => (k (hW s)).symm) (J ∘ w)).symm (k hC))) i j
    --> this : (diagonal σ * (W 6 * (word (fun s => W ↑s) (FL.J ∘ w) * W 6))) i j = ((W 6)ᵀ * (word (fun s => (W ↑(R s))ᵀ) (FL.J ∘ w) * (W 6)ᵀ) * diagonal σ) i j
    rw [show word (fun s => (W (R s))ᵀ) (J ∘ w) = (word (fun s : Fin 6 => W s) (J ∘ mir w))ᵀ by
      rw [word_transpose]; simp [word, mir], ← transpose_mul, ← transpose_mul, mul_diagonal, diagonal_mul, ← mul_assoc] at this
    --> this : σ i * (W 6 * word (fun s => W ↑s) (FL.J ∘ w) * W 6) i j = (W 6 * word (fun s => W ↑s) (FL.J ∘ mir w) * W 6)ᵀ i j * σ j
    simp only [θ, top, bot, half_zero, transpose_apply] at this ⊢
    --> this : … = … j i * σ j
    --> ⊢ (W 6 * word (fun s => W ↑s) (FL.J ∘ mir w) * W 6) j i = σ i * σ j * (W 6 * word (fun s => W ↑s) (FL.J ∘ w) * W 6) i j
    rw [mul_right_comm, this, mul_assoc _ (σ j), σ2, mul_one]
  --> h0 : (bot fun d => W 6 * word (fun s => W ↑s) d * W 6) = θ (top (half (fun x => W) 0))
  have h1 (v) : θ v ᵥ* T = θ (T *ᵥ v) := by
    have k (l d r u) : line b m (R l) (J ∘ u) (R r) d = line b m l (J ∘ d) r u :=
      line_congr b ⟨R, R, R_R, R_R⟩ (fun i l r => by rw [← b_swap l, ← b_turn _ l]; simp) l r
    have t (i w j i' w' j') : T (i', J ∘ w', j') (i, w, j) = σ i' * σ j' * (σ i * σ j * T (i, J ∘ w, j) (i', w', j')) := by
      simp only [T, strip_apply, Finset.mul_sum]
      --> ⊢ ∑ x, ∑ x_1, W (↑(FL.J x)) i' i * (line b m x (FL.J ∘ w') x_1 w * W (↑(R x_1)) j j') = ∑ x, ∑ i_1, σ i' * σ j' * (σ i * σ j * (W (↑(FL.J x)) i i' * (line b m x (FL.J ∘ w) i_1 w' * W (↑(R i_1)) j' j)))
      refine (sum_R _).symm.trans (Fintype.sum_congr _ _ fun l => (sum_R _).symm.trans (Fintype.sum_congr _ _ fun r => ?_))
      --> l r : Fin 6
      --> ⊢ W (↑(FL.J (R l))) i' i * (line b m (R l) (FL.J ∘ w') (R r) w * W (↑(R (R r))) j j') = σ i' * σ j' * (σ i * σ j * (W (↑(FL.J l)) i i' * (line b m l (FL.J ∘ w) r w' * W (↑(R r)) j' j)))
      rw [k, ← R_J, hW, hW (R r)]; /-> ⊢ σ i * W (↑(FL.J l)) i i' * σ i' * (line b m l (FL.J ∘ w) r w' * (σ j' * W (↑(R r)) j' j * σ j)) = … -/ ring
    ext ⟨i, w, j⟩
    --> i : ι;  w : Word m;  j : ι  ⊢ (θ v ᵥ* T) (i, w, j) = θ (T *ᵥ v) (i, w, j)
    simp only [θ, vecMul, mulVec, dotProduct, Fintype.sum_prod_type, Finset.mul_sum]
    --> ⊢ ∑ x, ∑ x_1, ∑ x_2, σ x * σ x_2 * v (x, FL.J ∘ x_1, x_2) * T (x, x_1, x_2) (i, w, j) = ∑ x, ∑ x_1, ∑ i_1, σ i * σ j * (T (i, FL.J ∘ w, j) (x, x_1, i_1) * v (x, x_1, i_1))
    refine Fintype.sum_congr _ _ fun i' => (sum_comp_J _).symm.trans (Fintype.sum_congr _ _ fun w' => Fintype.sum_congr _ _ fun j' => ?_)
    --> i' : ι;  w' : Fin m → Fin 6;  j' : ι
    --> ⊢ σ i' * σ j' * v (i', FL.J ∘ FL.J ∘ w', j') * T (i', FL.J ∘ w', j') (i, w, j) = σ i * σ j * (T (i, FL.J ∘ w, j) (i', w', j') * v (i', w', j'))
    rw [t, J_comp_J, mul_mul_mul_comm, mul_mul_mul_comm (σ i'), σ2, σ2]; /-> ⊢ 1 * 1 * (v (i', w', j') * (σ i * σ j * T (i, FL.J ∘ w, j) (i', w', j'))) = … -/ ring
  have h2 (j v) : θ v ᵥ* T ^ j = θ (T ^ j *ᵥ v) := by
    induction j with
    --> ⊢ θ v ᵥ* T ^ 0 = θ (T ^ 0 *ᵥ v)
    | zero => simp
    --> ih : θ v ᵥ* T ^ j = θ (T ^ j *ᵥ v)  ⊢ θ v ᵥ* T ^ (j + 1) = θ (T ^ (j + 1) *ᵥ v)
    | succ j ih => rw [pow_succ, ← vecMul_vecMul, ih, h1, mulVec_mulVec, pow_mul_comm']
  have h3 (j) : T ^ j *ᵥ top (half (fun _ => W) 0) = (al / (16 * 84 ^ 4)) ^ (m * j) • top (half (fun _ => W) j) := by
    induction j with
    --> ⊢ T ^ 0 *ᵥ top (half (fun x => W) 0) = (al / (16 * 84 ^ 4)) ^ (m * 0) • top (half (fun x => W) 0)
    | zero => simp
    --> ih : T ^ j *ᵥ top (half (fun x => W) 0) = (al / (16 * 84 ^ 4)) ^ (m * j) • top (half (fun x => W) j)
    --> ⊢ T ^ (j + 1) *ᵥ top (half (fun x => W) 0) = (al / (16 * 84 ^ 4)) ^ (m * (j + 1)) • top (half (fun x => W) (j + 1))
    | succ j ih => rw [pow_succ', ← mulVec_mulVec, ih, mulVec_smul, top_half, smul_smul, ← pow_add]; /-> ⊢ (al / (16 * 84 ^ 4)) ^ (m * j + m) • top (half (fun x => W) (j + 1)) = … -/ rfl
  --> h3 : ∀ (j : ℕ), T ^ j *ᵥ top (half (fun x => W) 0) = (al / (16 * 84 ^ 4)) ^ (m * j) • top (half (fun x => W) j)
  have hn : n = n / 2 + (n + 1) / 2 := by omega
  rw [Z_eq, Z4_strip, h0, ← funext (half_zero W), congrArg (T ^ ·) hn, congrArg (m * ·) hn, pow_add, ← mulVec_mulVec, dotProduct_mulVec, h2, h3, h3]
  --> ⊢ θ ((al / (16 * 84 ^ 4)) ^ (m * (n / 2)) • top (half (fun x => W) (n / 2))) ⬝ᵥ (al / (16 * 84 ^ 4)) ^ (m * ((n + 1) / 2)) • top (half (fun x => W) ((n + 1) / 2)) = (al / (16 * 84 ^ 4)) ^ (m * (n / 2 + (n + 1) / 2)) * tr W e m n
  generalize al / _ = x
  --> x : ℝ
  --> ⊢ θ (x ^ (m * (n / 2)) • top (half (fun x => W) (n / 2))) ⬝ᵥ x ^ (m * ((n + 1) / 2)) • … = x ^ (m * (n / 2 + (n + 1) / 2)) * tr W e m n
  einsum [θ, top, tr, gram, hσ, mul_add, pow_add]

theorem Z_smul (c : ℝ) (A : Wall ι) (C m n) : Z (c • A ·) (c • C) m n = c ^ (2 * (m + n + 2)) * Z A C m n := by
  have {m} (w : Word m) : word (c • A ·) w = c ^ m • word A w := by
    induction m <;> simp only [word_zero, pow_zero, one_smul, word_succ, Matrix.smul_mul, Matrix.mul_smul, smul_smul, pow_succ, *]
  simp only [Z, ev, this, Matrix.smul_mul, Matrix.mul_smul, trace_smul, smul_eq_mul, Finset.mul_sum]
  --> ⊢ ∑ x, ∑ x_1, ∑ x_2, ∑ x_3, bulk m n x x_1 x_2 x_3 * (c ^ n * (c * (c ^ m * (c * (c ^ n * (c * (c ^ m * (c * (C * word A x * C * word A x_1 * C * word A x_2 * C * word A x_3).trace)))))))) = ∑ x, ∑ x_1, ∑ x_2, ∑ i, c ^ (2 * (m + n + 2)) * (bulk m n x x_1 x_2 i * (C * word A x * C * word A x_1 * C * word A x_2 * C * word A i).trace)
  iterate 4 refine Fintype.sum_congr _ _ fun _ => ?_
  --> x✝³ : Word m;  x✝² : Word n;  x✝¹ : Word m;  x✝ : Word n
  --> ⊢ bulk m n x✝³ x✝² x✝¹ x✝ * (c ^ n * (c * (c ^ m * (c * (c ^ n * (c * (c ^ m * (c * (C * word A x✝³ * C * word A x✝² * C * word A x✝¹ * C * word A x✝).trace)))))))) = c ^ (2 * (m + n + 2)) * (bulk m n x✝³ x✝² x✝¹ x✝ * (C * word A x✝³ * C * word A x✝² * C * word A x✝¹ * C * word A x✝).trace)
  ring

def bound (c : ℝ) (m j : ℕ) : ℝ := c ^ (m + 2) * (36 * (36 * 2 ^ 31) ^ m * c ^ 2) ^ j

theorem sum_le {α : Type} [Fintype α] {f : α → ℝ} {c} (h : ∀ i, f i ≤ c) : ∑ i, f i ≤ Fintype.card α * c :=
  (Finset.sum_le_sum fun i _ => h i).trans (by simp)

theorem abs_sum_le {α : Type} [Fintype α] {f : α → ℝ} {c} (h : ∀ i, |f i| ≤ c) : |∑ i, f i| ≤ Fintype.card α * c :=
  (Finset.abs_sum_le_sum_abs ..).trans (sum_le h)

theorem abs_mul_le {x y a c : ℝ} (h : |x| ≤ a) (k : |y| ≤ c) : |x * y| ≤ a * c := norm_mul_le_of_le (α := ℝ) h k

theorem abs_ln_le (l r) (d u : Word m) : |(ln l d r u : ℝ)| ≤ (6 * 2 ^ 31) ^ m := by
  have this (l d r u : Fin 6) : |(bInt l d r u : ℝ)| ≤ 2 ^ 31 := by
    have : bNat l d r u < 4294967296 := Nat.mod_lt _ (by decide)
    norm_cast; rw [bInt, Int.subNatNat_eq_coe, abs_le]; /-> ⊢ -↑(2 ^ 31) ≤ ↑(bNat l d r u) - ↑2147483648 ∧ ↑(bNat l d r u) - ↑2147483648 ≤ ↑(2 ^ 31) -/ omega
  induction m generalizing l with
  --> d u : Word 0  ⊢ |↑(ln l d r u)| ≤ (6 * 2 ^ 31) ^ 0
  | zero => rw [ln]; /-> ⊢ |↑(if l = r then 1 else 0)| ≤ (6 * 2 ^ 31) ^ 0 -/ split_ifs <;> simp
  --> ih : ∀ (l : Fin 6) (d u : Word m), |↑(ln l d r u)| ≤ (6 * 2 ^ 31) ^ m;  d u : Word (m + 1)
  --> ⊢ |↑(ln l d r u)| ≤ (6 * 2 ^ 31) ^ (m + 1)
  | succ m ih => rw [ln]; push_cast; /-> ⊢ |∑ x, ↑(bInt l (d 0) x (u 0)) * ↑(ln x (Fin.tail d) r (Fin.tail u))| ≤ (6 * 2 ^ 31) ^ (m + 1) -/ exact (abs_sum_le fun _ => abs_mul_le (this ..) (ih ..)).trans_eq (by simp; /-> ⊢ 6 * (2 ^ 31 * (6 * 2 ^ 31) ^ m) = (6 * 2 ^ 31) ^ (m + 1) -/ ring)

theorem hs_half_le {c} (h : ∀ s < 7, hs (W s) ≤ c) (j) (d : Word m) : hs (half (fun _ => W) j d) ≤ bound c m j := by
  have h' (s : Fin 6) := h s (by omega)
  --> h' : ∀ (s : Fin 6), hs (W ↑s) ≤ c
  induction j generalizing d with
  | zero =>
    --> ⊢ hs (half (fun x => W) 0 d) ≤ bound c m 0
    refine (hs_mul_le' (y := c ^ (m + 1)) (h 6 (by decide)) ?_).trans_eq (by rw [bound]; /-> ⊢ c * c ^ (m + 1) = c ^ (m + 2) * (36 * (36 * 2 ^ 31) ^ m * c ^ 2) ^ 0 -/ ring)
    --> ⊢ hs (wd (fun x => W) d) ≤ c ^ (m + 1)
    induction m with
    --> d : Word 0  ⊢ hs (wd (fun x => W) d) ≤ c ^ (0 + 1)
    | zero => simpa [wd] using h 6
    --> ih : ∀ (d : Word m), hs (wd (fun x => W) d) ≤ c ^ (m + 1);  d : Word (m + 1)
    --> ⊢ hs (wd (fun x => W) d) ≤ c ^ (m + 1 + 1)
    | succ m ih => exact (hs_mul_le' (h' _) (ih _)).trans_eq (pow_succ' ..).symm
  | succ j ih =>
    --> ih : ∀ (d : Word m), hs (half (fun x => W) j d) ≤ bound c m j
    --> ⊢ hs (half (fun x => W) (j + 1) d) ≤ bound c m (j + 1)
    refine ((hs_sum_le ..).trans <| sum_le fun l => (hs_sum_le ..).trans <| sum_le fun r => hs_mul_le' (h' _) <| hs_mul_le'
      ((hs_sum_le ..).trans <| sum_le (c := (6 * 2 ^ 31) ^ m * bound c m j) fun u => ?_) (h' _)).trans_eq ?_
    --> l r : Fin 6;  u : Word m
    --> ⊢ hs (ln l d r u • half (fun k => (fun x => W) (k + 1)) j u) ≤ (6 * 2 ^ 31) ^ m * bound c m j
    · rw [← Int.cast_smul_eq_zsmul ℝ, hs_smul]; /-> ⊢ |↑(ln l d r u)| * hs (half (fun k => (fun x => W) (k + 1)) j u) ≤ (6 * 2 ^ 31) ^ m * bound c m j -/ exact mul_le_mul (abs_ln_le ..) (ih u) (hs_nonneg _) (by positivity)
    --> ⊢ ↑(Fintype.card (Fin 6)) * (↑(Fintype.card (Fin 6)) * (c * (↑(Fintype.card (Word m)) * ((6 * 2 ^ 31) ^ m * bound c m j) * c))) = bound c m (j + 1)
    · simp only [bound, show (36 * 2 ^ 31 : ℝ) = 6 * (6 * 2 ^ 31) by ring, mul_pow (6 : ℝ)]; simp; /-> ⊢ 6 * (6 * (c * (6 ^ m * (6 ^ m * (2 ^ 31) ^ m * (c ^ (m + 2) * (36 * (6 ^ m * (6 ^ m * (2 ^ 31) ^ m)) * c ^ 2) ^ j)) * c))) = c ^ (m + 2) * (36 * (6 ^ m * (6 ^ m * (2 ^ 31) ^ m)) * c ^ 2) ^ (j + 1) -/ ring

theorem abs_tr_le {c} (h : ∀ s < 7, ∀ i j, |W s i j| ≤ c) (m n) : |tr W e m n| ≤
    Fintype.card ι ^ 2 * 6 ^ m * bound (Fintype.card ι * c) m (n / 2) * bound (Fintype.card ι * c) m ((n + 1) / 2) := by
  have k (j) (d : Word m) (x y) : |half (fun _ => W) j d x y| ≤ bound (Fintype.card ι * c) m j := by
    have := (abs_nonneg _).trans (h 0 (by decide) x y)
    --> this : 0 ≤ c
    refine le_trans (Real.abs_le_sqrt ?_) (hs_half_le (W := W) (c := Fintype.card ι * c) (fun s hs => (hs_le_iff (by positivity)).2 ?_) j d)
    --> ⊢ half (fun x => W) j d x y ^ 2 ≤ hs2 (half (fun x => W) j d)
    · rw [hs2, ← Fintype.sum_prod_type']
      --> ⊢ half (fun x => W) j d x y ^ 2 ≤ ∑ x, half (fun x => W) j d x.1 x.2 ^ 2
      exact Finset.single_le_sum (f := fun p : ι × ι => half (fun _ => W) j d p.1 p.2 ^ 2) (fun _ _ => sq_nonneg _) (Finset.mem_univ (x, y))
    --> s : ℕ;  hs : s < 7  ⊢ hs2 (W s) ≤ (↑(Fintype.card ι) * c) ^ 2
    · exact (sum_le fun i => sum_le fun j => (sq_abs _).ge.trans (pow_le_pow_left₀ (abs_nonneg _) (h s hs i j) 2)).trans_eq (by ring)
  --> k : ∀ (j : ℕ) (d : Word m) (x y : ι), |half (fun x => W) j d x y| ≤ bound (↑(Fintype.card ι) * c) m j
  exact (abs_sum_le fun _ => abs_mul_le (abs_sum_le fun _ => abs_sum_le fun _ =>
    abs_mul_le (abs_neg_one_pow _).le (abs_mul_le (k ..) (k ..))) (abs_neg_one_pow _).le).trans_eq (by simp; /-> ⊢ ↑(Fintype.card ι) * (6 ^ m * (↑(Fintype.card ι) * (… * …))) = ↑(Fintype.card ι) ^ 2 * 6 ^ m * bound (↑(Fintype.card ι) * c) m (n / 2) * bound (↑(Fintype.card ι) * c) m ((n + 1) / 2) -/ ring)
end real

end Exact
end

section -- Exact.Often
/-! Random numbers are revealed one at a time. A test that passes often leaves many values for the first of them. -/
namespace Exact
open Finset Polynomial Classical
open scoped BigOperators
noncomputable section
set_option maxHeartbeats 100000
variable {N c k p : ℕ} {P : (ℕ → ℕ) → Prop} {S : ℕ → Prop}

def hit (N T) (P : (ℕ → ℕ) → Prop) (ω : Fin T → Fin N) : ℝ := if ∃ z, P z ∧ ∀ i : Fin T, z i = ω i then 1 else 0

/-- For independent uniform `z i < N`, the probability of `P z` exceeds `c / N`. -/
def Often (N c : ℕ) (P : (ℕ → ℕ) → Prop) : Prop := 0 < N ∧ ¬∀ᶠ T in .atTop, 𝔼 ω, hit N T P ω ≤ c / N

def Many (N k : ℕ) (S : ℕ → Prop) : Prop := k < #{a : Fin N | S a}

theorem hit_nonneg {T} (ω) : 0 ≤ hit N T P ω := by unfold hit; /-> ⊢ 0 ≤ if ∃ z, P z ∧ ∀ (i : Fin T), z ↑i = ↑(ω i) then 1 else 0 -/ positivity

theorem often (h : Prob.Likely fun d => ∀ r < 2, P (Chance.randint (Chance.part d r) · N)) (hc : 31623 * c < N) :
    Often N c P := by
  have hN : 0 < N := by omega
  refine ⟨hN, fun k => k.exists.elim fun T k => (h.markov Fin.val_injective (fun _ => hN) 2 _ hit_nonneg k fun d hd =>
    one_le_prod fun r hr => (if_pos ⟨_, hd r (mem_range.1 hr), fun _ => rfl⟩).ge).not_ge ?_⟩
  --> k✝ : ∀ᶠ (T : ℕ) in Filter.atTop, 𝔼 ω, hit N T P ω ≤ ↑c / ↑N;  T : ℕ;  k : 𝔼 ω, hit N T P ω ≤ ↑c / ↑N
  --> ⊢ (↑c / ↑N) ^ 2 ≤ 1 / 10 ^ 9
  grw [show (c / N : ℝ) ≤ 1 / 31623 by rw [div_le_div_iff₀] <;> norm_cast; /-> ⊢ c * 31623 ≤ 1 * N -/ omega]
  --> ⊢ (1 / 31623) ^ 2 ≤ 1 / 10 ^ 9
  norm_num

theorem Often.exists (h : Often N c P) : ∃ z, P z := by
  by_contra! k
  --> k : ∀ (z : ℕ → ℕ), ¬P z  ⊢ False
  exact h.2 (.of_forall fun T => by simp only [hit, k, false_and, exists_false, if_false, expect_const_zero]; /-> T : ℕ  ⊢ 0 ≤ ↑c / ↑N -/ positivity)

theorem Often.step (h : Often N (c + k) P) (Q : ℕ → (ℕ → ℕ) → Prop) (hQ : ∀ z, P z → Q (z 0) fun i => z (i + 1)) :
    Many N k fun a => Often N c (Q a) := by
  have : NeZero N := ⟨h.1.ne'⟩
  have e (a : Fin N) : ∀ᶠ T in .atTop, 𝔼 ω, hit N T (Q a) ω ≤ c / N + if Often N c (Q a) then 1 else 0 := by
    split_ifs with o
    --> o : Often N c (Q ↑a)  ⊢ ∀ᶠ (T : ℕ) in Filter.atTop, 𝔼 ω, hit N T (Q ↑a) ω ≤ ↑c / ↑N + 1
    · exact .of_forall fun T => le_add_of_nonneg_of_le (by positivity) (expect_le univ_nonempty fun _ _ => ite_le_one le_rfl zero_le_one)
    --> o : ¬Often N c (Q ↑a)  ⊢ ∀ᶠ (T : ℕ) in Filter.atTop, 𝔼 ω, hit N T (Q ↑a) ω ≤ ↑c / ↑N + 0
    · simpa only [add_zero] using not_and_not_right.1 o h.1
  refine not_le.1 fun m => h.2 ?_
  --> m : #{a | (fun a => Often N c (Q a)) ↑a} ≤ k
  --> ⊢ ∀ᶠ (T : ℕ) in Filter.atTop, 𝔼 ω, hit N T P ω ≤ ↑(c + k) / ↑N
  rw [← Filter.map_add_atTop_eq_nat 1]
  --> ⊢ ∀ᶠ (T : ℕ) in Filter.map (fun a => a + 1) Filter.atTop, 𝔼 ω, hit N T P ω ≤ ↑(c + k) / ↑N
  refine (Filter.eventually_all.2 e).mono fun T e => ?_
  --> T : ℕ;  e : ∀ (i : Fin N), 𝔼 ω, hit N T (Q ↑i) ω ≤ ↑c / ↑N + if Often N c (Q ↑i) then 1 else 0
  --> ⊢ (fun a => a + 1) T ∈ {x | (fun T => 𝔼 ω, hit N T P ω ≤ ↑(c + k) / ↑N) x}
  calc 𝔼 ω, hit N (T + 1) P ω = 𝔼 a : Fin N, 𝔼 ω : Fin T → Fin N, hit N (T + 1) P (Fin.cons a ω) := by
        rw [← expect_product', univ_product_univ, ← Fintype.expect_equiv (Fin.consEquiv fun _ => Fin N) _ _ fun _ => rfl]; /-> ⊢ 𝔼 i, hit N (T + 1) P ((Fin.consEquiv fun x => Fin N) i) = 𝔼 i, hit N (T + 1) P (Fin.cons i.1 i.2) -/ rfl
    _ ≤ 𝔼 a : Fin N, (c / N + if Often N c (Q a) then 1 else 0 : ℝ) := expect_le_expect fun a _ => le_trans (expect_le_expect fun ω _ => by
        --> a : Fin N;  x✝¹ : a ∈ univ;  ω : Fin T → Fin N;  x✝ : ω ∈ univ
        --> ⊢ hit N (T + 1) P (Fin.cons a ω) ≤ hit N T (Q ↑a) ω
        rw [hit]; split_ifs with o
        --> o : ∃ z, P z ∧ ∀ (i : Fin (T + 1)), z ↑i = ↑(Fin.cons a ω i)  ⊢ 1 ≤ hit N T (Q ↑a) ω
        · exact o.elim fun z o => (if_pos ⟨_, (o.2 0 : z 0 = a) ▸ hQ z o.1, fun i => o.2 i.succ⟩).ge
        --> o : ¬∃ z, P z ∧ ∀ (i : Fin (T + 1)), z ↑i = ↑(Fin.cons a ω i)  ⊢ 0 ≤ hit N T (Q ↑a) ω
        · exact hit_nonneg _) (e a)
    _ ≤ _ := by grw [expect_add_distrib, Fintype.expect_const, Prob.expect_boole, m, Fintype.card_fin, Nat.cast_add, add_div]

theorem Many.primes {t : ℕ} {x : ℤ} (h : Many N (k * t) S) (idx : ℕ → ℕ) (hN : 0 < N) (hx : |x| < N ^ (k + 1))
    (H : ∀ a, S a → ∃ p : ℕ, p.Prime ∧ N ≤ p ∧ (p : ℤ) ∣ x ∧ ∃ i < t, idx p + i = a) : x = 0 := by
  by_contra h0
  --> h0 : ¬x = 0  ⊢ False
  have m : #{p ∈ x.natAbs.primeFactors | N ≤ p} ≤ k := by
    refine not_lt.1 fun l => hx.not_ge ?_
    --> l : k < #({p ∈ x.natAbs.primeFactors | N ≤ p})  ⊢ ↑N ^ (k + 1) ≤ |x|
    rw [Int.abs_eq_natAbs]; norm_cast
    --> ⊢ N ^ (k + 1) ≤ x.natAbs
    exact (Nat.pow_le_pow_right hN l).trans <| (pow_card_le_prod _ id _ fun p hp => (mem_filter.1 hp).2).trans <|
      Nat.le_of_dvd (by omega) ((prod_dvd_prod_of_subset _ _ _ (filter_subset ..)).trans (Nat.prod_primeFactors_dvd _))
  refine not_le.2 h ?_
  --> ⊢ #{a | S ↑a} ≤ k * t
  grw [card_le_card_of_injOn Fin.val (t := image₂ (idx · + ·) {p ∈ x.natAbs.primeFactors | N ≤ p} (range t)) ?_
    Fin.val_injective.injOn, card_image₂_le, card_range, m]
  --> ⊢ Set.MapsTo Fin.val ↑{a | S ↑a} ↑(image₂ (fun x1 x2 => idx x1 + x2) ({p ∈ x.natAbs.primeFactors | N ≤ p}) (range t))
  intro a ha
  --> a : Fin N;  ha : a ∈ ↑{a | S ↑a}
  --> ⊢ ↑a ∈ ↑(image₂ (fun x1 x2 => idx x1 + x2) ({p ∈ x.natAbs.primeFactors | N ≤ p}) (range t))
  obtain ⟨p, hp, l, d, i, hi, e⟩ := H a (by simpa using ha)
  --> p : ℕ;  hp : Nat.Prime p;  l : N ≤ p;  d : ↑p ∣ x;  i : ℕ;  hi : i < t;  e : idx p + i = ↑a
  exact mem_image₂.2 ⟨p, by simp [hp, l, h0, Int.natCast_dvd.1 d], i, mem_range.2 hi, e⟩

variable [Fact p.Prime]

theorem Many.poly (h : Many N k S) (hN : N ≤ p) (F : (ZMod p)[X]) (hF : F.natDegree ≤ k)
    (H : ∀ a, S a → F.eval (a : ZMod p) = 0) : F = 0 :=
  eq_zero_of_natDegree_lt_card_of_eval_eq_zero F (f := fun a : {a : Fin N // S a} => a.1.1)
    (fun x y e => Subtype.ext (Fin.ext (CharP.natCast_injOn_Iio (ZMod p) p (x.1.2.trans_le hN) (y.1.2.trans_le hN) e)))
    (fun a => H _ a.2) (hF.trans_lt (by rwa [Fintype.card_subtype]))

theorem Many.coeff (h : Many N k S) (hN : N ≤ p) {c : ℕ → ZMod p}
    (H : ∀ a, S a → ∑ s ∈ range (k + 1), (a : ZMod p) ^ s * c s = 0) {s} (hs : s ∈ range (k + 1)) : c s = 0 := by
  have := h.poly hN (∑ s ∈ range (k + 1), monomial s (c s))
    (natDegree_sum_le_of_forall_le _ _ fun i hi => (natDegree_monomial_le _).trans (mem_range_succ_iff.1 hi))
    (by simpa only [eval_finsetSum, eval_monomial, mul_comm] using H)
  --> this : ∑ s ∈ range (k + 1), (monomial s) (c s) = 0
  simpa only [finsetSum_coeff, coeff_monomial, sum_ite_eq', hs, if_true, coeff_zero] using congrArg (·.coeff s) this

section lucas
variable {R R' : Type} [Semiring R] [Semiring R']
def luc (y : R) : ℕ → R
  | 0 => 1 + 1
  | 1 => y
  | k + 2 => y * luc y (k + 1) + luc y k

theorem map_luc (f : R →+* R') (y k) : f (luc y k) = luc (f y) k := by
  fun_induction luc y k <;> simp [luc, *]

theorem natDegree_luc (k) : (luc (X : R[X]) k).natDegree ≤ k := by
  fun_induction luc (X : R[X]) k with
  --> ⊢ (1 + 1).natDegree ≤ 0
  | case1 => exact natDegree_add_le_of_degree_le natDegree_one.le natDegree_one.le
  --> ⊢ X.natDegree ≤ 1
  | case2 => exact natDegree_X_le
  --> a : (luc X (k + 1)).natDegree ≤ k + 1;  b : (luc X k).natDegree ≤ k
  --> ⊢ (X * luc X (k + 1) + luc X k).natDegree ≤ k.succ.succ
  | case3 k a b => exact natDegree_add_le_of_degree_le ((natDegree_mul_le_of_le natDegree_X_le a).trans (by omega)) (by omega)

theorem exists_functional (F : Type) [CommRing F] : ∃ φ : F[X] →ₗ[F] F, (∀ k, φ (luc X k) = if k = 0 then 2 else 0) ∧
    ∀ i j, 0 < i → φ (luc X i * luc X j) = if i = j then (-1) ^ i * 2 else 0 := by
  let Y : Module.End F (ℤ → F) := .funLeft F F (· + 1) - .funLeft F F (· - 1)
  have e (k g n) : aeval Y (luc X k : F[X]) g n = g (n + k) + (-1) ^ k * g (n - k) := by
    have y (g n) : Y g n = g (n + 1) - g (n - 1) := rfl
    fun_induction luc (X : F[X]) k generalizing n <;> simp [*] <;> ring_nf
  refine ⟨.proj 0 ∘ₗ .applyₗ (fun n => if n = 0 then 1 else 0) ∘ₗ (aeval Y).toLinearMap, fun k => ?_, fun i j h => ?_⟩
  --> k : ℕ
  --> ⊢ (LinearMap.proj 0 ∘ₗ (LinearMap.applyₗ fun n => if n = 0 then 1 else 0) ∘ₗ (aeval Y).toLinearMap) (luc X k) = if k = 0 then 2 else 0
  · simp [e]; /-> ⊢ ((if k = 0 then 1 else 0) + if k = 0 then (-1) ^ k else 0) = if k = 0 then 2 else 0 -/ split_ifs <;> norm_num [*]
  --> i j : ℕ;  h : 0 < i
  --> ⊢ (LinearMap.proj 0 ∘ₗ (LinearMap.applyₗ fun n => if n = 0 then 1 else 0) ∘ₗ (aeval Y).toLinearMap) (luc X i * luc X j) = if i = j then (-1) ^ i * 2 else 0
  · simp [e, show (i + j : ℤ) ≠ 0 by omega, show (-i - j : ℤ) ≠ 0 by omega, sub_eq_zero, neg_add_eq_zero]
    --> ⊢ ((if i = j then (-1) ^ j else 0) + if i = j then (-1) ^ i else 0) = if i = j then (-1) ^ i * 2 else 0
    split_ifs <;> simp [*, mul_two]

theorem Many.lucas {ι : Type} [Fintype ι] (h : Many N (2 * k) S) (hN : N ≤ p) (G : ι → ι → ZMod p) (c : ℕ → ZMod p) {e : ι → ℕ}
    (he : ∀ i, 0 < e i ∧ e i ≤ k)
    (H : ∀ y, S y → ∑ i, ∑ j, G i j * (luc (y : ZMod p) (e i) * luc (y : ZMod p) (e j)) = ∑ s ∈ range (2 * k + 1), c s * luc (y : ZMod p) s) :
    ∑ i, ∑ j, G i j * (if e i = e j then (-1) ^ e i * 2 else 0) = c 0 * 2 := by
  obtain ⟨φ, a, b⟩ := exists_functional (ZMod p)
  --> φ : (ZMod p)[X] →ₗ[ZMod p] ZMod p;  a : ∀ (k : ℕ), φ (luc X k) = if k = 0 then 2 else 0
  --> b : ∀ (i j : ℕ), 0 < i → φ (luc X i * luc X j) = if i = j then (-1) ^ i * 2 else 0
  have v (y : ZMod p) (k) : (luc X k).eval y = luc y k := by simpa using map_luc (evalRingHom y) X k
  have := h.poly hN (∑ i, ∑ j, G i j • (luc X (e i) * luc X (e j)) - ∑ s ∈ range (2 * k + 1), c s • luc X s)
    ((natDegree_sub_le ..).trans (max_le ?_ ?_)) fun y hy => by simp [eval_finsetSum, v, H y hy]
  --> this : ∑ i, ∑ j, G i j • (luc X (e i) * luc X (e j)) - ∑ s ∈ range (2 * k + 1), c s • luc X s = 0
  · simpa [a, b, he] using congrArg φ (sub_eq_zero.1 this)
  --> ⊢ (∑ i, ∑ j, G i j • (luc X (e i) * luc X (e j))).natDegree ≤ 2 * k
  · refine natDegree_sum_le_of_forall_le _ _ fun i _ => natDegree_sum_le_of_forall_le _ _ fun j _ => ?_
    --> i : ι;  x✝¹ : i ∈ univ;  j : ι;  x✝ : j ∈ univ
    --> ⊢ (G i j • (luc X (e i) * luc X (e j))).natDegree ≤ 2 * k
    grw [natDegree_smul_le, natDegree_mul_le, natDegree_luc, natDegree_luc, (he i).2, (he j).2, two_mul]
  --> ⊢ (∑ s ∈ range (2 * k + 1), c s • luc X s).natDegree ≤ 2 * k
  · exact natDegree_sum_le_of_forall_le _ _ fun s hs => (natDegree_smul_le ..).trans ((natDegree_luc s).trans (mem_range_succ_iff.1 hs))
end lucas

end
end Exact
end

section -- Exact.Test
/-! The test, without reference to numerics.py. An untrusted program applies the half rings to a vector. It is also run on
random numbers that stand for the letters, and that identifies what it computes. -/
namespace Exact
open Matrix FL Finset
set_option maxHeartbeats 100000
variable {ι : Type} [Fintype ι] [DecidableEq ι] {p N n m s : ℕ}

def push (a : ℕ) (z : ℕ → ℕ) : ℕ → ℕ
  | 0 => a
  | k + 1 => z k

abbrev Pairs (ι : Type) (p : ℕ) := Submodule (ZMod p) (Matrix ι ι (ZMod p) × ((ℕ → ℕ) → ZMod p))

def longer (W : ℕ → Matrix ι ι (ZMod p)) (V : Pairs ι p) : Pairs ι p where
  carrier := {x | ∃ X : ℕ → Matrix ι ι (ZMod p), x.1 = ∑ s ∈ range 7, X s * W s ∧
    ∀ a : ℕ, (∑ s ∈ range 7, (a : ZMod p) ^ s • X s, fun z => x.2 (push a z)) ∈ V}
  zero_mem' := ⟨0, by simp, fun _ => by simp only [Pi.zero_apply, smul_zero, sum_const_zero]; /-> ⊢ (0, fun z => 0.2 (push x✝ z)) ∈ V -/ exact V.zero_mem⟩
  add_mem' := fun ⟨X, e, h⟩ ⟨Y, e', k⟩ => ⟨X + Y, by simp [e, e', add_mul, sum_add_distrib], fun a => by
    --> ⊢ (∑ s ∈ range 7, ↑a ^ s • (X + Y) s, fun z => (a✝ + b✝).2 (push a z)) ∈ V
    simp only [Pi.add_apply, smul_add, sum_add_distrib]; /-> ⊢ (∑ x ∈ range 7, ↑a ^ x • X x + ∑ x ∈ range 7, ↑a ^ x • Y x, fun z => (a✝ + b✝).2 (push a z)) ∈ V -/ exact V.add_mem (h a) (k a)⟩
  smul_mem' := fun c _ ⟨X, e, h⟩ => ⟨c • X, by simp [e, smul_sum], fun a => by
    --> ⊢ (∑ s ∈ range 7, ↑a ^ s • (c • X) s, fun z => (c • x✝¹).2 (push a z)) ∈ V
    simp only [Pi.smul_apply, smul_comm _ c, ← smul_sum]; /-> ⊢ (c • ∑ x ∈ range 7, ↑a ^ x • X x, fun z => (c • x✝¹).2 (push a z)) ∈ V -/ exact V.smul_mem c (h a)⟩

/-- The pairs `(M, f)` that are the same combination of words of length `n`, with the letters `W s` and `z k ^ s`. -/
def Rel (W : ℕ → Matrix ι ι (ZMod p)) : ℕ → Pairs ι p
  | 0 => .span _ {(1, 1)}
  | n + 1 => longer W (Rel W n)

section rel
variable {W : ℕ → Matrix ι ι (ZMod p)} {M : Matrix ι ι (ZMod p)} {f : (ℕ → ℕ) → ZMod p}

theorem rel_sum {α : Type} {t : Finset α} {M : α → _} {f : α → (ℕ → ℕ) → _} (h : ∀ i ∈ t, (M i, f i) ∈ Rel W n) :
    (∑ i ∈ t, M i, fun z => ∑ i ∈ t, f i z) ∈ Rel W n := by
  rw [← sum_fn, prod_mk_sum]; /-> ⊢ ∑ x ∈ t, (M x, f x) ∈ Rel W n -/ exact sum_mem h

theorem rel_right (h : (M, f) ∈ Rel W n) (hs : s < 7) :
    (M * W s, fun z => f (fun k => z (k + 1)) * (z 0 : ZMod p) ^ s) ∈ Rel W (n + 1) :=
  ⟨fun t => if t = s then M else 0, by simp [hs], fun a => by
    --> ⊢ (∑ s_1 ∈ range 7, ↑a ^ s_1 • (fun t => if t = s then M else 0) s_1, fun z => (M * W s, fun z => (f fun k => z (k + 1)) * ↑(z 0) ^ s).2 (push a z)) ∈ Rel W n
    convert Submodule.smul_mem _ ((a : ZMod p) ^ s) h using 1
    --> ⊢ … = ↑a ^ s • (M, f)
    ext1 <;> simp [hs, push, Pi.smul_def, mul_comm]⟩

theorem rel_left (h : (M, f) ∈ Rel W n) (hs : s < 7) : (W s * M, fun z => (z n : ZMod p) ^ s * f z) ∈ Rel W (n + 1) := by
  induction n generalizing M f with
  | zero =>
    --> h : (M, f) ∈ Rel W 0  ⊢ (W s * M, fun z => ↑(z 0) ^ s * f z) ∈ Rel W (0 + 1)
    obtain ⟨c, ⟨⟩⟩ := Submodule.mem_span_singleton.1 h
    --> c : ZMod p;  h : (c • (1, 1).1, c • (1, 1).2) ∈ Rel W 0
    --> ⊢ (W s * c • (1, 1).1, fun z => ↑(z 0) ^ s * (c • (1, 1).2) z) ∈ Rel W (0 + 1)
    simpa [mul_comm c] using rel_right h hs
  | succ n ih =>
    --> ih : ∀ {M : Matrix ι ι (ZMod p)} {f : (ℕ → ℕ) → ZMod p}, (M, f) ∈ Rel W n → (W s * M, fun z => ↑(z n) ^ s * f z) ∈ Rel W (n + 1)
    --> h : (M, f) ∈ Rel W (n + 1)  ⊢ (W s * M, fun z => ↑(z (n + 1)) ^ s * f z) ∈ Rel W (n + 1 + 1)
    obtain ⟨X, rfl : M = _, h⟩ := h
    --> X : ℕ → Matrix ι ι (ZMod p)
    --> h : ∀ (a : ℕ), (∑ s ∈ range 7, ↑a ^ s • X s, fun z => (∑ s ∈ range 7, X s * W s, f).2 (push a z)) ∈ Rel W n
    --> ⊢ (W s * ∑ s ∈ range 7, X s * W s, fun z => ↑(z (n + 1)) ^ s * f z) ∈ Rel W (n + 1 + 1)
    exact ⟨(W s * X ·), by simp [mul_sum, mul_assoc], fun a => by simpa [mul_sum, push] using ih (h a)⟩

theorem rel_half (j) (d : Word m) :
    (half (fun _ => W) j d, fun z => half (fun k s => (z k : ZMod p) ^ s) j d) ∈ Rel W (m + 2 + 2 * j) := by
  induction j generalizing d with
  | zero =>
    --> ⊢ (half (fun x => W) 0 d, fun z => half (fun k s => ↑(z k) ^ s) 0 d) ∈ Rel W (m + 2 + 2 * 0)
    refine rel_left (n := m + 1) ?_ (by decide)
    --> ⊢ (wd (fun x => W) d, fun z => wd (fun k s => ↑(z k) ^ s) d) ∈ Rel W (m + 1)
    induction m with
    --> d : Word 0  ⊢ (wd (fun x => W) d, fun z => wd (fun k s => ↑(z k) ^ s) d) ∈ Rel W (0 + 1)
    | zero => simpa [wd] using rel_left (W := W) (n := 0) (s := 6) (Submodule.mem_span_singleton_self _)
    --> ih : ∀ (d : Word m), (wd (fun x => W) d, fun z => wd (fun k s => ↑(z k) ^ s) d) ∈ Rel W (m + 1)
    --> d : Word (m + 1)  ⊢ (wd (fun x => W) d, fun z => wd (fun k s => ↑(z k) ^ s) d) ∈ Rel W (m + 1 + 1)
    | succ m ih => exact rel_left (ih _) (by omega)
  | succ j ih =>
    --> ih : ∀ (d : Word m), (half (fun x => W) j d, fun z => half (fun k s => ↑(z k) ^ s) j d) ∈ Rel W (m + 2 + 2 * j)
    --> ⊢ (half (fun x => W) (j + 1) d, fun z => half (fun k s => ↑(z k) ^ s) (j + 1) d) ∈ Rel W (m + 2 + 2 * (j + 1))
    exact rel_sum fun l _ => rel_sum fun r _ => rel_left (rel_right (rel_sum fun u _ => zsmul_mem (ih u) (ln l d r u)) (by omega)) (by omega)

theorem rel_zero [Fact p.Prime] {P D} (h : (M, f) ∈ Rel W n) (hN : N ≤ p) (hn : n ≤ D) (o : Often N (6 * D) P)
    (H : ∀ z, P z → f z = 0) : M = 0 := by
  induction n generalizing M f P D with
  | zero =>
    --> h : (M, f) ∈ Rel W 0;  hn : 0 ≤ D
    obtain ⟨c, ⟨⟩⟩ := Submodule.mem_span_singleton.1 h
    --> c : ZMod p;  H : ∀ (z : ℕ → ℕ), P z → (c • (1, 1).2) z = 0
    --> h : (c • (1, 1).1, c • (1, 1).2) ∈ Rel W 0  ⊢ c • (1, 1).1 = 0
    obtain ⟨z, hz⟩ := o.exists
    --> z : ℕ → ℕ;  hz : P z
    obtain rfl : c = 0 := by simpa using H z hz
    --> ⊢ 0 • (1, 1).1 = 0
    exact zero_smul ..
  | succ n ih =>
    --> ih : ∀ {M : Matrix ι ι (ZMod p)} {f : (ℕ → ℕ) → ZMod p} {P : (ℕ → ℕ) → Prop} {D : ℕ}, (M, f) ∈ Rel W n → n ≤ D → Often N (6 * D) P → (∀ (z : ℕ → ℕ), P z → f z = 0) → M = 0
    --> h : (M, f) ∈ Rel W (n + 1);  hn : n + 1 ≤ D
    obtain ⟨X, rfl : M = _, h⟩ := h
    --> X : ℕ → Matrix ι ι (ZMod p)
    --> h : ∀ (a : ℕ), (∑ s ∈ range 7, ↑a ^ s • X s, fun z => (∑ s ∈ range 7, X s * W s, f).2 (push a z)) ∈ Rel W n
    --> ⊢ ∑ s ∈ range 7, X s * W s = 0
    obtain ⟨D, rfl⟩ := Nat.exists_eq_add_one.2 (by omega : 0 < D)
    --> hn : n + 1 ≤ D + 1;  o : Often N (6 * (D + 1)) P
    have o := Often.step (c := 6 * D) (k := 6) o (fun a z => f (push a z) = 0) fun z hz =>
      (congrArg f (by ext (_ | _) <;> rfl)).trans (H z hz)
    --> o : Many N 6 fun a => Often N (6 * D) fun z => f (push a z) = 0
    refine sum_eq_zero fun s hs => mul_eq_zero_of_left (Matrix.ext fun i j => o.coeff hN (c := (X · i j)) (fun a o => ?_) hs) _
    --> s : ℕ;  hs : s ∈ range 7;  i j : ι;  a : ℕ;  o : Often N (6 * D) fun z => f (push a z) = 0
    --> ⊢ ∑ s ∈ range (6 + 1), ↑a ^ s * X s i j = 0
    simpa [Matrix.sum_apply] using congrFun₂ (ih (h a) (by omega) o fun _ => id) i j
end rel

/-- Node `n` is the mixture `op n < 7` of the letters times node `src n 0`, or a combination of `cnt n` nodes, with the input added at level 0. -/
structure Prog where
  size : ℕ
  (op lev cnt mate : ℕ → ℕ)
  (src coef ratio : ℕ → ℕ → ℕ)
  mate_lt : ∀ s < 7, mate s < 7
  ok : ∀ n < size, (7 ≤ op n ∨ 0 < cnt n) ∧ ∀ k < cnt n, src n k < n ∧ lev n = lev (src n k) + if op n < 7 then 1 else 0

def Prog.mix (G : Prog) (p) {V : Type} [Add V] [SMul (ZMod p) V] (L : ℕ → V) (s : ℕ) : V :=
  (G.ratio p s : ZMod p) • L s + (if G.mate s = s then 0 else (G.ratio p (s + 7) : ZMod p)) • L (G.mate s)

def Prog.Runs (G : Prog) (W : ℕ → Matrix ι ι (ZMod p)) (u : ι → ZMod p) (z : ℕ → ℕ) (v : ℕ → (ι → ZMod p) × ZMod p) : Prop :=
  ∀ n < G.size, v n = if G.op n < 7 then
      (G.mix p W (G.op n) *ᵥ (v (G.src n 0)).1, G.mix p (fun s => (z (G.lev (G.src n 0)) : ZMod p) ^ s) (G.op n) * (v (G.src n 0)).2)
    else ∑ k ∈ range (G.cnt n), (G.ratio p (G.coef n k) : ZMod p) • v (G.src n k) + if G.lev n = 0 then (u, 1) else 0

theorem Prog.rel (G : Prog) (W : ℕ → Matrix ι ι (ZMod p)) (hn : n < G.size) :
    ∃ x ∈ Rel W (G.lev n), ∀ {u z v}, G.Runs W u z v → v n = (x.1 *ᵥ u, x.2 z) := by
  induction n using Nat.strong_induction_on with | _ n ih
  --> ih : ∀ m < n, m < G.size → ∃ x ∈ Rel W (G.lev m), ∀ {u : ι → ZMod p} {z : ℕ → ℕ} {v : ℕ → (ι → ZMod p) × ZMod p}, G.Runs W u z v → v m = (x.1 *ᵥ u, x.2 z)
  obtain ⟨h0, h⟩ := G.ok n hn
  --> h0 : 7 ≤ G.op n ∨ 0 < G.cnt n
  --> h : ∀ k < G.cnt n, G.src n k < n ∧ G.lev n = G.lev (G.src n k) + if G.op n < 7 then 1 else 0
  choose! x hx e using fun k hk => ih _ (h k hk).1 ((h k hk).1.trans hn)
  --> x : ℕ → Matrix ι ι (ZMod p) × ((ℕ → ℕ) → ZMod p);  hx : ∀ k < G.cnt n, x k ∈ Rel W (G.lev (G.src n k))
  --> e : ∀ k < G.cnt n, ∀ {u : ι → ZMod p} {z : ℕ → ℕ} {v : ℕ → (ι → ZMod p) × ZMod p}, G.Runs W u z v → v (G.src n k) = ((x k).1 *ᵥ u, (x k).2 z)
  by_cases o : G.op n < 7
  --> o : G.op n < 7
  · replace h0 := h0.resolve_left o.not_ge
    --> h0 : 0 < G.cnt n
    rw [(h 0 h0).2, if_pos o]
    --> ⊢ ∃ x ∈ Rel W (G.lev (G.src n 0) + 1), …
    refine ⟨G.mix p (fun s => (W s * (x 0).1, fun z => z (G.lev (G.src n 0)) ^ s * (x 0).2 z)) (G.op n),
      add_mem (Submodule.smul_mem _ _ (rel_left (hx 0 h0) o)) (Submodule.smul_mem _ _ (rel_left (hx 0 h0) (G.mate_lt _ o))), fun r => ?_⟩
    --> u✝ : ι → ZMod p;  z✝ : ℕ → ℕ;  v✝ : ℕ → (ι → ZMod p) × ZMod p;  r : G.Runs W u✝ z✝ v✝
    --> ⊢ v✝ n = ((G.mix p (fun s => (W s * (x 0).1, fun z => ↑(z (G.lev (G.src n 0))) ^ s * (x 0).2 z)) (G.op n)).1 *ᵥ u✝, (G.mix p (fun s => (W s * (x 0).1, fun z => ↑(z (G.lev (G.src n 0))) ^ s * (x 0).2 z)) (G.op n)).2 z✝)
    rw [r n hn, if_pos o, e 0 h0 r]
    --> ⊢ (G.mix p W (G.op n) *ᵥ ((x 0).1 *ᵥ u✝, (x 0).2 z✝).1, G.mix p (fun s => ↑(z✝ (G.lev (G.src n 0))) ^ s) (G.op n) * ((x 0).1 *ᵥ u✝, (x 0).2 z✝).2) = …
    simp [mix, -ite_smul, add_mul, mul_assoc]
  --> o : ¬G.op n < 7
  · refine ⟨∑ k ∈ range (G.cnt n), (G.ratio p (G.coef n k) : ZMod p) • x k + if G.lev n = 0 then (1, 1) else 0,
      add_mem (sum_mem fun k hk => Submodule.smul_mem _ _ ?_) ?_, fun r => ?_⟩
    --> k : ℕ;  hk : k ∈ range (G.cnt n)  ⊢ x k ∈ Rel W (G.lev n)
    · rw [(h k (mem_range.1 hk)).2, if_neg o]; /-> ⊢ x k ∈ Rel W (G.lev (G.src n k) + 0) -/ exact hx k (mem_range.1 hk)
    --> ⊢ (if G.lev n = 0 then (1, 1) else 0) ∈ Rel W (G.lev n)
    · split_ifs with l
      --> l : G.lev n = 0  ⊢ (1, 1) ∈ Rel W (G.lev n)
      exacts [l ▸ Submodule.mem_span_singleton_self _, zero_mem _]
    --> u✝ : ι → ZMod p;  z✝ : ℕ → ℕ;  v✝ : ℕ → (ι → ZMod p) × ZMod p;  r : G.Runs W u✝ z✝ v✝
    --> ⊢ v✝ n = ((∑ k ∈ range (G.cnt n), ↑(G.ratio p (G.coef n k)) • x k + if G.lev n = 0 then (1, 1) else 0).1 *ᵥ u✝, (∑ k ∈ range (G.cnt n), ↑(G.ratio p (G.coef n k)) • x k + if G.lev n = 0 then (1, 1) else 0).2 z✝)
    · rw [r n hn, if_neg o, sum_congr rfl fun k hk => by rw [e k (mem_range.1 hk) r]]
      --> ⊢ (∑ k ∈ range (G.cnt n), ↑(G.ratio p (G.coef n k)) • ((x k).1 *ᵥ u✝, (x k).2 z✝) + if G.lev n = 0 then (u✝, 1) else 0) = …
      split_ifs <;> simp [← prod_mk_sum, add_mulVec, sum_mulVec, smul_mulVec]

/-- The claim `∑ t < nt, wt t * tr (wid t) (hei t) = hint 0`. Pass `b < B` probes the columns with `blk i = b`. -/
structure Claim (ι : Type) where
  (nt B M : ℕ)
  (wid hei : ℕ → ℕ)
  (wt hint : ℕ → ℤ)
  out : ℕ → ℕ → ℕ → ℕ
  (blk pos : ι → ℕ)
  ok : ∀ i, (0 < pos i ∧ pos i ≤ M) ∧ blk i < B ∧ ∀ j, blk i ≠ blk j ∨ pos i ≠ pos j ∨ i = j

def enc (w : Word m) : ℕ := finFunctionFinEquiv w
theorem enc_lt (w : Word m) : enc w < 6 ^ m := Fin.is_lt _

namespace Claim
variable (C : Claim ι) (G : Prog) (W : ℕ → Matrix ι ι ℤ)

def input (y : ZMod p) (b : ℕ) (i : ι) : ZMod p := if C.blk i = b then luc y (C.pos i) else 0

def Round (p y : ℕ) (z : ℕ → ℕ) : Prop := ∃ v : ℕ → ℕ → (ι → ZMod p) × ZMod p,
  (∀ b < C.B, G.Runs (fun s => (W s).map Int.cast) (C.input y b) z (v b)) ∧
  (∀ b < C.B, ∀ t < C.nt, ∀ s < 2, ∀ w : Word (C.wid t), (v b (C.out t s (enc w))).2 = half (fun k s => (z k : ZMod p) ^ s) ((C.hei t + s) / 2) w) ∧
  ∑ b ∈ range C.B, ∑ t ∈ range C.nt, C.wt t * ∑ w : Word (C.wid t), ∑ i, (-1) ^ C.pos i *
    ((v b (C.out t 0 (enc (J ∘ w)))).1 i * (v b (C.out t 1 (enc w))).1 i) = ∑ k ∈ range (2 * C.M + 1), C.hint k * luc (y : ZMod p) k

def Levels (D : ℕ) : Prop := ∀ t < C.nt, ∀ s < 2, ∀ w < 6 ^ C.wid t,
  C.out t s w < G.size ∧ G.lev (C.out t s w) = C.wid t + 2 + 2 * ((C.hei t + s) / 2) ∧ G.lev (C.out t s w) ≤ D

def total : ℤ := ∑ t ∈ range C.nt, C.wt t * tr W C.pos (C.wid t) (C.hei t)

theorem dvd [Fact p.Prime] {D} (hl : C.Levels G D) (hN : N ≤ p) (h : Many N (2 * C.M) fun y => Often N (6 * D) (C.Round G W p y)) :
    (p : ℤ) ∣ (C.total W - C.hint 0) * 2 := by
  have := h.lucas hN (fun i j => (if C.blk j = C.blk i then 1 else 0) * ∑ t ∈ range C.nt, C.wt t *
    gram (K := ZMod p) (fun s => (W s).map Int.cast) C.pos (C.wid t) (C.hei t) i j) (C.hint ·) (fun i => (C.ok i).1) fun y o => ?_
  --> this : (∑ i, ∑ j, ((if C.blk j = C.blk i then 1 else 0) * ∑ t ∈ range C.nt, ↑(C.wt t) * gram (fun s => (W s).map Int.cast) C.pos (C.wid t) (C.hei t) i j) * if C.pos i = C.pos j then (-1) ^ C.pos i * 2 else 0) = ↑(C.hint 0) * 2
  · rw [← ZMod.intCast_zmod_eq_zero_iff_dvd, total]
    --> ⊢ ↑((∑ t ∈ range C.nt, C.wt t * tr W C.pos (C.wid t) (C.hei t) - C.hint 0) * 2) = 0
    push_cast [map_tr]
    --> ⊢ (∑ x ∈ range C.nt, ↑(C.wt x) * tr (fun s => (W s).map Int.cast) C.pos (C.wid x) (C.hei x) - ↑(C.hint 0)) * 2 = 0
    rw [sub_mul, ← this, sub_eq_zero]
    --> ⊢ (∑ x ∈ range C.nt, …) * 2 = ∑ i, ∑ j, ((if C.blk j = C.blk i then 1 else 0) * ∑ t ∈ range C.nt, ↑(C.wt t) * gram (fun s => (W s).map Int.cast) C.pos (C.wid t) (C.hei t) i j) * if C.pos i = C.pos j then (-1) ^ C.pos i * 2 else 0
    refine .trans ?_ (Fintype.sum_congr _ _ fun i => (Fintype.sum_eq_single i fun j h => ?_).symm)
    --> ⊢ … = ∑ a, ((if C.blk a = C.blk a then 1 else 0) * ∑ t ∈ range C.nt, ↑(C.wt t) * gram (fun s => (W s).map Int.cast) C.pos (C.wid t) (C.hei t) a a) * if C.pos a = C.pos a then (-1) ^ C.pos a * 2 else 0
    · einsum [tr]
    --> i j : ι;  h : j ≠ i
    --> ⊢ (((if C.blk j = C.blk i then 1 else 0) * ∑ t ∈ range C.nt, ↑(C.wt t) * gram (fun s => (W s).map Int.cast) C.pos (C.wid t) (C.hei t) i j) * if C.pos i = C.pos j then (-1) ^ C.pos i * 2 else 0) = 0
    · have := (C.ok i).2.2 j
      --> this : C.blk i ≠ C.blk j ∨ C.pos i ≠ C.pos j ∨ i = j
      split_ifs <;> first | ring1 | tauto
  --> y : ℕ;  o : Often N (6 * D) (C.Round G W p y)
  --> ⊢ ∑ i, ∑ j, ((if C.blk j = C.blk i then 1 else 0) * ∑ t ∈ range C.nt, ↑(C.wt t) * gram (fun s => (W s).map Int.cast) C.pos (C.wid t) (C.hei t) i j) * (luc (↑y) (C.pos i) * luc (↑y) (C.pos j)) = ∑ s ∈ range (2 * C.M + 1), ↑(C.hint s) * luc (↑y) s
  obtain ⟨z, v, r, -, e⟩ := o.exists
  --> z : ℕ → ℕ;  v : ℕ → ℕ → (ι → ZMod p) × ZMod p
  --> r : ∀ b < C.B, G.Runs (fun s => (W s).map Int.cast) (C.input (↑y) b) z (v b)
  --> e : ∑ b ∈ range C.B, ∑ t ∈ range C.nt, ↑(C.wt t) * ∑ w, ∑ i, (-1) ^ C.pos i * ((v b (C.out t 0 (enc (FL.J ∘ w)))).1 i * (v b (C.out t 1 (enc w))).1 i) = ∑ k ∈ range (2 * C.M + 1), ↑(C.hint k) * luc (↑y) k
  have k {b t} (hb : b ∈ range C.B) (ht : t ∈ range C.nt) (s) (hs : s < 2) (w : Word (C.wid t)) :
      (v b (C.out t s (enc w))).1 = half (fun _ s => (W s).map Int.cast) ((C.hei t + s) / 2) w *ᵥ C.input (y : ZMod p) b := by
    rw [mem_range] at hb ht
    --> hb : b < C.B;  ht : t < C.nt
    obtain ⟨a, l, c⟩ := hl t ht s hs _ (enc_lt w)
    --> a : C.out t s (enc w) < G.size;  l : G.lev (C.out t s (enc w)) = C.wid t + 2 + 2 * ((C.hei t + s) / 2)
    --> c : G.lev (C.out t s (enc w)) ≤ D
    obtain ⟨x, hx, e⟩ := G.rel (p := p) (fun s => (W s).map Int.cast) a
    --> x : Matrix ι ι (ZMod p) × ((ℕ → ℕ) → ZMod p)
    --> hx : x ∈ Rel (fun s => (W s).map Int.cast) (G.lev (C.out t s (enc w)))
    --> e : ∀ {u : ι → ZMod p} {z : ℕ → ℕ} {v : ℕ → (ι → ZMod p) × ZMod p}, G.Runs (fun s => (W s).map Int.cast) u z v → v (C.out t s (enc w)) = (x.1 *ᵥ u, x.2 z)
    rw [l] at hx c
    --> c : C.wid t + 2 + 2 * ((C.hei t + s) / 2) ≤ D
    --> hx : x ∈ Rel (fun s => (W s).map Int.cast) (C.wid t + 2 + 2 * ((C.hei t + s) / 2))
    rw [e (r b hb), sub_eq_zero.1 <| rel_zero (sub_mem hx (rel_half ((C.hei t + s) / 2) w)) hN c o fun z ⟨v, r, h, _⟩ =>
      sub_eq_zero.2 ((congrArg Prod.snd (e (r b hb))).symm.trans (h b hb t ht s hs w))]
  --> k : ∀ {b t : ℕ}, b ∈ range C.B → t ∈ range C.nt → ∀ s < 2, ∀ (w : Word (C.wid t)), (v b (C.out t s (enc w))).1 = half (fun x s => (W s).map Int.cast) ((C.hei t + s) / 2) w *ᵥ C.input (↑y) b
  rw [← e]
  --> ⊢ … = ∑ b ∈ range C.B, ∑ t ∈ range C.nt, ↑(C.wt t) * ∑ w, ∑ i, (-1) ^ C.pos i * ((v b (C.out t 0 (enc (FL.J ∘ w)))).1 i * (v b (C.out t 1 (enc w))).1 i)
  simp +contextual only [k, zero_lt_two, one_lt_two]
  --> ⊢ … = ∑ x ∈ range C.B, ∑ x_1 ∈ range C.nt, ↑(C.wt x_1) * ∑ x_2, ∑ x_3, (-1) ^ C.pos x_3 * ((half (fun x s => (W s).map Int.cast) ((C.hei x_1 + 0) / 2) (FL.J ∘ x_2) *ᵥ C.input (↑y) x) x_3 * (half (fun x s => (W s).map Int.cast) ((C.hei x_1 + 1) / 2) x_2 *ᵥ C.input (↑y) x) x_3)
  have u (i j) (x : ZMod p) : (if C.blk j = C.blk i then 1 else 0) * x * (luc (y : ZMod p) (C.pos i) * luc (y : ZMod p) (C.pos j)) =
      x * ∑ b ∈ range C.B, C.input (y : ZMod p) b i * C.input (y : ZMod p) b j := by
    simp [input, (C.ok _).2.1, eq_comm]
  simp only [u]
  --> ⊢ ∑ x, ∑ x_1, (∑ t ∈ range C.nt, ↑(C.wt t) * gram (fun s => (W s).map Int.cast) C.pos (C.wid t) (C.hei t) x x_1) * ∑ b ∈ range C.B, C.input (↑y) b x * C.input (↑y) b x_1 = …
  einsum [gram, add_zero]

/-- The first random number selects the prime `P a`, which is selected by at most `t` numbers. -/
theorem sound {D t k} (P idx : ℕ → ℕ) (hl : C.Levels G D) (hc : 31623 * (6 * D + 2 * C.M + k * t) < N)
    (hb : |(C.total W - C.hint 0) * 2| < N ^ (k + 1))
    (h : Prob.Likely fun d => ∀ r < 2, letI z := (Chance.randint (Chance.part d r) · N)
      ((P (z 0)).Prime ∧ N ≤ P (z 0) ∧ ∃ i < t, idx (P (z 0)) + i = z 0) ∧ C.Round G W (P (z 0)) (z 1) fun k => z (k + 2)) :
    C.total W = C.hint 0 := by
  let Q (a) (z : ℕ → ℕ) := ((P a).Prime ∧ N ≤ P a ∧ ∃ i < t, idx (P a) + i = a) ∧ C.Round G W (P a) (z 0) fun k => z (k + 1)
  have := ((often (P := fun z => Q (z 0) fun k => z (k + 1)) h hc).step Q fun _ => id).primes idx (by omega) hb fun a o => ?_
  --> this : (C.total W - C.hint 0) * 2 = 0
  · omega
  --> a : ℕ;  o : Often N (6 * D + 2 * C.M) (Q a)
  --> ⊢ ∃ p, Nat.Prime p ∧ N ≤ p ∧ ↑p ∣ (C.total W - C.hint 0) * 2 ∧ ∃ i < t, idx p + i = a
  obtain ⟨-, ⟨hp, hN, i⟩, -⟩ := o.exists
  --> hp : Nat.Prime (P a);  hN : N ≤ P a;  i : ∃ i < t, idx (P a) + i = a
  have := Fact.mk hp
  --> this : Fact (Nat.Prime (P a))
  exact ⟨_, hp, hN, C.dvd G W hl hN (o.step _ fun _ h => h.2), i⟩

end Claim
end Exact
end

section -- Link.Carl
/-! Carleman's inequality with the sharp second coefficient. -/
namespace Link
open TN Matrix Polynomial Real Finset
variable {m : Type} [Fintype m] [DecidableEq m] {Y : Matrix m m ℝ} {p : ℝ[X]} {ε : ℝ}

theorem second (h : Carl.Grow p 1 ε) (e0 : 0 ≤ ε) (a : p.coeff 0 = 1) (b : p.coeff 1 = 0) : |p.coeff 2| ≤ ε / 2 := by
  obtain ⟨q, e⟩ : X ^ 2 ∣ p - 1 := X_pow_dvd_iff.2 fun i _ => by interval_cases i <;> simp [a, b, coeff_one]
  obtain rfl := sub_eq_iff_eq_add.1 e
  --> h : Carl.Grow (X ^ 2 * q + 1) 1 ε;  a : (X ^ 2 * q + 1).coeff 0 = 1;  b : (X ^ 2 * q + 1).coeff 1 = 0
  --> e : X ^ 2 * q + 1 - 1 = X ^ 2 * q  ⊢ |(X ^ 2 * q + 1).coeff 2| ≤ ε / 2
  have k (w : ℂ) (s : ℝ) (ws : w ^ 2 = s) (w1 : ‖w‖ = 1) : ∀ r : ℝ, s * (aeval (r * w) q).re ≤ ε / 2 * exp (ε * r ^ 2 / 2) := by
    refine (dense_compl_singleton 0).induction (fun r (r0 : r ≠ 0) => le_of_mul_le_mul_left ?_ (sq_pos_iff.2 r0)) (isClosed_le (by fun_prop) (by fun_prop))
    --> r : ℝ;  r0 : r ≠ 0  ⊢ r ^ 2 * (s * ((aeval (↑r * w)) q).re) ≤ r ^ 2 * (ε / 2 * rexp (ε * r ^ 2 / 2))
    have a := (Complex.re_le_norm _).trans (h (r * w))
    --> a : ((aeval (↑r * w)) (X ^ 2 * q + 1)).re ≤ 1 * rexp (ε * ‖↑r * w‖ ^ 2 / 2)
    have b := mul_le_mul_of_nonneg_right (one_sub_le_exp_neg (ε * r ^ 2 / 2)) (exp_nonneg (ε * r ^ 2 / 2))
    --> b : (1 - ε * r ^ 2 / 2) * rexp (ε * r ^ 2 / 2) ≤ rexp (-(ε * r ^ 2 / 2)) * rexp (ε * r ^ 2 / 2)
    simp [mul_pow, ws, w1, ← Complex.ofReal_pow, ← exp_add] at a b
    --> a : r ^ 2 * s * ((aeval (↑r * w)) q).re + 1 ≤ rexp (ε * r ^ 2 / 2)
    --> b : (1 - ε * r ^ 2 / 2) * rexp (ε * r ^ 2 / 2) ≤ 1
    linr [a, b]
  have a := k 1 1 (by simp) (by simp) 0; have b := k .I (-1) (by simp) (by simp) 0
  --> a : 1 * ((aeval (↑0 * 1)) q).re ≤ ε / 2 * rexp (ε * 0 ^ 2 / 2)
  --> b : -1 * ((aeval (↑0 * Complex.I)) q).re ≤ ε / 2 * rexp (ε * 0 ^ 2 / 2)
  simp [← coeff_zero_eq_aeval_zero', coeff_X_pow_mul', coeff_one] at a b ⊢
  --> a : q.coeff 0 ≤ ε / 2;  b : -q.coeff 0 ≤ ε / 2  ⊢ |q.coeff 0| ≤ ε / 2
  exact abs_le'.2 ⟨a, b⟩

theorem recur (h : hs2 Y ≤ ε) (e0 : 0 < ε) (u v : m → ℝ) (n : ℕ) : |u ⬝ᵥ (Y ^ n) *ᵥ v| ≤
    1.65 * (vn u * vn v) * carl ε n + ∑ a ∈ Icc 2 n, (if a = 2 then 0.501 * ε else carl ε a) * |u ⬝ᵥ (Y ^ (n - a)) *ᵥ v| := by
  obtain ⟨D, d0, d1, g, k, -⟩ := Carl.core (h.trans_lt (c := 1.0005 * ε) (by linr [e0]))
  --> D : ℝ[X];  d0 : D.coeff 0 = 1;  d1 : D.coeff 1 = 0;  g : Carl.Grow D 1 (1.0005 * ε)
  --> k : ∀ (u v : m → ℝ), ∃ N, Carl.Grow N (1.65 * (vn u * vn v)) (1.0005 * ε) ∧ ∀ (n : ℕ), N.coeff n = ∑ a ∈ range (n + 1), D.coeff a * u ⬝ᵥ Y ^ (n - a) *ᵥ v
  obtain ⟨N, G, e⟩ := k u v
  --> N : ℝ[X];  G : Carl.Grow N (1.65 * (vn u * vn v)) (1.0005 * ε)
  --> e : ∀ (n : ℕ), N.coeff n = ∑ a ∈ range (n + 1), D.coeff a * u ⬝ᵥ Y ^ (n - a) *ᵥ v
  replace e := e n
  --> e : N.coeff n = ∑ a ∈ range (n + 1), D.coeff a * u ⬝ᵥ Y ^ (n - a) *ᵥ v
  rw [← sum_subset (s₁ := insert 0 (Icc 2 n)) (fun a => by simp; omega)
    fun a b c => by rw [show a = 1 by simp at b c; omega, d1, zero_mul], sum_insert (by simp), d0, one_mul, n.sub_zero] at e
  --> e : N.coeff n = u ⬝ᵥ Y ^ n *ᵥ v + ∑ x ∈ Icc 2 n, D.coeff x * u ⬝ᵥ Y ^ (n - x) *ᵥ v
  grw [eq_sub_of_add_eq e.symm, abs_sub, G.le_carl e0, abs_sum_le_sum_abs]
  --> ⊢ 1.65 * (vn u * vn v) * carl ε n + ∑ i ∈ Icc 2 n, |D.coeff i * u ⬝ᵥ Y ^ (n - i) *ᵥ v| ≤ …
  simp only [abs_mul]; gcongr
  --> x : ℕ;  a✝ : x ∈ Icc 2 n  ⊢ |D.coeff x| ≤ if x = 2 then 0.501 * ε else carl ε x
  split_ifs with a
  --> a : x = 2  ⊢ |D.coeff x| ≤ 0.501 * ε
  · linr [a ▸ second g (by positivity) d0 d1, e0.le]
  --> a : ¬x = 2  ⊢ |D.coeff x| ≤ carl ε x
  · grw [g.le_carl e0, one_mul]

end Link
end

section -- Link.Arn
/-! Arnoldi's process writes the series of moments as `∑ n l * X ^ l * G l`. The subdiagonal bounds `n l`, and the other entries bound `G l`. -/
namespace Link.Arn
open TN Matrix PowerSeries Finset
noncomputable section
set_option maxHeartbeats 200000
variable {m : Type} [Fintype m] [DecidableEq m] (Y Z : Matrix m m ℝ) (u v q : m → ℝ) {l j : ℕ} {η E a r : ℝ} {G : ℝ⟦X⟧}

def ser : ℝ⟦X⟧ := .mk fun k => u ⬝ᵥ (Z ^ k) *ᵥ v
def trs : ℝ⟦X⟧ := .mk fun k => (Z ^ k).trace

theorem ser_eq : ser Z u v = C (u ⬝ᵥ v) + X * ser Z (u ᵥ* Z) v := by
  ext (_ | k) <;> simp [ser, pow_succ', dotProduct_mulVec]

theorem ser_rank (c) (e : Y = Z + vecMulVec c q) : ser Y u v = ser Z u v + X * (ser Z u c * ser Y q v) := by
  ext k; induction k generalizing u with
  --> ⊢ (coeff 0) (ser Y u v) = (coeff 0) (ser Z u v + X * (ser Z u c * ser Y q v))
  | zero => simp [ser]
  | succ k ih =>
    --> k : ℕ
    --> ih : ∀ (u : m → ℝ), (coeff k) (ser Y u v) = (coeff k) (ser Z u v + X * (ser Z u c * ser Y q v))
    --> ⊢ (coeff (k + 1)) (ser Y u v) = (coeff (k + 1)) (ser Z u v + X * (ser Z u c * ser Y q v))
    have : u ᵥ* Y = u ᵥ* Z + (u ⬝ᵥ c) • q := by rw [e, vecMul_add, vecMul_vecMulVec]
    replace ih := ih (u ᵥ* Z)
    --> ih : (coeff k) (ser Y (u ᵥ* Z) v) = (coeff k) (ser Z (u ᵥ* Z) v + X * (ser Z (u ᵥ* Z) c * ser Y q v))
    rw [ser_eq Y u, ser_eq Z u v, ser_eq Z u c, this, add_mul, mul_assoc]
    --> ⊢ (coeff (k + 1)) (C (u ⬝ᵥ v) + X * ser Y (u ᵥ* Z + (u ⬝ᵥ c) • q) v) = (coeff (k + 1)) (C (u ⬝ᵥ v) + X * ser Z (u ᵥ* Z) v + X * (C (u ⬝ᵥ c) * ser Y q v + X * (ser Z (u ᵥ* Z) c * ser Y q v)))
    simp [ser] at ih ⊢; /-> ih : u ᵥ* Z ⬝ᵥ Y ^ k *ᵥ v = u ᵥ* Z ⬝ᵥ Z ^ k *ᵥ v + (coeff k) (X * ((PowerSeries.mk fun k => u ᵥ* Z ⬝ᵥ Z ^ k *ᵥ c) * PowerSeries.mk fun k => q ⬝ᵥ Y ^ k *ᵥ v))  ⊢ u ᵥ* Z ⬝ᵥ Y ^ k *ᵥ v + u ⬝ᵥ c * q ⬝ᵥ Y ^ k *ᵥ v = u ᵥ* Z ⬝ᵥ Z ^ k *ᵥ v + (u ⬝ᵥ c * q ⬝ᵥ Y ^ k *ᵥ v + (coeff k) (X * ((PowerSeries.mk fun k => u ᵥ* Z ⬝ᵥ Z ^ k *ᵥ c) * PowerSeries.mk fun k => q ⬝ᵥ Y ^ k *ᵥ v))) -/ linr [ih]

theorem trs_rank (q1 : q ⬝ᵥ q = 1) (e : Y = Z + vecMulVec (Y *ᵥ q) q) : X * d⁄dX ℝ (ser Y q q) = (trs Y - trs Z) * ser Y q q := by
  have t (Z : Matrix m m ℝ) : trs Z = ∑ i, ser Z (Pi.single i 1) (Pi.single i 1) := by ext; /-> n✝ : ℕ  ⊢ (coeff n✝) (trs Z) = (coeff n✝) (∑ i, ser Z (Pi.single i 1) (Pi.single i 1)) -/ simp [trs, ser, Matrix.trace]
  trans X * ∑ i, ser Y q (Pi.single i 1) * ser Y (Pi.single i 1) (Y *ᵥ q)
  --> ⊢ X * (d⁄dX ℝ) (ser Y q q) = X * ∑ i, ser Y q (Pi.single i 1) * ser Y (Pi.single i 1) (Y *ᵥ q)
  · congr 1; ext k
    --> k : ℕ
    --> ⊢ (coeff k) ((d⁄dX ℝ) (ser Y q q)) = (coeff k) (∑ i, ser Y q (Pi.single i 1) * ser Y (Pi.single i 1) (Y *ᵥ q))
    rw [map_sum, coeff_derivative]; simp only [coeff_mul]
    --> ⊢ (coeff (k + 1)) (ser Y q q) * (↑k + 1) = ∑ x, ∑ p ∈ HasAntidiagonal.antidiagonal k, (coeff p.1) (ser Y q (Pi.single x 1)) * (coeff p.2) (ser Y (Pi.single x 1) (Y *ᵥ q))
    rw [sum_comm, sum_eq_card_nsmul (b := q ⬝ᵥ (Y ^ (k + 1)) *ᵥ q) fun p a => ?_]; /-> ⊢ (coeff (k + 1)) (ser Y q q) * (↑k + 1) = #(HasAntidiagonal.antidiagonal k) • (q ⬝ᵥ Y ^ (k + 1) *ᵥ q) -/ simp [ser, mul_comm]
    --> p : ℕ × ℕ;  a : p ∈ HasAntidiagonal.antidiagonal k  ⊢ ∑ x, … = q ⬝ᵥ Y ^ (k + 1) *ᵥ q
    rw [← mem_antidiagonal.1 a, pow_succ, pow_add, mul_assoc, ← mulVec_mulVec, dotProduct_mulVec]
    --> ⊢ … = q ᵥ* Y ^ p.1 ⬝ᵥ (Y ^ p.2 * Y) *ᵥ q
    exact sum_congr rfl fun _ _ => by simp only [ser, coeff_mk, dotProduct_mulVec q]; /-> x✝¹ : m;  x✝ : x✝¹ ∈ univ  ⊢ q ᵥ* Y ^ p.1 ⬝ᵥ Pi.single x✝¹ 1 * Pi.single x✝¹ 1 ⬝ᵥ Y ^ p.2 *ᵥ Y *ᵥ q = (q ᵥ* Y ^ p.1) x✝¹ * ((Y ^ p.2 * Y) *ᵥ q) x✝¹ -/ simp
  --> ⊢ X * ∑ i, ser Y q (Pi.single i 1) * ser Y (Pi.single i 1) (Y *ᵥ q) = (trs Y - trs Z) * ser Y q q
  · rw [t, t, ← sum_sub_distrib, Finset.mul_sum, Finset.sum_mul]
    --> ⊢ ∑ i, X * (ser Y q (Pi.single i 1) * ser Y (Pi.single i 1) (Y *ᵥ q)) = ∑ i, (ser Y (Pi.single i 1) (Pi.single i 1) - ser Z (Pi.single i 1) (Pi.single i 1)) * ser Y q q
    have : ser Y q q = 1 + X * ser Y q (Y *ᵥ q) := by ext (_ | k) <;> simp [ser, pow_succ, q1]
    exact sum_congr rfl fun i _ => by simp only [ser_rank Y Z (Pi.single i 1) _ _ _ e, this]; /-> i : m;  x✝ : i ∈ univ  ⊢ X * (ser Y q (Pi.single i 1) * (ser Z (Pi.single i 1) (Y *ᵥ q) + X * (ser Z (Pi.single i 1) (Y *ᵥ q) * ser Y q (Y *ᵥ q)))) = (… + X * (ser Z (Pi.single i 1) (Y *ᵥ q) * ser Y q (Pi.single i 1)) - ser Z (Pi.single i 1) (Pi.single i 1)) * (1 + X * ser Y q (Y *ᵥ q)) -/ ring

theorem step : ∃ (Z : Matrix m m ℝ) (u' v' : m → ℝ) (g : ℝ⟦X⟧) (h : ℝ), 0 ≤ h ∧ (Y.trace - trace Z) ^ 2 + h + hs2 Z ≤ hs2 Y ∧ u' ⬝ᵥ u' ≤ u ⬝ᵥ u ∧ v' ⬝ᵥ v' = v ⬝ᵥ v * h ∧
    constantCoeff g = 1 ∧ X * d⁄dX ℝ g = (trs Y - trs Z) * g ∧ ser Y u v = g * (C (u ⬝ᵥ v) + X * ser Z u' v') := by
  obtain rfl | v0 := eq_or_ne v 0
  --> ⊢ ∃ Z u' v' g h, 0 ≤ h ∧ … ∧ u' ⬝ᵥ u' ≤ u ⬝ᵥ u ∧ v' ⬝ᵥ v' = 0 ⬝ᵥ 0 * h ∧ constantCoeff g = 1 ∧ … ∧ ser Y u 0 = g * (C (u ⬝ᵥ 0) + X * ser Z u' v')
  · exact ⟨Y, u, 0, 1, 0, by simp [show ser Y u 0 = 0 by ext; /-> n✝ : ℕ  ⊢ (coeff n✝) (ser Y u 0) = (coeff n✝) 0 -/ simp [ser]]⟩
  --> v0 : v ≠ 0
  obtain ⟨c, q, q1, rfl⟩ : ∃ (c : ℝ) (q : _), q ⬝ᵥ q = 1 ∧ v = c • q :=
    ⟨vn v, (vn v)⁻¹ • v, by rw [← vn_sq, vn_smul]; simp [mul_pow, (vn_pos v0).ne'], by simp [(vn_pos v0).ne']⟩
  --> c : ℝ;  q : m → ℝ;  q1 : q ⬝ᵥ q = 1;  v0 : c • q ≠ 0
  --> ⊢ ∃ Z u' v' g h, 0 ≤ h ∧ … ∧ u' ⬝ᵥ u' ≤ u ⬝ᵥ u ∧ v' ⬝ᵥ v' = c • q ⬝ᵥ c • q * h ∧ constantCoeff g = 1 ∧ … ∧ ser Y u (c • q) = g * (C (u ⬝ᵥ c • q) + X * ser Z u' v')
  have k (u) : ∃ (a : ℝ) (w : _), u = a • q + w ∧ w ⬝ᵥ q = 0 ∧ q ⬝ᵥ w = 0 := ⟨u ⬝ᵥ q, _, (add_sub_cancel ..).symm, by simp [q1, dotProduct_comm q u]⟩
  --> k : ∀ (u : m → ℝ), ∃ a w, u = a • q + w ∧ w ⬝ᵥ q = 0 ∧ q ⬝ᵥ w = 0
  obtain ⟨⟨b, u, rfl, o⟩, a, w, e, p⟩ := And.intro (k u) (k (Y *ᵥ q))
  --> b : ℝ;  o : u ⬝ᵥ q = 0 ∧ q ⬝ᵥ u = 0;  a : ℝ;  w : m → ℝ;  e : Y *ᵥ q = a • q + w
  --> p : w ⬝ᵥ q = 0 ∧ q ⬝ᵥ w = 0
  --> ⊢ ∃ Z u' v' g h, 0 ≤ h ∧ … ∧ u' ⬝ᵥ u' ≤ (b • q + u) ⬝ᵥ (b • q + u) ∧ v' ⬝ᵥ v' = c • q ⬝ᵥ c • q * h ∧ constantCoeff g = 1 ∧ … ∧ ser Y (b • q + u) (c • q) = g * (C ((b • q + u) ⬝ᵥ c • q) + X * ser Z u' v')
  obtain ⟨Z, d, z⟩ : ∃ Z, Y = Z + vecMulVec (Y *ᵥ q) q ∧ Z *ᵥ q = 0 := ⟨_, (sub_add_cancel ..).symm, by simp [sub_mulVec, vecMulVec_mulVec', q1]⟩
  refine ⟨Z, u, c • w, _, w ⬝ᵥ w, vn_sq w ▸ sq_nonneg _, ?_, by simp [o, q1, mul_self_nonneg], by simp [q1, mul_assoc], by simp [ser, q1], trs_rank Y Z q q1 d, ?_⟩
  --> ⊢ (Y.trace - Z.trace) ^ 2 + w ⬝ᵥ w + hs2 Z ≤ hs2 Y
  · have k (x) : hs2 (Z + vecMulVec x q) = hs2 Z + 2 * x ⬝ᵥ Z *ᵥ q + x ⬝ᵥ x * q ⬝ᵥ q := by
      simp only [hs2, dotProduct, mulVec, Finset.sum_mul_sum]; simp only [Finset.mul_sum, ← sum_add_distrib]; congr! 2; simp [vecMulVec]; /-> x✝¹ : m;  a✝¹ : x✝¹ ∈ univ;  x✝ : m;  a✝ : x✝ ∈ univ  ⊢ (Z x✝¹ x✝ + x x✝¹ * q x✝) ^ 2 = Z x✝¹ x✝ ^ 2 + 2 * (x x✝¹ * (Z x✝¹ x✝ * q x✝)) + x x✝¹ * x x✝¹ * (q x✝ * q x✝) -/ ring
    rw [d, k, trace_add, trace_vecMulVec, e, z]; simp [q1, p]; /-> ⊢ a ^ 2 + w ⬝ᵥ w + hs2 Z ≤ hs2 Z + (a * a + w ⬝ᵥ w) -/ linr []
  --> ⊢ ser Y (b • q + u) (c • q) = ser Y q q * (C ((b • q + u) ⬝ᵥ c • q) + X * ser Z u (c • w))
  · have k (n) : u ⬝ᵥ (Z ^ n) *ᵥ q = 0 := by cases n <;> simp [o, pow_succ, -mulVec_mulVec, ← mulVec_mulVec, z]
    rw [show ser Y (b • q + u) (c • q) = C c * (C b * ser Y q q + ser Y u q) by ext; simp [ser, mulVec_smul], ser_rank Y Z u _ _ _ d, e,
      show ser Z u q = 0 by ext; simp [ser, k], show ser Z u (c • w) = C c * ser Z u (a • q + w) by ext; /-> n✝ : ℕ  ⊢ (coeff n✝) (ser Z u (c • w)) = (coeff n✝) (C c * ser Z u (a • q + w)) -/ simp [ser, mulVec_smul, mulVec_add, k]]
    --> ⊢ C c * (C b * ser Y q q + (0 + X * (ser Z u (a • q + w) * ser Y q q))) = ser Y q q * (C ((b • q + u) ⬝ᵥ c • q) + X * (C c * ser Z u (a • q + w)))
    simp [q1, o]; /-> ⊢ C c * (C b * ser Y q q + …) = ser Y q q * (C c * C b + X * (C c * ser Z u (a • q + w))) -/ ring

def Fac (l : ℕ) (η : ℝ) (G : ℝ⟦X⟧) : Prop := (∃ δ, 0 ≤ δ ∧ δ + η + hs2 Z ≤ 1 ∧ (Y.trace - Z.trace) ^ 2 ≤ l * δ) ∧
  constantCoeff G = 1 ∧ X * d⁄dX ℝ G = (trs Y - trs Z) * G

variable {Y Z u v} (y : hs2 Y ≤ 1)
include y

theorem expand {t : ℕ → ℕ → ℝ} (e : vn u * vn v ≤ E) (h : ∀ l < j, ∀ i μ n Z G, 0 ≤ μ → Fac Y Z (l + 1) (l * μ) G →
    |n| ≤ |u ⬝ᵥ (Y ^ l) *ᵥ v| + ∑ k ∈ range l, t l k → |n| ≤ E * √μ ^ l → |n * coeff (i - l) G| ≤ t i l) :
    |u ⬝ᵥ (Y ^ j) *ᵥ v| ≤ ∑ l ∈ range j, t j l + E * √(1 / j) ^ j := by
  have E0 := (mul_nonneg (vn_nonneg u) (vn_nonneg v)).trans e
  --> E0 : 0 ≤ E
  have f {l P G Z μ} {p q : m → ℝ} (a : 0 ≤ μ) (b : p ⬝ᵥ p * q ⬝ᵥ q ≤ E ^ 2 * μ ^ l) (c : constantCoeff G = 1) (d : ser Y u v = P + X ^ l * (G * ser Z p q)) :
      u ⬝ᵥ (Y ^ l) *ᵥ v = coeff l P + p ⬝ᵥ q ∧ |p ⬝ᵥ q| ≤ E * √μ ^ l :=
    ⟨by simpa [ser, coeff_X_pow_mul', c] using congrArg (coeff l) d,
     (abs_dot_le ..).trans (le_of_sq_le_sq (by rwa [mul_pow, mul_pow, vn_sq, vn_sq, pow_right_comm, Real.sq_sqrt a]) (by positivity))⟩
  suffices ∀ l ≤ j, ∃ P G Z p q μ, 0 ≤ μ ∧ p ⬝ᵥ p * q ⬝ᵥ q ≤ E ^ 2 * μ ^ l ∧ Fac Y Z l (l * μ) G ∧ ser Y u v = P + X ^ l * (G * ser Z p q) ∧
      ∀ i ≥ l, |coeff i P| ≤ ∑ k ∈ range l, t i k by
    --> this : ∀ l ≤ j, ∃ P G Z p q μ, 0 ≤ μ ∧ p ⬝ᵥ p * q ⬝ᵥ q ≤ E ^ 2 * μ ^ l ∧ Fac Y Z l (↑l * μ) G ∧ ser Y u v = P + X ^ l * (G * ser Z p q) ∧ ∀ i ≥ l, |(coeff i) P| ≤ ∑ k ∈ range l, t i k
    obtain ⟨P, G, Z, p, q, μ, a, b, ⟨⟨δ, d0, d1, -⟩, c, -⟩, d, k⟩ := this j le_rfl
    --> P G : ℝ⟦X⟧;  Z : Matrix m m ℝ;  p q : m → ℝ;  μ : ℝ;  a : 0 ≤ μ;  b : p ⬝ᵥ p * q ⬝ᵥ q ≤ E ^ 2 * μ ^ j
    --> δ : ℝ;  d0 : 0 ≤ δ;  d1 : δ + ↑j * μ + hs2 Z ≤ 1;  c : constantCoeff G = 1
    --> d : ser Y u v = P + X ^ j * (G * ser Z p q);  k : ∀ i ≥ j, |(coeff i) P| ≤ ∑ k ∈ range j, t i k
    grw [(f a b c d).1, abs_add_le, k j le_rfl, (f a b c d).2]
    --> ⊢ ∑ k ∈ range j, t j k + E * √μ ^ j ≤ ∑ l ∈ range j, t j l + E * √(1 / ↑j) ^ j
    obtain rfl | j0 := j.eq_zero_or_pos; simp
    --> j0 : j > 0
    gcongr; /-> ⊢ μ ≤ 1 / ↑j -/ exact (le_div_iff₀ (by positivity)).2 (by linr [d0, d1, hs2_nonneg Z])
  intro l L; induction l with
  --> L : 0 ≤ j
  --> ⊢ ∃ P G Z p q μ, 0 ≤ μ ∧ p ⬝ᵥ p * q ⬝ᵥ q ≤ E ^ 2 * μ ^ 0 ∧ Fac Y Z 0 (↑0 * μ) G ∧ ser Y u v = P + X ^ 0 * (G * ser Z p q) ∧ ∀ i ≥ 0, |(coeff i) P| ≤ ∑ k ∈ range 0, t i k
  | zero => exact ⟨0, 1, Y, u, v, 0, le_rfl, by grw [← vn_sq, ← vn_sq, ← mul_pow, e]; simp, ⟨⟨0, by simpa⟩, by simp⟩, by simp⟩
  | succ l ih =>
    --> l : ℕ
    --> ih : l ≤ j → ∃ P G Z p q μ, 0 ≤ μ ∧ p ⬝ᵥ p * q ⬝ᵥ q ≤ E ^ 2 * μ ^ l ∧ Fac Y Z l (↑l * μ) G ∧ ser Y u v = P + X ^ l * (G * ser Z p q) ∧ ∀ i ≥ l, |(coeff i) P| ≤ ∑ k ∈ range l, t i k
    --> L : l + 1 ≤ j
    --> ⊢ ∃ P G Z p q μ, 0 ≤ μ ∧ p ⬝ᵥ p * q ⬝ᵥ q ≤ E ^ 2 * μ ^ (l + 1) ∧ Fac Y Z (l + 1) (↑(l + 1) * μ) G ∧ ser Y u v = P + X ^ (l + 1) * (G * ser Z p q) ∧ ∀ i ≥ l + 1, |(coeff i) P| ≤ ∑ k ∈ range (l + 1), t i k
    obtain ⟨P, G, Z, p, q, μ, a, b, ⟨⟨δ, d0, d1, d2⟩, c, D⟩, d, k⟩ := ih (by omega)
    --> P G : ℝ⟦X⟧;  Z : Matrix m m ℝ;  p q : m → ℝ;  μ : ℝ;  a : 0 ≤ μ;  b : p ⬝ᵥ p * q ⬝ᵥ q ≤ E ^ 2 * μ ^ l
    --> δ : ℝ;  d0 : 0 ≤ δ;  d1 : δ + ↑l * μ + hs2 Z ≤ 1;  d2 : (Y.trace - Z.trace) ^ 2 ≤ ↑l * δ
    --> c : constantCoeff G = 1;  D : X * (d⁄dX ℝ) G = (trs Y - trs Z) * G
    --> d : ser Y u v = P + X ^ l * (G * ser Z p q);  k : ∀ i ≥ l, |(coeff i) P| ≤ ∑ k ∈ range l, t i k
    obtain ⟨Z', p', q', g, s, s0, z, pp, qq, c', D', d'⟩ := step Z p q
    --> Z' : Matrix m m ℝ;  p' q' : m → ℝ;  g : ℝ⟦X⟧;  s : ℝ;  s0 : 0 ≤ s
    --> z : (Z.trace - Z'.trace) ^ 2 + s + hs2 Z' ≤ hs2 Z;  pp : p' ⬝ᵥ p' ≤ p ⬝ᵥ p
    --> qq : q' ⬝ᵥ q' = q ⬝ᵥ q * s;  c' : constantCoeff g = 1;  D' : X * (d⁄dX ℝ) g = (trs Z - trs Z') * g
    --> d' : ser Z p q = g * (C (p ⬝ᵥ q) + X * ser Z' p' q')
    have l0 : (0 : ℝ) ≤ l := l.cast_nonneg
    have F {η} (e : η ≤ l * μ + s) : Fac Y Z' (l + 1) η (G * g) := by
      refine ⟨⟨δ + (Z.trace - Z'.trace) ^ 2, by positivity, by linr [e, z, d1], ?_⟩, by simp [c, c'], by simp; /-> ⊢ X * (G * (d⁄dX ℝ) g + g * (d⁄dX ℝ) G) = (trs Y - trs Z') * (G * g) -/ linear_combination g * D + G * D'⟩
      --> ⊢ (Y.trace - Z'.trace) ^ 2 ≤ ↑(l + 1) * (δ + (Z.trace - Z'.trace) ^ 2)
      have := two_mul_le_add_of_sq_le_mul (r := (Y.trace - Z.trace) * (Z.trace - Z'.trace)) d0 (mul_nonneg l0 (sq_nonneg (Z.trace - Z'.trace))) (by grw [mul_pow, d2]; /-> ⊢ ↑l * δ * (Z.trace - Z'.trace) ^ 2 ≤ δ * (↑l * (Z.trace - Z'.trace) ^ 2) -/ linr [])
      --> this : 2 * ((Y.trace - Z.trace) * (Z.trace - Z'.trace)) ≤ δ + ↑l * (Z.trace - Z'.trace) ^ 2
      push_cast; /-> ⊢ (Y.trace - Z'.trace) ^ 2 ≤ (↑l + 1) * (δ + (Z.trace - Z'.trace) ^ 2) -/ linr [this, d2]
    replace f := f a b c d
    --> f : u ⬝ᵥ Y ^ l *ᵥ v = (coeff l) P + p ⬝ᵥ q ∧ |p ⬝ᵥ q| ≤ E * √μ ^ l
    obtain ⟨ν, n0, n⟩ : ∃ ν, 0 ≤ ν ∧ (l + 1) * ν = l * μ + s := ⟨_, by positivity, mul_div_cancel₀ _ (by positivity)⟩
    refine ⟨P + X ^ l * (C (p ⬝ᵥ q) * (G * g)), _, _, p', q', ν, n0, ?_, F (by simp [n]), by rw [d, d']; ring, fun i I => ?_⟩
    --> ⊢ p' ⬝ᵥ p' * q' ⬝ᵥ q' ≤ E ^ 2 * ν ^ (l + 1)
    · have := pow_add_mul_le_add_pow (b := ν - μ) a (by linr [a, n0]) (l + 1); have _ := vn_sq q ▸ sq_nonneg (vn q)
      --> this : μ ^ (l + 1) + ↑(l + 1) * μ ^ (l + 1 - 1) * (ν - μ) ≤ (μ + (ν - μ)) ^ (l + 1);  x✝ : 0 ≤ q ⬝ᵥ q
      rw [add_sub_cancel] at this
      --> this : μ ^ (l + 1) + ↑(l + 1) * μ ^ (l + 1 - 1) * (ν - μ) ≤ ν ^ (l + 1)
      grw [qq, pp, ← mul_assoc, b, ← this, eq_sub_of_add_eq' n.symm]; /-> ⊢ E ^ 2 * μ ^ l * ((↑l + 1) * ν - ↑l * μ) ≤ E ^ 2 * (μ ^ (l + 1) + ↑(l + 1) * μ ^ (l + 1 - 1) * (ν - μ)) -/ exact le_of_eq (by push_cast; /-> ⊢ E ^ 2 * μ ^ l * ((↑l + 1) * ν - ↑l * μ) = E ^ 2 * (μ ^ (l + 1) + (↑l + 1) * μ ^ l * (ν - μ)) -/ ring)
    --> i : ℕ;  I : i ≥ l + 1
    --> ⊢ |(coeff i) (P + X ^ l * (C (p ⬝ᵥ q) * (G * g)))| ≤ ∑ k ∈ range (l + 1), t i k
    · grw [map_add, abs_add_le, k i (by omega), sum_range_succ, coeff_X_pow_mul', if_pos (by omega), coeff_C_mul, h l L i μ _ _ _ a (F (by simpa)) _ f.2]
      --> ⊢ |p ⬝ᵥ q| ≤ |u ⬝ᵥ Y ^ l *ᵥ v| + ∑ k ∈ range l, t l k
      grw [← k l le_rfl, ← abs_sub, f.1, add_sub_cancel_left]

theorem Fac.le {g : ℕ → ℝ} (h : Fac Y Z l η G) (t : |Y.trace - Z.trace| ≤ a) (z : hs Z ≤ r)
    (e : ∀ d, g d = if d = 0 then 1 else (∑ k ∈ range d, (if k = 0 then a else 1 + r ^ (k + 1)) * g (d - 1 - k)) / d) (d) : |coeff d G| ≤ g d := by
  induction' d using Nat.strong_induction_on with d ih
  --> ih : ∀ m < d, |(coeff m) G| ≤ g m
  obtain _ | d := d; /-> ih : ∀ m < 0, |(coeff m) G| ≤ g m  ⊢ |(coeff 0) G| ≤ g 0 -/ simp [e 0, h.2.1]
  --> ih : ∀ m < d + 1, |(coeff m) G| ≤ g m  ⊢ |(coeff (d + 1)) G| ≤ g (d + 1)
  have k := congrArg (coeff (d + 1)) h.2.2
  --> k : (coeff (d + 1)) (X * (d⁄dX ℝ) G) = (coeff (d + 1)) ((trs Y - trs Z) * G)
  rw [coeff_succ_X_mul, coeff_derivative, coeff_mul, Nat.sum_antidiagonal_succ, Nat.sum_antidiagonal_eq_sum_range_succ_mk] at k
  --> k : (coeff (d + 1)) G * (↑d + 1) = (coeff (0, d + 1).1) (trs Y - trs Z) * (coeff (0, d + 1).2) G + ∑ k ∈ range d.succ, (coeff ((k, d - k).1 + 1, (k, d - k).2).1) (trs Y - trs Z) * (coeff ((k, d - k).1 + 1, (k, d - k).2).2) G
  simp only [trs, map_sub, coeff_mk, pow_zero, sub_self, zero_mul, zero_add] at k
  --> k : (coeff (d + 1)) G * (↑d + 1) = ∑ x ∈ range d.succ, ((Y ^ (x + 1)).trace - (Z ^ (x + 1)).trace) * (coeff (d - x)) G
  rw [e, if_neg d.succ_ne_zero, le_div_iff₀ (by positivity), ← Nat.abs_cast, ← abs_mul, Nat.cast_succ, k]
  --> ⊢ |∑ x ∈ range d.succ, ((Y ^ (x + 1)).trace - (Z ^ (x + 1)).trace) * (coeff (d - x)) G| ≤ ∑ k ∈ range (d + 1), (if k = 0 then a else 1 + r ^ (k + 1)) * g (d + 1 - 1 - k)
  refine norm_sum_le_of_le (E := ℝ) _ fun k _ => norm_mul_le_of_le ?_ (ih _ (by omega))
  --> k : ℕ;  x✝ : k ∈ range d.succ
  --> ⊢ ‖(Y ^ (k + 1)).trace - (Z ^ (k + 1)).trace‖ ≤ if k = 0 then a else 1 + r ^ (k + 1)
  split_ifs with k0; /-> k0 : k = 0  ⊢ ‖(Y ^ (k + 1)).trace - (Z ^ (k + 1)).trace‖ ≤ a -/ simpa [k0]
  --> k0 : ¬k = 0  ⊢ ‖(Y ^ (k + 1)).trace - (Z ^ (k + 1)).trace‖ ≤ 1 + r ^ (k + 1)
  grw [Real.norm_eq_abs, abs_sub, abs_trace_pow_le z (by omega), abs_trace_pow_le (Real.sqrt_le_one.2 y) (by omega), one_pow]

/-- `g / T` is the size of all but the subdiagonal, and `c = 0` if most of that is on the diagonal. -/
def Tabs (T : ℕ) (z : ℝ) (G : ℕ → ℕ → ℕ → ℕ → ℝ) (f : ℝ → ℝ → ℕ → ℕ → ℕ → ℝ) : Prop := 0 < T ∧
  (∀ c l g d, G c l g d = if d = 0 then 1 else (∑ k ∈ range d, (if k = 0 then √(l + 1) * ((g + 1) / T * if c = 0 then 1 else 0.93) else
    1 + ((g + 1) / T * if c = 0 then 3 / 8 else 1) ^ (k + 1)) * G c l g (d - 1 - k)) / d + z - z) ∧
  ∀ N E l d g, f N E l d g = max (min N (E * (√((1 - (g / T) ^ 2) / l) ^ l + z - z)) * max (G 0 l g d) (G 1 l g d)) (if g = 0 then 0 else f N E l d (g - 1))

theorem Tabs.le {T z H f} (h : Tabs T z H f) {s R : ℕ → ℝ} (e : vn u * vn v ≤ E) (S : ∀ l < j, |u ⬝ᵥ (Y ^ l) *ᵥ v| ≤ s l)
    (d : ∀ i, R i = ∑ l ∈ range i, f (s l + R l) E l (i - l) T) : |u ⬝ᵥ (Y ^ j) *ᵥ v| ≤ R j + E * √(1 / j) ^ j := by
  refine d j ▸ expand y (t := fun i l => f (s l + R l) E l (i - l) T) e fun l L i μ n Z G m0 F a b => ?_
  --> l : ℕ;  L : l < j;  i : ℕ;  μ n : ℝ;  Z : Matrix m m ℝ;  G : ℝ⟦X⟧;  m0 : 0 ≤ μ
  --> F : Fac Y Z (l + 1) (↑l * μ) G
  --> a : |n| ≤ |u ⬝ᵥ Y ^ l *ᵥ v| + ∑ k ∈ range l, f (s k + R k) E k (l - k) T;  b : |n| ≤ E * √μ ^ l
  --> ⊢ |n * (coeff (i - l)) G| ≤ f (s l + R l) E l (i - l) T
  have ⟨⟨δ, d0, d1, d2⟩, T0, h, k⟩ := And.intro F.1 h
  --> δ : ℝ;  d0 : 0 ≤ δ;  d1 : δ + ↑l * μ + hs2 Z ≤ 1;  d2 : (Y.trace - Z.trace) ^ 2 ≤ ↑(l + 1) * δ
  --> T0 : 0 < T
  --> h : ∀ (c l g d : ℕ), H c l g d = if d = 0 then 1 else (∑ k ∈ range d, (if k = 0 then √(↑l + 1) * ((↑g + 1) / ↑T * if c = 0 then 1 else 0.93) else 1 + ((↑g + 1) / ↑T * if c = 0 then 3 / 8 else 1) ^ (k + 1)) * H c l g (d - 1 - k)) / ↑d + z - z
  --> k : ∀ (N E : ℝ) (l d g : ℕ), f N E l d g = max (min N (E * (√((1 - (↑g / ↑T) ^ 2) / ↑l) ^ l + z - z)) * max (H 0 l g d) (H 1 l g d)) (if g = 0 then 0 else f N E l d (g - 1))
  simp only [add_sub_cancel_right] at h k
  --> h : ∀ (c l g d : ℕ), H c l g d = if d = 0 then 1 else …
  --> k : ∀ (N E : ℝ) (l d g : ℕ), f N E l d g = max (min N (E * √((1 - (↑g / ↑T) ^ 2) / ↑l) ^ l) * max (H 0 l g d) (H 1 l g d)) …
  grw [← d, S l L] at a
  --> a : |n| ≤ s l + R l
  have z0 := hs2_nonneg Z; have E0 := (mul_nonneg (vn_nonneg u) (vn_nonneg v)).trans e
  --> z0 : 0 ≤ hs2 Z;  E0 : 0 ≤ E
  obtain ⟨g, g0, g1, g2⟩ : ∃ g ≤ T, (g / T : ℝ) ≤ √(1 - l * μ) ∧ √(1 - l * μ) ≤ (g + 1) / T :=
    ⟨⌊√(1 - l * μ) * T⌋₊, Nat.floor_le_of_le (mul_le_of_le_one_left T.cast_nonneg (by simp; /-> ⊢ 0 ≤ ↑l * μ -/ positivity)),
      (div_le_iff₀ (by positivity)).2 (Nat.floor_le (by positivity)), (le_div_iff₀ (by positivity)).2 (Nat.lt_floor_add_one _).le⟩
  rw [Real.le_sqrt (by positivity) (by linr [d0, d1, z0])] at g1
  --> g1 : (↑g / ↑T) ^ 2 ≤ 1 - ↑l * μ
  rw [Real.sqrt_le_iff] at g2
  --> g2 : 0 ≤ (↑g + 1) / ↑T ∧ 1 - ↑l * μ ≤ ((↑g + 1) / ↑T) ^ 2
  refine le_trans ?_ (monotone_nat_of_le_succ (fun g => (le_max_right ..).trans (k _ _ _ _ (g + 1)).ge) g0)
  --> ⊢ |n * (coeff (i - l)) G| ≤ if g + 1 = 0 then 0 else f (s l + R l) E l (i - l) (g + 1 - 1)
  rw [Nat.add_sub_cancel, k]; refine le_max_of_le_left (norm_mul_le_of_le (α := ℝ) (le_min a (b.trans ?_)) ?_)
  --> ⊢ E * √μ ^ l ≤ E * √((1 - (↑g / ↑T) ^ 2) / ↑l) ^ l
  · obtain rfl | l0 := l.eq_zero_or_pos; /-> L : 0 < j;  F : Fac Y Z (0 + 1) (↑0 * μ) G;  a : |n| ≤ s 0 + R 0;  b : |n| ≤ E * √μ ^ 0;  d1 : δ + ↑0 * μ + hs2 Z ≤ 1;  d2 : (Y.trace - Z.trace) ^ 2 ≤ ↑(0 + 1) * δ;  g1 : (↑g / ↑T) ^ 2 ≤ 1 - ↑0 * μ;  g2 : 0 ≤ (↑g + 1) / ↑T ∧ 1 - ↑0 * μ ≤ ((↑g + 1) / ↑T) ^ 2  ⊢ E * √μ ^ 0 ≤ E * √((1 - (↑g / ↑T) ^ 2) / ↑0) ^ 0 -/ simp
    --> l0 : l > 0
    gcongr; /-> ⊢ μ ≤ (1 - (↑g / ↑T) ^ 2) / ↑l -/ exact (le_div_iff₀ (by positivity)).2 (by linr [g1])
  --> ⊢ ‖(coeff (i - l)) G‖ ≤ max (H 0 l g (i - l)) (H 1 l g (i - l))
  have c (c : ℕ) (a : δ ≤ ((g + 1) / T * if c = 0 then 1 else 0.93) ^ 2) (b : hs2 Z ≤ ((g + 1) / T * if c = 0 then 3 / 8 else 1) ^ 2) :=
    F.le y (by grw [Real.abs_le_sqrt d2, a, Real.sqrt_mul (by positivity), Real.sqrt_sq (by positivity), Nat.cast_succ]) ((hs_le_iff (by positivity)).2 b) (h c l g) (i - l)
  --> c : ∀ (c : ℕ), δ ≤ ((↑g + 1) / ↑T * if c = 0 then 1 else 0.93) ^ 2 → hs2 Z ≤ ((↑g + 1) / ↑T * if c = 0 then 3 / 8 else 1) ^ 2 → |(coeff (i - l)) G| ≤ H c l g (i - l)
  generalize (g + 1 : ℝ) / T = t at c g2
  --> t : ℝ
  --> c : ∀ (c : ℕ), δ ≤ (t * if c = 0 then 1 else 0.93) ^ 2 → hs2 Z ≤ (t * if c = 0 then 3 / 8 else 1) ^ 2 → …
  --> g2 : 0 ≤ t ∧ 1 - ↑l * μ ≤ t ^ 2
  obtain x | x := le_total (hs2 Z) ((t * (3 / 8)) ^ 2)
  --> x : hs2 Z ≤ (t * (3 / 8)) ^ 2
  · exact le_max_of_le_left (c 0 (by rw [if_pos rfl]; linr [g2.2, d1, z0]) x)
  --> x : (t * (3 / 8)) ^ 2 ≤ hs2 Z
  · refine le_max_of_le_right (c 1 ?_ ?_) <;> rw [if_neg one_ne_zero] <;> linr [g2.2, d0, d1, x, sq_nonneg t]

end
end Link.Arn
end

section -- Link.Cyl
/-! Rectangles are moments of a strip, and cylinders are traces of a strip and moments of a ring. -/
namespace Link
open TN FL Matrix Finset
noncomputable section
set_option maxHeartbeats 200000
variable {ι κ : Type} [Fintype ι] [DecidableEq ι] [Fintype κ] [DecidableEq κ] {L : Wall κ} {A : Wall ι} {C : Matrix ι ι ℝ}
  {k o m n : ℕ} {x ρ : ℝ} {e : ℕ → ℝ}

theorem Dr.of_dress (h : Dress C x fun i => e i) : Dr 6 6 6 C x e :=
  have ⟨d, S, S', a, b, c⟩ := h; ⟨d, S, S', a, b, fun i h => c ⟨i, h⟩⟩

theorem Dr.pick (h : Dr k o n C x e) {i} (hi : i < n) : Dr k (o + i) 1 C x fun _ => e i :=
  have ⟨d, S, S', a, b, c⟩ := h; ⟨d, S, S', a, b, fun | 0, _ => c i hi⟩

def Wraps (L : Wall κ) (A : Wall ι) : Prop := ∃ E : Matrix κ ι ℝ, Eᵀ * E = 1 ∧ ∀ s, L s * E = E * A s

theorem Wraps.self : Wraps A A := ⟨1, by simp⟩

theorem Wraps.lift : Wraps (lift A) A := ⟨of fun x j => 2⁻¹ * if x.2 = j then 1 else 0,
  by ext; ein_nf []; simp [eq_comm]; norm_num, fun s => by ext; /-> i✝ : ZMod 4 × ι;  j✝ : ι  ⊢ (FL.lift A s * of fun x j => 2⁻¹ * if x.2 = j then 1 else 0) i✝ j✝ = ((of fun x j => 2⁻¹ * if x.2 = j then 1 else 0) * A s) i✝ j✝ -/ simp [mul_apply, FL.lift, Fintype.sum_prod_type, mul_comm]⟩

theorem Wraps.ev (w : Wraps L A) (T : Word m → Matrix ι ι ℝ) : ∃ u v, vn u * vn v = ∑ t, hs2 (T t) ∧
    ∀ n, (ev m n fun t r d l => (T t * word A r * T d * word A l).trace) = u ⬝ᵥ (strip L A m ^ n) *ᵥ v := by
  obtain ⟨E, i, w⟩ := w
  --> E : Matrix κ ι ℝ;  i : Eᵀ * E = 1;  w : ∀ (s : Fin 6), L s * E = E * A s
  have i' (X : Matrix ι ι ℝ) : Eᵀ * (E * X) = X := by rw [← Matrix.mul_assoc, i, one_mul]
  have k (X : Matrix ι ι ℝ) : hs2 (X * Eᵀ) = hs2 X := by simp [hs2_eq_trace, Matrix.mul_assoc, i']
  have a (T : Word m → Matrix κ ι ℝ) : top T ⬝ᵥ top T = ∑ t, hs2 (T t)ᵀ := by einsum [top, hs2, sq]
  have b (T : Word m → Matrix ι κ ℝ) : bot T ⬝ᵥ bot T = ∑ t, hs2 (T t) := by
    rw [← sum_comp_J, ← sum_mir]; /-> ⊢ bot T ⬝ᵥ bot T = ∑ w, hs2 (T (FL.J ∘ mir w)) -/ einsum [bot, hs2, sq]
  refine ⟨bot (T · * Eᵀ), top (E * T ·), ?_, fun n => ?_⟩
  --> ⊢ vn (bot fun x => T x * Eᵀ) * vn (top fun x => E * T x) = ∑ t, hs2 (T t)
  · simp only [vn, a, b, transpose_mul, k, hs2_transpose]; /-> ⊢ √(∑ x, hs2 (T x)) * √(∑ x, hs2 (T x)) = ∑ x, hs2 (T x) -/ exact Real.mul_self_sqrt (by positivity)
  --> n : ℕ  ⊢ … = (bot fun x => T x * Eᵀ) ⬝ᵥ strip L A m ^ n *ᵥ top fun x => E * T x
  · simp only [← ev_strip, Matrix.mul_assoc, trace_mul_comm E, word_mul w, i']

theorem Wraps.model (w : Wraps L A) (h : Dr k o k (strip L A m) x e) (k0 : 0 < k) (r : ∑ t : Word m, hs2 (res A C t) ≤ ρ) :
    ∃ (d : ℕ) (U : Matrix (Fin d) (Fin d) ℝ), hs2 (U ^ k) ≤ 1 + x ∧ Strip k o U (ρ * e ·) (Z A C m) ∧
      ∀ j > 0, (strip L A m ^ j).trace = (U ^ j).trace := by
  obtain ⟨d, U, a, M⟩ := h.model k0
  --> d : ℕ;  U : Matrix (Fin d) (Fin d) ℝ;  a : hs2 (U ^ k) ≤ 1 + x;  M : Model k o k (strip L A m) U e
  refine ⟨d, U, a, ⟨?_, ?_⟩, M.trace⟩
  --> ⊢ ∃ u v, ∀ (n : ℕ), Z A C m n = u ⬝ᵥ U ^ n *ᵥ v
  · obtain ⟨u, v, -, e⟩ := w.ev fun t : Word m => C * word A t * C
    --> h : Dr k o k (strip L A m) x e✝;  M : Model k o k (strip L A m) U e✝;  u v : κ × Word m × ι → ℝ
    --> e : ∀ (n : ℕ), (FL.ev m n fun t r d l => (C * word A t * C * word A r * (C * word A d * C) * word A l).trace) = u ⬝ᵥ strip L A m ^ n *ᵥ v
    simpa only [← e, Z, mul_assoc] using M.mom u v
  --> ⊢ ∀ i < k, ∃ p q, vn p * vn q ≤ ρ * e i ∧ ∀ (j : ℕ), D (D (Z A C m)) (o + i + k * j) = p ⬝ᵥ (U ^ k) ^ j *ᵥ q
  · obtain ⟨u, v, b, e⟩ := w.ev (m := m) (res A C)
    --> h : Dr k o k (strip L A m) x e✝;  M : Model k o k (strip L A m) U e✝;  u v : κ × Word m × ι → ℝ
    --> b : vn u * vn v = ∑ t, hs2 (res A C t)
    --> e : ∀ (n : ℕ), (FL.ev m n fun t r d l => (res A C t * word A r * res A C d * word A l).trace) = u ⬝ᵥ strip L A m ^ n *ᵥ v
    --> ⊢ ∀ i < k, ∃ p q, vn p * vn q ≤ ρ * e✝ i ∧ ∀ (j : ℕ), D (D (Z A C m)) (o + i + k * j) = p ⬝ᵥ (U ^ k) ^ j *ᵥ q
    have := M.bd u v ρ (b ▸ r)
    --> this : ∀ i < k, ∃ p q, vn p * vn q ≤ ρ * e✝ i ∧ ∀ (j : ℕ), u ⬝ᵥ strip L A m ^ (o + i + k * j) *ᵥ v = p ⬝ᵥ (U ^ k) ^ j *ᵥ q
    simp only [← e, ← Dn2_Z] at this
    --> this : ∀ i < k, ∃ p q, vn p * vn q ≤ ρ * e✝ i ∧ ∀ (j : ℕ), Dn (Dn (Z A C)) m (o + i + k * j) = p ⬝ᵥ (U ^ k) ^ j *ᵥ q
    exact this

theorem word_lift (w : Word n) (x y) : word (lift A) w x y = if y.1 = x.1 + ∑ i, q (J (w i)) then word A w x.2 y.2 else 0 := by
  induction w using Fin.consInduction generalizing x with
  --> ⊢ word (lift A) Fin.elim0 x y = if y.1 = x.1 + ∑ i, q (FL.J i.elim0) then word A Fin.elim0 x.2 y.2 else 0
  | elim0 => simp [one_apply, Prod.ext_iff, ite_and, eq_comm]
  | cons s w ih =>
    --> s : Fin 6;  w : Fin n✝ → Fin 6
    --> ih : ∀ (x : ZMod 4 × ι), word (lift A) w x y = if y.1 = x.1 + ∑ i, q (FL.J (w i)) then word A w x.2 y.2 else 0
    --> ⊢ word (lift A) (Fin.cons s w) x y = if y.1 = x.1 + ∑ i, q (FL.J (Fin.cons s w i)) then word A (Fin.cons s w) x.2 y.2 else 0
    rw [word_cons, mul_apply, Fintype.sum_prod_type, Fintype.sum_eq_single (x.1 + q (J s)) fun _ h => by simp [lift, h]]
    --> ⊢ ∑ y_1, lift A s x (x.1 + q (FL.J s), y_1) * word (lift A) w (x.1 + q (FL.J s), y_1) y = …
    simp [ih, lift, word_cons, mul_apply, Fin.sum_univ_succ, add_assoc]

theorem ring_line (hn : 0 < n) : (ring fun _ : Fin n => b) = ∑ x, TN.slice (rot (line b n)) x x := by
  ext; rw [ring_eq_trace hn, Matrix.sum_apply]; /-> i✝ j✝ : Fin n → Fin 6  ⊢ (List.ofFn fun i => TN.slice b (i✝ i) (j✝ i)).prod.trace = ∑ c, TN.slice (rot (line b n)) c c i✝ j✝ -/ rfl

theorem ring0_pow (hn : 0 < n) (h2 : 2 ∣ n) (hm : 0 < m) (l r) :
    (ring0 n ^ m) l r = if ∑ i, q (l i) = 0 then ((ring fun _ : Fin n => b) ^ m) l r else 0 := by
  induction m, hm using Nat.le_induction generalizing l with
  --> ⊢ (ring0 n ^ Nat.succ 0) l r = if ∑ i, q (l i) = 0 then ((ring fun x => b) ^ Nat.succ 0) l r else 0
  | base => simp [ring0]
  | succ m _ ih =>
    --> hmn✝ : Nat.succ 0 ≤ m
    --> ih : ∀ (l : Word n), (ring0 n ^ m) l r = if ∑ i, q (l i) = 0 then ((ring fun x => b) ^ m) l r else 0
    --> ⊢ (ring0 n ^ (m + 1)) l r = if ∑ i, q (l i) = 0 then ((ring fun x => b) ^ (m + 1)) l r else 0
    simp only [pow_succ', mul_apply, ih]
    --> ⊢ (∑ x, ring0 n l x * if ∑ i, q (x i) = 0 then ((ring fun x => b) ^ m) x r else 0) = if ∑ i, q (l i) = 0 then ∑ j, ring (fun x => b) l j * ((ring fun x => b) ^ m) j r else 0
    split_ifs with h <;> simp only [ring0, of_apply, h, ↓reduceIte, zero_mul, sum_const_zero]
    --> h : ∑ i, q (l i) = 0  ⊢ (∑ x, ring (fun x => b) l x * …) = …
    refine sum_congr rfl fun x _ => mul_eq_mul_left_iff.2 (or_iff_not_imp_right.2 fun k => if_pos ?_)
    --> x : Word n;  x✝ : x ∈ univ;  k : ¬ring (fun x => b) l x = 0  ⊢ ∑ i, q (x i) = 0
    rw [ring_line hn, Matrix.sum_apply] at k
    --> k : ¬∑ c, TN.slice (rot (line b n)) c c l x = 0
    obtain ⟨_, -, k⟩ := exists_ne_zero_of_sum_ne_zero k
    --> w✝ : Fin 6;  k : TN.slice (rot (line b n)) w✝ w✝ l x ≠ 0
    obtain ⟨n, rfl⟩ := h2
    --> hn : 0 < 2 * n;  r : Word (2 * n)
    --> ih : ∀ (l : Word (2 * n)), (ring0 (2 * n) ^ m) l r = if ∑ i, q (l i) = 0 then ((ring fun x => b) ^ m) l r else 0
    --> l x : Word (2 * n);  k✝ : ¬∑ c, TN.slice (rot (line b (2 * n))) c c l x = 0
    --> k : TN.slice (rot (line b (2 * n))) w✝ w✝ l x ≠ 0
    simpa [h, ← mul_assoc, show (2 * 2 : ZMod 4) = 0 from rfl] using line_charge k

theorem cylinder (A : Wall ι) (hn : 0 < n) (h2 : 2 ∣ n) : ∃ u v, vn u * vn v = 4 * ∑ t : Word n, (word A t).trace ^ 2 ∧
    ∀ m > 0, (strip (lift A) A m ^ n).trace = u ⬝ᵥ (ring0 n ^ m) *ᵥ v := by
  refine ⟨(4 : ℝ) • fun l => (word A (J ∘ l)).trace, fun r => (word A (mir r)).trace, ?_, fun m hm => ?_⟩
  --> ⊢ (vn (4 • fun l => (word A (FL.J ∘ l)).trace) * vn fun r => (word A (mir r)).trace) = 4 * ∑ t, (word A t).trace ^ 2
  · rw [vn_smul, vn, vn, dot_self_eq, dot_self_eq, sum_mir fun t => (word A t).trace ^ 2, sum_comp_J fun t => (word A t).trace ^ 2,
      mul_assoc, Real.mul_self_sqrt (by positivity), abs_of_pos four_pos]
  --> m : ℕ;  hm : m > 0
  --> ⊢ (strip (lift A) A m ^ n).trace = (4 • fun l => (word A (FL.J ∘ l)).trace) ⬝ᵥ ring0 n ^ m *ᵥ fun r => (word A (mir r)).trace
  have k (l r) : (TN.slice (rot (block b m n)) l r).trace = ((ring fun _ : Fin n => b) ^ m) l r := by
    rw [ring_line hn, ← prod_ofFn_const, prod_ofFn_sum, Matrix.sum_apply]
    --> ⊢ … = ∑ c, (List.ofFn fun i => TN.slice (rot (line b n)) (c i) (c i)).prod l r
    exact sum_congr rfl fun _ _ => block_swap ..
  --> k : ∀ (l r : Fin n → Fin 6), (TN.slice (rot (block b m n)) l r).trace = ((ring fun x => b) ^ m) l r
  have w (l : Word n) : (word (lift A) (J ∘ l)).trace = if ∑ i, q (l i) = 0 then 4 * (word A (J ∘ l)).trace else 0 := by
    simp [trace, word_lift, Fintype.sum_prod_type]
  simp only [strip_pow, trace_sum, trace_kronecker, trace_transpose, k, w]
  --> ⊢ ∑ x, ∑ x_1, (if ∑ i, q (x i) = 0 then 4 * (word A (FL.J ∘ x)).trace else 0) * (((ring fun x => b) ^ m) x x_1 * (word A (mir x_1)).trace) = …
  ein_nf [ring0_pow hn h2 hm, ite_mul, mul_ite, zero_mul, mul_zero]

/-- A crude bound for the norm of the ring of the wall. -/
theorem trace_word_le (h : ∑ t : Word k, hs2 (word A t) ≤ ρ) (hn : 2 ≤ n) : ∑ t : Word (k * n), (word A t).trace ^ 2 ≤ ρ ^ n := by
  have r0 : 0 ≤ ρ := h.trans' (by positivity)
  have s {n} (f : Matrix ι ι ℝ → ℝ) (hf : ∀ X Y, f (X * Y) ≤ hs2 X * hs2 Y) (a : ∑ t : Word (k * n), hs2 (word A t) ≤ ρ ^ n) :
      ∑ t : Word (k * n + k), f (word A t) ≤ ρ ^ (n + 1) := by
    grw [pow_succ, ← a, ← h, sum_append, sum_mul_sum]; gcongr; rw [word_append]; /-> v : Fin (k * n) → Fin 6;  a✝¹ : v ∈ univ;  w : Fin k → Fin 6;  a✝ : w ∈ univ  ⊢ f (word A v * word A w) ≤ hs2 (word A v) * hs2 (word A w) -/ apply hf
  obtain _ | n := n
  --> hn : 2 ≤ 0  ⊢ ∑ t, (word A t).trace ^ 2 ≤ ρ ^ 0
  · omega
  --> hn : 2 ≤ n + 1  ⊢ ∑ t, (word A t).trace ^ 2 ≤ ρ ^ (n + 1)
  refine s (trace · ^ 2) (fun X Y => by grw [← sq_abs, abs_trace_mul_le, mul_pow, hs_sq, hs_sq]) ?_
  --> ⊢ ∑ t, hs2 (word A t) ≤ ρ ^ n
  refine Nat.le_induction (m := 1) (by rwa [mul_one, pow_one]) (fun n _ => s hs2 fun X Y => ?_) n (Nat.le_of_lt_succ hn)
  --> hn : 2 ≤ n✝ + 1;  x✝ : 1 ≤ n;  X Y : Matrix ι ι ℝ  ⊢ hs2 (X * Y) ≤ hs2 X * hs2 Y
  grw [← hs_sq, hs_mul_le, mul_pow, hs_sq, hs_sq]

end
end Link
end

section -- Link.Stair
/-! From small squares along the diagonal to wide strips, and from their cylinders to a ring. -/
namespace Link
open TN Matrix Finset Real
noncomputable section
set_option maxHeartbeats 200000
variable {F : ℕ → ℕ → ℝ} {J K t t' j₀ : ℕ} {E G g θ η η' : ℝ}

def gg (F : ℕ → ℕ → ℝ) (j : ℕ) : ℝ := D (F (j + 1)) j - D (F j) j

theorem gg_succ (s : ∀ i j, F i j = F j i) (j) : gg F (j + 1) = gg F j + D (D (F (j + 1 + 1))) j - D (D (F j)) j := by
  simp only [gg, D, s _ j, s (j + 1) (j + 1 + 1)]; /-> ⊢ F (j + 1 + 1) (j + 1 + 1) - F (j + 1 + 1) (j + 1) - (F (j + 1 + 1) (j + 1) - F (j + 1) (j + 1)) = F (j + 1) (j + 1) - F j (j + 1) - (F j (j + 1) - F j j) + (F (j + 1 + 1) (j + 1 + 1) - F (j + 1 + 1) (j + 1) - (F (j + 1 + 1) (j + 1) - F j (j + 1 + 1))) - (F j (j + 1 + 1) - F j (j + 1) - (F j (j + 1) - F j j)) -/ ring

def Known (z : ℕ → ℝ) (n : ℕ) (η θ : ℝ) : Prop := (∀ j ≤ n + 1, |z j - 1| ≤ η) ∧ |D z n| ≤ θ

theorem stair (s : ∀ i j, F i j = F j i)
    (H : ∀ i < J + 2, Known (F i) (i - 2) η θ → ∀ j ≥ i - 2, |D (F i) j| ≤ θ → |D (D (F i)) j| ≤ E) (e0 : 0 ≤ E)
    (h2 : |gg F 0| + (2 * J + 3) * E ≤ g) (h1 : |D (F 0) 0| + (J + 1) * g ≤ θ) (h0 : |F 0 0 - 1| + 2 * (J + 1) * θ ≤ η)
    (k) (hk : k ≤ J) : ∀ i < k + 2, Known (F i) (i - 2) η θ ∧ |D (F i) k| ≤ θ ∧ |F i (k + 1) - 1| ≤ η := by
  have g0 : 0 ≤ g := h2.trans' (by positivity)
  have t0 : 0 ≤ θ := h1.trans' (by positivity)
  have m (k) (hk : k ≤ J) : |gg F 0| + (2 * k + 3) * E ≤ g ∧ |D (F 0) 0| + (k + 1) * g ≤ θ ∧
    |F 0 0 - 1| + 2 * (k + 1) * θ ≤ η := ⟨by grw [hk, h2], by grw [hk, h1], by grw [hk, h0]⟩
  suffices |gg F k| ≤ |gg F 0| + 2 * k * E ∧ ∀ i < k + 2, Known (F i) (i - 2) η θ ∧
      |D (F i) k| ≤ |D (F 0) 0| + (k + 1) * g ∧ |F i (k + 1) - 1| ≤ |F 0 0 - 1| + 2 * (k + 1) * θ from
    fun i a => (this.2 i a).imp_right (.imp (m k hk).2.1.trans' (m k hk).2.2.trans')
  generalize e2 : |gg F 0| = p2, e1 : |D (F 0) 0| = p1, e : |F 0 0 - 1| = p0 at m ⊢
  --> p2 p1 p0 : ℝ;  e2 : |gg F 0| = p2;  e1 : |D (F 0) 0| = p1;  e : |F 0 0 - 1| = p0
  --> m : ∀ k ≤ J, p2 + (2 * ↑k + 3) * E ≤ g ∧ p1 + (↑k + 1) * g ≤ θ ∧ p0 + 2 * (↑k + 1) * θ ≤ η
  --> ⊢ |gg F k| ≤ p2 + 2 * ↑k * E ∧ ∀ i < k + 2, Known (F i) (i - 2) η θ ∧ |D (F i) k| ≤ p1 + (↑k + 1) * g ∧ |F i (k + 1) - 1| ≤ p0 + 2 * (↑k + 1) * θ
  induction k with
  | zero =>
    --> hk : 0 ≤ J
    --> ⊢ |gg F 0| ≤ p2 + 2 * ↑0 * E ∧ ∀ i < 0 + 2, Known (F i) (i - 2) η θ ∧ |D (F i) 0| ≤ p1 + (↑0 + 1) * g ∧ |F i (0 + 1) - 1| ≤ p0 + 2 * (↑0 + 1) * θ
    have a := And.intro (m 0 hk) (And.intro e.le (And.intro e1.le e2.le))
    --> a : (p2 + (2 * ↑0 + 3) * E ≤ g ∧ p1 + (↑0 + 1) * g ≤ θ ∧ p0 + 2 * (↑0 + 1) * θ ≤ η) ∧ |F 0 0 - 1| ≤ p0 ∧ |D (F 0) 0| ≤ p1 ∧ |gg F 0| ≤ p2
    simp only [Known, ← Nat.lt_succ_iff, Nat.forall_lt_succ_right, Nat.not_lt_zero, false_imp_iff, implies_true, true_and,
      Nat.reduceSub, Nat.reduceAdd, Nat.cast_zero, abs_le, gg, D] at a ⊢
    --> a : (p2 + (2 * 0 + 3) * E ≤ g ∧ p1 + (0 + 1) * g ≤ θ ∧ p0 + 2 * (0 + 1) * θ ≤ η) ∧ (-p0 ≤ F 0 0 - 1 ∧ F 0 0 - 1 ≤ p0) ∧ (-p1 ≤ F 0 1 - F 0 0 ∧ F 0 1 - F 0 0 ≤ p1) ∧ -p2 ≤ F 1 1 - F 1 0 - (F 0 1 - F 0 0) ∧ F 1 1 - F 1 0 - (F 0 1 - F 0 0) ≤ p2
    --> ⊢ (long)
    linr [a, s 0 1, e0, g0, t0]
  | succ k ih =>
    --> ih : k ≤ J → |gg F k| ≤ p2 + 2 * ↑k * E ∧ ∀ i < k + 2, Known (F i) (i - 2) η θ ∧ |D (F i) k| ≤ p1 + (↑k + 1) * g ∧ |F i (k + 1) - 1| ≤ p0 + 2 * (↑k + 1) * θ
    --> hk : k + 1 ≤ J
    --> ⊢ |gg F (k + 1)| ≤ p2 + 2 * ↑(k + 1) * E ∧ ∀ i < k + 1 + 2, Known (F i) (i - 2) η θ ∧ |D (F i) (k + 1)| ≤ p1 + (↑(k + 1) + 1) * g ∧ |F i (k + 1 + 1) - 1| ≤ p0 + 2 * (↑(k + 1) + 1) * θ
    obtain ⟨a, b⟩ := ih (by omega)
    --> a : |gg F k| ≤ p2 + 2 * ↑k * E
    --> b : ∀ i < k + 2, Known (F i) (i - 2) η θ ∧ |D (F i) k| ≤ p1 + (↑k + 1) * g ∧ |F i (k + 1) - 1| ≤ p0 + 2 * (↑k + 1) * θ
    replace m := m _ hk
    --> m : p2 + (2 * ↑(k + 1) + 3) * E ≤ g ∧ p1 + (↑(k + 1) + 1) * g ≤ θ ∧ p0 + 2 * (↑(k + 1) + 1) * θ ≤ η
    push_cast at m ⊢
    --> m : p2 + (2 * (↑k + 1) + 3) * E ≤ g ∧ p1 + (↑k + 1 + 1) * g ≤ θ ∧ p0 + 2 * (↑k + 1 + 1) * θ ≤ η
    --> ⊢ |gg F (k + 1)| ≤ p2 + 2 * (↑k + 1) * E ∧ ∀ i < k + 1 + 2, Known (F i) (i - 2) η θ ∧ |D (F i) (k + 1)| ≤ p1 + (↑k + 1 + 1) * g ∧ |F i (k + 1 + 1) - 1| ≤ p0 + 2 * (↑k + 1 + 1) * θ
    have c (i) (h : i < k + 2 := by omega) := And.intro (b i h).2
      (H i (by omega) (b i h).1 k (by omega) (by linr [(b i h).2.1, m, g0]))
    --> c : ∀ (i : ℕ), autoParam (i < k + 2) stair._auto_1_9 → (|D (F i) k| ≤ p1 + (↑k + 1) * g ∧ |F i (k + 1) - 1| ≤ p0 + 2 * (↑k + 1) * θ) ∧ |D (D (F i)) k| ≤ E
    simp only [abs_le, gg, D] at a c
    --> a : -(p2 + 2 * ↑k * E) ≤ F (k + 1) (k + 1) - F (k + 1) k - (F k (k + 1) - F k k) ∧ F (k + 1) (k + 1) - F (k + 1) k - (F k (k + 1) - F k k) ≤ p2 + 2 * ↑k * E
    --> c : ∀ (i : ℕ), … → ((-(p1 + (↑k + 1) * g) ≤ F i (k + 1) - F i k ∧ F i (k + 1) - F i k ≤ p1 + (↑k + 1) * g) ∧ -(p0 + 2 * (↑k + 1) * θ) ≤ F i (k + 1) - 1 ∧ F i (k + 1) - 1 ≤ p0 + 2 * (↑k + 1) * θ) ∧ -E ≤ F i (k + 1 + 1) - F i (k + 1) - (F i (k + 1) - F i k) ∧ F i (k + 1 + 1) - F i (k + 1) - (F i (k + 1) - F i k) ≤ E
    have d : |D (F (k + 1 + 1)) k| ≤ p1 + (k + 2) * g - E := by
      simp only [D, abs_le, s (k + 1 + 1)]; /-> ⊢ -(p1 + (↑k + 2) * g - E) ≤ F (k + 1) (k + 1 + 1) - F k (k + 1 + 1) ∧ F (k + 1) (k + 1 + 1) - F k (k + 1 + 1) ≤ p1 + (↑k + 2) * g - E -/ linr [c k, c (k + 1), a, m.1, s k (k + 1)]
    have n : Known (F (k + 1 + 1)) k η θ :=
      ⟨fun j h => by rw [s, abs_le]; linr [c j, m, a, e0, t0], by linr [d, m, e0]⟩
    have x := H _ (by omega) n k (by omega) n.2
    --> x : |D (D (F (k + 1 + 1))) k| ≤ E
    rw [Nat.forall_lt_succ_right, gg_succ s]
    --> ⊢ |gg F k + D (D (F (k + 1 + 1))) k - D (D (F k)) k| ≤ p2 + 2 * (↑k + 1) * E ∧ (∀ m < k + 2, Known (F m) (m - 2) η θ ∧ |D (F m) (k + 1)| ≤ p1 + (↑k + 1 + 1) * g ∧ |F m (k + 1 + 1) - 1| ≤ p0 + 2 * (↑k + 1 + 1) * θ) ∧ Known (F (k + 2)) (k + 2 - 2) η θ ∧ |D (F (k + 2)) (k + 1)| ≤ p1 + (↑k + 1 + 1) * g ∧ |F (k + 2) (k + 1 + 1) - 1| ≤ p0 + 2 * (↑k + 1 + 1) * θ
    simp only [abs_le, gg, D] at d x ⊢
    --> d : -(p1 + (↑k + 2) * g - E) ≤ F (k + 1 + 1) (k + 1) - F (k + 1 + 1) k ∧ F (k + 1 + 1) (k + 1) - F (k + 1 + 1) k ≤ p1 + (↑k + 2) * g - E
    --> x : -E ≤ F (k + 1 + 1) (k + 1 + 1) - F (k + 1 + 1) (k + 1) - (F (k + 1 + 1) (k + 1) - F (k + 1 + 1) k) ∧ F (k + 1 + 1) (k + 1 + 1) - F (k + 1 + 1) (k + 1) - (F (k + 1 + 1) (k + 1) - F (k + 1 + 1) k) ≤ E
    --> ⊢ (long)
    refine ⟨by linr [a, x, (c k).2], fun i h => ⟨(b i h).1, by linr [c i, m, a, e0, t0]⟩, n, ?_⟩
    --> ⊢ (-(p1 + (↑k + 1 + 1) * g) ≤ F (k + 2) (k + 1 + 1) - F (k + 2) (k + 1) ∧ F (k + 2) (k + 1 + 1) - F (k + 2) (k + 1) ≤ p1 + (↑k + 1 + 1) * g) ∧ -(p0 + 2 * (↑k + 1 + 1) * θ) ≤ F (k + 2) (k + 1 + 1) - 1 ∧ F (k + 2) (k + 1 + 1) - 1 ≤ p0 + 2 * (↑k + 1 + 1) * θ
    linr [d, x, c (k + 1), m, a, e0, s (k + 1) (k + 1 + 1)]

theorem log_near {x : ℝ} (h : |x - 1| ≤ θ) (t : θ ≤ 0.5) : |log x - (x - 1)| ≤ 2 * θ ^ 2 := by
  have a : 0.5 ≤ x := by linr [abs_le.1 h, t]
  have x0 : 0 < x := by linr [a]
  grw [abs_of_nonpos (sub_nonpos.2 (log_le_sub_one_of_pos x0)), ← one_sub_inv_le_log_of_pos x0,
    show -(1 - x⁻¹ - (x - 1)) = (x - 1) ^ 2 / x by field, ← sq_abs, h, ← a]
  --> ⊢ θ ^ 2 / 0.5 ≤ 2 * θ ^ 2
  linr []

def yy (c C : ℕ → ℝ) (t i : ℕ) : ℝ := 8.8 * C i * rad (c i) ^ (t + (i - 2))

theorem Lead.ratio_le {m : Type} [Fintype m] [DecidableEq m] {X : Matrix m m ℝ} {c C lam z n} (h : Lead X c lam)
    (S : Seq X C z) (N : Ok c C t n) {j} (hj : n ≤ j) : |z (t + j + 1) - lam * z (t + j)| ≤ 8.8 * C * rad c ^ (t + n) := by
  have := S.2.nonneg
  --> this : 0 ≤ C
  grw [h.ratio S, pow_le_pow_of_le_one (sqrt_nonneg _) (N.rad_le.trans (by norm_num)) (Nat.add_le_add_left hj t) (a := rad c)]

theorem abs_mul_le {x y a b : ℝ} (h : |x| ≤ a) (k : |y| ≤ b) : -(a * b) ≤ x * y ∧ x * y ≤ a * b :=
  abs_le.1 (norm_mul_le_of_le (α := ℝ) h k)

theorem far {m : Type} [Fintype m] [DecidableEq m] {R : Matrix m m ℝ} {c C cyl : ℕ → ℝ} {c' C' f ε : ℝ}
    (s : ∀ i j, F i j = F j i) (H : ∀ i < J + 2, ∃ (d : ℕ) (X : Matrix (Fin d) (Fin d) ℝ) (z : ℕ → ℝ),
      hs2 X ≤ c i ∧ Seq X (C i) z ∧ (∀ j, F i j = z (t + j)) ∧ cyl (t' + i) = (X ^ K).trace)
    (hR : hs2 R ≤ c') (S : Seq R C' cyl) (hf : ∀ lam, Eig R lam → |lam - 1| ≤ 1e-9 → |f - log lam / K| ≤ ε)
    (N : ∀ i < J + 2, Ok (c i) (C i) t (i - 2) ∧ 2 * yy c C t i + 2 * θ ^ 2 ≤ E ∧ rad (c i) ^ K ≤ G)
    (N' : Ok c' C' t' J) (h2 : |gg F 0| + (2 * J + 3) * E ≤ g) (h1 : |D (F 0) 0| + (J + 1) * g ≤ θ)
    (h0 : |F 0 0 - 1| + 2 * (J + 1) * θ ≤ η) (n1 : η ≤ 1e-8) (n2 : 4 * K * θ + G + 8.8 * C' * rad c' ^ (t' + J) ≤ η')
    (n3 : η' ≤ 1e-10) (K2 : 2 ≤ K) (hj : j₀ ≤ J) :
    |f - gg F j₀| ≤ (K * ε + 38 * η' ^ 2 + 2 * G + 8.8 * C' * rad c' ^ (t' + J)) / K + yy c C t J + yy c C t (J + 1) +
      4 * θ * (η + θ) + ∑ i ∈ range (J - j₀), (2 * yy c C t (j₀ + i) + 2 * yy c C t (j₀ + i + 2) + 4 * θ ^ 2) := by
  have y0 (i) (h : i < J + 2) : 0 ≤ yy c C t i := by
    obtain ⟨_, _, _, -, a, -⟩ := H i h
    --> w✝¹ : Matrix (Fin w✝²) (Fin w✝²) ℝ;  a : Seq w✝¹ (C i) w✝
    have := a.2.nonneg
    --> this : 0 ≤ C i
    unfold yy rad; /-> ⊢ 0 ≤ 8.8 * C i * √(c i - 0.999998) ^ (t + (i - 2)) -/ positivity
  have e0 : 0 ≤ E := by linr [(N 0 (by omega)).2.1, y0 0 (by omega), sq_nonneg θ]
  have g0 : 0 ≤ g := h2.trans' (by positivity)
  have t0 : 0 ≤ θ := h1.trans' (by positivity)
  have e1 : E ≤ θ := by grw [← h1, ← h2, ← abs_nonneg, ← abs_nonneg, ← J.zero_le, ← J.zero_le]; /-> ⊢ E ≤ 0 + (↑0 + 1) * (0 + (2 * ↑0 + 3) * E) -/ linr [e0]
  have one (i) (h : i < J + 2) (k : Known (F i) (i - 2) η θ) : ∃ lam, |lam - 1| ≤ 2 * θ ∧ |cyl (t' + i) - lam ^ K| ≤ G ∧
      ∀ j ≥ i - 2, |F i (j + 1) - lam * F i j| ≤ yy c C t i := by
    obtain ⟨_, X, z, x, S, e, tr⟩ := H i h
    --> X : Matrix (Fin w✝) (Fin w✝) ℝ;  z : ℕ → ℝ;  x : hs2 X ≤ c i;  S : Seq X (C i) z
    --> e : ∀ (j : ℕ), F i j = z (t + j);  tr : cyl (t' + i) = (X ^ K).trace
    obtain ⟨N, a, b⟩ := N i h
    --> N : Ok (c i) (C i) t (i - 2);  a : 2 * yy c C t i + 2 * θ ^ 2 ≤ E;  b : rad (c i) ^ K ≤ G
    obtain ⟨lam, L⟩ := S.lead x N fun j h => e j ▸ (k.1 j h).trans n1
    --> lam : ℝ;  L : Lead X (c i) lam
    have r (j) (h : i - 2 ≤ j) : |F i (j + 1) - lam * F i j| ≤ yy c C t i := by rw [e, e]; /-> ⊢ |z (t + (j + 1)) - lam * z (t + j)| ≤ yy c C t i -/ exact L.ratio_le S N h
    obtain ⟨v, v0, e⟩ := L.eig
    --> v : Fin w✝ → ℝ;  v0 : v ≠ 0;  e : X *ᵥ v = lam • v
    exact ⟨lam, by linr [near_one (r _ le_rfl) ((k.1 _ (by omega)).trans n1) k.2, a, e0, e1, sq_nonneg θ],
      tr ▸ (trace_pow_of_eigen v0 e (sqrt_nonneg _) L.rest K2).trans b, r⟩
  have two (i) (h : i < J + 2) (k : Known (F i) (i - 2) η θ) (j) (hj : i - 2 ≤ j) (d : |D (F i) j| ≤ θ) :
      |D (D (F i)) j| ≤ 2 * yy c C t i + 2 * θ ^ 2 := by
    obtain ⟨lam, a, -, r⟩ := one i h k
    --> lam : ℝ;  a : |lam - 1| ≤ 2 * θ;  r : ∀ j ≥ i - 2, |F i (j + 1) - lam * F i j| ≤ yy c C t i
    unfold D at d ⊢
    --> d : |F i (j + 1) - F i j| ≤ θ
    --> ⊢ |F i (j + 1 + 1) - F i (j + 1) - (F i (j + 1) - F i j)| ≤ 2 * yy c C t i + 2 * θ ^ 2
    exact abs_le.2 (by linr [abs_mul_le a d, abs_le.1 (r j hj), abs_le.1 (r (j + 1) (by omega))])
  have st := stair s (fun i h k j a b => (two i h k j a b).trans (N i h).2.1) e0 h2 h1 h0
  --> st : ∀ k ≤ J, ∀ i < k + 2, Known (F i) (i - 2) η θ ∧ |D (F i) k| ≤ θ ∧ |F i (k + 1) - 1| ≤ η
  have kn (i) (h : i < J + 2) := (st J le_rfl i h).1
  --> kn : ∀ i < J + 2, Known (F i) (i - 2) η θ
  refine (abs_sub_le _ (gg F J) _).trans (add_le_add ?_ ?_)
  swap
  --> ⊢ |gg F J - gg F j₀| ≤ ∑ i ∈ range (J - j₀), (2 * yy c C t (j₀ + i) + 2 * yy c C t (j₀ + i + 2) + 4 * θ ^ 2)
  · rw [← sum_Ico_sub _ hj, sum_Ico_eq_sum_range]
    --> ⊢ |∑ k ∈ range (J - j₀), (gg F (j₀ + k + 1) - gg F (j₀ + k))| ≤ …
    refine norm_sum_le_of_le (E := ℝ) _ fun i h => ?_
    --> i : ℕ;  h : i ∈ range (J - j₀)
    --> ⊢ ‖gg F (j₀ + i + 1) - gg F (j₀ + i)‖ ≤ 2 * yy c C t (j₀ + i) + 2 * yy c C t (j₀ + i + 2) + 4 * θ ^ 2
    replace h : j₀ + i < J := by rw [mem_range] at h; /-> h : i < J - j₀ -/ omega
    generalize j₀ + i = i at h ⊢
    --> h : i < J  ⊢ ‖gg F (i + 1) - gg F i‖ ≤ 2 * yy c C t i + 2 * yy c C t (i + 2) + 4 * θ ^ 2
    have a := kn (i + 2) (by omega)
    --> a : Known (F (i + 2)) (i + 2 - 2) η θ
    have b := st i h.le i (by omega)
    --> b : Known (F i) (i - 2) η θ ∧ |D (F i) i| ≤ θ ∧ |F i (i + 1) - 1| ≤ η
    exact abs_le.2 (by linr [gg_succ s i, abs_le.1 (two _ (by omega) a i le_rfl a.2), abs_le.1 (two _ (by omega) b.1 i (by omega) b.2.1)])
  --> ⊢ |f - gg F J| ≤ …
  have G0 : 0 ≤ G := (N 0 (by omega)).2.2.trans' (pow_nonneg (sqrt_nonneg _) _)
  have Y0 : 0 ≤ C' * rad c' ^ (t' + J) := mul_nonneg S.2.nonneg (pow_nonneg (sqrt_nonneg _) _)
  have k0 : 0 ≤ K * (2 * θ) := by positivity
  have k1 : K * (2 * θ) ≤ η' := by linr [n2, G0, Y0, k0]
  have k2 : K * (2 * θ) ≤ 1 := by linr [k1, n3]
  have cy (i) (h : i ≤ J + 1) : |cyl (t' + i) - 1| ≤ η' := by
    obtain ⟨lam, a, b, -⟩ := one i (by omega) (kn i (by omega))
    --> lam : ℝ;  a : |lam - 1| ≤ 2 * θ;  b : |cyl (t' + i) - lam ^ K| ≤ G
    exact abs_le.2 (by linr [abs_le.1 (pow_near a k2), abs_le.1 b, abs_mul_le K.abs_cast.le a, n2, Y0, sq_le k0 k2])
  have cz (i) (h : J ≤ i ∧ i < J + 2) : |cyl (t' + i) - 1 - K * D (F i) J| ≤ G + η' ^ 2 + K * (yy c C t i + 2 * θ * (η + θ)) := by
    obtain ⟨lam, a, b, r⟩ := one i h.2 (kn i h.2)
    --> lam : ℝ;  a : |lam - 1| ≤ 2 * θ;  b : |cyl (t' + i) - lam ^ K| ≤ G
    --> r : ∀ j ≥ i - 2, |F i (j + 1) - lam * F i j| ≤ yy c C t i
    have x := (st J le_rfl i h.2).2
    --> x : |D (F i) J| ≤ θ ∧ |F i (J + 1) - 1| ≤ η
    replace x : |F i J - 1| ≤ η + θ := by simp only [D, abs_le] at x ⊢; /-> x : (-θ ≤ F i (J + 1) - F i J ∧ F i (J + 1) - F i J ≤ θ) ∧ -η ≤ F i (J + 1) - 1 ∧ F i (J + 1) - 1 ≤ η  ⊢ -(η + θ) ≤ F i J - 1 ∧ F i J - 1 ≤ η + θ -/ linr [x]
    rw [D, abs_le]
    --> ⊢ -(G + η' ^ 2 + ↑K * (yy c C t i + 2 * θ * (η + θ))) ≤ cyl (t' + i) - 1 - ↑K * (F i (J + 1) - F i J) ∧ cyl (t' + i) - 1 - ↑K * (F i (J + 1) - F i J) ≤ …
    linr [abs_le.1 (pow_near a k2), abs_le.1 b, abs_mul_le K.abs_cast.le (r J (by omega)), pow_le_pow_left₀ k0 k1 2,
      abs_mul_le K.abs_cast.le (abs_le.2 (abs_mul_le a x))]
  obtain ⟨lam, L⟩ := S.lead hR N' fun j h => by linr [cy j h, n3]
  --> lam : ℝ;  L : Lead R c' lam
  have r := L.ratio_le S N' le_rfl
  --> r : |cyl (t' + J + 1) - lam * cyl (t' + J)| ≤ 8.8 * C' * rad c' ^ (t' + J)
  have a := cy J (by omega)
  --> a : |cyl (t' + J) - 1| ≤ η'
  have l := near_one (θ := 2 * η') r (by linr [a, n3]) (by rw [D, abs_le, add_assoc]; /-> ⊢ -(2 * η') ≤ cyl (t' + (J + 1)) - cyl (t' + J) ∧ cyl (t' + (J + 1)) - cyl (t' + J) ≤ 2 * η' -/ linr [abs_le.1 a, abs_le.1 (cy _ le_rfl)])
  --> l : |lam - 1| ≤ 1.01 * (2 * η' + 8.8 * C' * rad c' ^ (t' + J))
  replace l : |lam - 1| ≤ 4 * η' := by linr [l, n2, G0, k0, Y0]
  have x := And.intro (cz J (by omega)) (cz (J + 1) (by omega))
  --> x : |cyl (t' + J) - 1 - ↑K * D (F J) J| ≤ G + η' ^ 2 + ↑K * (yy c C t J + 2 * θ * (η + θ)) ∧ |cyl (t' + (J + 1)) - 1 - ↑K * D (F (J + 1)) J| ≤ G + η' ^ 2 + ↑K * (yy c C t (J + 1) + 2 * θ * (η + θ))
  replace hf := abs_mul_le K.abs_cast.le (hf lam L.eig (by linr [l, n3]))
  --> hf : -(↑K * ε) ≤ ↑K * (f - log lam / ↑K) ∧ ↑K * (f - log lam / ↑K) ≤ ↑K * ε
  rw [mul_sub, mul_div_cancel₀ _ (by positivity)] at hf
  --> hf : -(↑K * ε) ≤ ↑K * f - log lam ∧ ↑K * f - log lam ≤ ↑K * ε
  rw [add_assoc, abs_le] at r
  --> r : -(8.8 * C' * rad c' ^ (t' + J)) ≤ cyl (t' + (J + 1)) - lam * cyl (t' + J) ∧ cyl (t' + (J + 1)) - lam * cyl (t' + J) ≤ 8.8 * C' * rad c' ^ (t' + J)
  rw [abs_le, abs_le] at x
  --> x : (-(G + η' ^ 2 + ↑K * (yy c C t J + 2 * θ * (η + θ))) ≤ cyl (t' + J) - 1 - ↑K * D (F J) J ∧ cyl (t' + J) - 1 - ↑K * D (F J) J ≤ …) ∧ -(G + η' ^ 2 + …) ≤ cyl (t' + (J + 1)) - 1 - ↑K * D (F (J + 1)) J ∧ cyl (t' + (J + 1)) - 1 - ↑K * D (F (J + 1)) J ≤ G + η' ^ 2 + ↑K * (yy c C t (J + 1) + 2 * θ * (η + θ))
  simp only [← sub_le_iff_le_add]
  --> ⊢ |f - gg F J| - 4 * θ * (η + θ) - yy c C t (J + 1) - yy c C t J ≤ …
  rw [le_div_iff₀ (by positivity)]
  --> ⊢ (… - yy c C t J) * ↑K ≤ ↑K * ε + 38 * η' ^ 2 + 2 * G + 8.8 * C' * rad c' ^ (t' + J)
  rcases abs_choice (f - gg F J) with e | e <;> rw [e, gg] <;>
    linr [x, r, abs_mul_le l a, abs_le.1 (log_near l (by linr [n3])), hf]

end
end Link
end

section -- Link.Table
/-! Discrete Taylor expansion in two variables, and propagation of bounds on its coefficients. -/
namespace Link
open TN Matrix Finset Real
noncomputable section
set_option maxHeartbeats 200000
variable {F W S e : ℕ → ℕ → ℝ} {ρ ε τ : ℕ → ℝ} {good : ℕ → ℕ} {K M n k o : ℕ}

def dd (z : ℕ → ℝ) : ℕ → ℝ
  | 0 => z 0
  | 1 => D z 0
  | a + 2 => D (D z) a

def ee (M a : ℕ) : ℝ := if a = 0 then 1 else (M + 1 - a : ℕ)

theorem ee_nonneg (M a) : 0 ≤ ee M a := by unfold ee; /-> ⊢ 0 ≤ if a = 0 then 1 else ↑(M + 1 - a) -/ positivity
theorem ee_mono (h : M ≤ n) (a) : ee M a ≤ ee n a := by unfold ee; /-> ⊢ (if a = 0 then 1 else ↑(M + 1 - a)) ≤ if a = 0 then 1 else ↑(n + 1 - a) -/ split_ifs <;> gcongr

theorem taylor (z : ℕ → ℝ) (h : M < K) : ∑ a ∈ range K, ee M a * dd z a = z M := by
  have k (K) : ∑ a ∈ range (K + 2), ee M a * dd z a = z (min M K) + (M - K : ℕ) * D z K := by
    induction K with
    --> h : M < K  ⊢ ∑ a ∈ range (0 + 2), ee M a * dd z a = z (min M 0) + ↑(M - 0) * D z 0
    | zero => simp [sum_range_succ, ee, dd]
    | succ K ih =>
      --> ih : ∑ a ∈ range (K + 2), ee M a * dd z a = z (min M K) + ↑(M - K) * D z K
      --> ⊢ ∑ a ∈ range (K + 1 + 2), ee M a * dd z a = z (min M (K + 1)) + ↑(M - (K + 1)) * D z (K + 1)
      rw [sum_range_succ, ih, dd, D.eq_1 (D z)]
      --> ⊢ z (min M K) + ↑(M - K) * D z K + ee M (K + 2) * (D z (K + 1) - D z K) = …
      obtain h | h := le_or_gt M K
      --> h : M ≤ K
      · simp [ee, h, Nat.le_succ_of_le h]
      --> h : K < M
      · simp [ee, h, h.le, D]; /-> ⊢ z K + (↑M - ↑K) * (z (K + 1) - z K) + (↑M - (↑K + 1)) * (z (K + 1 + 1) - z (K + 1) - (z (K + 1) - z K)) = z (K + 1) + (↑M - (↑K + 1)) * (z (K + 1 + 1) - z (K + 1)) -/ ring
  obtain _ | _ | K := K
  --> h : M < 0  ⊢ ∑ a ∈ range 0, ee M a * dd z a = z M
  · omega
  --> h : M < 0 + 1  ⊢ ∑ a ∈ range (0 + 1), ee M a * dd z a = z M
  · simp [Nat.lt_one_iff.1 h, ee, dd]
  --> h : M < K + 1 + 1  ⊢ ∑ a ∈ range (K + 1 + 1), ee M a * dd z a = z M
  obtain rfl | h : M = K + 1 ∨ M ≤ K := by omega
  --> ⊢ ∑ a ∈ range (K + 1 + 1), ee (K + 1) a * dd z a = z (K + 1)
  · simp [k, D]
  · simp [k, h]

theorem dd_add (z : ℕ → ℝ) : dd (z · - 1) (n + 2) = D (D z) n := by simp only [dd, D, sub_sub_sub_cancel_right]

def coef (F : ℕ → ℕ → ℝ) (a b : ℕ) : ℝ := dd (fun m => dd (F m · - 1) b) a

theorem coef_symm (s : ∀ i j, F i j = F j i) (a b) : coef F a b = coef F b a := by
  conv_rhs => rw [funext₂ s]
  --> ⊢ coef F a b = coef (fun a b => F b a) b a
  obtain _ | _ | a := a <;> obtain _ | _ | b := b <;> simp only [coef, dd, D] <;> ring

def Tab (F : ℕ → ℕ → ℝ) (K : ℕ) (W : ℕ → ℕ → ℝ) : Prop := ∀ a < K, ∀ b < K, |coef F a b| ≤ W a b
def Bd (F : ℕ → ℕ → ℝ) (K : ℕ) (S : ℕ → ℕ → ℝ) : Prop := ∀ M < K, ∀ b < K, |dd (F M · - 1) b| ≤ S M b

theorem Tab.of_le (s : ∀ i j, F i j = F j i) (h : ∀ b < K, ∀ a ≤ b, |coef F a b| ≤ W a b) :
    Tab F K fun a b => W (min a b) (max a b) := fun a p b q => by
  --> ⊢ |coef F a b| ≤ (fun a b => W (min a b) (max a b)) a b
  obtain k | k := le_total a b
  --> k : a ≤ b
  · simpa [k] using h b q a k
  --> k : b ≤ a
  · simpa [k, coef_symm s b] using h a p b k

theorem Tab.bd (h : Tab F K W) : Bd F K fun M b => ∑ a ∈ range K, ee M a * W a b := fun M p b q => by
  --> ⊢ |dd (fun x => F M x - 1) b| ≤ (fun M b => ∑ a ∈ range K, ee M a * W a b) M b
  rw [← taylor (fun m => dd (F m · - 1) b) p]
  --> ⊢ |∑ a ∈ range K, ee M a * dd (fun m => dd (fun x => F m x - 1) b) a| ≤ …
  exact norm_sum_le_of_le (E := ℝ) _ fun a r => norm_mul_le_of_le (abs_of_nonneg (ee_nonneg ..)).le (h a (mem_range.1 r) b q)

def form (K : ℕ) (W : ℕ → ℕ → ℝ) (f g : ℕ → ℝ) : ℝ := ∑ b ∈ range K, g b * ∑ a ∈ range K, f a * W a b
def ph (M a : ℕ) : ℝ := ee (M + 6) a - ee M a
def sqr (F : ℕ → ℕ → ℝ) (M : ℕ) : ℝ := F (M + 6) (M + 6) - F (M + 6) M - (F M (M + 6) - F M M)

theorem form_ee (p : M < K) (q : n < K) : form K (coef F) (ee M) (ee n) = F M n - 1 := by
  simp only [form, coef, taylor _ p, taylor _ q]

theorem form_ph (p : M + 6 < K) :
    form K (coef F) (ee M) (ph M) = F M (M + 6) - F M M ∧ form K (coef F) (ph M) (ph M) = sqr F M := by
  have k (M n) (p : M < K := by omega) (q : n < K := by omega) := form_ee (F := F) p q
  --> k : ∀ (M n : ℕ), autoParam (M < K) form_ph._auto_1_1 → autoParam (n < K) form_ph._auto_1_3 → form K (coef F) (ee M) (ee n) = F M n - 1
  simp only [form, ph, sqr, sub_mul, mul_sub, sum_sub_distrib] at k ⊢
  --> k : ∀ (M n : ℕ), autoParam (M < K) form_ph._auto_1_1 → autoParam (n < K) form_ph._auto_1_3 → ∑ b ∈ range K, ee n b * ∑ a ∈ range K, ee M a * coef F a b = F M n - 1
  --> ⊢ (long)
  linr [k M M, k M (M + 6), k (M + 6) M, k (M + 6) (M + 6)]

theorem Tab.start (h : Tab F K W) (p : M + 6 < K) : |F M M - 1| ≤ form K W (ee M) (ee M) ∧
    |F M (M + 6) - F M M| ≤ form K W (ee M) (ph M) ∧ |sqr F M| ≤ form K W (ph M) (ph M) := by
  have k {f g} (f0 : ∀ a, 0 ≤ f a) (g0 : ∀ a, 0 ≤ g a) : |form K (coef F) f g| ≤ form K W f g :=
    norm_sum_le_of_le (E := ℝ) _ fun b q => norm_mul_le_of_le (abs_of_nonneg (g0 b)).le <| norm_sum_le_of_le _ fun a p =>
      norm_mul_le_of_le (abs_of_nonneg (f0 a)).le (h a (mem_range.1 p) b (mem_range.1 q))
  have a := ee_nonneg M
  --> a : ∀ (a : ℕ), 0 ≤ ee M a
  have b (a) : 0 ≤ ph M a := sub_nonneg.2 (ee_mono (by omega) a)
  rw [← (form_ph p).1, ← (form_ph p).2, ← form_ee (K := K) (by omega) (by omega)]
  --> ⊢ |form K (coef F) (ee M) (ee M)| ≤ form K W (ee M) (ee M) ∧ |form K (coef F) (ee M) (ph M)| ≤ form K W (ee M) (ph M) ∧ |form K (coef F) (ph M) (ph M)| ≤ form K W (ph M) (ph M)
  exact ⟨k a a, k a b, k b b⟩

theorem Bd.val (h : Bd F K S) (p : M < K) (q : n < K) (i) (hi : i ≤ n) : |F M i - 1| ≤ ∑ b ∈ range K, ee n b * S M b := by
  rw [← taylor (F M · - 1) (hi.trans_lt q)]
  --> ⊢ |∑ a ∈ range K, ee i a * dd (fun x => F M x - 1) a| ≤ ∑ b ∈ range K, ee n b * S M b
  exact norm_sum_le_of_le (E := ℝ) _ fun b r =>
    norm_mul_le_of_le ((abs_of_nonneg (ee_nonneg ..)).trans_le (ee_mono hi b)) (h M p b (mem_range.1 r))

def Rests (F : ℕ → ℕ → ℝ) (K k o : ℕ) (good : ℕ → ℕ) (ε ρ τ : ℕ → ℝ) (e : ℕ → ℕ → ℝ) : Prop :=
  0 < k ∧ K ≤ 9999 ∧ ∀ M < K, good M = 1 → ∀ i < k, Rest k (o + i) (ε M) (ρ M * e M i) (τ M) (D (D (F M))) ∧ 0 < ε M

theorem Bd.carl (h : Bd F K S) (R : Rests F K k o good ε ρ τ e) {T : ℕ → ℕ → ℝ} (z : ℝ) (d : ∀ M b, T M b =
    if good M = 1 ∧ o + 2 + k ≤ b then
      let j := (b - (o + 2)) / k; let E := ρ M * e M ((b - (o + 2)) % k)
      min (S M b) (τ M + min (E * √(ε M) ^ j)
        (1.65 * E * TN.carl (ε M) j + ∑ a ∈ range (j + 1 - 2),
          ((if 2 + a = 2 then 0.501 * ε M else TN.carl (ε M) (2 + a)) + z - z) * ((if 0 < b ∧ 0 < k then T M (b - k * (2 + a)) else 0) + τ M)))
    else S M b) : Bd F K T := fun M hM b hb => by
  --> ⊢ |dd (fun x => F M x - 1) b| ≤ T M b
  induction' b using Nat.strong_induction_on with b ih
  --> ih : ∀ m < b, m < K → |dd (fun x => F M x - 1) m| ≤ T M m
  rw [d]; simp only [add_sub_cancel_right]
  --> ⊢ |dd (fun x => F M x - 1) b| ≤ if good M = 1 ∧ o + 2 + k ≤ b then min (S M b) (τ M + min (ρ M * e M ((b - (o + 2)) % k) * √(ε M) ^ ((b - (o + 2)) / k)) (1.65 * (ρ M * e M ((b - (o + 2)) % k)) * TN.carl (ε M) ((b - (o + 2)) / k) + ∑ x ∈ range ((b - (o + 2)) / k + 1 - 2), (if 2 + x = 2 then 0.501 * ε M else TN.carl (ε M) (2 + x)) * ((if 0 < b ∧ 0 < k then T M (b - k * (2 + x)) else 0) + τ M))) else S M b
  refine iteInduction (fun g => ?_) fun _ => h M hM b hb
  --> g : good M = 1 ∧ o + 2 + k ≤ b  ⊢ |dd (fun x => F M x - 1) b| ≤ …
  obtain ⟨⟨d, Y, p, q, y, x, r⟩, e0⟩ := R.2.2 M hM g.1 _ (Nat.mod_lt (b - (o + 2)) R.1)
  --> e0 : 0 < ε M;  d : ℕ;  Y : Matrix (Fin d) (Fin d) ℝ;  p q : Fin d → ℝ;  y : hs2 Y ≤ ε M
  --> x : vn p * vn q ≤ ρ M * e M ((b - (o + 2)) % k)
  --> r : ∀ (j : ℕ), o + (b - (o + 2)) % k + k * j ≤ 9999 → |D (D (F M)) (o + (b - (o + 2)) % k + k * j) - p ⬝ᵥ Y ^ j *ᵥ q| ≤ τ M
  have a := Nat.div_add_mod (b - (o + 2)) k
  --> a : k * ((b - (o + 2)) / k) + (b - (o + 2)) % k = b - (o + 2)
  have K1 := R.2.1
  --> K1 : K ≤ 9999
  generalize (b - (o + 2)) / k = j, (b - (o + 2)) % k = i at *
  --> j i : ℕ;  x : vn p * vn q ≤ ρ M * e M i
  --> r : ∀ (j : ℕ), o + i + k * j ≤ 9999 → |D (D (F M)) (o + i + k * j) - p ⬝ᵥ Y ^ j *ᵥ q| ≤ τ M
  --> a : k * j + i = b - (o + 2)
  --> ⊢ |dd (fun x => F M x - 1) b| ≤ min (S M b) (τ M + min (ρ M * e M i * √(ε M) ^ j) (1.65 * (ρ M * e M i) * TN.carl (ε M) j + ∑ x ∈ range (j + 1 - 2), …))
  obtain rfl : b = o + i + k * j + 2 := by omega
  --> ⊢ |dd (fun x => F M x - 1) (o + i + k * j + 2)| ≤ min (S M (o + i + k * j + 2)) (τ M + min (ρ M * e M i * √(ε M) ^ j) (… + ∑ x ∈ range (j + 1 - 2), … * ((if 0 < o + i + k * j + 2 ∧ 0 < k then T M (o + i + k * j + 2 - k * (2 + x)) else 0) + τ M)))
  refine le_min (h M hM _ hb) ((sub_le_iff_le_add.1 (abs_sub_abs_le_abs_sub ..)).trans
    (add_le_add (dd_add (F M) ▸ r j (by omega)) (le_min ?_ ?_)))
  --> ⊢ |p ⬝ᵥ Y ^ j *ᵥ q| ≤ ρ M * e M i * √(ε M) ^ j
  · grw [((OpLe.of_hs (sqrt_le_sqrt y)).pow j).abs_dot, ← x]; /-> ⊢ √(ε M) ^ j * vn p * vn q ≤ vn p * vn q * √(ε M) ^ j -/ linr []
  --> ⊢ |p ⬝ᵥ Y ^ j *ᵥ q| ≤ … + …
  grw [recur y e0, ← Ico_add_one_right_eq_Icc, sum_Ico_eq_sum_range]
  --> ⊢ 1.65 * (vn p * vn q) * TN.carl (ε M) j + ∑ k ∈ range (j + 1 - 2), (if 2 + k = 2 then 0.501 * ε M else TN.carl (ε M) (2 + k)) * |p ⬝ᵥ Y ^ (j - (2 + k)) *ᵥ q| ≤ …
  unfold TN.carl; gcongr with a ha
  --> a : ℕ;  ha : a ∈ range (j + 1 - 2)
  --> ⊢ |p ⬝ᵥ Y ^ (j - (2 + a)) *ᵥ q| ≤ (if 0 < o + i + k * j + 2 ∧ 0 < k then T M (o + i + k * j + 2 - k * (2 + a)) else 0) + τ M
  have := Nat.mul_pos R.1 (Nat.add_pos_left two_pos a)
  --> this : 0 < k * (2 + a)
  obtain ⟨j, rfl⟩ := Nat.exists_eq_add_of_le (show 2 + a ≤ j by rw [mem_range] at ha; /-> ha : a < j + 1 - 2 -/ omega)
  --> this : 0 < k * (2 + a✝)
  --> ih : ∀ m < o + i + k * (2 + a✝ + j) + 2, m < K → |dd (fun x => F M x - 1) m| ≤ T M m
  --> hb : o + i + k * (2 + a✝ + j) + 2 < K;  g : good M = 1 ∧ o + 2 + k ≤ o + i + k * (2 + a✝ + j) + 2
  --> a : k * (2 + a✝ + j) + i = o + i + k * (2 + a✝ + j) + 2 - (o + 2)
  --> ha : a✝ ∈ range (2 + a✝ + j + 1 - 2)
  --> ⊢ |p ⬝ᵥ Y ^ (2 + a✝ + j - (2 + a✝)) *ᵥ q| ≤ (if 0 < o + i + k * (2 + a✝ + j) + 2 ∧ 0 < k then T M (o + i + k * (2 + a✝ + j) + 2 - k * (2 + a✝)) else 0) + τ M
  rw [mul_add k (2 + _)] at hb ih ⊢
  --> ih : ∀ m < o + i + (k * (2 + a✝) + k * j) + 2, m < K → |dd (fun x => F M x - 1) m| ≤ T M m
  --> hb : o + i + (k * (2 + a✝) + k * j) + 2 < K
  --> ⊢ … ≤ (if 0 < o + i + (k * (2 + a✝) + k * j) + 2 ∧ 0 < k then T M (o + i + (k * (2 + a✝) + k * j) + 2 - k * (2 + a✝)) else 0) + τ M
  grw [if_pos ⟨by omega, R.1⟩, Nat.add_sub_cancel_left, ← ih _ (by omega) (by omega), ← r j (by omega), ← abs_sub,
    Nat.sub_eq_of_eq_add (c := o + i + k * j + 2) (by omega), dd_add, sub_sub_cancel]

theorem Bd.arn (h : Bd F K S) (R : Rests F K k o good ε ρ τ e) (T z H f) (t : Arn.Tabs T z H f) (N J : ℕ) {P : ℕ → ℕ → ℕ → ℝ}
    (d : ∀ M i j, P M i j = if good M = 1 then
      ∑ l ∈ range j, f ((S M (o + i + k * l + 2) + τ M) / √(ε M) ^ l + z - z + P M i l) (ρ M * e M i + z - z) l (j - l) T else 0) :
    Bd F K fun M b => let j := (b - (o + 2)) / k; let i := (b - (o + 2)) % k
      if good M = 1 ∧ o + 2 ≤ b ∧ M < N ∧ j < J then min (S M b) (τ M + √(ε M) ^ j * (P M i j + ρ M * e M i * √(1 / j) ^ j)) else S M b := by
  refine fun M hM b hb => iteInduction (fun g => ?_) fun _ => h M hM b hb
  --> M : ℕ;  hM : M < K;  b : ℕ;  hb : b < K;  g : good M = 1 ∧ o + 2 ≤ b ∧ M < N ∧ (b - (o + 2)) / k < J
  --> ⊢ |dd (fun x => F M x - 1) b| ≤ min (S M b) (τ M + √(ε M) ^ ((b - (o + 2)) / k) * (P M ((b - (o + 2)) % k) ((b - (o + 2)) / k) + ρ M * e M ((b - (o + 2)) % k) * √(1 / ↑((b - (o + 2)) / k)) ^ ((b - (o + 2)) / k)))
  obtain ⟨⟨_, Y, p, q, y, x, r⟩, e0⟩ := R.2.2 M hM g.1 _ (Nat.mod_lt (b - (o + 2)) R.1)
  --> e0 : 0 < ε M;  Y : Matrix (Fin w✝) (Fin w✝) ℝ;  p q : Fin w✝ → ℝ;  y : hs2 Y ≤ ε M
  --> x : vn p * vn q ≤ ρ M * e M ((b - (o + 2)) % k)
  --> r : ∀ (j : ℕ), o + (b - (o + 2)) % k + k * j ≤ 9999 → |D (D (F M)) (o + (b - (o + 2)) % k + k * j) - p ⬝ᵥ Y ^ j *ᵥ q| ≤ τ M
  have a := Nat.div_add_mod (b - (o + 2)) k
  --> a : k * ((b - (o + 2)) / k) + (b - (o + 2)) % k = b - (o + 2)
  have K1 := R.2.1
  --> K1 : K ≤ 9999
  generalize (b - (o + 2)) / k = j, (b - (o + 2)) % k = i at *
  --> j i : ℕ;  g : good M = 1 ∧ o + 2 ≤ b ∧ M < N ∧ j < J;  x : vn p * vn q ≤ ρ M * e M i
  --> r : ∀ (j : ℕ), o + i + k * j ≤ 9999 → |D (D (F M)) (o + i + k * j) - p ⬝ᵥ Y ^ j *ᵥ q| ≤ τ M
  --> a : k * j + i = b - (o + 2)
  --> ⊢ |dd (fun x => F M x - 1) b| ≤ min (S M b) (τ M + √(ε M) ^ j * (P M i j + ρ M * e M i * √(1 / ↑j) ^ j))
  obtain rfl : b = o + i + k * j + 2 := by omega
  --> ⊢ |dd (fun x => F M x - 1) (o + i + k * j + 2)| ≤ min (S M (o + i + k * j + 2)) …
  have c0 := sqrt_pos.2 e0
  --> c0 : 0 < √(ε M)
  obtain ⟨Y, rfl⟩ : ∃ Z, √(ε M) • Z = Y := ⟨_, smul_inv_smul₀ c0.ne' _⟩
  rw [hs2_smul, sq_sqrt e0.le, mul_le_iff_le_one_right e0] at y
  --> y : hs2 Y ≤ 1
  replace r (j a) := abs_le.1 ((abs_abs_sub_abs_le ..).trans (r j a))
  --> r : ∀ (j : ℕ), o + i + k * j ≤ 9999 → -τ M ≤ |D (D (F M)) (o + i + k * j)| - |p ⬝ᵥ (√(ε M) • Y) ^ j *ᵥ q| ∧ |D (D (F M)) (o + i + k * j)| - |p ⬝ᵥ (√(ε M) • Y) ^ j *ᵥ q| ≤ τ M
  simp only [_root_.smul_pow, smul_mulVec, dotProduct_smul, smul_eq_mul, abs_mul, abs_pow, abs_of_pos c0, ← dd_add] at r
  --> r : ∀ (j : ℕ), o + i + k * j ≤ 9999 → -τ M ≤ |dd (fun x => F M x - 1) (o + i + k * j + 2)| - √(ε M) ^ j * |p ⬝ᵥ Y ^ j *ᵥ q| ∧ |dd (fun x => F M x - 1) (o + i + k * j + 2)| - √(ε M) ^ j * |p ⬝ᵥ Y ^ j *ᵥ q| ≤ τ M
  refine le_min (h M hM _ hb) ?_
  --> ⊢ |dd (fun x => F M x - 1) (o + i + k * j + 2)| ≤ τ M + √(ε M) ^ j * (P M i j + ρ M * e M i * √(1 / ↑j) ^ j)
  grw [← t.le y (R := P M i) (s := fun l => (S M (o + i + k * l + 2) + τ M) / √(ε M) ^ l) x (fun l a => ?_) fun j => by
    --> hb : o + i + k * j✝ + 2 < K;  g : good M = 1 ∧ o + 2 ≤ o + i + k * j✝ + 2 ∧ M < N ∧ j✝ < J
    --> a : k * j✝ + i = o + i + k * j✝ + 2 - (o + 2)
    --> ⊢ P M i j = ∑ l ∈ range j, f ((S M (o + i + k * l + 2) + τ M) / √(ε M) ^ l + P M i l) (ρ M * e M i) l (j - l) T
    simpa only [add_sub_cancel_right, if_pos g.1] using d M i j]
  --> ⊢ |dd (fun x => F M x - 1) (o + i + k * j + 2)| ≤ τ M + √(ε M) ^ j * |p ⬝ᵥ Y ^ j *ᵥ q|
  · linr [r j (by omega)]
  --> l : ℕ;  a : l < j  ⊢ |p ⬝ᵥ Y ^ l *ᵥ q| ≤ (S M (o + i + k * l + 2) + τ M) / √(ε M) ^ l
  have := Nat.mul_le_mul_left k a.le
  --> this : k * l ≤ k * j
  exact (le_div_iff₀ (by positivity)).2 (by linr [r l (by omega), h M hM (o + i + k * l + 2) (by omega)])

/-- Linear extrapolation from two other strips. -/
theorem Bd.extend (h : Bd F K S) (T : Tab F K W) (m n : ℕ → ℕ → ℕ) (u : ℕ → ℕ → ℝ) : Bd F K fun M b =>
    let m := m M b; let n := n M b; let u := u M b
    if m < n ∧ n < K then |1 - u| * S m b + |u| * S n b + ∑ a ∈ range K, |ee M a - (1 - u) * ee m a - u * ee n a| * W a b else S M b :=
  fun M p b q => iteInduction (fun ⟨x, y⟩ => le_trans (congrArg abs (by
    --> ⊢ dd (fun x => F M x - 1) b = (1 - u M b) * dd (fun x => F (m M b) x - 1) b + u M b * dd (fun x => F (n M b) x - 1) b + ∑ b_1 ∈ range K, (ee M b_1 - (1 - u M b) * ee (m M b) b_1 - u M b * ee (n M b) b_1) * coef F b_1 b
    simp only [sub_mul (_ - _ * _), sub_mul (ee ..), sum_sub_distrib, mul_assoc, ← Finset.mul_sum, coef, taylor _ p, taylor _ y, taylor _ (x.trans y)]; ring)).le <|
    norm_add_le_of_le (E := ℝ) (norm_add_le_of_le (norm_mul_le_of_le le_rfl (h _ (x.trans y) b q)) (norm_mul_le_of_le le_rfl (h _ y b q)))
      (norm_sum_le_of_le _ fun a r => norm_mul_le_of_le le_rfl (T a (mem_range.1 r) b q))) fun _ => h M p b q

/-- Any multipliers `y` may be used to cancel the large coefficients. -/
theorem Bd.lp (h : Bd F K S) (T : Tab F K W) (s : ∀ i j, F i j = F j i) (p : n + 6 < K) (x y w : ℕ → ℕ → ℝ)
    (hw : ∀ a b, w a b = ph n b * ph n a / 36 - x a b - ∑ M ∈ range K, y M b * ee M a) :
    |sqr F n / 36 - ∑ a ∈ range K, ∑ b ∈ range K, x a b * coef F a b| ≤
      ∑ a ∈ range K, ∑ b ∈ range K, (|y a b| * S a b + |(w a b + w b a) / 2| * W a b) := by
  refine le_trans (le_of_eq (congrArg abs ?_)) (norm_sum_le_of_le (E := ℝ) _ fun a p => norm_sum_le_of_le _ fun b q =>
    norm_add_le_of_le (norm_mul_le_of_le le_rfl ((congrArg abs (taylor (fun m => dd (F m · - 1) b) (mem_range.1 p))).trans_le
      (h a (mem_range.1 p) b (mem_range.1 q)))) (norm_mul_le_of_le le_rfl (T a (mem_range.1 p) b (mem_range.1 q))))
  --> ⊢ … = ∑ b ∈ range K, ∑ b_1 ∈ range K, (y b b_1 * ∑ a ∈ range K, ee b a * dd (fun m => dd (fun x => F m x - 1) b_1) a + (w b b_1 + w b_1 b) / 2 * coef F b b_1)
  have a : ∑ a ∈ range K, ∑ b ∈ range K, w b a * coef F a b = ∑ a ∈ range K, ∑ b ∈ range K, w a b * coef F a b := by
    rw [sum_comm]; congr! 3; /-> a✝¹ : x✝¹ ∈ range K;  a✝ : x✝ ∈ range K  ⊢ coef F x✝ x✝¹ = coef F x✝¹ x✝ -/ exact coef_symm s ..
  simp only [sum_add_distrib, div_mul_eq_mul_div, add_mul, ← sum_div, a, add_self_div_two]
  --> ⊢ … = ∑ x ∈ range K, ∑ x_1 ∈ range K, y x x_1 * ∑ a ∈ range K, ee x a * dd (fun m => dd (fun x => F m x - 1) x_1) a + ∑ x ∈ range K, ∑ x_1 ∈ range K, w x x_1 * coef F x x_1
  simp only [hw, sub_mul, sum_sub_distrib, ← (form_ph p).2, div_mul_eq_mul_div, ← sum_div]
  --> ⊢ form K (coef F) (ph n) (ph n) / 36 - … = … + ((∑ i ∈ range K, ∑ i_1 ∈ range K, ph n i_1 * ph n i * coef F i i_1) / 36 - ∑ x_1 ∈ range K, ∑ x_2 ∈ range K, x x_1 x_2 * coef F x_1 x_2 - ∑ x ∈ range K, ∑ x_1 ∈ range K, (∑ M ∈ range K, y M x_1 * ee M x) * coef F x x_1)
  refine (add_sub_cancel ..).symm.trans (congrArg₂ _ rfl (congrArg₂ _ (congrArg (· / 36 - _) ?_) ?_)) <;> einsum [form, coef]

end
end Link
end

section -- Link.Main
/-! The two theorems whose numerical hypotheses are checked by py/link/link.py. -/
namespace Link
open TN FL Matrix Finset
set_option maxHeartbeats 200000
variable {ι κ : Type} [Fintype ι] [DecidableEq ι] [Fintype κ] [DecidableEq κ] {A : Wall ι} {C : Matrix ι ι ℝ}
  {W S e : ℕ → ℕ → ℝ} {ρ x : ℕ → ℝ} {K k o n : ℕ}

theorem coef_00 (F) : coef F 0 0 = F 0 0 - 1 := rfl
theorem coef_01 (F) : coef F 0 1 = Dn F 0 0 := sub_sub_sub_cancel_right ..
theorem coef_11 (F) : coef F 1 1 = Dm (Dn F) 0 0 := by simp only [coef, dd, D, Dm, Dn, sub_sub_sub_cancel_right]
theorem coef_s (F n) : coef F 0 (n + 2) = Dn (Dn F) 0 n := by simp only [coef, dd, D, Dn, sub_sub_sub_cancel_right]
theorem coef_v (F n) : coef F 1 (n + 2) = Dm (Dn (Dn F)) 0 n := by simp only [coef, dd, D, Dm, Dn, sub_sub_sub_cancel_right]
theorem coef_w (F m n) : coef F (m + 2) (n + 2) = Dm (Dm (Dn (Dn F))) m n := by
  simp only [coef, dd, D, Dm, Dn, sub_sub_sub_cancel_right]

def Res (A : Wall ι) (C : Matrix ι ι ℝ) (M : ℕ) (ρ : ℝ) : Prop := ∑ t : Word M, hs2 (res A C t) ≤ ρ

theorem rests {L : Wall κ} {good : ℕ → ℕ} {B θ : ℕ → ℝ} (w : Wraps L A) (h : Bd (Z A C) K S)
    (H : ∀ M < K, good M = 1 → Res A C M (ρ M) ∧ Dr k o k (strip L A M) (x M) (e M))
    (N : 0 < k ∧ K ≤ 9999 ∧ o + k * (n + 1) < K ∧ ∀ M < K, good M ≠ 1 ∨ θ M ≤ 1e-8 ∧ (∀ i < k, ρ M * e M i ≤ B M) ∧
      Ok (1 + x M) (k * (k * (B M * 1.21))) 0 n)
    (d : ∀ M, θ M = ∑ b ∈ range K, ee (o + k * (n + 1)) b * S M b + 18 * (k * (k * (B M * 1.21))) * rad (1 + x M) ^ n) :
    Rests (Z A C) K k o good (1 + x · - 0.999998) ρ (6 * θ · ^ 2) e := by
  obtain ⟨k0, K1, K2, N⟩ := N
  --> k0 : 0 < k;  K1 : K ≤ 9999;  K2 : o + k * (n + 1) < K
  --> N : ∀ M < K, good M ≠ 1 ∨ θ M ≤ 1e-8 ∧ (∀ i < k, ρ M * e M i ≤ B M) ∧ Ok (1 + x M) (↑k * (↑k * (B M * 1.21))) 0 n
  refine ⟨k0, K1, fun M a g i hi => ?_⟩
  --> M : ℕ;  a : M < K;  g : good M = 1;  i : ℕ;  hi : i < k
  --> ⊢ Rest k (o + i) ((fun x_1 => 1 + x x_1 - 0.999998) M) (ρ M * e M i) ((fun x => 6 * θ x ^ 2) M) (D (D (Z A C M))) ∧ 0 < (fun x_1 => 1 + x x_1 - 0.999998) M
  obtain ⟨t, b, N⟩ := (N M a).resolve_left (· g)
  --> t : θ M ≤ 1e-8;  b : ∀ i < k, ρ M * e M i ≤ B M;  N : Ok (1 + x M) (↑k * (↑k * (B M * 1.21))) 0 n
  obtain ⟨_, U, u, s, -⟩ := w.model (H M a g).2 k0 (H M a g).1
  --> U : Matrix (Fin w✝) (Fin w✝) ℝ;  u : hs2 (U ^ k) ≤ 1 + x M
  --> s : Strip k o U (fun x => ρ M * e M x) (Z A C M)
  exact ⟨s.rest u b (h.val a K2) N (d M).ge t (by rw [mul_add] at K2; omega) hi, by linr [N.1]⟩

theorem wide {M : ℕ → ℕ} {e c B : ℕ → ℝ} {r t p j : ℕ} {f x' e' μ ε E G θ η η' Y : ℝ} (T : Tab (Z A C) K W)
    (H : ∀ i < n + 2, Res A C (M i) (ρ (M i)) ∧ Dr 6 o 6 (strip (lift A) A (M i)) (x (M i)) fun _ => e (M i))
    (hR : Dr 6 (o + r) 1 (ring0 (6 * p)) x' fun _ => e') (hA : ∑ t : Word (6 * p), (word A t).trace ^ 2 ≤ μ)
    (hf : ∀ lam, Eig (ring0 (6 * p) ^ 6) lam → |lam - 1| ≤ 1e-9 → |36 * f - Real.log lam / p| ≤ ε)
    (N : 0 < o ∧ r ≤ 6 ∧ 2 ≤ p ∧ j ≤ n ∧ M j + 6 < K ∧ η ≤ 1e-8 ∧ η' ≤ 1e-10 ∧
      form K W (ee (M 0)) (ph (M 0)) + (n + 1) * (form K W (ph (M 0)) (ph (M 0)) + (2 * n + 3) * E) ≤ θ ∧
      (∀ i < n + 2, Ok (c i) (B i) t (i - 2) ∧ 2 * yy c B t i + 2 * θ ^ 2 ≤ E ∧ rad (c i) ^ p ≤ G) ∧
      Ok (1 + x') (4.41 * (4 * μ * e')) t n)
    (d : M = (fun i => o + r + 6 * (t + i)) ∧ c = (fun i => 1 + x (M i)) ∧ B = (fun i => 6 * (6 * (ρ (M i) * e (M i) * 1.21))) ∧
      η = form K W (ee (M 0)) (ee (M 0)) + 2 * (n + 1) * θ ∧ Y = 8.8 * (4.41 * (4 * μ * e')) * rad (1 + x') ^ (t + n) ∧
      η' = 4 * p * θ + G + Y) :
    |36 * f - sqr (Z A C) (M j)| ≤ (p * ε + 38 * η' ^ 2 + 2 * G + Y) / p + yy c B t n + yy c B t (n + 1) + 4 * θ * (η + θ) +
      ∑ i ∈ range (n - j), (2 * yy c B t (j + i) + 2 * yy c B t (j + i + 2) + 4 * θ ^ 2) := by
  obtain ⟨o0, r6, p2, hj, K1, n1, n2, n3, N, N'⟩ := N
  --> o0 : 0 < o;  r6 : r ≤ 6;  p2 : 2 ≤ p;  hj : j ≤ n;  K1 : M j + 6 < K;  n1 : η ≤ 1e-8;  n2 : η' ≤ 1e-10
  --> n3 : form K W (ee (M 0)) (ph (M 0)) + (↑n + 1) * (form K W (ph (M 0)) (ph (M 0)) + (2 * ↑n + 3) * E) ≤ θ
  --> N : ∀ i < n + 2, Ok (c i) (B i) t (i - 2) ∧ 2 * yy c B t i + 2 * θ ^ 2 ≤ E ∧ rad (c i) ^ p ≤ G
  --> N' : Ok (1 + x') (4.41 * (4 * μ * e')) t n
  obtain ⟨dM, rfl, rfl, d, rfl, d'⟩ := d
  --> dM : M = fun i => o + r + 6 * (t + i)
  --> N : ∀ i < n + 2, Ok ((fun i => 1 + x (M i)) i) ((fun i => 6 * (6 * (ρ (M i) * e (M i) * 1.21))) i) t (i - 2) ∧ 2 * yy (fun i => 1 + x (M i)) (fun i => 6 * (6 * (ρ (M i) * e (M i) * 1.21))) t i + 2 * θ ^ 2 ≤ E ∧ rad ((fun i => 1 + x (M i)) i) ^ p ≤ G
  --> d : η = form K W (ee (M 0)) (ee (M 0)) + 2 * (↑n + 1) * θ
  --> d' : η' = 4 * ↑p * θ + G + 8.8 * (4.41 * (4 * μ * e')) * rad (1 + x') ^ (t + n)  ⊢ (long)
  obtain ⟨s0, s1, s2⟩ := T.start (M := M 0) (by simp only [dM] at K1 ⊢; /-> K1 : o + r + 6 * (t + j) + 6 < K  ⊢ o + r + 6 * (t + 0) + 6 < K -/ omega)
  --> s0 : |Z A C (M 0) (M 0) - 1| ≤ form K W (ee (M 0)) (ee (M 0))
  --> s1 : |Z A C (M 0) (M 0 + 6) - Z A C (M 0) (M 0)| ≤ form K W (ee (M 0)) (ph (M 0))
  --> s2 : |sqr (Z A C) (M 0)| ≤ form K W (ph (M 0)) (ph (M 0))  ⊢ (long)
  obtain ⟨u, v, a, cy⟩ := cylinder (n := 6 * p) A (by omega) (by omega)
  --> u v : Word (6 * p) → ℝ;  a : vn u * vn v = 4 * ∑ t, (word A t).trace ^ 2
  --> cy : ∀ m > 0, (strip (lift A) A m ^ (6 * p)).trace = u ⬝ᵥ ring0 (6 * p) ^ m *ᵥ v  ⊢ (long)
  obtain ⟨_, U, hU, m⟩ := hR.model (by omega)
  --> U : Matrix (Fin w✝) (Fin w✝) ℝ;  hU : hs2 (U ^ 6) ≤ 1 + x'
  --> m : Model 6 (o + r) 1 (ring0 (6 * p)) U fun x => e'  ⊢ (long)
  obtain ⟨_, _, a, b⟩ := m.bd u v (4 * μ) (by linr [a, hA]) 0 one_pos
  --> U : Matrix (Fin w✝²) (Fin w✝²) ℝ;  w✝¹ w✝ : Fin w✝² → ℝ;  a : vn w✝¹ * vn w✝ ≤ 4 * μ * e'
  --> b : ∀ (j : ℕ), u ⬝ᵥ ring0 (6 * p) ^ (o + r + 0 + 6 * j) *ᵥ v = w✝¹ ⬝ᵥ (U ^ 6) ^ j *ᵥ w✝  ⊢ (long)
  refine le_trans (by subst dM; exact le_rfl) (far (F := fun i j => Z A C (M i) (M j)) (fun _ _ => Z_symm ..) (fun i h => ?_) hU
    (seq_of_dot (hU.trans N'.2.1) a b) (fun lam e l => hf lam (m.eig lam (ne_of_gt (by linr [abs_le.1 l])) e) l) N N'
    (add_le_add_left (s2.trans_eq' ?_) _) ((add_le_add_left (s1.trans_eq' ?_) _).trans n3)
    ((add_le_add_left s0 _).trans d.ge) n1 d'.ge n2 p2 hj) <;> subst dM
  --> i : ℕ;  h : i < n + 2
  --> H : ∀ i < n + 2, Res A C ((fun i => o + r + 6 * (t + i)) i) (ρ ((fun i => o + r + 6 * (t + i)) i)) ∧ Dr 6 o 6 (strip (lift A) A ((fun i => o + r + 6 * (t + i)) i)) (x ((fun i => o + r + 6 * (t + i)) i)) fun x => e ((fun i => o + r + 6 * (t + i)) i)
  --> K1 : (fun i => o + r + 6 * (t + i)) j + 6 < K
  --> n3 : form K W (ee ((fun i => o + r + 6 * (t + i)) 0)) (ph ((fun i => o + r + 6 * (t + i)) 0)) + (↑n + 1) * (form K W (ph ((fun i => o + r + 6 * (t + i)) 0)) (ph ((fun i => o + r + 6 * (t + i)) 0)) + (2 * ↑n + 3) * E) ≤ θ
  --> d : η = form K W (ee ((fun i => o + r + 6 * (t + i)) 0)) (ee ((fun i => o + r + 6 * (t + i)) 0)) + 2 * (↑n + 1) * θ
  --> s0 : |Z A C ((fun i => o + r + 6 * (t + i)) 0) ((fun i => o + r + 6 * (t + i)) 0) - 1| ≤ form K W (ee ((fun i => o + r + 6 * (t + i)) 0)) (ee ((fun i => o + r + 6 * (t + i)) 0))
  --> s1 : |Z A C ((fun i => o + r + 6 * (t + i)) 0) ((fun i => o + r + 6 * (t + i)) 0 + 6) - Z A C ((fun i => o + r + 6 * (t + i)) 0) ((fun i => o + r + 6 * (t + i)) 0)| ≤ form K W (ee ((fun i => o + r + 6 * (t + i)) 0)) (ph ((fun i => o + r + 6 * (t + i)) 0))
  --> s2 : |sqr (Z A C) ((fun i => o + r + 6 * (t + i)) 0)| ≤ form K W (ph ((fun i => o + r + 6 * (t + i)) 0)) (ph ((fun i => o + r + 6 * (t + i)) 0))
  --> ⊢ ∃ d X z, hs2 X ≤ 1 + x ((fun i => o + r + 6 * (t + i)) i) ∧ Seq X (6 * (6 * (ρ ((fun i => o + r + 6 * (t + i)) i) * e ((fun i => o + r + 6 * (t + i)) i) * 1.21))) z ∧ (∀ (j : ℕ), Z A C ((fun i => o + r + 6 * (t + i)) i) ((fun i => o + r + 6 * (t + i)) j) = z (t + j)) ∧ u ⬝ᵥ ring0 (6 * p) ^ (o + r + 0 + 6 * (t + i)) *ᵥ v = (X ^ p).trace
  · obtain ⟨_, U, u, s, e⟩ := Wraps.lift.model (H i h).2 (by omega) (H i h).1
    --> a✝ : vn u✝ * vn v = 4 * ∑ t, (word A t).trace ^ 2
    --> cy : ∀ m > 0, (strip (lift A) A m ^ (6 * p)).trace = u✝ ⬝ᵥ ring0 (6 * p) ^ m *ᵥ v
    --> U✝ : Matrix (Fin w✝³) (Fin w✝³) ℝ;  hU : hs2 (U✝ ^ 6) ≤ 1 + x'
    --> m : Model 6 (o + r) 1 (ring0 (6 * p)) U✝ fun x => e';  w✝² w✝¹ : Fin w✝³ → ℝ
    --> a : vn w✝² * vn w✝¹ ≤ 4 * μ * e'
    --> b : ∀ (j : ℕ), u✝ ⬝ᵥ ring0 (6 * p) ^ (o + r + 0 + 6 * j) *ᵥ v = w✝² ⬝ᵥ (U✝ ^ 6) ^ j *ᵥ w✝¹
    --> H : ∀ i < n + 2, … ∧ Dr 6 o 6 … … fun x => e✝ ((fun i => o + r + 6 * (t + i)) i)
    --> U : Matrix (Fin w✝) (Fin w✝) ℝ;  u : hs2 (U ^ 6) ≤ 1 + x ((fun i => o + r + 6 * (t + i)) i)
    --> s : Strip 6 o U (fun x => ρ ((fun i => o + r + 6 * (t + i)) i) * e✝ ((fun i => o + r + 6 * (t + i)) i)) (Z A C ((fun i => o + r + 6 * (t + i)) i))
    --> e : ∀ j > 0, (strip (lift A) A ((fun i => o + r + 6 * (t + i)) i) ^ j).trace = (U ^ j).trace
    --> ⊢ ∃ d X z, … ∧ Seq X (6 * (6 * (… * e✝ ((fun i => o + r + 6 * (t + i)) i) * 1.21))) z ∧ … ∧ u✝ ⬝ᵥ … = (X ^ p).trace
    exact ⟨_, _, _, u, s.seq (u.trans (N i h).1.2.1) (fun _ _ => le_rfl) r6, fun _ => rfl,
      by rw [← pow_mul, ← e _ (by omega)]; /-> ⊢ … = (strip (lift A) A ((fun i => o + r + 6 * (t + i)) i) ^ (6 * p)).trace -/ exact (cy _ (by omega)).symm⟩
  --> H : ∀ i < n + 2, Res A C ((fun i => o + r + 6 * (t + i)) i) (ρ ((fun i => o + r + 6 * (t + i)) i)) ∧ Dr 6 o 6 (strip (lift A) A ((fun i => o + r + 6 * (t + i)) i)) (x ((fun i => o + r + 6 * (t + i)) i)) fun x => e ((fun i => o + r + 6 * (t + i)) i)
  --> K1 : (fun i => o + r + 6 * (t + i)) j + 6 < K
  --> n3 : form K W (ee ((fun i => o + r + 6 * (t + i)) 0)) (ph ((fun i => o + r + 6 * (t + i)) 0)) + (↑n + 1) * (form K W (ph ((fun i => o + r + 6 * (t + i)) 0)) (ph ((fun i => o + r + 6 * (t + i)) 0)) + (2 * ↑n + 3) * E) ≤ θ
  --> d : η = form K W (ee ((fun i => o + r + 6 * (t + i)) 0)) (ee ((fun i => o + r + 6 * (t + i)) 0)) + 2 * (↑n + 1) * θ
  --> s0 : |Z A C ((fun i => o + r + 6 * (t + i)) 0) ((fun i => o + r + 6 * (t + i)) 0) - 1| ≤ form K W (ee ((fun i => o + r + 6 * (t + i)) 0)) (ee ((fun i => o + r + 6 * (t + i)) 0))
  --> s1 : |Z A C ((fun i => o + r + 6 * (t + i)) 0) ((fun i => o + r + 6 * (t + i)) 0 + 6) - Z A C ((fun i => o + r + 6 * (t + i)) 0) ((fun i => o + r + 6 * (t + i)) 0)| ≤ form K W (ee ((fun i => o + r + 6 * (t + i)) 0)) (ph ((fun i => o + r + 6 * (t + i)) 0))
  --> s2 : |sqr (Z A C) ((fun i => o + r + 6 * (t + i)) 0)| ≤ form K W (ph ((fun i => o + r + 6 * (t + i)) 0)) (ph ((fun i => o + r + 6 * (t + i)) 0))
  --> ⊢ |sqr (Z A C) ((fun i => o + r + 6 * (t + i)) 0)| = |gg (fun i j => Z A C ((fun i => o + r + 6 * (t + i)) i) ((fun i => o + r + 6 * (t + i)) j)) 0|
  all_goals rfl

theorem flag {c : Prop} {_ : Decidable c} (h : (if c then 1 else 0) = 1) : c := by simpa using h

theorem finish {f g s a b : ℝ} (h : |36 * f - s| ≤ a) (k : |s / 36 - g| ≤ b) : |f - g| ≤ a / 36 + b :=
  abs_le.2 (by linr [abs_le.1 h, abs_le.1 k])

end Link
end

section -- Side.Atom
/-! The mirror symmetry, and the identities between the atoms. -/
namespace Side
open Matrix TN FL
noncomputable section
variable {ι m : Type} [Fintype ι] [DecidableEq ι]

theorem blk_mul (k : Fin 6) (T : Matrix (V ι) m ℝ) : blk (ι := ι) k * T = T.submatrix (fun i => .inl (k, i)) id := by
  ext; /-> i✝ : ι;  j✝ : m  ⊢ (blk ↑k * T) i✝ j✝ = T.submatrix (fun i => Sum.inl (k, i)) id i✝ j✝ -/ simp [blk, mul_apply, one_apply, -Fintype.sum_sum_type]
theorem blk_six : blk (ι := ι) 6 = fromCols 0 1 := by ext i (j | j) <;> simp [blk, one_apply]

namespace Sys
variable {S : Sys ι}
abbrev sg (S : Sys ι) : Sq ι := diagonal S.e

@[simp] theorem Om_inl (T : Matrix (V ι) m ℝ) (x j) : (S.Om * T) (.inl x) j = S.e x.2 * T (.inl (J x.1, x.2)) j := by
  simp [Om, mul_apply]
@[simp] theorem Om_inr (T : Matrix (V ι) m ℝ) (i j) : (S.Om * T) (.inr i) j = -(S.e i * T (.inr i) j) := by
  simp [Om, mul_apply, diagonal_apply]

@[simp] theorem Om_tr : S.Omᵀ = S.Om := by
  simp only [Om, fromBlocks_transpose, transpose_zero, transpose_neg, diagonal_transpose]
  --> ⊢ fromBlocks (of fun x y => if (FL.J x.1, x.2) = y then S.e x.2 else 0)ᵀ 0 0 (-diagonal S.e) = fromBlocks (of fun x y => if (FL.J x.1, x.2) = y then S.e x.2 else 0) 0 0 (-diagonal S.e)
  congr 1; ext ⟨a, i⟩ ⟨b, j⟩
  --> a : Fin 6;  i : ι;  b : Fin 6;  j : ι  ⊢ … (a, i) (b, j) = of (fun x y => …) (a, i) (b, j)
  by_cases h : J a = b ∧ i = j
  --> h : FL.J a = b ∧ i = j
  · simp [← h.1, h.2]
  --> h : ¬(FL.J a = b ∧ i = j)
  · simp [h]; rintro rfl rfl; /-> h : ¬(FL.J (FL.J b) = b ∧ j = j)  ⊢ S.e j = 0 -/ simp at h

theorem K_blk : blk (ι := ι) 6 * S.K = S.L := by simp [blk_six, K, L, dblC, dblL, fromCols_mul_fromBlocks, cornAX_eq]
theorem blk_dbl (A : Wall ι) (s) : blk (ι := ι) 6 * dbl A s = A s * blk (ι := ι) 6 := by simp [blk_six, dbl, fromCols_mul_fromBlocks]

namespace Symm
variable (h : S.Symm)
include h
theorem sg_sg : S.sg * S.sg = 1 := by simp [h.e]
theorem sg_sg' (T : Matrix ι m ℝ) : S.sg * (S.sg * T) = T := by rw [← Matrix.mul_assoc, h.sg_sg, Matrix.one_mul]
theorem Om_Om' (T : Matrix (V ι) m ℝ) : S.Om * (S.Om * T) = T := by ext (i | i) j <;> simp [← mul_assoc, h.e]
theorem Om_Om : S.Om * S.Om = 1 := by simpa using h.Om_Om' (1 : Sq (V ι))
theorem A_tr (s) : (S.A s)ᵀ = S.sg * S.A (R s) * S.sg := by ext; /-> i✝ j✝ : ι  ⊢ (S.A s)ᵀ i✝ j✝ = (S.sg * S.A (R s) * S.sg) i✝ j✝ -/ simp [← h.A, mul_assoc, h.e]
theorem C_tr : S.Cᵀ = S.sg * S.C * S.sg := by ext; /-> i✝ j✝ : ι  ⊢ S.Cᵀ i✝ j✝ = (S.sg * S.C * S.sg) i✝ j✝ -/ simp [← h.C, mul_assoc, h.e]
theorem D_tr : S.Dᵀ = S.sg * S.D' * S.sg := by simp only [D', Matrix.mul_assoc, h.sg_sg, h.sg_sg', mul_one]

theorem entry {M N : Sq ι} (e : Mᵀ = S.sg * N * S.sg) (i j) : S.e j * M j i = S.e i * N i j := by
  have := congr($e i j)
  --> this : Mᵀ i j = (S.sg * N * S.sg) i j
  simp only [transpose_apply, mul_diagonal, diagonal_mul] at this
  --> this : M j i = S.e i * N i j * S.e j
  linear_combination S.e j * this + S.e i * N i j * h.e j

theorem CA (s i j) : S.e j * (S.C * S.A (R s)) j i = S.e i * (S.A s * S.C) i j :=
  h.entry (by simp only [transpose_mul, h.A_tr, h.C_tr, Matrix.mul_assoc, h.sg_sg', R_R]) i j

theorem tr_of {M N : Sq (V ι)} (e : ∀ x y, (S.Om * M) y x = (S.Om * N) x y) : Mᵀ = S.Om * N * S.Om := by
  rw [← show (S.Om * M)ᵀ = _ from ext e, transpose_mul, Om_tr, mul_assoc, h.Om_Om, mul_one]

theorem dbl_tr (s) : (dbl S.A s)ᵀ = S.Om * dbl S.A (R s) * S.Om := h.tr_of <| by
  --> ⊢ ∀ (x y : V ι), (S.Om * dbl S.A s) y x = (S.Om * dbl S.A (R s)) x y
  have a (s) := h.entry (h.A_tr s)
  --> a : ∀ (s : Fin 6) (i j : ι), S.e j * S.A s j i = S.e i * S.A (R s) i j
  rintro (x | x) (y | y) <;> simp [dbl, lay, Finset.mul_sum]
  --> x y : Fin 6 × ι
  --> ⊢ ∑ i, S.e y.2 * (b (FL.J y.1) s x.1 i * S.A i y.2 x.2) = ∑ i, S.e x.2 * (b (FL.J x.1) (R s) y.1 i * S.A i x.2 y.2)
  · refine Fintype.sum_equiv ⟨R, R, R_R, R_R⟩ _ _ fun u => ?_
    --> u : Fin 6
    --> ⊢ S.e y.2 * (b (FL.J y.1) s x.1 u * S.A u y.2 x.2) = S.e x.2 * (b (FL.J x.1) (R s) y.1 ({ toFun := R, invFun := R, left_inv := R_R, right_inv := R_R } u) * S.A ({ toFun := R, invFun := R, left_inv := R_R, right_inv := R_R } u) x.2 y.2)
    rw [mul_left_comm, a, ← b_flip, J_J, mul_left_comm]; /-> ⊢ S.e x.2 * (b (FL.J x.1) (R s) y.1 (R u) * S.A (R u) x.2 y.2) = … -/ rfl
  --> x y : ι  ⊢ S.e y * S.A s y x = S.e x * S.A (R s) x y
  · exact a ..

theorem K_tr : S.Kᵀ = S.Om * S.K * S.Om := h.tr_of <| by
  --> ⊢ ∀ (x y : V ι), (S.Om * S.K) y x = (S.Om * S.K) x y
  have a (u r) := h.entry (M := S.A u * S.C * S.A (R r)) (N := S.A r * S.C * S.A (R u)) (by
    --> u r : Fin 6  ⊢ (S.A u * S.C * S.A (R r))ᵀ = S.sg * (S.A r * S.C * S.A (R u)) * S.sg
    simp only [transpose_mul, h.A_tr, h.C_tr, Matrix.mul_assoc, h.sg_sg', R_R])
  --> a : ∀ (u r : Fin 6) (i j : ι), S.e j * (S.A u * S.C * S.A (R r)) j i = S.e i * (S.A r * S.C * S.A (R u)) i j
  rintro (x | x) (y | y) <;> simp [K, dblC, cornXX_eq, eat_eat, cornAX, cornXA, Finset.mul_sum, -R_J]
  --> x y : Fin 6 × ι
  --> ⊢ ∑ x_1, ∑ i, S.e y.2 * (b (FL.J y.1) (FL.J x.1) x_1 i * (S.A i * S.C * S.A (R x_1)) y.2 x.2) = ∑ x_1, ∑ i, S.e x.2 * (b (FL.J x.1) (FL.J y.1) x_1 i * (S.A i * S.C * S.A (R x_1)) x.2 y.2)
  · rw [Finset.sum_comm]; congr! 2
    --> x✝¹ : Fin 6;  a✝¹ : x✝¹ ∈ Finset.univ;  x✝ : Fin 6;  a✝ : x✝ ∈ Finset.univ
    --> ⊢ S.e y.2 * (b (FL.J y.1) (FL.J x.1) x✝ x✝¹ * (S.A x✝¹ * S.C * S.A (R x✝)) y.2 x.2) = S.e x.2 * (b (FL.J x.1) (FL.J y.1) x✝¹ x✝ * (S.A x✝ * S.C * S.A (R x✝¹)) x.2 y.2)
    rw [mul_left_comm, a, mul_left_comm, b_swap]
  --> x : Fin 6 × ι;  y : ι
  --> ⊢ S.e y * (S.A (FL.J x.1) * S.C) y x.2 = S.e x.2 * (S.C * S.A (R (FL.J x.1))) x.2 y
  exacts [(h.CA ..).symm, h.CA .., h.entry h.C_tr ..]

theorem L_tr : S.Lᵀ = S.Om * dblR S.C S.A * S.sg := by
  ext (x | x) i <;> simp only [mul_diagonal, Om_inl, Om_inr, dblR, fromRows_apply_inl, fromRows_apply_inr, eatR, of_apply]
  --> x : Fin 6 × ι;  i : ι  ⊢ S.Lᵀ (Sum.inl x) i = S.e x.2 * (S.C * S.A (R (FL.J x.1))) x.2 i * S.e i
  · rw [h.CA, mul_right_comm, h.e, one_mul]; /-> ⊢ S.Lᵀ (Sum.inl x) i = (S.A (FL.J x.1) * S.C) i x.2 -/ rfl
  --> x i : ι  ⊢ S.Lᵀ (Sum.inr x) i = -(S.e x * S.C x i) * S.e i
  · rw [h.entry h.C_tr, neg_mul, mul_right_comm, h.e, one_mul]; /-> ⊢ S.Lᵀ (Sum.inr x) i = -S.C i x -/ rfl

theorem Lh_tr : S.Lhᵀ = S.Om * S.Rh * S.sg := by simp only [Lh, Rh, transpose_mul, h.L_tr, h.D_tr, Matrix.mul_assoc, h.sg_sg']
theorem Rh_eq : S.Rh = S.Om * S.Lhᵀ * S.sg := by simp only [h.Lh_tr, Matrix.mul_assoc, h.Om_Om', h.sg_sg, Matrix.mul_one]
theorem Rh_tr : S.Rhᵀ = S.sg * S.Lh * S.Om := by simp [h.Rh_eq, Matrix.mul_assoc]
theorem DD_tr : S.DDᵀ = S.Om * S.DD * S.Om := by
  simp only [DD, transpose_sub, transpose_mul, h.K_tr, h.Lh_tr, h.C_tr, h.Rh_tr, Matrix.mul_assoc, h.sg_sg', mul_sub, sub_mul]
end Symm
end Sys
end
end Side
end

section -- Side.Expr
/-! The evaluation schemes of py/side/expr.py. With two more letters, the bulk tensor needs 27 products rather than 36. -/
namespace Side.Expr
open Matrix TN FL Finset
open Eng (sel blocks)
open scoped Kronecker
noncomputable section
set_option maxHeartbeats 200000
variable {ι m : Type} [Fintype ι] [DecidableEq ι] (S : Sys ι)
local notation "𝟙" => (1 : Sq ι)
local notation "𝟞" => (1 : Sq (Fin 6))

def fst : Matrix (Fin 6 × ι) (V ι) ℝ := fromCols 1 0
def snd : Matrix ι (V ι) ℝ := fromCols 0 1
def inl : Matrix (V ι) (Fin 6 × ι) ℝ := fromRows 1 0
def inr : Matrix (V ι) ι ℝ := fromRows 0 1
local notation "π₁" => fst (ι := ι)
local notation "π₂" => snd (ι := ι)
def tall := of fun (i : Fin 6 × ι) j => S.A i.1 i.2 j
def wide := of fun i (j : Fin 6 × ι) => S.A j.1 i j.2

theorem sel_apply {n} [DecidableEq n] (f : m → n) (i j) : sel f i j = if f i = j then 1 else 0 := by rw [sel, of_apply]; /-> ⊢ (if f i = j then 1 else 0) = if f i = j then 1 else 0 -/ congr
theorem blocks_apply [DecidableEq m] (P : m → Sq ι) (i j) : blocks P i j = (if i.1 = j.1 then 1 else 0) * P i.1 i.2 j.2 := (boole_mul ..).symm

/-- The product `e` takes the letter `u e` and the combination `g e` of the blocks, or the letter `v e` and the combination `m e`. -/
structure Scheme where
  t : ℝ
  (pre post core : ℕ → ℕ → ℝ)
  (fan fold : ℕ → ℕ → ℕ → ℝ)
  (u g v m c d : ℕ → ℕ)

def val (two : ℕ → ℝ) (w v : ℕ) := Dec.fl two w + if w % 2 = 0 then 0 else Dec.fl two v
def Combo (two : ℕ → ℝ) (w v x y c d : ℕ) : Prop := letI M (w : ℕ) := w / 1024 % 18014398509481984
  (if w % 2 = 0 ∧ x % 1024 = w % 1024 ∧ y % 1024 = w % 1024 ∧ M w + (c + d) * 9007199254740992 = c * M x + d * M y + 9007199254740992 then 1 else 0) = 1 ∨
    val two w v = c * val two x x + d * val two y y

theorem Combo.eq {two w v x y c d} (h : Combo two w v x y c d) : val two w v = c * val two x x + d * val two y y := h.elim (right := id) fun h => by
  --> ⊢ val two w v = ↑c * val two x x + ↑d * val two y y
  obtain ⟨p, a, b, e⟩ := (ite_ne_right_iff.1 (h.trans_ne one_ne_zero)).1
  --> p : w % 2 = 0;  a : x % 1024 = w % 1024;  b : y % 1024 = w % 1024
  --> e : (fun w => w / 1024 % 18014398509481984) w + (c + d) * 9007199254740992 = c * (fun w => w / 1024 % 18014398509481984) x + d * (fun w => w / 1024 % 18014398509481984) y + 9007199254740992
  have z {x} (a : x % 1024 = w % 1024) : x % 2 = 0 ∧ x / 2 % 512 = w / 2 % 512 := by clear * - a p; omega
  replace e := congrArg (Nat.cast (R := ℝ)) e
  --> e : ↑(… + (c + d) * 9007199254740992) = ↑(… + 9007199254740992)
  push_cast at e
  --> e : ↑(w / 1024 % 18014398509481984) + (↑c + ↑d) * 9007199254740992 = ↑c * ↑(x / 1024 % 18014398509481984) + ↑d * ↑(y / 1024 % 18014398509481984) + 9007199254740992
  simp only [val, Dec.fl, p, z a, z b, if_true]; /-> ⊢ (↑(w / 1024 % 18014398509481984) - 9007199254740992) * two (w / 2 % 512 + 256) + 0 = ↑c * ((↑(x / 1024 % 18014398509481984) - 9007199254740992) * two (w / 2 % 512 + 256) + 0) + ↑d * ((↑(y / 1024 % 18014398509481984) - 9007199254740992) * two (w / 2 % 512 + 256) + 0) -/ linear_combination two (w / 2 % 512 + 256) * e

namespace Scheme
variable (T : Scheme) (W : Fin 8 → ι → ι → ℝ)
def letter (u a : ℕ) := (if (u + u / 6) % 6 = a then (T.c u : ℝ) else 0) + if (8 - u) % 6 = a then (T.d u : ℝ) else 0
def H (e r a : ℕ) := T.pre (T.g e % 6) r * T.letter (T.u e % 8) a
def G (e l a : ℕ) := T.post l e * T.letter (T.v e % 8) a
def Sums (B : ℕ → ℕ → ℕ → ℕ → ℝ) : Prop := ∀ l < 6, ∀ s < 6, ∀ r < 6, ∀ a < 6,
  B l s r a = ∑ e ∈ range 27, T.fan s l e * T.H e r a ∧ B l s r a = ∑ e ∈ range 27, T.G e l a * T.fold (T.m e % 25) s r ∧
    B l (21435 / 10 ^ s % 10) (534120 / 10 ^ r % 10) a = ∑ e ∈ range 27, T.G e l a * ∑ f ∈ range 27, T.core (T.m e % 25) f * T.H f s r

structure Ok : Prop where
  W u i j : W u i j = ∑ a : Fin 6, T.letter u a * S.A a i j
  b (l s r a : Fin 6) : b l s r a = T.t * ∑ e : Fin 27, T.fan s l e * T.H e r a ∧ b l s r a = T.t * ∑ e : Fin 27, T.G e l a * T.fold (T.m e % 25) s r ∧
    b l (J s) (R r) a = T.t * ∑ e : Fin 27, T.G e l a * ∑ f : Fin 27, T.core (T.m e % 25) f * T.H f s r

def head := (blocks fun e : Fin 27 => of fun i j => W (.ofNat 8 (T.u e)) i j) *
  ((sel (fun e : Fin 27 => Fin.ofNat 6 (T.g e)) * of fun i j : Fin 6 => T.pre i j) ⊗ₖ 𝟙)
def tail := (of fun (i : Fin 6) (j : Fin 27) => T.post i j) ⊗ₖ 𝟙 * (blocks fun e : Fin 27 => of fun i j => W (.ofNat 8 (T.v e)) i j) *
  sel (fun e : Fin 27 => Fin.ofNat 25 (T.m e)) ⊗ₖ 𝟙

theorem ok {N} {S : Sys (Fin N)} {W} (B two) (a w v : ℕ → ℕ → ℕ → ℕ) (h : T.Sums B) (e : ∀ l s r a : Fin 6, |b l s r a - T.t * B l s r a| ≤ 0)
    (k : ∀ i < N, ∀ u < 8, ∀ j < N, Combo two (w u i j) (v u i j) (a ((u + u / 6) % 6) i j) (a ((8 - u) % 6) i j) (T.c u) (T.d u))
    (p : S.A = fun (s : Fin 6) (i j : Fin N) => val two (a s i j) (a s i j)) (q : W = fun (u : Fin 8) (i j : Fin N) => val two (w u i j) (v u i j)) : T.Ok S W where
  W u i j := by
    --> ⊢ W u i j = ∑ a, T.letter ↑u ↑a * S.A a i j
    simp only [p, q, (k i i.2 u u.2 j j.2).eq, ← sum_range fun s => T.letter u s * val two (a s i j) (a s i j)]
    --> ⊢ ↑(T.c ↑u) * val two (a ((↑u + ↑u / 6) % 6) ↑i ↑j) (a ((↑u + ↑u / 6) % 6) ↑i ↑j) + ↑(T.d ↑u) * val two (a ((8 - ↑u) % 6) ↑i ↑j) (a ((8 - ↑u) % 6) ↑i ↑j) = ∑ i_1 ∈ range 6, T.letter (↑u) i_1 * val two (a i_1 ↑i ↑j) (a i_1 ↑i ↑j)
    simp [letter, add_mul, sum_add_distrib, Nat.mod_lt]
  b l s r a := by simpa only [sub_eq_zero.1 (abs_nonpos_iff.1 (e ..)), sum_range, show ∀ s, (J s).1 = 21435 / 10 ^ s.1 % 10 ∧ (R s).1 = 534120 / 10 ^ s.1 % 10 by decide]
    using (h l l.2 s s.2 r r.2 a a.2).imp (congrArg (T.t * ·)) (.imp (congrArg (T.t * ·)) (congrArg (T.t * ·)))

variable {S T W} (h : T.Ok S W)
include h
local macro "unfold_scheme" "[" ts:Lean.Parser.Tactic.simpLemma,* "]" : tactic =>
  `(tactic| einsum [head, tail, H, G, sel_apply, blocks_apply, Fin.val_ofNat, $ts,*])

theorem Ok.fan : ((of fun (i : Fin 6 × Fin 6) (j : Fin 27) => T.t * T.fan i.1 i.2 j) ⊗ₖ 𝟙 * T.head W).submatrix (fun i : Fin 6 × Fin 6 × ι => ((i.1, i.2.1), i.2.2)) id =
    of fun i j => lay S.A i.1 i.2 j := by ext; /-> i✝ : Fin 6 × Fin 6 × ι;  j✝ : Fin 6 × ι  ⊢ … (fun i => ((i.1, i.2.1), i.2.2)) id i✝ j✝ = of (fun i j => lay S.A i.1 i.2 j) i✝ j✝ -/ unfold_scheme [lay, h.W, (h.b ..).1]
theorem Ok.fold : (T.tail W * (of fun (i : Fin 25) (j : Fin 6 × Fin 6) => T.t * T.fold i j.1 j.2) ⊗ₖ 𝟙).submatrix id (fun i : Fin 6 × Fin 6 × ι => ((i.1, i.2.1), i.2.2)) =
    of fun i j => lay S.A j.1 i j.2 := by ext; /-> i✝ : Fin 6 × ι;  j✝ : Fin 6 × Fin 6 × ι  ⊢ … id (fun i => ((i.1, i.2.1), i.2.2)) i✝ j✝ = of (fun i j => lay S.A j.1 i j.2) i✝ j✝ -/ unfold_scheme [lay, h.W, (h.b ..).2.1]
theorem Ok.XX : T.tail W * ((1 : Sq (Fin 25)) ⊗ₖ S.C * (of fun (i : Fin 25) (j : Fin 27) => T.t * T.core i j) ⊗ₖ 𝟙) * T.head W = cornXX S.A S.C := by
  ext; rw [cornXX_eq, eat_eat, ← sum_R]; /-> i✝ j✝ : Fin 6 × ι  ⊢ (… * T.head W) i✝ j✝ = ∑ s, ∑ u, FL.b i✝.1 (FL.J j✝.1) (R s) u * (S.A u * S.C * S.A (R (R s))) i✝.2 j✝.2 -/ unfold_scheme [R_R, h.W, (h.b ..).2.2]
end Scheme

theorem AX : wide S * sel J ⊗ₖ S.C = cornAX S.A S.C := by
  ext; /-> i✝ : ι;  j✝ : Fin 6 × ι  ⊢ (wide S * kroneckerMap (fun x1 x2 => x1 * x2) (sel FL.J) S.C) i✝ j✝ = cornAX S.A S.C i✝ j✝ -/ einsum [wide, cornAX, sel_apply, Function.Involutive.eq_iff J_J]
theorem undo (u p : ℕ → ℕ → ℝ) (h : ∀ r < 6, ∀ a < 6, ∑ s ∈ range 6, u r s * p s a = if r = a then 11 else 0) :
    wide S * ((sel J : Sq _) * of fun i j : Fin 6 => 1 / 11 * u i j) ⊗ₖ S.C * (of fun i j : Fin 6 => p i j) ⊗ₖ 𝟙 = cornAX S.A S.C := by
  have e : (of fun i j : Fin 6 => 1 / 11 * u i j) * (of fun i j : Fin 6 => p i j) = 1 := by
    ext r a; have := h r r.2 a a.2; rw [sum_range] at this
    --> r a : Fin 6;  this : ∑ i, u ↑r ↑i * p ↑i ↑a = if ↑r = ↑a then 11 else 0
    --> ⊢ ((of fun i j => 1 / 11 * u ↑i ↑j) * of fun i j => p ↑i ↑j) r a = 1 r a
    simp [mul_apply, mul_assoc, ← mul_sum, this, one_apply, Fin.ext_iff]
  rw [Matrix.mul_assoc, ← mul_kronecker_mul, Matrix.mul_assoc, e, Matrix.mul_one, Matrix.mul_one, AX]
theorem XA : sel R ⊗ₖ S.C * tall S = cornXA S.A S.C := by ext; /-> i✝ : Fin 6 × ι;  j✝ : ι  ⊢ (kroneckerMap (fun x1 x2 => x1 * x2) (sel R) S.C * tall S) i✝ j✝ = cornXA S.A S.C i✝ j✝ -/ einsum [tall, cornXA, sel_apply]

theorem fan : 𝟞 ⊗ₖ inl (ι := ι) * (of fun (i : Fin 6 × Fin 6 × ι) j => lay S.A i.1 i.2 j) * π₁ + 𝟞 ⊗ₖ inr (ι := ι) * tall S * π₂ = of fun i j => dbl S.A i.1 i.2 j := by
  ext ⟨s, i | i⟩ (j | j) <;> simp [fst, snd, inl, inr, dbl, tall, mul_apply, one_apply, Fintype.sum_prod_type_right, -Prod.mk.eta]
theorem fold : fromRows ((of fun i (j : Fin 6 × Fin 6 × ι) => lay S.A j.1 i j.2) * 𝟞 ⊗ₖ π₁) (wide S * 𝟞 ⊗ₖ π₂) = of fun i j => dbl S.A j.1 i j.2 := by
  ext (i | i) ⟨s, j | j⟩ <;> simp [fst, snd, dbl, wide, mul_apply, one_apply, Fintype.sum_prod_type_right, -Prod.mk.eta]

theorem split (P : Matrix m _ ℝ) (Q : Matrix m ι ℝ) : P * π₁ - Q * π₂ = fromCols P (-Q) := by ext i (j | j) <;> simp [fst, snd]
theorem L : cornAX S.A S.C * π₁ - S.C * π₂ = S.L := split ..
theorem Y : S.D * cornAX S.A S.C * π₁ = S.Y := by simp [fst, Sys.Y]
theorem K : fromRows (cornXX S.A S.C * π₁ - cornXA S.A S.C * π₂) S.L = S.K := by rw [split]; /-> ⊢ ((cornXX S.A S.C).fromCols (-cornXA S.A S.C)).fromRows S.L = S.K -/ exact fromRows_fromCols_eq_fromBlocks ..

def left := fromRows (cornXX S.A S.C) (cornAX S.A S.C)
theorem K_eq : S.K = left S * π₁ - dblR S.C S.A * π₂ := by rw [split]; /-> ⊢ S.K = (left S).fromCols (-dblR S.C S.A) -/ ext (i | i) (j | j) <;> rfl
theorem Kw (P) : left S * π₁ - dblR S.C S.A * (π₂ + S.D' * (S.C - diagonal P * S.C * diagonal P) * S.Lh) = S.Kw P := by
  simp only [Sys.Kw, Sys.Rh, K_eq, Matrix.mul_add, Matrix.mul_assoc, sub_sub]

theorem E_eq (s) : S.E s = S.D * (blk (ι := ι) (R s) * S.K) - S.A s * S.Lh := by
  rw [blk_mul, Sys.K, ← dblR_dblL, Sys.E, Sys.Lh, Matrix.mul_assoc]
  --> ⊢ S.D * (S.L * dbl S.A s) - S.A s * (S.D * S.L) = S.D * (dblR (dblL S.A S.C) (dbl S.A)).submatrix (fun i => Sum.inl (R s, i)) id - S.A s * (S.D * S.L)
  nth_rw 1 [← R_R s]; /-> ⊢ S.D * (S.L * dbl S.A (R (R s))) - S.A s * (S.D * S.L) = … -/ rfl
theorem E : sel R ⊗ₖ S.D * (cornXX S.A S.C * π₁ - cornXA S.A S.C * π₂) - tall S * S.Lh = of fun i j => S.E i.1 i.2 j := by
  simp only [E_eq, blk_mul, ← K]
  --> ⊢ … = of fun i j => (S.D * ((cornXX S.A S.C * fst - cornXA S.A S.C * snd).fromRows S.L).submatrix (fun i_1 => Sum.inl (R i.1, i_1)) id - S.A i.1 * S.Lh) i.2 j
  ext; refine congrArg₂ (· - · : ℝ → ℝ → ℝ) ?_ rfl
  --> i✝ : Fin 6 × ι;  j✝ : V ι  ⊢ (… * …) i✝ j✝ = (S.D * … (fun i => Sum.inl (R i✝.1, i)) id) i✝.2 j✝
  einsum [sel_apply, fromRows_apply_inl]

/-! Sources -/
def slot (w : ℕ → ι → ℝ) (k : ℕ) : Matrix ι (Fin 32 × ι) ℝ := of fun i j => w k i * if (.ofNat 32 k, i) = j then 1 else 0
def six (U : ℕ → Matrix ι m ℝ) (k : ℕ) := of fun (i : Fin 6 × ι) => U (k + i.1) i.2

theorem slot_eq (w : ℕ → ι → ℝ) (k) : diagonal (w k) * (sel (fun _ : Unit => Fin.ofNat 32 k) ⊗ₖ 𝟙).submatrix (fun i => ((), i)) id = slot w k := by
  ext; rw [diagonal_mul]; /-> i✝ : ι;  j✝ : Fin 32 × ι  ⊢ w k i✝ * … (fun i => ((), i)) id i✝ j✝ = slot w k i✝ j✝ -/ einsum [slot, sel_apply]
theorem six_eq (w : ℕ → ι → ℝ) (k) : diagonal (fun i : Fin 6 × ι => w (k + i.1) i.2) * sel (fun s : Fin 6 => Fin.ofNat 32 (k + s)) ⊗ₖ 𝟙 = six (slot w) k := by
  ext; rw [diagonal_mul]; /-> i✝ : Fin 6 × ι;  j✝ : Fin 32 × ι  ⊢ w (k + ↑i✝.1) i✝.2 * kroneckerMap (fun x1 x2 => x1 * x2) … 1 i✝ j✝ = six (slot w) k i✝ j✝ -/ einsum [six, slot, sel_apply]
variable (w : ℕ → ι → ℝ) (w' : ℕ → ℕ → ℝ) {u N : ℕ}
theorem slot_zero (k) (h : ∀ s < 32, u / 2 ^ s % 2 = 1 ∨ ∀ i < N, w' s i = 0) (e : k < 32 ∧ u / 2 ^ k % 2 ≠ 1 := by decide +kernel) :
    0 = slot (fun s (i : Fin N) => w' s i) k := by ext; /-> i✝ : Fin N;  j✝ : Fin 32 × Fin N  ⊢ 0 i✝ j✝ = slot (fun s i => w' s ↑i) k i✝ j✝ -/ simp [slot, (h k e.1).resolve_left e.2]
theorem six_zero (k) (h : ∀ s < 32, u / 2 ^ s % 2 = 1 ∨ ∀ i < N, w' s i = 0) (e : ∀ s < 6, k + s < 32 ∧ u / 2 ^ (k + s) % 2 ≠ 1 := by decide +kernel) :
    0 = six (slot fun s (i : Fin N) => w' s i) k :=

  funext fun i => congrFun (slot_zero w' _ h (e _ i.1.2)) i.2

variable (U : ℕ → Matrix ι m ℝ)
def seven (k : ℕ) := fromRows (sel J ⊗ₖ 𝟙 * six U k) (0 - U (k + 6))
def src :=
  letI y := S.D' * (U 3 - S.Lh * seven U 4); letI v := seven U 25 + S.Rh * U 24; letI e := sel R ⊗ₖ 𝟙 * six U 18
  seven U 4 + seven U 11 - inr (ι := ι) * S.C * y + left S * (π₁ * v + sel J ⊗ₖ S.D' * e) +
    dblR S.C S.A * (y + U 2 - π₂ * v + S.D' * (U 0 + S.C * (U 1 - S.Lh * v) - wide S * e))

theorem slot_slot {j k} (a : j ∈ range 32) (b : k ∈ range 32) (M : Matrix ι m ℝ) : slot w j * ((slot w k)ᵀ * M) = if j = k then dg (w j) * M else 0 := by
  rw [← Matrix.mul_assoc, show slot w j * (slot w k)ᵀ = if j = k then dg (w j) else 0 from ?_]; /-> ⊢ (if j = k then dg (w j) else 0) * M = if j = k then dg (w j) * M else 0 -/ split_ifs <;> simp
  --> ⊢ slot w j * (slot w k)ᵀ = if j = k then dg (w j) else 0
  rw [mem_range] at a b
  --> a : j < 32;  b : k < 32
  ext x y; ein_nf [slot]
  --> x y : ι
  --> ⊢ w j x * (w k y * ((if Fin.ofNat 32 k = Fin.ofNat 32 j then 1 else 0) * if y = x then 1 else 0)) = (if j = k then dg (w j) else 0) x y
  by_cases e : x = y <;> by_cases f : j = k <;> simp [e, f, dg, sq, Fin.ext_iff, Nat.mod_eq_of_lt, a, b, Ne.symm]

theorem left_eq : left S = eatL (dbl S.A) (dblR S.C S.A) := by
  ext i j; /-> i : Fin 6 × ι ⊕ ι;  j : Fin 6 × ι  ⊢ left S i j = eatL (dbl S.A) (dblR S.C S.A) i j -/ exact .trans (by cases i <;> rfl) congr($(dblL_dblR S.A S.C) i (.inl j)).symm

variable {S} (h : S.Symm)
include h
theorem seven_eq (k M) (e : ∀ j < 7, S.atom (k + j) = blk (ι := ι) j * (M : Sq (V ι))) :
    ∑ j ∈ range 7, S.Om * ((S.atom (k + j))ᵀ * (S.sg * U (k + j))) = S.Om * (Mᵀ * (S.Om * seven U k)) := by
  rw [sum_congr rfl fun j l => by rw [e j (mem_range.1 l), transpose_mul, Matrix.mul_assoc], ← Matrix.mul_sum, ← Matrix.mul_sum, sum_range_succ, sum_range]
  --> ⊢ S.Om * (Mᵀ * (∑ i, (blk ↑i)ᵀ * (S.sg * U (k + ↑i)) + (blk 6)ᵀ * (S.sg * U (k + 6)))) = S.Om * (Mᵀ * (S.Om * seven U k))
  congr 2; ext (i | i) j <;> simp only [Sys.Om_inl, Sys.Om_inr] <;>
    simp [seven, six, blk, sel_apply, Matrix.sum_apply, mul_apply, one_apply, diagonal_apply, Fintype.sum_prod_type, Prod.ext_iff, ite_and]

theorem src_eq : src S U = ∑ k ∈ range 32, S.Om * ((S.atom k)ᵀ * (S.sg * U k)) := by
  have y : S.Yᵀ = S.Om * (dblR S.C S.A - inr (ι := ι) * S.C) * S.D' * S.sg := by
    have a : π₂ᵀ = -(S.Om * inr (ι := ι) * S.sg) := by ext (i | i) j <;> simp +contextual [snd, inr, one_apply, h.e, eq_comm]
    rw [← Y, Matrix.mul_assoc, eq_add_of_sub_eq (L S)]
    --> ⊢ (S.D * (S.L + S.C * snd))ᵀ = S.Om * (dblR S.C S.A - inr * S.C) * S.D' * S.sg
    simp [a, h.L_tr, h.C_tr, h.D_tr, Matrix.mul_assoc, Matrix.add_mul, Matrix.mul_add, sub_eq_add_neg, h.sg_sg']
  have e : ∑ j ∈ range 6, S.Om * ((S.atom (18 + j))ᵀ * (S.sg * U (18 + j))) = (left S * sel J ⊗ₖ S.D' - S.Rh * wide S) * (sel R ⊗ₖ 𝟙 * six U 18) := by
    have a (s : Fin 6) : S.atom (18 + s) = S.Lh * dbl S.A s - S.A s * S.Lh := by fin_cases s <;> rfl
    rw [sum_range, ← sum_R]
    --> ⊢ ∑ s, S.Om * ((S.atom (18 + ↑(R s)))ᵀ * (S.sg * U (18 + ↑(R s)))) = …
    simp only [a, transpose_sub, transpose_mul, h.dbl_tr, h.Lh_tr, h.A_tr, R_R, Matrix.sub_mul, Matrix.mul_sub, Matrix.mul_assoc, h.sg_sg', h.Om_Om', sum_sub_distrib]
    --> ⊢ ∑ x, dbl S.A x * (S.Rh * U (18 + ↑(R x))) - ∑ x, S.Rh * (S.A x * U (18 + ↑(R x))) = left S * (… * …) - S.Rh * (wide S * (kroneckerMap (fun x1 x2 => x1 * x2) (sel R) 1 * six U 18))
    congr 1 <;> ext <;> einsum [Matrix.sum_apply, left_eq, eatL, wide, six, sel_apply, Sys.Rh, Function.Involutive.eq_iff J_J, J_J]
  rw [sum_range_add _ 25 7, sum_range_succ _ 24, sum_range_add _ 18 6, sum_range_add _ 11 7, sum_range_add _ 4 7, e,
    seven_eq U h 4 S.Q, seven_eq U h 11 1, seven_eq U h 25 S.DD, h.DD_tr]
  --> ⊢ src S U = ∑ x ∈ range 4, S.Om * ((S.atom x)ᵀ * (S.sg * U x)) + S.Om * (S.Qᵀ * (S.Om * seven U 4)) + S.Om * (1ᵀ * (S.Om * seven U 11)) + (left S * kroneckerMap (fun x1 x2 => x1 * x2) (sel FL.J) S.D' - S.Rh * wide S) * (kroneckerMap (fun x1 x2 => x1 * x2) (sel R) 1 * six U 18) + S.Om * ((S.atom 24)ᵀ * (S.sg * U 24)) + S.Om * (S.Om * S.DD * S.Om * (S.Om * seven U 25))
  · simp only [src, sum_range_succ, sum_range_zero, Sys.atom, Nat.reduceEqDiff, Nat.reduceLT, ↓reduceIte, Sys.Q, transpose_mul, transpose_sub, transpose_one,
      h.DD_tr, h.Lh_tr, h.L_tr, h.C_tr, h.Rh_tr, y, Matrix.mul_assoc, Matrix.sub_mul, Matrix.mul_sub, Matrix.one_mul, h.sg_sg', h.Om_Om']
    simp only [Sys.DD, K_eq, Sys.Rh, Matrix.mul_assoc, Matrix.sub_mul, Matrix.mul_sub, Matrix.mul_add]; abel
  --> ⊢ ∀ j < 7, S.atom (25 + j) = blk j * S.DD
  all_goals intro j l; try rw [Matrix.mul_one]
  --> j : ℕ;  l : j < 7
  all_goals interval_cases j <;> rfl

theorem source : src S (slot w) * (src S (slot w))ᵀ = S.source w := by
  simp only [src_eq _ h, Sys.source, Sys.sink, cj, Matrix.sum_mul, Matrix.mul_sum]
  --> ⊢ ∑ a ∈ range 32, S.Om * ((S.atom a)ᵀ * (S.sg * slot w a)) * (∑ k ∈ range 32, S.Om * ((S.atom k)ᵀ * (S.sg * slot w k)))ᵀ = ∑ a ∈ range 32, S.Om * ((S.atom a)ᵀ * dg (w a) * (S.atom a)ᵀᵀ) * S.Omᵀ
  refine sum_congr rfl fun j a => ?_
  --> j : ℕ;  a : j ∈ range 32
  --> ⊢ S.Om * ((S.atom j)ᵀ * (S.sg * slot w j)) * … = S.Om * ((S.atom j)ᵀ * dg (w j) * (S.atom j)ᵀᵀ) * S.Omᵀ
  rw [transpose_sum, Matrix.mul_sum, sum_eq_single_of_mem j a fun k b e => by simp [Matrix.mul_assoc, slot_slot w a b, e.symm]]
  --> ⊢ … * (S.Om * ((S.atom j)ᵀ * (S.sg * slot w j)))ᵀ = …
  have c (M : Matrix ι (V ι) ℝ) : dg (w j) * (S.sg * M) = S.sg * (dg (w j) * M) := by ext; /-> i✝ : ι;  j✝ : V ι  ⊢ (dg (w j) * (S.sg * M)) i✝ j✝ = (S.sg * (dg (w j) * M)) i✝ j✝ -/ simp [dg, mul_left_comm]
  simp [Matrix.mul_assoc, slot_slot w a a, c, h.sg_sg']

end
end Side.Expr
end

section -- Side.Corner
/-! The pairing of two densities through a corner, and the factorisations of the corners. -/
namespace Side.Sys
open Matrix hiding J
open TN FL Finset
noncomputable section
variable {ι : Type} [Fintype ι] [DecidableEq ι] (S : Sys ι) {F G F' G' M N : Sq (V ι)} {w w' : ℕ → ι → ℝ} {k k' : ℕ}
local notation "B" => blk (ι := ι)

def pull (k : ℕ) : Sq (V ι) → Sq (V ι) := (push fun s => (dbl S.A s)ᵀ)^[k]
def pair (M F G : Sq (V ι)) : ℝ := nn F (cj M (cj S.Om G))
def part (w : ℕ → ι → ℝ) (I : Multiset ℕ) : Sq (V ι) := (I.map fun k => cj (S.atom k)ᵀ (dg (w k))).sum
def Part (w w' : ℕ → ι → ℝ) (I I' : Multiset ℕ) (N : Sq (V ι)) : Prop := Cpl (S.part w I) N (S.part w' I')
def Fac (M : Sq (V ι)) (w w' : ℕ → ι → ℝ) : Prop := Cpl (S.sink w) (S.Om * M) (S.sink w')
def Mid (X : Sq ι) (w w' : ℕ → ι → ℝ) : Prop := ∃ k < 2, S.Part w w' {0} {k} (S.Om * (S.Rh * X * S.Lh))
def Inv (w w' : ι → ℝ) : Prop := ∀ i, 1 ≤ (w' i * w i) ^ 2
def OX : Sq (V ι) := ∑ s : Fin 6, (B (J s))ᵀ * S.sg * B s
def PX : Sq (V ι) := fromBlocks 1 0 0 0

theorem sink_pos (w) : 0 ≤ S.sink w := sum_nonneg fun _ _ => cj_pos _ (dg_pos _)
theorem dg_smul (c : ℝ) (w : ι → ℝ) : dg (c * w ·) = c ^ 2 • dg w := by simp only [dg, mul_pow, ← diagonal_smul]; /-> ⊢ (diagonal fun i => c ^ 2 * w i ^ 2) = diagonal (c ^ 2 • fun i => w i ^ 2) -/ rfl
theorem sink_smul (c : ℝ) : S.sink (fun k i => c * w k i) = c ^ 2 • S.sink w := by simp [sink, dg_smul, Finset.smul_sum]
theorem pair_eq : S.pair M F G = nn (cj (M * S.Om)ᵀ F) G := by rw [pair, cj_cj, nn_cj]

theorem OX_eq : S.OX = S.Om * PX := by
  ext (⟨a, i⟩ | i) (⟨b, j⟩ | j) <;> simp only [Om_inl, Om_inr] <;>
    simp [OX, PX, Matrix.sum_apply, blk, mul_apply, Matrix.one_apply, diagonal_apply, ite_and, Function.Involutive.eq_iff J_J]
  --> a : Fin 6;  i : ι;  b : Fin 6;  j : ι
  --> ⊢ (if a = J b then if i = j then S.e j else 0 else 0) = if a = J b then if i = j then S.e i else 0 else 0
  grind
theorem Om_PX : S.Om * PX = PX * S.Om := by simp [Om, PX, fromBlocks_multiply]
theorem Om_eq : S.Om = S.OX + (B 6)ᵀ * -S.sg * B 6 := by
  rw [OX_eq, blk_six, transpose_fromCols, fromRows_mul, fromRows_mul_fromCols]; /-> ⊢ S.Om = S.Om * PX + fromBlocks (0ᵀ * -S.sg * 0) (0ᵀ * -S.sg * 1) (1ᵀ * -S.sg * 0) (1ᵀ * -S.sg * 1) -/ simp [Om, PX, fromBlocks_multiply, fromBlocks_add]
theorem Y_eq : S.Y = S.Lh * PX (ι := ι) := by
  rw [Y, Lh, Matrix.mul_assoc, L, dblL, PX, fromCols_mul_fromBlocks]; /-> ⊢ S.D * (cornAX S.A S.C).fromCols 0 = S.D * (eatL S.A S.C * 1 + -S.C * 0).fromCols (eatL S.A S.C * 0 + -S.C * 0) -/ simp [cornAX_eq]
theorem L_eq : S.L = S.C * S.D' * S.C * S.Lh + B 6 * S.DD := by
  rw [DD, Matrix.mul_sub, K_blk]; /-> ⊢ S.L = S.C * S.D' * S.C * S.Lh + (S.L - blk 6 * (S.Rh * S.C * S.Lh)) -/ simp [blk_six, Rh, dblR, fromCols_mul_fromRows]

variable {S}
theorem pair_mono (f : 0 ≤ F) (g : 0 ≤ G) (a : F ≤ F') (b : G ≤ G') : S.pair M F G ≤ S.pair M F' G' :=
  nn_mono₂ f (cj_pos _ (cj_pos _ g)) a (cj_mono _ (cj_mono _ b))

namespace Part
variable {I I' K K' : Multiset ℕ}
theorem one {M} (h : Cpl (dg (w k)) M (dg (w' k'))) : S.Part w w' {k} {k'} ((S.atom k)ᵀ * M * S.atom k') := by
  simpa [Part, part] using h.cj (S.atom k)ᵀ (S.atom k')ᵀ
theorem add (a : S.Part w w' I I' M) (b : S.Part w w' K K' N) : S.Part w w' (I + K) (I' + K') (M + N) := by
  simpa [Part, part] using Cpl.add a b
theorem fac (a : S.Part w w' I I' N) (e : S.Om * M = N) (h : I ≤ .range 32 ∧ I' ≤ .range 32 := by decide +kernel) : S.Fac M w w' := by
  have k {w I} (h : I ≤ .range 32) : S.part w I ≤ S.part w (.range 32) := by
    obtain ⟨K, e⟩ := exists_add_of_le h
    --> K : Multiset ℕ;  e : Multiset.range 32 = I + K
    simpa [part, e, -Multiset.range_succ] using Multiset.sum_nonneg (Multiset.forall_mem_map_iff.2 fun _ _ => cj_pos _ (dg_pos _))
  subst e; /-> a : S.Part w w' I I' (S.Om * M) -/ exact Cpl.mono a (k h.1) (k h.2)
end Part

theorem Mid.fac {X} : S.Mid X w w' → S.Fac (S.Rh * X * S.Lh) w w'
  | ⟨k, p, x⟩ => x.fac rfl (by interval_cases k <;> decide +kernel)

namespace Symm
variable (h : S.Symm)
include h
theorem walk_eq (k G) : S.walk k (cj S.Om G) = cj S.Om (S.pull k G) := .symm <| Function.Semiconj.iterate_right (fun G => by
  --> ⊢ cj S.Om (push (fun s => (dbl S.A s)ᵀ) G) = push (dbl S.A) (cj S.Om G)
  simp only [push, cj_sum, cj_cj, h.dbl_tr, mul_assoc, h.Om_Om']; exact sum_R fun s => cj (dbl S.A s * S.Om) G) k G

theorem half_eq (i j) : half (dbl S.A) M F (cj S.Om G) i j = S.pair M (S.pull i F) (S.pull j G) := by
  rw [half, nn_iter, pair, ← h.walk_eq]; /-> ⊢ nn ((push fun s => (dbl S.A s)ᵀ)^[i] F) (cj M ((push (dbl S.A))^[j] (cj S.Om G))) = nn (S.pull i F) (cj M (S.walk j (cj S.Om G))) -/ rfl

theorem pair_pull : S.pair 1 (S.pull k F) G = S.pair 1 F (S.pull k G) := by
  simp only [pair, cj_one, ← h.walk_eq, walk, nn_iter]; /-> ⊢ nn (S.pull k F) (cj S.Om G) = nn ((push fun s => (dbl S.A s)ᵀ)^[k] F) (cj S.Om G) -/ rfl

theorem pair_comm (e : Mᵀ = S.Om * M * S.Om) : S.pair M F G = S.pair M G F := by
  rw [pair_eq, nn_comm, pair, cj_cj, transpose_mul, e, Om_tr, mul_assoc, h.Om_Om']

theorem cpl (a : Cpl F (S.Om * M) G) : Cpl (cj S.Om F) M G := by simpa [h.Om_Om'] using a.cj S.Om (1 : Sq (V ι))

theorem prod (a : Cpl F' (S.Om * M) G') (f : 0 ≤ F) (g : 0 ≤ G) : S.pair M F G ≤ S.pair 1 F F' * S.pair 1 G' G := by
  obtain ⟨_, _, T, U, rfl, a, b⟩ := h.cpl a
  --> w✝ : Fintype w✝¹;  T U : Matrix (V ι) w✝¹ ℝ;  a✝ : Cpl F' (S.Om * (T * Uᵀ)) G'
  --> a : T * Tᵀ ≤ cj S.Om F';  b : U * Uᵀ ≤ G'  ⊢ S.pair (T * Uᵀ) F G ≤ S.pair 1 F F' * S.pair 1 G' G
  simp only [pair, cj_one]
  --> ⊢ nn F (cj (T * Uᵀ) (cj S.Om G)) ≤ nn F (cj S.Om F') * nn G' (cj S.Om G)
  replace g := cj_pos S.Om g
  --> g : 0 ≤ cj S.Om G
  refine le_trans ?_ (mul_le_mul (nn_mono f a) (nn_mono₂ (gram_pos U) g b le_rfl) (nn_nonneg ..) (nn_nonneg ..))
  --> ⊢ nn F (cj (T * Uᵀ) (cj S.Om G)) ≤ nn F (T * Tᵀ) * nn (U * Uᵀ) (cj S.Om G)
  obtain ⟨X, rfl⟩ := exists_root f
  --> X : Sq (V ι);  f : 0 ≤ X * Xᵀ
  --> ⊢ nn (X * Xᵀ) (cj (T * Uᵀ) (cj S.Om G)) ≤ nn (X * Xᵀ) (T * Tᵀ) * nn (U * Uᵀ) (cj S.Om G)
  obtain ⟨Y, e⟩ := exists_root g
  --> Y : Sq (V ι);  e : cj S.Om G = Y * Yᵀ
  rw [e]; simp only [nn, cj_gram, trace_gram]
  --> ⊢ √(hs2 (Xᵀ * (T * Uᵀ * Y))) ≤ √(hs2 (Xᵀ * T)) * √(hs2 (Uᵀ * Y))
  simpa only [hs, Matrix.mul_assoc] using hs_mul_le (Xᵀ * T) (Uᵀ * Y)

theorem flip (e : Mᵀ = S.Om * M * S.Om) (a : S.Fac M w w') : S.Fac M w' w := by
  simpa [Fac, e, mul_assoc, h.Om_Om] using Cpl.symm a

theorem mid_tr {X : Sq ι} (e : Xᵀ = S.sg * X * S.sg) : (S.Rh * X * S.Lh)ᵀ = S.Om * (S.Rh * X * S.Lh) * S.Om := by
  simp only [transpose_mul, h.Lh_tr, e, h.Rh_tr, Matrix.mul_assoc, h.sg_sg']

theorem cj_sg (u) : cj S.sg (dg u) = dg u := by simp [cj, dg, fun i => mul_right_comm (S.e i) (u i ^ 2), h.e]
theorem plus (a : Inv (w k) (w' k')) : S.Part w w' {k} {k'} ((S.atom k)ᵀ * S.sg * S.atom k') :=
  .one (.of_le a (by rw [diagonal_transpose, h.cj_sg]))
theorem minus (a : Inv (w k) (w' k')) : S.Part w w' {k} {k'} ((S.atom k)ᵀ * -S.sg * S.atom k') := by
  simpa [Part, -diagonal_neg] using Cpl.smul 1 (-1) (h.plus a)

theorem six (T U : Sq (V ι)) (t : ∀ s : Fin 6, S.atom (k + s) = B s * T ∧ S.atom (k' + s) = B s * U)
    (a : ∀ s, Inv (w (k + J s)) (w' (k' + s))) : S.Part w w' (∑ s, {k + J s}) (∑ s : Fin 6, {k' + s}) (Tᵀ * S.OX * U) := by
  rw [OX, Finset.mul_sum, Finset.sum_mul]
  --> ⊢ S.Part w w' (∑ s, {k + ↑(J s)}) (∑ s, {k' + ↑s}) (∑ i, Tᵀ * ((blk ↑(J i))ᵀ * S.sg * blk ↑i) * U)
  induction (univ : Finset (Fin 6)) using Finset.cons_induction with
  --> ⊢ S.Part w w' (∑ s ∈ ∅, {k + ↑(J s)}) (∑ s ∈ ∅, {k' + ↑s}) (∑ i ∈ ∅, Tᵀ * ((blk ↑(J i))ᵀ * S.sg * blk ↑i) * U)
  | empty => exact Cpl.zero
  --> s : Fin 6;  s✝ : Finset (Fin 6);  h✝ : s ∉ s✝
  --> ih : S.Part w w' (∑ s ∈ s✝, {k + ↑(J s)}) (∑ s ∈ s✝, {k' + ↑s}) (∑ i ∈ s✝, Tᵀ * ((blk ↑(J i))ᵀ * S.sg * blk ↑i) * U)
  --> ⊢ S.Part w w' (∑ s ∈ cons s s✝ h✝, {k + ↑(J s)}) (∑ s ∈ cons s s✝ h✝, {k' + ↑s}) (∑ i ∈ cons s s✝ h✝, …)
  | cons s _ _ ih => simpa only [sum_cons, t, transpose_mul, Matrix.mul_assoc] using (h.plus (a s)).add ih

theorem mid {X} (a : Cpl (dg (w 0)) X (dg (w' 0))) : S.Mid X w w' := by
  have := a.cj S.sg (1 : Sq ι)
  --> this : Cpl (cj S.sg (dg (w 0))) (S.sg * X * 1ᵀ) (cj 1 (dg (w' 0)))
  rw [h.cj_sg, cj_one] at this
  --> this : Cpl (dg (w 0)) (S.sg * X * 1ᵀ) (dg (w' 0))
  exact ⟨0, two_pos, by simpa [atom, h.Lh_tr, Matrix.mul_assoc, h.sg_sg'] using Part.one (S := S) this⟩

theorem mid' (a : Inv (w 0) (w' 1)) : S.Mid S.C w w' :=
  ⟨1, one_lt_two, by simpa [atom, h.Lh_tr, Matrix.mul_assoc, h.e] using h.plus a⟩

theorem fac_cap (a : Inv (w 17) (w' 2)) : S.Fac ((B 6)ᵀ * S.L) w w' := (h.minus a).fac <| by
  --> ⊢ S.Om * ((blk 6)ᵀ * S.L) = (S.atom 17)ᵀ * -S.sg * S.atom 2
  simp [atom, blk_six, transpose_fromCols, Om, fromBlocks_mul_fromRows]

theorem fac_Y (a : Inv (w 0) (w' 3)) : S.Fac (S.Rh * S.Y) w w' := (h.plus a).fac <| by
  --> ⊢ S.Om * (S.Rh * S.Y) = (S.atom 0)ᵀ * S.sg * S.atom 3
  simp [atom, h.Lh_tr, Matrix.mul_assoc, h.e]

theorem fac_DD {X} (x : S.Mid X w w') (a : ∀ s, Inv (w (25 + J s)) (w' (4 + s))) (b : Inv (w 31) (w' 10))
    (c : Inv (w 24) (w' 3)) : S.Fac (S.Rh * X * S.Lh + S.DD) w w' := by
  obtain ⟨k, p, x⟩ := x
  --> k : ℕ;  p : k < 2;  x : S.Part w w' {0} {k} (S.Om * (S.Rh * X * S.Lh))
  refine (x.add (((h.six S.DD S.Q (fun s => by fin_cases s <;> exact ⟨rfl, rfl⟩) a).add (h.minus b)).add (h.plus c))).fac ?_
    (by interval_cases k <;> decide +kernel)
  --> ⊢ S.Om * (S.Rh * X * S.Lh + S.DD) = S.Om * (S.Rh * X * S.Lh) + (S.DDᵀ * S.OX * S.Q + (S.atom 31)ᵀ * -S.sg * S.atom 10 + (S.atom 24)ᵀ * S.sg * S.atom 3)
  have : S.Om * S.DD = S.DDᵀ * (S.OX + (B 6)ᵀ * -S.sg * B 6) * S.Q + S.DDᵀ * S.Lhᵀ * S.sg * S.Y := by
    rw [← Om_eq]; /-> ⊢ S.Om * S.DD = S.DDᵀ * S.Om * S.Q + S.DDᵀ * S.Lhᵀ * S.sg * S.Y -/ simp only [Q, h.DD_tr, h.Lh_tr, Matrix.mul_assoc, h.sg_sg', h.Om_Om, h.Om_Om', mul_sub, mul_one, sub_add_cancel]
  rw [mul_add, this]; /-> ⊢ S.Om * (S.Rh * X * S.Lh) + (S.DDᵀ * (S.OX + (blk 6)ᵀ * -S.sg * blk 6) * S.Q + S.DDᵀ * S.Lhᵀ * S.sg * S.Y) = … -/ simp [atom, mul_add, add_mul, Matrix.mul_assoc]

theorem fac_one (a : ∀ s, Inv (w (4 + J s)) (w' (11 + s))) (b : Inv (w 17) (w' 10)) (c : Inv (w 0) (w' 3)) : S.Fac 1 w w' := by
  refine (((h.six S.Q 1 (fun s => by rw [Matrix.mul_one]; fin_cases s <;> exact ⟨rfl, rfl⟩) a).add (h.minus b)).add (h.plus c)).fac ?_
  --> ⊢ S.Om * 1 = S.Qᵀ * S.OX * 1 + (S.atom 17)ᵀ * -S.sg * S.atom 10 + (S.atom 0)ᵀ * S.sg * S.atom 3
  have e : S.Qᵀ * S.OX = S.OX * S.Q := by
    have t : (PX (ι := ι))ᵀ = PX := by simp [PX, fromBlocks_transpose]
    simp only [Q, OX_eq, Y_eq, transpose_sub, transpose_one, transpose_mul, t, h.Lh_tr, h.Rh_tr, mul_sub, sub_mul, mul_one, one_mul,
      Matrix.mul_assoc, h.sg_sg', h.Om_Om']
    --> ⊢ S.Om * PX - PX * (S.Om * (S.Rh * (S.Lh * PX))) = S.Om * PX - S.Om * (PX * (S.Rh * (S.Lh * PX)))
    rw [← mul_assoc, ← Om_PX, mul_assoc]
  have : S.Om = (S.OX + (B 6)ᵀ * -S.sg * B 6) * S.Q + S.Lhᵀ * S.sg * S.Y := by
    rw [← Om_eq]; /-> ⊢ S.Om = S.Om * S.Q + S.Lhᵀ * S.sg * S.Y -/ simp only [Q, h.Lh_tr, Matrix.mul_assoc, h.sg_sg', mul_sub, mul_one, sub_add_cancel]
  rw [this, e]; /-> ⊢ ((S.OX + (blk 6)ᵀ * -S.sg * blk 6) * S.Q + S.Lhᵀ * S.sg * S.Y) * 1 = S.OX * S.Q * 1 + (S.atom 17)ᵀ * -S.sg * S.atom 10 + (S.atom 0)ᵀ * S.sg * S.atom 3 -/ simp [atom, add_mul, Matrix.mul_assoc]
end Symm

end
end Side.Sys
end

section -- Side.Chain
/-! The sketches of py/side/chains.py. The object `40 n + b` is the type `b` after `n` sites. -/
noncomputable def Side.Sys.turn {n} (S : Sys (Fin n)) (P : Fin n → ℝ) (c : ℕ) :=
  if c = 0 then 1 else if c = 1 then S.Kw P else if c = 2 then S.Q else if c = 3 then S.K else S.Om

namespace Side.Chain
open Matrix TN FL Finset Prob
open Eng (Idx sel len enc enc_lt)
open scoped Kronecker
noncomputable section
set_option maxHeartbeats 200000
variable {N : ℕ} [NeZero N] (S : Sys (Fin N)) (P : Fin N → ℝ) (hi : ℕ → ℕ → ℕ → ℝ) (slot : ℕ → ℕ → ℕ) {m n : Type} [Idx m] [Idx n]

def top (q : ℕ) := S.pull (q / 40) (S.sink (hi (q % 40) · ·))
def gram (c q : ℕ) := cj (S.turn P c) (cj S.Om (top S hi q))
abbrev fan := of fun (i : Fin 6 × V (Fin N)) j => dbl S.A i.1 i.2 j
abbrev gather := of fun i (j : Fin 6 × V (Fin N)) => dbl S.A j.1 i j.2

/-- `T` consists of the atoms `l`. -/
structure Stack (l : List ℕ) (T : Matrix m (V (Fin N)) ℝ) : Prop where
  len : len m = l.length * N
  row i : T i = S.atom l[enc i / N]! (.ofNat N (enc i))

variable {S P hi slot} {p q : List ℕ} {T : Matrix m (V (Fin N)) ℝ} {b c x : ℕ}

theorem sink_nonneg (w) : 0 ≤ S.sink w := sum_nonneg fun _ _ => cj_pos _ (dg_pos _)
theorem gram_nonneg : 0 ≤ gram S P hi c b := cj_pos _ (cj_pos _ (iter_pos _ _ (sink_nonneg _)))

theorem source_eq (P hi b) [DecidableEq m] {T : Matrix _ m ℝ} (e : T * Tᵀ = S.source fun s i => (hi : ℕ → ℕ → ℕ → ℝ) b s i) (l : b < 40 := by decide) :
    T * (1 : Sq m) * Tᵀ = gram S P hi 0 b := by simp [gram, top, Sys.turn, Sys.pull, Sys.source, e, Nat.div_eq_of_lt l, Nat.mod_eq_of_lt l]
theorem push_eq (h : S.Symm) : push (dbl S.A) (gram S P hi 0 b) = gram S P hi 0 (b + 40) := by
  simpa [gram, top, Sys.turn, Sys.pull, Sys.walk, Function.iterate_succ_apply', -Function.iterate_succ] using h.walk_eq 1 (top S hi b)
theorem one_eq (h : S.Symm) : ptr (fan S * gram S P hi 0 b * (fan S)ᵀ) = gram S P hi 0 (b + 40) := by rw [← push_eq h]; ext; rw [push, Matrix.sum_apply]; /-> i✝ j✝ : V (Fin N)  ⊢ ptr (fan S * gram S P hi 0 b * (fan S)ᵀ) i✝ j✝ = ∑ c, cj (dbl S.A c) (gram S P hi 0 b) i✝ j✝ -/ rfl
theorem two_eq (h : S.Symm) : gather S * (1 : Sq (Fin 6)) ⊗ₖ ptr (fan S * gram S P hi 0 b * (fan S)ᵀ) * (gather S)ᵀ = gram S P hi 0 (b + 40 + 40) := by
  rw [← push_eq h, one_eq h]; ext; /-> i✝ j✝ : Fin 6 × Fin N ⊕ Fin N  ⊢ (gather S * kroneckerMap (fun x1 x2 => x1 * x2) 1 (gram S P hi 0 (b + 40)) * (gather S)ᵀ) i✝ j✝ = push (dbl S.A) (gram S P hi 0 (b + 40)) i✝ j✝ -/ einsum [push, cj, Matrix.sum_apply]
theorem corner_eq (c) {M} (e : M = S.turn P c) : M * gram S P hi 0 b * Mᵀ = gram S P hi c b := by rw [gram, Sys.turn, if_pos rfl, cj_one, e]; /-> ⊢ S.turn P c * cj S.Om (top S hi b) * (S.turn P c)ᵀ = gram S P hi c b -/ rfl

theorem Om_eq (S : Sys (Fin N)) : fromRows (sel FL.J ⊗ₖ diagonal S.e * @Expr.fst (Fin N) _) (0 - diagonal S.e * @Expr.snd (Fin N) _) = S.Om := by
  simp only [Expr.fst, Expr.snd, mul_fromCols, Matrix.mul_one, Matrix.mul_zero]
  --> ⊢ ((kroneckerMap (fun x1 x2 => x1 * x2) (sel FL.J) (diagonal S.e)).fromCols 0).fromRows (0 - fromCols 0 (diagonal S.e)) = S.Om
  ext (i | i) (j | j) <;> simp [Sys.Om, sel, diagonal_apply, Prod.ext_iff]; /-> i j : Fin 6 × Fin N  ⊢ (if i.2 = j.2 then if FL.J i.1 = j.1 then S.e i.2 else 0 else 0) = if FL.J i.1 = j.1 ∧ i.2 = j.2 then S.e i.2 else 0 -/ grind

namespace Stack
theorem one (k) {T} (e : S.atom k = T := by rfl) : Stack S [k] T := ⟨(one_mul _).symm, fun i => by simp [Eng.enc_fin, Nat.div_eq_of_lt, e]⟩

theorem rows {U : Matrix n _ ℝ} (a : Stack S p T) (b : Stack S q U) : Stack S (p ++ q) (fromRows T U) where
  len := by simp [Eng.len_sum, a.1, b.1, add_mul]
  row
  | .inl i => (a.2 i).trans <| by
    --> ⊢ S.atom p[enc i / N]! (Fin.ofNat N (enc i)) = S.atom (p ++ q)[enc (Sum.inl i) / N]! (Fin.ofNat N (enc (Sum.inl i)))
    change _ = S.atom _[enc i / N]! (.ofNat N (enc i))
    --> ⊢ S.atom p[enc i / N]! (Fin.ofNat N (enc i)) = S.atom (p ++ q)[enc i / N]! (Fin.ofNat N (enc i))
    simp [List.getElem?_append_left ((Nat.div_lt_iff_lt_mul (NeZero.pos N)).2 (a.1 ▸ enc_lt i))]
  | .inr i => (b.2 i).trans <| by
    --> ⊢ S.atom q[enc i / N]! (Fin.ofNat N (enc i)) = S.atom (p ++ q)[enc (Sum.inr i) / N]! (Fin.ofNat N (enc (Sum.inr i)))
    rw [show enc (Sum.inr i : m ⊕ n) = enc i + _ from add_comm .., a.1]
    --> ⊢ … = S.atom (p ++ q)[(enc i + p.length * N) / N]! (Fin.ofNat N (enc i + p.length * N))
    simp [Nat.add_mul_div_right _ _ (NeZero.pos N), List.getElem?_append_right, Fin.ofNat]

theorem six (k) {T : Matrix (Fin 6 × Fin N) _ ℝ} (e : ∀ s i, T (s, i) = S.atom (k + s) i) : Stack S (.range' k 6) T :=
  ⟨rfl, fun (s, i) => by simp [e, Eng.enc_prod, Eng.enc_fin, Eng.len_fin, Fin.ofNat, Eng.idx_eq i.2]⟩

theorem seven (k) {T : Sq _} (e : ∀ s < 7, S.atom (k + s) = blk (ι := Fin N) s * T) : Stack S (.range' k 6 ++ [k + 6]) T :=
  fromRows_toRows T ▸ rows (six k fun s i => by ext; /-> x✝ : V (Fin N)  ⊢ toRows₁ T (s, i) x✝ = S.atom (k + ↑s) i x✝ -/ simp [e s (by omega), blk, mul_apply, one_apply, -Fintype.sum_sum_type])
    (one _ (by ext; /-> i✝ : Fin N;  j✝ : V (Fin N)  ⊢ S.atom (k + 6) i✝ j✝ = toRows₂ T i✝ j✝ -/ simp [e, blk, mul_apply, one_apply]))

theorem Q : Stack S (.range' 4 7) S.Q := seven 4 fun s _ => by interval_cases s <;> rfl
theorem id : Stack S (.range' 11 7) (1 : Sq _) := seven 11 fun s _ => by rw [Matrix.mul_one]; /-> ⊢ S.atom (11 + s) = blk s -/ interval_cases s <;> rfl
theorem E : Stack S (.range' 18 6) (of fun (i : Fin 6 × Fin N) j => S.E i.1 i.2 j) := six 18 fun s i => by fin_cases s <;> rfl
theorem DD : Stack S (.range' 25 7) S.DD := seven 25 fun s _ => by interval_cases s <;> rfl

theorem trace_le (h : Stack S p T) {G} (g : 0 ≤ G) {w : ℕ → ℕ → ℝ} {σ : ℕ → ℕ} (e : ∀ j < p.length, p[j]! = σ j)
    (z : ∀ s < 32, (∀ i < N, w s i = 0) ∨ ∃ j < p.length, σ j = s) :
    (S.sink (w · ·) * G).trace ≤ ∑ i, w (σ (enc i / N)) (enc i % N) ^ 2 * cj T G i i := by
  let F (s) (i : Fin N) := w s i ^ 2 * cj (S.atom s) G i i
  have F0 (s) : 0 ≤ ∑ i, F s i := sum_nonneg fun _ _ => mul_nonneg (sq_nonneg _) (pos_iff.1 (cj_pos _ g)).diag_nonneg
  calc _ = ∑ s ∈ range 32, ∑ i, F s i := by simp only [Sys.sink, sum_mul, trace_sum, ← trace_cj]; /-> ⊢ ∑ x ∈ range 32, ((dg fun x2 => w x ↑x2) * cj (S.atom x) G).trace = ∑ s ∈ range 32, ∑ i, F s i -/ simp [trace, dg, F]
    _ = ∑ s ∈ range 32 ∩ (range p.length).image σ, ∑ i, F s i := .symm <| sum_subset inter_subset_left fun s a b => by
      --> s : ℕ;  a : s ∈ range 32;  b : s ∉ range 32 ∩ image σ (range p.length)  ⊢ ∑ i, F s i = 0
      simp [F, (z s (mem_range.1 a)).resolve_right (by simpa [a] using b)]
    _ ≤ ∑ j ∈ range p.length, ∑ i, F (σ j) i :=
      (sum_le_sum_of_subset_of_nonneg inter_subset_right fun _ _ _ => F0 _).trans (sum_image_le_of_nonneg fun _ _ => F0 _)
    _ = ∑ i ∈ range (Idx.len m), F (σ (i / N)) (.ofNat N i) := by
      simp only [h.1, Sk.sum_blocks, sum_range (n := N), Fin.ofNat, Eng.idx_eq (Fin.is_lt _)]
    _ = ∑ i, w (σ (enc i / N)) (enc i % N) ^ 2 * cj T G i i := (Eng.sum_dec _).trans <| sum_congr rfl fun i _ => by
      --> i : m;  x✝ : i ∈ univ
      --> ⊢ F (σ (enc i / N)) (Fin.ofNat N (enc i)) = w (σ (enc i / N)) (enc i % N) ^ 2 * cj T G i i
      simp only [F, Fin.val_ofNat, cj, mul_apply, transpose_apply, h.2, e _ ((Nat.div_lt_iff_lt_mul (NeZero.pos N)).2 (h.1 ▸ enc_lt i))]
end Stack

theorem least {y : ℝ} (f : ℕ → ℕ) (h : ∀ z, f z < 2147483648 → y ≤ val (f z)) : letI x := min (min (f 0) (f 1)) (min (f 2) (f 3)); x < 2147483648 → y ≤ val x :=
  have m {a b} := @min_rec' ℕ _ a b (fun x => x < 2147483648 → y ≤ val x); m (m (h 0) (h 1)) (m (h 2) (h 3))

open Eng.Env Sk.Aux
variable [Eng.Env] [Sk.Aux] [Sk.Ready] {L : List (ℕ × ℕ)}

variable (S P hi slot) in
/-- The node `t` is a sketch of the object, or a tap that bounds it for the types whose atoms it has. -/
def Claims (L : List (ℕ × ℕ)) : Prop := ∀ c < 8, ∀ b t, ((16 * b + 2 * c + 1, t) ∈ L → Sk.Gram t (gram S P hi c b)) ∧ ((16 * b + 2 * c, t) ∈ L → ∀ a,
  (∀ s < 32, (∀ i < N, hi a s i = 0) ∨ ∃ j < nm t / N, slot (Eng.Env.nn t) j = s) → bound 0 t a < 2 ^ 31 →
    (S.sink (hi a · ·) * gram S P hi c b).trace ≤ Real.exp ((bound 0 t a - 2 ^ 30) / 2 ^ 15))

theorem Claims.nil (S : Sys (Fin N)) (P hi slot) : Claims S P hi slot [] := by simp [Claims]

theorem Claims.face (old : Claims S P hi slot L) (h : Sk.Gram x (gram S P hi c b)) (l : c < 8 := by decide) :
    Claims S P hi slot ((16 * b + 2 * c + 1, x) :: L) := fun c' u b' t => (old c' u b' t).imp
  (fun k i => (List.mem_cons.1 i).elim (fun e => by rw [Prod.mk.injEq] at e; convert h <;> omega) k)
  fun k i => k (List.mem_of_ne_of_mem (by simp; omega) i)

theorem Claims.tap (old : Claims S P hi slot L) (f : Sk.Fits 0) (h : Sk.Gram x (T * gram S P hi c b * Tᵀ)) (s : Stack S p T) (t v)
    (hw : ∀ e q, uweight v e q = hi e (slot v (q / N)) (q % N))
    (l : c < 8 ∧ Sk.node? t 12 4 x 65535 (len m) v ∧ ∀ j < p.length, p[j]! = slot v j := by decide +kernel) :
    Claims S P hi slot ((16 * b + 2 * c, t) :: L) := fun c' u b' t' => (old c' u b' t').imp
  (fun k i => k (List.mem_of_ne_of_mem (by simp; omega) i)) fun k i => (List.mem_cons.1 i).elim (right := k) fun e a z lt => by
  --> ⊢ ((S.sink fun x1 x2 => hi a x1 ↑x2) * gram S P hi c' b').trace ≤ Real.exp ((↑(bound 0 t' a) - 2 ^ 30) / 2 ^ 15)
  obtain ⟨rfl, rfl, rfl⟩ : c = c' ∧ b = b' ∧ t = t' := by rw [Prod.mk.injEq] at e; /-> e : 16 * b' + 2 * c' = 16 * b + 2 * c ∧ t' = t -/ omega
  --> ⊢ ((S.sink fun x1 x2 => hi a x1 ↑x2) * gram S P hi c b).trace ≤ Real.exp ((↑(bound 0 t a) - 2 ^ 30) / 2 ^ 15)
  simp only [(Sk.of_node l.2.1).2, s.1, Nat.mul_div_cancel _ (NeZero.pos N)] at z
  --> z : ∀ s < 32, (∀ i < N, hi a s i = 0) ∨ ∃ j < p.length, slot v j = s
  exact (s.trace_le gram_nonneg l.2.2 z).trans (h.tap t v _ f hw l.2.1 a lt)

theorem Claims.final (h : Claims S P hi slot L) (f : Sk.Fits 0) (m : S.Symm) (w : ℕ → ℕ → ℕ) (r k u get : ℕ → ℕ) (C c a b : ℕ) (l : c < 8)
    (g : ∀ x, get x = if k x < C ∧ r (k x) / 65536 = x then r (k x) % 65536 else 0)
    (z : ∀ a < 40, ∀ s < 32, u a / 2 ^ s % 2 = 1 ∨ ∀ i < N, hi a s i = 0)
    (e : (List.range C).map (fun i => (r i / 65536, r i % 65536)) = L ∧ len (V (Fin N)) = dim := by decide +kernel) :
    ∀ t i j, t = get (16 * b + 2 * c) → i = get (16 * a + 9) → j = get (16 * b + 2 * c + 1) →
    letI x := if max a b < 1280 then min (if 0 < i ∧ 0 < j then meet i j else 2147483648) (if 0 < t ∧ a < 40 ∧ bound 0 t a < 2147483648 ∧
      ∀ s : ℕ, s < 32 → u a / 2 ^ s % 2 = 0 ∨ w t s < nm t / N ∧ slot (Eng.Env.nn t) (w t s) = s then bound 0 t a else 2147483648) else 2147483648
    x < 2147483648 → S.pair (S.turn P c) (top S hi a) (top S hi b) ≤ Side.val x := by
  rintro _ _ _ rfl rfl rfl
  have mem {x} (p : 0 < get x) : (x, get x) ∈ L := e.1 ▸ List.mem_map.2 ⟨k x, by specialize g x; clear * - p g; /-> x : ℕ;  g : get x = if k x < C ∧ r (k x) / 65536 = x then r (k x) % 65536 else 0;  p : 0 < get x  ⊢ k x ∈ List.range C ∧ (r (k x) / 65536, r (k x) % 65536) = (x, get x) -/ grind⟩
  let F (x : ℕ) := x < 2147483648 → S.pair (S.turn P c) (top S hi a) (top S hi b) ≤ Side.val x
  have guard {p} [Decidable p] {x} (h : p → F x) : F (if p then x else 2147483648) := iteInduction h fun _ l => absurd l (lt_irrefl _)
  have root {x : ℕ} (h : x < 2 ^ 31 → (top S hi a * gram S P hi c b).trace ≤ Real.exp ((x - 2 ^ 30) / 2 ^ 15)) : F x := fun l =>
    (Real.sqrt_le_sqrt (h l)).trans_eq (by rw [← Real.exp_half, Side.val]; /-> x : ℕ;  h : x < 2 ^ 31 → (top S hi a * gram S P hi c b).trace ≤ Real.exp ((↑x - 2 ^ 30) / 2 ^ 15);  l : x < 2147483648  ⊢ Real.exp ((↑x - 2 ^ 30) / 2 ^ 15 / 2) = Real.exp ((↑x - 1073741824) / 65536) -/ ring_nf)
  refine guard fun _ => min_rec' F (guard fun p => root fun d => ?_) (guard fun p => root fun d => ?_)
  --> x✝ : max a b < 1280;  p : 0 < get (16 * a + 9) ∧ 0 < get (16 * b + 2 * c + 1)
  --> d : meet (get (16 * a + 9)) (get (16 * b + 2 * c + 1)) < 2 ^ 31
  --> ⊢ (top S hi a * gram S P hi c b).trace ≤ Real.exp ((↑(meet (get (16 * a + 9)) (get (16 * b + 2 * c + 1))) - 2 ^ 30) / 2 ^ 15)
  · simpa [gram.eq_1 _ _ _ 4, Sys.turn, cj_cj, m.Om_Om] using
      ((h 4 (by omega) a _).1 (mem p.1)).meet ((h c l b _).1 (mem p.2)) f e.2 (pos_iff.1 gram_nonneg) (pos_iff.1 gram_nonneg) d
  --> x✝ : max a b < 1280
  --> p : 0 < get (16 * b + 2 * c) ∧ a < 40 ∧ bound 0 (get (16 * b + 2 * c)) a < 2147483648 ∧ ∀ s < 32, u a / 2 ^ s % 2 = 0 ∨ w (get (16 * b + 2 * c)) s < nm (get (16 * b + 2 * c)) / N ∧ slot (Eng.Env.nn (get (16 * b + 2 * c))) (w (get (16 * b + 2 * c)) s) = s
  --> d : bound 0 (get (16 * b + 2 * c)) a < 2 ^ 31
  --> ⊢ (top S hi a * gram S P hi c b).trace ≤ Real.exp ((↑(bound 0 (get (16 * b + 2 * c)) a) - 2 ^ 30) / 2 ^ 15)
  · rw [top, Nat.div_eq_of_lt p.2.1, Nat.mod_eq_of_lt p.2.1]
    --> ⊢ (S.pull 0 (S.sink fun x1 x2 => hi a x1 ↑x2) * gram S P hi c b).trace ≤ …
    exact (h c l b _).2 (mem p.1) a (fun s l => (z a p.2.1 s l).symm.elim .inl fun e => .inr ⟨_, (p.2.2.2 s l).resolve_left (e.trans_ne one_ne_zero)⟩) d

omit [Eng.Env] [Sk.Aux] [Sk.Ready] in
theorem off {u} {P : ℕ → Prop} (h : ∀ s < 32, u / 2 ^ s % 2 = 1 ∨ P s) : ∀ s < 32, ¬u.testBit s → P s := by
  simpa only [Nat.testBit_eq_decide_div_mod_eq, decide_eq_true_eq, or_iff_not_imp_left] using h

end
end Side.Chain
end

section -- Main.Exact
/-! `x_run` performs the test of Exact/Test.lean. -/
namespace Exact
open Matrix FL Finset Numerics Chance Prob
noncomputable section
set_option maxHeartbeats 200000

theorem x_bulk_eq (l d r u : Fin 6) : x_bulk l d r u = bNat l d r u :=
  Nat.eq_of_beq_eq_true (of_all6 (p := fun l d r u => (x_bulk l d r u).beq (bNat l d r u)) (by decide +kernel) ..)
theorem x_J_eq : ∀ s : Fin 6, x_J s = J s := by decide +kernel
theorem x_R_eq : ∀ s : Fin 6, x_R s = R s := by decide +kernel

attribute [local irreducible] x_chi x_hw x_N x_reps x_bad x_cap x_size x_nf x_select x_idx x_ratio x_ad x_node x_slot x_op x_cnt x_lev x_src
  x_coef x_out x_pos x_blk x_jb x_bulk x_hi x_lo x_mant x_ex x_pack x_lane x_kf

def wordZ (w : ℕ) : ℤ := (x_mant w - 9007199254740992) * 2 ^ x_ex w
def entryZ (s i j : ℕ) : ℤ := wordZ (x_hi s i j) + if x_hi s i j % 2 = 0 then 0 else wordZ (x_lo s i j)
def wallZ (s : ℕ) : Matrix (Fin x_chi) (Fin x_chi) ℤ := of fun i j => entryZ s i j
def numZ (c : ℕ) : ℤ := x_big 0 c (x_nd c) * (-21) ^ x_deg c

abbrev prog (h : x_program = 1) : Prog := ⟨x_size, x_op, x_lev, x_cnt, x_R, x_src, x_coef, x_ratio, by decide +kernel, of_flag h⟩
abbrev claim {f} (h : x_probes f = 1) : Claim (Fin x_chi) :=
  ⟨x_nt f, x_B f, x_M f, x_wid f, x_hei f, (numZ <| x_wt f ·), (numZ <| x_hint f ·), x_out f, (x_blk f ·), (x_pos f ·), fun i =>
    have k := of_flag h i i.2
    ⟨k.1, k.2.1, fun j => (k.2.2.2 j j.2).imp_right (.imp_right Fin.ext)⟩⟩

variable {p m n : ℕ} [NeZero p] {e : Draw}

theorem cast_pred : ((p - 1 : ℕ) : ZMod p) = -1 := by simp [Nat.cast_pred (NeZero.pos p)]

theorem cast_pow (x k) : (x_pow p x k : ZMod p) = x ^ k := by
  fun_induction x_pow p x k <;> simp [← pow_mul, ← pow_add, Nat.div_add_mod', *]

theorem cast_num (c) : (x_num p c : ZMod p) = numZ c := by
  have this (l) : (x_big p c l : ZMod p) = x_big 0 c l := by induction l <;> unfold x_big <;> simp [*]
  simp [x_num, numZ, cast_pow, cast_pred, this]

theorem enc_succ (w : Word (m + 1)) : enc w % 6 = w 0 ∧ enc w / 6 = enc (Fin.tail w) := by
  simp [enc, Fin.sum_univ_succ, pow_succ, ← mul_assoc, ← sum_mul, Fin.tail]; /-> ⊢ (↑(w 0) + (∑ i, ↑(w i.succ) * 6 ^ ↑i) * 6) / 6 = ∑ i, ↑(w i.succ) * 6 ^ ↑i -/ omega

theorem sum_enc (f : ℕ → ZMod p) : ∑ w ∈ range (6 ^ m), f w = ∑ w : Word m, f (enc w) :=
  (sum_range f).trans (finFunctionFinEquiv.sum_comp _).symm

theorem x_Jw_eq (w : Word m) : x_Jw m (enc w) = enc (J ∘ w) := by
  induction m <;> rw [x_Jw]
  --> w : Word 0  ⊢ (if 0 = 0 then 0 else x_J (enc w % 6) + 6 * x_Jw (0 - 1) (enc w / 6)) = enc (FL.J ∘ w)
  · rfl
  --> a✝ : ∀ (w : Word n✝), x_Jw n✝ (enc w) = enc (FL.J ∘ w);  w : Word (n✝ + 1)
  --> ⊢ (if n✝ + 1 = 0 then 0 else x_J (enc w % 6) + 6 * x_Jw (n✝ + 1 - 1) (enc w / 6)) = enc (FL.J ∘ w)
  · rw [← Nat.mod_add_div (enc (J ∘ w)) 6]; /-> ⊢ … = enc (FL.J ∘ w) % 6 + 6 * (enc (FL.J ∘ w) / 6) -/ simp [enc_succ, x_J_eq, Fin.comp_tail, *]

theorem cast_ln (l r : Fin 6) (d u : Word m) : (x_ln p m l (enc d) r (enc u) : ZMod p) = ln l d r u := by
  induction m generalizing l <;> rw [x_ln, ln]
  --> d u : Word 0
  --> ⊢ ↑(if 0 = 0 then if ↑l = ↑r then 1 else 0 else (∑ el_s ∈ range 6, if x_bulk (↑l) (enc d % 6) el_s (enc u % 6) = 2147483648 then 0 else (x_bulk (↑l) (enc d % 6) el_s (enc u % 6) + 2147483648 * (p - 1)) % p * x_ln p (0 - 1) el_s (enc d / 6) (↑r) (enc u / 6)) % p) = ↑(if l = r then 1 else 0)
  · simp [Fin.ext_iff]
  --> a✝ : ∀ (l : Fin 6) (d u : Word n✝), ↑(x_ln p n✝ (↑l) (enc d) (↑r) (enc u)) = ↑(ln l d r u)
  --> d u : Word (n✝ + 1)
  --> ⊢ ↑(if n✝ + 1 = 0 then if ↑l = ↑r then 1 else 0 else (∑ el_s ∈ range 6, if x_bulk (↑l) (enc d % 6) el_s (enc u % 6) = 2147483648 then 0 else (x_bulk (↑l) (enc d % 6) el_s (enc u % 6) + 2147483648 * (p - 1)) % p * x_ln p (n✝ + 1 - 1) el_s (enc d / 6) (↑r) (enc u / 6)) % p) = ↑(∑ s, bInt l (d 0) s (u 0) * ln s (Fin.tail d) r (Fin.tail u))
  rw [if_neg (by omega), sum_range]
  --> ⊢ ↑((∑ i, if x_bulk (↑l) (enc d % 6) (↑i) (enc u % 6) = 2147483648 then 0 else (x_bulk (↑l) (enc d % 6) (↑i) (enc u % 6) + 2147483648 * (p - 1)) % p * x_ln p (n✝ + 1 - 1) (↑i) (enc d / 6) (↑r) (enc u / 6)) % p) = …
  push_cast [ZMod.natCast_mod, enc_succ, x_bulk_eq, cast_pred, bInt, Int.subNatNat_eq_coe, *]
  --> ⊢ (∑ x, if bNat l (d 0) x (u 0) = 2147483648 then 0 else (↑(bNat l (d 0) x (u 0)) + 2147483648 * -1) * ↑(ln x (Fin.tail d) r (Fin.tail u))) = ∑ x, (↑(bNat l (d 0) x (u 0)) - 2147483648) * ↑(ln x (Fin.tail d) r (Fin.tail u))
  refine Fintype.sum_congr _ _ fun s => ?_
  --> s : Fin 6
  --> ⊢ (if bNat l (d 0) s (u 0) = 2147483648 then 0 else (↑(bNat l (d 0) s (u 0)) + 2147483648 * -1) * ↑(ln s (Fin.tail d) r (Fin.tail u))) = (↑(bNat l (d 0) s (u 0)) - 2147483648) * ↑(ln s (Fin.tail d) r (Fin.tail u))
  split_ifs with h
  --> h : bNat l (d 0) s (u 0) = 2147483648
  --> ⊢ 0 = (↑(bNat l (d 0) s (u 0)) - 2147483648) * ↑(ln s (Fin.tail d) r (Fin.tail u))
  · rw [h]; /-> ⊢ 0 = (↑2147483648 - 2147483648) * ↑(ln s (Fin.tail d) r (Fin.tail u)) -/ norm_num
  --> h : ¬bNat l (d 0) s (u 0) = 2147483648
  --> ⊢ (↑(bNat l (d 0) s (u 0)) + 2147483648 * -1) * ↑(ln s (Fin.tail d) r (Fin.tail u)) = (↑(bNat l (d 0) s (u 0)) - 2147483648) * ↑(ln s (Fin.tail d) r (Fin.tail u))
  · ring

theorem cast_half (j k) (w : Word m) :
    (x_run.el_half p m (k + j) e j (enc w) : ZMod p) = half (fun i s => (randint e (i + k + 2) x_N : ZMod p) ^ s) j w := by
  have this (k m) (w : Word m) : (x_wd p e k m (enc w) : ZMod p) = wd (fun i s => (randint e (i + k + 2) x_N : ZMod p) ^ s) w := by
    induction m <;> rw [x_wd, wd] <;> simp [x_letter, cast_pow, enc_succ, *]
  induction j generalizing k w with rw [x_run.el_half, half]
  --> ⊢ ↑(if 0 = 0 then x_letter p e (m + 1 + (k + 0)) 6 * x_wd p e (k + 0) m (enc w) % p else (∑ el_x ∈ range 6, ∑ el_y ∈ range 6, x_letter p e (m + 1 + (k + 0) + 0) (x_J el_x) * ((∑ el_u ∈ range (6 ^ m), x_ln p m el_x (enc w) el_y el_u * x_run.el_half p m (k + 0) e (0 - 1) el_u % p) % p * x_letter p e (k + 0 - 0) (x_R el_y) % p) % p) % p) = ↑(randint e (m + 1 + k + 2) x_N) ^ 6 * wd … w
  | zero => simp [x_letter, cast_pow, this]
  | succ j ih =>
    --> ih : ∀ (k : ℕ) (w : Word m), ↑(x_run.el_half p m (k + j) e j (enc w)) = half (fun i s => ↑(randint e (i + k + 2) x_N) ^ s) j w
    --> ⊢ (long)
    rw [if_neg (by omega), Nat.add_sub_cancel, Nat.add_sub_cancel, show k + (j + 1) = k + 1 + j by omega]
    push_cast [ZMod.natCast_mod, sum_enc, sum_range (n := 6), cast_ln, x_letter, cast_pow, x_J_eq, x_R_eq, ih, zsmul_eq_mul]
    ring_nf; /-> ⊢ ∑ x, ∑ x_1, (↑(randint e (5 + m + k + j * 2) x_N) ^ ↑(FL.J x) * ∑ x_2, ↑(ln x w x_1 x_2) * half (fun i s => ↑(randint e (3 + k + i) x_N) ^ s) j x_2) * ↑(randint e (2 + k) x_N) ^ ↑(R x_1) = ∑ x, ∑ x_1, ↑(randint e (5 + m + k + j * 2) x_N) ^ ↑(FL.J x) * ↑(randint e (2 + k) x_N) ^ ↑(R x_1) * ∑ x_2, ↑(ln x w x_1 x_2) * half (fun k_1 s => ↑(randint e (3 + k + k_1) x_N) ^ s) j x_2 -/ simp only [mul_right_comm]

theorem lane_pack {x y} (h : x < 2 ^ 32) (i) : x_lane (x_pack x y) i = if i % 2 = 0 then x else y := by
  rw [x_lane, x_pack]; /-> ⊢ (if i % 2 = 0 then (x + 8589934592 * y) % 4294967296 else (x + 8589934592 * y) / 8589934592) = if i % 2 = 0 then x else y -/ split_ifs <;> omega

theorem winograd {x y : ℕ → ℕ} (h : ∀ k < n, x (2 * k + 1) + y (2 * k) < 2 ^ 32) :
    ∑ k ∈ range n, (x_kf (x_pack (x (2 * k + 1)) (x (2 * k)) + x_pack (y (2 * k)) (y (2 * k + 1))) -
      (x_kf (x_pack (x (2 * k + 1)) (x (2 * k))) + x_kf (x_pack (y (2 * k)) (y (2 * k + 1)))) : ZMod p) = ∑ j ∈ range (2 * n), (x j * y j : ZMod p) := by
  have a {x y} (h : x < 2 ^ 32) : x_kf (x_pack x y) = x * y := by rw [x_kf, x_pack, mul_comm]; /-> ⊢ (x + 8589934592 * y) % 4294967296 * ((x + 8589934592 * y) / 8589934592) = x * y -/ apply congrArg₂ <;> omega
  have b (x y x' y') : x_pack x y + x_pack x' y' = x_pack (x + x') (y + y') := by unfold x_pack; /-> ⊢ x + 8589934592 * y + (x' + 8589934592 * y') = x + x' + 8589934592 * (y + y') -/ omega
  induction n with
  --> h : ∀ k < 0, x (2 * k + 1) + y (2 * k) < 2 ^ 32
  --> ⊢ ∑ k ∈ range 0, … = ∑ j ∈ range (2 * 0), ↑(x j) * ↑(y j)
  | zero => rfl
  | succ n ih =>
    --> ih : (∀ k < n, x (2 * k + 1) + y (2 * k) < 2 ^ 32) → ∑ k ∈ range n, (↑(x_kf (x_pack (x (2 * k + 1)) (x (2 * k)) + x_pack (y (2 * k)) (y (2 * k + 1)))) - (↑(x_kf (x_pack (x (2 * k + 1)) (x (2 * k)))) + ↑(x_kf (x_pack (y (2 * k)) (y (2 * k + 1)))))) = ∑ j ∈ range (2 * n), ↑(x j) * ↑(y j)
    --> h : ∀ k < n + 1, x (2 * k + 1) + y (2 * k) < 2 ^ 32
    --> ⊢ ∑ k ∈ range (n + 1), … = ∑ j ∈ range (2 * (n + 1)), ↑(x j) * ↑(y j)
    have := h n (by omega)
    --> this : x (2 * n + 1) + y (2 * n) < 2 ^ 32
    rw [Nat.mul_succ, sum_range_succ, sum_range_succ, sum_range_succ, ih fun k _ => h k (by omega), b, a this, a (by omega), a (by omega)]
    --> ⊢ ∑ j ∈ range (2 * n), ↑(x j) * ↑(y j) + (↑((x (2 * n + 1) + y (2 * n)) * (x (2 * n) + y (2 * n + 1))) - (↑(x (2 * n + 1) * x (2 * n)) + ↑(y (2 * n) * y (2 * n + 1)))) = ∑ x_1 ∈ range (2 * n), ↑(x x_1) * ↑(y x_1) + ↑(x (2 * n)) * ↑(y (2 * n)) + ↑(x (2 * n + 1)) * ↑(y (2 * n + 1))
    push_cast; /-> ⊢ … + ((↑(x (2 * n + 1)) + ↑(y (2 * n))) * (↑(x (2 * n)) + ↑(y (2 * n + 1))) - (↑(x (2 * n + 1)) * ↑(x (2 * n)) + ↑(y (2 * n)) * ↑(y (2 * n + 1)))) = ∑ j ∈ range (2 * n), ↑(x j) * ↑(y j) + ↑(x (2 * n)) * ↑(y (2 * n)) + ↑(x (2 * n + 1)) * ↑(y (2 * n + 1)) -/ ring

theorem sum_chunks {U u v : ℕ} (hn : n % U = 0) (hU : 0 < U) (c g : ℕ → ℕ → ZMod p)
    (h : ∀ x y, U - 1 ≤ x → U - 1 ≤ y → y < v + n → c x y = ∑ k ∈ range U, g (x - k) (y - k)) :
    ∑ j ∈ range (n / U), c (u + n - (U * j + 1)) (v + n - (U * j + 1)) = ∑ k ∈ range n, g (u + k) (v + k) := by
  have this (T) (hT : U * T ≤ n) : ∑ j ∈ range T, c (u + n - (U * j + 1)) (v + n - (U * j + 1)) =
      ∑ k ∈ range (U * T), g (u + (n - 1 - k)) (v + (n - 1 - k)) := by
    induction T with
    --> hT : U * 0 ≤ n  ⊢ ∑ j ∈ range 0, … = ∑ k ∈ range (U * 0), …
    | zero => rfl
    | succ T ih =>
      --> ih : U * T ≤ n → ∑ j ∈ range T, c (u + n - (U * j + 1)) (v + n - (U * j + 1)) = ∑ k ∈ range (U * T), g (u + (n - 1 - k)) (v + (n - 1 - k))
      --> hT : U * (T + 1) ≤ n  ⊢ ∑ j ∈ range (T + 1), … = ∑ k ∈ range (U * (T + 1)), …
      rw [Nat.mul_succ] at hT ⊢
      --> hT : U * T + U ≤ n  ⊢ … = ∑ k ∈ range (U * T + U), …
      rw [sum_range_succ, sum_range_add, ih, h, sum_congr (s₁ := range U) rfl fun k hk => ?_] <;> try omega
      --> k : ℕ;  hk : k ∈ range U
      --> ⊢ g (u + n - (U * T + 1) - k) (v + n - (U * T + 1) - k) = g (u + (n - 1 - (U * T + k))) (v + (n - 1 - (U * T + k)))
      rw [mem_range] at hk; /-> hk : k < U -/ apply congrArg₂ <;> omega
  rw [this _ (Nat.mul_div_le ..), Nat.mul_div_cancel' (Nat.dvd_of_mod_eq_zero hn), sum_range_reflect fun k => g (u + k) (v + k)]

variable {d : Draw} {P F phi M : ℕ → ℕ} {cf : ℕ → ℕ → ℕ} {f b g r a k : ℕ}

theorem mem_spec (hp : p ≤ 2 ^ 30) (hU : x_hw % x_unroll = 0) (hM : x_run.el_mem d P cf F phi f b r p (281474976710656 % p) g = M)
    (hn : x_node g a = n) (hk : x_slot n a = k) : ∃ (one : ℕ → ℕ) (dot : ℕ → ℕ → ℕ),
    letI rd (c) := if c < a then M c else 0
    letI get (j i) := x_lane (rd (x_ad (x_src n j) (i / 2))) i
    letI L := x_letter p (part d r) (x_lev (x_src n 0))
    M a = (if k ≤ x_hw then x_pack (one (2 * k) % p) (one (2 * k + 1) % p) else ∑ j ∈ range x_hw, x_kf (rd (x_ad n j)) % p) ∧
    (∀ i, one i = if x_op n < 7 then if i < x_chi then dot (14 * i + 2 * x_op n + r) (x_src n 0) else
      (cf r (x_op n) * L (x_op n) + (if x_R (x_op n) = x_op n then 0 else cf r (x_op n + 7)) * L (x_R (x_op n))) % p * get 0 i
      else ∑ j ∈ range (x_cnt n), cf r (x_coef n j) * get j i +
        if x_lev n = 0 then if i < x_chi then if x_blk f i = b then x_run.el_luc d P r (x_pos f i) else 0 else 1 else 0) ∧
    ∀ q m, x_ad m 0 + x_hw ≤ a → (dot q m : ZMod p) =
      ∑ k ∈ range x_hw, (x_kf (F (q * x_hw + k) + M (x_ad m 0 + k)) : ZMod p) - (phi q + (rd (x_ad m (x_hw + 1)) : ℕ)) := by
  have E := (congrFun hM a).symm.trans (x_run.el_mem.eq_def ..)
  rw [hM] at E; subst hn hk
  extract_lets -underBinder n k rd chunk dot get scalar one at E
  --> rd : ℕ → ℕ;  chunk dot get scalar : ℕ → ℕ → ℕ;  one : ℕ → ℕ
  --> E : M a = if k ≤ x_hw then x_pack (one (2 * k) % p) (one (2 * k + 1) % p) else ∑ el_j ∈ range x_hw, x_kf (rd (x_ad n el_j)) % p
  --> ⊢ (long)
  refine ⟨one, dot, by beta_reduce; exact E.trans (if_congr .rfl rfl rfl), fun _ => by simp only [one, scalar, get, rd]; rfl, fun q m hm => ?_⟩
  --> q m : ℕ;  hm : x_ad m 0 + x_hw ≤ a
  rw [← sum_chunks hU (by decide) (chunk · ·) (fun x y => (x_kf (F x + M y) : ZMod p)) fun x y hx hy l => ?_]
  --> ⊢ ↑(dot q m) = ∑ j ∈ range (x_hw / x_unroll), ↑(chunk (q * x_hw + x_hw - (x_unroll * j + 1)) (x_ad m 0 + x_hw - (x_unroll * j + 1))) - …
  · push_cast [dot, ZMod.natCast_mod, cast_pred, x_unroll, mul_neg_one, ← sub_eq_add_neg, rd]; /-> ⊢ ∑ x ∈ range (x_hw / 80), ↑(chunk (q * x_hw + x_hw - (80 * x + 1)) (x_ad m 0 + x_hw - (80 * x + 1))) - (↑(phi q) + if x_ad m (x_hw + 1) < a then ↑(M (x_ad m (x_hw + 1))) else 0) = ∑ j ∈ range (x_hw / 80), ↑(chunk (q * x_hw + x_hw - (80 * j + 1)) (x_ad m 0 + x_hw - (80 * j + 1))) - (↑(phi q) + if x_ad m (x_hw + 1) < a then ↑(M (x_ad m (x_hw + 1))) else 0) -/ rfl
  --> x y : ℕ;  hx : x_unroll - 1 ≤ x;  hy : x_unroll - 1 ≤ y;  l : y < x_ad m 0 + x_hw
  --> ⊢ ↑(chunk x y) = ∑ k ∈ range x_unroll, ↑(x_kf (F (x - k) + M (y - k)))
  have hc : 281474976710656 % p % 4294967296 = 281474976710656 % p := Nat.mod_eq_of_lt ((Nat.mod_lt _ (NeZero.pos p)).trans (by omega))
  have fold (c t : ℕ) : ((t / c * (c % p) + t % c : ℕ) : ZMod p) = t := by
    conv_rhs => rw [← t.div_add_mod' c]
    --> ⊢ ↑(t / c * (c % p) + t % c) = ↑(t / c * c + t % c)
    push_cast [ZMod.natCast_mod]; /-> ⊢ ↑(t / c) * ↑c + ↑(t % c) = ↑(t / c) * ↑c + ↑(t % c) -/ rfl
  have ha (k) : y - k < a := by omega
  simp only [x_unroll, Nat.reduceSub] at hx hy
  --> hx : 79 ≤ x;  hy : 79 ≤ y
  simp only [chunk, max_eq_left hx, max_eq_left hy, ha, l.trans_le hm, e_slow, e_zz, ↓reduceIte, Nat.reduceMod, Nat.reduceDiv,
    Nat.reduceEqDiff, false_and, or_true, true_or, hc]
  simp only [↓fold, Nat.cast_add]
  simp only [x_unroll, sum_range_succ_comm, sum_range_zero, add_zero, add_assoc, x_kf]

theorem cast_luc (hP : P r = p) (k) : (x_run.el_luc d P r k : ZMod p) = luc (randint (part d r) 1 x_N : ZMod p) k := by
  fun_induction luc (randint (part d r) 1 x_N : ZMod p) k <;> rw [x_run.el_luc] <;> simp [one_add_one_eq_two, *]

def Rows (G : Prog) (p r : ℕ) (F phi : ℕ → ℕ) : Prop := ∀ i o q, o < 7 → 14 * i + 2 * o + r = q → ∃ x : ℕ → ℕ,
  (∀ k < x_hw, F (q * x_hw + k) = x_pack (x (2 * k + 1) % p) (x (2 * k) % p)) ∧ phi q = ∑ k ∈ range x_hw, x_kf (F (q * x_hw + k)) % p ∧
  ∀ j, (x j : ZMod p) = if j < x_chi then G.mix p (fun s => (entryZ s i j : ZMod p)) o else 0

theorem runs (hG) (hC : x_probes f = 1) (hL : x_layout = 1) (hp : p ≤ 2 ^ 30) (hP : P r = p) (hc : cf r = x_ratio p)
    (hF : Rows (prog hG) p r F phi) (v : ℕ → ℕ → ℕ)
    (hv : ∀ n i, x_lane (x_run.el_mem d P cf F phi f b r p (281474976710656 % p) (x_jb n) (x_ad n (i / 2))) i = v n i) :
    (prog hG).Runs (fun s => (wallZ s).map Int.cast) ((claim hC).input (randint (part d r) 1 x_N : ZMod p) b)
      (fun k => randint (part d r) (k + 2) x_N) fun n => (fun i => v n i, v n x_chi) := by
  generalize hM : x_run.el_mem d P cf F phi f b r p _ = M at hv
  --> M : ℕ → ℕ → ℕ;  hM : x_run.el_mem d P cf F phi f b r p (281474976710656 % p) = M
  --> hv : ∀ (n i : ℕ), x_lane (M (x_jb n) (x_ad n (i / 2))) i = v n i
  obtain ⟨hU, hχ, hL⟩ := of_flag hL
  --> hU : x_hw % x_unroll = 0;  hχ : x_chi ≤ 2 * x_hw
  --> hL : ∀ el_n < x_size, (∀ el_j < x_cnt el_n, x_jb (x_src el_n el_j) = x_jb el_n ∧ x_ad (x_src el_n el_j) (x_hw + 1) < x_ad el_n 0) ∧ ∀ el_k < x_hw + 2, x_node (x_jb el_n) (x_ad el_n el_k) = el_n ∧ x_slot el_n (x_ad el_n el_k) = el_k ∧ x_ad el_n 0 ≤ x_ad el_n el_k ∧ (x_hw < el_k ∨ x_ad el_n el_k < x_ad el_n (x_hw + 1)) ∧ (7 ≤ x_op el_n ∨ x_ad (x_src el_n 0) 0 + el_k = x_ad (x_src el_n 0) el_k)
  have S {n} (hn : n < x_size) (k) (hk : k < x_hw + 2) := mem_spec hp hU (congrFun hM _) ((hL n hn).2 k hk).1 ((hL n hn).2 k hk).2.1
  have lt (x) : x % p < 2 ^ 30 := (Nat.mod_lt _ (NeZero.pos p)).trans_le hp
  have packed {n} (hn : n < x_size) {k} (hk : k < x_hw) : M (x_jb n) (x_ad n k) = x_pack (v n (2 * k)) (v n (2 * k + 1)) ∧ v n (2 * k) < 2 ^ 30 := by
    obtain ⟨one, -, e, -⟩ := S hn k (by omega)
    --> one : ℕ → ℕ
    --> e : M (x_jb n) (x_ad n k) = if k ≤ x_hw then x_pack (one (2 * k) % p) (one (2 * k + 1) % p) else ∑ j ∈ range x_hw, x_kf ((fun c => if c < x_ad n k then M (x_jb n) c else 0) (x_ad n j)) % p
    simp only [← hv, show 2 * k / 2 = k ∧ (2 * k + 1) / 2 = k by omega, e, if_pos hk.le, lane_pack ((lt _).trans (by decide))]
    --> ⊢ x_pack (one (2 * k) % p) (one (2 * k + 1) % p) = x_pack (if 2 * k % 2 = 0 then one (2 * k) % p else one (2 * k + 1) % p) (if (2 * k + 1) % 2 = 0 then one (2 * k) % p else one (2 * k + 1) % p) ∧ (if 2 * k % 2 = 0 then one (2 * k) % p else one (2 * k + 1) % p) < 2 ^ 30
    simpa using lt _
  intro n (hn : n < x_size)
  --> n : ℕ;  hn : n < x_size  ⊢ (long)
  obtain ⟨h0, hs⟩ := of_flag hG n hn
  --> h0 : 7 ≤ x_op n ∨ 0 < x_cnt n
  --> hs : ∀ el_k < x_cnt n, x_src n el_k < n ∧ x_lev n = x_lev (x_src n el_k) + if x_op n < 7 then 1 else 0
  --> ⊢ (long)
  obtain ⟨l₁, l₂⟩ := hL n hn
  --> l₁ : ∀ el_j < x_cnt n, x_jb (x_src n el_j) = x_jb n ∧ x_ad (x_src n el_j) (x_hw + 1) < x_ad n 0
  --> l₂ : ∀ el_k < x_hw + 2, x_node (x_jb n) (x_ad n el_k) = n ∧ x_slot n (x_ad n el_k) = el_k ∧ x_ad n 0 ≤ x_ad n el_k ∧ (x_hw < el_k ∨ x_ad n el_k < x_ad n (x_hw + 1)) ∧ (7 ≤ x_op n ∨ x_ad (x_src n 0) 0 + el_k = x_ad (x_src n 0) el_k)
  --> ⊢ (long)
  suffices ∀ i ≤ x_chi, (v n i : ZMod p) = if x_op n < 7 then
      if i < x_chi then ∑ j ∈ range x_chi, (prog hG).mix p (fun s => (entryZ s i j : ZMod p)) (x_op n) * v (x_src n 0) j
      else (prog hG).mix p (fun s => (randint (part d r) (x_lev (x_src n 0) + 2) x_N : ZMod p) ^ s) (x_op n) * v (x_src n 0) i
      else ∑ j ∈ range (x_cnt n), (x_ratio p (x_coef n j) * v (x_src n j) i : ZMod p) +
        if x_lev n = 0 then if i < x_chi then if x_blk f i = b then luc (randint (part d r) 1 x_N : ZMod p) (x_pos f i) else 0 else 1 else 0 by
    simp only [this, le_rfl, Fin.is_le', Fin.is_lt, lt_irrefl, if_true, if_false, Prog.mix]
    by_cases o : x_op n < 7
    --> o : x_op n < 7  ⊢ (long)
    · simp only [o, if_true, sum_range]; rfl
    --> o : ¬x_op n < 7  ⊢ (long)
    · by_cases l : x_lev n = 0 <;> simp [o, l, ← prod_mk_sum, funext_iff, Claim.input]
  intro i hi
  --> i : ℕ;  hi : i ≤ x_chi
  obtain ⟨one, dot, e, h1, h2⟩ := S hn (i / 2) (by omega)
  --> one : ℕ → ℕ;  dot : ℕ → ℕ → ℕ
  --> e : M (x_jb n) (x_ad n (i / 2)) = if i / 2 ≤ x_hw then x_pack (one (2 * (i / 2)) % p) (one (2 * (i / 2) + 1) % p) else ∑ j ∈ range x_hw, x_kf ((fun c => if c < x_ad n (i / 2) then M (x_jb n) c else 0) (x_ad n j)) % p
  --> h2 : ∀ (q m : ℕ), x_ad m 0 + x_hw ≤ x_ad n (i / 2) → ↑(dot q m) = ∑ k ∈ range x_hw, ↑(x_kf (F (q * x_hw + k) + M (x_jb n) (x_ad m 0 + k))) - (↑(phi q) + ↑((fun c => if c < x_ad n (i / 2) then M (x_jb n) c else 0) (x_ad m (x_hw + 1))))
  have get (j) (hj : j ∈ range (x_cnt n)) : x_lane (if x_ad (x_src n j) (i / 2) < x_ad n (i / 2) then
      M (x_jb n) (x_ad (x_src n j) (i / 2)) else 0) i = v (x_src n j) i := by
    rw [mem_range] at hj
    --> hj : j < x_cnt n
    have := ((hL _ ((hs j hj).1.trans hn)).2 (i / 2) (by omega)).2.2.2.1.resolve_left (by omega)
    --> this : x_ad (x_src n j) (i / 2) < x_ad (x_src n j) (x_hw + 1)
    rw [if_pos ((this.trans (l₁ j hj).2).trans_le (l₂ _ (by omega)).2.2.1), ← hv, (l₁ j hj).1]
  have : v n i = one i % p := by
    rw [← hv, e, if_pos (by omega), lane_pack ((lt _).trans (by decide))]
    --> ⊢ (if i % 2 = 0 then one (2 * (i / 2)) % p else one (2 * (i / 2) + 1) % p) = one i % p
    split_ifs <;> exact congrArg (one · % p) (by omega)
  rw [this, ZMod.natCast_mod, h1]
  clear this h1 e; beta_reduce
  by_cases o : x_op n < 7; swap
  --> o : ¬x_op n < 7  ⊢ (long)
  · simp +contextual only [if_neg o, get]
    --> ⊢ ↑(∑ x ∈ range (x_cnt n), cf r (x_coef n x) * v (x_src n x) i + if x_lev n = 0 then if i < x_chi then if x_blk f i = b then x_run.el_luc d P r (x_pos f i) else 0 else 1 else 0) = …
    push_cast [hc, cast_luc hP]; /-> ⊢ (∑ x ∈ range (x_cnt n), ↑(x_ratio p (x_coef n x)) * ↑(v (x_src n x) i) + …) = ∑ j ∈ range (x_cnt n), ↑(x_ratio p (x_coef n j)) * ↑(v (x_src n j) i) + if x_lev n = 0 then if i < x_chi then if x_blk f i = b then luc (↑(randint (part d r) 1 x_N)) (x_pos f i) else 0 else 1 else 0 -/ rfl
  --> o : x_op n < 7  ⊢ (long)
  replace h0 := h0.resolve_left o.not_ge
  --> h0 : 0 < x_cnt n  ⊢ (long)
  rw [if_pos o, if_pos o, get 0 (mem_range.2 h0), Nat.cast_ite]
  --> ⊢ (if i < x_chi then ↑(dot (14 * i + 2 * x_op n + r) (x_src n 0)) else ↑((cf r (x_op n) * x_letter p (part d r) (x_lev (x_src n 0)) (x_op n) + (if x_R (x_op n) = x_op n then 0 else cf r (x_op n + 7)) * x_letter p (part d r) (x_lev (x_src n 0)) (x_R (x_op n))) % p * v (x_src n 0) i)) = …
  refine if_congr .rfl ?_ (by push_cast [ZMod.natCast_mod, hc, x_letter, cast_pow]; /-> ⊢ (↑(x_ratio p (x_op n)) * … ^ x_op n + (if x_R (x_op n) = x_op n then 0 else ↑(x_ratio p (x_op n + 7))) * ↑(randint (part d r) (x_lev (x_src n 0) + 2) x_N) ^ x_R (x_op n)) * ↑(v (x_src n 0) i) = (prog hG).mix p (fun s => ↑(randint (part d r) (x_lev (x_src n 0) + 2) x_N) ^ s) (x_op n) * ↑(v (x_src n 0) i) -/ rfl)
  --> ⊢ ↑(dot (14 * i + 2 * x_op n + r) (x_src n 0)) = ∑ j ∈ range x_chi, (prog hG).mix p (fun s => ↑(entryZ s i j)) (x_op n) * ↑(v (x_src n 0) j)
  obtain ⟨x, hx, hφ, mix⟩ := hF i _ _ o rfl
  --> x : ℕ → ℕ
  --> hx : ∀ k < x_hw, F ((14 * i + 2 * x_op n + r) * x_hw + k) = x_pack (x (2 * k + 1) % p) (x (2 * k) % p)
  --> hφ : phi (14 * i + 2 * x_op n + r) = ∑ k ∈ range x_hw, x_kf (F ((14 * i + 2 * x_op n + r) * x_hw + k)) % p
  --> mix : ∀ (j : ℕ), ↑(x j) = if j < x_chi then (prog hG).mix p (fun s => ↑(entryZ s i j)) (x_op n) else 0
  obtain ⟨same, before⟩ := l₁ 0 h0
  --> same : x_jb (x_src n 0) = x_jb n;  before : x_ad (x_src n 0) (x_hw + 1) < x_ad n 0
  have hm := (hs 0 h0).1.trans hn
  --> hm : x_src n 0 < x_size
  have ad (k hk) := (l₂ k hk).2.2.2.2.resolve_left o.not_ge
  --> ad : ∀ k < x_hw + 2, x_ad (x_src n 0) 0 + k = x_ad (x_src n 0) k
  replace before := before.trans_le (l₂ (i / 2) (by omega)).2.2.1
  --> before : x_ad (x_src n 0) (x_hw + 1) < x_ad n (i / 2)
  obtain ⟨_, -, e, -⟩ := S hm (x_hw + 1) (by omega)
  --> e : M (x_jb (x_src n 0)) (x_ad (x_src n 0) (x_hw + 1)) = if x_hw + 1 ≤ x_hw then x_pack (w✝ (2 * (x_hw + 1)) % p) (w✝ (2 * (x_hw + 1) + 1) % p) else ∑ j ∈ range x_hw, x_kf ((fun c => if c < x_ad (x_src n 0) (x_hw + 1) then M (x_jb (x_src n 0)) c else 0) (x_ad (x_src n 0) j)) % p
  rw [h2 _ _ (by have := ad (x_hw + 1); omega)]; beta_reduce
  --> ⊢ ∑ k ∈ range x_hw, ↑(x_kf (F ((14 * i + 2 * x_op n + r) * x_hw + k) + M (x_jb n) (x_ad (x_src n 0) 0 + k))) - (↑(phi (14 * i + 2 * x_op n + r)) + ↑(if x_ad (x_src n 0) (x_hw + 1) < x_ad n (i / 2) then M (x_jb n) (x_ad (x_src n 0) (x_hw + 1)) else 0)) = …
  rw [if_pos before, ← same, e, if_neg (by omega), hφ]
  --> ⊢ ∑ k ∈ range x_hw, ↑(x_kf (… + M (x_jb (x_src n 0)) (x_ad (x_src n 0) 0 + k))) - (↑(∑ k ∈ range x_hw, x_kf (F ((14 * i + 2 * x_op n + r) * x_hw + k)) % p) + ↑(∑ j ∈ range x_hw, x_kf ((fun c => if c < x_ad (x_src n 0) (x_hw + 1) then M (x_jb (x_src n 0)) c else 0) (x_ad (x_src n 0) j)) % p)) = …
  push_cast [ZMod.natCast_mod, ← sum_add_distrib, ← sum_sub_distrib]
  --> ⊢ ∑ x ∈ range x_hw, (↑(x_kf (F ((14 * i + 2 * x_op n + r) * x_hw + x) + M (x_jb (x_src n 0)) (x_ad (x_src n 0) 0 + x))) - (↑(x_kf (F ((14 * i + 2 * x_op n + r) * x_hw + x))) + ↑(x_kf (if x_ad (x_src n 0) x < x_ad (x_src n 0) (x_hw + 1) then M (x_jb (x_src n 0)) (x_ad (x_src n 0) x) else 0)))) = …
  refine (sum_congr rfl fun k hk => ?_).trans ((winograd (x := (x · % p)) (y := v (x_src n 0)) fun k hk =>
    (Nat.add_lt_add (lt _) (packed hm hk).2).trans (by decide)).trans ?_)
  --> k : ℕ;  hk : k ∈ range x_hw  ⊢ (long)
  · rw [mem_range] at hk
    --> hk : k < x_hw  ⊢ (long)
    rw [if_pos (((hL _ hm).2 k (by omega)).2.2.2.1.resolve_left hk.not_gt), ad k (by omega), hx k hk, (packed hm hk).1]
  --> ⊢ ∑ j ∈ range (2 * x_hw), ↑(x j % p) * ↑(v (x_src n 0) j) = …
  · refine .symm (sum_subset_zero_on_sdiff (range_mono hχ) ?_ ?_) <;>
      simp +contextual only [ZMod.natCast_mod, mix, mem_sdiff, mem_range, if_true, if_false, zero_mul, implies_true]

theorem cast_word (hp : 134217728 ≤ p) (w) : (x_mant w + (67108864 * p - 9007199254740992 : ℕ) : ZMod p) * 2 ^ x_ex w = wordZ w := by
  rw [Nat.cast_sub (by omega), wordZ]; push_cast [ZMod.natCast_self]; /-> ⊢ (↑(x_mant w) + (67108864 * 0 - 9007199254740992)) * 2 ^ x_ex w = (↑(x_mant w) - 9007199254740992) * 2 ^ x_ex w -/ ring

theorem cast_sign (k : ℕ) : (-1 : ZMod p) ^ (k % 2) = (-1) ^ k := (neg_one_pow_eq_pow_mod_two ..).symm

theorem row_index {i o q} (hr : r < 2) (ho : o < 7) (h : 14 * i + 2 * o + r = q) :
    q % 2 = r ∧ q % 14 / 2 = o ∧ q / 14 = i ∧ q % 14 % 2 = r ∧ (q % 14 + 14) % 2 = r ∧ (q % 14 + 14) / 2 = o + 7 := by
  rw [show q % 14 = 2 * o + r by omega]; /-> ⊢ q % 2 = r ∧ (2 * o + r) / 2 = o ∧ q / 14 = i ∧ (2 * o + r) % 2 = r ∧ (2 * o + r + 14) % 2 = r ∧ (2 * o + r + 14) / 2 = o + 7 -/ and_intros <;> omega

theorem round (hG) (hC : x_probes f = 1) (hL : x_layout = 1) (hO : x_levels f = 1) (hf : f < x_nf) (h : x_run d = 1) (hr : r < 2) :
    letI z := (randint (part d r) · x_N)
    ((x_select (z 0)).Prime ∧ x_N ≤ x_select (z 0) ∧ x_idx (x_select (z 0)) + z 0 % x_reps = z 0) ∧
      (claim hC).Round (prog hG) wallZ (x_select (z 0)) (z 1) fun k => z (k + 2) := by
  delta x_run at h
  extract_lets -underBinder p0 p1 P cf two F phi job done at h
  --> p0 p1 : ℕ;  P : ℕ → ℕ;  cf two : ℕ → ℕ → ℕ;  F phi : ℕ → ℕ;  job done : ℕ → ℕ → ℕ → ℕ → ℕ
  have hP : P r = x_select (randint (part d r) 0 x_N) := by interval_cases r <;> rfl
  obtain ⟨hp, hN, hi, k⟩ := of_flag h r hr
  --> hp : x_prime (P r) = 1;  hN : x_N ≤ P r
  --> hi : x_idx (P r) + randint (part d r) 0 x_N % x_reps = randint (part d r) 0 x_N
  --> k : ∀ el_f < x_nf, (∀ el_b < x_B el_f, ∀ el_g < 4, done el_f el_b el_g r ≠ 0) ∧ (∑ el_b ∈ range (x_B el_f), ∑ el_g ∈ range 4, done el_f el_b el_g r) % P r = (∑ el_k ∈ range (2 * x_M el_f + 1), x_num (P r) (x_hint el_f el_k) * x_run.el_luc d P r el_k % P r) % P r
  clear h
  obtain ⟨ok, total⟩ := k f hf
  --> ok : ∀ el_b < x_B f, ∀ el_g < 4, done f el_b el_g r ≠ 0
  --> total : (∑ el_b ∈ range (x_B f), ∑ el_g ∈ range 4, done f el_b el_g r) % P r = (∑ el_k ∈ range (2 * x_M f + 1), x_num (P r) (x_hint f el_k) * x_run.el_luc d P r el_k % P r) % P r
  obtain ⟨lo, hp, trial⟩ := of_flag hp
  --> lo : 134217728 ≤ P r;  hp : P r ≤ 1073741824
  --> trial : ∑ el_k ∈ range 32768, (1 - P r % (el_k + 2)) = 0
  beta_reduce; rw [← hP]
  --> ⊢ (Nat.Prime (P r) ∧ x_N ≤ P r ∧ x_idx (P r) + randint (part d r) 0 x_N % x_reps = randint (part d r) 0 x_N) ∧ (claim hC).Round (prog hG) wallZ (P r) (randint (part d r) 1 x_N) fun k => randint (part d r) (k + 2) x_N
  have : NeZero (P r) := ⟨by omega⟩
  let v (b n i) := x_lane (x_run.el_mem d P cf F phi f b r (P r) (281474976710656 % P r) (x_jb n) (x_ad n (i / 2))) i
  have own (t ht s hs) (w : Word (x_wid f t)) := ((of_flag hO t ht).2 s hs _ (enc_lt w)).2
  --> own : ∀ t < x_nt f, ∀ s < 2, ∀ (w : Word (x_wid f t)), x_jb (x_out f t s (enc w)) = 4 * f + x_owner f t
  have good (b hb g hg) := (ite_ne_right_iff.1 (ite_ne_right_iff.1 (ok b hb g hg)).2).1
  refine ⟨⟨prime_of_trial (by omega) (by omega) trial, hN, hi⟩, fun b n => (fun i => v b n i, v b n x_chi),
    fun b _ => runs (cf := cf) (F := F) (phi := phi) hG hC hL hp rfl rfl (fun i o q ho hq => ?_) (v b) fun _ _ => rfl, fun b hb t ht s hs w => ?_, ?_⟩
  --> b : ℕ;  x✝ : b < (claim hC).B;  i o q : ℕ;  ho : o < 7;  hq : 14 * i + 2 * o + r = q
  --> ⊢ ∃ x, (∀ k < x_hw, F (q * x_hw + k) = x_pack (x (2 * k + 1) % P r) (x (2 * k) % P r)) ∧ phi q = ∑ k ∈ range x_hw, x_kf (F (q * x_hw + k)) % P r ∧ ∀ (j : ℕ), ↑(x j) = if j < x_chi then (prog hG).mix (P r) (fun s => ↑(entryZ s i j)) o else 0
  · have e := row_index hr ho hq
    --> e : q % 2 = r ∧ q % 14 / 2 = o ∧ q / 14 = i ∧ q % 14 % 2 = r ∧ (q % 14 + 14) % 2 = r ∧ (q % 14 + 14) / 2 = o + 7
    let res (c w) := (x_mant w + (67108864 * P r - 9007199254740992)) % P r * two c (x_ex w)
    let wall (c s j) := res c (x_hi s i j) + if x_hi s i j % 2 = 0 then 0 else res c (x_lo s i j)
    refine ⟨fun j => if j < x_chi then wall (q % 14) o j + if x_R o = o then 0 else wall (q % 14 + 14) (x_R o) j else 0,
      fun k hk => ?_, by simp only [phi, e], fun j => ?_⟩
    --> k : ℕ;  hk : k < x_hw
    --> ⊢ F (q * x_hw + k) = x_pack ((fun j => if j < x_chi then wall (q % 14) o j + if x_R o = o then 0 else wall (q % 14 + 14) (x_R o) j else 0) (2 * k + 1) % P r) ((fun j => if j < x_chi then wall (q % 14) o j + if x_R o = o then 0 else wall (q % 14 + 14) (x_R o) j else 0) (2 * k) % P r)
    · simp only [F, (Nat.div_mod_unique (a := q * x_hw + k) (d := q) (by omega)).2 ⟨by ring, hk⟩, e, wall, res]
    --> j : ℕ
    --> ⊢ ↑((fun j => if j < x_chi then wall (q % 14) o j + if x_R o = o then 0 else wall (q % 14 + 14) (x_R o) j else 0) j) = …
    · have this (c s) (h : c % 2 = r) : (wall c s j : ZMod (P r)) = x_ratio (P r) (c / 2) * entryZ s i j := by
        push_cast [wall, res, two, h, ZMod.natCast_mod, cast_pow, entryZ, ← cast_word lo]
        split_ifs <;> ring1
      push_cast [this _ _ e.2.2.2.1, this _ _ e.2.2.2.2.1, e, Prog.mix, smul_eq_mul, ite_mul, zero_mul]; /-> ⊢ (if j < x_chi then ↑(x_ratio (P r) o) * ↑(entryZ o i j) + if x_R o = o then 0 else ↑(x_ratio (P r) (o + 7)) * ↑(entryZ (x_R o) i j) else 0) = if j < x_chi then ↑(x_ratio (P r) o) * ↑(entryZ o i j) + if x_R o = o then 0 else ↑(x_ratio (P r) (o + 7)) * ↑(entryZ (x_R o) i j) else 0 -/ rfl
  --> b : ℕ;  hb : b < (claim hC).B;  t : ℕ;  ht : t < (claim hC).nt;  s : ℕ;  hs : s < 2
  --> w : Word ((claim hC).wid t)
  --> ⊢ ((fun b n => (fun i => ↑(v b n ↑i), ↑(v b n x_chi))) b ((claim hC).out t s (enc w))).2 = half (fun k s => ↑((fun k => randint (part d r) (k + 2) x_N) k) ^ s) (((claim hC).hei t + s) / 2) w
  · have := of_flag ((good b hb _ (of_flag hO t ht).1 t ht s hs).resolve_left (· rfl)) _ (enc_lt w)
    --> this : (fun el_n el_i => x_lane (x_run.el_mem d P cf F phi f b r (P r) (281474976710656 % P r) (4 * f + x_owner f t) (x_ad el_n (el_i / 2))) el_i) (x_out f t s (enc w)) x_chi = x_run.el_half (P r) (x_wid f t) ((x_hei f t + s) / 2) (part d r) ((x_hei f t + s) / 2) (enc w)
    refine .trans (congrArg Nat.cast ?_) (cast_half _ 0 w)
    --> ⊢ v b ((claim hC).out t s (enc w)) x_chi = x_run.el_half (P r) ((claim hC).wid t) (0 + ((claim hC).hei t + s) / 2) (part d r) (((claim hC).hei t + s) / 2) (enc w)
    simp only [v, own t ht s hs, zero_add]; /-> ⊢ x_lane (x_run.el_mem d P cf F phi f b r (P r) (281474976710656 % P r) (4 * f + x_owner f t) (x_ad (x_out f t s (enc w)) (x_chi / 2))) x_chi = x_run.el_half (P r) (x_wid f t) ((x_hei f t + s) / 2) (part d r) ((x_hei f t + s) / 2) (enc w) -/ exact this
  --> ⊢ ∑ b ∈ range (claim hC).B, ∑ t ∈ range (claim hC).nt, ↑((claim hC).wt t) * ∑ w, ∑ i, (-1) ^ (claim hC).pos i * (((fun b n => (fun i => ↑(v b n ↑i), ↑(v b n x_chi))) b ((claim hC).out t 0 (enc (FL.J ∘ w)))).1 i * ((fun b n => (fun i => ↑(v b n ↑i), ↑(v b n x_chi))) b ((claim hC).out t 1 (enc w))).1 i) = ∑ k ∈ range (2 * (claim hC).M + 1), ↑((claim hC).hint k) * luc (↑(randint (part d r) 1 x_N)) k
  · replace total := congrArg (Nat.cast : ℕ → ZMod (P r)) total
    --> total : ↑(… % P r) = ↑(… % P r)
    push_cast [ZMod.natCast_mod, cast_num, cast_luc rfl] at total
    --> total : ∑ x ∈ range (x_B f), ∑ x_1 ∈ range 4, ↑(done f x x_1 r) = ∑ x ∈ range (2 * x_M f + 1), ↑(numZ (x_hint f x)) * luc (↑(randint (part d r) 1 x_N)) x
    refine .trans (sum_congr rfl fun b hb => ?_) total
    --> b : ℕ;  hb : b ∈ range (claim hC).B  ⊢ … = ∑ x ∈ range 4, ↑(done f b x r)
    rw [mem_range] at hb
    --> hb : b < (claim hC).B
    refine .trans ?_ (sum_congr rfl fun g hg => congrArg Nat.cast ((if_pos hb).trans (if_pos (good b hb g (mem_range.1 hg)))).symm)
    push_cast [ZMod.natCast_self, zero_add]
    refine .trans (sum_congr rfl fun t ht => ?_) sum_comm
    --> t : ℕ;  ht : t ∈ range (x_nt f)  ⊢ (long)
    rw [mem_range] at ht
    --> ht : t < x_nt f  ⊢ (long)
    rw [sum_ite_eq', if_pos (mem_range.2 (of_flag hO t ht).1)]
    push_cast [ZMod.natCast_mod, cast_num, sum_enc, x_Jw_eq, cast_pred, cast_sign, sum_range (n := x_chi), v, own t ht 0 two_pos, own t ht 1 one_lt_two]
    rfl

theorem Num_eq (c) : x_Num c = numZ c := by
  have this (l) : x_Big c l = x_big 0 c l := by induction l <;> unfold x_big x_Big <;> simp [*]
  simp [x_Num, numZ, this]

theorem entry_eq (s i j) : x_entry s i j = entryZ s i j := by simp [x_entry, entryZ, wordZ, x_whole]

theorem mirror (h : x_mirror = 1) {s} (hs : s < 7) (i j : Fin x_chi) :
    |x_entry s i j| ≤ 2 ^ x_cap ∧ x_entry (x_R s) j i = (-1) ^ ((x_sg i + x_sg j) % 2) * x_entry s i j := by
  refine (of_flag h s hs i i.2 j j.2).elim (fun h => ?_) id
  --> h : x_twin (x_hi (x_R s) ↑j ↑i) (x_hi s ↑i ↑j) ((x_sg ↑i + x_sg ↑j) % 2) = 1
  obtain ⟨a, b, c, m, e⟩ := of_flag h
  --> a : x_hi (x_R s) ↑j ↑i % 2 = 0;  b : x_hi s ↑i ↑j % 2 = 0
  --> c : x_mant (x_hi s ↑i ↑j) - 9007199254740992 + (9007199254740992 - x_mant (x_hi s ↑i ↑j)) < x_room (x_ex (x_hi s ↑i ↑j))
  --> m : x_mant (x_hi (x_R s) ↑j ↑i) = if (x_sg ↑i + x_sg ↑j) % 2 = 0 then x_mant (x_hi s ↑i ↑j) else 18014398509481984 - x_mant (x_hi s ↑i ↑j)
  --> e : x_ex (x_hi (x_R s) ↑j ↑i) = x_ex (x_hi s ↑i ↑j) ∨ x_mant (x_hi s ↑i ↑j) = 9007199254740992
  rw [x_entry, x_entry, if_pos a, if_pos b, add_zero, add_zero, x_whole, x_whole, m]
  --> ⊢ |(↑(x_mant (x_hi s ↑i ↑j)) - 9007199254740992) * 2 ^ x_ex (x_hi s ↑i ↑j)| ≤ 2 ^ x_cap ∧ (↑(if (x_sg ↑i + x_sg ↑j) % 2 = 0 then x_mant (x_hi s ↑i ↑j) else 18014398509481984 - x_mant (x_hi s ↑i ↑j)) - 9007199254740992) * 2 ^ x_ex (x_hi (x_R s) ↑j ↑i) = (-1) ^ ((x_sg ↑i + x_sg ↑j) % 2) * ((↑(x_mant (x_hi s ↑i ↑j)) - 9007199254740992) * 2 ^ x_ex (x_hi s ↑i ↑j))
  generalize x_mant (x_hi s i j) = x, x_ex (x_hi s i j) = k at c e
  --> x k : ℕ;  c : x - 9007199254740992 + (9007199254740992 - x) < x_room k
  --> e : x_ex (x_hi (x_R s) ↑j ↑i) = k ∨ x = 9007199254740992
  --> ⊢ |(↑x - 9007199254740992) * 2 ^ k| ≤ 2 ^ x_cap ∧ (↑(if (x_sg ↑i + x_sg ↑j) % 2 = 0 then x else 18014398509481984 - x) - 9007199254740992) * 2 ^ x_ex (x_hi (x_R s) ↑j ↑i) = (-1) ^ ((x_sg ↑i + x_sg ↑j) % 2) * ((↑x - 9007199254740992) * 2 ^ k)
  have c₁ := c.trans_le (Nat.pow_le_pow_right two_pos (min_le_left ..))
  --> c₁ : x - 9007199254740992 + (9007199254740992 - x) < 2 ^ (x_cap - k)
  have c₂ := c.trans_le (Nat.pow_le_pow_right two_pos (min_le_right ..))
  --> c₂ : x - 9007199254740992 + (9007199254740992 - x) < 2 ^ 53
  replace c₂ : x ≤ 18014398509481984 := by omega
  constructor
  --> ⊢ |(↑x - 9007199254740992) * 2 ^ k| ≤ 2 ^ x_cap
  · rw [abs_mul, abs_pow, abs_two]
    --> ⊢ |↑x - 9007199254740992| * 2 ^ k ≤ 2 ^ x_cap
    rcases le_total k x_cap with l | l
    --> l : k ≤ x_cap
    · rw [← pow_sub_mul_pow _ l]; gcongr
      --> ⊢ |↑x - 9007199254740992| ≤ 2 ^ (x_cap - k)
      exact_mod_cast (abs_le.2 (by omega) : |(x - 9007199254740992 : ℤ)| ≤ (2 ^ (x_cap - k) : ℕ))
    --> l : x_cap ≤ k
    · rw [Nat.sub_eq_zero_of_le l] at c₁
      --> c₁ : x - 9007199254740992 + (9007199254740992 - x) < 2 ^ 0
      rw [show x = 9007199254740992 by omega]; /-> ⊢ |↑9007199254740992 - 9007199254740992| * 2 ^ k ≤ 2 ^ x_cap -/ norm_num
  --> ⊢ (↑(if (x_sg ↑i + x_sg ↑j) % 2 = 0 then x else 18014398509481984 - x) - 9007199254740992) * 2 ^ x_ex (x_hi (x_R s) ↑j ↑i) = (-1) ^ ((x_sg ↑i + x_sg ↑j) % 2) * ((↑x - 9007199254740992) * 2 ^ k)
  · rcases (x_sg i + x_sg j).mod_two_eq_zero_or_one with o | o <;> rw [o, Nat.cast_ite, Nat.cast_sub c₂] <;>
      rcases e with e | e <;> rw [e] <;> norm_num
    --> o : (x_sg ↑i + x_sg ↑j) % 2 = 1;  e : x_ex (x_hi (x_R s) ↑j ↑i) = k
    --> ⊢ (18014398509481984 - ↑x - 9007199254740992) * 2 ^ k = -((↑x - 9007199254740992) * 2 ^ k)
    ring

theorem sound (h : x_valid = 1) (L : Likely (x_run · = 1)) {χ} (A : Wall (Fin χ)) (C : Matrix (Fin χ) (Fin χ) ℝ) (hχ : χ = x_chi)
    (hA : ∀ s i j, 2 ^ 256 * A s i j = x_entry s i j) (hC : ∀ i j, 2 ^ 256 * C i j = x_entry 6 i j) (f) (hf : f < x_nf) :
    ∑ t ∈ range (x_nt f), x_weight f t * Z A C (x_wid f t) (x_hei f t) = x_Num (x_hint f 0) := by
  subst hχ
  --> A : Wall (Fin x_chi);  C : Matrix (Fin x_chi) (Fin x_chi) ℝ
  --> hA : ∀ (s : Fin 6) (i j : Fin x_chi), 2 ^ 256 * A s i j = x_entry ↑s ↑i ↑j
  --> hC : ∀ (i j : Fin x_chi), 2 ^ 256 * C i j = x_entry 6 ↑i ↑j
  obtain ⟨hM, hG, hL, h⟩ := of_flag h
  --> hM : x_mirror = 1;  hG : x_program = 1;  hL : x_layout = 1
  --> h : ∀ el_f < x_nf, x_probes el_f = 1 ∧ x_levels el_f = 1 ∧ x_odds el_f = 1
  obtain ⟨hP, hO, h⟩ := h f hf
  --> hP : x_probes f = 1;  hO : x_levels f = 1;  h : x_odds f = 1
  obtain ⟨h0, hN, hB⟩ := of_flag h
  --> h0 : 0 < x_reps;  hN : 31623 * (96 + 2 * x_M f + x_bad * x_reps) < x_N
  --> hB : (∑ el_t ∈ range (x_nt f), |x_Num (x_wt f el_t)| * (↑x_chi ^ 2 * 6 ^ x_wid f el_t * x_bound (x_wid f el_t) (x_hei f el_t / 2) * x_bound (x_wid f el_t) ((x_hei f el_t + 1) / 2)) + |x_Num (x_hint f 0)|) * 2 < ↑x_N ^ (x_bad + 1)
  let W (s) : Matrix _ _ ℝ := (wallZ s).map Int.cast
  have w (s i j) : W s i j = x_entry s i j := (entry_eq ..).symm
  have sym {s} (hs : s < 7) (i j) : W (x_R s) j i = (-1) ^ x_pos f i * W s i j * (-1) ^ x_pos f j := by
    rw [w, w, (mirror hM hs i j).2, ← (of_flag hP i i.2).2.2.1, ← (of_flag hP j j.2).2.2.1, ← Nat.add_mod, ← neg_one_pow_eq_pow_mod_two]
    --> ⊢ (-1) ^ (x_pos f ↑i + x_pos f ↑j) * x_entry s ↑i ↑j = (-1) ^ x_pos f ↑i * x_entry s ↑i ↑j * (-1) ^ x_pos f ↑j
    ring
  have := (claim hP).sound (prog hG) wallZ (D := 16) x_select x_idx (fun t ht s hs w hw => ((of_flag hO t ht).2 s hs w hw).1) hN ?_ <|
    L.mono fun d hd r hr => (round hG hP hL hO hf hd hr).imp_left fun h => ⟨h.1, h.2.1, _, Nat.mod_lt _ h0, h.2.2⟩
  --> this : (claim hP).total wallZ = (claim hP).hint 0
  · refine .trans ?_ ((congrArg Int.cast this).trans (Num_eq _).symm)
    --> ⊢ ∑ t ∈ range (x_nt f), x_weight f t * Z A C (x_wid f t) (x_hei f t) = ↑((claim hP).total wallZ)
    push_cast [Claim.total, map_tr]
    --> ⊢ … = ∑ x ∈ range (x_nt f), ↑(numZ (x_wt f x)) * tr (fun s => (wallZ s).map Int.cast) (fun x => x_pos f ↑x) (x_wid f x) (x_hei f x)
    refine sum_congr rfl fun t _ => ?_
    --> t : ℕ;  x✝ : t ∈ range (x_nt f)
    --> ⊢ … = ↑(numZ (x_wt f t)) * tr (fun s => (wallZ s).map Int.cast) (fun x => x_pos f ↑x) (x_wid f t) (x_hei f t)
    have z := Z_tr (W := W) (fun s => x_R_eq s ▸ sym (by omega)) (sym (s := 6) (by decide)) (x_wid f t) (x_hei f t)
    --> z : Z (fun x => W ↑x) (W 6) (x_wid f t) (x_hei f t) = (al / (16 * 84 ^ 4)) ^ (x_wid f t * x_hei f t) * tr W (fun i => x_pos f ↑i) (x_wid f t) (x_hei f t)
    rw [show (fun s : Fin 6 => W s) = ((2 ^ 256 : ℝ) • A ·) by ext; /-> x✝ : Fin 6;  i✝ j✝ : Fin x_chi  ⊢ W (↑x✝) i✝ j✝ = (2 ^ 256 • A x✝) i✝ j✝ -/ exact (w ..).trans (hA ..).symm,
      show W 6 = (2 ^ 256 : ℝ) • C by ext; exact (w ..).trans (hC ..).symm, Z_smul] at z
    --> z : (2 ^ 256) ^ (2 * (x_wid f t + x_hei f t + 2)) * Z A C (x_wid f t) (x_hei f t) = …
    rw [x_weight, div_mul_eq_mul_div, mul_assoc, z, mul_left_comm, Num_eq]
    --> ⊢ (al / (16 * 84 ^ 4)) ^ (x_wid f t * x_hei f t) * (↑(numZ (x_wt f t)) * tr W (fun i => x_pos f ↑i) (x_wid f t) (x_hei f t)) / (0.386113984137444674004314 / (16 * 84 ^ 4)) ^ (x_wid f t * x_hei f t) = …
    exact mul_div_cancel_left₀ _ (by rw [al]; /-> ⊢ (0.386113984137444674004314 / (16 * 84 ^ 4)) ^ (x_wid f t * x_hei f t) ≠ 0 -/ positivity)
  --> ⊢ |((claim hP).total wallZ - (claim hP).hint 0) * 2| < ↑x_N ^ (x_bad + 1)
  · refine (Int.cast_lt (R := ℝ)).1 ?_
    --> ⊢ ↑|((claim hP).total wallZ - (claim hP).hint 0) * 2| < ↑(↑x_N ^ (x_bad + 1))
    push_cast [Claim.total, map_tr, ← Num_eq]
    --> ⊢ |(∑ x ∈ range (x_nt f), x_Num (x_wt f x) * tr (fun s => (wallZ s).map Int.cast) (fun x => x_pos f ↑x) (x_wid f x) (x_hei f x) - x_Num (x_hint f 0)) * 2| < ↑x_N ^ (x_bad + 1)
    refine (abs_mul_le ((abs_sub ..).trans (add_le_add_left ((abs_sum_le_sum_abs ..).trans
      (sum_le_sum fun t _ => abs_mul_le le_rfl ?_)) _)) abs_two.le).trans_lt hB
    --> t : ℕ;  x✝ : t ∈ range (x_nt f)
    --> ⊢ |tr (fun s => (wallZ s).map Int.cast) (fun x => x_pos f ↑x) (x_wid f t) (x_hei f t)| ≤ ↑x_chi ^ 2 * 6 ^ x_wid f t * x_bound (x_wid f t) (x_hei f t / 2) * x_bound (x_wid f t) ((x_hei f t + 1) / 2)
    exact (abs_tr_le (W := W) (fun s hs i j => w s i j ▸ (mirror hM hs i j).1) ..).trans_eq (by rw [Fintype.card_fin]; /-> ⊢ ↑x_chi ^ 2 * 6 ^ x_wid f t * bound (↑x_chi * 2 ^ x_cap) (x_wid f t) (x_hei f t / 2) * bound (↑x_chi * 2 ^ x_cap) (x_wid f t) ((x_hei f t + 1) / 2) = … -/ rfl)

theorem facts (h : Facts) : x_valid = 1 ∧ x_claims = 1 ∧ Likely (x_run · = 1) := ⟨Net.x_valid h, Net.x_claims h, Net.x_run h⟩

/-- `A` and `C` are the arrays of numerics.py. The proof is `⟨rfl, rfl, rfl⟩`. -/
def Data {χ} (A : Wall (Fin χ)) (C : Matrix (Fin χ) (Fin χ) ℝ) : Prop :=
  χ = x_chi ∧ A = (fun s : Fin 6 => of fun i j : Fin χ => Numerics.A s i j) ∧ C = of fun i j : Fin χ => Numerics.C i j

variable {χ : ℕ} {A : Wall (Fin χ)} {C : Matrix (Fin χ) (Fin χ) ℝ} (h : Facts) (D : Data A C)
include h D

theorem identity (f) (hf : f < x_nf := by decide +kernel) :
    ∑ t ∈ range (x_nt f), x_weight f t * Z A C (x_wid f t) (x_hei f t) = x_Num (x_hint f 0) := by
  obtain ⟨hχ, rfl, rfl⟩ := D
  --> hχ : χ = x_chi
  --> ⊢ ∑ t ∈ range (x_nt f), x_weight f t * Z (fun s => of fun i j => A ↑s ↑i ↑j) (of fun i j => C ↑i ↑j) (x_wid f t) (x_hei f t) = x_Num (x_hint f 0)
  have k (w) : 2 ^ 256 * e_fl w = x_whole w := by
    rw [e_fl, e_two, x_whole, x_mant, x_ex, pow_add, pow_add 2 256 256]; /-> ⊢ 2 ^ 256 * ((↑(w / 1024 % 18014398509481984) - 9007199254740992) * (2 ^ (w / 2 % 512) * 2 ^ 256 / (2 ^ 256 * 2 ^ 256))) = (↑(w / 1024 % 18014398509481984) - 9007199254740992) * 2 ^ (w / 2 % 512) -/ field_simp
  refine sound (facts h).1 (facts h).2.2 _ _ hχ (fun s i j => ?_) (fun i j => ?_) f hf <;>
    simp only [of_apply, Numerics.A, Numerics.C, x_entry, x_hi, x_lo, Fin.is_lt, lt_irrefl, if_true, if_false, mul_add, mul_ite, mul_zero, k]

theorem small (f) (hf : f < 3) : Z A C (f / 2) ((f + 1) / 2) = x_small f := by
  obtain ⟨a, b, c, d⟩ := (of_flag (facts h).2.1).1 f hf
  --> a : x_nt (f + 1) = 1;  b : x_wid (f + 1) 0 = f / 2;  c : x_hei (f + 1) 0 = (f + 1) / 2
  --> d : x_weight (f + 1) 0 ≠ 0
  rw [x_small, ← identity h D (f + 1) ((Nat.succ_lt_succ hf).trans_le (by decide +kernel)), a, sum_range_one, b, c, mul_div_cancel_left₀ _ d]

theorem Z00 : Z A C 0 0 = x_Z00 := small h D 0 (by decide)
theorem Z01 : Z A C 0 1 = x_Z01 := small h D 1 (by decide)
theorem Z11 : Z A C 1 1 = x_Z11 := small h D 2 (by decide)

theorem coef_eq (ha : a ≤ b) (hb : b < 2) : Link.coef (Z A C) a b = x_taylor a b := by
  interval_cases b <;> interval_cases a <;>
    norm_num [Link.coef, Link.dd, Link.D, x_taylor, Z_symm A C 1 0, Z00 h D, Z01 h D, Z11 h D]

theorem shell {K} (hK : 16 ≤ K := by decide +kernel) : ∑ a ∈ range K, ∑ b ∈ range K, x_share a b * Link.coef (Z A C) a b = x_g := by
  have T {m n} (hm : m < 16) (hn : n < 16) : ∑ a ∈ range K, ∑ b ∈ range K, x_ramp m a * (x_ramp n b * Link.coef (Z A C) a b) = Z A C m n - 1 := by
    have e (m a) : x_ramp m a = Link.ee m a := by rw [x_ramp, Nat.cast_ite, Nat.cast_one]; /-> ⊢ (if a = 0 then 1 else ↑(m + 1 - a)) = Link.ee m a -/ rfl
    rw [sum_comm, ← Link.taylor (Z A C m · - 1) (hn.trans_le hK)]
    --> ⊢ ∑ y ∈ range K, ∑ x ∈ range K, ↑(x_ramp m x) * (↑(x_ramp n y) * Link.coef (Z A C) x y) = ∑ a ∈ range K, Link.ee n a * Link.dd (fun x => Z A C m x - 1) a
    simp only [e, mul_left_comm (Link.ee m _), ← mul_sum, Link.coef]
    --> ⊢ ∑ x ∈ range K, Link.ee n x * ∑ i ∈ range K, Link.ee m i * Link.dd (fun m => Link.dd (fun x => Z A C m x - 1) x) i = …
    refine sum_congr rfl fun b _ => ?_
    --> b : ℕ;  x✝ : b ∈ range K
    --> ⊢ Link.ee n b * ∑ i ∈ range K, Link.ee m i * Link.dd (fun m => Link.dd (fun x => Z A C m x - 1) b) i = Link.ee n b * Link.dd (fun x => Z A C m x - 1) b
    rw [← Link.taylor (fun m => Link.dd (Z A C m · - 1) b) (hm.trans_le hK)]
  trans ∑ t ∈ range (x_nt 0), x_mult t * (Z A C (x_wid 0 t) (x_hei 0 t) - 1 + (Z A C (x_hei 0 t) (x_wid 0 t) - 1))
  --> ⊢ … = ∑ t ∈ range (x_nt 0), x_mult t * (Z A C (x_wid 0 t) (x_hei 0 t) - 1 + (Z A C (x_hei 0 t) (x_wid 0 t) - 1))
  · simp only [x_share, sum_mul, sum_comm (t := range (x_nt 0))]
    --> ⊢ ∑ y ∈ range (x_nt 0), ∑ x ∈ range K, ∑ x_1 ∈ range K, x_mult y * ↑(x_ramp (x_wid 0 y) x * x_ramp (x_hei 0 y) x_1 + x_ramp (x_hei 0 y) x * x_ramp (x_wid 0 y) x_1) * Link.coef (Z A C) x x_1 = …
    refine sum_congr rfl fun t ht => ?_
    --> t : ℕ;  ht : t ∈ range (x_nt 0)
    --> ⊢ ∑ x ∈ range K, ∑ x_1 ∈ range K, x_mult t * ↑(x_ramp (x_wid 0 t) x * x_ramp (x_hei 0 t) x_1 + x_ramp (x_hei 0 t) x * x_ramp (x_wid 0 t) x_1) * Link.coef (Z A C) x x_1 = …
    obtain ⟨a, b⟩ := (of_flag (facts h).2.1).2 t (mem_range.1 ht)
    --> a : x_wid 0 t < 16;  b : x_hei 0 t < 16
    simp only [← T a b, ← T b a, ← sum_add_distrib, mul_sum, Nat.cast_add, Nat.cast_mul, add_mul, mul_assoc]
  --> ⊢ ∑ t ∈ range (x_nt 0), x_mult t * (Z A C (x_wid 0 t) (x_hei 0 t) - 1 + (Z A C (x_hei 0 t) (x_wid 0 t) - 1)) = x_g
  · rw [x_g, ← identity h D 0, mul_sum, ← sum_sub_distrib, mul_sum]
    --> ⊢ … = ∑ i ∈ range (x_nt 0), 2 * (x_unit * (x_weight 0 i * Z A C (x_wid 0 i) (x_hei 0 i)) - x_mult i)
    exact sum_congr rfl fun t _ => by rw [Z_symm, x_mult]; /-> t : ℕ;  x✝ : t ∈ range (x_nt 0)  ⊢ x_unit * x_weight 0 t * (Z A C (x_hei 0 t) (x_wid 0 t) - 1 + (Z A C (x_hei 0 t) (x_wid 0 t) - 1)) = 2 * (x_unit * (x_weight 0 t * Z A C (x_hei 0 t) (x_wid 0 t)) - x_unit * x_weight 0 t) -/ ring

end
end Exact
end

section -- Small.Rate
/-! From one eigenvalue of `FL.ring0` to the free energy. -/
namespace Small
open TN Clo Matrix Finset Real
open FL (b Word)
noncomputable section
variable {H V U : Type} [Chg H] [Chg V] [Chg U] [Fintype H] [Fintype V] [Fintype U] [DecidableEq H] [DecidableEq V]
  [DecidableEq U] {n m p i j l J : ℕ} {B : Ten H V H V} {X : ZMod 4 → Matrix V V ℂ} {Y : ZMod 4 → Matrix U U ℂ} {c g e r : ℝ}

def Row (i : ℕ) (c : ℝ) : Prop := ∃ (V : Type) (_ : Fintype V) (_ : DecidableEq V) (M : ZMod 4 → Matrix V V ℂ),
  Sums M (z6 i) c ∧ ∀ lam ≠ 0, Eig i lam → (lam : ℂ) ∈ spectrum ℂ (M 0)

theorem Slab.row (S : Slab B) (hi : 0 < i) (h : ∑ z, chs2 (sec 0 * tw z (hpow B (2 * i))) ≤ c) : Row i c := by
  have R := S.2 (2 * i) (by omega) (6 * i) (by omega)
  --> R : Rep (fun x => tw x (hpow B (2 * i))) fun x => tw x (hpow b (6 * i)) ^ 6
  refine ⟨_, _, _, _, ⟨h, fun j hj => ?_⟩, fun lam a e => R.spec (mod_cast a) ?_⟩
  --> j : ℕ;  hj : j ≥ 1  ⊢ |z6 i j| = ‖∑ k, ((sec 0 * tw k (hpow B (2 * i))) ^ j).trace‖
  · simp [z6, ← R.ZC_eq hj, ((mul_zero (_ : ZMod 4) ▸ S.1.hpow (2 * i)).tw _).sec_pow hj]; /-> ⊢ ‖ZC (fun x => tw x (hpow B (2 * i))) j 0 0‖ = ‖∑ x, (sec 0 * tw x (hpow B (2 * i)) ^ j).trace‖ -/ simp [ZC]
  --> lam : ℝ;  a : lam ≠ 0;  e : Eig i lam  ⊢ ↑lam ∈ spectrum ℂ (sec 0 * tw 0 (hpow b (6 * i)) ^ 6)
  · rw [← ring0_pow (by omega) (by omega)]; /-> ⊢ ↑lam ∈ spectrum ℂ (cx (FL.ring0 (6 * i) ^ 6)) -/ exact (spec_map _ _ _).2 (mem_spec_right.2 e)

def Rate (i : ℕ) (g e r : ℝ) : Prop := -1e-8 ≤ g ∧ ∀ j ≥ 12, z6 i j ≠ 0 ∧ log (z6 i j) ≈≈ i * j * g ± i * j * e + 1.055 * r ^ j

theorem Row.rate {lam} (h : Row i c) (e : Eig i lam) (l : |lam - 1| ≤ 1e-7) (r) (hi : 24 ≤ i)
    (N : c ≤ 0.999999 * (1 + r ^ 2) ∧ 0 ≤ r ∧ r ≤ 0.58) : Rate i (log lam / i) 0 r := by
  obtain ⟨_, _, _, M, S, k⟩ := h
  --> w✝² : Type;  w✝¹ : Fintype w✝²;  w✝ : DecidableEq w✝²;  M : ZMod 4 → Matrix w✝² w✝² ℂ
  --> S : Sums M (z6 i) c;  k : ∀ (lam : ℝ), lam ≠ 0 → Eig i lam → ↑lam ∈ spectrum ℂ (M 0)
  replace l : 0.9999999 ≤ lam := by linr [abs_le.1 l]
  have n := Complex.norm_of_nonneg (r := lam) (by positivity)
  --> n : ‖↑lam‖ = lam
  refine ⟨?_, fun j hj => ?_⟩
  --> ⊢ -1e-8 ≤ log lam / ↑i
  · grw [le_div_iff₀ (by positivity), neg_mul, ← hi, ← l, ← one_sub_inv_le_log_of_pos] <;> norm_num
  --> j : ℕ;  hj : j ≥ 12
  --> ⊢ z6 i j ≠ 0 ∧ log (z6 i j) ≤ ↑i * ↑j * (log lam / ↑i) + (↑i * ↑j * 0 + 1.055 * r ^ j) ∧ ↑i * ↑j * (log lam / ↑i) ≤ log (z6 i j) + (↑i * ↑j * 0 + 1.055 * r ^ j)
  have t := S.rate ⟨0, k lam (by positivity) e⟩ (by linr [n, l]) (by grw [N.1, n, ← l]; gcongr; norm_num) N.2.1 N.2.2 j hj
  --> t : z6 i j ≠ 0 ∧ log (z6 i j) ≤ ↑j * log ‖↑lam‖ + 1.055 * r ^ j ∧ ↑j * log ‖↑lam‖ ≤ log (z6 i j) + 1.055 * r ^ j
  rwa [mul_zero, zero_add, show i * j * (log lam / i) = j * log lam by field, ← n]

theorem Rate.step (h : Rate i g e r) (R : Row j c) (e' r' : ℝ) (P : 24 ≤ i ∧ i ≤ 200 ∧ 12 ≤ j ∧ j ≤ 200)
    (N : i * j * e + 1.055 * (r ^ j + r' ^ i) ≤ i * j * e' ∧ e' ≤ 1e-8 ∧ c ≤ 0.99999 * (1 + r' ^ 2) ∧ 0 ≤ r' ∧ r' ≤ 0.5) :
    Rate j g e' r' := by
  obtain ⟨_, _, _, M, S, -⟩ := R
  --> w✝² : Type;  w✝¹ : Fintype w✝²;  w✝ : DecidableEq w✝²;  M : ZMod 4 → Matrix w✝² w✝² ℂ
  --> S : Sums M (z6 j) c
  obtain ⟨p1, p2, p3, p4⟩ := P
  --> p1 : 24 ≤ i;  p2 : i ≤ 200;  p3 : 12 ≤ j;  p4 : j ≤ 200
  obtain ⟨n1, n2, n3, n4, n5⟩ := N
  --> n1 : ↑i * ↑j * e + 1.055 * (r ^ j + r' ^ i) ≤ ↑i * ↑j * e';  n2 : e' ≤ 1e-8
  --> n3 : c ≤ 0.99999 * (1 + r' ^ 2);  n4 : 0 ≤ r';  n5 : r' ≤ 0.5
  have a := h.2 j p3
  --> a : z6 i j ≠ 0 ∧ log (z6 i j) ≤ ↑i * ↑j * g + (↑i * ↑j * e + 1.055 * r ^ j) ∧ ↑i * ↑j * g ≤ log (z6 i j) + (↑i * ↑j * e + 1.055 * r ^ j)
  rw [z6_symm (by omega) (by omega)] at a
  --> a : z6 j i ≠ 0 ∧ log (z6 j i) ≤ … ∧ ↑i * ↑j * g ≤ log (z6 j i) + (↑i * ↑j * e + 1.055 * r ^ j)
  have x : -(i * (200 : ℕ) * 2e-8) ≤ i * j * (g - e') := by grw [← p4, ← h.1, n2]; /-> ⊢ -(↑i * ↑j * 2e-8) ≤ ↑i * ↑j * (-1e-8 - 1e-8) -/ linr []
  obtain ⟨ν, k, p, l⟩ := S.low (j := i) (s := i * 4e-6) (w := 5e-6) (by grw [n3, n5]; norm_num) (by omega) a.1
    (by linr [a.2, n1, x, pow_nonneg n4 i]) (by grw [p2]; /-> ⊢ ↑200 * 4e-6 ≤ 7e-2 -/ norm_num)
    (by grw [pow_le_pow_of_le_one (by norm_num) (by norm_num) p1]; /-> ⊢ ↑i * 4e-6 + 1.055 * 0.58 ^ 24 ≤ ↑i * 5e-6 -/ linr [(Nat.cast_le (α := ℝ)).2 p1])
  --> ν : ℂ;  k : ∃ k, ν ∈ spectrum ℂ (M k);  p : 0.97 < ‖ν‖;  l : -5e-6 ≤ log ‖ν‖
  have t := S.rate k p (n3.trans (by gcongr; /-> ⊢ 0.99999 ≤ ‖ν‖ ^ 2 -/ linr [l, log_le_sub_one_of_pos (x := ‖ν‖) (by linr [p]), sq_nonneg (‖ν‖ - 1)]))
    n4 (by linr [n5])
  --> t : ∀ (j_1 : ℕ), 12 ≤ j_1 → z6 j j_1 ≠ 0 ∧ log (z6 j j_1) ≤ ↑j_1 * log ‖ν‖ + 1.055 * r' ^ j_1 ∧ ↑j_1 * log ‖ν‖ ≤ log (z6 j j_1) + 1.055 * r' ^ j_1
  have l : log ‖ν‖ ≈≈ j * g ± j * e' := by
    constructor <;> exact le_of_mul_le_mul_left (a := (i : ℝ)) (by linr [a.2, (t i (by omega)).2, n1]) (by positivity)
  refine ⟨h.1, fun m hm => ⟨(t m hm).1, ?_⟩⟩
  --> m : ℕ;  hm : m ≥ 12
  --> ⊢ log (z6 j m) ≤ ↑j * ↑m * g + (↑j * ↑m * e' + 1.055 * r' ^ m) ∧ ↑j * ↑m * g ≤ log (z6 j m) + (↑j * ↑m * e' + 1.055 * r' ^ m)
  linr [(t m hm).2, Nat.abs_cast (R := ℝ) m ▸ near_mul m l]

theorem Slab.close (S : Slab B) (C : Closes c J) (hb : hs2 (chan (Small.lift (hpow B l))) ≤ c ^ 2) (hl : 6 ≤ l ∧ l ≤ 28)
    (h : Rate 16 g 1e-8 0.5) (k : Rate 128 g e r) (hr : 0 ≤ r ∧ r ≤ 0.5) (h4 : ∀ (n) [NeZero n], 8 ∣ n → 1000 ≤ n →
      0 < Z0 n n ∧ |log (Z0 n n) - 2 * n ^ 2 * value| ≤ 1000 * (n : ℝ)) :
    |36 * (2 * value + log FL.al) - g| ≤ e + 1e-31 + 188 / 2 ^ J / l := by
  have L {n m} (i) (h : n * l = 2 * i ∧ 0 < i ∧ 0 < m) := (S.lift h.1 h.2.1 h.2.2).trans (z6_symm h.2.1 h.2.2)
  --> L : ∀ {n m : ℕ} (i : ℕ), n * l = 2 * i ∧ 0 < i ∧ 0 < m → |Zt (Small.lift (hpow B l)) n m| = z6 m i
  have ⟨l1, l2⟩ := hl
  --> l1 : 6 ≤ l;  l2 : l ≤ 28
  have l0 : 0 < l := by omega
  have := NeZero.of_pos l0
  --> this : NeZero l
  have a := h.2 (16 * l) (by omega)
  --> a : z6 16 (16 * l) ≠ 0 ∧ log (z6 16 (16 * l)) ≤ ↑16 * ↑(16 * l) * g + (↑16 * ↑(16 * l) * 1e-8 + 1.055 * 0.5 ^ (16 * l)) ∧ ↑16 * ↑(16 * l) * g ≤ log (z6 16 (16 * l)) + (↑16 * ↑(16 * l) * 1e-8 + 1.055 * 0.5 ^ (16 * l))
  replace k := (k.2 (64 * l) (by omega)).2
  --> k : log (z6 128 (64 * l)) ≤ ↑128 * ↑(64 * l) * g + (↑128 * ↑(64 * l) * e + 1.055 * r ^ (64 * l)) ∧ ↑128 * ↑(64 * l) * g ≤ log (z6 128 (64 * l)) + (↑128 * ↑(64 * l) * e + 1.055 * r ^ (64 * l))
  rw [← @L 32 _ _ (by omega), log_abs, abs_ne_zero] at a
  --> a : Zt (Small.lift (hpow B l)) 32 16 ≠ 0 ∧ log (Zt (Small.lift (hpow B l)) 32 16) ≤ … ∧ ↑16 * ↑(16 * l) * g ≤ log (Zt (Small.lift (hpow B l)) 32 16) + …
  rw [← @L 128 _ _ (by omega), log_abs] at k
  --> k : log (Zt (Small.lift (hpow B l)) 128 128) ≤ … ∧ ↑128 * ↑(64 * l) * g ≤ log (Zt (Small.lift (hpow B l)) 128 128) + …
  have x (m) : (0.5 : ℝ) ^ (m * l) ≤ 0.5 ^ (m * 4) := pow_le_pow_of_le_one (by norm_num) (by norm_num) (by gcongr; /-> m : ℕ  ⊢ 4 ≤ l -/ omega)
  have J1 := J.one_le_two_pow
  --> J1 : 1 ≤ 2 ^ J
  obtain ⟨p, q⟩ := h4 (6 * (2 ^ J * 32 * l)) (by rw [mul_right_comm]; omega) (by grw [← J1, ← l1]; /-> ⊢ 1000 ≤ 6 * (1 * 32 * 6) -/ omega)
  --> p : 0 < Z0 (6 * (2 ^ J * 32 * l)) (6 * (2 ^ J * 32 * l))
  --> q : |log (Z0 (6 * (2 ^ J * 32 * l)) (6 * (2 ^ J * 32 * l))) - 2 * ↑(6 * (2 ^ J * 32 * l)) ^ 2 * value| ≤ 1000 * ↑(6 * (2 ^ J * 32 * l))
  rify at l1 l2 J1
  --> l1 : 6 ≤ ↑l;  l2 : ↑l ≤ 28
  have y := C (f := 18 * l * (2 * value + log FL.al)) (w := 94 / 2 ^ J) hb a.1
    (by lin_of [a.2, x 16, l2, mul_le_mul_of_nonneg_left h.1 l.cast_nonneg]) l0 (by
      --> ⊢ log (Zt (Small.lift (hpow B l)) (2 ^ J * 64) (2 ^ J * 32 * l)) ≤ 2048 * ↑l * 4 ^ J * (18 * ↑l * (2 * value + log FL.al)) + 2048 * ↑l * 4 ^ J * (94 / 2 ^ J) ∧ 2048 * ↑l * 4 ^ J * (18 * ↑l * (2 * value + log FL.al)) ≤ log (Zt (Small.lift (hpow B l)) (2 ^ J * 64) (2 ^ J * 32 * l)) + 2048 * ↑l * 4 ^ J * (94 / 2 ^ J)
      have al : 0 < FL.al := by norm_num [FL.al]
      rw [← log_abs, L (2 ^ J * 32 * l) ⟨by ring, by positivity, by positivity⟩, z6_eq, ZF_b, log_abs, log_mul four_ne_zero (by positivity),
        log_mul (by positivity) p.ne', log_pow, mul_assoc _ _ (94 / _), show (4 : ℝ) ^ J = 2 ^ J * 2 ^ J by norm_num [← mul_pow],
        mul_assoc _ _ (94 / _), mul_div_cancel₀ _ (by positivity)]
      push_cast at q ⊢
      --> q : |… - 2 * (6 * (2 ^ J * 32 * ↑l)) ^ 2 * value| ≤ 1000 * (6 * (2 ^ J * 32 * ↑l))  ⊢ (long)
      linr [abs_le.1 q, log_le_self zero_le_four, log_nonneg (x := 4) (by norm_num), mul_le_mul l1 J1 zero_le_one l.cast_nonneg])
  --> y : log (Zt (Small.lift (hpow B l)) 128 128) ≤ 128 ^ 2 * (18 * ↑l * (2 * value + log FL.al)) + (3e-27 + 128 ^ 2 * (94 / 2 ^ J)) ∧ 128 ^ 2 * (18 * ↑l * (2 * value + log FL.al)) ≤ log (Zt (Small.lift (hpow B l)) 128 128) + (3e-27 + 128 ^ 2 * (94 / 2 ^ J))
  refine abs_le.2 ⟨?_, ?_⟩ <;> refine le_of_mul_le_mul_left (a := (l : ℝ)) ?_ (by positivity) <;>
    lin_of [y, k, x 64, pow_le_pow_left₀ hr.1 hr.2 (64 * l), l1, mul_div_cancel₀ (188 / 2 ^ J) (NeZero.ne (l : ℝ))]

end
end Small
end

section -- Side.Log
/-! Arithmetic on logarithms, and the best bound that the rules give for one entry of a table. -/
namespace Side
open Numerics Finset
noncomputable section
variable {x y : ℝ} {s t : ℕ}

open Lean Elab Term in
/-- Leaves the comparison with the expected type to the kernel. -/
elab "defeq% " t:term : term <= type => do Meta.mkExpectedTypeHint (← withSynthesize (elabTerm t none)) type

theorem flag {c : Prop} {_ : Decidable c} (h : (if c then 1 else 0) = 1) : c := by simpa using h

theorem val_pos (t) : 0 < val t := Real.exp_pos _
@[gcongr] theorem val_mono (h : s ≤ t) : val s ≤ val t := by unfold val; /-> ⊢ Real.exp ((↑s - 1073741824) / 65536) ≤ Real.exp ((↑t - 1073741824) / 65536) -/ gcongr
theorem val_mul {a b c d : ℕ} (h : a + b = c + d) : val a * val b = val c * val d := by
  simp only [val, ← Real.exp_add]; congr 1; /-> ⊢ (↑a - 1073741824) / 65536 + (↑b - 1073741824) / 65536 = (↑c - 1073741824) / 65536 + (↑d - 1073741824) / 65536 -/ linear_combination (mod_cast h : (a + b : ℝ) = c + d) / 65536
theorem val_one : val 1073741824 = 1 := by simp [val]
theorem val_mul' {a b c : ℕ} (h : a + b = c + 1073741824) : val a * val b = val c := by rw [val_mul h, val_one, mul_one]

theorem val_add (h : Facts) (s t) : val s + val t ≤ val (s_add s t) := by
  wlog k : t ≤ s
  --> this : Facts → ∀ (s t : ℕ), t ≤ s → val s + val t ≤ val (s_add s t);  k : ¬t ≤ s
  · simpa only [s_add, max_comm, min_comm s, add_comm] using this h t s (by omega)
  --> k : t ≤ s
  simp only [s_add, max_eq_left k, min_eq_right k]
  --> ⊢ val s + val t ≤ val (s + s_tab (min ((s - t) / 1024) 799))
  generalize e : min ((s - t) / 1024) 799 = d
  --> d : ℕ;  e : min ((s - t) / 1024) 799 = d  ⊢ val s + val t ≤ val (s + s_tab d)
  have := mul_le_mul_of_nonneg_left (show val _ + 1 ≤ val _ from Net.s_tab h d (by omega)) (val_pos (s - 1024 * d)).le
  --> this : val (s - 1024 * d) * (val (1073741824 + 1024 * d) + 1) ≤ val (s - 1024 * d) * val (1073741824 + 1024 * d + s_tab d)
  rw [mul_add, val_mul' (c := s) (by omega), val_mul' (c := s + s_tab d) (by omega), mul_one] at this
  --> this : val s + val (s - 1024 * d) ≤ val (s + s_tab d)
  exact le_trans (by gcongr; omega) this

def Le (x : ℝ) (t : ℕ) : Prop := t < 2147483648 → |x| ≤ val t

namespace Le
theorem big : Le x 2147483648 := fun h => absurd h (lt_irrefl _)
theorem zero : Le 0 t := fun _ => abs_zero.trans_le (val_pos t).le
theorem mono (a : Le y t) (h : |x| ≤ y) : Le x t := fun k => h.trans (le_of_abs_le (a k))
theorem mono' (a : Le y t) (p : 0 ≤ x) (h : x ≤ y) : Le x t := a.mono (by rwa [abs_of_nonneg p])
theorem of_eq (a : Le x t) (h : s = t) : Le x s := h ▸ a
theorem ite {c} [Decidable c] (a : c → Le x s) (b : ¬c → Le x t) : Le x (if c then s else t) := iteInduction a b
theorem guard {c} [Decidable c] (a : c → Le x s) : Le x (if c then s else 2147483648) := ite a fun _ => big
theorem min (a : Le x s) (b : Le x t) : Le x (min s t) := min_rec' _ a b
theorem add (h : Facts) (a : Le x s) (b : Le y t) : Le (x + y) (s_add s t) := fun k => by
  --> ⊢ |x + y| ≤ val (s_add s t)
  rw [s_add] at k; /-> k : max s t + s_tab (Min.min ((max s t - Min.min s t) / 1024) 799) < 2147483648 -/ grw [abs_add_le, a (by omega), b (by omega), val_add h]
theorem mul (a : Le x s) (b : Le y t) : Le (x * y) (s_mul s t) := guard fun k _ => by
  --> ⊢ |x * y| ≤ val (s + t - 1073741824)
  rw [abs_mul, ← val_mul' (a := s) (b := t + (1073741824 - (s + t))) (by omega)]
  --> ⊢ |x| * |y| ≤ val s * val (t + (1073741824 - (s + t)))
  exact mul_le_mul (a (by omega)) ((b (by omega)).trans (val_mono le_self_add)) (abs_nonneg _) (val_pos _).le
theorem hyp (h : Facts) (a : Le √x s) (b : Le √y t) : Le √(x + y) (s_hyp s t) := fun k => by
  --> ⊢ |√(x + y)| ≤ val (s_hyp s t)
  simp only [Le, abs_of_nonneg (Real.sqrt_nonneg _), Real.sqrt_le_left (val_pos _).le, pow_two,
    fun t => @val_mul t t (2 * t) 0 (by omega)] at a b ⊢
  --> a : s < 2147483648 → x ≤ val (2 * s) * val 0;  b : t < 2147483648 → y ≤ val (2 * t) * val 0
  --> ⊢ x + y ≤ val (2 * s_hyp s t) * val 0
  have := (val_pos 0).le
  --> this : 0 ≤ val 0
  rw [s_hyp, s_add] at k; grw [a (by omega), b (by omega), ← add_mul, val_add h, s_hyp]; gcongr; /-> k : (max (2 * s) (2 * t) + s_tab (Min.min ((max (2 * s) (2 * t) - Min.min (2 * s) (2 * t)) / 1024) 799) + 1) / 2 < 2147483648  ⊢ s_add (2 * s) (2 * t) ≤ 2 * ((s_add (2 * s) (2 * t) + 1) / 2) -/ omega
theorem code (h : s_code x t = 1) : Le x t := fun _ => (flag h).trans (iteInduction (motive := (· ≤ _)) (fun _ => (val_pos _).le) fun _ => le_rfl)
theorem term (h : s_code x s = 1) (a : Le y t) : Le √((x * y) ^ 2) (if s = 0 then 0 else s_mul s t) := by
  rw [Real.sqrt_sq_eq_abs, Le, abs_abs]
  --> ⊢ (if s = 0 then 0 else s_mul s t) < 2147483648 → |x * y| ≤ val (if s = 0 then 0 else s_mul s t)
  exact ite (fun z => by rw [show x = 0 by simpa [z] using flag h, zero_mul]; exact zero) fun _ => (code h).mul a
theorem pow (h : Facts) (a : Le x t) (k : s_index t < 1500) : |x| ≤ s_pow (s_index t) := by
  refine le_trans ?_ (Net.s_pow h _ k)
  --> ⊢ |x| ≤ s_val (s_t0 + 4096 * s_index t)
  have := (Net.s_finite h).1
  --> this : s_t0 < 1073741824
  rw [s_index] at k ⊢; /-> k : (t - s_t0) / 4096 + 1 < 1500  ⊢ |x| ≤ s_val (s_t0 + 4096 * ((t - s_t0) / 4096 + 1)) -/ exact (a (by omega)).trans (val_mono (by omega))
end Le

def fold (f : ℕ → ℕ → ℕ) (z : ℕ) (x : ℕ → ℕ) (e : ℕ) : ℕ → ℕ → ℕ
  | 0, i => if i < e then 2147483648 else z
  | k + 1, i => if i < e then f (x i) (fold f z x e k (i + 1)) else z

def best (get : ℕ → ℕ) (q u : ℕ) : ℕ := if 1 < u then fold min 2147483648 (fun r =>
  let n := (q - s_lhs r) / 40
  let t g l := if s_c r g l = 0 then 0 else s_mul (s_c r g l) (get (40 * n + s_q r g l))
  if u / s_bit r % 2 = 1 ∧ 40 * n + s_lhs r = q then fold s_add 0 (fun g => s_hyp (s_hyp (t g 0) (t g 1)) (t g 2)) (s_len r) 32 0 else 2147483648)
  (s_start (q % 40 + 1)) 8 (s_start (q % 40)) else 2147483648

def Rule (f : ℕ → ℝ) (r : ℕ) : Prop := |f (s_lhs r)| ≤ ∑ g ∈ range (s_len r), √(∑ l ∈ range 3, (s_cr r g l * f (s_q r g l)) ^ 2)

theorem least_le {c e} (a : ∀ i < e, Le x (c i)) : ∀ k i, Le x (fold min 2147483648 c e k i)
  | 0, _ => .guard fun _ => .big
  | k + 1, i => .guard fun p => .min (a i p) (least_le a k _)

theorem total_le (h : Facts) {f : ℕ → ℝ} {c e} (a : ∀ i < e, Le (f i) (c i)) (k i) : Le (∑ j ∈ Ico i e, f j) (fold s_add 0 c e k i) := by
  induction k generalizing i <;> refine .ite (fun p => ?_) fun p => Ico_eq_empty p ▸ .zero
  --> p : i < e  ⊢ Le (∑ j ∈ Ico i e, f j) 2147483648
  · exact .big
  --> a✝ : ∀ (i : ℕ), Le (∑ j ∈ Ico i e, f j) (fold s_add 0 c e n✝ i);  p : i < e
  --> ⊢ Le (∑ j ∈ Ico i e, f j) (s_add (c i) (fold s_add 0 c e n✝ (i + 1)))
  · rw [sum_eq_sum_Ico_succ_bot p]; /-> ⊢ Le (f i + ∑ k ∈ Ico (i + 1) e, f k) (s_add (c i) (fold s_add 0 c e n✝ (i + 1))) -/ exact .add h (a i p) (by apply_assumption)

theorem best_le (h : Facts) {f : ℕ → ℝ} {get} (law : ∀ n, ∀ r < s_NR, Rule (fun q => f (40 * n + q)) r) (a : ∀ q, Le (f q) (get q)) (q u) :
    Le (f q) (best get q u) := .guard fun _ => least_le (fun r p => .guard fun ⟨_, e⟩ => by
  --> ⊢ Le (f q) (fold s_add 0 (fun g => s_hyp (s_hyp ((fun g l => if s_c r g l = 0 then 0 else s_mul (s_c r g l) (get (40 * ((q - s_lhs r) / 40) + s_q r g l))) g 0) ((fun g l => if s_c r g l = 0 then 0 else s_mul (s_c r g l) (get (40 * ((q - s_lhs r) / 40) + s_q r g l))) g 1)) ((fun g l => if s_c r g l = 0 then 0 else s_mul (s_c r g l) (get (40 * ((q - s_lhs r) / 40) + s_q r g l))) g 2)) (s_len r) 32 0)
  replace p := p.trans_le (Net.s_types h _ (by omega)).1
  --> p : r < s_NR
  generalize (q - s_lhs r) / 40 = n at e; subst e
  --> n : ℕ
  --> x✝ : u / s_bit r % 2 = 1 ∧ 40 * ((40 * n + s_lhs r - s_lhs r) / 40) + s_lhs r = 40 * n + s_lhs r
  --> ⊢ Le (f (40 * n + s_lhs r)) (fold s_add 0 (fun g => s_hyp (s_hyp ((fun g l => if s_c r g l = 0 then 0 else s_mul (s_c r g l) (get (40 * n + s_q r g l))) g 0) ((fun g l => if s_c r g l = 0 then 0 else s_mul (s_c r g l) (get (40 * n + s_q r g l))) g 1)) ((fun g l => if s_c r g l = 0 then 0 else s_mul (s_c r g l) (get (40 * n + s_q r g l))) g 2)) (s_len r) 32 0)
  refine Le.mono ?_ (law n r p)
  --> ⊢ Le (∑ g ∈ range (s_len r), √(∑ l ∈ range 3, (s_cr r g l * (fun q => f (40 * n + q)) (s_q r g l)) ^ 2)) …
  rw [range_eq_Ico (s_len r)]
  --> ⊢ Le (∑ g ∈ Ico 0 (s_len r), …) …
  refine total_le h (fun g k => ?_) 32 0
  --> g : ℕ;  k : g < s_len r  ⊢ Le (√…) (s_hyp … …)
  simp only [sum_range_succ _ 2, sum_range_succ _ 1, sum_range_one]
  --> ⊢ Le (√((s_cr r g 0 * f (40 * n + s_q r g 0)) ^ 2 + (s_cr r g 1 * f (40 * n + s_q r g 1)) ^ 2 + (s_cr r g 2 * f (40 * n + s_q r g 2)) ^ 2)) (s_hyp (s_hyp (if s_c r g 0 = 0 then 0 else s_mul (s_c r g 0) (get (40 * n + s_q r g 0))) (if s_c r g 1 = 0 then 0 else s_mul (s_c r g 1) (get (40 * n + s_q r g 1)))) (if s_c r g 2 = 0 then 0 else s_mul (s_c r g 2) (get (40 * n + s_q r g 2))))
  refine .hyp h (.hyp h ?_ ?_) ?_ <;> exact .term ((Net.s_rules h r p).2 g k _ (by omega)) (a _)) _ _

end
end Side
end

section -- Side.Rule
/-! The objects, and the soundness of the factorisations and rules that py/side/table.txt accepts. -/
namespace Side
open Matrix hiding J
open Numerics TN FL Finset Sys
noncomputable section
set_option maxHeartbeats 100000

def Sys.core {ι} [Fintype ι] [DecidableEq ι] (S : Sys ι) (P : ι → ℝ) : ℕ → Sq ι
  | 0 => S.C
  | 1 => diagonal P * S.C * diagonal P
  | 2 => S.C - diagonal P * S.C * diagonal P
  | 3 => 0
  | _ => S.C * S.D' * S.C

class Hyp where
  n : ℕ
  S : Sys (Fin n)
  P : Fin n → ℝ
  lev : ℕ → Sq (Fin n)
  facts : Facts
  mirror : S.Symm
  lt (i : Fin n) : i < s_chi
  lo_le j : dg (fun i => s_w j (i : Fin n)) ≤ lev j
  le_hi j : lev j ≤ dg fun i : Fin n => s_u j i
  ladder : ∀ l < s_NL, push (fun s => (S.A s)ᵀ) (lev l) ≤ s_rate l • lev l + s_gain l • lev 0
  ops : ∀ o < s_NO, cj (S.core P (s_om o))ᵀ (dg fun i => s_oa o i) ≤ dg fun i : Fin n => s_ob o i
  known : ∀ c < 8, ∀ p q, s_known c p q < 2147483648 → S.pair (S.turn P c) (Chain.top S s_hi p) (Chain.top S s_hi q) ≤ val (s_known c p q)

open Hyp (S P lev facts mirror lt lo_le le_hi)
variable [Hyp] {a b g j k l m n o p q r v M : ℕ} {t x y : ℝ}
abbrev I := Fin Hyp.n
variable {H : Sq (V I)} {Y Y' : ℕ → Sq I}

def lo (b k : ℕ) (i : I) : ℝ := s_lo b k i
def hi (b k : ℕ) (i : I) : ℝ := s_hi b k i
def dens (b k : ℕ) : Sq I := s_t b k ^ 2 • lev (s_d b k)
def tot (Y : ℕ → Sq I) : Sq (V I) := ∑ k ∈ range 32, cj (S.atom k)ᵀ (Y k)
def obj (q : ℕ) : Sq (V I) := S.pull (q / 40) (tot (dens (q % 40)))
def corner (M : ℕ) : Sq (V I) := if M = 0 then (blk (ι := I) 6)ᵀ * S.L else if M = 5 then 1 else
  S.Rh * S.core P (M / 2) * S.Lh + if M % 2 = 0 then 0 else S.DD
def amp (M p q : ℕ) : ℝ := S.pair (corner M) (obj p) (obj q)

theorem lev_pos : 0 ≤ lev j := (dg_pos _).trans (lo_le j)
theorem dens_pos : 0 ≤ dens b k := smul_pos (sq_nonneg _) lev_pos
theorem lo_dens : dg (lo b k) ≤ dens b k := (dg_smul ..).trans_le (smul_le (sq_nonneg _) (lo_le _))
theorem dens_hi : dens b k ≤ dg (hi b k) := (smul_le (sq_nonneg _) (le_hi _)).trans (dg_smul ..).ge
theorem tot_mono (h : ∀ k < 32, Y k ≤ Y' k) : tot Y ≤ tot Y' := sum_le_sum fun k a => cj_mono _ (h k (mem_range.1 a))
theorem tot_pos : 0 ≤ tot (dens b) := sum_nonneg fun _ _ => cj_pos _ dens_pos
theorem obj_pos : 0 ≤ obj q := iter_pos _ _ tot_pos
theorem obj_shift : obj (40 * n + q) = S.pull n (obj q) := by simp [obj, pull, Nat.mul_add_div, Function.iterate_add_apply]
theorem obj_split (q) : obj q = S.pull (q / 40) (obj (q % 40)) := by rw [← obj_shift, Nat.div_add_mod]
theorem obj_eq (h : b < 40) : obj b = tot (dens b) := by rw [obj, Nat.div_eq_of_lt h, Nat.mod_eq_of_lt h]; /-> ⊢ S.pull 0 (tot (dens b)) = tot (dens b) -/ rfl
theorem lo_obj (h : b < 40) : S.sink (lo b) ≤ obj b := obj_eq h ▸ tot_mono fun _ _ => lo_dens
theorem obj_hi (h : b < 40) : obj b ≤ S.sink (hi b) := obj_eq h ▸ tot_mono fun _ _ => dens_hi
theorem amp_pos : 0 ≤ amp M p q := nn_nonneg ..

theorem corner_one : corner 5 = 1 := rfl
theorem corner_K : corner 1 = S.K := add_sub_cancel ..
theorem corner_split : corner 1 = corner 3 + corner 4 := by simp [corner, core, Matrix.mul_sub, Matrix.sub_mul]; /-> ⊢ S.Rh * S.C * S.Lh + S.DD = S.Rh * (diagonal P * S.C * diagonal P) * S.Lh + S.DD + (S.Rh * S.C * S.Lh - S.Rh * (diagonal P * S.C * diagonal P) * S.Lh) -/ abel
theorem corner_warm : corner 3 = corner 2 + corner 7 := by simp [corner, core]
theorem corner_tr (h : M ≠ 0) (k : M < 8) : (corner M)ᵀ = S.Om * corner M * S.Om := by
  have c : (diagonal P * S.C * diagonal P)ᵀ = S.sg * (diagonal P * S.C * diagonal P) * S.sg := by
    rw [transpose_mul, transpose_mul, mirror.C_tr]; ext; simp; /-> i✝ j✝ : Fin Hyp.n  ⊢ P i✝ * (S.e i✝ * S.C i✝ j✝ * S.e j✝ * P j✝) = S.e i✝ * (P i✝ * S.C i✝ j✝ * P j✝) * S.e j✝ -/ ring
  have := mirror.mid_tr (X := S.core P (M / 2)) (by
    --> ⊢ (S.core P (M / 2))ᵀ = S.sg * S.core P (M / 2) * S.sg
    have : M / 2 < 4 := by omega
    interval_cases M / 2 <;> simp only [core, transpose_sub, c, mirror.C_tr, mul_sub, sub_mul, transpose_zero, mul_zero, zero_mul])
  --> this : (S.Rh * S.core P (M / 2) * S.Lh)ᵀ = S.Om * (S.Rh * S.core P (M / 2) * S.Lh) * S.Om
  rw [corner, if_neg h]
  --> ⊢ (if M = 5 then 1 else S.Rh * S.core P (M / 2) * S.Lh + if M % 2 = 0 then 0 else S.DD)ᵀ = (S.Om * if M = 5 then 1 else S.Rh * S.core P (M / 2) * S.Lh + if M % 2 = 0 then 0 else S.DD) * S.Om
  split_ifs <;> simp only [transpose_one, mul_one, mirror.Om_Om, add_zero, transpose_add, this, mirror.DD_tr, mul_add, add_mul]
theorem amp_comm (h : M ≠ 0 := by omega) (k : M < 8 := by omega) : amp M p q = amp M q p := mirror.pair_comm (corner_tr h k)

theorem inv_ok (h : s_inv x b k y a j = 1) : Sys.Inv (x * lo b k ·) (y * lo a j ·) := fun i => flag h i (lt i)

theorem fac_ok (h : s_fac M o t x b y a = 1) : S.Fac (corner M) (x * lo b · ·) (y * lo a · ·) := by
  have e (s : Fin 6) : s_J s = J s := by fin_cases s <;> rfl
  have c (h : M / 2 = 3 ∨ M / 2 = 0 ∧ s_NO ≤ o ∧ s_inv x b 0 y a 1 = 1 ∨ o < s_NO ∧ s_om o = M / 2 ∧
      ∀ i < s_chi, 1 ≤ (t * s_oa o i * (x * s_lo b 0 i)) ^ 2 ∧ (t * s_ob o i) ^ 2 ≤ (y * s_lo a 0 i) ^ 2) :
      S.Mid (S.core P (M / 2)) (x * lo b · ·) (y * lo a · ·) := by
    obtain h | ⟨h, -, k⟩ | ⟨h, e, k⟩ := h
    --> h : M / 2 = 3
    · exact mirror.mid (h ▸ Cpl.zero.mono (dg_pos _) (dg_pos _))
    --> h : M / 2 = 0;  k : s_inv x b 0 y a 1 = 1
    · rw [h]; /-> ⊢ S.Mid (S.core P 0) (fun x1 x2 => x * lo b x1 x2) fun x1 x2 => y * lo a x1 x2 -/ exact mirror.mid' (inv_ok k)
    --> h : o < s_NO;  e : s_om o = M / 2
    --> k : ∀ i < s_chi, 1 ≤ (t * s_oa o i * (x * s_lo b 0 i)) ^ 2 ∧ (t * s_ob o i) ^ 2 ≤ (y * s_lo a 0 i) ^ 2
    refine mirror.mid (.of_le (fun i => (k i (lt i)).1) (le_trans ?_ (diag_le fun i => (k i (lt i)).2)))
    --> ⊢ cj (S.core P (M / 2))ᵀ (dg fun i => t * s_oa o ↑i) ≤ diagonal fun i => (t * s_ob o ↑i) ^ 2
    rw [← dg, dg_smul, dg_smul, cj_smul, ← e]; /-> ⊢ t ^ 2 • cj (S.core P (s_om o))ᵀ (dg fun i => s_oa o ↑i) ≤ t ^ 2 • dg fun i => s_ob o ↑i -/ exact smul_le (sq_nonneg _) (Hyp.ops o h)
  replace h := flag h
  unfold corner; split_ifs at h ⊢ with _ _ m
  --> _ : M = 0;  h : s_inv x b 17 y a 2 = 1
  --> ⊢ S.Fac ((blk 6)ᵀ * S.L) (fun x1 x2 => x * lo b x1 x2) fun x1 x2 => y * lo a x1 x2
  · exact mirror.fac_cap (inv_ok h)
  --> _✝ : ¬M = 0;  _ : M = 5
  --> h : (∀ sv_k < 6, s_inv x b (4 + s_J sv_k) y a (11 + sv_k) = 1) ∧ s_inv x b 17 y a 10 = 1 ∧ s_inv x b 0 y a 3 = 1
  --> ⊢ S.Fac 1 (fun x1 x2 => x * lo b x1 x2) fun x1 x2 => y * lo a x1 x2
  · exact mirror.fac_one (fun s => e s ▸ inv_ok (h.1 s s.2)) (inv_ok h.2.1) (inv_ok h.2.2)
  --> _✝ : ¬M = 0;  _ : ¬M = 5
  --> h : (M / 2 = 3 ∨ M / 2 = 0 ∧ s_NO ≤ o ∧ s_inv x b 0 y a 1 = 1 ∨ o < s_NO ∧ s_om o = M / 2 ∧ ∀ sv_i < s_chi, 1 ≤ (t * s_oa o sv_i * (x * s_lo b 0 sv_i)) ^ 2 ∧ (t * s_ob o sv_i) ^ 2 ≤ (y * s_lo a 0 sv_i) ^ 2) ∧ (M % 2 = 0 ∨ (∀ sv_k < 6, s_inv x b (25 + s_J sv_k) y a (4 + sv_k) = 1) ∧ s_inv x b 31 y a 10 = 1 ∧ s_inv x b 24 y a 3 = 1)
  --> m : M % 2 = 0
  --> ⊢ S.Fac (S.Rh * S.core P (M / 2) * S.Lh + 0) (fun x1 x2 => x * lo b x1 x2) fun x1 x2 => y * lo a x1 x2
  · rw [add_zero]; /-> ⊢ S.Fac (S.Rh * S.core P (M / 2) * S.Lh) (fun x1 x2 => x * lo b x1 x2) fun x1 x2 => y * lo a x1 x2 -/ exact (c h.1).fac
  --> _✝ : ¬M = 0;  _ : ¬M = 5
  --> h : (M / 2 = 3 ∨ M / 2 = 0 ∧ s_NO ≤ o ∧ s_inv x b 0 y a 1 = 1 ∨ o < s_NO ∧ s_om o = M / 2 ∧ ∀ sv_i < s_chi, 1 ≤ (t * s_oa o sv_i * (x * s_lo b 0 sv_i)) ^ 2 ∧ (t * s_ob o sv_i) ^ 2 ≤ (y * s_lo a 0 sv_i) ^ 2) ∧ (M % 2 = 0 ∨ (∀ sv_k < 6, s_inv x b (25 + s_J sv_k) y a (4 + sv_k) = 1) ∧ s_inv x b 31 y a 10 = 1 ∧ s_inv x b 24 y a 3 = 1)
  --> m : ¬M % 2 = 0
  --> ⊢ S.Fac (S.Rh * S.core P (M / 2) * S.Lh + S.DD) (fun x1 x2 => x * lo b x1 x2) fun x1 x2 => y * lo a x1 x2
  · have k := h.2.resolve_left m
    --> k : (∀ sv_k < 6, s_inv x b (25 + s_J sv_k) y a (4 + sv_k) = 1) ∧ s_inv x b 31 y a 10 = 1 ∧ s_inv x b 24 y a 3 = 1
    exact mirror.fac_DD (c h.1) (fun s => e s ▸ inv_ok (k.1 s s.2)) (inv_ok k.2.1) (inv_ok k.2.2)

theorem variant (m : M < 8) (h : v < 4) (k : s_fc M v < 2147483648) : s_fa M v < 40 ∧ Le (s_fr M v) (s_fc M v) ∧
    Cpl (obj (s_fb M v)) (S.Om * corner M) (s_fr M v ^ 2 • obj (s_fa M v)) := by
  obtain ⟨b, a, c, f⟩ := (Net.s_facs facts M m v h).resolve_left k.not_ge
  --> b : s_fb M v < 40;  a : s_fa M v < 40;  c : s_code (s_fr M v) (s_fc M v) = 1
  --> f : if M = 0 ∨ s_flip M v = 0 then s_fac M (s_fo M v) (s_ft M v) 1 (s_fb M v) (s_fr M v) (s_fa M v) = 1 else s_fac M (s_fo M v) (s_ft M v) (s_fr M v) (s_fa M v) 1 (s_fb M v) = 1
  refine ⟨a, .code c, Cpl.mono ?_ (lo_obj b) (smul_le (sq_nonneg _) (lo_obj a))⟩
  --> ⊢ Cpl (S.sink (lo (s_fb M v))) (S.Om * corner M) (s_fr M v ^ 2 • S.sink (lo (s_fa M v)))
  suffices S.Fac (corner M) (1 * lo (s_fb M v) · ·) (s_fr M v * lo (s_fa M v) · ·) by simpa [Fac, sink_smul]
  split_ifs at f with z
  --> z : M = 0 ∨ s_flip M v = 0;  f : s_fac M (s_fo M v) (s_ft M v) 1 (s_fb M v) (s_fr M v) (s_fa M v) = 1
  exacts [fac_ok f, mirror.flip (corner_tr (by omega) m) (fac_ok f)]

omit [Hyp] in
theorem mul_lt (h : s_mul a b < 2147483648) : a < 2147483648 ∧ b < 2147483648 := by unfold s_mul at h; /-> h : (if max a b < 2147483648 then a + b - 1073741824 else 2147483648) < 2147483648 -/ split_ifs at h <;> omega

theorem split_le (m : M < 8) (h : v < 4) (a : s_fa M v < 40 → Le (amp 5 (s_fa M v) q) j) (k : s_mul (s_fc M v) j < 2147483648)
    (p : 0 ≤ H) : S.pair (corner M) H (obj q) ≤ S.pair 1 H (obj (s_fb M v)) * val (s_mul (s_fc M v) j) := by
  obtain ⟨b, c, f⟩ := variant m h (mul_lt k).1
  --> b : s_fa M v < 40;  c : Le (s_fr M v) (s_fc M v)
  --> f : Cpl (obj (s_fb M v)) (S.Om * corner M) (s_fr M v ^ 2 • obj (s_fa M v))
  refine (mirror.prod f p obj_pos).trans (mul_le_mul_of_nonneg_left (le_of_eq_of_le ?_ (c.mul (a b) k)) (nn_nonneg ..))
  --> ⊢ S.pair 1 (s_fr M v ^ 2 • obj (s_fa M v)) (obj q) = |s_fr M v * amp 5 (s_fa M v) q|
  rw [pair, nn_comm, nn_smul, nn_comm, abs_mul, abs_of_nonneg amp_pos]; /-> ⊢ |s_fr M v| * nn (obj (s_fa M v)) (cj 1 (cj S.Om (obj q))) = |s_fr M v| * amp 5 (s_fa M v) q -/ rfl

theorem known_turn (c) (h : c < 8 := by omega) : Le (S.pair (S.turn P c) (obj p) (obj q)) (s_known c p q) := fun l =>
  have k {q} : obj q ≤ Chain.top S s_hi q := iter_mono _ _ (tot_mono fun _ _ => dens_hi)
  (abs_of_nonneg (nn_nonneg ..)).trans_le ((pair_mono obj_pos obj_pos k k).trans (Hyp.known c h p q l))

theorem known_H : Le (amp 3 p q) (s_known 1 p q) := by
  rw [amp, eq_sub_of_add_eq corner_split.symm, corner_K, show corner 4 = _ from add_zero _]; /-> ⊢ Le (S.pair (S.K - S.Rh * S.core P (4 / 2) * S.Lh) (obj p) (obj q)) (s_known 1 p q) -/ exact known_turn 1

def room (r g k : ℕ) : Sq I := ∑ l ∈ range 3, s_cr r g l ^ 2 • dens (s_q r g l % 40) k
def group (H : Sq (V I)) (r g : ℕ) : ℝ := √(∑ l ∈ range 3, (s_cr r g l * nn H (obj (s_q r g l))) ^ 2)

theorem group_le {F} (h : 0 ≤ H) (a : s_at r g n = 1) (f : F ≤ tot (room r g)) : nn H (S.pull n F) ≤ group H r g := by
  have : tot (room r g) = ∑ l ∈ range 3, s_cr r g l ^ 2 • tot (dens (s_q r g l % 40)) := by
    simp only [tot, room, cj_sum, cj_smul, Finset.smul_sum]; /-> ⊢ ∑ k ∈ range 32, ∑ x ∈ range 3, s_cr r g x ^ 2 • cj (S.atom k)ᵀ (dens (s_q r g x % 40) k) = ∑ l ∈ range 3, ∑ x ∈ range 32, s_cr r g l ^ 2 • cj (S.atom x)ᵀ (dens (s_q r g l % 40) x) -/ exact sum_comm
  refine (nn_mono h (iter_mono _ n (this ▸ f))).trans_eq (congrArg Real.sqrt ?_)
  --> ⊢ (H * (push fun s => (dbl S.A s)ᵀ)^[n] (∑ l ∈ range 3, s_cr r g l ^ 2 • tot (dens (s_q r g l % 40)))).trace = ∑ l ∈ range 3, (s_cr r g l * nn H (obj (s_q r g l))) ^ 2
  simp only [mul_pow, nn_sq h obj_pos]
  --> ⊢ … = ∑ x ∈ range 3, s_cr r g x ^ 2 * (H * obj (s_q r g x)).trace
  simp [sum_range_succ, iter_add, iter_smul, mul_add, obj, pull, flag a]

theorem slots_le (s) (c : s ⊆ range 32) : ∑ k ∈ s, cj (S.atom k)ᵀ (room r g k) ≤ tot (room r g) :=
  sum_le_sum_of_subset_of_nonneg c fun _ _ _ => cj_pos _ (sum_nonneg fun _ _ => smul_pos (sq_nonneg _) dens_pos)

theorem slot_le {F} (h : 0 ≤ H) (a : s_at r g n = 1) (c : k < 32) (f : F ≤ room r g k) : nn H (S.pull n (cj (S.atom k)ᵀ F)) ≤ group H r g :=
  group_le h a <| (cj_mono _ f).trans <| by simpa using slots_le {k} (by simpa)

theorem room_le {u : I → ℝ} (h : ∀ i, u i ≤ s_room r g k i) :
    s_cr r g 0 ^ 2 • (dens (s_q r g 0 % 40) k - dg (lo (s_q r g 0 % 40) k)) + diagonal u ≤ room r g k := by
  refine (add_le_add (single_le_sum (f := fun l => s_cr r g l ^ 2 • (dens (s_q r g l % 40) k - dg (lo (s_q r g l % 40) k)))
    (fun _ _ => smul_pos (sq_nonneg _) (sub_nonneg.2 lo_dens)) (mem_range.2 three_pos)) (diag_le h)).trans_eq ?_
  --> ⊢ (∑ x ∈ range 3, s_cr r g x ^ 2 • (dens (s_q r g x % 40) k - dg (lo (s_q r g x % 40) k)) + diagonal fun i => s_room r g k ↑i) = room r g k
  ext i j; /-> i j : I  ⊢ … i j = room r g k i j -/ by_cases e : i = j <;> simp [room, s_room, dg, lo, Matrix.sum_apply, mul_sub, mul_pow, e]

theorem room_le' {u : I → ℝ} (h : ∀ i, u i ≤ s_room r g k i) : diagonal u ≤ room r g k :=
  (le_add_of_nonneg_left (smul_pos (sq_nonneg _) (sub_nonneg.2 lo_dens))).trans (room_le h)

theorem cover_ok (h : s_cover r g k x j y = 1) : x • lev j + y • lev 0 ≤ room r g k := by
  unfold s_cover at h; extract_lets c at h
  --> c : ℝ
  --> h : (if x = 0 ∧ y = 0 ∨ 0 ≤ x ∧ 0 ≤ y ∧ ∀ sv_i < s_chi, (x - c) * s_u j sv_i ^ 2 + y * s_u 0 sv_i ^ 2 + c * s_w j sv_i ^ 2 ≤ s_room r g k sv_i then 1 else 0) = 1
  obtain ⟨rfl, rfl⟩ | ⟨x0, y0, h⟩ := flag h
  --> h : (if 0 = 0 ∧ 0 = 0 ∨ 0 ≤ 0 ∧ 0 ≤ 0 ∧ ∀ sv_i < s_chi, (0 - c) * s_u j sv_i ^ 2 + 0 * s_u 0 sv_i ^ 2 + c * s_w j sv_i ^ 2 ≤ s_room r g k sv_i then 1 else 0) = 1
  --> ⊢ 0 • lev j + 0 • lev 0 ≤ room r g k
  · simpa using room_le' (r := r) (g := g) (k := k) (u := 0) fun _ => sum_nonneg fun _ _ => sq_nonneg _
  --> x0 : 0 ≤ x;  y0 : 0 ≤ y
  --> h : ∀ sv_i < s_chi, (x - c) * s_u j sv_i ^ 2 + y * s_u 0 sv_i ^ 2 + c * s_w j sv_i ^ 2 ≤ s_room r g k sv_i
  refine le_trans ?_ (room_le fun i => h i (lt i))
  --> ⊢ x • lev j + y • lev 0 ≤ s_cr r g 0 ^ 2 • (dens (s_q r g 0 % 40) k - dg (lo (s_q r g 0 % 40) k)) + diagonal fun i => (x - c) * s_u j ↑i ^ 2 + y * s_u 0 ↑i ^ 2 + c * s_w j ↑i ^ 2
  have ⟨a, b⟩ : 0 ≤ x - c ∧ c • (lev j - dg fun i : I => s_w j i) ≤ s_cr r g 0 ^ 2 • (dens (s_q r g 0 % 40) k - dg (lo (s_q r g 0 % 40) k)) := by
    unfold c; split_ifs with e
    --> e : s_d (s_q r g 0 % 40) k = j
    --> ⊢ 0 ≤ x - min x ((s_cr r g 0 * s_t (s_q r g 0 % 40) k) ^ 2) ∧ min x ((s_cr r g 0 * s_t (s_q r g 0 % 40) k) ^ 2) • (lev j - dg fun i => s_w j ↑i) ≤ …
    · refine ⟨by simp, (smul_le' (min_le_right ..) (sub_nonneg.2 (lo_le j))).trans_eq ?_⟩
      --> ⊢ … ^ 2 • (lev j - dg fun i => s_w j ↑i) = …
      rw [mul_pow, mul_smul, smul_sub, ← dg_smul, ← e]; /-> ⊢ s_cr r g 0 ^ 2 • (s_t (s_q r g 0 % 40) k ^ 2 • lev (s_d (s_q r g 0 % 40) k) - dg fun x => s_t (s_q r g 0 % 40) k * s_w (s_d (s_q r g 0 % 40) k) ↑x) = … -/ rfl
    --> e : ¬s_d (s_q r g 0 % 40) k = j  ⊢ 0 ≤ x - 0 ∧ 0 • (lev j - dg fun i => s_w j ↑i) ≤ …
    · simpa [x0] using smul_pos (sq_nonneg _) (sub_nonneg.2 lo_dens)
  grw [← b, show x • lev j = c • lev j + (x - c) • lev j by module, smul_le a (le_hi j), smul_le y0 (le_hi 0)]
  --> ⊢ ((c • lev j + (x - c) • dg fun i => s_u j ↑i) + y • dg fun i => s_u 0 ↑i) ≤ c • (lev j - dg fun i => s_w j ↑i) + …
  refine le_of_eq (Matrix.ext fun i j => ?_); by_cases e : i = j <;> simp [dg, e]; ring

theorem step_ok (h : s_step r g k = 1) : (push fun s => (S.A s)ᵀ)^[g] (dens (s_lhs r % 40) (s_arg r)) ≤ room r g k := by
  rw [s_step, s_rung] at h
  obtain ⟨a, x0, y0, b, c⟩ := flag h
  --> a : s_l r g < s_NL;  x0 : 0 ≤ s_a r g 0;  y0 : 0 ≤ s_a r g 1
  --> b : s_d (s_lhs r % 40) (s_arg r) = s_l r g ∧ s_t (s_lhs r % 40) (s_arg r) ^ 2 ≤ s_a r g 0 ∨ ∀ sv_i < s_chi, (s_t (s_lhs r % 40) (s_arg r) * s_u (s_d (s_lhs r % 40) (s_arg r)) sv_i) ^ 2 ≤ s_a r g 0 * s_w (s_l r g) sv_i ^ 2 + s_a r g 1 * s_w 0 sv_i ^ 2
  --> c : s_cover r g k (s_a r g 0 * s_rate (s_l r g) ^ g) (s_l r g) (s_leak (s_l r g) (s_a r g 0) (s_a r g 1) g) = 1
  refine le_trans ?_ (cover_ok c)
  --> ⊢ … ≤ (s_a r g 0 * s_rate (s_l r g) ^ g) • lev (s_l r g) + s_leak (s_l r g) (s_a r g 0) (s_a r g 1) g • lev 0
  clear h c; generalize s_l r g = l, s_a r g 0 = x, s_a r g 1 = y at *
  --> l : ℕ;  x y : ℝ;  a : l < s_NL;  x0 : 0 ≤ x;  y0 : 0 ≤ y
  --> b : s_d (s_lhs r % 40) (s_arg r) = l ∧ s_t (s_lhs r % 40) (s_arg r) ^ 2 ≤ x ∨ ∀ sv_i < s_chi, … ≤ x * s_w l sv_i ^ 2 + y * s_w 0 sv_i ^ 2
  --> ⊢ … ≤ (x * s_rate l ^ g) • lev l + s_leak l x y g • lev 0
  have ⟨r0, g0⟩ := Net.s_levels facts 0 (by omega)
  --> r0 : 0 ≤ s_rate 0;  g0 : 0 ≤ s_gain 0
  have ⟨r1, g1⟩ := Net.s_levels facts l a
  --> r1 : 0 ≤ s_rate l;  g1 : 0 ≤ s_gain l
  refine And.right (a := 0 ≤ s_leak l x y g) ?_
  --> ⊢ 0 ≤ s_leak l x y g ∧ …
  induction g with (rw [s_leak]; simp only [Nat.succ_ne_zero, ↓reduceIte, Nat.add_sub_cancel, pow_zero, mul_one])
  | zero =>
    --> ⊢ 0 ≤ y ∧ (push fun s => (S.A s)ᵀ)^[0] (dens (s_lhs r % 40) (s_arg r)) ≤ x • lev l + y • lev 0
    refine ⟨y0, b.elim (fun e => le_add_of_le_of_nonneg (e.1 ▸ smul_le' e.2 lev_pos) (smul_pos y0 lev_pos)) fun b => ?_⟩
    --> b : ∀ sv_i < s_chi, (s_t (s_lhs r % 40) (s_arg r) * s_u (s_d (s_lhs r % 40) (s_arg r)) sv_i) ^ 2 ≤ x * s_w l sv_i ^ 2 + y * s_w 0 sv_i ^ 2
    --> ⊢ (push fun s => (S.A s)ᵀ)^[0] (dens (s_lhs r % 40) (s_arg r)) ≤ x • lev l + y • lev 0
    grw [← smul_le x0 (lo_le _), ← smul_le y0 (lo_le _)]
    --> ⊢ … ≤ (x • dg fun i => s_w l ↑i) + y • dg fun i => s_w 0 ↑i
    simp only [dg, ← diagonal_smul, diagonal_add]; /-> ⊢ … ≤ diagonal fun i => (x • fun i => s_w l ↑i ^ 2) i + (y • fun i => s_w 0 ↑i ^ 2) i -/ exact dens_hi.trans (diag_le fun i => b i (lt i))
  | succ g ih =>
    --> ih : 0 ≤ s_leak l x y g ∧ (push fun s => (S.A s)ᵀ)^[g] (dens (s_lhs r % 40) (s_arg r)) ≤ (x * s_rate l ^ g) • lev l + s_leak l x y g • lev 0
    --> ⊢ 0 ≤ s_leak l x y g * (s_rate 0 + s_gain 0) + x * s_rate l ^ g * s_gain l ∧ (push fun s => (S.A s)ᵀ)^[g + 1] (dens (s_lhs r % 40) (s_arg r)) ≤ (x * s_rate l ^ (g + 1)) • lev l + (s_leak l x y g * (s_rate 0 + s_gain 0) + x * s_rate l ^ g * s_gain l) • lev 0
    have ⟨z, ih⟩ := ih
    --> z : 0 ≤ s_leak l x y g
    --> ih : (push fun s => (S.A s)ᵀ)^[g] (dens (s_lhs r % 40) (s_arg r)) ≤ (x * s_rate l ^ g) • lev l + s_leak l x y g • lev 0
    refine ⟨by positivity, ?_⟩
    --> ⊢ (push fun s => (S.A s)ᵀ)^[g + 1] (dens (s_lhs r % 40) (s_arg r)) ≤ (x * s_rate l ^ (g + 1)) • lev l + (s_leak l x y g * (s_rate 0 + s_gain 0) + x * s_rate l ^ g * s_gain l) • lev 0
    grw [Function.iterate_succ_apply', ih, push_add, push_smul, push_smul, smul_le z (Hyp.ladder 0 (by omega)),
      smul_le (mul_nonneg x0 (pow_nonneg r1 g)) (Hyp.ladder l a)]
    --> ⊢ (x * s_rate l ^ g) • (s_rate l • lev l + s_gain l • lev 0) + s_leak l x y g • (s_rate 0 • lev 0 + s_gain 0 • lev 0) ≤ …
    exact le_of_eq (by module)

theorem only_ok (h : s_only b k = 1) (c : k < 32) : tot (dens b) = cj (S.atom k)ᵀ (dens b k) :=
  sum_eq_single_of_mem k (mem_range.2 c) fun j a e => by simp [dens, (flag h j (mem_range.1 a)).resolve_left e]

theorem again_le {M N} (h : 0 ≤ H) (e : s_again r g k = 1) (f : S.Fac M (1 * lo (s_q r g 0) · ·) (1 * lo (s_l r g) · ·))
    (u : ∀ a < 40, Le (S.pair N (obj a) (obj (s_lhs r))) (s_known k a (s_lhs r))) : S.pair (M * N) (cj S.Om H) (obj (s_lhs r)) ≤ group H r g := by
  obtain ⟨a, b, c, d⟩ := flag e
  --> a : s_q r g 0 < 40;  b : s_l r g < 40;  c : s_known k (s_l r g) (s_lhs r) < 2147483648
  --> d : s_val (s_known k (s_l r g) (s_lhs r)) ≤ s_cr r g 0
  simp only [one_mul] at f
  --> f : S.Fac M (fun x1 x2 => lo (s_q r g 0) x1 x2) fun x1 x2 => lo (s_l r g) x1 x2
  have := mirror.prod (Cpl.mono f (lo_obj a) (lo_obj b)) (cj_pos S.Om h) (cj_pos (S.Om * (N * S.Om)) (obj_pos (q := s_lhs r)))
  --> this : S.pair M (cj S.Om H) (cj (S.Om * (N * S.Om)) (obj (s_lhs r))) ≤ S.pair 1 (cj S.Om H) (obj (s_q r g 0)) * S.pair 1 (obj (s_l r g)) (cj (S.Om * (N * S.Om)) (obj (s_lhs r)))
  rw [pair_eq (G := obj _)] at this
  --> this : … ≤ nn (cj (1 * S.Om)ᵀ (cj S.Om H)) (obj (s_q r g 0)) * …
  simp only [pair, cj_cj, one_mul, Om_tr, mirror.Om_Om, mirror.Om_Om', cj_one, mul_assoc] at this u ⊢
  --> this : nn (cj S.Om H) (cj (M * (N * S.Om)) (obj (s_lhs r))) ≤ nn H (obj (s_q r g 0)) * nn (obj (s_l r g)) (cj (N * S.Om) (obj (s_lhs r)))
  --> u : ∀ a < 40, Le (nn (obj a) (cj (N * S.Om) (obj (s_lhs r)))) (s_known k a (s_lhs r))
  --> ⊢ nn (cj S.Om H) (cj (M * (N * S.Om)) (obj (s_lhs r))) ≤ group H r g
  refine Real.le_sqrt_of_sq_le (le_trans ?_ (single_le_sum (fun _ _ => sq_nonneg _) (mem_range.2 three_pos)))
  --> ⊢ nn (cj S.Om H) (cj (M * (N * S.Om)) (obj (s_lhs r))) ^ 2 ≤ (s_cr r g 0 * nn H (obj (s_q r g 0))) ^ 2
  rw [mul_comm (s_cr ..)]; /-> ⊢ nn (cj S.Om H) (cj (M * (N * S.Om)) (obj (s_lhs r))) ^ 2 ≤ (nn H (obj (s_q r g 0)) * s_cr r g 0) ^ 2 -/ exact pow_le_pow_left₀ (nn_nonneg ..) (this.trans (mul_le_mul_of_nonneg_left ((le_of_abs_le (u _ b c)).trans d) (nn_nonneg ..))) 2

theorem rule_ok (h : 0 ≤ H) (p : r < s_NR) : Rule (fun q => nn H (obj q)) r := by
  have k := flag (Net.s_rules facts r p).1
  refine (abs_of_nonneg (nn_nonneg ..)).trans_le (?_ : _ ≤ ∑ g ∈ _, group H r g)
  --> ⊢ nn H (obj (s_lhs r)) ≤ ∑ g ∈ range (s_len r), group H r g
  split_ifs at k <;> obtain ⟨e, a, b⟩ := k <;> simp only [e, sum_range_succ, sum_range_zero, zero_add]
  --> h✝ : s_kind r = 0;  e : s_len r = 1;  a : s_at r 0 (s_lhs r / 40) = 1
  --> b : ∀ sv_k < 32, s_cover r 0 sv_k (s_t (s_lhs r % 40) sv_k ^ 2) (s_d (s_lhs r % 40) sv_k) 0 = 1
  --> ⊢ nn H (obj (s_lhs r)) ≤ group H r 0
  · exact group_le h a (tot_mono fun k c => by simpa [dens] using cover_ok (b k c))
  --> h✝¹ : ¬s_kind r = 0;  h✝ : s_kind r = 1;  e : s_len r = s_lhs r / 40 + 1
  --> a : s_only (s_lhs r % 40) (s_arg r) = 1
  --> b : s_at r (s_lhs r / 40) 0 = 1 ∧ s_step r (s_lhs r / 40) (s_arg r) = 1 ∧ (s_arg r = 17 ∨ s_arg r = 0 ∧ ∀ sv_g < s_lhs r / 40, s_at r sv_g (s_lhs r / 40 - 1 - sv_g) = 1 ∧ ∀ sv_k < 6, s_step r sv_g (18 + sv_k) = 1)
  --> ⊢ nn H (obj (s_lhs r)) ≤ ∑ x ∈ range (s_lhs r / 40), group H r x + group H r (s_lhs r / 40)
  · obtain ⟨b, c, d⟩ := b
    --> b : s_at r (s_lhs r / 40) 0 = 1;  c : s_step r (s_lhs r / 40) (s_arg r) = 1
    --> d : s_arg r = 17 ∨ s_arg r = 0 ∧ ∀ sv_g < s_lhs r / 40, s_at r sv_g (s_lhs r / 40 - 1 - sv_g) = 1 ∧ ∀ sv_k < 6, s_step r sv_g (18 + sv_k) = 1
    have e := slot_le h b (by omega) (step_ok c)
    --> e : nn H (S.pull 0 (cj (S.atom (s_arg r))ᵀ ((push fun s => (S.A s)ᵀ)^[s_lhs r / 40] (dens (s_lhs r % 40) (s_arg r))))) ≤ group H r (s_lhs r / 40)
    rw [pull, Function.iterate_zero_apply] at e
    --> e : nn H … ≤ group H r (s_lhs r / 40)
    grw [obj, only_ok a (by omega), pull, telescope _ _ (A := fun s => (S.A s)ᵀ) (T := (S.atom (s_arg r))ᵀ)
      (E := fun s => (S.atom (s_arg r) * dbl S.A s - S.A s * S.atom (s_arg r))ᵀ) (by simp) h dens_pos, e]
    --> ⊢ ∑ i ∈ range (s_lhs r / 40), nn H ((push fun s => (dbl S.A s)ᵀ)^[s_lhs r / 40 - 1 - i] (push (fun s => (S.atom (s_arg r) * dbl S.A s - S.A s * S.atom (s_arg r))ᵀ) ((push fun s => (S.A s)ᵀ)^[i] (dens (s_lhs r % 40) (s_arg r))))) + group H r (s_lhs r / 40) ≤ …
    gcongr with g k
    --> g : ℕ;  k : g ∈ range (s_lhs r / 40)
    --> ⊢ nn H ((push fun s => (dbl S.A s)ᵀ)^[s_lhs r / 40 - 1 - g] (push … ((push fun s => (S.A s)ᵀ)^[g] (dens (s_lhs r % 40) (s_arg r))))) ≤ group H r g
    obtain d | ⟨d, k'⟩ := d
    --> d : s_arg r = 17
    · simp [d, atom, blk_dbl, nn_iter]; /-> ⊢ nn ((push fun s => dbl S.A s)^[s_lhs r / 40 - 1 - g] H) (push (fun s => 0) ((push fun s => (S.A s)ᵀ)^[g] (dens (s_lhs r % 40) 17))) ≤ group H r g -/ simp [push, cj, nn, group]
    --> d : s_arg r = 0
    --> k' : ∀ sv_g < s_lhs r / 40, s_at r sv_g (s_lhs r / 40 - 1 - sv_g) = 1 ∧ ∀ sv_k < 6, s_step r sv_g (18 + sv_k) = 1
    obtain ⟨x, y⟩ := k' g (mem_range.1 k)
    --> x : s_at r g (s_lhs r / 40 - 1 - g) = 1;  y : ∀ sv_k < 6, s_step r g (18 + sv_k) = 1
    refine group_le h x (le_trans ?_ (slots_le (Ico 18 24) (by decide)))
    --> ⊢ push … … ≤ ∑ k ∈ Ico 18 24, cj (S.atom k)ᵀ (room r g k)
    rw [sum_Ico_eq_sum_range, sum_range]
    --> ⊢ … ≤ ∑ i, cj (S.atom (18 + ↑i))ᵀ (room r g (18 + ↑i))
    refine sum_le_sum fun s _ => le_of_eq_of_le ?_ (cj_mono _ (step_ok (y s s.2)))
    --> s : Fin 6;  x✝ : s ∈ univ
    --> ⊢ cj (… s) … = cj (S.atom (18 + ↑s))ᵀ ((push fun s => (S.A s)ᵀ)^[g] (dens (s_lhs r % 40) (s_arg r)))
    rw [d]; congr 2; /-> ⊢ (fun s => (S.atom 0 * dbl S.A s - S.A s * S.atom 0)ᵀ) s = (S.atom (18 + ↑s))ᵀ -/ fin_cases s <;> rfl
  --> h✝² : ¬s_kind r = 0;  h✝¹ : ¬s_kind r = 1;  h✝ : s_kind r = 2;  e : s_len r = 2
  --> a : s_again r 0 2 = 1
  --> b : s_again r 1 0 = 1 ∧ s_fac 5 0 0 1 (s_q r 0 0) 1 (s_l r 0) = 1 ∧ s_inv 1 (s_q r 1 0) 0 1 (s_l r 1) 3 = 1
  --> ⊢ nn H (obj (s_lhs r)) ≤ group H r 0 + group H r 1
  · grw [← again_le h a (fac_ok b.2.1) fun _ _ => known_turn 2, ← again_le h b.1 (mirror.fac_Y (inv_ok b.2.2)) fun _ _ => known_turn 0]
    --> ⊢ nn H (obj (s_lhs r)) ≤ S.pair (corner 5 * S.turn P 2) (cj S.Om H) (obj (s_lhs r)) + S.pair (S.Rh * S.Y * S.turn P 0) (cj S.Om H) (obj (s_lhs r))
    refine le_of_eq_of_le ?_ (nn_tri' _ (cj_pos _ h) (cj_pos _ obj_pos) _)
    --> ⊢ nn H (obj (s_lhs r)) = nn (cj S.Om H) (cj (corner 5 * S.turn P 2 + S.Rh * S.Y * S.turn P 0) (cj S.Om (obj (s_lhs r))))
    simp [corner_one, turn, Q, nn_cj, cj_cj, mirror.Om_Om]
  --> h✝² : ¬s_kind r = 0;  h✝¹ : ¬s_kind r = 1;  h✝ : ¬s_kind r = 2;  e : s_len r = 2
  --> a : s_only (s_lhs r % 40) 2 = 1
  --> b : s_at r 0 (s_lhs r / 40) = 1 ∧ s_at r 1 (s_lhs r / 40) = 1 ∧ s_arg r < s_NO ∧ s_om (s_arg r) = 4 ∧ ∀ sv_i < s_chi, s_hi (s_lhs r % 40) 2 sv_i ^ 2 ≤ s_oa (s_arg r) sv_i ^ 2 ∧ s_ob (s_arg r) sv_i ^ 2 ≤ s_room r 0 0 sv_i ∧ s_oa (s_arg r) sv_i ^ 2 ≤ s_room r 1 31 sv_i
  --> ⊢ nn H (obj (s_lhs r)) ≤ group H r 0 + group H r 1
  · obtain ⟨b, c, o, m, d⟩ := b
    --> b : s_at r 0 (s_lhs r / 40) = 1;  c : s_at r 1 (s_lhs r / 40) = 1;  o : s_arg r < s_NO
    --> m : s_om (s_arg r) = 4
    --> d : ∀ sv_i < s_chi, s_hi (s_lhs r % 40) 2 sv_i ^ 2 ≤ s_oa (s_arg r) sv_i ^ 2 ∧ s_ob (s_arg r) sv_i ^ 2 ≤ s_room r 0 0 sv_i ∧ s_oa (s_arg r) sv_i ^ 2 ≤ s_room r 1 31 sv_i
    have u := fun i : I => d i (lt i)
    --> u : ∀ (i : I), s_hi (s_lhs r % 40) 2 ↑i ^ 2 ≤ s_oa (s_arg r) ↑i ^ 2 ∧ s_ob (s_arg r) ↑i ^ 2 ≤ s_room r 0 0 ↑i ∧ s_oa (s_arg r) ↑i ^ 2 ≤ s_room r 1 31 ↑i
    grw [← slot_le (k := 0) h b (by omega) ((Hyp.ops _ o).trans (room_le' fun i => (u i).2.1)),
      ← slot_le (k := 31) h c (by omega) (room_le' fun i => (u i).2.2), obj, only_ok a (by omega), m, cj_cj, ← transpose_mul]
    --> ⊢ nn H (S.pull (s_lhs r / 40) (cj (S.atom 2)ᵀ (dens (s_lhs r % 40) 2))) ≤ nn H (S.pull (s_lhs r / 40) (cj (S.core P 4 * S.atom 0)ᵀ (dg fun i => s_oa (s_arg r) ↑i))) + nn H (S.pull (s_lhs r / 40) (cj (S.atom 31)ᵀ (diagonal fun i => s_oa (s_arg r) ↑i ^ 2)))
    simp only [pull, nn_iter]
    --> ⊢ nn ((push fun s => (dbl S.A s)ᵀᵀ)^[s_lhs r / 40] H) … ≤ nn ((push fun s => (dbl S.A s)ᵀᵀ)^[s_lhs r / 40] H) … + nn ((push fun s => (dbl S.A s)ᵀᵀ)^[s_lhs r / 40] H) …
    refine le_trans ?_ (nn_tri' _ (iter_pos _ _ h) (dg_pos _) _)
    --> ⊢ … ≤ nn … (cj ((S.core P 4 * S.atom 0)ᵀ + (S.atom 31)ᵀ) (dg fun i => s_oa (s_arg r) ↑i))
    rw [← transpose_add, show S.atom 2 = _ from S.L_eq]
    --> ⊢ nn … (cj (S.C * S.D' * S.C * S.Lh + blk 6 * S.DD)ᵀ (dens (s_lhs r % 40) 2)) ≤ nn … (cj (S.core P 4 * S.atom 0 + S.atom 31)ᵀ (dg fun i => s_oa (s_arg r) ↑i))
    exact nn_mono (iter_pos _ _ h) (cj_mono _ (dens_hi.trans (diag_le fun i => (u i).1)))

end
end Side
end

section -- Side.Table
/-! The tables of sides, half rings and rings bound what they should. -/
namespace Side
open Matrix hiding J
open Numerics TN FL Finset Sys
open Hyp (S facts mirror)
noncomputable section
set_option maxHeartbeats 100000
variable [Hyp] {k m n p q v A B C D M : ℕ} {β : ℝ}

theorem amp_best {get u} (a : ∀ q, Le (amp M p q) (get q)) : Le (amp M p q) (best get q u) := best_le facts (fun n r h => by
  --> ⊢ Rule (fun q => amp M p (40 * n + q)) r
  simp only [amp, pair_eq, obj_shift, pull, nn_iter]; exact rule_ok (iter_pos _ _ (cj_pos _ obj_pos)) h) a q u

theorem amp_slide (p q) : amp 5 p q = amp 5 (p % 40) (40 * (p / 40) + q) := by
  rw [amp, amp, obj_split p, obj_shift]; /-> ⊢ S.pair (corner 5) (S.pull (p / 40) (obj (p % 40))) (obj q) = S.pair (corner 5) (obj (p % 40)) (S.pull (p / 40) (obj q)) -/ exact mirror.pair_pull

theorem amp_keyS : amp 5 (s_keyS p q % 40) (s_keyS p q / 40) = amp 5 p q := by
  unfold s_keyS; obtain h | h := le_total (p % 40) (q % 40)
  --> h : p % 40 ≤ q % 40
  --> ⊢ amp 5 ((40 * (40 * (p / 40 + q / 40) + max (p % 40) (q % 40)) + min (p % 40) (q % 40)) % 40) ((40 * (40 * (p / 40 + q / 40) + max (p % 40) (q % 40)) + min (p % 40) (q % 40)) / 40) = amp 5 p q
  · rw [amp_slide p]; /-> ⊢ … = amp 5 (p % 40) (40 * (p / 40) + q) -/ congr 1 <;> omega
  --> h : q % 40 ≤ p % 40
  --> ⊢ amp 5 ((40 * (40 * (p / 40 + q / 40) + max (p % 40) (q % 40)) + min (p % 40) (q % 40)) % 40) ((40 * (40 * (p / 40 + q / 40) + max (p % 40) (q % 40)) + min (p % 40) (q % 40)) / 40) = amp 5 p q
  · rw [amp_comm (p := p), amp_slide q]; /-> ⊢ … = amp 5 (q % 40) (40 * (q / 40) + p) -/ congr 1 <;> omega

theorem side_le (p q) : Le (amp 5 p q) (s_S (s_keyS p q)) := by
  rw [← amp_keyS]
  --> ⊢ Le (amp 5 (s_keyS p q % 40) (s_keyS p q / 40)) (s_S (s_keyS p q))
  induction s_keyS p q using Nat.strong_induction_on with | _ i ih
  --> i : ℕ;  ih : ∀ m < i, Le (amp 5 (m % 40) (m / 40)) (s_S m)  ⊢ Le (amp 5 (i % 40) (i / 40)) (s_S i)
  have e (p q m) (l : m ≤ q / 40) : Le (amp 5 (p % 40) q) (s_known 0 (40 * m + p % 40) (q - 40 * m)) :=
    (known_turn 0).mono' amp_pos (ge_of_eq ((amp_slide ..).trans (by congr 1 <;> omega)))
  have k (p q) : Le (amp 5 (p % 40) q) _ := .min (show Le _ (s_side (p % 40) q) from e _ _ _ (min_le_right ..)) <|
    amp_best (u := s_mask 2 (p % 40) q) fun q => .guard (c := s_keyS (p % 40) q < i) (x := amp 5 (p % 40) q) fun h => amp_keyS ▸ ih _ h
  --> k : ∀ (p q : ℕ), Le (amp 5 (p % 40) q) (min (s_side (p % 40) q) (best (fun q => if s_keyS (p % 40) q < i then s_S (s_keyS (p % 40) q) else 2147483648) q (s_mask 2 (p % 40) q)))
  have a := k (i / 40) (40 * (i / 40 / 40) + i % 40)
  --> a : Le (amp 5 (i / 40 % 40) (40 * (i / 40 / 40) + i % 40)) (min (s_side (i / 40 % 40) (40 * (i / 40 / 40) + i % 40)) (best (fun q => if s_keyS (i / 40 % 40) q < i then s_S (s_keyS (i / 40 % 40) q) else 2147483648) (40 * (i / 40 / 40) + i % 40) (s_mask 2 (i / 40 % 40) (40 * (i / 40 / 40) + i % 40))))
  rw [← amp_slide, amp_comm] at a
  --> a : Le (amp 5 (i % 40) (i / 40)) …
  exact Le.of_eq (.guard fun _ : i % 40 ≤ i / 40 % 40 => .min (k i (i / 40)) a) (defeq% s_S.eq_def i)

theorem prod_le (m : M < 8 := by omega) : Le (amp M p q) (s_prod M p q) := by
  have k (v) (h : v < 4) : Le (amp M p q) (s_prod1 M p q v) := fun k =>
    ((side_le _ _).mul fun _ => (abs_of_pos (val_pos _)).le).mono' amp_pos (split_le m h (fun _ => side_le _ _) (mul_lt k).2 obj_pos) k
  refine .min (.min ?_ ?_) (.min ?_ ?_) <;> exact k _ (by omega)

theorem cap_le (w : ℕ → I → ℝ) {Y} (h : Y ≤ dg (w 2)) : cj S.Lᵀ Y ≤ S.sink w := (cj_mono _ h).trans <|
  single_le_sum (a := 2) (f := fun k => cj (S.atom k)ᵀ (dg (w k))) (fun _ _ => cj_pos _ (dg_pos _)) (by decide)

theorem direct_le : Le (amp 1 p q) (s_direct p q) := .min (by rw [amp, corner_K]; exact known_turn 3) <| .guard fun h k => by
  --> ⊢ |amp 1 p q| ≤ val (s_mul (s_zc p) (s_S (s_keyS (s_zt p) q)))
  obtain ⟨a, b, c, d⟩ := (Net.s_types facts p h).2.resolve_left (mul_lt k).1.not_ge
  --> a : s_zt p < 40;  b : s_code (s_zr p) (s_zc p) = 1;  c : s_only p 17 = 1
  --> d : ∀ sv_i < s_chi, s_hi p 17 sv_i ^ 2 ≤ (s_zr p * s_lo (s_zt p) 2 sv_i) ^ 2
  refine le_trans ?_ ((Le.code b).mul (side_le _ _) k)
  --> ⊢ |amp 1 p q| ≤ |s_zr p * amp 5 (s_zt p) q|
  simp only [abs_mul, abs_of_nonneg amp_pos]
  --> ⊢ amp 1 p q ≤ |s_zr p| * amp 5 (s_zt p) q
  rw [amp, amp, pair, pair, corner_K, corner_one, cj_one, nn_cj, nn_comm, nn_comm (H := obj _), ← nn_smul,
    obj_eq h, only_ok c (by omega), cj_cj _ _ (dens _ _), ← transpose_mul, show S.atom 17 = blk 6 from rfl, K_blk]
  --> ⊢ nn (cj S.Om (obj q)) (cj S.Lᵀ (dens p 17)) ≤ nn (cj S.Om (obj q)) (s_zr p ^ 2 • obj (s_zt p))
  refine nn_mono (cj_pos _ obj_pos) (le_trans ?_ (smul_le (sq_nonneg _) (lo_obj a)))
  --> ⊢ cj S.Lᵀ (dens p 17) ≤ s_zr p ^ 2 • S.sink (lo (s_zt p))
  rw [← sink_smul]
  --> ⊢ cj S.Lᵀ (dens p 17) ≤ S.sink fun k i => s_zr p * lo (s_zt p) k i
  exact cap_le _ (dens_hi.trans (diag_le fun i => d i (Hyp.lt i)))

theorem amp_tri (e : corner A = corner B + corner C) (b : Le (amp B p q) m) (c : Le (amp C p q) n) :
    Le (amp A p q) (s_add m n) := (b.add facts c).mono' amp_pos <| by rw [amp, e]; /-> ⊢ S.pair (corner B + corner C) (obj p) (obj q) ≤ amp B p q + amp C p q -/ exact nn_tri' _ obj_pos (cj_pos _ obj_pos) _

theorem cell_le {N t} {T : ℕ → ℕ} {init : ℕ → ℕ → ℕ} (a : ∀ p q, Le (amp M p q) (init p q)) (m : M ≠ 0 ∧ M < 8) (e : ∀ i, T i =
    letI view p q := min (if s_mask t p q % 2 = 1 then init p q else 2147483648)
      (best (fun q => if s_key N p q < i ∧ min p q < N then T (s_key N p q) else 2147483648) q (s_mask t p q))
    if i % N ≤ i / N then min (view (i / N) (i % N)) (view (i % N) (i / N)) else 2147483648) (h : min p q < N) :
    Le (amp M p q) (T (s_key N p q)) := by
  have c {p q} := amp_comm (p := p) (q := q) m.1 m.2
  --> c : ∀ {p q : ℕ}, amp M p q = amp M q p
  have key {p q} (h : min p q < N) : amp M (s_key N p q / N) (s_key N p q % N) = amp M p q := by
    simp [s_key, Nat.mul_add_div, h.pos, Nat.mod_eq_of_lt h, Nat.div_eq_of_lt h]
    --> ⊢ amp M (max p q) (min p q) = amp M p q
    obtain h | h := le_total p q <;> simp [h]; /-> h : p ≤ q  ⊢ amp M q p = amp M p q -/ exact c
  rw [← key h]
  --> ⊢ Le (amp M (s_key N p q / N) (s_key N p q % N)) (T (s_key N p q))
  induction s_key N p q using Nat.strong_induction_on with | _ i ih
  --> i : ℕ;  ih : ∀ m < i, Le (amp M (m / N) (m % N)) (T m)  ⊢ Le (amp M (i / N) (i % N)) (T i)
  rw [e]; refine .guard fun _ => .min ?_ (c ▸ ?_) <;>
    exact .min (.guard fun _ => a _ _) (amp_best fun q => .guard fun h => key h.2 ▸ ih _ h.1)

theorem warm_le : Le (amp 3 p q) (s_getH p q) := .guard fun h => cell_le (t := 1) (init := s_initH)
  (fun p q => .min (.min known_H (by rw [amp_comm]; exact known_H)) (amp_tri corner_warm prod_le prod_le)) (by omega) (defeq% s_H.eq_def) h.2

theorem half_le (m : M < 8) : Le (amp M p q) (s_half M p q) := by
  have k (p q) : Le (amp 1 p q) (s_initG p q) := .min (.min direct_le (by rw [amp_comm]; exact direct_le)) (amp_tri corner_split warm_le prod_le)
  refine .min prod_le (.ite ?_ fun _ => .guard ?_) <;> rintro rfl
  --> m : 1 < 8  ⊢ Le (amp 1 p q) (min (s_getG p q) (s_initG p q))
  exacts [.min (.guard fun h => cell_le (t := 0) (T := s_G) k (by omega) (defeq% s_G.eq_def) h.2) (k p q), warm_le]

def loop (A B C D : ℕ) := Z4 (dbl S.A) (dbl S.A) (dbl S.A) (dbl S.A) (corner A) (corner B) (corner C) (corner D)

theorem cut_ok (h : Bulk m n β) (z : max (max A B) (max C D) < 8) (u : v ≤ 4) : Le (loop A B C D m n / β) (s_cut A B C D m n v) := by
  induction v with rw [s_cut]
  --> u : 0 ≤ 4
  --> ⊢ Le (loop A B C D m n / β) (if 0 = 0 then 2147483648 else min (s_cut A B C D m n (0 - 1)) (s_mul (s_piece A B C m n (0 - 1)) (s_piece C D A m n (0 - 1))))
  | zero => exact .big
  | succ v ih =>
    --> ih : v ≤ 4 → Le (loop A B C D m n / β) (s_cut A B C D m n v);  u : v + 1 ≤ 4
    --> ⊢ Le (loop A B C D m n / β) (if v + 1 = 0 then 2147483648 else min (s_cut A B C D m n (v + 1 - 1)) (s_mul (s_piece A B C m n (v + 1 - 1)) (s_piece C D A m n (v + 1 - 1))))
    refine .min (ih (by omega)) fun k => ?_
    --> k : s_mul (s_piece A B C m n (v + 1 - 1)) (s_piece C D A m n (v + 1 - 1)) < 2147483648
    --> ⊢ |loop A B C D m n / β| ≤ val (s_mul (s_piece A B C m n (v + 1 - 1)) (s_piece C D A m n (v + 1 - 1)))
    obtain ⟨-, a, f⟩ := variant (M := A) (by omega) u (mul_lt (mul_lt k).1).1
    --> a : Le (s_fr A v) (s_fc A v)
    --> f : Cpl (obj (s_fb A v)) (S.Om * corner A) (s_fr A v ^ 2 • obj (s_fa A v))
    obtain ⟨-, c, g⟩ := variant (M := C) (by omega) u (mul_lt (mul_lt k).2).1
    --> c : Le (s_fr C v) (s_fc C v)
    --> g : Cpl (obj (s_fb C v)) (S.Om * corner C) (s_fr C v ^ 2 • obj (s_fa C v))
    refine le_trans ?_ ((a.mul (half_le (by omega))).mul (c.mul (half_le (by omega))) k)
    --> ⊢ |loop A B C D m n / β| ≤ |s_fr A v * amp B (40 * m + s_fa A (v + 1 - 1)) (40 * n + s_fb C (v + 1 - 1)) * (s_fr C v * amp D (40 * m + s_fa C (v + 1 - 1)) (40 * n + s_fb A (v + 1 - 1)))|
    rw [abs_div, abs_of_nonneg h.1]
    --> ⊢ |loop A B C D m n| / β ≤ …
    refine div_le_of_le_mul₀ h.1 (abs_nonneg _) ((ring_le _ h _ _ (mirror.cpl f) (mirror.cpl g)).trans_eq ?_)
    --> ⊢ β * (half (dbl S.A) (corner B) (s_fr A v ^ 2 • obj (s_fa A v)) (cj S.Om (obj (s_fb C v))) m n * half (dbl S.A) (corner D) (s_fr C v ^ 2 • obj (s_fa C v)) (cj S.Om (obj (s_fb A v))) m n) = … * β
    simp only [abs_mul, abs_of_nonneg amp_pos, mul_comm β]
    --> ⊢ … * … * β = |s_fr A v| * … * (|s_fr C v| * …) * β
    simp only [mirror.half_eq, amp, obj_shift, pull, iter_smul, pair, nn_comm (H := _ • _), nn_smul, nn_comm (G := cj _ _), Nat.add_sub_cancel]

theorem ring_ok (h : Bulk m n β) (h' : Bulk n m β) (z : max (max A B) (max C D) < 8) : Le (loop A B C D m n / β) (s_ring k A B C D m n) := by
  have r (A B C D m n) : loop A B C D m n = loop B C D A n m := Z4_rot ..
  induction k generalizing A B C D m n with rw [s_ring]
  --> ⊢ Le (loop A B C D m n / β) (if 0 = 0 then min (s_cut A B C D m n 4) (s_cut B C D A n m 4) else min (if A ≠ 1 ∨ m * n ≤ 900 then s_ring (0 - 1) B C D A n m else 2147483648) (if A = 1 then s_add (s_ring (0 - 1) B C D 3 n m) (s_ring (0 - 1) B C D 4 n m) else 2147483648))
  | zero => exact .ite (fun _ => .min (cut_ok h z le_rfl) (by rw [r]; exact cut_ok h' (by omega) le_rfl)) (absurd rfl)
  | succ k ih =>
  --> ih : ∀ {m n A B C D : ℕ}, Bulk m n β → Bulk n m β → max (max A B) (max C D) < 8 → Le (loop A B C D m n / β) (s_ring k A B C D m n)
  --> ⊢ Le (loop A B C D m n / β) (if k + 1 = 0 then min (s_cut A B C D m n 4) (s_cut B C D A n m 4) else min (if A ≠ 1 ∨ m * n ≤ 900 then s_ring (k + 1 - 1) B C D A n m else 2147483648) (if A = 1 then s_add (s_ring (k + 1 - 1) B C D 3 n m) (s_ring (k + 1 - 1) B C D 4 n m) else 2147483648))
  replace ih (A) (a : A < 8) : Le (loop A B C D m n / β) (s_ring k B C D A n m) := by rw [r]; /-> ⊢ Le (loop B C D A n m / β) (s_ring k B C D A n m) -/ exact ih h' h (by omega)
  refine .min (.guard fun _ => ih A (by omega)) (.guard fun e => ?_)
  --> e : A = 1
  --> ⊢ Le (loop A B C D m n / β) (s_add (s_ring (k + 1 - 1) B C D 3 n m) (s_ring (k + 1 - 1) B C D 4 n m))
  rw [Nat.add_sub_cancel]; convert (ih 3 (by omega)).add facts (ih 4 (by omega))
  --> ⊢ loop A B C D m n / β = loop 3 B C D m n / β + loop 4 B C D m n / β
  simp only [e, loop, corner_split, Z4, ev, add_mul, trace_add, mul_add, sum_add_distrib, add_div]

theorem loop_cap (W : Wall (V I)) {ι} [Fintype ι] [DecidableEq ι] (X : Wall ι) (M N : Matrix _ _ ℝ) :
    Z4 W X W (dbl S.A) (corner 0) M N (corner 1) m n = -Z4 W X W S.A S.L M N (dblR S.C S.A) m n := by
  have a : S.K * (blk (ι := I) 6)ᵀ = -dblR S.C S.A := by
    simp [blk_six, transpose_fromCols, K, dblC, dblR, fromBlocks_mul_fromRows, cornXA_eq]
  have b := word_mul (n := n) (W := S.A) (X := dbl S.A) (E := (blk (ι := I) 6)ᵀ) (by simp [blk_six, transpose_fromCols, dbl, fromBlocks_mul_fromRows])
  --> b : ∀ (w : Fin n → Fin 6), word (dbl S.A) w * (blk 6)ᵀ = (blk 6)ᵀ * word S.A w
  simp only [corner_K, show corner 0 = _ from if_pos rfl, Z4, ev, Matrix.mul_assoc, trace_mul_comm (blk (ι := I) 6)ᵀ, b]
  --> ⊢ ∑ x, ∑ x_1, ∑ x_2, ∑ x_3, bulk m n x x_1 x_2 x_3 * (S.L * (word W x * (M * (word X x_1 * (N * (word W x_2 * (S.K * ((blk 6)ᵀ * word S.A x_3)))))))).trace = -∑ x, ∑ x_1, ∑ x_2, ∑ x_3, bulk m n x x_1 x_2 x_3 * (S.L * (word W x * (M * (word X x_1 * (N * (word W x_2 * (dblR S.C S.A * word S.A x_3))))))).trace
  simp [← Matrix.mul_assoc S.K, a]

theorem table_ok (h : ∀ m < s_K, ∀ n < s_K, Bulk m n (s_beta m n)) {a b} (x : a ≤ b) (y : 2 ≤ b) (z : b < s_K) :
    |Link.coef (FL.Z S.A S.C) a b| ≤ s_W a b := by
  have p := one_pos.trans_le (le_max_left 1 (max (s_beta (a - 2) (b - 2)) (s_beta (b - 2) (a - 2))))
  --> p : 0 < max 1 (max (s_beta (a - 2) (b - 2)) (s_beta (b - 2) (a - 2)))
  have k := (Net.s_finite facts).2.1 a (by omega) b z
  --> k : s_index (s_T a b) < 1500
  rw [s_W, ← div_le_iff₀' p]; rw [s_T, if_pos x] at k ⊢
  --> k : s_index (s_ring 4 (if a < 2 then 0 else 1) 1 (if a < 1 then 0 else 1) 1 (a - 2) (b - 2)) < 1500
  --> ⊢ |Link.coef (Z S.A S.C) a b| / max 1 (max (s_beta (a - 2) (b - 2)) (s_beta (b - 2) (a - 2))) ≤ s_pow (s_index (s_ring 4 (if a < 2 then 0 else 1) 1 (if a < 1 then 0 else 1) 1 (a - 2) (b - 2)))
  refine le_of_eq_of_le ?_ ((ring_ok (.mono (h _ (by omega) _ (by omega)) (le_max_of_le_right (b := 1) (le_max_left ..)))
    (.mono (h _ (by omega) _ (by omega)) (le_max_of_le_right (le_max_right ..))) (by split_ifs <;> decide)).pow facts k)
  --> ⊢ … = |loop (if a < 2 then 0 else 1) 1 (if a < 1 then 0 else 1) 1 (a - 2) (b - 2) / max 1 (max (s_beta (a - 2) (b - 2)) (s_beta (b - 2) (a - 2)))|
  rw [abs_div, abs_of_pos p]; congr 1
  --> ⊢ |Link.coef (Z S.A S.C) a b| = |loop (if a < 2 then 0 else 1) 1 (if a < 1 then 0 else 1) 1 (a - 2) (b - 2)|
  obtain ⟨n, rfl⟩ := Nat.exists_eq_add_of_le' y
  --> n : ℕ;  x : a ≤ n + 2;  y : 2 ≤ n + 2;  z : n + 2 < s_K
  --> p : 0 < max 1 (max (s_beta (a - 2) (n + 2 - 2)) (s_beta (n + 2 - 2) (a - 2)))
  --> k : s_index (s_ring 4 (if a < 2 then 0 else 1) 1 (if a < 1 then 0 else 1) 1 (a - 2) (n + 2 - 2)) < 1500
  --> ⊢ |Link.coef (Z S.A S.C) a (n + 2)| = |loop (if a < 2 then 0 else 1) 1 (if a < 1 then 0 else 1) 1 (a - 2) (n + 2 - 2)|
  obtain _ | _ | m := a <;> simp [loop, loop_cap, Link.coef_s, Link.coef_v, Link.coef_w]
  --> x : 0 ≤ n + 2;  p : 0 < max 1 (max (s_beta (0 - 2) (n + 2 - 2)) (s_beta (n + 2 - 2) (0 - 2)))
  --> k : s_index (s_ring 4 (if 0 < 2 then 0 else 1) 1 (if 0 < 1 then 0 else 1) 1 (0 - 2) (n + 2 - 2)) < 1500
  --> ⊢ |Dn (Dn (Z S.A S.C)) 0 n| = |Z4 (dbl S.A) (dbl S.A) (dbl S.A) S.A S.L (corner 1) (corner 0) (dblR S.C S.A) 0 n|
  · rw [Z4_rot, Z4_rot, loop_cap, abs_neg, Z_eq, Dn_top, Dn_bot]; /-> ⊢ |Z4 (dbl S.A) S.A (dbl S.A) S.A (dblL S.A S.C) (dblR S.C S.A) (dblL S.A S.C) (dblR S.C S.A) 0 n| = |Z4 (dbl S.A) S.A (dbl S.A) S.A S.L (dblR S.C S.A) S.L (dblR S.C S.A) 0 n| -/ rfl
  --> x : 0 + 1 ≤ n + 2
  --> p : 0 < max 1 (max (s_beta (0 + 1 - 2) (n + 2 - 2)) (s_beta (n + 2 - 2) (0 + 1 - 2)))
  --> k : s_index (s_ring 4 (if 0 + 1 < 2 then 0 else 1) 1 (if 0 + 1 < 1 then 0 else 1) 1 (0 + 1 - 2) (n + 2 - 2)) < 1500
  --> ⊢ |Dm (Dn (Dn (Z S.A S.C))) 0 n| = |Z4 (dbl S.A) (dbl S.A) (dbl S.A) S.A S.L (corner 1) (corner 1) (dblR S.C S.A) 0 n|
  · rw [DmDn2_Z, corner_K]; /-> ⊢ |Z4 (dbl S.A) (dbl S.A) (dbl S.A) S.A (dblL S.A S.C) (dblC S.A S.C) (dblC S.A S.C) (dblR S.C S.A) 0 n| = |Z4 (dbl S.A) (dbl S.A) (dbl S.A) S.A S.L S.K S.K (dblR S.C S.A) 0 n| -/ rfl
  --> m : ℕ;  x : m + 1 + 1 ≤ n + 2
  --> p : 0 < max 1 (max (s_beta (m + 1 + 1 - 2) (n + 2 - 2)) (s_beta (n + 2 - 2) (m + 1 + 1 - 2)))
  --> k : s_index (s_ring 4 (if m + 1 + 1 < 2 then 0 else 1) 1 (if m + 1 + 1 < 1 then 0 else 1) 1 (m + 1 + 1 - 2) (n + 2 - 2)) < 1500
  --> ⊢ |Dm (Dm (Dn (Dn (Z S.A S.C)))) m n| = |Z4 (dbl S.A) (dbl S.A) (dbl S.A) (dbl S.A) (corner 1) (corner 1) (corner 1) (corner 1) m n|
  · rw [Dm2Dn2_Z, corner_K]; /-> ⊢ |Z (dbl S.A) (dblC S.A S.C) m n| = |Z4 (dbl S.A) (dbl S.A) (dbl S.A) (dbl S.A) S.K S.K S.K S.K m n| -/ rfl

theorem res_ok (h : n < s_LS) : Link.Res S.A S.C n (s_rho n) := by
  obtain ⟨-, -, a, b, c⟩ := Net.s_finite facts
  --> a : s_cap < 40;  b : ∀ sv_n < s_LS, s_index (s_S (s_keyS s_cap (40 * sv_n + s_cap))) < 1500
  --> c : ∀ sv_i < s_chi, 1 ≤ s_lo s_cap 2 sv_i
  have k : S.Lᵀ * S.Lᵀᵀ ≤ obj s_cap :=
    le_of_eq_of_le (by simp [cj]) ((cap_le _ (diag_le fun i => one_le_pow₀ (c i (Hyp.lt i)))).trans (lo_obj a))
  have := le_of_abs_le ((side_le _ _).pow facts (b n h))
  --> this : amp 5 s_cap (40 * n + s_cap) ≤ s_pow (s_index (s_S (s_keyS s_cap (40 * n + s_cap))))
  rw [amp, obj_shift] at this
  --> this : S.pair (corner 5) (obj s_cap) (S.pull n (obj s_cap)) ≤ s_pow (s_index (s_S (s_keyS s_cap (40 * n + s_cap))))
  refine le_of_eq_of_le ?_ (Real.sqrt_le_iff.1 ((pair_mono (gram_pos _) (iter_pos _ n (gram_pos _)) k (iter_mono _ n k)).trans this)).2
  --> ⊢ ∑ t, hs2 (res S.A S.C t) = (S.Lᵀ * S.Lᵀᵀ * cj (corner 5) (cj S.Om ((push fun s => (dbl S.A s)ᵀ)^[n] (S.Lᵀ * S.Lᵀᵀ)))).trace
  have e : cj S.Om (S.Lᵀ * S.Lᵀᵀ) = dblR S.C S.A * (dblR S.C S.A)ᵀ := by
    rw [cj_gram]; /-> ⊢ S.Om * S.Lᵀ * (S.Om * S.Lᵀ)ᵀ = dblR S.C S.A * (dblR S.C S.A)ᵀ -/ simp [mirror.L_tr, Matrix.mul_assoc, mirror.Om_Om', mirror.sg_sg']
  rw [← pull, ← mirror.walk_eq, walk, iter_eq, e, corner_one]
  --> ⊢ ∑ t, hs2 (res S.A S.C t) = (S.Lᵀ * S.Lᵀᵀ * cj 1 (push (word (dbl S.A)) (dblR S.C S.A * (dblR S.C S.A)ᵀ))).trace
  simp only [cj_one, push, cj_gram, Finset.mul_sum, trace_sum, trace_gram]; /-> ⊢ ∑ t, hs2 (res S.A S.C t) = ∑ x, hs2 (S.Lᵀᵀ * (word (dbl S.A) x * dblR S.C S.A)) -/ simp [res_eq, L, Matrix.mul_assoc]

end
end Side
end

section -- Side.Main
/-! Loewner bounds from the norm of a polynomial, and the result. -/
namespace Side
open Matrix hiding J
open Numerics TN FL Sys
open scoped Kronecker
noncomputable section
set_option maxHeartbeats 100000
variable {n k l : ℕ} {N G : Sq (Fin n)} {u v s : Fin n → ℝ} {c : ℝ} (S : Sys (Fin n))

def poly (N : Sq (Fin n)) (xs : List ℝ) := (xs.map (N - · • 1)).prod
def Below (G : Sq (Fin n)) (u : Fin n → ℝ) : Prop := G.IsHermitian → G ≤ diagonal u

theorem le_one (e : N.IsHermitian) (h : ∀ μ : ℝ, ∀ x ≠ 0, N *ᵥ x = μ • x → μ ≤ 1) : N ≤ 1 := by
  obtain _ | n := n
  --> N : Sq (Fin 0);  h : ∀ (μ : ℝ) (x : Fin 0 → ℝ), x ≠ 0 → N *ᵥ x = μ • x → μ ≤ 1
  · exact (Subsingleton.elim ..).le
  --> N : Sq (Fin (n + 1));  h : ∀ (μ : ℝ) (x : Fin (n + 1) → ℝ), x ≠ 0 → N *ᵥ x = μ • x → μ ≤ 1
  obtain ⟨μ, a, x, z, b⟩ := Clo.top_eigen (g := N + hs N • 1) (e.add (by simp [IsHermitian]))
  --> μ : ℝ;  a : OpLe (N + hs N • 1) |μ|;  x : Fin (n + 1) → ℝ;  z : x ≠ 0
  --> b : (N + hs N • 1) *ᵥ x = μ • x
  replace b : N *ᵥ x = (μ - hs N) • x := by simp [sub_smul, ← b, add_mulVec, smul_mulVec]
  have p := (abs_le.1 ((opLe_hs N).abs_eigen z b)).1
  --> p : -hs N ≤ μ - hs N
  refine .of_dotProduct_mulVec_nonneg (isHermitian_one.sub e) fun y => ?_
  --> y : Fin (n + 1) → ℝ  ⊢ 0 ≤ star y ⬝ᵥ (1 - N) *ᵥ y
  have := le_of_abs_le ((a.mono (d := 1 + hs N) (by rw [abs_of_nonneg] <;> linarith [h _ x z b])).abs_dot y y)
  --> this : y ⬝ᵥ (N + hs N • 1) *ᵥ y ≤ (1 + hs N) * vn y * vn y
  rw [mul_assoc, ← pow_two, vn_sq] at this
  --> this : y ⬝ᵥ (N + hs N • 1) *ᵥ y ≤ (1 + hs N) * y ⬝ᵥ y
  simpa [sub_mulVec, add_mulVec, smul_mulVec, add_mul] using this

theorem below (G v xs) (h : hs2 (poly (diagonal v * G * diagonal v) xs) ≤ c)
    (a : c < (xs.map fun x : ℝ => max (1 - x) 0).prod ^ 2) (b : ∀ i, 1 ≤ v i ^ 2 * u i) : Below G u := fun e => by
  --> ⊢ G ≤ diagonal u
  have z (i) : v i ≠ 0 := fun e => by have := b i; /-> i : Fin n;  e : v i = 0;  this : 1 ≤ v i ^ 2 * u i  ⊢ False -/ norm_num [e] at this
  have k := le_one (N := diagonal v * G * diagonal v) (by simpa using isHermitian_mul_mul_conjTranspose (diagonal v) e) fun μ x z e => by
    --> μ : ℝ;  x : Fin n → ℝ;  z : x ≠ 0;  e : (diagonal v * G * diagonal v) *ᵥ x = μ • x  ⊢ μ ≤ 1
    generalize diagonal v * G * diagonal v = N at h e
    --> N : Matrix (Fin n) (Fin n) ℝ;  h : hs2 (poly N xs) ≤ c;  e : N *ᵥ x = μ • x
    by_contra! m
    --> m : 1 < μ  ⊢ False
    have k : poly N xs *ᵥ x = (xs.map (μ - ·)).prod • x ∧ |(xs.map fun x : ℝ => max (1 - x) 0).prod| ≤ |(xs.map (μ - ·)).prod| := by
      clear h a; unfold poly; induction xs with
      --> ⊢ (List.map (fun x => N - x • 1) []).prod *ᵥ x = (List.map (fun x => μ - x) []).prod • x ∧ |(List.map (fun x => max (1 - x) 0) []).prod| ≤ |(List.map (fun x => μ - x) []).prod|
      | nil => simp
      | cons y xs ih =>
        --> y : ℝ
        --> ih : (List.map (fun x => N - x • 1) xs).prod *ᵥ x = (List.map (fun x => μ - x) xs).prod • x ∧ |(List.map (fun x => max (1 - x) 0) xs).prod| ≤ |(List.map (fun x => μ - x) xs).prod|
        --> ⊢ (List.map (fun x => N - x • 1) (y :: xs)).prod *ᵥ x = (List.map (fun x => μ - x) (y :: xs)).prod • x ∧ |(List.map (fun x => max (1 - x) 0) (y :: xs)).prod| ≤ |(List.map (fun x => μ - x) (y :: xs)).prod|
        simp only [List.map_cons, List.prod_cons, abs_mul, ← mulVec_mulVec, ih.1, mulVec_smul, sub_mulVec, e, smul_mulVec, one_mulVec]
        --> ⊢ (List.map (fun x => μ - x) xs).prod • (μ • x - y • x) = ((μ - y) * (List.map (fun x => μ - x) xs).prod) • x ∧ |max (1 - y) 0| * |(List.map (fun x => max (1 - x) 0) xs).prod| ≤ |μ - y| * |(List.map (fun x => μ - x) xs).prod|
        exact ⟨by module, mul_le_mul (by clear * - m; grind) ih.2 (abs_nonneg _) (abs_nonneg _)⟩
    grw [← sq_abs, k.2, (opLe_hs _).abs_eigen z k.1, hs_sq] at a
    --> a : c < hs2 (poly N xs)
    exact a.not_ge h
  --> k : diagonal v * G * diagonal v ≤ 1
  convert cj_mono (diagonal v⁻¹) (k.trans (diag_le b)) using 1 <;> ext i j <;> have := z i <;> have := z j <;>
    by_cases e : i = j <;> simp [cj, e, field]

theorem poly_nil (N : Sq (Fin n)) : 1 = poly N [] := rfl
theorem poly_cons (x : ℝ) {xs} (h : G = poly N xs) : (N - x • 1) * G = poly N (x :: xs) := h ▸ rfl
theorem below' {P xs} (e : N = diagonal v * G * diagonal v) (p : P = poly N xs) (h : hs2 P ≤ c) :
    c < (xs.map fun x : ℝ => max (1 - x) 0).prod ^ 2 → (∀ i, 1 ≤ v i ^ 2 * u i) → Below G u := below G v xs (e ▸ p ▸ h)

theorem snoc {P : ℕ → Prop} (n) (a : P n) (h : ∀ i < n, P i) : ∀ i < n + 1, P i := by grind

def col : Matrix (Fin 6 × Fin n) (Fin n) ℝ := of fun i j => S.A i.1 i.2 j
def wide (Y : Sq (Fin n)) : Sq (Fin n) := (col S)ᵀ * ((1 : Sq (Fin 6)) ⊗ₖ Y) * col S
theorem wide_eq (Y) : wide S Y = push (fun s => (S.A s)ᵀ) Y := by ext; /-> i✝ j✝ : Fin n  ⊢ wide S Y i✝ j✝ = push (fun s => (S.A s)ᵀ) Y i✝ j✝ -/ einsum [wide, col, push, cj, Matrix.sum_apply]

def row (n : ℕ) (w : ℕ → ℕ → ℝ) (l : ℕ) : Sq (Fin n) := dg fun i : Fin n => w l i
def Level (l : ℕ) : Prop := ∃ Y, row n s_w l ≤ Y ∧ Y ≤ row n s_u l ∧ (l < s_NL → wide S Y ≤ s_rate l • Y + s_gain l • row n s_w 0)
def Op (o : ℕ) : Prop := Below (cj (S.core (s_P ·) (s_om o))ᵀ (row n s_oa o)) (s_ob o · ^ 2)

theorem level (l) {X} (p : 0 ≤ X) (a : Below X fun i : Fin n => s_u l i ^ 2 - s_w l i ^ 2) (s)
    (b : Below (wide S (row n s_w l + X) - s_rate l • X + diagonal s) fun i => s_rate l * s_w l i ^ 2 + s_gain l * s_w 0 i ^ 2 + s i) :
    Level S l := by
  refine ⟨_, le_add_of_nonneg_right p, le_sub_iff_add_le'.1 (by simpa [row, dg] using a (pos_iff.1 p).1), fun _ => ?_⟩
  --> x✝ : l < s_NL  ⊢ wide S (row n s_w l + X) ≤ s_rate l • (row n s_w l + X) + s_gain l • row n s_w 0
  have := b (.add (.sub (pos_iff.1 (wide_eq S _ ▸ push_pos _ (add_nonneg (dg_pos _) p))).1 ((pos_iff.1 p).1.smul rfl)) (isHermitian_diagonal s))
  --> this : wide S (row n s_w l + X) - s_rate l • X + diagonal s ≤ diagonal fun i => s_rate l * s_w l ↑i ^ 2 + s_gain l * s_w 0 ↑i ^ 2 + s i
  rw [le_iff] at this ⊢
  --> this : PosSemidef ((diagonal …) - (wide S (row n s_w l + X) - s_rate l • X + diagonal s))
  --> ⊢ PosSemidef (s_rate l • (row n s_w l + X) + s_gain l • row n s_w 0 - wide S (row n s_w l + X))
  convert this using 1; ext i j; by_cases e : i = j <;> simp [row, dg, e]; /-> i j : Fin n;  e : i = j  ⊢ s_rate l * s_w l ↑j ^ 2 + s_rate l * X j j + s_gain l * s_w 0 ↑j ^ 2 - wide S ((diagonal fun i => s_w l ↑i ^ 2) + X) j j = s_rate l * s_w l ↑j ^ 2 + s_gain l * s_w 0 ↑j ^ 2 - (wide S ((diagonal fun i => s_w l ↑i ^ 2) + X) j j - s_rate l * X j j) -/ ring

theorem level0 (s) (b : Below (wide S (row n s_w 0) + diagonal s) fun i => s_rate 0 * s_w 0 i ^ 2 + s_gain 0 * s_w 0 i ^ 2 + s i) :
    Level S 0 := level S 0 le_rfl (by simp [s_u, Below]) s (by simpa using b)

theorem op_of {S : Sys (Fin n)} {m o} (e : s_om o = m) (h : Below (cj (S.core (s_P ·) m)ᵀ (row n s_oa o)) (s_ob o · ^ 2)) : Op S o := by rwa [Op, e]

def Result : Prop :=
  (∀ a b, a ≤ b → 2 ≤ b → b < s_K → |Link.coef (FL.Z S.A S.C) a b| ≤ s_W a b) ∧ ∀ m < s_LS, Link.Res S.A S.C m (s_rho m)

theorem final (facts : Facts) (mirror : S.Symm) (e : n = s_chi) (a : ∀ l < s_NL, Level S l) (b : ∀ o < s_NO, Op S o)
    (known : ∀ c < 8, ∀ p q, s_known c p q < 2147483648 → S.pair (S.turn (s_P ·) c) (Chain.top S s_hi p) (Chain.top S s_hi q) ≤ val (s_known c p q))
    (h : ∀ m < s_K, ∀ n < s_K, Bulk m n (s_beta m n)) : Result S := by
  choose Y p q r using fun l => (em _).elim (a l) fun h => ⟨_, le_rfl, by simp [row, s_u, not_lt.1 h], (absurd · h)⟩
  --> Y : ℕ → Sq (Fin n);  p : ∀ (l : ℕ), row n s_w l ≤ Y l;  q : ∀ (l : ℕ), Y l ≤ row n s_u l
  --> r : ∀ l < s_NL, wide S (Y l) ≤ s_rate l • Y l + s_gain l • row n s_w 0
  let i : Hyp := ⟨n, S, (s_P ·), Y, facts, mirror, fun i => e ▸ i.2, p, q,
    fun l h => by grw [← wide_eq, r l h, smul_le (Net.s_levels facts l h).2 (p 0)], fun o h => b o h (pos_iff.1 (cj_pos _ (dg_pos _))).1, known⟩
  exact ⟨@table_ok i h, @res_ok i⟩

end
end Side
end

section -- Main.Link
open TN FL Numerics in
theorem Link.final {ι : Type} [Fintype ι] [DecidableEq ι] {A : Wall ι} {C : Matrix ι ι ℝ} {f : ℝ} (h : l_ok = 1)
    (T : ∀ b < l_K, ∀ a ≤ b, |coef (FL.Z A C) a b| ≤ l_W a b)
    (H0 : ∀ M < l_K, l_good0 M = 1 → Res A C M (l_rho M) ∧ Dr l_k0 l_o0 l_k0 (strip (lift A) A M) (l_x0 M) (l_e0 M))
    (H : ∀ i < l_n + 2, Res A C (l_M i) (l_rho (l_M i)) ∧ Dr 6 l_o 6 (strip (lift A) A (l_M i)) (l_xF (l_M i)) fun _ => l_eF (l_M i))
    (hR : Dr 6 (l_o + l_r) 1 (ring0 (6 * l_p)) l_xR fun _ => l_eR) (hA : ∑ t : Word (6 * l_p), (word A t).trace ^ 2 ≤ l_mu)
    (hf : ∀ lam, Eig (ring0 (6 * l_p) ^ 6) lam → |lam - 1| ≤ 1e-9 → |36 * f - Real.log lam / l_p| ≤ l_epsR) :
    |f - ∑ a ∈ .range l_K, ∑ b ∈ .range l_K, l_wt a b * coef (FL.Z A C) a b| ≤ l_eps := by
  obtain ⟨n0, n⟩ := flag h
  --> n0 : l_ok0 = 1;  n : l_okF = 1
  replace T : Tab (FL.Z A C) l_K l_T := Tab.of_le (Z_symm A C) T
  have s0 : Bd (FL.Z A C) l_K l_S0 := T.bd
  have r0 := rests (n := l_n0) (B := l_B0) (θ := l_th0) .lift s0 H0 (flag n0) fun _ => rfl
  --> r0 : Rests (Z A C) l_K l_k0 l_o0 l_good0 (fun x => 1 + l_x0 x - 0.999998) l_rho (fun x => 6 * l_th0 x ^ 2) l_e0
  have s2 : Bd (FL.Z A C) l_K l_S2 := 
    (s0.arn r0 l_cells l_huge l_H l_max ⟨by decide, l_H.eq_def, l_max.eq_def⟩ l_N l_J l_P.eq_def).extend T l_xm l_xn l_xu
  have s3 := s2.carl r0 l_huge l_S3.eq_def
  --> s3 : Bd (Z A C) l_K l_S3
  exact finish (wide (M := l_M) (c := l_c) (B := l_B) (t := l_t) (j := l_j) (E := l_E) (G := l_G) (θ := l_th) (η := l_eta)
    (η' := l_etaR) (Y := l_Y) T H hR hA hf (flag n) ⟨rfl, rfl, rfl, rfl, rfl, rfl⟩)
    (s3.lp T (Z_symm A C) (flag n).2.2.2.2.1 l_wt l_y l_w fun _ _ => rfl)
end

section -- Main.Final
/-! Feeds the results of Side, Edge, Small and Exact to Link. The numerics are in py/link/net.py; `l_up` only serves to shorten mantissas. -/
namespace Final
open Numerics Link FL
set_option maxHeartbeats 200000

theorem mono {m : Type} [Fintype m] [DecidableEq m] {T : Matrix m m ℝ} {k o n x y e f} (h : Dr k o n T x e) (a : x ≤ y) (b : ∀ i < n, e i ≤ f i) :
    Dr k o n T y f :=
  have ⟨d, S, S', p, q, r⟩ := h
  ⟨d, S, S', p, by linarith, fun i l => have ⟨j, j', s, t⟩ := r i l; ⟨j, j', s, t.trans (b i l)⟩⟩

theorem le_max6 (e : ℕ → ℝ) : ∀ i < 6, e i ≤ e 0 ⊔ e 1 ⊔ e 2 ⊔ e 3 ⊔ e 4 ⊔ e 5 := fun i _ => by interval_cases i <;> simp

theorem halve {v a g e U L : ℝ} (h : |2 * v + a - g| ≤ e) (k : g - a + e ≤ 2 * U ∧ 2 * L ≤ g - a - e) : v ≤ U ∧ L ≤ v := by
  constructor <;> linarith [abs_le.1 h]

abbrev Good (M : ℕ) := M / 3 * 3 = M ∧ 0 < M / 3 ∧ M < s_LS

variable (h : Facts)
include h

theorem up (x) : x ≤ l_up x := (le_abs_self x).trans (le_div_self (abs_nonneg x) (Net.l_fuzz h).1 (Net.l_fuzz h).2)

theorem strips (M) (g : Good M) :
    Res Net.sx_S.A Net.sx_S.C M (l_rho M) ∧ Dr 6 g_o 6 (strip (lift Net.sx_S.A) Net.sx_S.A M) (l_x0 M) (l_e0 M) :=
  have ⟨a, b, c⟩ := g
  ⟨LE.le.trans ((Side.all h fun m _ n _ => Edge.bulk h m n).2 M c) (up h _), mono (Edge.strips h a b) (up h _) fun _ _ => up h _⟩

theorem table (b) (l : b < s_K) (a) (k : a ≤ b) : |coef (Z Net.sx_S.A Net.sx_S.C) a b| ≤ l_W a b := by
  refine le_trans ?_ (up h _)
  --> ⊢ |coef (Z Net.sx_S.A Net.sx_S.C) a b| ≤ l_W0 a b
  unfold l_W0
  --> ⊢ |coef (Z Net.sx_S.A Net.sx_S.C) a b| ≤ if b < 2 then |x_taylor a b| else s_W a b
  split_ifs with c
  --> c : b < 2  ⊢ |coef (Z Net.sx_S.A Net.sx_S.C) a b| ≤ |x_taylor a b|
  · rw [Exact.coef_eq h ⟨rfl, rfl, rfl⟩ (A := Net.sx_S.A) (C := Net.sx_S.C) k c]
  --> c : ¬b < 2  ⊢ |coef (Z Net.sx_S.A Net.sx_S.C) a b| ≤ s_W a b
  · exact (Side.all h fun m _ n _ => Edge.bulk h m n).1 a b k (not_lt.1 c) l

theorem close : |2 * value + Real.log al - x_g| ≤ l_eps := by
  rw [← Exact.shell h (A := Net.sx_S.A) (C := Net.sx_S.C) ⟨rfl, rfl, rfl⟩ (K := l_K)]
  --> ⊢ |2 * value + Real.log al - ∑ a ∈ Finset.range l_K, ∑ b ∈ Finset.range l_K, x_share a b * coef (Z Net.sx_S.A Net.sx_S.C) a b| ≤ l_eps
  have g : ∀ i < l_n + 2, Good (l_M i) := by decide +kernel
  have r := (Edge.rings h (j := 2 * l_p) (M := 6 * l_p) (by omega) (by decide +kernel) (by decide +kernel)).pick (i := l_r) (by decide +kernel)
  --> r : Dr 6 (g_o + l_r) 1 (ring0 (6 * l_p)) (g_xR (2 * l_p)) fun x => g_eR (2 * l_p) l_r
  exact final (Net.l_ok h) (table h) (fun M _ g => strips h M (flag g).2) (fun i l => (strips h _ (g i l)).imp_right (mono · le_rfl (le_max6 _)))
    (kernel% mono r (up h _) fun _ _ => up h _) (kernel% trace_word_le (n := l_p) (Edge.words h) (by decide +kernel))
    fun lam e l => kernel% Small.s6_final h (lam := lam) (kernel% e) (l.trans (by norm_num)) Comb.torus

theorem bounds {U L} (k : l_mid + l_eps ≤ 2 * U ∧ 2 * L ≤ l_mid - l_eps) : Upper U ∧ Lower L := halve (close h) k

end Final
end

section -- Main.Lower
theorem main : Facts → Lower (0.47581132870781806804727527852614753245) :=
  fun h => (Final.bounds h (Net.l_result h)).2
end

section -- Main.Upper
theorem main : Facts → Upper (0.47581132870781806804727527926215486148) :=
  fun h => (Final.bounds h (Net.l_result h)).1
end

section -- Prob.Sum
/-! The sum test. -/
namespace Prob
open Finset Real TN Chance
open scoped BigOperators

/-- `real(sum(randint(d, 8 * i + l, 2 ** w) for l in range(8))) - 4 * (2 ** w - 1)`. -/
noncomputable def xi (w : ℕ) (d : Draw) (i : ℕ) : ℝ :=
  (∑ l ∈ range 8, randint d (8 * i + l) (2 ^ w) : ℕ) - 4 * (2 ^ w - 1)

variable {ι m : Type} [Fintype ι] [DecidableEq ι] [Fintype m] {P : Draw → Prop} {e : ι → ℕ} {w B : ℕ}

theorem Likely.probes (hP : Likely P) (he : e.Injective) {p : ℝ} (F : (ι → ℝ) → ℝ) (h0 : ∀ x, 0 ≤ F x)
    (hp : 𝔼 ω : _ → Fin (2 ^ w), F (probe ω) ≤ p)
    (h : ∀ d, P d → 1 ≤ ∏ b ∈ range B, F fun i => xi w (Chance.part d b) (e i)) : 1 / 10 ^ 9 < p ^ B := by
  refine hP.markov (e := fun i : ι × Fin 8 => 8 * e i.1 + i.2) (fun i j (k : _ + _ = _ + _) =>
    Prod.ext (he (by omega)) (by omega)) (by simp) B _ (fun _ => h0 _) hp fun d hd => ?_
  --> d : Draw;  hd : P d
  --> ⊢ 1 ≤ ∏ b ∈ range B, F (probe fun i => ⟨randint (Chance.part d b) (8 * e i.1 + ↑i.2) (2 ^ w), ⋯⟩)
  convert h d hd using 3
  --> a✝ : x✝ ∈ range B
  --> ⊢ (probe fun i => ⟨randint (Chance.part d x✝) (8 * e i.1 + ↑i.2) (2 ^ w), ⋯⟩) = fun i => xi w (Chance.part d x✝) (e i)
  ext; simp [probe, xi, uni, sum_range]; /-> a✝ : x✝¹ ∈ range B;  x✝ : ι  ⊢ 8 * ((2 ^ w - 1) / 2) = 4 * (2 ^ w - 1) -/ ring

theorem Likely.chernoff (hP : Likely P) (he : e.Injective) {p t c E : ℝ} (G : (ι → ℝ) → ℝ) (h0 : 0 ≤ t)
    (hp : 𝔼 ω : _ → Fin (2 ^ w), exp (-(t * G (probe ω))) ≤ p) (hE : exp (t * c) ≤ E)
    (h : ∀ d, P d → ∑ b ∈ range B, G (fun i => xi w (Chance.part d b) (e i)) ≤ B * c) :
    1 / 10 ^ 9 < (E * p) ^ B := by
  have := (exp_pos _).trans_le hE
  --> this : 0 < E
  refine hP.probes (w := w) he (fun x => E * exp (-(t * G x))) (fun _ => by positivity)
    (by grw [← mul_expect, hp]) fun d hd => ?_
  --> d : Draw;  hd : P d  ⊢ 1 ≤ ∏ b ∈ range B, E * rexp (-(t * G fun i => xi w (Chance.part d b) (e i)))
  grw [← hE]
  --> ⊢ 1 ≤ ∏ b ∈ range B, rexp (t * c) * rexp (-(t * G fun i => xi w (Chance.part d b) (e i)))
  simp only [← exp_add, ← exp_sum]
  --> ⊢ 1 ≤ rexp (∑ x ∈ range B, (t * c + -(t * G fun i => xi w (Chance.part d x) (e i))))
  simp [sum_add_distrib, ← mul_sum]
  --> ⊢ (t * ∑ i ∈ range B, G fun i_1 => xi w (Chance.part d i) (e i_1)) ≤ ↑B * (t * c)
  nlinarith [h d hd]

def SumOk (w B : ℕ) (s : ℚ) : Prop :=
  letI x := (1 - 1 / s ^ 2) / 2
  3 ≤ w ∧ 1 ≤ s ∧ 10 * s ^ 2 ≤ 3 * (4 ^ w - 1) ∧
    ((1 + x + x ^ 2 / 2 + x ^ 3 / 6 + x ^ 4 * 5 / 96) * (1 / s + 1 / 2500)) ^ B ≤ 1 / 10 ^ 9
deriving Decidable

theorem Likely.sum_test (hP : Likely P) (M : Matrix m ι ℝ) (he : e.Injective) (s : ℚ) {c : ℝ}
    (h : ∀ d, P d → ∑ b ∈ range B, nsq M (fun i => xi w (Chance.part d b) (e i)) ≤ B * (pvar w * c))
    (hc : 0 ≤ c := by positivity) (ok : SumOk w B s := by decide +kernel) : hs2 M ≤ s ^ 2 * c := by
  obtain ⟨hw, hs, hv, ok⟩ := ok
  --> hw : 3 ≤ w;  hs : 1 ≤ s;  hv : 10 * s ^ 2 ≤ 3 * (4 ^ w - 1)
  --> ok : ((1 + (1 - 1 / s ^ 2) / 2 + ((1 - 1 / s ^ 2) / 2) ^ 2 / 2 + ((1 - 1 / s ^ 2) / 2) ^ 3 / 6 + ((1 - 1 / s ^ 2) / 2) ^ 4 * 5 / 96) * (1 / s + 1 / 2500)) ^ B ≤ 1 / 10 ^ 9
  rify at hs hv ok
  --> hs : 1 ≤ ↑s;  hv : 10 * ↑s ^ 2 ≤ 3 * (4 ^ w - 1)
  --> ok : ((1 + (1 - 1 / ↑s ^ 2) / 2 + ((1 - 1 / ↑s ^ 2) / 2) ^ 2 / 2 + ((1 - 1 / ↑s ^ 2) / 2) ^ 3 / 6 + ((1 - 1 / ↑s ^ 2) / 2) ^ 4 * 5 / 96) * (1 / ↑s + 1 / 2500)) ^ B ≤ 1 / 10 ^ 9
  by_contra! k
  --> k : ↑s ^ 2 * c < hs2 M  ⊢ False
  have v := pvar_pos hw
  --> v : 0 < pvar w
  have z : 0 < hs2 M := lt_of_le_of_lt (by positivity) k
  have x0 : (0 : ℝ) ≤ 1 - 1 / s ^ 2 := by grw [← hs]; /-> ⊢ 0 ≤ 1 - 1 / 1 ^ 2 -/ simp
  refine ok.not_gt (hP.chernoff he (t := (1 - 1 / s ^ 2) / 2 * (s ^ 2 / pvar w / hs2 M)) (nsq M) (by positivity)
    (laplace M hw (by positivity) hs (by rw [pvar]; linarith) (by field_simp; linarith)) ?_ h)
  --> ⊢ rexp ((1 - 1 / ↑s ^ 2) / 2 * (↑s ^ 2 / pvar w / hs2 M) * (pvar w * c)) ≤ 1 + (1 - 1 / ↑s ^ 2) / 2 + ((1 - 1 / ↑s ^ 2) / 2) ^ 2 / 2 + ((1 - 1 / ↑s ^ 2) / 2) ^ 3 / 6 + ((1 - 1 / ↑s ^ 2) / 2) ^ 4 * 5 / 96
  grw [mul_assoc, show s ^ 2 / pvar w / hs2 M * (pvar w * c) ≤ 1 by field_simp; linarith, mul_one,
    exp_bound' (by positivity) (by field_simp; nlinarith) (Nat.succ_pos 3)]
  --> ⊢ ∑ m ∈ range (Nat.succ 3), ((1 - 1 / ↑s ^ 2) / 2) ^ m / ↑m.factorial + ((1 - 1 / ↑s ^ 2) / 2) ^ Nat.succ 3 * (↑(Nat.succ 3) + 1) / (↑(Nat.succ 3).factorial * ↑(Nat.succ 3)) ≤ …
  norm_num [sum_range_succ, Nat.factorial]

end Prob
end

section -- Prob.Pair
/-! The pair test: small cross terms bound the variance, and then Cantelli's inequality bounds the mean. -/
namespace Prob
open Finset Real TN Chance Matrix
open scoped BigOperators

/-- From py/prob/fit.py. -/
def expTable : List (ℕ × ℕ) :=
  [(151, 2), (352, 72), (696, 506), (1348, 2550), (2361, 10971), (3219, 43011), (1874, 163117)]

theorem majorant {u : ℝ} (hu : 0 ≤ u) : ∃ s : ℝ, 1 ≤ s ∧ s ≤ 200 ∧ s ^ 2 ≤ 1 + u ∧
    1 / s ≤ 1 / 200 + (expTable.map fun p => p.1 / 10 ^ 4 * exp (-(p.2 / 10 ^ 5 * u))).sum := by
  have k : (200 / ((199 : ℕ) + 1)) ^ 2 ≤ 1 + u := by norm_num [hu]
  have ex : ∃ i : ℕ, (200 / (i + 1)) ^ 2 ≤ 1 + u := ⟨_, k⟩
  have a := Nat.find_min' ex k
  --> a : Nat.find ex ≤ 199
  have b := @Nat.find_min _ _ ex
  --> b : ∀ {m : ℕ}, m < Nat.find ex → ¬(200 / (↑m + 1)) ^ 2 ≤ 1 + u
  refine ⟨_, by grw [a]; norm_num, div_le_self (by simp) (by simp), Nat.find_spec ex, ?_⟩
  --> ⊢ 1 / (200 / (↑(Nat.find ex) + 1)) ≤ …
  generalize Nat.find ex = i at a b
  --> i : ℕ;  a : i ≤ 199;  b : ∀ {m : ℕ}, m < i → ¬(200 / (↑m + 1)) ^ 2 ≤ 1 + u
  --> ⊢ 1 / (200 / (↑i + 1)) ≤ …
  rw [one_div_div, add_div, add_comm, add_le_add_iff_left]
  --> ⊢ ↑i / 200 ≤ (List.map (fun p => ↑p.1 / 10 ^ 4 * rexp (-(↑p.2 / 10 ^ 5 * u))) expTable).sum
  obtain rfl | p := i.eq_zero_or_pos
  --> a : 0 ≤ 199;  b : ∀ {m : ℕ}, m < 0 → ¬(200 / (↑m + 1)) ^ 2 ≤ 1 + u
  --> ⊢ ↑0 / 200 ≤ (List.map (fun p => ↑p.1 / 10 ^ 4 * rexp (-(↑p.2 / 10 ^ 5 * u))) expTable).sum
  · simp [expTable]; /-> ⊢ 0 ≤ 151 / 10 ^ 4 * rexp (-(2 / 10 ^ 5 * u)) + (352 / 10 ^ 4 * rexp (-(72 / 10 ^ 5 * u)) + (696 / 10 ^ 4 * rexp (-(506 / 10 ^ 5 * u)) + (1348 / 10 ^ 4 * rexp (-(2550 / 10 ^ 5 * u)) + (2361 / 10 ^ 4 * rexp (-(10971 / 10 ^ 5 * u)) + (3219 / 10 ^ 4 * rexp (-(43011 / 10 ^ 5 * u)) + 1874 / 10 ^ 4 * rexp (-(163117 / 10 ^ 5 * u))))))) -/ positivity
  --> p : i > 0
  replace b : 1 + u < (200 / i) ^ 2 := by simpa [p] using @b (i - 1)
  have c := (by decide +kernel : ∀ i ≤ 199, 50 * i * (6400000 * i ^ 2) ^ 64 ≤
    (expTable.map fun p => p.1 * (6400000 * i ^ 2 - p.2 * (40000 - i ^ 2)) ^ 64).sum) i a
  --> c : 50 * i * (6400000 * i ^ 2) ^ 64 ≤ (List.map (fun p => p.1 * (6400000 * i ^ 2 - p.2 * (40000 - i ^ 2)) ^ 64) expTable).sum
  rw [← Nat.cast_le (α := ℝ)] at c
  --> c : ↑(50 * i * (6400000 * i ^ 2) ^ 64) ≤ ↑…
  push_cast at c
  --> c : 50 * ↑i * (6400000 * ↑i ^ 2) ^ 64 ≤ (List.map Nat.cast …).sum
  refine le_of_mul_le_mul_right (a := 10 ^ 4 * (6400000 * i ^ 2 : ℝ) ^ 64)
    (le_trans (le_of_eq (by ring)) (c.trans ?_)) (by positivity)
  --> ⊢ (List.map Nat.cast (List.map (fun p => p.1 * (6400000 * i ^ 2 - p.2 * (40000 - i ^ 2)) ^ 64) expTable)).sum ≤ … * (10 ^ 4 * (6400000 * ↑i ^ 2) ^ 64)
  rw [← List.sum_map_mul_right, List.map_map]
  --> ⊢ (List.map (Nat.cast ∘ fun p => …) expTable).sum ≤ (List.map (fun b => ↑b.1 / 10 ^ 4 * rexp (-(↑b.2 / 10 ^ 5 * u)) * (10 ^ 4 * (6400000 * ↑i ^ 2) ^ 64)) expTable).sum
  refine List.sum_le_sum fun (C, T) _ => ?_
  --> x✝¹ : ℕ × ℕ;  C T : ℕ;  x✝ : (C, T) ∈ expTable
  --> ⊢ … (C, T) ≤ ↑(C, T).1 / 10 ^ 4 * rexp (-(↑(C, T).2 / 10 ^ 5 * u)) * (10 ^ 4 * (6400000 * ↑i ^ 2) ^ 64)
  have l : (6400000 * i ^ 2 - T * (40000 - i ^ 2) : ℕ) ≤ 6400000 * i ^ 2 * exp (-(T / 10 ^ 5 * u) / 64) := by
    obtain h | h := le_total (6400000 * i ^ 2) (T * (40000 - i ^ 2))
    --> h : 6400000 * i ^ 2 ≤ T * (40000 - i ^ 2)
    · simp [h]; /-> ⊢ 0 ≤ 6400000 * ↑i ^ 2 * rexp (-(↑T / 10 ^ 5 * u) / 64) -/ positivity
    --> h : T * (40000 - i ^ 2) ≤ 6400000 * i ^ 2
    grw [Nat.cast_sub h, Nat.cast_mul T, Nat.cast_sub (by nlinarith), ← add_one_le_exp, lt_sub_iff_add_lt'.2 b]
    --> ⊢ ↑(6400000 * i ^ 2) - ↑T * (↑40000 - ↑(i ^ 2)) ≤ 6400000 * ↑i ^ 2 * (-(↑T / 10 ^ 5 * ((200 / ↑i) ^ 2 - 1)) / 64 + 1)
    push_cast; field_simp; /-> ⊢ (6400000 * ↑i ^ 2 - ↑T * (40000 - ↑i ^ 2)) * 10 ^ 5 * 64 ≤ 6400000 * (-(↑T * (200 ^ 2 - ↑i ^ 2)) + ↑i ^ 2 * 10 ^ 5 * 64) -/ linarith
  simp only [Function.comp, Nat.cast_mul, Nat.cast_pow]
  --> ⊢ ↑C * ↑(6400000 * i ^ 2 - T * (40000 - i ^ 2)) ^ 64 ≤ ↑C / 10 ^ 4 * rexp (-(↑T / 10 ^ 5 * u)) * (10 ^ 4 * (6400000 * ↑i ^ 2) ^ 64)
  grw [l, mul_pow, ← exp_nat_mul]
  --> ⊢ ↑C * ((6400000 * ↑i ^ 2) ^ 64 * rexp (↑64 * (-(↑T / 10 ^ 5 * u) / 64))) ≤ …
  ring_nf; rfl

/-- A lower bound on `√(1 + 4e-5 T K² / 3)`. -/
def root (K T : ℕ) : ℚ := min 200 (Nat.sqrt (10 ^ 4 + 2 * T * K ^ 2 / 15) / 100)

def GramOk (N K : ℕ) : Prop :=
  (∀ p ∈ expTable, 1 ≤ root K p.2 ∧ root K p.2 ≤ 200 ∧ root K p.2 ^ 2 ≤ 1 + p.2 * K ^ 2 / 75000) ∧
  (1396 / 1000 * (54 / 10 ^ 4 + (expTable.map fun p => p.1 / 10 ^ 4 * (1 / root K p.2 + 1 / 2500)).sum)) ^ N
    ≤ 1 / 10 ^ 9
deriving Decidable

def PairOk (N K : ℕ) (C : ℚ) : Prop := GramOk N K ∧ 0 < C ∧ (K ^ 2 / (K ^ 2 + C ^ 2)) ^ N ≤ 1 / 10 ^ 9
deriving Decidable

variable {ι m : Type} [Fintype ι] [DecidableEq ι] [Fintype m] {P : Draw → Prop} {e : ι → ℕ} {N : ℕ}

/-- Probe `a < 2` of pair `b`. -/
noncomputable def xi2 (e : ι → ℕ) (d : Draw) (b a : ℕ) (i : ι) : ℝ := xi 9 (part d b) (2 * e i + a)

omit [Fintype ι] [DecidableEq ι] in
theorem pair_inj (he : e.Injective) : (fun i : Fin 2 × ι => 2 * e i.2 + i.1).Injective :=
  fun i j (k : _ + _ = _ + _) => Prod.ext (by omega) (he (by omega))

theorem expect_two {q} (F : (ι → ℝ) → (ι → ℝ) → ℝ) :
    𝔼 ω : (Fin 2 × ι) × _ → Fin q, F (fun i => probe ω (0, i)) (fun i => probe ω (1, i)) =
    𝔼 y : _ → Fin q, 𝔼 x : _ → Fin q, F (probe x) (probe y) := by
  rw [expect_comm, ← expect_pair (α := fun _ => ι × Fin 8 → Fin q)]
  --> ⊢ (𝔼 ω, F (fun i => probe ω (0, i)) fun i => probe ω (1, i)) = 𝔼 ω, F (probe (ω 0)) (probe (ω 1))
  exact Fintype.expect_equiv (((Equiv.prodAssoc ..).arrowCongr (.refl _)).trans (.curry ..)) _ _ fun _ => rfl

theorem Likely.gram_test (hP : Likely P) (F : Matrix ι ι ℝ) (he : e.Injective) (K : ℕ) {δ : ℝ}
    (h : ∀ d, P d → ∑ b ∈ range N, (xi2 e d b 0 ⬝ᵥ F *ᵥ xi2 e d b 1) ^ 2 ≤ N * (pvar 9 * δ) ^ 2)
    (ok : GramOk N K := by decide +kernel) : hs2 F ≤ (K * δ) ^ 2 := by
  obtain ⟨hr, ok⟩ := ok
  --> hr : ∀ p ∈ expTable, 1 ≤ root K p.2 ∧ root K p.2 ≤ 200 ∧ root K p.2 ^ 2 ≤ 1 + ↑p.2 * ↑K ^ 2 / 75000
  --> ok : (1396 / 1000 * (54 / 10 ^ 4 + (List.map (fun p => ↑p.1 / 10 ^ 4 * (1 / root K p.2 + 1 / 2500)) expTable).sum)) ^ N ≤ 1 / 10 ^ 9
  rify at hr ok
  --> hr : ∀ p ∈ expTable, 1 ≤ ↑(root K p.2) ∧ ↑(root K p.2) ≤ 200 ∧ ↑(root K p.2) ^ 2 ≤ 1 + ↑p.2 * ↑K ^ 2 / 75000
  --> ok : (1396 / 1000 * (54 / 10 ^ 4 + (List.map Rat.cast …).sum)) ^ N ≤ 1 / 10 ^ 9
  by_contra! k
  --> k : (↑K * δ) ^ 2 < hs2 F  ⊢ False
  have v := @pvar_pos 9 (by simp)
  --> v : 0 < pvar 9
  have z : 0 < hs2 F := lt_of_le_of_lt (by positivity) k
  have sv {s : ℝ} (a : 1 ≤ s) (b : s ≤ 200) : s ^ 2 ≤ 0.45 * pvar 9 := by rw [pvar]; /-> ⊢ s ^ 2 ≤ 0.45 * (2 * (4 ^ 9 - 1) / 3) -/ nlinarith
  let t := K ^ 2 / (3 * pvar 9 ^ 2 * hs2 F)
  refine ok.not_gt (hP.chernoff (w := 9) (pair_inj he) (t := t)
    (fun x => ((fun i => x (0, i)) ⬝ᵥ F *ᵥ fun i => x (1, i)) ^ 2) (by positivity) ?_ ?_ h)
  --> ⊢ 𝔼 ω, rexp (-(t * ((fun i => probe ω (0, i)) ⬝ᵥ F *ᵥ fun i => probe ω (1, i)) ^ 2)) ≤ 54 / 10 ^ 4 + (List.map Rat.cast (List.map (fun p => ↑p.1 / 10 ^ 4 * (1 / root K p.2 + 1 / 2500)) expTable)).sum
  · have inner (y) : 𝔼 x : _ → Fin (2 ^ 9), exp (-(t * (probe x ⬝ᵥ F *ᵥ y) ^ 2)) ≤ 54 / 10 ^ 4 +
        (expTable.map fun p => p.1 / 10 ^ 4 * exp (-(p.2 / 10 ^ 5 * (2 * t * pvar 9 * nsq F y)))).sum := by
      obtain ⟨s, a, b, c, d⟩ := @majorant (2 * t * pvar 9 * nsq F y) (by rw [nsq]; /-> ⊢ 0 ≤ 2 * t * pvar 9 * ∑ r, (F *ᵥ y) r ^ 2 -/ positivity)
      --> s : ℝ;  a : 1 ≤ s;  b : s ≤ 200;  c : s ^ 2 ≤ 1 + 2 * t * pvar 9 * nsq F y
      --> d : 1 / s ≤ 1 / 200 + (List.map (fun p => ↑p.1 / 10 ^ 4 * rexp (-(↑p.2 / 10 ^ 5 * (2 * t * pvar 9 * nsq F y)))) expTable).sum
      refine le_trans (le_of_eq ?_) ((laplace (t := t) (of fun _ : Unit => F *ᵥ y) (by simp) (by positivity) a
        (sv a b) (by simpa [hs2, nsq] using c)).trans (by linarith))
      --> ⊢ 𝔼 x, rexp (-(t * (probe x ⬝ᵥ F *ᵥ y) ^ 2)) = 𝔼 ω, rexp (-(t * nsq (of fun x => F *ᵥ y) (probe ω)))
      simp only [nsq, Fintype.sum_unique, dotProduct_comm (probe _)]; /-> ⊢ 𝔼 i, rexp (-(t * (F *ᵥ y ⬝ᵥ probe i) ^ 2)) = 𝔼 i, rexp (-(t * ((of fun x => F *ᵥ y) *ᵥ probe i) default ^ 2)) -/ rfl
    --> inner : ∀ (y : ι → ℝ), 𝔼 x, rexp (-(t * (probe x ⬝ᵥ F *ᵥ y) ^ 2)) ≤ 54 / 10 ^ 4 + (List.map (fun p => ↑p.1 / 10 ^ 4 * rexp (-(↑p.2 / 10 ^ 5 * (2 * t * pvar 9 * nsq F y)))) expTable).sum
    grw [expect_two fun x y => exp (-(t * (x ⬝ᵥ F *ᵥ y) ^ 2)), expect_le_expect fun _ _ => inner _]
    --> ⊢ 𝔼 i, (54 / 10 ^ 4 + (List.map (fun p => ↑p.1 / 10 ^ 4 * rexp (-(↑p.2 / 10 ^ 5 * (2 * t * pvar 9 * nsq F (probe i))))) expTable).sum) ≤ …
    simp only [List.map_map, ← Fin.sum_univ_fun_getElem, expect_add_distrib, Fintype.expect_const,
      expect_sum_comm, ← mul_expect, Function.comp]
    --> ⊢ 54 / 10 ^ 4 + ∑ x, ↑expTable[↑x].1 / 10 ^ 4 * 𝔼 i, rexp (-(↑expTable[↑x].2 / 10 ^ 5 * (2 * t * pvar 9 * nsq F (probe i)))) ≤ 54 / 10 ^ 4 + ∑ x, ↑(↑expTable[↑x].1 / 10 ^ 4 * (1 / root K expTable[↑x].2 + 1 / 2500))
    push_cast
    --> ⊢ … ≤ 54 / 10 ^ 4 + ∑ x, ↑expTable[↑x].1 / 10 ^ 4 * (1 / ↑(root K expTable[↑x].2) + 1 / 2500)
    gcongr with i
    --> i : Fin expTable.length;  a✝ : i ∈ univ
    --> ⊢ 𝔼 i_1, rexp (-(↑expTable[↑i].2 / 10 ^ 5 * (2 * t * pvar 9 * nsq F (probe i_1)))) ≤ 1 / ↑(root K expTable[↑i].2) + 1 / 2500
    obtain ⟨a, b, c⟩ := hr _ (List.getElem_mem i.2)
    --> a : 1 ≤ ↑(root K expTable[↑i].2);  b : ↑(root K expTable[↑i].2) ≤ 200
    --> c : ↑(root K expTable[↑i].2) ^ 2 ≤ 1 + ↑expTable[↑i].2 * ↑K ^ 2 / 75000
    simp only [← mul_assoc]
    --> ⊢ 𝔼 i_1, rexp (-(↑expTable[↑i].2 / 10 ^ 5 * 2 * t * pvar 9 * nsq F (probe i_1))) ≤ …
    exact laplace F (by simp) (by positivity) a (sv a b) (c.trans_eq (by simp only [t]; field_simp; /-> ⊢ (75000 + ↑expTable[↑i].2 * ↑K ^ 2) * 10 ^ 5 * 3 = 75000 * (10 ^ 5 * 3 + ↑expTable[↑i].2 * ↑K ^ 2 * 2 ^ 2) -/ ring))
  --> ⊢ rexp (t * (pvar 9 * δ) ^ 2) ≤ 1396 / 1000
  · grw [show t * (pvar 9 * δ) ^ 2 ≤ 1 / 3 by simp only [t]; field_simp; /-> ⊢ ↑K ^ 2 * δ ^ 2 ≤ hs2 F -/ linarith,
      @exp_bound' (1 / 3) (by simp) (by norm_num) _ (Nat.succ_pos 3)]
    --> ⊢ ∑ m ∈ range (Nat.succ 3), (1 / 3) ^ m / ↑m.factorial + (1 / 3) ^ Nat.succ 3 * (↑(Nat.succ 3) + 1) / (↑(Nat.succ 3).factorial * ↑(Nat.succ 3)) ≤ 1396 / 1000
    norm_num [sum_range_succ, Nat.factorial]

theorem Likely.pair_test (hP : Likely P) (M : Matrix m ι ℝ) (he : e.Injective) (K : ℕ) (C : ℚ) {c δ : ℝ}
    (h1 : ∀ d, P d → ∀ b < N, nsq M (xi2 e d b 0) + nsq M (xi2 e d b 1) ≤ 2 * pvar 9 * c)
    (h2 : ∀ d, P d → ∑ b ∈ range N, (M *ᵥ xi2 e d b 0 ⬝ᵥ M *ᵥ xi2 e d b 1) ^ 2 ≤ N * (pvar 9 * δ) ^ 2)
    (hδ : 0 ≤ δ := by positivity) (ok : PairOk N K C := by decide +kernel) :
    hs2 M ≤ c + C * δ ∧ hs2 (Mᵀ * M) ≤ (K * δ) ^ 2 := by
  obtain ⟨g, hC, ok⟩ := ok
  --> g : GramOk N K;  hC : 0 < C;  ok : (↑K ^ 2 / (↑K ^ 2 + C ^ 2)) ^ N ≤ 1 / 10 ^ 9
  rify at hC ok
  --> hC : 0 < ↑C;  ok : (↑K ^ 2 / (↑K ^ 2 + ↑C ^ 2)) ^ N ≤ 1 / 10 ^ 9
  replace g := hP.gram_test (δ := δ) (Mᵀ * M) he K
    (by simpa only [← mulVec_mulVec, dotProduct_mulVec _ Mᵀ, vecMul_transpose] using h2) g
  --> g : hs2 (Mᵀ * M) ≤ (↑K * δ) ^ 2
  refine ⟨not_lt.1 fun k => ?_, g⟩
  --> k : c + ↑C * δ < hs2 M  ⊢ False
  have tr {n : Type} [Fintype n] (A : Matrix n n ℝ) : hs2 A = (A * Aᵀ).trace := by simp only [hs2, sq]; /-> ⊢ ∑ x, ∑ x_1, A x x_1 * A x x_1 = (A * Aᵀ).trace -/ rfl
  replace g : hs2 (M * Mᵀ) ≤ (K * δ) ^ 2 := by
    simpa [tr, Matrix.mul_assoc, trace_mul_comm M] using g
  have v := @pvar_pos 9 (by simp)
  --> v : 0 < pvar 9
  obtain ⟨A, hA⟩ : ∃ A, hs2 M = c + C * A := ⟨(hs2 M - c) / C, by field_simp; /-> ⊢ hs2 M = c + (hs2 M - c) -/ ring⟩
  have dA : δ < A := by nlinarith
  have A0 := hδ.trans_lt dA
  --> A0 : 0 < A
  let t := C / (K ^ 2 + C ^ 2) / (2 * pvar 9 * A)
  let G (x y) := (1 + t * (2 * pvar 9 * c) - t * (nsq M x + nsq M y)) ^ 2
  refine ok.not_gt (hP.probes (w := 9) (pair_inj he) (fun x => G (fun i => x (0, i)) fun i => x (1, i))
    (fun _ => sq_nonneg _) ?_ fun d hd => one_le_prod fun b hb => one_le_pow₀ ?_)
  --> ⊢ (𝔼 ω, G (fun i => probe ω (0, i)) fun i => probe ω (1, i)) ≤ ↑K ^ 2 / (↑K ^ 2 + ↑C ^ 2)
  · have r (a x y : ℝ) : (a - t * (x + y)) ^ 2 =
      a ^ 2 + -2 * a * t * (x + y) + t ^ 2 * (x ^ 2 + 2 * x * y + y ^ 2) := by ring
    rw [expect_two]
    --> ⊢ 𝔼 y, 𝔼 x, G (probe x) (probe y) ≤ ↑K ^ 2 / (↑K ^ 2 + ↑C ^ 2)
    simp only [G, r, expect_add_distrib, Fintype.expect_const, ← mul_expect, ← expect_mul, nsq_mean]
    --> ⊢ (1 + t * (2 * pvar 9 * c)) ^ 2 + -2 * (1 + t * (2 * pvar 9 * c)) * t * (pvar 9 * hs2 M + pvar 9 * hs2 M) + t ^ 2 * (𝔼 i, nsq M (probe i) ^ 2 + 2 * (pvar 9 * hs2 M) * (pvar 9 * hs2 M) + 𝔼 i, nsq M (probe i) ^ 2) ≤ ↑K ^ 2 / (↑K ^ 2 + ↑C ^ 2)
    grw [nsq_sq, g, dA, hA]
    --> ⊢ (1 + t * (2 * pvar 9 * c)) ^ 2 + -2 * (1 + t * (2 * pvar 9 * c)) * t * (pvar 9 * (c + ↑C * A) + pvar 9 * (c + ↑C * A)) + t ^ 2 * (pvar 9 ^ 2 * ((c + ↑C * A) ^ 2 + 2 * (↑K * A) ^ 2) + 2 * (pvar 9 * (c + ↑C * A)) * (pvar 9 * (c + ↑C * A)) + pvar 9 ^ 2 * ((c + ↑C * A) ^ 2 + 2 * (↑K * A) ^ 2)) ≤ ↑K ^ 2 / (↑K ^ 2 + ↑C ^ 2)
    apply le_of_eq; simp only [t]; field_simp; /-> ⊢ 2 ^ 2 * ((↑K ^ 2 + ↑C ^ 2) * A + ↑C * c) * ((↑K ^ 2 + ↑C ^ 2) * A + ↑C * c + -(↑C * (c + ↑C * A) * (1 + 1))) + ↑C ^ 2 * ((c + ↑C * A) ^ 2 + ↑K ^ 2 * 2 * A ^ 2 + 2 * (c + ↑C * A) ^ 2 + ((c + ↑C * A) ^ 2 + ↑K ^ 2 * 2 * A ^ 2)) = ↑K ^ 2 * (↑K ^ 2 + ↑C ^ 2) * 2 ^ 2 * A ^ 2 -/ ring
  --> d : Draw;  hd : P d;  b : ℕ;  hb : b ∈ range N
  --> ⊢ 1 ≤ 1 + t * (2 * pvar 9 * c) - t * ((nsq M fun i => (fun i => xi 9 (Chance.part d b) (2 * e i.2 + ↑i.1)) (0, i)) + nsq M fun i => (fun i => xi 9 (Chance.part d b) (2 * e i.2 + ↑i.1)) (1, i))
  · rw [le_sub_iff_add_le]
    --> ⊢ 1 + … ≤ 1 + t * (2 * pvar 9 * c)
    gcongr
    --> ⊢ … ≤ 2 * pvar 9 * c
    exact h1 d hd b (mem_range.1 hb)

/-- The same from norms alone, of the two probes `xi2 .. 0 ± xi2 .. 1`. -/
theorem Likely.window_test (hP : Likely P) (M : Matrix m ι ℝ) (he : e.Injective) (K : ℕ) (C : ℚ) {c δ : ℝ}
    (h1 : ∀ d, P d → ∀ b < N,
      nsq M (xi2 e d b 0 + xi2 e d b 1) + nsq M (xi2 e d b 0 - xi2 e d b 1) ≤ 4 * pvar 9 * c)
    (h2 : ∀ d, P d → ∑ b ∈ range N,
      (nsq M (xi2 e d b 0 + xi2 e d b 1) - nsq M (xi2 e d b 0 - xi2 e d b 1)) ^ 2 ≤ N * (4 * pvar 9 * δ) ^ 2)
    (hδ : 0 ≤ δ := by positivity) (ok : PairOk N K C := by decide +kernel) :
    hs2 M ≤ c + C * δ ∧ hs2 (Mᵀ * M) ≤ (K * δ) ^ 2 := by
  have r (x y) : nsq M (x + y) + nsq M (x - y) = 2 * (nsq M x + nsq M y) ∧
      nsq M (x + y) - nsq M (x - y) = 4 * (M *ᵥ x ⬝ᵥ M *ᵥ y) := by
    simp only [nsq, mulVec_add, mulVec_sub, dotProduct, ← sum_add_distrib, ← sum_sub_distrib, mul_sum]
    --> ⊢ ∑ x_1, ((M *ᵥ x + M *ᵥ y) x_1 ^ 2 + (M *ᵥ x - M *ᵥ y) x_1 ^ 2) = ∑ i, 2 * ((M *ᵥ x) i ^ 2 + (M *ᵥ y) i ^ 2) ∧ ∑ x_1, ((M *ᵥ x + M *ᵥ y) x_1 ^ 2 - (M *ᵥ x - M *ᵥ y) x_1 ^ 2) = ∑ i, 4 * ((M *ᵥ x) i * (M *ᵥ y) i)
    constructor <;> congr! 1 <;> simp <;> ring
  simp only [r, mul_pow (4 : ℝ), ← mul_sum] at h1 h2
  --> h1 : ∀ (d : Draw), P d → ∀ b < N, 2 * (nsq M (xi2 e d b 0) + nsq M (xi2 e d b 1)) ≤ 4 * pvar 9 * c
  --> h2 : ∀ (d : Draw), P d → 4 ^ 2 * ∑ i ∈ range N, (M *ᵥ xi2 e d i 0 ⬝ᵥ M *ᵥ xi2 e d i 1) ^ 2 ≤ ↑N * (4 * pvar 9 * δ) ^ 2
  exact hP.pair_test M he K C (fun d hd b hb => by linarith [h1 d hd b hb])
    (fun d hd => by linarith [h2 d hd]) hδ ok

end Prob
end

section -- Prob.Example
/-! A test of the three interfaces against a real translation. Not part of the hand-in. -/
open Prob Numerics Finset
set_option maxHeartbeats 100000

noncomputable def exM (R) [CommRing R] : Matrix (Fin 20) (Fin 20) R := .of fun i j => M i j

theorem ex_sum (h : Likely Passes) : TN.hs2 (exM ℝ) ≤ (2.984 : ℚ) ^ 2 * 12000 :=
  h.sum_test (w := 3) (B := 32) _ Fin.val_injective _ fun d p => by
    --> ⊢ (∑ b ∈ range 32, nsq (exM ℝ) fun i => Prob.xi 3 (Chance.part d b) ↑i) ≤ ↑32 * (pvar 3 * 12000)
    convert p.1 using 2
    --> x✝ : ℕ;  a✝ : x✝ ∈ range 32
    --> ⊢ (nsq (exM ℝ) fun i => Prob.xi 3 (Chance.part d x✝) ↑i) = one (Chance.part d x✝)
    · simp only [one, sum_range (n := 20)]; /-> ⊢ … = ∑ i, (∑ i_1, ↑(M ↑i ↑i_1) * Numerics.xi 3 (Chance.part d x✝) ↑i_1) ^ 2 -/ rfl
    --> ⊢ ↑32 * (pvar 3 * 12000) = ↑(32 * 42 * 12000)
    · norm_num [pvar]

theorem ex_window (h : Likely Passes) : TN.hs2 (exM ℝ) ≤ 70000 + (8.4 : ℚ) * 15000 := by
  have e (d b s) : two (Chance.part d b) s = nsq (exM ℝ) (xi2 Fin.val d b 0 + s • xi2 Fin.val d b 1) := by
    simp only [two, sum_range (n := 20)]; /-> ⊢ ∑ i, (∑ i_1, ↑(M ↑i ↑i_1) * (Numerics.xi 9 (Chance.part d b) (2 * ↑i_1) + s * Numerics.xi 9 (Chance.part d b) (2 * ↑i_1 + 1))) ^ 2 = … -/ rfl
  refine (h.window_test (N := 28) _ Fin.val_injective 8 8.4 (δ := 15000) (fun d p => ?_) fun d p => ?_).1
  --> d : Chance.Draw;  p : Passes d
  --> ⊢ ∀ b < 28, nsq (exM ℝ) (xi2 Fin.val d b 0 + xi2 Fin.val d b 1) + nsq (exM ℝ) (xi2 Fin.val d b 0 - xi2 Fin.val d b 1) ≤ 4 * pvar 9 * 70000
  · have := p.2.1; norm_num [e, pvar, sub_eq_add_neg] at this ⊢; /-> this : ∀ b < 28, nsq (exM ℝ) (xi2 Fin.val d b 0 + xi2 Fin.val d b 1) + nsq (exM ℝ) (xi2 Fin.val d b 0 + -xi2 Fin.val d b 1) ≤ 48933360000  ⊢ ∀ b < 28, … + nsq (exM ℝ) (xi2 Fin.val d b 0 + -xi2 Fin.val d b 1) ≤ 48933360000 -/ exact this
  --> d : Chance.Draw;  p : Passes d
  --> ⊢ ∑ b ∈ range 28, (nsq (exM ℝ) (xi2 Fin.val d b 0 + xi2 Fin.val d b 1) - nsq (exM ℝ) (xi2 Fin.val d b 0 - xi2 Fin.val d b 1)) ^ 2 ≤ ↑28 * (4 * pvar 9 * 15000) ^ 2
  · have := p.2.2.1; norm_num [e, pvar, sub_eq_add_neg] at this ⊢; /-> this : ∑ x ∈ range 28, (nsq (exM ℝ) (xi2 Fin.val d x 0 + xi2 Fin.val d x 1) + -nsq (exM ℝ) (xi2 Fin.val d x 0 + -xi2 Fin.val d x 1)) ^ 2 ≤ 3078609069715200000000  ⊢ ∑ x ∈ range 28, (nsq (exM ℝ) (xi2 Fin.val d x 0 + xi2 Fin.val d x 1) + -nsq (exM ℝ) (xi2 Fin.val d x 0 + -xi2 Fin.val d x 1)) ^ 2 ≤ 3078609069715200000000 -/ exact this
end

section -- Prob.Window
/-! The pair test: small cross terms bound the variance, and then Cantelli's inequality bounds the mean. -/
namespace Prob.Win
open Finset Real TN Chance Matrix Eng
open scoped BigOperators

/-- From py/prob/fit6.py. -/
def expTable : List (ℕ × ℕ) :=
  [(558, 208), (784, 1074), (1251, 3717), (1986, 11963), (2489, 35996), (2021, 99081), (664, 263562)]

theorem majorant {u : ℝ} (hu : 0 ≤ u) : ∃ s : ℝ, 1 ≤ s ∧ s ≤ 35 ∧ s ^ 2 ≤ 1 + u ∧
    1 / s ≤ 6 / 200 + (expTable.map fun p => p.1 / 10 ^ 4 * exp (-(p.2 / 10 ^ 5 * u))).sum := by
  have k : (200 / ((194 : ℕ) + 6)) ^ 2 ≤ 1 + u := by norm_num [hu]
  have ex : ∃ i : ℕ, (200 / (i + 6)) ^ 2 ≤ 1 + u := ⟨_, k⟩
  have a := Nat.find_min' ex k
  --> a : Nat.find ex ≤ 194
  have b := @Nat.find_min _ _ ex
  --> b : ∀ {m : ℕ}, m < Nat.find ex → ¬(200 / (↑m + 6)) ^ 2 ≤ 1 + u
  refine ⟨_, by grw [a]; norm_num, by grw [← (Nat.find ex).zero_le]; norm_num, Nat.find_spec ex, ?_⟩
  --> ⊢ 1 / (200 / (↑(Nat.find ex) + 6)) ≤ …
  generalize Nat.find ex = i at a b
  --> i : ℕ;  a : i ≤ 194;  b : ∀ {m : ℕ}, m < i → ¬(200 / (↑m + 6)) ^ 2 ≤ 1 + u
  --> ⊢ 1 / (200 / (↑i + 6)) ≤ …
  rw [one_div_div, add_div, add_comm, add_le_add_iff_left]
  --> ⊢ ↑i / 200 ≤ (List.map (fun p => ↑p.1 / 10 ^ 4 * rexp (-(↑p.2 / 10 ^ 5 * u))) expTable).sum
  obtain rfl | p := i.eq_zero_or_pos
  --> a : 0 ≤ 194;  b : ∀ {m : ℕ}, m < 0 → ¬(200 / (↑m + 6)) ^ 2 ≤ 1 + u
  --> ⊢ ↑0 / 200 ≤ (List.map (fun p => ↑p.1 / 10 ^ 4 * rexp (-(↑p.2 / 10 ^ 5 * u))) expTable).sum
  · simp [expTable]; /-> ⊢ 0 ≤ 558 / 10 ^ 4 * rexp (-(208 / 10 ^ 5 * u)) + (784 / 10 ^ 4 * rexp (-(1074 / 10 ^ 5 * u)) + (1251 / 10 ^ 4 * rexp (-(3717 / 10 ^ 5 * u)) + (1986 / 10 ^ 4 * rexp (-(11963 / 10 ^ 5 * u)) + (2489 / 10 ^ 4 * rexp (-(35996 / 10 ^ 5 * u)) + (2021 / 10 ^ 4 * rexp (-(99081 / 10 ^ 5 * u)) + 664 / 10 ^ 4 * rexp (-(263562 / 10 ^ 5 * u))))))) -/ positivity
  --> p : i > 0
  replace b : 1 + u < (200 / (i + 5 : ℕ)) ^ 2 := by
    simpa [show i + 5 = i - 1 + 6 by omega] using @b (i - 1) (by omega)
  have c := (by decide +kernel : ∀ i ≤ 194, 50 * i * (6400000 * (i + 5) ^ 2) ^ 64 ≤
    (expTable.map fun p => p.1 * (6400000 * (i + 5) ^ 2 - p.2 * (40000 - (i + 5) ^ 2)) ^ 64).sum) i a
  --> c : 50 * i * (6400000 * (i + 5) ^ 2) ^ 64 ≤ (List.map (fun p => p.1 * (6400000 * (i + 5) ^ 2 - p.2 * (40000 - (i + 5) ^ 2)) ^ 64) expTable).sum
  replace a := Nat.add_le_add_right a 5
  --> a : i + 5 ≤ 194 + 5
  replace p : 0 < i + 5 := by omega
  generalize i + 5 = j at a b c p
  --> j : ℕ;  a : j ≤ 194 + 5;  b : 1 + u < (200 / ↑j) ^ 2
  --> c : 50 * i * (6400000 * j ^ 2) ^ 64 ≤ (List.map (fun p => p.1 * (6400000 * j ^ 2 - p.2 * (40000 - j ^ 2)) ^ 64) expTable).sum
  --> p : 0 < j
  rw [← Nat.cast_le (α := ℝ)] at c
  --> c : ↑(50 * i * (6400000 * j ^ 2) ^ 64) ≤ ↑…
  push_cast at c
  --> c : 50 * ↑i * (6400000 * ↑j ^ 2) ^ 64 ≤ (List.map Nat.cast …).sum
  refine le_of_mul_le_mul_right (a := 10 ^ 4 * (6400000 * j ^ 2 : ℝ) ^ 64)
    (le_trans (le_of_eq (by ring)) (c.trans ?_)) (by positivity)
  --> ⊢ (List.map Nat.cast (List.map (fun p => p.1 * (6400000 * j ^ 2 - p.2 * (40000 - j ^ 2)) ^ 64) expTable)).sum ≤ … * (10 ^ 4 * (6400000 * ↑j ^ 2) ^ 64)
  rw [← List.sum_map_mul_right, List.map_map]
  --> ⊢ (List.map (Nat.cast ∘ fun p => …) expTable).sum ≤ (List.map (fun b => ↑b.1 / 10 ^ 4 * rexp (-(↑b.2 / 10 ^ 5 * u)) * (10 ^ 4 * (6400000 * ↑j ^ 2) ^ 64)) expTable).sum
  refine List.sum_le_sum fun (C, T) _ => ?_
  --> x✝¹ : ℕ × ℕ;  C T : ℕ;  x✝ : (C, T) ∈ expTable
  --> ⊢ … (C, T) ≤ ↑(C, T).1 / 10 ^ 4 * rexp (-(↑(C, T).2 / 10 ^ 5 * u)) * (10 ^ 4 * (6400000 * ↑j ^ 2) ^ 64)
  have l : (6400000 * j ^ 2 - T * (40000 - j ^ 2) : ℕ) ≤ 6400000 * j ^ 2 * exp (-(T / 10 ^ 5 * u) / 64) := by
    obtain h | h := le_total (6400000 * j ^ 2) (T * (40000 - j ^ 2))
    --> h : 6400000 * j ^ 2 ≤ T * (40000 - j ^ 2)
    · simp [h]; /-> ⊢ 0 ≤ 6400000 * ↑j ^ 2 * rexp (-(↑T / 10 ^ 5 * u) / 64) -/ positivity
    --> h : T * (40000 - j ^ 2) ≤ 6400000 * j ^ 2
    grw [Nat.cast_sub h, Nat.cast_mul T, Nat.cast_sub (by nlinarith), ← add_one_le_exp, lt_sub_iff_add_lt'.2 b]
    --> ⊢ ↑(6400000 * j ^ 2) - ↑T * (↑40000 - ↑(j ^ 2)) ≤ 6400000 * ↑j ^ 2 * (-(↑T / 10 ^ 5 * ((200 / ↑j) ^ 2 - 1)) / 64 + 1)
    push_cast; field_simp; /-> ⊢ (6400000 * ↑j ^ 2 - ↑T * (40000 - ↑j ^ 2)) * 10 ^ 5 * 64 ≤ 6400000 * (-(↑T * (200 ^ 2 - ↑j ^ 2)) + ↑j ^ 2 * 10 ^ 5 * 64) -/ linarith
  simp only [Function.comp, Nat.cast_mul, Nat.cast_pow]
  --> ⊢ ↑C * ↑(6400000 * j ^ 2 - T * (40000 - j ^ 2)) ^ 64 ≤ ↑C / 10 ^ 4 * rexp (-(↑T / 10 ^ 5 * u)) * (10 ^ 4 * (6400000 * ↑j ^ 2) ^ 64)
  grw [l, mul_pow, ← exp_nat_mul]
  --> ⊢ ↑C * ((6400000 * ↑j ^ 2) ^ 64 * rexp (↑64 * (-(↑T / 10 ^ 5 * u) / 64))) ≤ …
  ring_nf; rfl

/-- A lower bound on `√(1 + 4e-5 T K² / 3)`. -/
def root (K : ℚ) (T : ℕ) : ℚ := min 35 (Nat.sqrt ⌊10 ^ 4 + 2 * T * K ^ 2 / 15⌋₊ / 100)

def GramOk (N : ℕ) (K : ℚ) : Prop :=
  (∀ p ∈ expTable, 1 ≤ root K p.2 ∧ root K p.2 ≤ 35 ∧ root K p.2 ^ 2 ≤ 1 + p.2 * K ^ 2 / 75000) ∧
  (1396 / 1000 * (304 / 10 ^ 4 + (expTable.map fun p => p.1 / 10 ^ 4 * (1 / root K p.2 + 1 / 2500)).sum)
    + 1396 / 1000 * (1 / 100)) ^ N ≤ 1 / 10 ^ 9
deriving Decidable

def PairOk (N : ℕ) (K : ℚ) (C : ℚ) : Prop := GramOk N K ∧ 0 < C ∧ (K ^ 2 / (K ^ 2 + C ^ 2) + 1 / 100) ^ N ≤ 1 / 10 ^ 9
deriving Decidable

variable {ι m : Type} [Fintype ι] [DecidableEq ι] [Fintype m] {P : Draw → Prop} {e : ι → ℕ} {N : ℕ}

noncomputable def smp (e : ι → ℕ) := sample 6 fun i : Fin 2 × ι => 2 * e i.2 + i.1

noncomputable def half (ω : Smp (Fin 2 × ι) 6) (a : Fin 2) (i : ι) : ℝ := probe ω.1 (a, i)

/-- Pairs with `1 ≤ bad` are ignored. -/
def Rare (bad : Smp (Fin 2 × ι) 6 → ℝ) : Prop := (∀ ω, 0 ≤ bad ω) ∧ 𝔼 ω, bad ω ≤ 1 / 100

omit [Fintype ι] [DecidableEq ι] in
theorem pair_inj (he : e.Injective) : (fun i : Fin 2 × ι => 2 * e i.2 + i.1).Injective :=
  fun i j (k : _ + _ = _ + _) => Prod.ext (by omega) (he (by omega))

theorem expect_two {q} (F : (ι → ℝ) → (ι → ℝ) → ℝ) :
    𝔼 ω : (Fin 2 × ι) × _ → Fin q, F (fun i => probe ω (0, i)) (fun i => probe ω (1, i)) =
    𝔼 y : _ → Fin q, 𝔼 x : _ → Fin q, F (probe x) (probe y) := …  -- left out, as it's much like another proof

theorem gram_test (hP : Likely P) (F : Matrix ι ι ℝ) (he : e.Injective) (K : ℚ) {δ : ℝ}
    {bad} (rare : Rare bad) (X : Draw → ℝ) (X0 : ∀ d, 0 ≤ X d)
    (hX : ∀ d, P d → ∀ b < N, letI ω := smp e (part d b); bad ω < 1 → (half ω 0 ⬝ᵥ F *ᵥ half ω 1) ^ 2 ≤ X (part d b))
    (h : ∀ d, P d → ∑ b ∈ range N, X (part d b) ≤ N * (pvar 6 * δ) ^ 2)
    (ok : GramOk N K := by decide +kernel) : hs2 F ≤ (K * δ) ^ 2 := by
  obtain ⟨hr, ok⟩ := ok
  --> hr : ∀ p ∈ expTable, 1 ≤ root K p.2 ∧ root K p.2 ≤ 35 ∧ root K p.2 ^ 2 ≤ 1 + ↑p.2 * K ^ 2 / 75000
  --> ok : (1396 / 1000 * (304 / 10 ^ 4 + (List.map (fun p => ↑p.1 / 10 ^ 4 * (1 / root K p.2 + 1 / 2500)) expTable).sum) + 1396 / 1000 * (1 / 100)) ^ N ≤ 1 / 10 ^ 9
  rify at hr ok
  --> hr : ∀ p ∈ expTable, 1 ≤ ↑(root K p.2) ∧ ↑(root K p.2) ≤ 35 ∧ ↑(root K p.2) ^ 2 ≤ 1 + ↑p.2 * ↑K ^ 2 / 75000
  --> ok : (1396 / 1000 * (304 / 10 ^ 4 + (List.map Rat.cast …).sum) + 1396 / 1000 * (1 / 100)) ^ N ≤ 1 / 10 ^ 9
  by_contra! k
  --> k : (↑K * δ) ^ 2 < hs2 F  ⊢ False
  have v := @pvar_pos 6 (by simp)
  --> v : 0 < pvar 6
  have z : 0 < hs2 F := lt_of_le_of_lt (by positivity) k
  have sv {s : ℝ} (a : 1 ≤ s) (b : s ≤ 35) : s ^ 2 ≤ 0.45 * pvar 6 := by rw [pvar]; /-> ⊢ s ^ 2 ≤ 0.45 * (2 * (4 ^ 6 - 1) / 3) -/ nlinarith
  let t := K ^ 2 / (3 * pvar 6 ^ 2 * hs2 F)
  refine ok.not_gt (sampler 6 (pair_inj he) hP N
    (fun ω => 1396 / 1000 * (exp (-(t * (half ω 0 ⬝ᵥ F *ᵥ half ω 1) ^ 2)) + bad ω))
    (fun ω => by have := rare.1 ω; positivity) ?_ fun d hd => ?_)
  --> ⊢ 𝔼 ω, 1396 / 1000 * (rexp (-(t * (half ω 0 ⬝ᵥ F *ᵥ half ω 1) ^ 2)) + bad ω) ≤ 1396 / 1000 * (304 / 10 ^ 4 + (List.map Rat.cast (List.map (fun p => ↑p.1 / 10 ^ 4 * (1 / root K p.2 + 1 / 2500)) expTable)).sum) + 1396 / 1000 * (1 / 100)
  · grw [← mul_expect, expect_add_distrib, rare.2, mul_add, expect_prod]
    --> ⊢ 1396 / 1000 * 𝔼 a, 𝔼 b, rexp (-(t * (half (a, b) 0 ⬝ᵥ F *ᵥ half (a, b) 1) ^ 2)) + 1396 / 1000 * (1 / 100) ≤ …
    gcongr _ * ?_ + _
    --> ⊢ … ≤ 304 / 10 ^ 4 + …
    unfold half
    --> ⊢ 𝔼 a, 𝔼 b, rexp (-(t * ((fun i => probe (a, b).1 (0, i)) ⬝ᵥ F *ᵥ fun i => probe (a, b).1 (1, i)) ^ 2)) ≤ …
    simp only [Fintype.expect_const]
    --> ⊢ 𝔼 i, rexp (-(t * ((fun i_1 => probe i (0, i_1)) ⬝ᵥ F *ᵥ fun i_1 => probe i (1, i_1)) ^ 2)) ≤ …
    have inner (y) : 𝔼 x : _ → Fin (2 ^ 6), exp (-(t * (probe x ⬝ᵥ F *ᵥ y) ^ 2)) ≤ 304 / 10 ^ 4 +
        (expTable.map fun p => p.1 / 10 ^ 4 * exp (-(p.2 / 10 ^ 5 * (2 * t * pvar 6 * nsq F y)))).sum := by
      obtain ⟨s, a, b, c, d⟩ := @majorant (2 * t * pvar 6 * nsq F y) (by rw [nsq]; /-> ⊢ 0 ≤ 2 * t * pvar 6 * ∑ r, (F *ᵥ y) r ^ 2 -/ positivity)
      --> s : ℝ;  a : 1 ≤ s;  b : s ≤ 35;  c : s ^ 2 ≤ 1 + 2 * t * pvar 6 * nsq F y
      --> d : 1 / s ≤ 6 / 200 + (List.map (fun p => ↑p.1 / 10 ^ 4 * rexp (-(↑p.2 / 10 ^ 5 * (2 * t * pvar 6 * nsq F y)))) expTable).sum
      refine le_trans (le_of_eq ?_) ((laplace (t := t) (of fun _ : Unit => F *ᵥ y) (by simp) (by positivity) a
        (sv a b) (by simpa [hs2, nsq] using c)).trans (by linarith))
      --> ⊢ 𝔼 x, rexp (-(t * (probe x ⬝ᵥ F *ᵥ y) ^ 2)) = 𝔼 ω, rexp (-(t * nsq (of fun x => F *ᵥ y) (probe ω)))
      simp only [nsq, Fintype.sum_unique, dotProduct_comm (probe _)]; rfl
    --> inner : ∀ (y : ι → ℝ), 𝔼 x, rexp (-(t * (probe x ⬝ᵥ F *ᵥ y) ^ 2)) ≤ 304 / 10 ^ 4 + (List.map (fun p => ↑p.1 / 10 ^ 4 * rexp (-(↑p.2 / 10 ^ 5 * (2 * t * pvar 6 * nsq F y)))) expTable).sum
    grw [expect_two fun x y => exp (-(t * (x ⬝ᵥ F *ᵥ y) ^ 2)), expect_le_expect fun _ _ => inner _]
    --> ⊢ 𝔼 i, (304 / 10 ^ 4 + (List.map (fun p => ↑p.1 / 10 ^ 4 * rexp (-(↑p.2 / 10 ^ 5 * (2 * t * pvar 6 * nsq F (probe i))))) expTable).sum) ≤ …
    simp only [List.map_map, ← Fin.sum_univ_fun_getElem, expect_add_distrib, Fintype.expect_const,
      expect_sum_comm, ← mul_expect, Function.comp]
    --> ⊢ 304 / 10 ^ 4 + ∑ x, ↑expTable[↑x].1 / 10 ^ 4 * 𝔼 i, rexp (-(↑expTable[↑x].2 / 10 ^ 5 * (2 * t * pvar 6 * nsq F (probe i)))) ≤ 304 / 10 ^ 4 + ∑ x, ↑(↑expTable[↑x].1 / 10 ^ 4 * (1 / root K expTable[↑x].2 + 1 / 2500))
    push_cast
    --> ⊢ … ≤ 304 / 10 ^ 4 + ∑ x, ↑expTable[↑x].1 / 10 ^ 4 * (1 / ↑(root K expTable[↑x].2) + 1 / 2500)
    gcongr with i
    --> i : Fin expTable.length;  a✝ : i ∈ univ
    --> ⊢ 𝔼 i_1, rexp (-(↑expTable[↑i].2 / 10 ^ 5 * (2 * t * pvar 6 * nsq F (probe i_1)))) ≤ 1 / ↑(root K expTable[↑i].2) + 1 / 2500
    obtain ⟨a, b, c⟩ := hr _ (List.getElem_mem i.2)
    --> a : 1 ≤ ↑(root K expTable[↑i].2);  b : ↑(root K expTable[↑i].2) ≤ 35
    --> c : ↑(root K expTable[↑i].2) ^ 2 ≤ 1 + ↑expTable[↑i].2 * ↑K ^ 2 / 75000
    simp only [← mul_assoc]
    --> ⊢ 𝔼 i_1, rexp (-(↑expTable[↑i].2 / 10 ^ 5 * 2 * t * pvar 6 * nsq F (probe i_1))) ≤ …
    exact laplace F (by simp) (by positivity) a (sv a b) (c.trans_eq (by simp only [t]; field_simp; ring))
  --> d : Draw;  hd : P d
  --> ⊢ 1 ≤ ∏ b ∈ range N, 1396 / 1000 * (rexp (-(t * (half (sample 6 (fun i => 2 * e i.2 + ↑i.1) (part d b)) 0 ⬝ᵥ F *ᵥ half (sample 6 (fun i => 2 * e i.2 + ↑i.1) (part d b)) 1) ^ 2)) + bad (sample 6 (fun i => 2 * e i.2 + ↑i.1) (part d b)))
  refine le_trans ?_ (prod_le_prod (f := fun b => exp (1 / 3) * exp (-(t * X (part d b))))
    (fun _ _ => by positivity) fun b hb => ?_)
  --> ⊢ 1 ≤ ∏ i ∈ range N, rexp (1 / 3) * rexp (-(t * X (part d i)))
  · simp only [← exp_add, ← exp_sum, one_le_exp_iff, sum_add_distrib, sum_neg_distrib, ← mul_sum]
    --> ⊢ 0 ≤ ∑ x ∈ range N, 1 / 3 + -(t * ∑ i ∈ range N, X (part d i))
    grw [h d hd, mul_left_comm, show t * (pvar 6 * δ) ^ 2 ≤ 1 / 3 by simp only [t]; field_simp; linarith]
    --> ⊢ 0 ≤ ∑ x ∈ range N, 1 / 3 + -(↑N * (1 / 3))
    simp
  --> b : ℕ;  hb : b ∈ range N  ⊢ rexp (1 / 3) * rexp (-(t * X (part d b))) ≤ …
  gcongr
  --> ⊢ rexp (1 / 3) ≤ 1396 / 1000
  · grw [@exp_bound' (1 / 3) (by simp) (by norm_num) _ (Nat.succ_pos 3)]
    --> ⊢ ∑ m ∈ range (Nat.succ 3), (1 / 3) ^ m / ↑m.factorial + (1 / 3) ^ Nat.succ 3 * (↑(Nat.succ 3) + 1) / (↑(Nat.succ 3).factorial * ↑(Nat.succ 3)) ≤ 1396 / 1000
    norm_num [sum_range_succ, Nat.factorial]
  --> ⊢ rexp (-(t * X (part d b))) ≤ … + …
  by_cases! g : bad (smp e (part d b)) < 1
  --> g : bad (smp e (part d b)) < 1
  · exact le_add_of_le_of_nonneg (by gcongr; exact hX d hd b (mem_range.1 hb) g) (rare.1 _)
  --> g : 1 ≤ bad (smp e (part d b))
  · exact le_add_of_nonneg_of_le (exp_nonneg _) (le_trans (by grw [← X0]; simp) g)

theorem pair_test (hP : Likely P) (M : Matrix m ι ℝ) (he : e.Injective) (K : ℚ) (C : ℚ) {c δ : ℝ}
    {bad} (rare : Rare bad) (X : Draw → ℝ)
    (h1 : ∀ d, P d → ∀ b < N, letI ω := smp e (part d b); bad ω < 1 →
      nsq M (half ω 0) + nsq M (half ω 1) ≤ 2 * pvar 6 * c ∧ (M *ᵥ half ω 0 ⬝ᵥ M *ᵥ half ω 1) ^ 2 ≤ X (part d b))
    (h2 : ∀ d, P d → ∑ b ∈ range N, X (part d b) ≤ N * (pvar 6 * δ) ^ 2)
    (hδ : 0 ≤ δ) (ok : PairOk N K C) (X0 : ∀ d, 0 ≤ X d := by intro; positivity) :
    hs2 M ≤ c + C * δ ∧ hs2 (Mᵀ * M) ≤ (K * δ) ^ 2 := by
  obtain ⟨g, hC, ok⟩ := ok
  --> g : GramOk N K;  hC : 0 < C;  ok : (K ^ 2 / (K ^ 2 + C ^ 2) + 1 / 100) ^ N ≤ 1 / 10 ^ 9
  rify at hC ok
  --> hC : 0 < ↑C;  ok : (↑K ^ 2 / (↑K ^ 2 + ↑C ^ 2) + 1 / 100) ^ N ≤ 1 / 10 ^ 9
  replace g := gram_test hP (Mᵀ * M) he K rare X X0 (fun d hd b hb g => by
    --> d : Draw;  hd : P d;  b : ℕ;  hb : b < N;  g : bad (smp e (part d b)) < 1
    --> ⊢ (half (smp e (part d b)) 0 ⬝ᵥ (Mᵀ * M) *ᵥ half (smp e (part d b)) 1) ^ 2 ≤ X (part d b)
    simpa only [← mulVec_mulVec, dotProduct_mulVec _ Mᵀ, vecMul_transpose] using (h1 d hd b hb g).2) h2 g
  --> g : hs2 (Mᵀ * M) ≤ (↑K * δ) ^ 2
  refine ⟨not_lt.1 fun k => ?_, g⟩
  --> k : c + ↑C * δ < hs2 M  ⊢ False
  have tr {n : Type} [Fintype n] (A : Matrix n n ℝ) : hs2 A = (A * Aᵀ).trace := by simp only [hs2, sq]; rfl
  replace g : hs2 (M * Mᵀ) ≤ (K * δ) ^ 2 := by
    simpa [tr, Matrix.mul_assoc, trace_mul_comm M] using g
  have v := @pvar_pos 6 (by simp)
  --> v : 0 < pvar 6
  obtain ⟨A, hA⟩ : ∃ A, hs2 M = c + C * A := ⟨(hs2 M - c) / C, by field_simp; ring⟩
  have dA : δ < A := by nlinarith
  have A0 := hδ.trans_lt dA
  --> A0 : 0 < A
  let t := C / (K ^ 2 + C ^ 2) / (2 * pvar 6 * A)
  let G (x y) := (1 + t * (2 * pvar 6 * c) - t * (nsq M x + nsq M y)) ^ 2
  refine ok.not_gt (sampler 6 (pair_inj he) hP N (fun ω => G (half ω 0) (half ω 1) + bad ω)
    (fun _ => add_nonneg (sq_nonneg _) (rare.1 _)) ?_ fun d hd => one_le_prod fun b hb => ?_)
  --> ⊢ 𝔼 ω, (G (half ω 0) (half ω 1) + bad ω) ≤ ↑K ^ 2 / (↑K ^ 2 + ↑C ^ 2) + 1 / 100
  · have r (a x y : ℝ) : (a - t * (x + y)) ^ 2 =
      a ^ 2 + -2 * a * t * (x + y) + t ^ 2 * (x ^ 2 + 2 * x * y + y ^ 2) := by ring
    grw [expect_add_distrib, rare.2, expect_prod]
    --> ⊢ 𝔼 a, 𝔼 b, G (half (a, b) 0) (half (a, b) 1) + 1 / 100 ≤ ↑K ^ 2 / (↑K ^ 2 + ↑C ^ 2) + 1 / 100
    unfold half
    --> ⊢ (𝔼 a, 𝔼 b, G (fun i => probe (a, b).1 (0, i)) fun i => probe (a, b).1 (1, i)) + 1 / 100 ≤ …
    simp only [Fintype.expect_const]
    --> ⊢ (𝔼 i, G (fun i_1 => probe i (0, i_1)) fun i_1 => probe i (1, i_1)) + 1 / 100 ≤ …
    rw [expect_two]
    --> ⊢ 𝔼 y, 𝔼 x, G (probe x) (probe y) + 1 / 100 ≤ ↑K ^ 2 / (↑K ^ 2 + ↑C ^ 2) + 1 / 100
    simp only [G, r, expect_add_distrib, Fintype.expect_const, ← mul_expect, ← expect_mul, nsq_mean]
    --> ⊢ (1 + t * (2 * pvar 6 * c)) ^ 2 + -2 * (1 + t * (2 * pvar 6 * c)) * t * (pvar 6 * hs2 M + pvar 6 * hs2 M) + t ^ 2 * (𝔼 i, nsq M (probe i) ^ 2 + 2 * (pvar 6 * hs2 M) * (pvar 6 * hs2 M) + 𝔼 i, nsq M (probe i) ^ 2) + 1 / 100 ≤ …
    grw [nsq_sq, g, mul_pow (K : ℝ), dA, hA]
    --> ⊢ (1 + t * (2 * pvar 6 * c)) ^ 2 + -2 * (1 + t * (2 * pvar 6 * c)) * t * (pvar 6 * (c + ↑C * A) + pvar 6 * (c + ↑C * A)) + t ^ 2 * (pvar 6 ^ 2 * ((c + ↑C * A) ^ 2 + 2 * (↑K ^ 2 * A ^ 2)) + 2 * (pvar 6 * (c + ↑C * A)) * (pvar 6 * (c + ↑C * A)) + pvar 6 ^ 2 * ((c + ↑C * A) ^ 2 + 2 * (↑K ^ 2 * A ^ 2))) + 1 / 100 ≤ …
    apply le_of_eq; simp only [t]; field_simp; /-> ⊢ (2 ^ 2 * ((↑K ^ 2 + ↑C ^ 2) * A + ↑C * c) * ((↑K ^ 2 + ↑C ^ 2) * A + ↑C * c + -(↑C * (c + ↑C * A) * (1 + 1))) + ↑C ^ 2 * ((c + ↑C * A) ^ 2 + ↑K ^ 2 * 2 * A ^ 2 + 2 * (c + ↑C * A) ^ 2 + ((c + ↑C * A) ^ 2 + ↑K ^ 2 * 2 * A ^ 2))) * 100 + (↑K ^ 2 + ↑C ^ 2) ^ 2 * 2 ^ 2 * A ^ 2 = (↑K ^ 2 + ↑C ^ 2) * 2 ^ 2 * A ^ 2 * (↑K ^ 2 * 100 + (↑K ^ 2 + ↑C ^ 2)) -/ ring
  --> d : Draw;  hd : P d;  b : ℕ;  hb : b ∈ range N
  --> ⊢ 1 ≤ G (half (sample 6 (fun i => 2 * e i.2 + ↑i.1) (part d b)) 0) (half (sample 6 (fun i => 2 * e i.2 + ↑i.1) (part d b)) 1) + bad (sample 6 (fun i => 2 * e i.2 + ↑i.1) (part d b))
  by_cases! g : bad (smp e (part d b)) < 1
  --> g : bad (smp e (part d b)) < 1
  · refine le_add_of_le_of_nonneg (one_le_pow₀ (le_sub_iff_add_le.2 ?_)) (rare.1 _)
    --> ⊢ 1 + t * (nsq M … + nsq M …) ≤ 1 + t * (2 * pvar 6 * c)
    gcongr
    --> ⊢ … + … ≤ 2 * pvar 6 * c
    exact (h1 d hd b (mem_range.1 hb) g).1
  --> g : 1 ≤ bad (smp e (part d b))
  · exact le_add_of_nonneg_of_le (sq_nonneg _) g

theorem sq_near {a J y ε : ℝ} (h0 : 0 ≤ J) (h : |√J - a| ≤ y) (hε : 0 < ε) :
    |a ^ 2 - J| ≤ ε * J + (1 + 1 / ε) * y ^ 2 := by
  grw [← h, sq_abs]
  --> ⊢ |a ^ 2 - J| ≤ ε * J + (1 + 1 / ε) * (√J - a) ^ 2
  have e := sq_sqrt h0
  --> e : √J ^ 2 = J
  generalize √J = r at e
  --> r : ℝ;  e : r ^ 2 = J  ⊢ |a ^ 2 - J| ≤ ε * J + (1 + 1 / ε) * (r - a) ^ 2
  rw [← e, abs_le]
  --> ⊢ -(ε * r ^ 2 + (1 + 1 / ε) * (r - a) ^ 2) ≤ a ^ 2 - r ^ 2 ∧ a ^ 2 - r ^ 2 ≤ ε * r ^ 2 + (1 + 1 / ε) * (r - a) ^ 2
  constructor <;> field_simp
  --> ⊢ -(ε ^ 2 * r ^ 2 + (ε + 1) * (r - a) ^ 2) ≤ ε * (a ^ 2 - r ^ 2)
  · linarith [sq_nonneg (ε * r - (r - a)), show 0 ≤ ε * (r - a) ^ 2 by positivity]
  --> ⊢ (a ^ 2 - r ^ 2) * ε ≤ r ^ 2 * ε ^ 2 + (ε + 1) * (r - a) ^ 2
  · linarith [sq_nonneg (ε * r + (r - a))]

/-- The term of one pair in the assertion. -/
noncomputable def score (x y c : ℝ) : ℝ := (x - y) ^ 2 + if x + y < c then 0 else 10 ^ 70

theorem window_test {n : Type} [Fintype n] {M : Matrix m n ℝ} {job nz amp} (R : Runs M N amp nz job)
    (hn : ∀ d k j, k ≤ 7 → nz d k j = noise d k j) (B : ℕ) (K C : ℚ) (c u δ ε b : ℝ)
    (L : Likely fun d => ∑ b ∈ range B, score (job (part d b) 6) (job (part d b) 7) c ≤ u)
    (ok : N ≤ 10 ^ 8 ∧ 0 < amp ∧ PairOk B K C := by decide +kernel)
    (hb : c < 1e30 ∧ u < 10 ^ 70 ∧ 0 < δ ∧ 0 < ε ∧ 0 ≤ b ∧ u ≤ B * δ ^ 2 ∧
      letI z := 4 * pvar 6 - (1 + C) * (1 + 1 / ε) * 68 / amp ^ 2
      0 < z ∧ c + C * δ + (1 + C) * ε * c ≤ z * b := by norm_num [Prob.pvar]) : hs2 M ≤ b := by
  classical
  obtain ⟨hN, a0, ok⟩ := ok
  --> hN : N ≤ 10 ^ 8;  a0 : 0 < amp;  ok : PairOk B K C
  obtain ⟨c1, u1, δ0, ε0, b0, hu, z0, hb⟩ := hb
  --> c1 : c < 1e30;  u1 : u < 10 ^ 70;  δ0 : 0 < δ;  ε0 : 0 < ε;  b0 : 0 ≤ b;  hu : u ≤ ↑B * δ ^ 2
  --> z0 : 0 < 4 * pvar 6 - (1 + ↑C) * (1 + 1 / ε) * 68 / ↑amp ^ 2
  --> hb : c + ↑C * δ + (1 + ↑C) * ε * c ≤ (4 * pvar 6 - (1 + ↑C) * (1 + 1 / ε) * 68 / ↑amp ^ 2) * b
  obtain ⟨e, G, E, he, -, hE, -, h0, h⟩ := runs_model R hn (r := 10000) (by simp) (mod_cast hN)
  --> e : n ⊕ Fin N → ℕ;  G : Matrix m (Fin N) ℝ;  E : (n ⊕ Fin N → ℕ) → m → ℝ;  he : Function.Injective e
  --> hE : Rounding E (hs2 G / ↑amp ^ 2 / 4);  h0 : ∀ (d : Draw) (k : ℕ), 0 ≤ job d k
  --> h : ∀ (d : Draw) (k : ℕ), job d k < 1e30 → k ≤ 7 → |√(job d k) - vn (M.fromCols G *ᵥ eta ∘ noise d k ∘ e + E (noise d k ∘ e))| ≤ hs G / ↑amp * (8e-5 * 10000)
  have hA := hs2_fromCols' M G
  --> hA : hs2 (M.fromCols G) = hs2 M + hs2 G
  generalize fromCols M G = A at hA h
  --> A : Matrix m (n ⊕ Fin N) ℝ;  hA : hs2 A = hs2 M + hs2 G
  --> h : ∀ (d : Draw) (k : ℕ), job d k < 1e30 → k ≤ 7 → |√(job d k) - vn (A *ᵥ eta ∘ noise d k ∘ e + E (noise d k ∘ e))| ≤ hs G / ↑amp * (8e-5 * 10000)
  by_contra! k
  --> k : b < hs2 M  ⊢ False
  have hG : hs2 G ≤ hs2 A := by linarith
  replace k : b < hs2 A := by linarith [hs2_nonneg G]
  have A0 := b0.trans_lt k
  --> A0 : 0 < hs2 A
  have v := @pvar_pos 6 (by simp)
  --> v : 0 < pvar 6
  let o (k : ℕ) (ω : _ → Fin (2 ^ 6)) (i : Fin 2 × (n ⊕ Fin N)) :=
    letI u := total ω ((1 : Fin 2), i.2); if k = 6 then 3592 + u else 4096 - u
  let W (k) (ω : Smp _ 6) := word (fun i => total ω.1 (0, i) + o k ω.1 (0, i)) fun i => ω.2 (0, i)
  have hW (d k) (hk : k = 6 ∨ k = 7) : noise d k ∘ e = W k (smp e d) := by
    ext i
    --> i : n ⊕ Fin N  ⊢ (noise d k ∘ e) i = W k (smp e d) i
    refine .trans ?_ (plainWord_eq 6 _ (o k (smp e d).1) d (0, i))
    --> ⊢ (noise d k ∘ e) i = plainWord (2 ^ 6) (o k (smp e d).1 (0, i)) (randint d (2 * e (0, i).2 + ↑(0, i).1) ((2 ^ 6) ^ 8 * 32768))
    simp [noise, show ¬k ≤ 3 + e i % 2 by omega, o, smp, ← dig_sample, pairWord]
    obtain rfl | rfl := hk <;> simp
  have eW (ω) : eta ∘ W 6 ω = half ω 0 + half ω 1 ∧ eta ∘ W 7 ω = half ω 0 - half ω 1 := by
    have t (i) : total ω.1 i ≤ 4096 := (sum_le_sum fun l _ => (ω.1 (i, l)).2.le).trans (by simp)
    constructor <;> ext i <;> rw [eta_word] <;> simp [o, half, probe_eq, t] <;> ring
  let y := hs2 A / amp ^ 2
  have y0 : 0 < y := by positivity
  have mE (k) : 𝔼 ω, vn (E (W k ω)) ^ 2 ≤ y / 4 := by
    rw [expect_prod]
    --> ⊢ 𝔼 a, 𝔼 b, vn (E (W k (a, b))) ^ 2 ≤ y / 4
    refine expect_le univ_nonempty fun ω _ => le_trans (le_of_eq ?_)
      ((hE fun i => total ω (0, i) + o k ω (0, i)).2.trans (by grw [hG]))
    --> ω : (Fin 2 × (n ⊕ Fin N)) × Fin 8 → Fin (2 ^ 6);  x✝ : ω ∈ univ
    --> ⊢ 𝔼 b, vn (E (W k (ω, b))) ^ 2 = 𝔼 θ, vn (E (word (fun i => total ω (0, i) + o k ω (0, i)) θ)) ^ 2
    exact (Fintype.expect_equiv (.curry ..) _ _ fun _ => rfl).trans ((expect_pair (α := fun _ => _ → Fin 32768)
      fun θ _ => vn (E (W k (ω, (θ ·.2)))) ^ 2).trans (by simp only [Fintype.expect_const]; /-> ⊢ 𝔼 i, vn (E (W k (ω, fun x => i x.2))) ^ 2 = 𝔼 θ, vn (E (word (fun i => total ω (0, i) + o k ω (0, i)) θ)) ^ 2 -/ rfl))
  let bad (ω) := (vn (E (W 6 ω)) ^ 2 + vn (E (W 7 ω)) ^ 2) / (50 * y)
  have rare : Rare bad := ⟨fun _ => by positivity, by
    --> ⊢ 𝔼 ω, bad ω ≤ 1 / 100
    grw [← expect_div, expect_add_distrib, mE, mE]; field_simp; /-> ⊢ (1 + 1) * 100 ≤ 4 * 50 -/ norm_num⟩
  let ρ := ε * c + (1 + 1 / ε) * (68 * y)
  have key (d) (l : job d 6 + job d 7 < c) (g : bad (smp e d) < 1) :
      letI p := A *ᵥ half (smp e d) 0; letI q := A *ᵥ half (smp e d) 1
      |(p + q) ⬝ᵥ (p + q) - job d 6| + |(p - q) ⬝ᵥ (p - q) - job d 7| ≤ ρ := by
    have t (k) (l : job d k < 1e30) : |vn (A *ᵥ (eta ∘ W k (smp e d))) ^ 2 - job d k| ≤
        ε * job d k + (1 + 1 / ε) * (1.16 * (vn (E (W k (smp e d))) ^ 2 + 4 * y)) ∨ k ≠ 6 ∧ k ≠ 7 := by
      refine or_iff_not_imp_right.2 fun hk => ?_
      --> hk : ¬(k ≠ 6 ∧ k ≠ 7)
      --> ⊢ |vn (A *ᵥ eta ∘ W k (smp e d)) ^ 2 - job d k| ≤ ε * job d k + (1 + 1 / ε) * (1.16 * (vn (E (W k (smp e d))) ^ 2 + 4 * y))
      have h := h d k l (by omega)
      --> h : |√(job d k) - vn (A *ᵥ eta ∘ noise d k ∘ e + E (noise d k ∘ e))| ≤ hs G / ↑amp * (8e-5 * 10000)
      rw [hW d k (by omega)] at h
      --> h : |√(job d k) - vn (A *ᵥ eta ∘ W k (smp e d) + E (W k (smp e d)))| ≤ hs G / ↑amp * (8e-5 * 10000)
      generalize A *ᵥ _ = p, E _ = q at h ⊢
      --> p q : m → ℝ;  h : |√(job d k) - vn (p + q)| ≤ hs G / ↑amp * (8e-5 * 10000)
      --> ⊢ |vn p ^ 2 - job d k| ≤ ε * job d k + (1 + 1 / ε) * (1.16 * (vn q ^ 2 + 4 * y))
      have t : |vn (p + q) - vn p| ≤ vn q := by
        simpa [vn_eq_norm] using abs_norm_sub_norm_le (WithLp.toLp 2 (p + q)) (.toLp 2 p)
      grw [sq_near (h0 ..) ((abs_sub_le ..).trans (add_le_add h t)) ε0,
        sq_le_split (ε := 0.16) (by unfold hs vn; positivity) (add_comm ..).le (by norm_num)]
      --> ⊢ ε * job d k + (1 + 1 / ε) * ((1 + 0.16) * (vn q ^ 2 + (hs G / ↑amp * (8e-5 * 10000)) ^ 2 / 0.16)) ≤ …
      gcongr _ + _ * (?_ * (_ + ?_))
      --> ⊢ 1 + 0.16 ≤ 1.16
      · norm_num
      --> ⊢ (hs G / ↑amp * (8e-5 * 10000)) ^ 2 / 0.16 ≤ 4 * y
      · grw [mul_pow, div_pow, hs_sq, hG]; norm_num [y]; /-> ⊢ hs2 A / ↑amp ^ 2 * (16 / 25) / (4 / 25) ≤ 4 * (hs2 A / ↑amp ^ 2) -/ linarith
    have t6 := (t 6 (by linarith [h0 d 7])).resolve_right (by simp)
    --> t6 : |vn (A *ᵥ eta ∘ W 6 (smp e d)) ^ 2 - job d 6| ≤ ε * job d 6 + (1 + 1 / ε) * (1.16 * (vn (E (W 6 (smp e d))) ^ 2 + 4 * y))
    have t7 := (t 7 (by linarith [h0 d 6])).resolve_right (by simp)
    --> t7 : |vn (A *ᵥ eta ∘ W 7 (smp e d)) ^ 2 - job d 7| ≤ ε * job d 7 + (1 + 1 / ε) * (1.16 * (vn (E (W 7 (smp e d))) ^ 2 + 4 * y))
    replace g := (div_lt_one (by positivity)).1 g
    --> g : vn (E (W 6 (smp e d))) ^ 2 + vn (E (W 7 (smp e d))) ^ 2 < 50 * y
    simp only [eW, vn_sq, mulVec_add, mulVec_sub] at t6 t7 g
    --> t6 : |(A *ᵥ half (smp e d) 0 + A *ᵥ half (smp e d) 1) ⬝ᵥ (A *ᵥ half (smp e d) 0 + A *ᵥ half (smp e d) 1) - job d 6| ≤ ε * job d 6 + (1 + 1 / ε) * (1.16 * (E (W 6 (smp e d)) ⬝ᵥ E (W 6 (smp e d)) + 4 * y))
    --> t7 : |(A *ᵥ half (smp e d) 0 - A *ᵥ half (smp e d) 1) ⬝ᵥ (A *ᵥ half (smp e d) 0 - A *ᵥ half (smp e d) 1) - job d 7| ≤ ε * job d 7 + (1 + 1 / ε) * (1.16 * (E (W 7 (smp e d)) ⬝ᵥ E (W 7 (smp e d)) + 4 * y))
    --> g : E (W 6 (smp e d)) ⬝ᵥ E (W 6 (smp e d)) + E (W 7 (smp e d)) ⬝ᵥ E (W 7 (smp e d)) < 50 * y
    linear_combination t6 + t7 + ε * l + (1 + 1 / ε) * (1.16 * g + 0.72 * y0)
  replace L := L.mono (Q := fun d => (∀ b < B, job (part d b) 6 + job (part d b) 7 < c) ∧
      ∑ b ∈ range B, (job (part d b) 6 - job (part d b) 7) ^ 2 ≤ u) fun d hd => by
    --> d : Draw;  hd : ∑ b ∈ range B, score (job (part d b) 6) (job (part d b) 7) c ≤ u
    --> ⊢ (∀ b < B, job (part d b) 6 + job (part d b) 7 < c) ∧ ∑ b ∈ range B, (job (part d b) 6 - job (part d b) 7) ^ 2 ≤ u
    refine ⟨fun b hb => by_contra fun l => u1.not_ge ?_,
      (sum_le_sum fun _ _ => le_add_of_nonneg_right (by positivity)).trans hd⟩
    --> b0 : 0 ≤ b✝
    --> hb✝ : c + ↑C * δ + (1 + ↑C) * ε * c ≤ (4 * pvar 6 - (1 + ↑C) * (1 + 1 / ε) * 68 / ↑amp ^ 2) * b✝
    --> k : b✝ < hs2 A;  b : ℕ;  hb : b < B;  l : ¬job (part d b) 6 + job (part d b) 7 < c  ⊢ 10 ^ 70 ≤ u
    grw [← hd, ← single_le_sum (fun _ _ => by rw [score]; positivity) (mem_range.2 hb)]
    --> ⊢ 10 ^ 70 ≤ score (job (part d b) 6) (job (part d b) 7) c
    simp [score, l, sq_nonneg]
  --> L : Likely fun d => (∀ b < B, job (part d b) 6 + job (part d b) 7 < c) ∧ ∑ b ∈ range B, (job (part d b) 6 - job (part d b) 7) ^ 2 ≤ u
  have ρ0 : 0 < ρ := by
    obtain ⟨d, l, -⟩ := L.exists
    --> d : Draw;  l : ∀ b < B, job (part d b) 6 + job (part d b) 7 < c
    have := (add_nonneg (h0 ..) (h0 ..)).trans_lt (l 0 (Nat.pos_of_ne_zero fun z => by
      --> z : B = 0  ⊢ False
      have := z ▸ ok.2.2; /-> this : (K ^ 2 / (K ^ 2 + C ^ 2) + 1 / 100) ^ 0 ≤ 1 / 10 ^ 9 -/ norm_num at this))
    --> this : 0 < c
    positivity
  have := pair_test L A he K C rare (c := (c + ρ) / 4 / pvar 6) (δ := (δ + ρ) / 4 / pvar 6)
    (fun d => (|job d 6 - job d 7| + ρ) ^ 2 / 16) (fun d hd b hb g => ?_) (fun d hd => ?_) (by positivity) ok
  --> this : hs2 A ≤ (c + ρ) / 4 / pvar 6 + ↑C * ((δ + ρ) / 4 / pvar 6) ∧ hs2 (Aᵀ * A) ≤ (↑K * ((δ + ρ) / 4 / pvar 6)) ^ 2
  · replace this := mul_le_mul_of_nonneg_left this.1 v.le
    --> this : pvar 6 * hs2 A ≤ pvar 6 * ((c + ρ) / 4 / pvar 6 + ↑C * ((δ + ρ) / 4 / pvar 6))
    rw [← mul_div_assoc, ← add_div, mul_div_cancel₀ _ v.ne'] at this
    --> this : pvar 6 * hs2 A ≤ (c + ρ) / 4 + ↑C * ((δ + ρ) / 4)
    exact (mul_lt_mul_of_pos_left k z0).not_ge (by linear_combination hb + 4 * this)
  --> b0 : 0 ≤ b✝
  --> hb✝ : c + ↑C * δ + (1 + ↑C) * ε * c ≤ (4 * pvar 6 - (1 + ↑C) * (1 + 1 / ε) * 68 / ↑amp ^ 2) * b✝
  --> k : b✝ < hs2 A;  d : Draw
  --> hd : (∀ b < B, job (part d b) 6 + job (part d b) 7 < c) ∧ ∑ b ∈ range B, (job (part d b) 6 - job (part d b) 7) ^ 2 ≤ u
  --> b : ℕ;  hb : b < B;  g : bad (smp e (part d b)) < 1
  --> ⊢ nsq A (half (smp e (part d b)) 0) + nsq A (half (smp e (part d b)) 1) ≤ 2 * pvar 6 * ((c + ρ) / 4 / pvar 6) ∧ (A *ᵥ half (smp e (part d b)) 0 ⬝ᵥ A *ᵥ half (smp e (part d b)) 1) ^ 2 ≤ (|job (part d b) 6 - job (part d b) 7| + ρ) ^ 2 / 16
  · replace key := key _ (hd.1 b hb) g
    --> key : |(A *ᵥ half (smp e (part d b)) 0 + A *ᵥ half (smp e (part d b)) 1) ⬝ᵥ (A *ᵥ half (smp e (part d b)) 0 + A *ᵥ half (smp e (part d b)) 1) - job (part d b) 6| + |(A *ᵥ half (smp e (part d b)) 0 - A *ᵥ half (smp e (part d b)) 1) ⬝ᵥ (A *ᵥ half (smp e (part d b)) 0 - A *ᵥ half (smp e (part d b)) 1) - job (part d b) 7| ≤ ρ
    replace hd := hd.1 b hb
    --> hd : job (part d b) 6 + job (part d b) 7 < c
    simp only [nsq, ← dot_self_eq]
    --> ⊢ A *ᵥ half (smp e (part d b)) 0 ⬝ᵥ A *ᵥ half (smp e (part d b)) 0 + A *ᵥ half (smp e (part d b)) 1 ⬝ᵥ A *ᵥ half (smp e (part d b)) 1 ≤ 2 * pvar 6 * ((c + ρ) / 4 / pvar 6) ∧ …
    generalize A *ᵥ half _ 0 = p, A *ᵥ half _ 1 = q, job _ 6 = x, job _ 7 = y, ρ = r at key hd ⊢
    --> y0 : 0 < y✝;  mE : ∀ (k : ℕ), 𝔼 ω, vn (E (W k ω)) ^ 2 ≤ y✝ / 4;  p q : m → ℝ;  x r : ℝ
    --> key : |(p + q) ⬝ᵥ (p + q) - x| + |(p - q) ⬝ᵥ (p - q) - y| ≤ r;  hd : x + y < c
    --> ⊢ p ⬝ᵥ p + q ⬝ᵥ q ≤ 2 * pvar 6 * ((c + r) / 4 / pvar 6) ∧ (p ⬝ᵥ q) ^ 2 ≤ (|x - y| + r) ^ 2 / 16
    simp only [add_dotProduct, dotProduct_add, sub_dotProduct, dotProduct_sub, dotProduct_comm q p] at key
    --> key : |p ⬝ᵥ p + p ⬝ᵥ q + (p ⬝ᵥ q + q ⬝ᵥ q) - x| + |p ⬝ᵥ p - p ⬝ᵥ q - (p ⬝ᵥ q - q ⬝ᵥ q) - y| ≤ r
    clear * - key hd v
    have a := (le_abs_self _).trans ((abs_add_le ..).trans key)
    --> a : p ⬝ᵥ p + p ⬝ᵥ q + (p ⬝ᵥ q + q ⬝ᵥ q) - x + (p ⬝ᵥ p - p ⬝ᵥ q - (p ⬝ᵥ q - q ⬝ᵥ q) - y) ≤ r
    refine ⟨by field_simp; linarith, ?_⟩
    --> ⊢ (p ⬝ᵥ q) ^ 2 ≤ (|x - y| + r) ^ 2 / 16
    grw [← key, ← abs_sub, ← abs_add_le, sq_abs]
    --> ⊢ (p ⬝ᵥ q) ^ 2 ≤ (x - y + (p ⬝ᵥ p + p ⬝ᵥ q + (p ⬝ᵥ q + q ⬝ᵥ q) - x - (p ⬝ᵥ p - p ⬝ᵥ q - (p ⬝ᵥ q - q ⬝ᵥ q) - y))) ^ 2 / 16
    linarith
  --> d : Draw
  --> hd : (∀ b < B, job (part d b) 6 + job (part d b) 7 < c) ∧ ∑ b ∈ range B, (job (part d b) 6 - job (part d b) 7) ^ 2 ≤ u
  --> ⊢ ∑ b ∈ range B, (|job (part d b) 6 - job (part d b) 7| + ρ) ^ 2 / 16 ≤ ↑B * (pvar 6 * ((δ + ρ) / 4 / pvar 6)) ^ 2
  · grw [← sum_div, sum_le_sum fun _ _ => sq_le_split (by positivity) le_rfl (div_pos ρ0 δ0)]
    --> ⊢ (∑ i ∈ range B, (1 + ρ / δ) * (|job (part d i) 6 - job (part d i) 7| ^ 2 + ρ ^ 2 / (ρ / δ))) / 16 ≤ …
    simp only [← mul_sum, sum_add_distrib, sq_abs]
    --> ⊢ (1 + ρ / δ) * (∑ x ∈ range B, (job (part d x) 6 - job (part d x) 7) ^ 2 + ∑ x ∈ range B, ρ ^ 2 / (ρ / δ)) / 16 ≤ …
    grw [hd.2, hu]
    --> ⊢ (1 + ρ / δ) * (↑B * δ ^ 2 + ∑ x ∈ range B, ρ ^ 2 / (ρ / δ)) / 16 ≤ ↑B * (pvar 6 * ((δ + ρ) / 4 / pvar 6)) ^ 2
    simp; field_simp; /-> ⊢ ↑B * 4 ^ 2 ≤ ↑B * 16 -/ norm_num

end Prob.Win
end
```
